# Minimum bisection of a sparse random graph: bounds proved in Lean

## Problem

A random graph has 2n vertices and 5n independent edges, each with two ends chosen independently and uniformly, so its mean degree is 5. A bisection splits the vertices into two sets of n, and its width is the number of edges between the sets. The number is the limit superior, as n goes to infinity, of the expected least width, divided by the number of vertices.

## Result

The exact value is between 0.43608959 and 0.43755394. The gap is 0.33% of its size. The upper bound is probabilistic: some of the numerical facts use random numbers, and the proof shows that the chance of a false bound passing is at most 10⁻⁹.

## The claim in Lean 4

```lean
import Mathlib

namespace Problem

noncomputable section

open scoped BigOperators

abbrev Edges (n : ℕ) := Fin (5 * n) → Fin (2 * n) × Fin (2 * n)

/-- The number of edges with exactly one end in `S`. -/
def width {n : ℕ} (G : Edges n) (S : Finset (Fin (2 * n))) : ℕ :=
  (Finset.univ.filter fun e => ¬((G e).1 ∈ S ↔ (G e).2 ∈ S)).card

def least {n : ℕ} (G : Edges n) : ℕ := sInf (width G '' {S | S.card = n})

def meanLeast (n : ℕ) : ℝ := 𝔼 G : Edges n, (least G : ℝ)

end

end Problem

noncomputable def value : ℝ :=
  Filter.limsup (fun n : ℕ => Problem.meanLeast n / (2 * (n : ℝ))) Filter.atTop

def Lower (b : ℝ) : Prop := b ≤ value

def Upper (b : ℝ) : Prop := value ≤ b
```

## Numerical facts for the lower bound

These assertions were checked in ball arithmetic. The proof assumes them, as the proposition `Facts` about exact real numbers, with their definitions in the namespace `Numerics`. A body of `...` stands for an array in the certificate.

```python
# Shared by both halves of Two.Cert. See docs/site.md.
def sizes(i: Nat) -> Nat: ...
def params(i: Nat) -> Real: ...
def weight(t: Nat, u: Nat) -> Nat: ...
def Q(t: Nat, s: Nat) -> Real: ...
def ce(k: Nat, t: Nat) -> Real: ...
def co(k: Nat, t: Nat) -> Real: ...
K = sizes(0)
n = sizes(1)
S = sizes(2)
y = params(0)
m = params(1)
kappa = params(2)

def lam(t: Nat, u: Nat) -> Real:
    return weight(t, u) / 0x100000

def Qe(t: Nat, s: Nat) -> Real:
    return Q(max(t, s), min(t, s))

def Qo(t: Nat, s: Nat) -> Real:
    return Q(min(t, s), max(t, s) + 1)

# The site half, whose data are made by work/site/gen.py.
# A leg is a law of fields. Leg t < n is a type, n + t its mirror image, n + n the field 0, and n + n + 1 + k the field of slab k.
def atoms(t: Nat) -> Nat: ...
def pos(t: Nat, a: Nat) -> Nat: ...
def mass(t: Nat, a: Nat) -> Nat: ...
# A family is a combination of a few legs. Leg t is multiplied by the powers below depth(f) of family f = family(t).
def kinds(f: Nat) -> Nat: ...
def kind(f: Nat, j: Nat) -> Nat: ...
def share(f: Nat, j: Nat) -> Real: ...
def depth(f: Nat) -> Nat: ...
def family(t: Nat) -> Nat: ...
# The monomials of degree d are numbered from first(f, d).
def first(f: Nat, d: Nat) -> Nat: ...
def number(f: Nat, d: Nat) -> Nat: ...
def coef(d: Nat) -> Real: ...
def amp(i: Nat) -> Real: ...
def speed(i: Nat) -> Real: ...
def gammaR(i: Nat) -> Real: ...
def curve(p: Nat, d: Nat) -> Real: ...
def cut(k: Nat) -> Real: ...
def nu(k: Nat) -> Real: ...
families = sizes(3)
degrees = sizes(4) + 2
far = sizes(5) + 2 * K
nodes = sizes(6)
terms = sizes(7)
cells = sizes(8)
mu = params(3)
gammaI = params(4)
legs = n + n + 1 + S

def search(x: Real, k: Nat, low: Nat, step: Nat) -> Nat:
    return low if k == 0 else search(x, k - 1, low if x < low + step else low + step, step // 2)

def floor(x: Real) -> Nat:
    return search(x, 22, 0, 0x200000) if x < 0x400000 else search(x, 64, 0, 0x8000000000000000)

def place(p: Nat) -> Real:
    return y / (2 * K) * (real(K) - p)

def powm(x: Real) -> Real:
    return exp(log(x) * m)

# The monomials form a tree, listed breadth first. The code of a node is parent * kinds + last factor.
@table(families, nodes)
def code(f: Nat, i: Nat) -> Nat:
    c = 0 if i < 2 else code(f, i - 1) + 1
    return c if i == 0 else c if 0 < c % kinds(f) else c + code(f, min(c // kinds(f), i - 1)) % kinds(f)

@table(families, nodes, kinds(0))
def count(f: Nat, i: Nat, j: Nat) -> Nat:
    return 0 if i == 0 else count(f, min(code(f, i) // kinds(f), i - 1), j) + (1 if code(f, i) % kinds(f) == j else 0)

@table(families, nodes)
def degree(f: Nat, i: Nat) -> Nat:
    return sum(count(f, i, j) for j in range(kinds(f)))

def key(f: Nat, i: Nat) -> Nat:
    return sum(count(f, i, j) * depth(f) ** (kinds(f) - j) for j in range(kinds(f)))

# 2^42 E exp |field of the monomial + place(x) + place(0) + (depth - degree) y / 2|. A sum of 8 terms would start threads.
@table(families, nodes, far + 2 * K + 2 * K * degrees + 1)
def wide(f: Nat, i: Nat, x: Nat) -> Nat:
    t = kind(f, code(f, i) % kinds(f))
    p = code(f, i) // kinds(f)
    return (0 if not (degree(f, i) < depth(f) and x <= far + 2 * K + 2 * (K * (depth(f) - degree(f, i)))) else
            floor(0x40000000000 * exp(abs(place(x) + place(0) + depth(f) * place(0))) + 1 / 2) if i == 0 else
            sum(mass(t, 7 * b + a) * (wide(f, min(p, i - 1), x + pos(t, 7 * b + a)) // 0x100000)
                for b in range(atoms(t) // 7 + 1) for a in range(min(7, atoms(t) - 7 * b))) +
            sum(mass(t, 7 * b + a) * (wide(f, min(p, i - 1), x + pos(t, 7 * b + a)) % 0x100000)
                for b in range(atoms(t) // 7 + 1) for a in range(min(7, atoms(t) - 7 * b))) // 0x100000)

@table(families, nodes)
def scale(f: Nat, i: Nat) -> Nat:
    return wide(f, i, far // 2 + K + K * (depth(f) - degree(f, i))) // 0x4000000000

@table(families, nodes, far + 2 * K + 1)
def narrow(f: Nat, i: Nat, x: Nat) -> Nat:
    return wide(f, i, x + K * (depth(f) - degree(f, i))) // scale(f, i)

def half(t: Nat, v: Nat, i: Nat) -> Nat:
    return sum(mass(t, a) * narrow(family(t), i, pos(t, a) + v) for a in range(atoms(t))) // 0x100000

@table(n, 2 * K + 1, first(0, depth(0)))
def halfType(t: Nat, v: Nat, i: Nat) -> Nat:
    return half(t, v, i)

@table(S + 1, 2 * K + 1, nodes)
def halfSlab(t: Nat, v: Nat, i: Nat) -> Nat:
    return half(t + (n + n), v, i)

# power(z) is within 128 of 2^38 (z / 2^38)^m, for 2^35 <= z <= 2^41.
@table(0x200001)
def height(i: Nat) -> Real:
    return 0x4000000000 * powm(i / 0x40000)

@table(0x200001, 2)
def tangent(i: Nat, j: Nat) -> Nat:
    return 0 if i == 0 else floor((height(i) if j == 0 else m * height(i) / i) + 1 / 2)

def power(z: Nat) -> Nat:
    return tangent(z // 0x100000, 0) + tangent(z // 0x100000, 1) * (z % 0x100000) // 0x100000

@table(families, nodes)
def factor(f: Nat, i: Nat) -> Real:
    return (0x1000000000000 * powm(scale(f, i) / 16) *
            (factorial(degree(f, i)) * prod(share(f, j) ** count(f, i, j) / factorial(count(f, i, j)) for j in range(kinds(f)))))

@table(families, nodes)
def fixed(f: Nat, i: Nat) -> Nat:
    return 0 if scale(f, i) == 0 else floor(factor(f, i) + 1 / 3)

def times(a: Nat, b: Nat) -> Nat:
    return (a * (b // 0x1000000) + a * (b % 0x1000000) // 0x1000000) // 16

def whole(t: Nat, s: Nat, i: Nat) -> Nat:
    return (sum(mass(s, a) * halfType(t, pos(s, a), i) for a in range(atoms(s))) if t < n else
            sum(mass(s, a) * halfSlab(t - (n + n), pos(s, a), i) for a in range(atoms(s)))) // 0x100000

# 2^58 Z^m of the star with the legs t, s and d copies of the family.
@table(legs, degrees, n + n + 1)
def starZ(t: Nat, d: Nat, s: Nat) -> Nat:
    f = family(t)
    c = first(f, d)
    return (0 if not (d < depth(f) and (t < n and s % n <= t or n + n < t)) else
            sum(times(power(whole(t, s, c + i)), fixed(f, c + i)) for i in range(number(f, d))))

@table(families, degrees)
def error(f: Nat, d: Nat) -> Real:
    return sum((128 * abs(factor(f, first(f, d) + i)) + 0x40000000000) / real(2) ** 86 for i in range(number(f, d)))

@table(legs, 2)
def side(t: Nat, b: Nat) -> Real:
    return powm(sum(mass(t, a) / 0x100000 * exp((-1) ** b * place(pos(t, a))) for a in range(atoms(t))))

@table(families, 2, degrees)
def sides(f: Nat, b: Nat, d: Nat) -> Real:
    return sum(share(f, j) * side(kind(f, j), b) for j in range(kinds(f))) ** d

def starD(t: Nat, d: Nat, s: Nat) -> Real:
    return sum(side(t, b) * sides(family(t), b, d) * side(s, b) for b in range(2)) - starZ(t, d, s) / 0x400000000000000

assert 0 < K and 0 < y and 0 < m and m < 1 and 0 < families  # basic
assert all(sum(mass(t, a) for a in range(atoms(t))) == 0x100000 and family(t) < families
           and all(pos(t, a) <= (2 * K if t <= n + n else far) for a in range(atoms(t))) for t in range(legs))  # leg_ok
assert all(0 < kinds(f) and all(kind(f, j) < n + n for j in range(kinds(f))) for f in range(families))  # kind_ok
assert all(choose(kinds(f) + d - 1, d) <= number(f, d) and first(f, d) + number(f, d) <= nodes
           and all(degree(f, first(f, d) + i) == d for i in range(number(f, d)))
           and all(key(f, first(f, d) + (i + 1)) < key(f, first(f, d) + i) for i in range(number(f, d) - 1))
           for f in range(families) for d in range(depth(f)))  # listing
assert all(abs(wide(f, 0, x) - 0x40000000000 * exp(abs(place(x) + place(0) + depth(f) * place(0)))) <= 1
           for f in range(families) for x in range(far + 2 * K + 2 * (K * depth(f)) + 1))  # base_ok
assert all(not degree(f, i) < depth(f) or degree(f, i) + 1 <= 2 * scale(f, i) and abs(fixed(f, i) - factor(f, i)) <= 1
           and all(0x800000000 <= narrow(f, i, x) and narrow(f, i, x) <= 0x20000000000 for x in range(far + 2 * K + 1))
           for i in range(nodes) for f in range(families))  # node_ok
assert all(i < 0x8000 or abs(tangent(i, 0) - height(i)) <= 1 and abs(tangent(i, 1) - m * height(i) / i) <= 1
           and height(i) <= 0x20000000000 and m * height(i) / i <= 0x400000 and height(i) / real(i) ** 2 <= 256
           for i in range(0x200001))  # power_ok

# |e^w - 1 - w| <= gammaR(i) (Re w)^2 + gammaI (Im w)^2 if Re w <= (i + 1) / 256 and |Im w| <= cells / 256.
@table(2 * cells)
def midIm(j: Nat) -> Real:
    return (j + 1 / 2 - cells) / 256

@table(2 * cells, 2)
def wave(j: Nat, b: Nat) -> Real:
    return cos(midIm(j)) if b == 0 else sin(midIm(j))

@table(cells)
def midRe(i: Nat) -> Real:
    return (i + 1 / 2) / 256

@table(cells, 2)
def growth(i: Nat, b: Nat) -> Real:
    return exp(midRe(i)) if b == 0 else ((midRe(i) - 2) * exp(midRe(i)) + midRe(i) + 2) / midRe(i) ** 3 / 128

def phi(i: Nat, j: Nat) -> Real:
    return (sqrt((growth(i, 0) * wave(j, 0) - 1 - midRe(i)) ** 2 + (growth(i, 0) * wave(j, 1) - midIm(j)) ** 2)
            / (midRe(i) ** 2 + midIm(j) ** 2) + growth(i, 1))

def excess(i: Nat, j: Nat, x: Real) -> Real:
    return max(x - gammaR(i), (x - gammaR(i)) * i ** 2 + (x - gammaI) * (j - cells + (cells - j) + 1) ** 2)

# The polynomial g. Its second derivative is within 2 tau of sum amp(i) exp(speed(i) z). gR and gI are curve(0, .) and curve(1, .).
def misfit(d: Nat) -> Real:
    return coef(d + 1 + 1) * (d + 1 + 1) * (d + 1) - sum(amp(i) * speed(i) ** d / factorial(d) for i in range(terms))

tau = (sum(abs(misfit(d)) for d in range(sizes(4))) + sum(amp(i) * (speed(i) ** sizes(4) / factorial(sizes(4)) * 2) for i in range(terms))) / 2

def knot(l: Nat) -> Real:
    return l / 0x20000 - 1

def cell(i: Nat, l: Nat) -> Nat:
    return floor(256 * (speed(i) * (1 - knot(l))))

assert 1 / 2 <= gammaI and 1 / 2 <= gammaR(0) and all(gammaR(i) <= gammaR(i + 1) for i in range(cells))  # gamma_ok
assert all(excess(i, j, phi(i, j)) <= 0 for i in range(cells) for j in range(2 * cells))  # grid
assert all(0 <= amp(i) and 0 < speed(i) and 512 * speed(i) <= cells and speed(i) / (sizes(4) + 1) <= 1 / 2 for i in range(terms))  # speed_ok
assert all(all(cell(i, l) < cells and 256 * (speed(i) * (1 - knot(l))) <= cell(i, l) + 1 for i in range(terms))
           and all(tau + sum(amp(i) * exp(speed(i) * knot(l + 1)) * (gammaR(cell(i, l)) if p == 0 else gammaI) for i in range(terms))
                   <= sum(curve(p, d) * knot(l) ** d - abs(curve(p, d)) * (d / 0x20000) for d in range(depth(0))) for p in range(2))
           for l in range(0x40000))  # knot_ok

# The expansion of the site term. An index p is 0 for even parts and 1 for odd ones.
@table(n, 2)
def al(t: Nat, p: Nat) -> Real:
    return (side(t, 0) + (-1) ** p * side(t, 1)) / 2

def spread(f: Nat, t: Nat) -> Real:
    return sum(share(f, j) if kind(f, j) == t else 0 for j in range(kinds(f)))

@table(families, 2, n)
def centre(f: Nat, p: Nat, t: Nat) -> Real:
    return spread(f, t) + (-1) ** p * spread(f, n + t)

def starP(p: Nat, t: Nat, d: Nat, s: Nat) -> Real:
    return (starD(t, d, s) + (-1) ** p * starD(t, d, n + s)) / 2

@table(2, n, n)
def hess(p: Nat, t: Nat, s: Nat) -> Real:
    return (-1) ** p * sum(curve(p, d) * starP(p, max(t, s), d, min(t, s)) for d in range(depth(0)))

@table(families, 2, n)
def hess1(f: Nat, p: Nat, t: Nat) -> Real:
    return sum(hess(p, t, s) * centre(f, p, s) for s in range(n))

@table(families, 2)
def hess0(f: Nat, p: Nat) -> Real:
    return sum(centre(f, p, t) * hess1(f, p, t) for t in range(n))

def slab(k: Nat) -> Nat:
    return n + n + 1 + k

def norm(k: Nat) -> Real:
    return sqrt(side(slab(k), 0) * side(slab(k), 1))

def convex(k: Nat, x: Real) -> Real:
    return (sum(side(slab(k), b) / norm(k) * sum(coef(d) * (1 + (-1) ** b * x) ** d for d in range(degrees)) for b in range(2))
            + 5 / 2 * mu * x ** 2 - nu(k) * x)

@table(S)
def constant(k: Nat) -> Real:
    return (max(convex(k, cut(k)), convex(k, cut(k + 1))) + hess0(family(slab(k)), 1)
            + 4 * sum(abs(curve(p, d)) * error(0, d) for p in range(2) for d in range(depth(0)))
            + (sum(abs(coef(d) * (1 - real(d))) * error(family(slab(k)), d) for d in range(degrees))
               + 2 * sum(abs(coef(d + 1) * (d + 1)) * error(family(slab(k)), d) for d in range(sizes(4) + 1))
               - sum(coef(d) * (1 - real(d)) * starD(slab(k), d, n + n) for d in range(degrees))) / norm(k))

def linear(k: Nat, p: Nat, t: Nat) -> Real:
    return sum(coef(d + 1) * (d + 1) * starP(p, slab(k), d, t) for d in range(sizes(4) + 1)) / norm(k)

# The least Qe, ce that are allowed, and the Qo, co that go with them.
def needQ(p: Nat, t: Nat, s: Nat) -> Real:
    return (2 / 5 * (hess(0, t, s) - hess1(0, 0, t) * al(s, 0) - al(t, 0) * hess1(0, 0, s) + hess0(0, 0) * (al(t, 0) * al(s, 0)))
            if p == 0 else 2 / 5 * hess(1, t, s) - mu * (al(t, 1) * al(s, 1)))

def needC(p: Nat, k: Nat, t: Nat) -> Real:
    return ((constant(k) + 4) * al(t, 0) - linear(k, 0, t)
            if p == 0 else nu(k) * al(t, 1) - 2 * hess1(family(slab(k)), 1, t) - linear(k, 1, t)) / 5

def poisson(d: Nat) -> Real:
    return exp(-5) * real(5) ** d / factorial(d)

mean = sum(poisson(d) * d for d in range(degrees))
total = sum(poisson(d) for d in range(degrees))
proved = show((sum(poisson(d) * (log(coef(d) * mean / 5 / poisson(d)) + d + 1) for d in range(degrees)) - 6 + mean * log(kappa)) / (m * y))

assert 0 < kappa and 0 <= mu and 0 < S and 0 < n and 2 * total <= mean and mean <= 5 * total  # signs
assert all(0 < coef(d) for d in range(degrees)) and atoms(n + n) == 1 and pos(n + n, 0) == K  # unit_ok
assert all(weight(t, u) == sum(mass(t, a) if 2 * K - pos(t, a) == u else 0 for a in range(atoms(t)))
           and weight(t, u) == sum(mass(n + t, a) if pos(n + t, a) == u else 0 for a in range(atoms(n + t)))
           for t in range(n) for u in range(2 * K + 1))  # weight_ok
assert all(centre(f, 0, t) == centre(0, 0, t) and abs(centre(f, 1, t)) <= centre(f, 0, t) for f in range(families) for t in range(n))  # centre_ok
assert sum(centre(0, 0, t) * al(t, 0) for t in range(n)) <= 1  # centre_le
assert all(1 <= al(t, 0) and family(t) == 0 and centre(0, 1, t) == 0 and abs(al(t, 1)) <= cut(S) * al(t, 0) and
           powm(sum(mass(t, a) / 0x100000 * exp(abs(place(pos(t, a)))) for a in range(atoms(t)))) <= 3 / 2 * kappa * al(t, 0)
           for t in range(n))  # type_ok
assert cut(0) <= 0 and all(abs(cut(k)) <= 1 for k in range(S + 1))  # cut_ok
assert all(depth(family(slab(k))) == degrees and abs(log(side(slab(k), 0) / norm(k))) <= 1 for k in range(S))  # slab_ok
assert psd(n, lambda t, s: Qe(t, s)) and psd(n, lambda t, s: Qo(t, s))  # Q_psd
assert all(abs(Qo(t, s) - needQ(1, t, s)) <= Qe(t, s) - needQ(0, t, s) for t in range(n) for s in range(n))  # Q_ok
assert all(abs(co(k, t) - needC(1, k, t)) <= ce(k, t) - needC(0, k, t) for k in range(S) for t in range(n))  # c_ok

# The response half. See docs/resp.md; work/resp/final.py makes the data.
def rSizes(i: Nat) -> Nat: ...
# Axis 0 is p and axis 1 is c. Space s has the splines a < rDim(ax, s), which are polynomials on each cell z.
def rCells(ax: Nat) -> Nat: ...
def rCut(ax: Nat, z: Nat) -> Real: ...
def rDim(ax: Nat, s: Nat) -> Nat: ...
def rSpline(ax: Nat, s: Nat, z: Nat, k: Nat, a: Nat) -> Real: ...
# An enclosure is a midpoint (e = 0) and |midpoint| + radius (e = 1). Both multiply.
def rEnc(ax: Nat, s: Nat, e: Nat, i: Nat, j: Nat, a: Nat) -> Real: ...
def rAbove(ax: Nat, s: Nat, e: Nat, q: Nat, b: Nat, a: Nat) -> Real: ...
# The variable (g, j) is (u, v, a, b), counted rW(j) times. The row (g, n + r) is (q, a, b, u). An index g is 1 for mirror images.
def rW(j: Nat) -> Real: ...
def rVar(g: Nat, j: Nat, f: Nat) -> Nat: ...
def rTie(g: Nat, r: Nat, f: Nat) -> Nat: ...
def rEps(k: Nat) -> Real: ...
def rRatio(t: Nat) -> Real: ...
def rV(p: Nat, t: Nat, s: Nat) -> Real: ...
def rDigit(k: Nat, i: Nat, j: Nat) -> Real: ...
def rUnit(i: Nat) -> Real: ...
# z_i = rSplit(i, 0) e + rSplit(i, 1) |o| at the pair rBase(i).
def rBase(i: Nat) -> Nat: ...
def rSplit(i: Nat, e: Nat) -> Real: ...
def rUp(j: Nat) -> Nat: ...
rTerms = rSizes(0) + 1
rPoints = rSizes(1)
rOrder = rSizes(2)
rVars = rSizes(3)
rTies = rSizes(4)
rLifted = rSizes(5)
rPairs = n + rTies + S + rVars

def rField(u: Nat) -> Real:
    return y / (2 * real(K)) * (real(u) - K)

def rCosh(x: Real) -> Real:
    return (exp(x) + exp(-x)) / 2

def rTanh(x: Real) -> Real:
    return (exp(x) - exp(-x)) / 2 / rCosh(x)

rTau = rTanh(y / 2)
rGamma = rTau / (1 + rTau)
rTop = exp(log(1 + rTau) * m)

@table(2 * K + 1)
def rX(u: Nat) -> Real:
    return rTanh(rField(u)) / rTau

def rPiece(q: Nat, u: Nat) -> Real:
    return max(rX(u), 0) if q == 0 else 1 - abs(rX(u)) if q == 1 else max(-rX(u), 0)

def rFactor(ax: Nat, q: Nat, one: Real, z: Real) -> Real:
    return (one - z if q == 0 else one if q == 1 else z) if ax == 0 else z if q == 1 else one - z

@table(2 * K + 1, 2 * K + 1)
def rB(u: Nat, v: Nat) -> Real:
    return rGamma * (1 + rX(u) * rX(v) - rPiece(1, u) * rPiece(1, v) - abs(rX(u) + rX(v)))

@table(2, max(rCells(0), rCells(1)), rPoints + 1, rTerms + 1)
def rMoment(ax: Nat, z: Nat, r: Nat, k: Nat) -> Real:
    return sum((rCut(ax, z + 1) - rCut(ax, z)) ** i * rCut(ax, z) ** (k - i) * choose(k, i) / choose(rPoints, i) * choose(r, i)
               for i in range(k + 1))

@table(2, max(rCells(0), rCells(1)), rPoints + 1, 3, max(rDim(0, 0), rDim(1, 0)), 2)
def rAt(ax: Nat, z: Nat, r: Nat, s: Nat, a: Nat, j: Nat) -> Real:
    return sum(rSpline(ax, s, z, k, a) * rMoment(ax, z, r, k + j) for k in range(rOrder))

assert rOrder <= rPoints and rTerms <= rPoints and all(0 < rCells(ax) and rCut(ax, 0) <= 0 and 1 <= rCut(ax, rCells(ax)) for ax in range(2))  # axis_ok
assert all(all(0 <= rAt(ax, z, r, s, a, 0) for s in range(3) for a in range(rDim(ax, s)))
           and all(abs(sum((real(ax) - 2) ** k * choose(i, k) * rMoment(ax, z, r, k + j) for k in range(i + 1))
                       - sum(rEnc(ax, s, 0, i, j, a) * rAt(ax, z, r, s, a, 0) for a in range(rDim(ax, s))))
                   <= sum((rEnc(ax, s, 1, i, j, a) - abs(rEnc(ax, s, 0, i, j, a))) * rAt(ax, z, r, s, a, 0) for a in range(rDim(ax, s)))
                   for s in range(3) for i in range(rTerms) for j in range(ax * (rTerms - i) + 1))
           and all(abs(rFactor(ax, q, rAt(ax, z, r, s + 1, b, 0), rAt(ax, z, r, s + 1, b, 1))
                       - sum(rAbove(ax, s, 0, q, b, a) * rAt(ax, z, r, s, a, 0) for a in range(rDim(ax, s))))
                   <= sum((rAbove(ax, s, 1, q, b, a) - abs(rAbove(ax, s, 0, q, b, a))) * rAt(ax, z, r, s, a, 0) for a in range(rDim(ax, s)))
                   for s in range(2) for q in range(3) for b in range(rDim(ax, s + 1)))
           for ax in range(2) for z in range(rCells(ax)) for r in range(rPoints + 1))  # point_ok

def rBinom(a: Real, d: Nat) -> Real:
    return prod((a - i) / (i + 1) for i in range(d))

@table(2, 3, rTerms, rTerms)
def rCoef(e: Nat, k: Nat, d: Nat, i: Nat) -> Real:
    a = rBinom(m - k, d) * (rTau ** i * (-rGamma) ** (d - i) * choose(d, i))
    return a if e == 0 else abs(a) + (rEps(k) if d == 0 else 0)

@table(3, rDim(0, 0), rDim(1, 0), rTerms, rTerms, 2)
def rMono(k: Nat, a: Nat, b: Nat, d: Nat, i: Nat, e: Nat) -> Real:
    return rEnc(0, k, e, i, 0, a) * rEnc(1, k, e, i, d - i, b)

def rUpper(u: Real, t: Real) -> Real:
    return u + (t - abs(u))

@table(3, rDim(0, 0), rDim(1, 0), rDim(0, 0), rDim(1, 0))
def rBlock(k: Nat, a: Nat, b: Nat, a2: Nat, b2: Nat) -> Real:
    return (sum(rUpper((1 if k == 0 else -1) * rCoef(0, k, d, i) * (rMono(k, a, b, d, i, 0) * rMono(k, a2, b2, d, i, 0)),
                       rCoef(1, k, d, i) * (rMono(k, a, b, d, i, 1) * rMono(k, a2, b2, d, i, 1))) for d in range(rTerms) for i in range(d + 1))
            if a2 < rDim(0, k) and b2 < rDim(1, k) else 0)

@table(2, n, 2 * K + 1)
def rWeight(g: Nat, t: Nat, u: Nat) -> Real:
    return lam(t, u if g == 0 else 2 * K - u) * rCosh(rField(u))

@table(2, n)
def rMass(g: Nat, t: Nat) -> Real:
    return sum(rWeight(g, t, u) for u in range(2 * K + 1))

@table(2, n)
def rScale(g: Nat, t: Nat) -> Real:
    return exp(log(rMass(g, t)) * m) * rTop

@table(2, n, 2)
def rMean(g: Nat, t: Nat, e: Nat) -> Real:
    return sum(rWeight(g, t, u) / rMass(g, t) * (rX(u) if e == 0 else rPiece(1, u)) for u in range(2 * K + 1))

@table(2, n, 2 * K + 1)
def rG(g: Nat, t: Nat, u: Nat) -> Real:
    return sum(rWeight(g, t, v) / rMass(g, t) * rB(u, v) for v in range(2 * K + 1))

@table(2, n, 3, rTerms, rTerms, 2)
def rProbe(g: Nat, t: Nat, k: Nat, d: Nat, i: Nat, e: Nat) -> Real:
    x = (-1 if k == 0 else 1) * (rMean(g, t, 0) ** i * rMean(g, t, 1) ** (d - i))
    return (x if e == 0 else abs(x)) * rCoef(e, k, d, i)

@table(2, n, 3, rDim(0, 0), rDim(1, 0))
def rLine(g: Nat, t: Nat, k: Nat, a: Nat, b: Nat) -> Real:
    return (sum(rUpper(rProbe(g, t, k, d, i, 0) * rMono(k, a, b, d, i, 0), rProbe(g, t, k, d, i, 1) * rMono(k, a, b, d, i, 1))
                for d in range(rTerms) for i in range(d + 1)) if a < rDim(0, k) and b < rDim(1, k) else 0)

# Above J^m, and above -J(., type)^m or 0. The variable (u, v, a, b) has the factors u and v, where 0 stands for 1.
def rLevel(u: Nat, v: Nat) -> Nat:
    return min(u, 1) + min(v, 1)

@table(3)
def rTerm(k: Nat) -> Real:
    return 1 if k == 0 else m / 2 if k == 1 else m * (1 - m) / 2

def rLink(u: Nat, v: Nat) -> Real:
    return (1 if u == 0 else 0) if v == 0 else 0 if u == 0 else rB(u, v)

def rKernel(u: Nat, v: Nat, a: Nat, b: Nat, u2: Nat, v2: Nat, a2: Nat, b2: Nat) -> Real:
    return (rLink(u, u2) * rLink(v, v2) + rLink(u, v2) * rLink(v, u2)) / 2 * (rTop * rTerm(rLevel(u2, v2)) * rBlock(rLevel(u2, v2), a, b, a2, b2))

# A tie says that the weight of the atom (2 - q) K is nonnegative. It is multiplied by the factor w, or by another such weight if 2 K < w.
def rTimes(w: Nat, u: Nat) -> Real:
    return (0 if u == 0 else -rPiece(w - (2 * K + 1), u)) if 2 * K < w else 1 if u == w else 0

def rBound(x: Real, s: Nat, q: Nat, i: Nat, j: Nat, a: Nat, b: Nat) -> Real:
    return rUpper(x * (rAbove(0, s, 0, q, i, a) * rAbove(1, s, 0, q, j, b)), abs(x) * (rAbove(0, s, 1, q, i, a) * rAbove(1, s, 1, q, j, b)))

def rOver(s: Nat, q: Nat, i: Nat, j: Nat, a: Nat, b: Nat) -> Real:
    return abs(rBound(1, s, q, i, j, a, b))

def rTwice(q: Nat, t: Nat, i: Nat, j: Nat, k: Nat, a: Nat, b: Nat) -> Real:
    return (sum(rOver(1, q, i, j, c, d) * rOver(0, t, c, d, a, b) for c in range(rDim(0, 1)) for d in range(rDim(1, 1))) if k == 0 else
            -1 * rBound(-1, 1, t, i, j, a, b))

def rLeft(g: Nat, r: Nat, u: Nat) -> Real:
    return (1 if u == 0 else rG(g, r, u)) if r < n else rTimes(rTie(g, r - n, 3), u)

def rRight(g: Nat, r: Nat, u: Nat) -> Real:
    return 1 if u == 0 else rG(g, r, u) if r < n else -rPiece(rTie(g, r - n, 0), u)

def rShape(g: Nat, r: Nat, k: Nat, a: Nat, b: Nat) -> Real:
    q = rTie(g, r - n, 0)
    return (rScale(g, r) * rTerm(k) * (1 + (2 - m) / 3 * (rRatio(r) / (1 - rRatio(r))) if k == 2 else 1) * rLine(g, r, k, a, b) if r < n else
            rOver(k, q, rTie(g, r - n, 1), rTie(g, r - n, 2), a, b) if k == min(rTie(g, r - n, 3), 1) else
            1 if a == rTie(g, r - n, 1) and b == rTie(g, r - n, 2) else 0)

def rPart(g: Nat, r: Nat, u: Nat, v: Nat, a: Nat, b: Nat) -> Real:
    return (rLeft(g, r, u) * rRight(g, r, v) + rLeft(g, r, v) * rRight(g, r, u)) / 2 * rShape(g, r, rLevel(u, v), a, b)

def rCorner(g: Nat, r: Nat, u: Nat, v: Nat, a: Nat, b: Nat) -> Real:
    return ((rLink(0, u) * rRight(g, r, v) + rLink(0, v) * rRight(g, r, u)) / 2 *
            rTwice(rTie(g, r - n, 0), rTie(g, r - n, 3) - (2 * K + 1), rTie(g, r - n, 1), rTie(g, r - n, 2), rLevel(u, v), a, b))

def rRow(g: Nat, r: Nat, u: Nat, v: Nat, a: Nat, b: Nat) -> Real:
    return rPart(g, r, u, v, a, b) + (0 if r < n else rCorner(g, r, u, v, a, b) if 2 * K < rTie(g, r - n, 3) else 0)

def rCount(u: Nat, v: Nat, a: Nat, b: Nat) -> Real:
    return sum(rW(j) if rVar(g, j, 0) == u and rVar(g, j, 1) == v and rVar(g, j, 2) == a and rVar(g, j, 3) == b else 0
               for j in range(rVars) for g in range(2))

assert all(abs(rBinom(m - k, rTerms)) * rTau ** rTerms / (1 - rTau) ** 3 <= rEps(k) for k in range(3))  # eps_ok
assert all(0 < rMass(g, t) and rRatio(t) < 1
           and all(rG(g, t, u) <= rRatio(t) * (1 + (rTau * rMean(g, t, 0) * rX(u) - rGamma * rMean(g, t, 1) * rPiece(1, u))) for u in range(2 * K + 1))
           for g in range(2) for t in range(n))  # ratio_ok
assert all(rVar(g, j, 0) < 2 * K + 1 and rVar(g, j, 1) < 2 * K + 1 and rVar(g, j, 2) < rDim(0, rLevel(rVar(g, j, 0), rVar(g, j, 1)))
           and rVar(g, j, 3) < rDim(1, rLevel(rVar(g, j, 0), rVar(g, j, 1))) for g in range(2) for j in range(rVars))  # var_ok
assert all(u == K or u == 2 * K or v == K or v == 2 * K or rCount(u, v, a, b) == 2 - rCount(v, u, a, b)
           for u in range(2 * K + 1) for v in range(2 * K + 1) for a in range(rDim(0, rLevel(u, v))) for b in range(rDim(1, rLevel(u, v))))  # var_once
assert all(rTie(g, r, 0) < 3 and rTie(g, r, 1) < rDim(0, min(rTie(g, r, 3), 1) + 1) and rTie(g, r, 2) < rDim(1, min(rTie(g, r, 3), 1) + 1)
           and rTie(g, r, 3) < 2 * K + 4 for g in range(2) for r in range(rTies))  # tie_ok

def rKernelAt(g: Nat, i: Nat, h: Nat, j: Nat) -> Real:
    return rW(i) * (rW(j) * rKernel(rVar(g, i, 0), rVar(g, i, 1), rVar(g, i, 2), rVar(g, i, 3), rVar(h, j, 0), rVar(h, j, 1), rVar(h, j, 2), rVar(h, j, 3)))

def rRowAt(g: Nat, r: Nat, h: Nat, j: Nat) -> Real:
    return rW(j) * rRow(g, r, rVar(h, j, 0), rVar(h, j, 1), rVar(h, j, 2), rVar(h, j, 3))

def rFold(p: Nat, a: Real, b: Real, c: Real, d: Real) -> Real:
    return (max(a, d) + (-1) ** p * max(b, c)) / 2

def rK(p: Nat, i: Nat, j: Nat) -> Real:
    return rFold(p, rKernelAt(0, i, 0, j), rKernelAt(0, i, 1, j), rKernelAt(1, i, 0, j), rKernelAt(1, i, 1, j))

def rL(p: Nat, r: Nat, j: Nat) -> Real:
    return rFold(p, rRowAt(0, r, 0, j), rRowAt(0, r, 1, j), rRowAt(1, r, 0, j), rRowAt(1, r, 1, j))

# The pairs are the slacks of the rows, then v, then w. Row r of rA gives (Q x)_r for r < n, and then 0.
@table(2, rPairs, n + rTies)
def rA(p: Nat, j: Nat, r: Nat) -> Real:
    return ((1 if r == j else 0) if j < n + rTies else
            (-(ce(j - (n + rTies), r) if p == 0 else co(j - (n + rTies), r)) if r < n else 0) if j < n + rTies + S else
            -rL(p, r, j - (n + rTies + S)))

@table(2, n, n)
def rVQ(p: Nat, t: Nat, s: Nat) -> Real:
    return sum(rV(p, t, r) * (Qe(r, s) if p == 0 else Qo(r, s)) for r in range(n))

@table(2, rPairs, n + rTies + 1)
def rRoot(p: Nat, j: Nat, r: Nat) -> Real:
    return (sum(rV(p, r, s) * rA(p, j, s) for s in range(n)) if r < n else 0x1000000 * rA(p, j, r) if r < n + rTies else
            1 if p == 0 and n + rTies <= j and j < n + rTies + S else 0)

@table(rPairs, n + rTies + 1)
def rZero(j: Nat, r: Nat) -> Nat:
    w = rTie(0, (r - n) % rTies, 3)
    return (0 if r < n or r == n + rTies or r == j else 1 if j < n + rTies + S else 0 if w == 0 or 2 * K < w else
            prod(0 if rVar(g, j - (n + rTies + S), f) == w else 1 for g in range(2) for f in range(2)))

assert all(rZero(j, r) == 0 or rRoot(p, j, r) == 0 for p in range(2) for j in range(rPairs) for r in range(n + rTies + 1))  # zero_ok

@table(2, rPairs, rPairs)
def rGram(p: Nat, i: Nat, j: Nat) -> Real:
    return sum(rRoot(p, i, r) * rRoot(p, j, r) if rZero(i, r) == 0 else 0 for r in range(n + rTies + 1)) if j <= i else 0

def rForm(p: Nat, i: Nat, j: Nat) -> Real:
    return rGram(p, max(i, j), min(i, j)) - (0 if i < n + rTies + S or j < n + rTies + S else
                                             kappa ** 2 * rK(p, i - (n + rTies + S), j - (n + rTies + S)))

def rDigits(i: Nat, j: Nat) -> Real:
    return sum(rDigit(k, i, j) * 256 ** k for k in range(5))

def rNe(i: Nat, j: Nat) -> Real:
    return rDigits(max(i, j), min(i, j)) * (rUnit(i) * rUnit(j))

def rNo(i: Nat, j: Nat) -> Real:
    return rDigits(min(i, j), max(i, j) + 1) * (rUnit(rUp(i)) * rUnit(rUp(j)))

assert all(rBase(i) < rPairs and 0 <= rSplit(i, 0) and 0 <= rSplit(i, 0) + rSplit(i, 1)
           and all(0 <= rNe(i, j) or i == j and rUp(rBase(i)) == i for j in range(rLifted)) for i in range(rLifted))  # split_ok
assert all(sum(rSplit(i, e) if rBase(i) == j else 0 for i in range(rLifted)) == 1 - e for j in range(rPairs) for e in range(2))  # split_sum
assert all(rUp(i) < rLifted and rBase(rUp(i)) == i and rSplit(rUp(i), 1) == 1 - rSplit(rUp(i), 0)
           and all(-rNo(i, j) <= rNe(rUp(i), rUp(j)) and (i == j and rSplit(rUp(i), 0) == 0 or rNo(i, j) <= rNe(rUp(i), rUp(j)))
                   for j in range(rPairs)) for i in range(rPairs))  # up_ok
assert all(psd(n, lambda t, s: (1 if t == s else 0) - sum(rVQ(p, t, r) * rV(p, s, r) for r in range(n))) for p in range(2))  # V_ok
assert psd(rLifted, lambda i, j: rForm(0, rBase(i), rBase(j)) - rNe(i, j))  # even_ok
assert psd(rPairs, lambda i, j: rForm(1, i, j) - rNo(i, j))  # odd_ok

assert 0.43608959 <= proved
```

The certificate's arrays, by value or by size: coef: 24; amp = [0.13757497951126937, 0.010266312255504596]; speed = [4.961636693497575, 3.7891154685922226]; gammaR: 2561; curve: 2 × 8; sizes = [11, 450, 28, 3, 22, 32, 98280, 2, 2560]; params = [0.925, 0.31, 1.0645353128033803, 6.2949555347818045, 0.502]; weight: 450 × 23; atoms: 929; pos: 929 × 23; mass: 929 × 23; kinds = [10, 5, 5]; kind: 3 × 10; share: 3 × 10; depth = [8, 24, 24]; family: 929; first: 3 × 25; number: 3 × 24; cut: 29; nu: 28; ce: 28 × 450; co: 28 × 450; Q: 450 × 451; rSizes = [19, 100, 5, 2068, 435, 3431]; rCells = [8, 7]; rCut = [[0.0, 0.09, 0.21, 0.35, 0.5, 0.65, 0.79, 0.91, 1.0], [0.0, 0.08, 0.17, 0.27, 0.39, 0.53, 0.72, 1.0, 0.0]]; rDim = [[26, 10, 3], [16, 9, 3]]; rSpline: 2 × 3 × 8 × 5 × 26; rEnc: 2 × 3 × 2 × 20 × 21 × 26; rAbove: 2 × 2 × 2 × 3 × 10 × 26; rVar: 2 × 2068 × 4; rW: 2068; rTie: 2 × 435 × 4; rEps = [1.3380055097053676e-09, 8.498493060031842e-08, 2.5483162523486903e-06]; rRatio: 450; rV: 2 × 450 × 450; rDigit: 5 × 3431 × 3432; rUnit: 3431; rBase: 3431; rSplit: 3431 × 2; rUp: 2981.

The calls to `show` printed:

```text
[0.4360895952551335447491165 +/- 3.29e-26]
```

## Proof for the lower bound

Comments that start with `-->` or `/->` are Lean's own output: what is new in the first goal and its hypotheses before the next tactic, apart from very long entries. In them, … is a subterm that hasn't changed since that goal or hypothesis was last shown.

```lean
section -- S.Defs


/-! Interface between the site half and the response half of `Two.Cert`. See docs/site.md. -/

namespace Site
open Finset
noncomputable section

variable (K n S : ℕ) (y m κ : ℝ) (lam Qe Qo ce co : ℕ → ℕ → ℝ)

def field (u : ℕ) : ℝ := y / (2 * K) * (u - K)

def J (a b : ℕ → ℝ) : ℝ :=
  ∑ u ∈ range (2 * K + 1), ∑ v ∈ range (2 * K + 1), a u * b v * Real.exp |field K y u + field K y v|

def quad (Q : ℕ → ℕ → ℝ) (x : ℕ → ℝ) : ℝ := ∑ t ∈ range n, ∑ s ∈ range n, x t * Q t s * x s

def grad (Q c : ℕ → ℕ → ℝ) (x v : ℕ → ℝ) (t : ℕ) : ℝ :=
  ∑ s ∈ range n, Q t s * x s + ∑ k ∈ range S, v k * c k t

def Response : Prop :=
  ∀ (ι : Type) [Fintype ι] (ξ : ι → ℕ → ℝ) (e o ve vo : ℕ → ℝ), 0 ≤ ξ → (∀ k, |vo k| ≤ ve k) →
    (∀ t < n, ∑ i, J K y (ξ i) (lam t) ^ m ≤ κ * (grad n S Qe ce e ve t + grad n S Qo co o vo t)) →
    (∀ t < n, ∑ i, J K y (ξ i) (fun u => lam t (2 * K - u)) ^ m
      ≤ κ * (grad n S Qe ce e ve t - grad n S Qo co o vo t)) →
    ∑ i, ∑ j, J K y (ξ i) (ξ j) ^ m ≤ (∑ k ∈ range S, ve k) ^ 2 + quad n Qe e + quad n Qo o

end
end Site

end

section -- S.Facts


/-- Made by work/site/facts.py. -/
class Site.Checked : Prop where
  basic : (((0 : ℕ) < Numerics.K) ∧ (((0 : ℝ) < Numerics.y) ∧ (((0 : ℝ) < Numerics.m) ∧ ((Numerics.m < (1 : ℝ)) ∧ ((0 : ℕ) < Numerics.families)))))
  leg_ok : (∀ t : ℕ, t < Numerics.legs → (((∑ a ∈ Finset.range (Numerics.atoms t), (Numerics.mass t a)) = (1048576 : ℕ)) ∧ (((Numerics.family t) < Numerics.families) ∧ (∀ a : ℕ, a < (Numerics.atoms t) → ((Numerics.pos t a) ≤ (if (t ≤ (Numerics.n + Numerics.n)) then ((2 : ℕ) * Numerics.K) else Numerics.far))))))
  kind_ok : (∀ f : ℕ, f < Numerics.families → (((0 : ℕ) < (Numerics.kinds f)) ∧ (∀ j : ℕ, j < (Numerics.kinds f) → ((Numerics.kind f j) < (Numerics.n + Numerics.n)))))
  listing : (∀ f : ℕ, f < Numerics.families → (∀ d : ℕ, d < (Numerics.depth f) → (((Nat.cast (Nat.choose (((Numerics.kinds f) + d) - (1 : ℕ)) d) : ℝ) ≤ (Nat.cast (Numerics.number f d) : ℝ)) ∧ ((((Numerics.first f d) + (Numerics.number f d)) ≤ Numerics.nodes) ∧ ((∀ i : ℕ, i < (Numerics.number f d) → ((Numerics.degree f ((Numerics.first f d) + i)) = d)) ∧ (∀ i : ℕ, i < ((Numerics.number f d) - (1 : ℕ)) → ((Numerics.key f ((Numerics.first f d) + (i + (1 : ℕ)))) < (Numerics.key f ((Numerics.first f d) + i)))))))))
  base_ok : (∀ f : ℕ, f < Numerics.families → (∀ x : ℕ, x < (((Numerics.far + ((2 : ℕ) * Numerics.K)) + ((2 : ℕ) * (Numerics.K * (Numerics.depth f)))) + (1 : ℕ)) → ((|((Nat.cast (Numerics.wide f (0 : ℕ) x) : ℝ) - ((4398046511104 : ℝ) * (Real.exp (|(((Numerics.place x) + (Numerics.place (0 : ℕ))) + ((Nat.cast (Numerics.depth f) : ℝ) * (Numerics.place (0 : ℕ))))|))))|) ≤ (1 : ℝ))))
  node_ok : (∀ i : ℕ, i < Numerics.nodes → (∀ f : ℕ, f < Numerics.families → ((¬((Numerics.degree f i) < (Numerics.depth f))) ∨ ((((Numerics.degree f i) + (1 : ℕ)) ≤ ((2 : ℕ) * (Numerics.scale f i))) ∧ (((|((Nat.cast (Numerics.fixed f i) : ℝ) - (Numerics.factor f i))|) ≤ (1 : ℝ)) ∧ (∀ x : ℕ, x < ((Numerics.far + ((2 : ℕ) * Numerics.K)) + (1 : ℕ)) → (((34359738368 : ℕ) ≤ (Numerics.narrow f i x)) ∧ ((Numerics.narrow f i x) ≤ (2199023255552 : ℕ)))))))))
  power_ok : (∀ i : ℕ, i < (2097153 : ℕ) → ((i < (32768 : ℕ)) ∨ (((|((Nat.cast (Numerics.tangent i (0 : ℕ)) : ℝ) - (Numerics.height i))|) ≤ (1 : ℝ)) ∧ (((|((Nat.cast (Numerics.tangent i (1 : ℕ)) : ℝ) - ((Numerics.m * (Numerics.height i)) / (Nat.cast i : ℝ)))|) ≤ (1 : ℝ)) ∧ (((Numerics.height i) ≤ (2199023255552 : ℝ)) ∧ ((((Numerics.m * (Numerics.height i)) / (Nat.cast i : ℝ)) ≤ (4194304 : ℝ)) ∧ (((Numerics.height i) / (((Nat.cast i : ℝ)) ^ (2 : ℕ))) ≤ (256 : ℝ))))))))
  gamma_ok : ((((1 : ℝ) / (2 : ℝ)) ≤ Numerics.gammaI) ∧ ((((1 : ℝ) / (2 : ℝ)) ≤ (Numerics.gammaR (0 : ℕ))) ∧ (∀ i : ℕ, i < Numerics.cells → ((Numerics.gammaR i) ≤ (Numerics.gammaR (i + (1 : ℕ)))))))
  grid : (∀ i : ℕ, i < Numerics.cells → (∀ j : ℕ, j < ((2 : ℕ) * Numerics.cells) → ((Numerics.excess i j (Numerics.phi i j)) ≤ (0 : ℝ))))
  speed_ok : (∀ i : ℕ, i < Numerics.terms → (((0 : ℝ) ≤ (Numerics.amp i)) ∧ (((0 : ℝ) < (Numerics.speed i)) ∧ ((((512 : ℝ) * (Numerics.speed i)) ≤ (Nat.cast Numerics.cells : ℝ)) ∧ (((Numerics.speed i) / (Nat.cast ((Numerics.sizes (4 : ℕ)) + (1 : ℕ)) : ℝ)) ≤ ((1 : ℝ) / (2 : ℝ)))))))
  knot_ok : (∀ l : ℕ, l < (262144 : ℕ) → ((∀ i : ℕ, i < Numerics.terms → (((Numerics.cell i l) < Numerics.cells) ∧ (((256 : ℝ) * ((Numerics.speed i) * ((1 : ℝ) - (Numerics.knot l)))) ≤ (Nat.cast ((Numerics.cell i l) + (1 : ℕ)) : ℝ)))) ∧ (∀ p : ℕ, p < (2 : ℕ) → ((Numerics.tau + (∑ i ∈ Finset.range Numerics.terms, (((Numerics.amp i) * (Real.exp ((Numerics.speed i) * (Numerics.knot (l + (1 : ℕ)))))) * (if (p = (0 : ℕ)) then (Numerics.gammaR (Numerics.cell i l)) else Numerics.gammaI)))) ≤ (∑ d ∈ Finset.range (Numerics.depth (0 : ℕ)), (((Numerics.curve p d) * ((Numerics.knot l) ^ d)) - ((|(Numerics.curve p d)|) * ((Nat.cast d : ℝ) / (131072 : ℝ)))))))))
  signs : (((0 : ℝ) < Numerics.kappa) ∧ (((0 : ℝ) ≤ Numerics.mu) ∧ (((0 : ℕ) < Numerics.S) ∧ (((0 : ℕ) < Numerics.n) ∧ ((((2 : ℝ) * Numerics.total) ≤ Numerics.mean) ∧ (Numerics.mean ≤ ((5 : ℝ) * Numerics.total)))))))
  unit_ok : ((∀ d : ℕ, d < Numerics.degrees → ((0 : ℝ) < (Numerics.coef d))) ∧ (((Numerics.atoms (Numerics.n + Numerics.n)) = (1 : ℕ)) ∧ ((Numerics.pos (Numerics.n + Numerics.n) (0 : ℕ)) = Numerics.K)))
  weight_ok : (∀ t : ℕ, t < Numerics.n → (∀ u : ℕ, u < (((2 : ℕ) * Numerics.K) + (1 : ℕ)) → (((Numerics.weight t u) = (∑ a ∈ Finset.range (Numerics.atoms t), (if ((((2 : ℕ) * Numerics.K) - (Numerics.pos t a)) = u) then (Numerics.mass t a) else (0 : ℕ)))) ∧ ((Numerics.weight t u) = (∑ a ∈ Finset.range (Numerics.atoms (Numerics.n + t)), (if ((Numerics.pos (Numerics.n + t) a) = u) then (Numerics.mass (Numerics.n + t) a) else (0 : ℕ)))))))
  centre_ok : (∀ f : ℕ, f < Numerics.families → (∀ t : ℕ, t < Numerics.n → (((Numerics.centre f (0 : ℕ) t) = (Numerics.centre (0 : ℕ) (0 : ℕ) t)) ∧ ((|(Numerics.centre f (1 : ℕ) t)|) ≤ (Numerics.centre f (0 : ℕ) t)))))
  centre_le : ((∑ t ∈ Finset.range Numerics.n, ((Numerics.centre (0 : ℕ) (0 : ℕ) t) * (Numerics.al t (0 : ℕ)))) ≤ (1 : ℝ))
  type_ok : (∀ t : ℕ, t < Numerics.n → (((1 : ℝ) ≤ (Numerics.al t (0 : ℕ))) ∧ (((Numerics.family t) = (0 : ℕ)) ∧ (((Numerics.centre (0 : ℕ) (1 : ℕ) t) = (0 : ℝ)) ∧ (((|(Numerics.al t (1 : ℕ))|) ≤ ((Numerics.cut Numerics.S) * (Numerics.al t (0 : ℕ)))) ∧ ((Numerics.powm (∑ a ∈ Finset.range (Numerics.atoms t), (((Nat.cast (Numerics.mass t a) : ℝ) / (1048576 : ℝ)) * (Real.exp (|(Numerics.place (Numerics.pos t a))|))))) ≤ ((((3 : ℝ) / (2 : ℝ)) * Numerics.kappa) * (Numerics.al t (0 : ℕ)))))))))
  cut_ok : (((Numerics.cut (0 : ℕ)) ≤ (0 : ℝ)) ∧ (∀ k : ℕ, k < (Numerics.S + (1 : ℕ)) → ((|(Numerics.cut k)|) ≤ (1 : ℝ))))
  slab_ok : (∀ k : ℕ, k < Numerics.S → (((Numerics.depth (Numerics.family (Numerics.slab k))) = Numerics.degrees) ∧ ((|(Real.log ((Numerics.side (Numerics.slab k) (0 : ℕ)) / (Numerics.norm k)))|) ≤ (1 : ℝ))))
  Q_psd : ((Numerics.psd Numerics.n fun t s : ℕ => (Numerics.Qe t s)) ∧ (Numerics.psd Numerics.n fun t s : ℕ => (Numerics.Qo t s)))
  Q_ok : (∀ t : ℕ, t < Numerics.n → (∀ s : ℕ, s < Numerics.n → ((|((Numerics.Qo t s) - (Numerics.needQ (1 : ℕ) t s))|) ≤ ((Numerics.Qe t s) - (Numerics.needQ (0 : ℕ) t s)))))
  c_ok : (∀ k : ℕ, k < Numerics.S → (∀ t : ℕ, t < Numerics.n → ((|((Numerics.co k t) - (Numerics.needC (1 : ℕ) k t))|) ≤ ((Numerics.ce k t) - (Numerics.needC (0 : ℕ) k t)))))

theorem Site.checked (F : Facts) : Site.Checked := by
  constructor
  --> ⊢ 0 < Numerics.K ∧ 0 < Numerics.y ∧ 0 < Numerics.m ∧ Numerics.m < 1 ∧ 0 < Numerics.families
  all_goals repeat first | with_reducible assumption | obtain ⟨_, F⟩ := F

end

section -- S.Char


/-! A bounded positive definite function on a commutative monoid is a limit of mixtures of characters. -/

namespace Site
open Finset Complex
open scoped ComplexOrder ComplexConjugate

variable {M : Type} [CommMonoid M] [StarMul M] {ψ : M → ℂ}

def PD (ψ : M → ℂ) : Prop :=
  ∀ (ι : Type) [Fintype ι] (a : ι → M) (c : ι → ℂ), 0 ≤ ∑ i, ∑ j, conj (c i) * c j * ψ (star (a i) * a j)

lemma PD.two (h : PD ψ) (a : M) (c : ℂ) :
    0 ≤ ψ 1 + c * ψ a + (conj c * ψ (star a) + conj c * c * ψ (star a * a)) := by
  simpa using h _ ![1, a] ![1, c]

lemma PD.im (h : PD ψ) : (ψ 1).im = 0 := by simpa using (h.two 1 0).2.symm

lemma PD.star (h : PD ψ) (a : M) : ψ (star a) = conj (ψ a) := by
  have h1 := (h.two a 1).2
  --> h1 : Complex.im 0 = (ψ 1 + 1 * ψ a + ((starRingEnd ℂ) 1 * ψ (Star.star a) + (starRingEnd ℂ) 1 * 1 * ψ (Star.star a * a))).im
  have h2 := (h.two a (-1)).2
  --> h2 : Complex.im 0 = (ψ 1 + -1 * ψ a + ((starRingEnd ℂ) (-1) * ψ (Star.star a) + (starRingEnd ℂ) (-1) * -1 * ψ (Star.star a * a))).im
  have h3 := (h.two a I).2
  --> h3 : Complex.im 0 = (ψ 1 + I * ψ a + ((starRingEnd ℂ) I * ψ (Star.star a) + (starRingEnd ℂ) I * I * ψ (Star.star a * a))).im
  simp [h.im] at h1 h2 h3
  --> h1 : 0 = (ψ a).im + ((ψ (Star.star a)).im + (ψ (Star.star a * a)).im)
  --> h2 : 0 = -(ψ a).im + (-(ψ (Star.star a)).im + (ψ (Star.star a * a)).im)
  --> h3 : 0 = (ψ a).re + (-(ψ (Star.star a)).re + (ψ (Star.star a * a)).im)
  apply Complex.ext <;> simp <;> linarith

lemma PD.norm_le (h : PD ψ) {C} (hC : ∀ a, ‖ψ a‖ ≤ C) (a : M) : ‖ψ a‖ ≤ (ψ 1).re := by
  have hs := le_ciSup (f := (‖ψ ·‖)) ⟨C, Set.forall_mem_range.2 hC⟩
  --> hs : ∀ (c : M), ‖ψ c‖ ≤ ⨆ x, ‖ψ x‖
  suffices ⨆ a, ‖ψ a‖ ≤ ((ψ 1).re + ⨆ a, ‖ψ a‖) / 2 by linarith [hs a]
  refine ciSup_le fun a => ?_
  obtain ⟨c, c1, hc⟩ := exists_norm_eq_mul_self (ψ a)
  --> c : ℂ;  c1 : ‖c‖ = 1;  hc : ↑‖ψ a‖ = c * ψ a
  have := (h.two a (-c)).1
  --> this : re 0 ≤ (ψ 1 + -c * ψ a + ((starRingEnd ℂ) (-c) * ψ (Star.star a) + (starRingEnd ℂ) (-c) * -c * ψ (Star.star a * a))).re
  rw [h.star, ← map_mul, conj_mul', neg_mul, ← hc] at this
  --> this : re 0 ≤ (ψ 1 + -↑‖ψ a‖ + ((starRingEnd ℂ) (-↑‖ψ a‖) + ↑‖-c‖ ^ 2 * ψ (Star.star a * a))).re
  simp [c1] at this
  --> this : 0 ≤ (ψ 1).re + -‖ψ a‖ + (-‖ψ a‖ + (ψ (Star.star a * a)).re)
  linarith [(re_le_norm _).trans (hs (Star.star a * a))]

lemma PD.shift (h : PD ψ) {ι : Type} [Fintype ι] (a : ι → M) (c : ι → ℂ) :
    PD fun b => ∑ i, ∑ j, conj (c i) * c j * ψ (b * (Star.star (a i) * a j)) := by
  intro κ _ b d
  --> κ : Type;  b : κ → M;  d : κ → ℂ
  --> ⊢ 0 ≤ ∑ i, ∑ j, (starRingEnd ℂ) (d i) * d j * (fun b => …) (Star.star (b i) * b j)
  refine (h (κ × ι) (fun i => b i.1 * a i.2) fun i => d i.1 * c i.2).trans_eq ?_
  --> ⊢ ∑ i, ∑ j, (starRingEnd ℂ) (d i.1 * c i.2) * (d j.1 * c j.2) * ψ (Star.star (b i.1 * a i.2) * (b j.1 * a j.2)) = …
  simp only [Fintype.sum_prod_type, mul_sum]
  --> ⊢ ∑ x, ∑ x_1, ∑ x_2, ∑ x_3, (starRingEnd ℂ) (d x * c x_1) * (d x_2 * c x_3) * ψ (Star.star (b x * a x_1) * (b x_2 * a x_3)) = ∑ x, ∑ x_1, ∑ x_2, ∑ i, (starRingEnd ℂ) (d x) * d x_1 * ((starRingEnd ℂ) (c x_2) * c i * ψ (Star.star (b x) * b x_1 * (Star.star (a x_2) * a i)))
  congr! 1
  --> x✝ : κ;  a✝ : x✝ ∈ univ
  --> ⊢ ∑ x, ∑ x_1, ∑ x_2, (starRingEnd ℂ) (d x✝ * c x) * (d x_1 * c x_2) * ψ (Star.star (b x✝ * a x) * (b x_1 * a x_2)) = ∑ x, ∑ x_1, ∑ i, (starRingEnd ℂ) (d x✝) * d x * ((starRingEnd ℂ) (c x_1) * c i * ψ (Star.star (b x✝) * b x * (Star.star (a x_1) * a i)))
  rw [sum_comm]
  --> ⊢ ∑ y, ∑ x, ∑ x_1, (starRingEnd ℂ) (d x✝ * c x) * (d y * c x_1) * ψ (Star.star (b x✝ * a x) * (b y * a x_1)) = …
  simp only [map_mul, star_mul']
  --> ⊢ ∑ x, ∑ x_1, ∑ x_2, (starRingEnd ℂ) (d x✝) * (starRingEnd ℂ) (c x_1) * (d x * c x_2) * ψ (Star.star (b x✝) * Star.star (a x_1) * (b x * a x_2)) = …
  ac_rfl

variable (M) in
def states : Set (M → ℂ) := {ψ | ψ 1 = 1 ∧ PD ψ ∧ ∀ a, ‖ψ a‖ ≤ 1}

def perturb (ψ : M → ℂ) (a : M) (c : ℂ) (b : M) : ℂ :=
  (1 - 2 * (c * ψ a).re : ℝ) * ψ b + c * ψ (a * b) + conj c * ψ (star a * b)

lemma perturb_mem (h : ψ ∈ states M) (a : M) {c : ℂ} (hc : ‖c‖ ≤ 4⁻¹) : perturb ψ a c ∈ states M := by
  obtain ⟨h1, h, hb⟩ := h
  --> h1 : ψ 1 = 1;  h : PD ψ;  hb : ∀ (a : M), ‖ψ a‖ ≤ 1
  have p1 : perturb ψ a c 1 = 1 := by
    rw [perturb, mul_one, mul_one, h.star, ← map_mul, add_assoc, add_conj]; /-> ⊢ ↑(1 - 2 * (c * ψ a).re) * ψ 1 + ↑(2 * (c * ψ a).re) = 1 -/ simp [h1]
  have p2 : PD (perturb ψ a c) := fun ι _ b d => by
    --> ι : Type;  x✝ : Fintype ι;  b : ι → M;  d : ι → ℂ
    --> ⊢ 0 ≤ ∑ i, ∑ j, (starRingEnd ℂ) (d i) * d j * perturb ψ a c (star (b i) * b j)
    have hφ := h.shift b d
    --> hφ : PD fun b_1 => ∑ i, ∑ j, (starRingEnd ℂ) (d i) * d j * ψ (b_1 * (star (b i) * b j))
    set φ := fun x => ∑ i, ∑ j, conj (d i) * d j * ψ (x * (star (b i) * b j))
    have hn := hφ.norm_le (fun x => norm_sum_le_of_le _ fun i _ => norm_sum_le_of_le _ fun j _ =>
      norm_mul_le_of_le le_rfl (hb _)) a
    --> hn : ‖φ a‖ ≤ (φ 1).re
    trans perturb φ a c 1 + (2 * (c * φ a).re - 2 * (c * ψ a).re : ℝ) * φ 1
    --> ⊢ 0 ≤ perturb φ a c 1 + ↑(2 * (c * φ a).re - 2 * (c * ψ a).re) * φ 1
    · have h2 := (abs_le.1 ((abs_re_le_norm _).trans (norm_mul_le_of_le hc hn))).1
      --> h2 : -(4⁻¹ * (φ 1).re) ≤ (c * φ a).re
      have h3 := (re_le_norm _).trans (norm_mul_le_of_le hc (hb a))
      --> h3 : (c * ψ a).re ≤ 4⁻¹ * 1
      rw [perturb, mul_one, mul_one, hφ.star, ← map_mul]
      --> ⊢ 0 ≤ ↑(1 - 2 * (c * φ a).re) * φ 1 + c * φ a + (starRingEnd ℂ) (c * φ a) + …
      generalize c * φ a = u, c * ψ a = v at *
      --> u v : ℂ;  h2 : -(4⁻¹ * (φ 1).re) ≤ u.re;  h3 : v.re ≤ 4⁻¹ * 1
      --> ⊢ 0 ≤ ↑(1 - 2 * u.re) * φ 1 + u + (starRingEnd ℂ) u + ↑(2 * u.re - 2 * v.re) * φ 1
      constructor <;> simp [hφ.im]
      --> ⊢ 0 ≤ (1 - 2 * u.re) * (φ 1).re + u.re + u.re + (2 * u.re - 2 * v.re) * (φ 1).re
      nlinarith [norm_nonneg (φ a)]
    --> ⊢ perturb φ a c 1 + ↑(2 * (c * φ a).re - 2 * (c * ψ a).re) * φ 1 ≤ …
    · unfold perturb
      --> ⊢ ↑(1 - 2 * (c * φ a).re) * φ 1 + c * φ (a * 1) + (starRingEnd ℂ) c * φ (star a * 1) + … ≤ ∑ i, ∑ j, (starRingEnd ℂ) (d i) * d j * (↑(1 - 2 * (c * ψ a).re) * ψ (star (b i) * b j) + c * ψ (a * (star (b i) * b j)) + (starRingEnd ℂ) c * ψ (star a * (star (b i) * b j)))
      generalize c * φ a = u
      --> u : ℂ
      --> ⊢ ↑(1 - 2 * u.re) * φ 1 + c * φ (a * 1) + (starRingEnd ℂ) c * φ (star a * 1) + ↑(2 * u.re - 2 * (c * ψ a).re) * φ 1 ≤ …
      simp only [φ, mul_sum, ← sum_add_distrib, mul_one, one_mul]
      --> ⊢ ∑ x, ∑ x_1, (↑(1 - 2 * u.re) * ((starRingEnd ℂ) (d x) * d x_1 * ψ (star (b x) * b x_1)) + c * ((starRingEnd ℂ) (d x) * d x_1 * ψ (a * (star (b x) * b x_1))) + (starRingEnd ℂ) c * ((starRingEnd ℂ) (d x) * d x_1 * ψ (star a * (star (b x) * b x_1))) + ↑(2 * u.re - 2 * (c * ψ a).re) * ((starRingEnd ℂ) (d x) * d x_1 * ψ (star (b x) * b x_1))) ≤ …
      apply le_of_eq; congr! 2; push_cast; /-> x✝¹ : ι;  a✝¹ : x✝¹ ∈ univ;  x✝ : ι;  a✝ : x✝ ∈ univ  ⊢ (long) -/ ring
  refine ⟨p1, p2, ?_⟩
  --> ⊢ ∀ (a_1 : M), ‖perturb ψ a c a_1‖ ≤ 1
  have this (u x) := norm_mul_le_of_le (a₁ := u) le_rfl (hb x)
  --> this : ∀ (u : ℂ) (x : M), ‖u * ψ x‖ ≤ ‖u‖ * 1
  simpa [p1] using p2.norm_le fun x => norm_add_le_of_le (norm_add_le_of_le (this _ _) (this _ _)) (this _ _)

lemma extreme_mul (h : ψ ∈ (states M).extremePoints ℝ) (a b : M) : ψ (a * b) = ψ a * ψ b := by
  have key (c : ℂ) (hc : ‖c‖ ≤ 4⁻¹) := congrFun (h.2 (perturb_mem h.1 a hc) (perturb_mem h.1 a (c := -c) (by simpa))
    ⟨1 / 2, 1 / 2, by simp, by simp, by ring, by ext; simp [perturb]; ring⟩) b
  --> key : ∀ (c : ℂ), ‖c‖ ≤ 4⁻¹ → perturb ψ a c b = ψ b
  simp only [perturb, ofReal_sub, ← add_conj, map_mul] at key
  --> key : ∀ (c : ℂ), ‖c‖ ≤ 4⁻¹ → (↑1 - (c * ψ a + (starRingEnd ℂ) c * (starRingEnd ℂ) (ψ a))) * ψ b + c * ψ (a * b) + (starRingEnd ℂ) c * ψ (star a * b) = ψ b
  have h1 := key (1 / 4) (by simp)
  --> h1 : (↑1 - (1 / 4 * ψ a + (starRingEnd ℂ) (1 / 4) * (starRingEnd ℂ) (ψ a))) * ψ b + 1 / 4 * ψ (a * b) + (starRingEnd ℂ) (1 / 4) * ψ (star a * b) = ψ b
  have h2 := key (I / 4) (by simp)
  --> h2 : (↑1 - (I / 4 * ψ a + (starRingEnd ℂ) (I / 4) * (starRingEnd ℂ) (ψ a))) * ψ b + I / 4 * ψ (a * b) + (starRingEnd ℂ) (I / 4) * ψ (star a * b) = ψ b
  simp [conj_ofNat] at h1 h2
  --> h1 : (1 - (4⁻¹ * ψ a + 4⁻¹ * (starRingEnd ℂ) (ψ a))) * ψ b + 4⁻¹ * ψ (a * b) + 4⁻¹ * ψ (star a * b) = ψ b
  --> h2 : (1 - (I / 4 * ψ a + -I / 4 * (starRingEnd ℂ) (ψ a))) * ψ b + I / 4 * ψ (a * b) + -I / 4 * ψ (star a * b) = ψ b
  apply mul_left_cancel₀ I_ne_zero
  --> ⊢ I * ψ (a * b) = I * (ψ a * ψ b)
  linear_combination 2 * I * h1 + 2 * h2

theorem states_subset {s : Set (M → ℂ)} (h1 : IsClosed s) (h2 : Convex ℝ s)
    (h : ∀ χ : M →* ℂ, (∀ a, χ (star a) = conj (χ a)) → (∀ a, ‖χ a‖ ≤ 1) → ⇑χ ∈ s) : states M ⊆ s := by
  rw [← closure_convexHull_extremePoints (s := states M)]
  --> ⊢ closure ((convexHull ℝ) (Set.extremePoints ℝ (states M))) ⊆ s
  · exact closure_minimal (convexHull_min
      (fun ψ e => h ⟨⟨ψ, e.1.1⟩, extreme_mul e⟩ e.1.2.1.star e.1.2.2) h2) h1
  --> ⊢ IsCompact (states M)
  · refine (isCompact_univ_pi fun _ => isCompact_closedBall 0 1).of_isClosed_subset ?_
      fun ψ h => by simpa using h.2.2
    --> ⊢ IsClosed (states M)
    simp only [states, PD, Set.ofPred_and, Set.ofPred_forall]
    --> ⊢ IsClosed ({a | a 1 = 1} ∩ ((⋂ i, ⋂ i_1, ⋂ i_2, ⋂ i_3, {x | 0 ≤ ∑ i_4, ∑ j, (starRingEnd ℂ) (i_3 i_4) * i_3 j * x (star (i_2 i_4) * i_2 j)}) ∩ ⋂ i, {x | ‖x i‖ ≤ 1}))
    repeat' first | with_reducible apply IsClosed.inter | refine isClosed_iInter fun _ => ?_
    --> ⊢ IsClosed {a | a 1 = 1}
    · apply isClosed_eq <;> fun_prop
    --> x✝² : Fintype x✝³;  x✝¹ : x✝³ → M;  x✝ : x✝³ → ℂ
    --> ⊢ IsClosed {x | 0 ≤ ∑ i, ∑ j, (starRingEnd ℂ) (x✝ i) * x✝ j * x (star (x✝¹ i) * x✝¹ j)}
    all_goals apply isClosed_le <;> fun_prop
  --> ⊢ Convex ℝ (states M)
  · rintro ψ ⟨a1, a2, a3⟩ φ ⟨b1, b2, b3⟩ u v u0 v0 uv
    --> ψ : M → ℂ;  a1 : ψ 1 = 1;  a2 : PD ψ;  a3 : ∀ (a : M), ‖ψ a‖ ≤ 1;  φ : M → ℂ;  b1 : φ 1 = 1
    --> b2 : PD φ;  b3 : ∀ (a : M), ‖φ a‖ ≤ 1;  u v : ℝ;  u0 : 0 ≤ u;  v0 : 0 ≤ v;  uv : u + v = 1
    --> ⊢ u • ψ + v • φ ∈ states M
    refine ⟨by simp [a1, b1, ← ofReal_add, uv], fun ι _ a c => ?_, fun a => ?_⟩
    --> ι : Type;  x✝ : Fintype ι;  a : ι → M;  c : ι → ℂ
    --> ⊢ 0 ≤ ∑ i, ∑ j, (starRingEnd ℂ) (c i) * c j * (u • ψ + v • φ) (star (a i) * a j)
    · simpa [mul_add, sum_add_distrib, mul_sum, mul_left_comm] using
        add_nonneg (smul_nonneg u0 (a2 ι a c)) (smul_nonneg v0 (b2 ι a c))
    --> a : M  ⊢ ‖(u • ψ + v • φ) a‖ ≤ 1
    · simpa using convex_closedBall 0 1 (mem_closedBall_zero_iff.2 (a3 a)) (mem_closedBall_zero_iff.2 (b3 a)) u0 v0 uv

end Site

end

section -- T.Meas


/-! Finitely supported measures, as functionals. -/

namespace Nest
open Finset
open scoped NNReal
noncomputable section

structure Meas (α : Type) where
  int : (α → ℝ≥0) → ℝ≥0
  fin : ∃ (ι : Type) (_ : Fintype ι) (w : ι → ℝ≥0) (x : ι → α), ∀ f, int f = ∑ i, w i * f (x i)

variable {α β ι : Type}

attribute [coe] Meas.int
instance : CoeFun (Meas α) fun _ => (α → ℝ≥0) → ℝ≥0 := ⟨Meas.int⟩

@[simps] def dirac (a : α) : Meas α := ⟨fun f => f a, Unit, inferInstance, 1, fun _ => a, by simp⟩

@[simps] def ofFun [Fintype α] (w : α → ℝ≥0) : Meas α :=
  ⟨fun f => ∑ a, w a * f a, α, inferInstance, w, id, by simp⟩

/-- The weighted geometric mean. -/
def gm (κ : ℝ) (a b : ℝ≥0) : ℝ≥0 := a ^ (1 - κ) * b ^ κ

@[gcongr] lemma gm_mono {κ : ℝ} (h0 : 0 < κ) (h1 : κ < 1) {a b c d} (h : a ≤ c) (h' : b ≤ d) :
    gm κ a b ≤ gm κ c d := by
  have := sub_pos.2 h1
  --> this : 0 < 1 - κ
  unfold gm; /-> ⊢ a ^ (1 - κ) * b ^ κ ≤ c ^ (1 - κ) * d ^ κ -/ gcongr

lemma gm_mul (κ a b c d) : gm κ (a * b) (c * d) = gm κ a c * gm κ b d := by
  simp only [gm, NNReal.mul_rpow]; /-> ⊢ a ^ (1 - κ) * b ^ (1 - κ) * (c ^ κ * d ^ κ) = a ^ (1 - κ) * c ^ κ * (b ^ (1 - κ) * d ^ κ) -/ ring

@[simp] lemma gm_self (κ a) : gm κ a a = a := by rw [gm, ← NNReal.rpow_add'] <;> simp

@[simp] lemma gm_one (κ a) : gm κ 1 a = a ^ κ := by simp [gm]

lemma gm_mul_right (κ a b c) : gm κ a (b * c) = gm κ a b * c ^ κ := by
  simpa using gm_mul κ a 1 b c

namespace Meas
variable (M : Meas α) (N : Meas β) (f g : α → ℝ≥0) (c : ℝ≥0)

@[simps] def bind (T : α → Meas β) : Meas β := ⟨fun f => M fun a => T a f, by
  --> ⊢ ∃ ι x w x_1, ∀ (f : β → ℝ≥0), (↑M fun a => ↑(T a) f) = ∑ i, w i * f (x_1 i)
  obtain ⟨ι, _, w, x, h⟩ := M.fin
  --> w✝ : Fintype ι;  w : ι → ℝ≥0;  x : ι → α;  h : ∀ (f : α → ℝ≥0), ↑M f = ∑ i, w i * f (x i)
  choose κ _ v y h' using fun a => (T a).fin
  --> κ : α → Type;  x✝ : (a : α) → Fintype (κ a);  v : (a : α) → κ a → ℝ≥0;  y : (a : α) → κ a → β
  --> h' : ∀ (a : α) (f : β → ℝ≥0), ↑(T a) f = ∑ i, v a i * f (y a i)
  exact ⟨Σ i, κ (x i), inferInstance, fun i => w i.1 * v _ i.2, fun i => y _ i.2,
    by simp [h, h', Fintype.sum_sigma, mul_sum, mul_assoc]⟩⟩

@[simps] def map (g : α → β) : Meas β := ⟨fun f => M fun a => f (g a), (M.bind fun a => dirac (g a)).fin⟩

@[simps] def prod : Meas (α × β) :=
  ⟨fun f => M fun a => N fun b => f (a, b), (M.bind fun a => N.map (a, ·)).fin⟩

@[simps] def smul : Meas α :=
  ⟨fun f => c * M f, by simpa using ((ofFun fun _ : Unit => c).bind fun _ => M).fin⟩

@[simps] def dens : Meas α := ⟨fun f => M fun a => g a * f a, (M.bind fun a => (dirac a).smul (g a)).fin⟩

@[simps] def plus (N : Meas α) : Meas α :=
  ⟨fun f => M f + N f, by simpa using ((ofFun 1).bind ![M, N]).fin⟩

def mass : ℝ≥0 := M fun _ => 1

@[ext] lemma ext {M N : Meas α} (h : ∀ f, M f = N f) : M = N := by
  cases M; cases N; congr; /-> int✝¹ : (α → ℝ≥0) → ℝ≥0;  fin✝¹ : ∃ ι x w x_1, ∀ (f : α → ℝ≥0), int✝¹ f = ∑ i, w i * f (x_1 i);  int✝ : (α → ℝ≥0) → ℝ≥0;  fin✝ : ∃ ι x w x_1, ∀ (f : α → ℝ≥0), int✝ f = ∑ i, w i * f (x_1 i);  h : ∀ (f : α → ℝ≥0), ↑{ int := int✝¹, fin := fin✝¹ } f = ↑{ int := int✝, fin := fin✝ } f  ⊢ int✝¹ = int✝ -/ exact funext h

lemma const_mul : M (fun a => c * f a) = c * M f := by
  obtain ⟨ι, _, w, x, h⟩ := M.fin; /-> ι : Type;  w✝ : Fintype ι;  w : ι → ℝ≥0;  x : ι → α;  h : ∀ (f : α → ℝ≥0), ↑M f = ∑ i, w i * f (x i) -/ simp [h, mul_sum, mul_left_comm]

lemma mul_const : M (fun a => f a * c) = M f * c := by simp only [mul_comm _ c, const_mul]

@[simp] lemma const : M (fun _ => c) = M.mass * c := by simpa [mass] using M.mul_const (fun _ => 1) c

lemma add : M (fun a => f a + g a) = M f + M g := by
  obtain ⟨ι, _, w, x, h⟩ := M.fin; simp [h, mul_add, sum_add_distrib]

lemma sum (s : Finset ι) (f : ι → α → ℝ≥0) : M (fun a => ∑ i ∈ s, f i a) = ∑ i ∈ s, M (f i) := by
  induction s using Finset.cons_induction <;> simp [add, *]

lemma comm (f : α → β → ℝ≥0) : M (fun a => N fun b => f a b) = N fun b => M fun a => f a b := by
  obtain ⟨ι, _, w, x, h⟩ := M.fin; simp [h, sum, const_mul]

@[gcongr] lemma mono {f g : α → ℝ≥0} (H : ∀ a, f a ≤ g a) : M f ≤ M g := by
  obtain ⟨ι, _, w, x, h⟩ := M.fin; simp only [h]; gcongr; /-> ι : Type;  w✝ : Fintype ι;  w : ι → ℝ≥0;  x : ι → α;  h : ∀ (f : α → ℝ≥0), ↑M f = ∑ i, w i * f (x i);  i : ι;  a✝ : i ∈ univ  ⊢ f (x i) ≤ g (x i) -/ apply H

@[fun_prop] lemma continuous {X : Type} [TopologicalSpace X] {f : X → α → ℝ≥0} (hf : Continuous f) :
    Continuous fun x => M (f x) := by
  obtain ⟨ι, _, w, x, h⟩ := M.fin; simp only [h]; /-> ι : Type;  w✝ : Fintype ι;  w : ι → ℝ≥0;  x : ι → α;  h : ∀ (f : α → ℝ≥0), ↑M f = ∑ i, w i * f (x i)  ⊢ Continuous fun x_1 => ∑ i, w i * f x_1 (x i) -/ fun_prop

variable {M} in
lemma mem_Icc (h : M.mass = 1) {f : α → ℝ≥0} {a b} (hf : ∀ x, a ≤ f x ∧ f x ≤ b) : a ≤ M f ∧ M f ≤ b := by
  simpa [h] using And.intro (M.mono fun x => (hf x).1) (M.mono fun x => (hf x).2)

variable {M} in
lemma pos (h0 : 0 < M.mass) {f : α → ℝ≥0} (hf : ∀ a, 0 < f a) : 0 < M f := by
  obtain ⟨ι, _, w, x, h⟩ := M.fin
  --> ι : Type;  w✝ : Fintype ι;  w : ι → ℝ≥0;  x : ι → α;  h : ∀ (f : α → ℝ≥0), ↑M f = ∑ i, w i * f (x i)
  simpa [-const, mass, h, sum_pos_iff, hf] using h0

lemma holder {κ : ℝ} (h0 : 0 < κ) (h1 : κ < 1) : M (fun a => gm κ (f a) (g a)) ≤ gm κ (M f) (M g) := by
  obtain ⟨ι, _, w, x, h⟩ := M.fin
  --> ι : Type;  w✝ : Fintype ι;  w : ι → ℝ≥0;  x : ι → α;  h : ∀ (f : α → ℝ≥0), ↑M f = ∑ i, w i * f (x i)
  have := NNReal.inner_le_Lp_mul_Lq univ (fun i => (w i * f (x i)) ^ (1 - κ)) (fun i => (w i * g (x i)) ^ κ)
    (.one_sub_inv_inv h0 h1)
  --> this : ∑ i, (w i * f (x i)) ^ (1 - κ) * (w i * g (x i)) ^ κ ≤ (∑ i, ((w i * f (x i)) ^ (1 - κ)) ^ (1 - κ)⁻¹) ^ (1 / (1 - κ)⁻¹) * (∑ i, ((w i * g (x i)) ^ κ) ^ κ⁻¹) ^ (1 / κ⁻¹)
  simpa [h, h0.ne', (sub_pos.2 h1).ne', ← gm.eq_1, gm_mul] using this

lemma jensen {κ : ℝ} (h0 : 0 < κ) (h1 : κ < 1) : M (fun a => f a ^ κ) ≤ gm κ M.mass (M f) := by
  simpa using M.holder (fun _ => 1) f h0 h1

lemma minkowski {p : ℝ} (hp : 1 ≤ p) (f : α → β → ℝ≥0) :
    M (fun a => N (f a) ^ p) ^ p⁻¹ ≤ N fun b => M (fun a => f a b ^ p) ^ p⁻¹ := by
  have p0 : p ≠ 0 := by positivity
  obtain ⟨ι, _, w, x, h⟩ := N.fin
  --> ι : Type;  w✝ : Fintype ι;  w : ι → ℝ≥0;  x : ι → β;  h : ∀ (f : β → ℝ≥0), ↑N f = ∑ i, w i * f (x i)
  have := le_sum_of_subadditive (fun f : α → ℝ≥0 => M (fun a => f a ^ p) ^ p⁻¹) (by simp [p0]) (fun f g => by
    --> f g : α → ℝ≥0
    --> ⊢ (↑M fun a => (f + g) a ^ p) ^ p⁻¹ ≤ (↑M fun a => f a ^ p) ^ p⁻¹ + (↑M fun a => g a ^ p) ^ p⁻¹
    obtain ⟨ι, _, w, x, h⟩ := M.fin
    --> w✝² : Fintype ι✝;  w✝¹ : ι✝ → ℝ≥0;  x✝ : ι✝ → β;  h✝ : ∀ (f : β → ℝ≥0), ↑N f = ∑ i, w✝¹ i * f (x✝ i)
    --> x : ι → α;  h : ∀ (f : α → ℝ≥0), ↑M f = ∑ i, w i * f (x i)
    simpa [h, ← mul_add, NNReal.mul_rpow, p0] using
      NNReal.Lp_add_le univ (fun i => w i ^ p⁻¹ * f (x i)) (fun i => w i ^ p⁻¹ * g (x i)) hp)
    univ fun i a => w i * f a (x i)
  --> this : (↑M fun a => (∑ i, fun a => w i * f a (x i)) a ^ p) ^ p⁻¹ ≤ ∑ i, (↑M fun a => (fun a => w i * f a (x i)) a ^ p) ^ p⁻¹
  simpa [h, NNReal.mul_rpow, const_mul, p0] using this

lemma exists_real : ∃ I : (α → ℝ) →ₗ[ℝ] ℝ, (∀ f : α → ℝ≥0, M f = I fun a => f a) ∧
    ∀ (f : α → ℝ) (g : α → ℝ≥0), (∀ a, |f a| ≤ g a) → |I f| ≤ M g := by
  obtain ⟨ι, _, w, x, h⟩ := M.fin
  --> ι : Type;  w✝ : Fintype ι;  w : ι → ℝ≥0;  x : ι → α;  h : ∀ (f : α → ℝ≥0), ↑M f = ∑ i, w i * f (x i)
  refine ⟨∑ i, (w i : ℝ) • LinearMap.proj (x i), by simp [h], fun f g hf => ?_⟩
  --> f : α → ℝ;  g : α → ℝ≥0;  hf : ∀ (a : α), |f a| ≤ ↑(g a)
  --> ⊢ |(∑ i, ↑(w i) • LinearMap.proj (x i)) f| ≤ ↑(↑M g)
  simp [h]
  --> ⊢ |∑ x_1, ↑(w x_1) * f (x x_1)| ≤ ∑ i, ↑(w i) * ↑(g (x i))
  refine (abs_sum_le_sum_abs _ _).trans (sum_le_sum fun i _ => ?_)
  --> i : ι;  x✝ : i ∈ univ  ⊢ |↑(w i) * f (x i)| ≤ ↑(w i) * ↑(g (x i))
  grw [abs_mul, hf]; /-> ⊢ |↑(w i)| * ↑(g (x i)) ≤ ↑(w i) * ↑(g (x i)) -/ simp

lemma nndist_le : nndist (M f) (M g) ≤ M fun a => nndist (f a) (g a) := by
  obtain ⟨I, h, h'⟩ := M.exists_real
  --> I : (α → ℝ) →ₗ[ℝ] ℝ;  h : ∀ (f : α → ℝ≥0), ↑(↑M f) = I fun a => ↑(f a)
  --> h' : ∀ (f : α → ℝ) (g : α → ℝ≥0), (∀ (a : α), |f a| ≤ ↑(g a)) → |I f| ≤ ↑(↑M g)
  show |(M f - M g : ℝ)| ≤ (M _ : ℝ)
  --> ⊢ |↑(↑M f) - ↑(↑M g)| ≤ ↑(↑M fun a => nndist (f a) (g a))
  rw [h f, h g, ← map_sub]
  --> ⊢ |I ((fun a => ↑(f a)) - fun a => ↑(g a))| ≤ ↑(↑M fun a => nndist (f a) (g a))
  exact h' _ _ fun _ => le_rfl

open Classical in
def wt (a : α) : ℝ≥0 := M fun b => if b = a then 1 else 0

lemma eq_sum [Fintype α] : M f = ∑ a, M.wt a * f a := by classical simp [wt, ← mul_const, ← sum]

end Meas

@[simp] lemma mass_dirac (a : α) : (dirac a).mass = 1 := rfl
@[simp] lemma mass_map (M : Meas α) (g : α → β) : (M.map g).mass = M.mass := rfl
@[simp] lemma mass_smul (M : Meas α) (c) : (M.smul c).mass = c * M.mass := rfl
@[simp] lemma mass_plus (M N : Meas α) : (M.plus N).mass = M.mass + N.mass := rfl
@[simp] lemma mass_bind (M : Meas α) (T : α → Meas β) : (M.bind T).mass = M fun a => (T a).mass := rfl
@[simp] lemma mass_prod (M : Meas α) (N : Meas β) : (M.prod N).mass = M.mass * N.mass := M.const _
@[simp] lemma mass_dens (M : Meas α) (g) : (M.dens g).mass = M g := congrArg M (mul_one g)
@[simp] lemma mass_ofFun [Fintype α] (w : α → ℝ≥0) : (ofFun w).mass = ∑ a, w a :=
  sum_congr rfl fun _ _ => mul_one _

/-- The probability measure with density proportional to `g`. -/
def Meas.tilt (M : Meas α) (g : α → ℝ≥0) : Meas α := (M.dens g).smul (M g)⁻¹

lemma mass_tilt {M : Meas α} {g} (h : 0 < M g) : (M.tilt g).mass = 1 := by simp [Meas.tilt, h.ne']

lemma mul_tilt {M : Meas α} {g} (h : 0 < M g) (f) : M g * M.tilt g f = M fun a => g a * f a := by
  simp [Meas.tilt, h.ne']

variable [Fintype ι] {B : ι → Type} [∀ i, Fintype (B i)] (M : ∀ i, Meas (B i))

open Classical in
def mpi : Meas (∀ i, B i) := ofFun fun s => ∏ i, (M i).wt (s i)

lemma mpi_prod (f : ∀ i, B i → ℝ≥0) : mpi M (fun s => ∏ i, f i (s i)) = ∏ i, M i (f i) := by
  classical
  simp only [mpi, ofFun_int, (M _).eq_sum, Fintype.prod_sum, prod_mul_distrib]

@[simp] lemma mass_mpi : (mpi M).mass = ∏ i, (M i).mass := by simpa using mpi_prod M fun _ _ => 1

variable {M} in
lemma mpi_eq (N : Meas (∀ i, B i)) (h : ∀ f : ∀ i, B i → ℝ≥0, N (fun s => ∏ i, f i (s i)) = ∏ i, M i (f i))
    (f) : mpi M f = N f := by
  classical
  rw [N.eq_sum]
  --> ⊢ ↑(mpi M) f = ∑ a, N.wt a * f a
  simp only [mpi, Meas.wt, ← h, Fintype.prod_boole, funext_iff, ofFun_int]

lemma mpi_map [Fintype α] (M : ι → Meas α) (g : ∀ i, α → B i) (f) :
    mpi (fun i => (M i).map (g i)) f = mpi M fun s => f fun i => g i (s i) :=
  mpi_eq ((mpi M).map fun s i => g i (s i)) (fun f => by exact mpi_prod M fun i a => f i (g i a)) f

@[simp] lemma mpi_dirac (s : ∀ i, B i) (f) : mpi (fun i => dirac (s i)) f = f s :=
  mpi_eq (dirac s) (fun _ => rfl) f

lemma mpi_cons [Fintype α] {n} (M : Fin (n + 1) → Meas α) (f) :
    mpi M f = mpi (fun p : Fin n => M p.succ) fun s => M 0 fun a => f (Matrix.vecCons a s) :=
  mpi_eq (((mpi fun p : Fin n => M p.succ).prod (M 0)).map fun x => Matrix.vecCons x.2 x.1)
    (by simp [Fin.prod_univ_succ, Meas.mul_const, Meas.const_mul, mpi_prod]) f

lemma mpi_equiv [Fintype α] [Fintype β] (M : ι → Meas α) (e : β ≃ ι) (f) :
    mpi (fun p => M (e p)) f = mpi M fun s => f fun p => s (e p) :=
  mpi_eq ((mpi M).map fun s p => s (e p)) (by simp [← e.symm.prod_comp, mpi_prod]) f

end
end Nest

end

section -- T.Stable


/-! Stable weights: on nonnegative functions, an `s`-norm is nearly an `s * θ`-norm of linear forms. -/

namespace Nest
open Finset Filter Topology MeasureTheory Real
open scoped NNReal ENNReal
noncomputable section
set_option maxHeartbeats 400000

def ex (x : ℝ) : ℝ≥0 := (exp x).toNNReal

@[simp, push_cast] lemma coe_ex (x) : (ex x : ℝ) = exp x := coe_toNNReal _ (exp_nonneg x)

def bern (x : ℝ≥0) : ℝ≥0 := 1 - ex (-x)

lemma coe_bern (x) : (bern x : ℝ) = 1 - exp (-x) := by
  rw [bern, NNReal.coe_sub] <;> simp [← NNReal.coe_le_coe]

lemma bern_le_one (x) : bern x ≤ 1 := tsub_le_self

lemma bern_le (x) : bern x ≤ x := by
  rw [← NNReal.coe_le_coe, coe_bern]; /-> ⊢ 1 - rexp (-↑x) ≤ ↑x -/ linarith [add_one_le_exp (-x)]

@[fun_prop] lemma continuous_ex : Continuous ex := by unfold ex; fun_prop

@[fun_prop] lemma continuous_bern : Continuous bern := by unfold bern; /-> ⊢ Continuous fun x => 1 - ex (-↑x) -/ fun_prop

variable {m s : ℝ} {α : Type}

lemma lev_integrable (m0 : 0 < m) (ms : m < s) {f : ℝ → ℝ≥0} {C} (hf : Measurable f) (h1 : ∀ x, f x ≤ 1)
    (h : ∀ x, f x ≤ C * ex (s * x)) : Integrable fun x => f x * exp (-m * x) := by
  rw [← integrableOn_univ, ← Set.Iic_union_Ioi (a := (0 : ℝ))]
  --> ⊢ IntegrableOn (fun x => ↑(f x) * rexp (-m * x)) (Set.Iic 0 ∪ Set.Ioi 0) volume
  refine .union (((integrableOn_exp_mul_Iic (sub_pos.2 ms) 0).const_mul (C : ℝ)).mono' (by fun_prop) ?_)
    ((integrableOn_exp_mul_Ioi (neg_lt_zero.2 m0) 0).mono' (by fun_prop) ?_) <;>
    refine .of_forall fun x => (norm_of_nonneg (by positivity)).trans_le ?_
  --> x : ℝ  ⊢ ↑(f x) * rexp (-m * x) ≤ ↑C * rexp ((s - m) * x)
  · grw [h]; /-> ⊢ ↑(C * ex (s * x)) * rexp (-m * x) ≤ ↑C * rexp ((s - m) * x) -/ simp [mul_assoc, ← exp_add, sub_eq_add_neg, add_mul]
  --> x : ℝ  ⊢ ↑(f x) * rexp (-m * x) ≤ rexp (-m * x)
  · grw [h1]; /-> ⊢ ↑1 * rexp (-m * x) ≤ rexp (-m * x) -/ simp

lemma lev_bern (m0 : 0 < m) (ms : m < s) : ∃ c : ℝ≥0, 0 < c ∧
    ∀ y : ℝ≥0, ∫ x, bern (y * ex (s * x)) * exp (-m * x) = (c * y ^ (m / s) : ℝ≥0) := by
  have s0 := m0.trans ms
  --> s0 : 0 < s
  have h := integral_pos_of_integrable_nonneg_nonzero (x := 0) (by fun_prop)
    (lev_integrable m0 ms (C := 1) (by fun_prop) (fun _ => bern_le_one _) fun _ => bern_le _)
    (fun x => by positivity) (by simp [coe_bern, sub_eq_zero, eq_comm (a := (1 : ℝ))])
  --> h : 0 < ∫ (x : ℝ), ↑(bern (1 * ex (s * x))) * rexp (-m * x)
  refine ⟨_, toNNReal_pos.2 h, fun y => ?_⟩
  --> y : ℝ≥0  ⊢ … = ↑((∫ (x : ℝ), ↑(bern (1 * ex (s * x))) * rexp (-m * x)).toNNReal * y ^ (m / s))
  obtain rfl | hy := eq_zero_or_pos y
  --> ⊢ ∫ (x : ℝ), ↑(bern (0 * ex (s * x))) * rexp (-m * x) = ↑(… * 0 ^ (m / s))
  · simp [coe_bern, m0.ne', s0.ne']
  --> hy : 0 < y
  obtain ⟨z, hz⟩ : ∃ z, (y : ℝ) = exp (s * z) := ⟨log y / s, by rw [mul_div_cancel₀ _ s0.ne', exp_log (by exact hy)]⟩
  rw [NNReal.coe_mul, coe_toNNReal _ h.le, ← integral_mul_const, ← integral_sub_right_eq_self _ z]
  --> ⊢ ∫ (x : ℝ), ↑(bern (y * ex (s * (x - z)))) * rexp (-m * (x - z)) ∂volume = ∫ (a : ℝ), ↑(bern (1 * ex (s * a))) * rexp (-m * a) * ↑(y ^ (m / s))
  congr 1; ext x
  --> x : ℝ  ⊢ … = ↑(bern (1 * ex (s * x))) * rexp (-m * x) * ↑(y ^ (m / s))
  push_cast [coe_bern, hz, ← exp_mul, mul_assoc, ← exp_add, one_mul]
  --> ⊢ (1 - rexp (-rexp (s * z + s * (x - z)))) * rexp (-m * (x - z)) = (1 - rexp (-rexp (s * x))) * rexp (-m * x + s * (z * (m / s)))
  field_simp; /-> ⊢ (1 - rexp (-rexp (s * (z + (x - z))))) * rexp (-((x - z) * m)) = (1 - rexp (-rexp (s * x))) * rexp (m * (-x + z)) -/ ring_nf

lemma lev_tendsto (m0 : 0 < m) (ms : m < s) {f : ℕ → ℝ → ℝ≥0} {g : ℝ → ℝ≥0} {C} (hf : ∀ n, Measurable (f n))
    (h1 : ∀ n x, f n x ≤ 1) (h : ∀ n x, f n x ≤ C * ex (s * x)) (hg : ∀ x, Tendsto (f · x) atTop (𝓝 (g x))) :
    Tendsto (fun n => ∫ x, f n x * exp (-m * x)) atTop (𝓝 (∫ x, g x * exp (-m * x))) := by
  refine tendsto_integral_of_dominated_convergence _ (fun n => by have := hf n; /-> n : ℕ;  this : Measurable (f n)  ⊢ AEStronglyMeasurable (fun x => ↑(f n x) * rexp (-m * x)) volume -/ fun_prop)
    (lev_integrable m0 ms (C := C) (by fun_prop) (fun _ => min_le_left _ _) fun _ => min_le_right _ _)
    (fun n => .of_forall fun x => ?_) (.of_forall fun x => (NNReal.tendsto_coe.2 (hg x)).mul_const _)
  --> n : ℕ;  x : ℝ  ⊢ ‖↑(f n x) * rexp (-m * x)‖ ≤ ↑(min 1 (C * ex (s * x))) * rexp (-m * x)
  grw [norm_of_nonneg (by positivity), le_min (h1 n x) (h n x)]

lemma exists_image (g : SimpleFunc ℝ α) (m : ℝ) : ∃ ν : Meas α, ∀ f : α → ℝ≥0,
    Integrable (fun x => f (g x) * exp (-m * x)) → ν f = ∫ x, f (g x) * exp (-m * x) := by
  refine ⟨(ofFun fun y : g.range => (∫ x in g ⁻¹' {y.1}, exp (-m * x)).toNNReal).map (·.1), fun f hf => ?_⟩
  --> f : α → ℝ≥0;  hf : Integrable (fun x => ↑(f (g x)) * rexp (-m * x)) volume
  --> ⊢ ↑(↑((ofFun fun y => (∫ (x : ℝ) in ⇑g ⁻¹' {↑y}, rexp (-m * x)).toNNReal).map fun x => ↑x) f) = …
  rw [← setIntegral_univ, show Set.univ = ⋃ y : g.range, g ⁻¹' {y.1} by ext; /-> ⊢ x✝ ∈ Set.univ ↔ x✝ ∈ ⋃ y, ⇑g ⁻¹' {↑y} -/ simp,
    integral_iUnion_fintype (fun _ => g.measurableSet_fiber _)
      ((pairwise_disjoint_fiber g).comp_of_injective Subtype.val_injective) fun _ => hf.integrableOn]
  --> ⊢ … = ∑ i, ∫ (x : ℝ) in ⇑g ⁻¹' {↑i}, ↑(f (g x)) * rexp (-m * x) ∂volume
  refine (NNReal.coe_sum _ _).trans (sum_congr rfl fun y _ => ?_)
  --> y : ↥g.range;  x✝ : y ∈ univ
  --> ⊢ ↑((fun y => …) y * (fun a => f ((fun x => ↑x) a)) y) = ∫ (x : ℝ) in ⇑g ⁻¹' {↑y}, ↑(f (g x)) * rexp (-m * x) ∂volume
  rw [NNReal.coe_mul, coe_toNNReal _ (by positivity), mul_comm, ← integral_const_mul]
  --> ⊢ ∫ (a : ℝ) in ⇑g ⁻¹' {↑y}, ↑((fun a => f ((fun x => ↑x) a)) y) * rexp (-m * a) = …
  exact setIntegral_congr_fun (g.measurableSet_fiber _) fun x hx => by simp [show g x = _ from hx]

lemma exists_levy (s0 : 0 < s) (s1 : s < 1) : ∃ ν : ℕ → Meas ℝ≥0, ∀ t,
    (∀ n, ν n (fun r => bern (t * r)) ≤ t ^ s) ∧ Tendsto (ν · fun r => bern (t * r)) atTop (𝓝 (t ^ s)) := by
  obtain ⟨c, c0, hc⟩ := lev_bern s0 s1
  --> c : ℝ≥0;  c0 : 0 < c
  --> hc : ∀ (y : ℝ≥0), ∫ (x : ℝ), ↑(bern (y * ex (1 * x))) * rexp (-s * x) = ↑(c * y ^ (s / 1))
  have h0 (t) : Measurable fun x => bern (t * ex (1 * x)) := Continuous.measurable (by fun_prop)
  obtain ⟨g, g1, g2⟩ : ∃ g : ℕ → SimpleFunc ℝ ℝ≥0, (∀ n x, g n x ≤ ex (1 * x)) ∧
      ∀ x, Tendsto (g · x) atTop (𝓝 (ex (1 * x))) := by
    have h : Measurable fun x => (ex (1 * x) : ℝ≥0∞) := Continuous.measurable (by fun_prop)
    refine ⟨fun n => (SimpleFunc.eapprox (fun x => ex (1 * x)) n).map ENNReal.toNNReal, fun n x => ?_,
      fun x => (ENNReal.tendsto_toNNReal ENNReal.coe_ne_top).comp (SimpleFunc.tendsto_eapprox h x)⟩
    --> n : ℕ;  x : ℝ
    --> ⊢ ((fun n => SimpleFunc.map ENNReal.toNNReal (SimpleFunc.eapprox (fun x => ↑(ex (1 * x))) n)) n) x ≤ ex (1 * x)
    exact ENNReal.toNNReal_mono ENNReal.coe_ne_top (iSup_le_iff.1 (SimpleFunc.iSup_eapprox_apply h x).le n)
  choose ν hν using fun n => exists_image (g n) s
  --> ν : ℕ → Meas ℝ≥0
  --> hν : ∀ (n : ℕ) (f : ℝ≥0 → ℝ≥0), Integrable (fun x => ↑(f ((g n) x)) * rexp (-s * x)) volume → ↑(↑(ν n) f) = ∫ (x : ℝ), ↑(f ((g n) x)) * rexp (-s * x)
  refine ⟨fun n => (ν n).smul c⁻¹, fun t => ?_⟩
  --> t : ℝ≥0
  --> ⊢ (∀ (n : ℕ), (↑((fun n => (ν n).smul c⁻¹) n) fun r => bern (t * r)) ≤ t ^ s) ∧ Tendsto (fun x => ↑((fun n => (ν n).smul c⁻¹) x) fun r => bern (t * r)) atTop (𝓝 (t ^ s))
  have h1 (n) : Measurable fun x => bern (t * g n x) := continuous_bern.measurable.comp ((g n).measurable.const_mul t)
  have h2 (n x) : bern (t * g n x) ≤ t * ex (1 * x) := by grw [bern_le, g1]
  have h3 (n) := hν n (fun r => bern (t * r)) (lev_integrable s0 s1 (h1 n) (fun _ => bern_le_one _) (h2 n))
  --> h3 : ∀ (n : ℕ), ↑(↑(ν n) fun r => bern (t * r)) = ∫ (x : ℝ), ↑(bern (t * (g n) x)) * rexp (-s * x)
  simp only [div_one] at hc
  --> hc : ∀ (y : ℝ≥0), ∫ (x : ℝ), ↑(bern (y * ex (1 * x))) * rexp (-s * x) = ↑(c * y ^ s)
  refine ⟨fun n => (inv_mul_le_iff₀ c0).2 ?_, ?_⟩
  --> n : ℕ  ⊢ (↑(ν n) fun r => bern (t * r)) ≤ c * t ^ s
  · rw [← NNReal.coe_le_coe, ← hc, h3]
    --> ⊢ ∫ (x : ℝ), ↑(bern (t * (g n) x)) * rexp (-s * x) ≤ ∫ (x : ℝ), ↑(bern (t * ex (1 * x))) * rexp (-s * x)
    refine integral_mono (lev_integrable s0 s1 (h1 n) (fun _ => bern_le_one _) (h2 n))
      (lev_integrable (f := fun x => bern (t * ex (1 * x))) s0 s1 (h0 t) (fun _ => bern_le_one _) fun _ => bern_le (t * _)) fun x => ?_
    --> x : ℝ  ⊢ ↑(bern (t * (g n) x)) * rexp (-s * x) ≤ ↑(bern (t * ex (1 * x))) * rexp (-s * x)
    simp only [coe_bern]; /-> ⊢ (1 - rexp (-↑(t * (g n) x))) * rexp (-s * x) ≤ (1 - rexp (-↑(t * ex (1 * x)))) * rexp (-s * x) -/ grw [g1]
  --> ⊢ Tendsto (fun x => ↑((fun n => (ν n).smul c⁻¹) x) fun r => bern (t * r)) atTop (𝓝 (t ^ s))
  · have := lev_tendsto s0 s1 h1 (fun _ _ => bern_le_one _) h2
      fun x => (continuous_bern.tendsto _).comp ((g2 x).const_mul t)
    --> this : Tendsto (fun n => ∫ (x : ℝ), ↑(bern (t * (g n) x)) * rexp (-s * x)) atTop (𝓝 (∫ (x : ℝ), ↑(bern (t * ex (1 * x))) * rexp (-s * x)))
    simp only [hc, ← h3, NNReal.tendsto_coe] at this
    --> this : Tendsto (fun a => ↑(ν a) fun r => bern (t * r)) atTop (𝓝 (c * t ^ s))
    simpa [c0.ne'] using this.const_mul c⁻¹

lemma int_bern (M : Meas α) (f : α → ℝ≥0) :
    (M fun a => bern (f a) : ℝ) = M.mass - M fun a => ex (-f a) := by
  rw [eq_sub_iff_add_eq, ← NNReal.coe_add, ← Meas.add, Meas.mass]
  --> ⊢ ↑(↑M fun a => bern (f a) + ex (-↑(f a))) = ↑(↑M fun x => 1)
  congr 2; ext; /-> x✝ : α  ⊢ ↑(bern (f x✝) + ex (-↑(f x✝))) = ↑1 -/ simp [coe_bern]

lemma exists_binomial (ν : Meas (Meas α)) (h : ν.mass ≤ 1) (n : ℕ) : ∃ X : Meas (Meas α), X.mass = 1 ∧
    ∀ t, (X fun v => ex (-v t) : ℝ) = (1 - ν fun v => bern (v t)) ^ n := by
  induction n with
  --> ⊢ ∃ X, X.mass = 1 ∧ ∀ (t : α → ℝ≥0), ↑(↑X fun v => ex (-↑(↑v t))) = (1 - ↑(↑ν fun v => bern (↑v t))) ^ 0
  | zero => exact ⟨dirac ((ofFun 0).map Empty.elim), by simp⟩
  | succ n ih =>
    --> ih : ∃ X, X.mass = 1 ∧ ∀ (t : α → ℝ≥0), ↑(↑X fun v => ex (-↑(↑v t))) = (1 - ↑(↑ν fun v => bern (↑v t))) ^ n
    --> ⊢ ∃ X, X.mass = 1 ∧ ∀ (t : α → ℝ≥0), ↑(↑X fun v => ex (-↑(↑v t))) = (1 - ↑(↑ν fun v => bern (↑v t))) ^ (n + 1)
    obtain ⟨X, h1, h2⟩ := ih
    --> X : Meas (Meas α);  h1 : X.mass = 1
    --> h2 : ∀ (t : α → ℝ≥0), ↑(↑X fun v => ex (-↑(↑v t))) = (1 - ↑(↑ν fun v => bern (↑v t))) ^ n
    refine ⟨(X.smul (1 - ν.mass)).plus (X.bind fun u => ν.map u.plus), by simp [h1, tsub_add_cancel_of_le h],
      fun t => ?_⟩
    --> t : α → ℝ≥0
    --> ⊢ ↑(↑((X.smul (1 - ν.mass)).plus (X.bind fun u => ν.map u.plus)) fun v => ex (-↑(↑v t))) = …
    have (a b : ℝ) : ex (a + b) = ex a * ex b := by ext; /-> ⊢ ↑(ex (a + b)) = ↑(ex a * ex b) -/ simp [exp_add]
    simp [this, Meas.const_mul, Meas.mul_const, h2, int_bern, h]; /-> ⊢ (1 - ↑ν.mass) * (1 - (↑ν.mass - ↑(↑ν fun v => ex (-↑(↑v t))))) ^ n + ↑(↑ν fun a => ex (-↑(↑a t))) * (1 - (↑ν.mass - ↑(↑ν fun v => ex (-↑(↑v t))))) ^ n = (1 - (↑ν.mass - ↑(↑ν fun v => ex (-↑(↑v t))))) ^ (n + 1) -/ ring

lemma exists_poisson (ν : ℕ → Meas (Meas α)) : ∃ X : ℕ → Meas (Meas α), (∀ n, (X n).mass = 1) ∧
    (∀ n t, X n (fun v => bern (v t)) ≤ ν n fun v => bern (v t)) ∧ ∀ t y,
    Tendsto (ν · fun v => bern (v t)) atTop (𝓝 y) → Tendsto (X · fun v => bern (v t)) atTop (𝓝 (bern y)) := by
  choose M hM M1 using fun n : ℕ => ((eventually_gt_atTop n).and
    (tendsto_natCast_atTop_atTop.eventually_gt_atTop (ν n).mass)).exists
  --> M : ℕ → ℕ;  hM : ∀ (n : ℕ), n < M n;  M1 : ∀ (n : ℕ), (ν n).mass < ↑(M n)
  have M0 (n) := (hM n).pos
  --> M0 : ∀ (n : ℕ), 0 < M n
  choose X X1 hX using fun n => exists_binomial ((ν n).smul (M n)⁻¹)
    (inv_mul_le_one_of_le₀ (M1 n).le zero_le) (M n)
  --> X : ℕ → Meas (Meas α);  X1 : ∀ (n : ℕ), (X n).mass = 1
  --> hX : ∀ (n : ℕ) (t : α → ℝ≥0), ↑(↑(X n) fun v => ex (-↑(↑v t))) = (1 - ↑(↑((ν n).smul (↑(M n))⁻¹) fun v => bern (↑v t))) ^ M n
  have lt (n t) : (ν n fun v => bern (v t) : ℝ) < M n := by
    norm_cast; grw [(ν n).mono fun _ => bern_le_one _]; /-> ⊢ (↑(ν n) fun x => 1) < ↑(M n) -/ simpa using M1 n
  have e (n t) : (X n fun v => bern (v t) : ℝ) = 1 - (1 - (ν n fun v => bern (v t)) / M n) ^ M n := by
    rw [int_bern, hX]; /-> ⊢ ↑(X n).mass - (1 - ↑(↑((ν n).smul (↑(M n))⁻¹) fun v => bern (↑v t))) ^ M n = … -/ simp [X1, div_eq_inv_mul]
  have u0 (n t) := (div_lt_one (Nat.cast_pos.2 (M0 n))).2 (lt n t)
  --> u0 : ∀ (n : ℕ) (t : α → ℝ≥0), ↑(↑(ν n) fun v => bern (↑v t)) / ↑(M n) < 1
  refine ⟨X, X1, fun n t => ?_, fun t y h => ?_⟩
  --> n : ℕ;  t : α → ℝ≥0  ⊢ (↑(X n) fun v => bern (↑v t)) ≤ ↑(ν n) fun v => bern (↑v t)
  · grw [← NNReal.coe_le_coe, e, ← one_add_mul_sub_le_pow (by linarith [u0 n t])]
    --> ⊢ 1 - (1 + ↑(M n) * (1 - ↑(↑(ν n) fun v => bern (↑v t)) / ↑(M n) - 1)) ≤ ↑(↑(ν n) fun v => bern (↑v t))
    simp [mul_div_cancel₀, (M0 n).ne']
  --> t : α → ℝ≥0;  y : ℝ≥0;  h : Tendsto (fun x => ↑(ν x) fun v => bern (↑v t)) atTop (𝓝 y)
  simp only [← NNReal.tendsto_coe, e, coe_bern] at h ⊢
  --> h : Tendsto (fun a => ↑(↑(ν a) fun v => bern (↑v t))) atTop (𝓝 ↑y)
  --> ⊢ Tendsto (fun a => 1 - (1 - ↑(↑(ν a) fun v => bern (↑v t)) / ↑(M a)) ^ M a) atTop (𝓝 (1 - rexp (-↑y)))
  have := (h.neg.div ((h.div_atTop (tendsto_natCast_atTop_iff.2
    (tendsto_atTop_mono (fun n => (hM n).le) tendsto_id))).const_sub 1) (by simp)).rexp
  --> this : Tendsto (fun x => rexp (((fun x => -↑(↑(ν x) fun v => bern (↑v t))) / fun x => 1 - ↑(↑(ν x) fun v => bern (↑v t)) / ↑(M x)) x)) atTop (𝓝 (rexp (-↑y / (1 - 0))))
  rw [sub_zero, div_one] at this
  --> this : Tendsto … atTop (𝓝 (rexp (-↑y)))
  refine (this.squeeze h.neg.rexp (fun n => ?_) fun n => one_sub_div_pow_le_exp_neg (lt n t).le).const_sub 1
  --> n : ℕ
  --> ⊢ rexp (((fun x => -↑(↑(ν x) fun v => bern (↑v t))) / fun x => 1 - ↑(↑(ν x) fun v => bern (↑v t)) / ↑(M x)) n) ≤ (1 - ↑(↑(ν n) fun v => bern (↑v t)) / ↑(M n)) ^ M n
  have h1 := sub_pos.2 (u0 n t)
  --> h1 : 0 < 1 - ↑(↑(ν n) fun v => bern (↑v t)) / ↑(M n)
  have h2 := sub_pos.2 (lt n t)
  --> h2 : 0 < ↑(M n) - ↑(↑(ν n) fun v => bern (↑v t))
  have h3 := M0 n
  --> h3 : 0 < M n
  dsimp only [Pi.div_apply]
  --> ⊢ rexp (-↑(↑(ν n) fun v => bern (↑v t)) / …) ≤ (1 - ↑(↑(ν n) fun v => bern (↑v t)) / ↑(M n)) ^ M n
  grw [← le_log_iff_exp_le (pow_pos h1 _), log_pow, ← one_sub_inv_le_log_of_pos h1]
  --> ⊢ -↑(↑(ν n) fun v => bern (↑v t)) / … ≤ ↑(M n) * (1 - …⁻¹)
  apply le_of_eq; field_simp; /-> ⊢ -↑(↑(ν n) fun v => bern (↑v t)) = ↑(M n) - ↑(↑(ν n) fun v => bern (↑v t)) - ↑(M n) -/ ring

lemma exists_stable (m0 : 0 < m) (ms : m < s) (s1 : s < 1) (ξ : Meas α) : ∃ X : ℕ → Meas (Meas α),
    ∀ t, Tendsto (X · fun v => v t ^ m) atTop (𝓝 (ξ (t · ^ s) ^ (m / s))) := by
  obtain ⟨ν, hν⟩ := exists_levy (m0.trans ms) s1
  --> ν : ℕ → Meas ℝ≥0
  --> hν : ∀ (t : ℝ≥0), (∀ (n : ℕ), (↑(ν n) fun r => bern (t * r)) ≤ t ^ s) ∧ Tendsto (fun x => ↑(ν x) fun r => bern (t * r)) atTop (𝓝 (t ^ s))
  obtain ⟨X, X1, X2, X3⟩ := exists_poisson fun n => ξ.bind fun a => (ν n).map (dirac a).smul
  --> X : ℕ → Meas (Meas α);  X1 : ∀ (n : ℕ), (X n).mass = 1
  --> X2 : ∀ (n : ℕ) (t : α → ℝ≥0), (↑(X n) fun v => bern (↑v t)) ≤ ↑(ξ.bind fun a => (ν n).map (dirac a).smul) fun v => bern (↑v t)
  --> X3 : ∀ (t : α → ℝ≥0) (y : ℝ≥0), Tendsto (fun x => ↑(ξ.bind fun a => (ν x).map (dirac a).smul) fun v => bern (↑v t)) atTop (𝓝 y) → Tendsto (fun x => ↑(X x) fun v => bern (↑v t)) atTop (𝓝 (bern y))
  obtain ⟨c, c0, hc⟩ := lev_bern m0 ms
  --> c : ℝ≥0;  c0 : 0 < c
  --> hc : ∀ (y : ℝ≥0), ∫ (x : ℝ), ↑(bern (y * ex (s * x))) * rexp (-m * x) = ↑(c * y ^ (m / s))
  obtain ⟨d, d0, hd⟩ := lev_bern m0 (ms.trans s1)
  --> d : ℝ≥0;  d0 : 0 < d
  --> hd : ∀ (y : ℝ≥0), ∫ (x : ℝ), ↑(bern (y * ex (1 * x))) * rexp (-m * x) = ↑(d * y ^ (m / 1))
  refine ⟨fun n => ((X n).smul d).smul c⁻¹, fun t => ?_⟩
  --> t : α → ℝ≥0  ⊢ Tendsto (fun x => ↑((fun n => ((X n).smul d).smul c⁻¹) x) fun v => ↑v t ^ m) atTop …
  have e (x) : ξ (t · ^ s) * ex (s * x) = ξ fun a => (t a * ex (1 * x)) ^ s := by
    rw [← Meas.mul_const]; congr 1; ext; /-> x✝ : α  ⊢ ↑(t x✝ ^ s * ex (s * x)) = ↑((t x✝ * ex (1 * x)) ^ s) -/ simp [NNReal.mul_rpow, ← exp_mul, mul_comm]
  have f (n) : ∫ x, X n (fun v => bern (v t * ex (1 * x))) * exp (-m * x) = (d * X n fun v => v t ^ m : ℝ≥0) := by
    obtain ⟨ι, _, w, v, h⟩ := (X n).fin
    --> ι : Type;  w✝ : Fintype ι;  w : ι → ℝ≥0;  v : ι → Meas α
    --> h : ∀ (f : Meas α → ℝ≥0), ↑(X n) f = ∑ i, w i * f (v i)
    simp only [h, NNReal.coe_sum, NNReal.coe_mul, sum_mul, mul_assoc]
    --> ⊢ ∫ (x : ℝ), ∑ x_1, ↑(w x_1) * (↑(bern (↑(v x_1) t * ex (1 * x))) * rexp (-m * x)) = ↑d * ∑ i, ↑(w i) * ↑(↑(v i) t ^ m)
    rw [integral_finsetSum _ fun i _ => (lev_integrable m0 (ms.trans s1) (by fun_prop)
      (fun _ => bern_le_one _) fun _ => bern_le _).const_mul _]
    --> ⊢ ∑ i, ∫ (a : ℝ), ↑(w i) * (↑(bern (↑(v i) t * ex (1 * a))) * rexp (-m * a)) = ↑d * ∑ i, ↑(w i) * ↑(↑(v i) t ^ m)
    simp only [integral_const_mul, hd]; /-> ⊢ ∑ x, ↑(w x) * ↑(d * ↑(v x) t ^ (m / 1)) = ↑d * ∑ i, ↑(w i) * ↑(↑(v i) t ^ m) -/ simp [mul_sum, mul_left_comm]
  have := lev_tendsto m0 ms (f := fun n x => X n fun v => bern (v (t · * ex (1 * x)))) (C := ξ (t · ^ s))
    (fun n => Continuous.measurable (by fun_prop)) (fun n x => ((X n).mono fun _ => bern_le_one _).trans (X1 n).le)
    (fun n x => (X2 _ _).trans ?_) fun x => X3 _ (ξ (t · ^ s) * ex (s * x)) ?_
  --> this : Tendsto (fun n => ∫ (x : ℝ), ↑(↑(X n) fun v => bern (↑v fun x_1 => t x_1 * ex (1 * x))) * rexp (-m * x)) atTop (𝓝 (∫ (x : ℝ), ↑(bern ((↑ξ fun x => t x ^ s) * ex (s * x))) * rexp (-m * x)))
  · simp only [Meas.mul_const, hc, f, NNReal.tendsto_coe] at this
    --> this : Tendsto (fun a => d * ↑(X a) fun v => ↑v t ^ m) atTop (𝓝 (c * (↑ξ fun x => t x ^ s) ^ (m / s)))
    simpa [c0.ne'] using this.const_mul c⁻¹
  --> n : ℕ;  x : ℝ
  --> ⊢ (↑(ξ.bind fun a => (ν n).map (dirac a).smul) fun v => bern (↑v fun x_1 => t x_1 * ex (1 * x))) ≤ (↑ξ fun x => t x ^ s) * ex (s * x)
  · exact e x ▸ ξ.mono fun a => by simpa [mul_comm] using (hν (t a * ex x)).1 n
  --> x : ℝ
  --> ⊢ Tendsto (fun x_1 => ↑(ξ.bind fun a => (ν x_1).map (dirac a).smul) fun v => bern (↑v fun x_2 => t x_2 * ex (1 * x))) atTop (𝓝 ((↑ξ fun x => t x ^ s) * ex (s * x)))
  · exact e x ▸ ((ξ.continuous continuous_id).tendsto _).comp
      (tendsto_pi_nhds.2 fun a => by simpa [mul_comm] using (hν (t a * ex x)).2)

lemma compact_simplex [Fintype α] : IsCompact {t : α → ℝ≥0 | ∑ a, t a = 1} :=
  (isCompact_Icc (a := 0) (b := 1)).of_isClosed_subset (isClosed_eq (by fun_prop) (by fun_prop))
    fun t ht => ⟨zero_le, fun a => (single_le_sum (by simp) (mem_univ a)).trans ht.le⟩

/-- Monotone functions that converge to a continuous one do so uniformly. -/
lemma polya [Fintype α] {S : Set (α → ℝ≥0)} (hS : IsCompact S) {f : ℕ → (α → ℝ≥0) → ℝ≥0} {N} {K : ℝ≥0}
    (K1 : 1 < K) (h : ∀ t, Tendsto (f · t) atTop (𝓝 (N t))) (hf : ∀ n, Monotone (f n)) (hN : Continuous N)
    (N0 : ∀ t ∈ S, 0 < N t) : ∀ᶠ n in atTop, ∀ t ∈ S, N t ≤ K * f n t ∧ f n t ≤ K * N t := by
  have mN : Monotone N := fun a b ab => le_of_tendsto_of_tendsto' (h a) (h b) (hf · ab)
  refine hS.induction_on (by simp) (fun a b ab h => h.mono fun n h t ht => h t (ab ht))
    (fun _ _ a b => (a.and b).mono fun n h t ht => ht.elim (h.1 t) (h.2 t)) fun t ht => ?_
  --> t : α → ℝ≥0;  ht : t ∈ S
  --> ⊢ ∃ t_1 ∈ 𝓝[S] t, ∀ᶠ (n : ℕ) in atTop, ∀ t ∈ t_1, N t ≤ K * f n t ∧ f n t ≤ K * N t
  obtain ⟨ε, ε0, hε⟩ : ∃ ε > 0, N (t · + ε) < K * N (t · - ε) :=
    (ContinuousAt.eventually_lt (by fun_prop) (by fun_prop) (by simpa [N0 t ht])).exists_gt
  refine ⟨_, nhdsWithin_le_nhds (Metric.closedBall_mem_nhds t (ε := ε) ε0), ?_⟩
  --> ⊢ ∀ᶠ (n : ℕ) in atTop, ∀ t_1 ∈ Metric.closedBall t ↑ε, N t_1 ≤ K * f n t_1 ∧ f n t_1 ≤ K * N t_1
  filter_upwards [(h _).eventually_le_const hε, ((h _).const_mul K).eventually_const_le hε] with n a b u hu
  --> n : ℕ;  a : (f n fun x => t x + ε) ≤ K * N fun x => t x - ε
  --> b : (N fun x => t x + ε) ≤ K * f n fun x => t x - ε;  u : α → ℝ≥0;  hu : u ∈ Metric.closedBall t ↑ε
  --> ⊢ N u ≤ K * f n u ∧ f n u ≤ K * N u
  have hu (a) := abs_le.1 ((dist_pi_le_iff ε.coe_nonneg).1 hu a : |(u a - t a : ℝ)| ≤ ε)
  --> hu : ∀ (a : α), -↑ε ≤ ↑(u a) - ↑(t a) ∧ ↑(u a) - ↑(t a) ≤ ↑ε
  have c : u ≤ (t · + ε) := fun a => NNReal.coe_le_coe.1 (sub_le_iff_le_add'.1 (hu a).2)
  have d : (t · - ε) ≤ u := fun a => tsub_le_iff_right.2 (NNReal.coe_le_coe.1 (neg_le_sub_iff_le_add.1 (hu a).1))
  exact ⟨by grw [mN c, b, hf n d], by grw [hf n c, a, mN d]⟩

theorem exists_lower {θ : ℝ} (s0 : 0 < s) (s1 : s ≤ 1) (θ0 : 0 < θ) (θ1 : θ < 1) {K : ℝ≥0} (K1 : 1 < K)
    (ξ : Meas α) : ∃ X : Meas (Meas α), ∀ t,
    ξ (t · ^ s) ^ θ ≤ X (fun v => v t ^ (s * θ)) ∧ X (fun v => v t ^ (s * θ)) ≤ K ^ 2 * ξ (t · ^ s) ^ θ := by
  obtain rfl | s1 := s1.eq_or_lt
  --> s0 : 0 < 1;  s1 : 1 ≤ 1
  --> ⊢ ∃ X, ∀ (t : α → ℝ≥0), ((↑ξ fun x => t x ^ 1) ^ θ ≤ ↑X fun v => ↑v t ^ (1 * θ)) ∧ (↑X fun v => ↑v t ^ (1 * θ)) ≤ K ^ 2 * (↑ξ fun x => t x ^ 1) ^ θ
  · exact ⟨dirac ξ, fun t => by grw [← K1]; /-> t : α → ℝ≥0  ⊢ ((↑ξ fun x => t x ^ 1) ^ θ ≤ ↑(dirac ξ) fun v => ↑v t ^ (1 * θ)) ∧ (↑(dirac ξ) fun v => ↑v t ^ (1 * θ)) ≤ 1 ^ 2 * (↑ξ fun x => t x ^ 1) ^ θ -/ simp⟩
  --> s1 : s < 1
  obtain ⟨ι, _, w, x, h⟩ := ξ.fin
  --> ι : Type;  w✝ : Fintype ι;  w : ι → ℝ≥0;  x : ι → α;  h : ∀ (f : α → ℝ≥0), ↑ξ f = ∑ i, w i * f (x i)
  obtain ⟨X, hX⟩ := exists_stable (mul_pos s0 θ0) (by nlinarith) s1 (ofFun fun _ : ι => 1)
  --> X : ℕ → Meas (Meas ι)
  --> hX : ∀ (t : ι → ℝ≥0), Tendsto (fun x => ↑(X x) fun v => ↑v t ^ (s * θ)) atTop (𝓝 ((↑(ofFun fun x => 1) fun x => t x ^ s) ^ (s * θ / s)))
  simp only [ofFun_int, one_mul, mul_div_cancel_left₀ _ s0.ne'] at hX
  --> hX : ∀ (t : ι → ℝ≥0), Tendsto (fun x => ↑(X x) fun v => ↑v t ^ (s * θ)) atTop (𝓝 ((∑ x, t x ^ s) ^ θ))
  obtain ⟨n, hn⟩ := (polya compact_simplex K1 hX (fun n a b ab => by gcongr; /-> n : ℕ;  a b : ι → ℝ≥0;  ab : a ≤ b;  v : Meas ι;  a✝ : ι  ⊢ a a✝ ≤ b a✝ -/ apply ab)
    (by fun_prop (disch := positivity)) fun t (ht : _ = _) => NNReal.rpow_pos
      (by simpa [pos_iff_ne_zero, s0.ne'] using one_pos.trans_eq ht.symm)).exists
  --> n : ℕ
  --> hn : ∀ t ∈ {t | ∑ a, t a = 1}, ((∑ x, t x ^ s) ^ θ ≤ K * ↑(X n) fun v => ↑v t ^ (s * θ)) ∧ (↑(X n) fun v => ↑v t ^ (s * θ)) ≤ K * (∑ x, t x ^ s) ^ θ
  have key (t : ι → ℝ≥0) : (∑ i, t i ^ s) ^ θ ≤ K * X n (fun v => v t ^ (s * θ)) ∧
      X n (fun v => v t ^ (s * θ)) ≤ K * (∑ i, t i ^ s) ^ θ := by
    by_cases h0 : ∑ i, t i = 0
    --> h0 : ∑ i, t i = 0
    · simp [show t = fun _ => 0 by simpa [funext_iff] using h0, s0.ne', θ0.ne']
    --> h0 : ¬∑ i, t i = 0
    have := hn (t · * (∑ i, t i)⁻¹) (by simp [← sum_mul, h0])
    --> this : ((∑ x, (t x * (∑ i, t i)⁻¹) ^ s) ^ θ ≤ K * ↑(X n) fun v => (↑v fun x => t x * (∑ i, t i)⁻¹) ^ (s * θ)) ∧ (↑(X n) fun v => (↑v fun x => t x * (∑ i, t i)⁻¹) ^ (s * θ)) ≤ K * (∑ x, (t x * (∑ i, t i)⁻¹) ^ s) ^ θ
    simp only [Meas.mul_const, NNReal.mul_rpow, ← sum_mul, ← NNReal.rpow_mul, ← mul_assoc] at this
    --> this : (∑ i, t i ^ s) ^ θ * (∑ i, t i)⁻¹ ^ (s * θ) ≤ (K * ↑(X n) fun a => ↑a t ^ (s * θ)) * (∑ i, t i)⁻¹ ^ (s * θ) ∧ (↑(X n) fun a => ↑a t ^ (s * θ)) * (∑ i, t i)⁻¹ ^ (s * θ) ≤ K * (∑ i, t i ^ s) ^ θ * (∑ i, t i)⁻¹ ^ (s * θ)
    rwa [mul_le_mul_iff_left₀ (by positivity), mul_le_mul_iff_left₀ (by positivity)] at this
  refine ⟨((X n).map fun v => (v.dens (w · ^ s⁻¹)).map x).smul K, fun t => ?_⟩
  --> t : α → ℝ≥0
  --> ⊢ ((↑ξ fun x => t x ^ s) ^ θ ≤ ↑(((X n).map fun v => (v.dens fun x => w x ^ s⁻¹).map x).smul K) fun v => ↑v t ^ (s * θ)) ∧ (↑(((X n).map fun v => (v.dens fun x => w x ^ s⁻¹).map x).smul K) fun v => ↑v t ^ (s * θ)) ≤ K ^ 2 * (↑ξ fun x => t x ^ s) ^ θ
  simpa [h, NNReal.mul_rpow, s0.ne', sq, mul_assoc, K1.pos] using key fun i => w i ^ s⁻¹ * t (x i)

end
end Nest

end

section -- S.Law



/-! Laws of fields under convolution. `A ^ m + B ^ m - Z ^ m` is a mixture of characters. -/

namespace Site
open Finset Real Filter Topology
open scoped ComplexConjugate
noncomputable section

section
variable {ι : Type} [Fintype ι] {k l : ι → ι → ℝ} {m : ℝ}

def Ker (k : ι → ι → ℝ) : Prop := (∀ i j, k j i = k i j) ∧ ∀ c : ι → ℝ, 0 ≤ ∑ i, ∑ j, c i * c j * k i j

lemma ker_iff : Ker k ↔ (Matrix.of k).PosSemidef := by
  simp [Ker, Matrix.posSemidef_iff_dotProduct_mulVec, Matrix.IsSymm.ext_iff, dotProduct, Matrix.mulVec,
    mul_sum, mul_assoc, mul_comm (k _ _)]

lemma Ker.mul (h : Ker k) (h' : Ker l) : Ker fun i j => k i j * l i j :=
  ker_iff.2 ((ker_iff.1 h).hadamard (ker_iff.1 h'))

lemma Ker.add (h : Ker k) (h' : Ker l) : Ker fun i j => k i j + l i j :=
  ker_iff.2 ((ker_iff.1 h).add (ker_iff.1 h'))

lemma Ker.smul (h : Ker k) {c : ℝ} (hc : 0 ≤ c) : Ker fun i j => c * k i j := ker_iff.2 ((ker_iff.1 h).smul hc)

lemma ker_sq (f : ι → ℝ) : Ker fun i j => f i * f j := ker_iff.2 (Matrix.posSemidef_vecMulVec_self_star f)

lemma Ker.sum {κ : Type} {k : κ → ι → ι → ℝ} (s) (h : ∀ n, Ker (k n)) : Ker fun i j => ∑ n ∈ s, k n i j := by
  induction s using Finset.cons_induction with
  --> ⊢ Ker fun i j => ∑ n ∈ ∅, k n i j
  | empty => simp [Ker]
  --> a : κ;  h✝ : a ∉ s;  ih : Ker fun i j => ∑ n ∈ s, k n i j
  --> ⊢ Ker fun i j => ∑ n ∈ cons a s h✝, k n i j
  | cons a s _ ih => simpa using (h a).add ih

lemma Ker.lim {k : ℕ → ι → ι → ℝ} (t : ∀ i j, Tendsto (k · i j) atTop (𝓝 (l i j))) (h : ∀ n, Ker (k n)) : Ker l :=
  ⟨fun i j => tendsto_nhds_unique ((t j i).congr fun n => (h n).1 i j) (t i j), fun c => ge_of_tendsto'
    (tendsto_finsetSum _ fun i _ => tendsto_finsetSum _ fun j _ => (t i j).const_mul _) fun n => (h n).2 c⟩

lemma Ker.expm1 (h : Ker k) : Ker fun i j => exp (k i j) - 1 := by
  refine .lim (k := fun N i j => ∑ n ∈ range N, ((n + 1).factorial : ℝ)⁻¹ * k i j ^ (n + 1)) (fun i j => ?_)
    fun N => .sum _ fun n => .smul ?_ (by positivity)
  --> i j : ι
  --> ⊢ Tendsto (fun x => ∑ n ∈ range x, (↑(n + 1).factorial)⁻¹ * k i j ^ (n + 1)) atTop (𝓝 (rexp (k i j) - 1))
  · simpa [exp_eq_exp_ℝ] using
      ((hasSum_nat_add_iff' 1).2 (NormedSpace.exp_series_hasSum_exp' (𝕂 := ℝ) (k i j))).tendsto_sum_nat
  --> N n : ℕ  ⊢ Ker fun i j => k i j ^ (n + 1)
  · induction n with
    --> ⊢ Ker fun i j => k i j ^ (0 + 1)
    | zero => simpa
    --> ih : Ker fun i j => k i j ^ (n + 1)  ⊢ Ker fun i j => k i j ^ (n + 1 + 1)
    | succ n ih => exact ih.mul h

lemma Ker.bernstein (h : Ker k) (m0 : 0 < m) (m1 : m < 1) {x : ι → ℝ} {z : ι → ι → ℝ} (x0 : ∀ i, 0 ≤ x i)
    (z0 : ∀ i j, 0 ≤ z i j) (e : ∀ i j, z i j = x i + x j - k i j) :
    Ker fun i j => x i ^ m + x j ^ m - z i j ^ m := by
  lift x to ι → NNReal using x0
  --> x : ι → NNReal;  e : ∀ (i j : ι), z i j = (fun i => ↑(x i)) i + (fun i => ↑(x i)) j - k i j
  --> ⊢ Ker fun i j => (fun i => ↑(x i)) i ^ m + (fun i => ↑(x i)) j ^ m - z i j ^ m
  lift z to ι → ι → NNReal using z0
  --> z : ι → ι → NNReal
  --> e : ∀ (i j : ι), (fun i i_1 => ↑(z i i_1)) i j = (fun i => ↑(x i)) i + (fun i => ↑(x i)) j - k i j
  --> ⊢ Ker fun i j => (fun i => ↑(x i)) i ^ m + (fun i => ↑(x i)) j ^ m - (fun i i_1 => ↑(z i i_1)) i j ^ m
  obtain ⟨ν, hν⟩ := Nest.exists_levy m0 m1
  --> ν : ℕ → Nest.Meas NNReal
  --> hν : ∀ (t : NNReal), (∀ (n : ℕ), (↑(ν n) fun r => Nest.bern (t * r)) ≤ t ^ m) ∧ Tendsto (fun x => ↑(ν x) fun r => Nest.bern (t * r)) atTop (𝓝 (t ^ m))
  have t (x) := NNReal.tendsto_coe.2 (hν x).2
  --> t : ∀ (x : NNReal), Tendsto (fun a => ↑(↑(ν a) fun r => Nest.bern (x * r))) atTop (𝓝 ↑(x ^ m))
  refine .lim (fun i j => ((t (x i)).add (t (x j))).sub (t (z i j))) fun n => ?_
  --> n : ℕ
  --> ⊢ Ker fun i j => ↑(↑(ν n) fun r => Nest.bern (x i * r)) + ↑(↑(ν n) fun r => Nest.bern (x j * r)) - ↑(↑(ν n) fun r => Nest.bern (z i j * r))
  obtain ⟨κ, _, w, r, hw⟩ := (ν n).fin
  --> κ : Type;  w✝ : Fintype κ;  w r : κ → NNReal
  --> hw : ∀ (f : NNReal → NNReal), ↑(ν n) f = ∑ i, w i * f (r i)
  push_cast [hw, Nest.coe_bern, ← sum_add_distrib, ← sum_sub_distrib, e]
  --> ⊢ Ker fun i j => ∑ x_1, (↑(w x_1) * (1 - rexp (-(↑(x i) * ↑(r x_1)))) + ↑(w x_1) * (1 - rexp (-(↑(x j) * ↑(r x_1)))) - ↑(w x_1) * (1 - rexp (-((↑(x i) + ↑(x j) - k i j) * ↑(r x_1)))))
  refine .sum _ fun a => ?_
  --> a : κ
  --> ⊢ Ker fun i j => ↑(w a) * (1 - rexp (-(↑(x i) * ↑(r a)))) + ↑(w a) * (1 - rexp (-(↑(x j) * ↑(r a)))) - ↑(w a) * (1 - rexp (-((↑(x i) + ↑(x j) - k i j) * ↑(r a))))
  convert ((ker_sq fun i => 1 - exp (-(x i * r a))).add
    ((ker_sq fun i => exp (-(x i * r a))).mul (h.smul (r a).coe_nonneg).expm1)).smul (w a).coe_nonneg using 3
  --> x✝¹ x✝ : ι
  --> ⊢ ↑(w a) * (1 - rexp (-(↑(x x✝¹) * ↑(r a)))) + ↑(w a) * (1 - rexp (-(↑(x x✝) * ↑(r a)))) - ↑(w a) * (1 - rexp (-((↑(x x✝¹) + ↑(x x✝) - k x✝¹ x✝) * ↑(r a)))) = ↑(w a) * ((1 - rexp (-(↑(x x✝¹) * ↑(r a)))) * (1 - rexp (-(↑(x x✝) * ↑(r a)))) + rexp (-(↑(x x✝¹) * ↑(r a))) * rexp (-(↑(x x✝) * ↑(r a))) * (rexp (↑(r a) * k x✝¹ x✝) - 1))
  simp only [mul_sub, sub_mul, ← exp_add]; ring_nf

lemma ker_exp (x : ι → ℝ) : Ker fun i j => exp (-|-x i + x j|) := by
  convert (ker_sq fun i => exp (-x i)).mul (ker_iff.2 (MeasureTheory.posSemidef_matrix_measure_inter
    (μ := MeasureTheory.volume) (s := fun i => Set.Icc 0 (exp (2 * x i))) (by simp) (by simp))) using 3 with i j
  --> i j : ι
  --> ⊢ rexp (-|-x i + x j|) = rexp (-x i) * rexp (-x j) * MeasureTheory.volume.real (Set.Icc 0 (rexp (2 * x i)) ∩ Set.Icc 0 (rexp (2 * x j)))
  simp [Set.Icc_inter_Icc, ← exp_monotone.map_min, exp_nonneg, ← exp_add]
  --> ⊢ -|-x i + x j| = -x i + -x j + min (2 * x i) (2 * x j)
  grind

end

structure Law where
  int : (ℝ → ℝ) → ℝ
  fin : ∃ (ι : Type) (_ : Fintype ι) (w x : ι → ℝ), (∀ i, 0 ≤ w i) ∧ ∑ i, w i = 1 ∧ ∀ f, int f = ∑ i, w i * f (x i)

attribute [coe] Law.int
instance : CoeFun Law fun _ => (ℝ → ℝ) → ℝ := ⟨Law.int⟩

namespace Law
variable (a b : Law) {f g : ℝ → ℝ} {c : ℝ}

@[ext] lemma ext {a b : Law} (h : ∀ f, a f = b f) : a = b := by cases a; cases b; congr; /-> int✝¹ : (ℝ → ℝ) → ℝ;  fin✝¹ : ∃ ι x w x_1, (∀ (i : ι), 0 ≤ w i) ∧ ∑ i, w i = 1 ∧ ∀ (f : ℝ → ℝ), int✝¹ f = ∑ i, w i * f (x_1 i);  int✝ : (ℝ → ℝ) → ℝ;  fin✝ : ∃ ι x w x_1, (∀ (i : ι), 0 ≤ w i) ∧ ∑ i, w i = 1 ∧ ∀ (f : ℝ → ℝ), int✝ f = ∑ i, w i * f (x_1 i);  h : ∀ (f : ℝ → ℝ), ↑{ int := int✝¹, fin := fin✝¹ } f = ↑{ int := int✝, fin := fin✝ } f  ⊢ int✝¹ = int✝ -/ exact funext h

lemma const_mul : a (fun x => c * f x) = c * a f := by
  obtain ⟨ι, _, w, x, -, -, h⟩ := a.fin; /-> ι : Type;  w✝ : Fintype ι;  w x : ι → ℝ;  h : ∀ (f : ℝ → ℝ), ↑a f = ∑ i, w i * f (x i) -/ simp [h, mul_sum, mul_left_comm]

lemma mul_const : a (fun x => f x * c) = a f * c := by simp only [mul_comm _ c, const_mul]

lemma add : a (fun x => f x + g x) = a f + a g := by
  obtain ⟨ι, _, w, x, -, -, h⟩ := a.fin; simp [h, mul_add, sum_add_distrib]

lemma mono (H : ∀ x, f x ≤ g x) : a f ≤ a g := by
  obtain ⟨ι, _, w, x, w0, -, h⟩ := a.fin; simp only [h]; gcongr; /-> ι : Type;  w✝ : Fintype ι;  w x : ι → ℝ;  w0 : ∀ (i : ι), 0 ≤ w i;  h : ∀ (f : ℝ → ℝ), ↑a f = ∑ i, w i * f (x i);  i : ι;  a✝ : i ∈ univ  ⊢ 0 ≤ w i -/ exacts [w0 _, H _]

lemma pos (f : ℝ → ℝ) : 0 < a fun x => exp (f x) := by
  obtain ⟨ι, _, w, x, w0, w1, h⟩ := a.fin
  --> ι : Type;  w✝ : Fintype ι;  w x : ι → ℝ;  w0 : ∀ (i : ι), 0 ≤ w i;  w1 : ∑ i, w i = 1
  --> h : ∀ (f : ℝ → ℝ), ↑a f = ∑ i, w i * f (x i)
  exact h _ ▸ (convex_Ioi (0 : ℝ)).sum_mem (fun i _ => w0 i) w1 fun _ _ => exp_pos _

instance : One Law := ⟨fun f => f 0, Unit, inferInstance, 1, 0, by simp⟩

instance : Mul Law := ⟨fun a b => ⟨fun f => a fun x => b fun y => f (x + y), by
  --> ⊢ ∃ ι x w x_1, (∀ (i : ι), 0 ≤ w i) ∧ ∑ i, w i = 1 ∧ ∀ (f : ℝ → ℝ), (↑a fun x => ↑b fun y => f (x + y)) = ∑ i, w i * f (x_1 i)
  obtain ⟨ι, _, w, x, w0, w1, h⟩ := a.fin
  --> ι : Type;  w✝ : Fintype ι;  w x : ι → ℝ;  w0 : ∀ (i : ι), 0 ≤ w i;  w1 : ∑ i, w i = 1
  --> h : ∀ (f : ℝ → ℝ), ↑a f = ∑ i, w i * f (x i)
  obtain ⟨κ, _, v, y, v0, v1, h'⟩ := b.fin
  --> κ : Type;  w✝ : Fintype κ;  v y : κ → ℝ;  v0 : ∀ (i : κ), 0 ≤ v i;  v1 : ∑ i, v i = 1
  --> h' : ∀ (f : ℝ → ℝ), ↑b f = ∑ i, v i * f (y i)
  exact ⟨ι × κ, inferInstance, fun i => w i.1 * v i.2, fun i => x i.1 + y i.2, fun i => mul_nonneg (w0 _) (v0 _),
    by simp [Fintype.sum_prod_type, ← mul_sum, mul_assoc, *]⟩⟩⟩

instance : Star Law := ⟨fun a => ⟨fun f => a fun x => f (-x), by
  --> ⊢ ∃ ι x w x_1, (∀ (i : ι), 0 ≤ w i) ∧ ∑ i, w i = 1 ∧ ∀ (f : ℝ → ℝ), (↑a fun x => f (-x)) = ∑ i, w i * f (x_1 i)
  obtain ⟨ι, _, w, x, w0, w1, h⟩ := a.fin
  --> ι : Type;  w✝ : Fintype ι;  w x : ι → ℝ;  w0 : ∀ (i : ι), 0 ≤ w i;  w1 : ∑ i, w i = 1
  --> h : ∀ (f : ℝ → ℝ), ↑a f = ∑ i, w i * f (x i)
  exact ⟨ι, _, w, -x, w0, w1, fun _ => h _⟩⟩⟩

@[simp] lemma one_apply : (1 : Law) f = f 0 := rfl
@[simp] lemma mul_apply : (a * b) f = a fun x => b fun y => f (x + y) := rfl
@[simp] lemma star_apply : (star a) f = a fun x => f (-x) := rfl

instance : CommMonoid Law where
  mul_assoc _ _ _ := by ext; /-> ⊢ ↑(x✝² * x✝¹ * x✝) f✝ = ↑(x✝² * (x✝¹ * x✝)) f✝ -/ simp [add_assoc]
  one_mul _ := by ext; /-> ⊢ ↑(1 * x✝) f✝ = ↑x✝ f✝ -/ simp
  mul_one _ := by ext; /-> ⊢ ↑(x✝ * 1) f✝ = ↑x✝ f✝ -/ simp
  mul_comm a b := by
    --> ⊢ a * b = b * a
    obtain ⟨ι, _, w, x, -, -, h⟩ := a.fin
    --> ι : Type;  w✝ : Fintype ι;  w x : ι → ℝ;  h : ∀ (f : ℝ → ℝ), ↑a f = ∑ i, w i * f (x i)
    obtain ⟨κ, _, v, y, -, -, h'⟩ := b.fin
    --> κ : Type;  w✝ : Fintype κ;  v y : κ → ℝ;  h' : ∀ (f : ℝ → ℝ), ↑b f = ∑ i, v i * f (y i)
    ext; simp only [mul_apply, h, h', mul_sum, mul_left_comm (w _), add_comm (x _)]; /-> ⊢ ∑ x_1, ∑ x_2, v x_2 * (w x_1 * f✝ (y x_2 + x x_1)) = ∑ x_1, ∑ i, v x_1 * (w i * f✝ (y x_1 + x i)) -/ exact sum_comm

instance : StarMul Law where
  star_involutive _ := by ext; /-> ⊢ ↑(star (star x✝)) f✝ = ↑x✝ f✝ -/ simp
  star_mul a b := by rw [mul_comm]; ext; /-> ⊢ ↑(star (b * a)) f✝ = ↑(star b * star a) f✝ -/ simp [add_comm]

end Law

abbrev Alg := MonoidAlgebra ℝ Law

def emb : Law →* Alg := MonoidAlgebra.of ℝ Law

def lin (f : Law → ℝ) : Alg →ₗ[ℝ] ℝ := (MonoidAlgebra.basis Law ℝ).constr ℝ f

@[simp] lemma lin_emb (f a) : lin f (emb a) = f a := (MonoidAlgebra.basis Law ℝ).constr_basis ℝ f a

lemma lin_apply (f P) : lin f P = ∑ a ∈ P.coeff.support, P.coeff a * f a := Module.Basis.constr_apply ..

variable (m : ℝ)

def Am : Law →* ℝ where
  toFun a := a exp ^ m
  map_one' := by simp
  map_mul' a b := by simpa [exp_add, Law.const_mul, Law.mul_const] using mul_rpow (a.pos id).le (b.pos id).le

lemma Am_pos (a) : 0 < Am m a := rpow_pos_of_pos (a.pos id) m

def size : Law →* ℝ where
  toFun a := √(Am m (a * star a))
  map_one' := by simp
  map_mul' a b := by rw [star_mul', mul_mul_mul_comm, map_mul, sqrt_mul (Am_pos ..).le]

lemma size_pos (a) : 0 < size m a := sqrt_pos.2 (Am_pos ..)

lemma size_apply (a) : size m a = √(Am m a * Am m (star a)) := by rw [← map_mul]; /-> ⊢ (size m) a = √((Am m) (a * star a)) -/ rfl

lemma size_le (a) : size m a ≤ (Am m a + Am m (star a)) / 2 := by
  rw [size_apply, sqrt_le_iff]
  --> ⊢ 0 ≤ ((Am m) a + (Am m) (star a)) / 2 ∧ (Am m) a * (Am m) (star a) ≤ (((Am m) a + (Am m) (star a)) / 2) ^ 2
  constructor <;> nlinarith [Am_pos m a, Am_pos m (star a), sq_nonneg (Am m a - Am m (star a))]

def Zm (a : Law) : ℝ := a (fun x => exp |x|) ^ m

def Dm (a : Law) : ℝ := Am m a + Am m (star a) - Zm m a

lemma exp_abs_add (x : ℝ) : exp |x| + exp (-|x|) = exp x + exp (-x) := by
  obtain h | h := abs_choice x <;> simp [h, add_comm]

variable {m} (m0 : 0 < m) (m1 : m < 1)
include m0 m1

lemma abs_Dm (a) : |Dm m a| ≤ size m a := by
  have h (a : Law) : Am m a ≤ Zm m a := rpow_le_rpow (a.pos id).le (a.mono (by simp [le_abs_self])) m0.le
  have h1 : Am m (star a) ≤ Zm m a := by simpa [Zm] using h (star a)
  have h2 : Zm m a ≤ Am m a + Am m (star a) := by
    refine (rpow_le_rpow (a.pos _).le ?_ m0.le).trans (rpow_add_le_add_rpow (a.pos id).le (a.pos _).le m0.le m1.le)
    --> ⊢ (↑a fun x => rexp |x|) ≤ ↑a rexp + ↑(star a) rexp
    exact a.add ▸ a.mono fun x => by simp [← exp_abs_add x, exp_nonneg]
  rw [size_apply, Dm]
  --> ⊢ |(Am m) a + (Am m) (star a) - Zm m a| ≤ √((Am m) a * (Am m) (star a))
  exact abs_le_sqrt (by nlinarith [h a])

lemma ker_Dm {ι : Type} [Fintype ι] (a : ι → Law) : Ker fun i j => Dm m (star (a i) * a j) := by
  set G := fun i j => (star (a i) * a j) fun x => exp (-|x|)
  have hG : Ker G := by
    refine ⟨fun i j => by simp only [G]; rw [← star_star_mul, Law.star_apply]; simp only [abs_neg], fun c => ?_⟩
    --> c : ι → ℝ  ⊢ 0 ≤ ∑ i, ∑ j, c i * c j * G i j
    choose κ _ w x _ _ h using fun i => (a i).fin
    --> κ : ι → Type;  x✝ : (i : ι) → Fintype (κ i);  w x : (i : ι) → κ i → ℝ
    --> h✝¹ : ∀ (i : ι) (i_1 : κ i), 0 ≤ w i i_1;  h✝ : ∀ (i : ι), ∑ i_1, w i i_1 = 1
    --> h : ∀ (i : ι) (f : ℝ → ℝ), ↑(a i) f = ∑ i_1, w i i_1 * f (x i i_1)
    refine ((ker_exp fun i : Sigma κ => x _ i.2).2 fun i => c i.1 * w _ i.2).trans_eq ?_
    --> ⊢ ∑ i, ∑ j, c i.fst * w i.fst i.snd * (c j.fst * w j.fst j.snd) * (fun i j => rexp (-|-x i.fst i.snd + x j.fst j.snd|)) i j = ∑ i, ∑ j, c i * c j * G i j
    simp only [G, Law.mul_apply, Law.star_apply, h, Fintype.sum_sigma, mul_sum]
    --> ⊢ ∑ x_1, ∑ x_2, ∑ x_3, ∑ x_4, c x_1 * w x_1 x_2 * (c x_3 * w x_3 x_4) * rexp (-|-x x_1 x_2 + x x_3 x_4|) = ∑ x_1, ∑ x_2, ∑ x_3, ∑ i, c x_1 * c x_2 * (w x_1 x_3 * (w x_2 i * rexp (-|-x x_1 x_3 + x x_2 i|)))
    congr! 1; rw [sum_comm]; /-> x✝ : ι;  a✝ : x✝ ∈ univ  ⊢ ∑ y, ∑ x_1, ∑ x_2, c x✝ * w x✝ x_1 * (c y * w y x_2) * rexp (-|-x x✝ x_1 + x y x_2|) = ∑ x_1, ∑ x_2, ∑ i, c x✝ * c x_1 * (w x✝ x_2 * (w x_1 i * rexp (-|-x x✝ x_2 + x x_1 i|))) -/ ac_rfl
  set B := fun i => a i fun x => exp (-x)
  have B0 (i) : 0 < B i := (a i).pos _
  have A0 (i) : 0 < a i exp := (a i).pos id
  set Z := fun i j => (star (a i) * a j) fun x => exp |x|
  have Z0 (i j) : 0 < Z i j := Law.pos ..
  have e (i j) : Z i j + G i j = B i * a j exp + a i exp * B j := by
    simp only [Z, G, ← Law.add, exp_abs_add]
    --> ⊢ (↑(star (a i) * a j) fun x => rexp x + rexp (-x)) = B i * ↑(a j) rexp + ↑(a i) rexp * B j
    simp [Law.add, exp_add, Law.const_mul, Law.mul_const, B, mul_comm]
  convert (ker_sq (B · ^ m)).mul ((hG.mul (ker_sq fun i => (B i)⁻¹)).bernstein m0 m1
    (fun i => (div_pos (A0 i) (B0 i)).le) (fun i j => (div_pos (div_pos (Z0 i j) (B0 i)) (B0 j)).le)
    fun i j => by have := B0 i; have := B0 j; field_simp; linarith [e i j]) using 3 with i j
  --> i j : ι
  --> ⊢ Dm m (star (a i) * a j) = B i ^ m * B j ^ m * ((↑(a i) rexp / B i) ^ m + (↑(a j) rexp / B j) ^ m - (Z i j / B i / B j) ^ m)
  have := B0 i; have := B0 j; have := A0 i; have := A0 j; have := Z0 i j
  --> this✝³ : 0 < B i;  this✝² : 0 < B j;  this✝¹ : 0 < ↑(a i) rexp;  this✝ : 0 < ↑(a j) rexp
  --> this : 0 < Z i j
  simp (disch := positivity) only [Dm, star_mul', star_star, map_mul, div_rpow]
  --> ⊢ (Am m) (star (a i)) * (Am m) (a j) + (Am m) (a i) * (Am m) (star (a j)) - Zm m (star (a i) * a j) = B i ^ m * B j ^ m * (↑(a i) rexp ^ m / B i ^ m + ↑(a j) rexp ^ m / B j ^ m - Z i j ^ m / B i ^ m / B j ^ m)
  change B i ^ m * a j exp ^ m + a i exp ^ m * B j ^ m - Z i j ^ m = _
  --> ⊢ B i ^ m * ↑(a j) rexp ^ m + ↑(a i) rexp ^ m * B j ^ m - Z i j ^ m = …
  field_simp; /-> ⊢ … = ↑(a i) rexp ^ m * B j ^ m + B i ^ m * ↑(a j) rexp ^ m - Z i j ^ m -/ ring

theorem Dm_nonneg (P : Alg) (h : ∀ χ : Alg →ₐ[ℝ] ℂ, (∀ a, χ (emb (star a)) = conj (χ (emb a))) →
    (∀ a, ‖χ (emb a)‖ ≤ size m a) → 0 ≤ (χ P).re) : 0 ≤ lin (Dm m) P := by
  have s0 := size_pos m
  --> s0 : ∀ (a : Law), 0 < (size m) a
  have s1 (a) : size m (star a) = size m a := by simp [size_apply, mul_comm]
  suffices (fun a => ↑(Dm m a / size m a)) ∈ {ψ : Law → ℂ | 0 ≤ lin (fun a => size m a * (ψ a).re) P} by
    --> this : (fun a => ↑(Dm m a / (size m) a)) ∈ {ψ | 0 ≤ (lin fun a => (size m) a * (ψ a).re) P}
    simpa [mul_div_cancel₀, (s0 _).ne'] using this
  simp only [lin_apply]
  --> ⊢ (fun a => ↑(Dm m a / (size m) a)) ∈ {ψ | 0 ≤ ∑ a ∈ P.coeff.support, P.coeff a * ((size m) a * (ψ a).re)}
  refine states_subset (isClosed_le (by fun_prop) (by fun_prop)) (convex_halfSpace_ge ?_ _) (fun χ h1 h2 => ?_)
    ⟨by simp [Dm, Zm], fun ι _ a c => ?_, fun a => ?_⟩
  --> ⊢ IsLinearMap ℝ fun ψ => ∑ a ∈ P.coeff.support, P.coeff a * ((size m) a * (ψ a).re)
  · constructor <;> simp [mul_add, sum_add_distrib, mul_sum, mul_left_comm]
  --> χ : Law →* ℂ;  h1 : ∀ (a : Law), χ (star a) = (starRingEnd ℂ) (χ a);  h2 : ∀ (a : Law), ‖χ a‖ ≤ 1
  --> ⊢ ⇑χ ∈ {b | 0 ≤ ∑ a ∈ P.coeff.support, P.coeff a * ((size m) a * (b a).re)}
  · simpa [MonoidAlgebra.lift_apply, Finsupp.sum] using
      h (MonoidAlgebra.lift ℝ ℂ Law (.comp Complex.ofRealHom (size m) * χ)) (by simp [emb, s1, h1])
        (by simp [emb, abs_of_pos, s0, h2])
  --> ι : Type;  x✝ : Fintype ι;  a : ι → Law;  c : ι → ℂ
  --> ⊢ 0 ≤ ∑ i, ∑ j, (starRingEnd ℂ) (c i) * c j * (fun a => ↑(Dm m a / (size m) a)) (star (a i) * a j)
  · have : Ker fun i j => Dm m (star (a i) * a j) / size m (star (a i) * a j) := by
      simpa [s1, div_eq_mul_inv, mul_comm] using (ker_Dm m0 m1 a).mul (ker_sq fun i => (size m (a i))⁻¹)
    constructor
    --> ⊢ Complex.re 0 ≤ (∑ i, …).re
    · simpa [-Complex.ofReal_div, -map_mul, add_mul, sum_add_distrib] using
        add_nonneg (this.2 fun i => (c i).re) (this.2 fun i => (c i).im)
    --> ⊢ Complex.im 0 = (∑ i, …).im
    · simp [-Complex.ofReal_div, -map_mul, add_mul, sum_add_distrib, eq_add_neg_iff_add_eq]
      --> ⊢ ∑ x, ∑ x_1, (c x).im * (c x_1).re * (Dm m (star (a x) * a x_1) / (size m) (star (a x) * a x_1)) = ∑ x, ∑ x_1, (c x).re * (c x_1).im * (Dm m (star (a x) * a x_1) / (size m) (star (a x) * a x_1))
      rw [sum_comm]; congr! 3; /-> x✝¹ : ι;  a✝¹ : x✝¹ ∈ univ;  x✝ : ι;  a✝ : x✝ ∈ univ  ⊢ (c x✝).im * (c x✝¹).re = (c x✝¹).re * (c x✝).im -/ exacts [mul_comm .., this.1 ..]
  --> a : Law  ⊢ ‖(fun a => ↑(Dm m a / (size m) a)) a‖ ≤ 1
  · simpa [abs_of_pos, div_le_one, s0] using abs_Dm m0 m1 a

end
end Site

end

section -- S.Fixed



/-! The fixed-point tables are close to the values of stars. -/

namespace Site
open Finset Real Numerics Checked
noncomputable section

lemma div_near (a : ℕ) {b : ℕ} (hb : 0 < b) {x ε : ℝ} (h : |a - b * x| ≤ b * ε) : |(a / b : ℕ) - x| ≤ ε + 1 := by
  have h1 : (b * (a / b : ℕ) : ℝ) ≤ a := mod_cast a.mul_div_le b
  have h2 : a < (b * ((a / b : ℕ) + 1) : ℝ) := mod_cast Nat.lt_mul_div_succ a hb
  rw [abs_le] at *
  --> h : -(↑b * ε) ≤ ↑a - ↑b * x ∧ ↑a - ↑b * x ≤ ↑b * ε  ⊢ -(ε + 1) ≤ ↑(a / b) - x ∧ ↑(a / b) - x ≤ ε + 1
  constructor <;> exact le_of_mul_le_mul_left (by linarith [h.1, h.2]) (Nat.cast_pos.2 hb)

lemma sum_near {N : ℕ} {a x ε : ℕ → ℝ} (c : ℕ → ℝ) (h : ∀ i < N, |a i - x i| ≤ ε i) :
    |∑ i ∈ range N, c i * a i - ∑ i ∈ range N, c i * x i| ≤ ∑ i ∈ range N, |c i| * ε i := by
  grw [← sum_sub_distrib, abs_sum_le_sum_abs]
  refine sum_le_sum fun i hi => by grw [← mul_sub, abs_mul, h i (mem_range.1 hi)]

lemma sum_sevens (f : ℕ → ℕ) (N : ℕ) :
    ∑ b ∈ range (N / 7 + 1), ∑ a ∈ range (min 7 (N - 7 * b)), f (7 * b + a) = ∑ a ∈ range N, f a := by
  rw [sum_sigma']
  --> ⊢ ∑ x ∈ (range (N / 7 + 1)).sigma fun b => range (min 7 (N - 7 * b)), f (7 * x.fst + x.snd) = ∑ a ∈ range N, f a
  apply sum_nbij' (fun x => 7 * x.1 + x.2) (fun a => ⟨a / 7, a % 7⟩) <;> simp [Sigma.ext_iff] <;> intros <;> omega

lemma powm_eq {x} (h : 0 < x) : powm x = x ^ m := (rpow_def_of_pos h m).symm

lemma place_add (p q) : place (p + q) = place p + place q - place 0 := by push_cast [place]; /-> ⊢ y / (2 * ↑K) * (↑K - (↑p + ↑q)) = y / (2 * ↑K) * (↑K - ↑p) + y / (2 * ↑K) * (↑K - ↑q) - y / (2 * ↑K) * (↑K - 0) -/ ring

variable [Checked]

lemma m0 : 0 < m := basic.2.2.1
lemma m1 : m < 1 := basic.2.2.2.1

lemma rpow_near {x : ℝ} (h : -(1 / 2) ≤ x) : |1 + m * x - (1 + x) ^ m| ≤ x ^ 2 / 4 / min 1 (1 + x) := by
  have := m0; have := m1
  --> this✝ : 0 < m;  this : m < 1
  have x0 : 0 < 1 + x := by linarith
  have h1 := rpow_one_add_le_one_add_mul_self (s := x) (by linarith) m0.le m1.le
  --> h1 : (1 + x) ^ m ≤ 1 + m * x
  have h2 := rpow_one_add_le_one_add_mul_self (s := x) (p := 1 - m) (by linarith) (by linarith) (by linarith)
  --> h2 : (1 + x) ^ (1 - m) ≤ 1 + (1 - m) * x
  rw [rpow_sub x0, rpow_one, div_le_iff₀ (by positivity)] at h2
  --> h2 : 1 + x ≤ (1 + (1 - m) * x) * (1 + x) ^ m
  have h3 : min 1 (1 + x) ≤ 1 + (1 - m) * x := by nlinarith [min_le_left 1 (1 + x), min_le_right 1 (1 + x)]
  rw [← sub_nonneg] at h1
  --> h1 : 0 ≤ 1 + m * x - (1 + x) ^ m
  grw [abs_of_nonneg h1, le_div_iff₀ (by positivity), h3]
  --> ⊢ (1 + m * x - (1 + x) ^ m) * (1 + (1 - m) * x) ≤ x ^ 2 / 4
  linarith [sq_nonneg (x * (m - 1 / 2))]

def Near (ε : ℝ) (z : ℕ) (x : ℝ) := z ∈ Set.Icc (2 ^ 35) (2 ^ 41) ∧ |z - x| ≤ ε

lemma Near.power {z x} (h : Near 5 z x) : power z ≤ 3 * 2 ^ 40 ∧ |power z - 2 ^ 38 * (x / 2 ^ 38) ^ m| ≤ 128 := by
  obtain ⟨⟨z0, z1⟩, h⟩ := h
  --> h : |↑z - x| ≤ 5;  z0 : 2 ^ 35 ≤ z;  z1 : z ≤ 2 ^ 41
  have e := z.div_add_mod 1048576
  --> e : 1048576 * (z / 1048576) + z % 1048576 = z
  have r1 := z.mod_lt (y := 1048576) (by simp)
  --> r1 : z % 1048576 < 1048576
  unfold Numerics.power
  --> ⊢ tangent (z / 1048576) 0 + tangent (z / 1048576) 1 * (z % 1048576) / 1048576 ≤ 3 * 2 ^ 40 ∧ |↑(tangent (z / 1048576) 0 + tangent (z / 1048576) 1 * (z % 1048576) / 1048576) - 2 ^ 38 * (x / 2 ^ 38) ^ m| ≤ 128
  generalize z / 1048576 = i, z % 1048576 = r at *
  --> i r : ℕ;  e : 1048576 * i + r = z;  r1 : r < 1048576
  --> ⊢ tangent i 0 + tangent i 1 * r / 1048576 ≤ 3 * 2 ^ 40 ∧ |↑(tangent i 0 + tangent i 1 * r / 1048576) - 2 ^ 38 * (x / 2 ^ 38) ^ m| ≤ 128
  have i0 : 32768 ≤ i := by omega
  obtain ⟨h0, h1, b0, b1, b2⟩ := (power_ok i (by omega)).resolve_left i0.not_gt
  --> h0 : |↑(tangent i 0) - height i| ≤ 1;  h1 : |↑(tangent i 1) - m * height i / ↑i| ≤ 1
  --> b0 : height i ≤ 2199023255552;  b1 : m * height i / ↑i ≤ 4194304;  b2 : height i / ↑i ^ 2 ≤ 256
  have h2 := div_near (tangent i 1 * r) (b := 1048576) (x := tangent i 1 * r / 1048576) (ε := 0) (by simp)
    (by simp [mul_div_cancel₀])
  --> h2 : |↑(tangent i 1 * r / 1048576) - ↑(tangent i 1) * ↑r / 1048576| ≤ 0 + 1
  generalize tangent i 1 * r / 1048576 = q at *
  --> q : ℕ;  h2 : |↑q - ↑(tangent i 1) * ↑r / 1048576| ≤ 0 + 1
  --> ⊢ tangent i 0 + q ≤ 3 * 2 ^ 40 ∧ |↑(tangent i 0 + q) - 2 ^ 38 * (x / 2 ^ 38) ^ m| ≤ 128
  rify at i0 r1 e ⊢
  --> i0 : 32768 ≤ ↑i;  r1 : ↑r < 1048576;  e : 1048576 * ↑i + ↑r = ↑z
  --> ⊢ ↑(tangent i 0) + ↑q ≤ 3 * 2 ^ 40 ∧ |↑(tangent i 0) + ↑q - 2 ^ 38 * (x / 2 ^ 38) ^ m| ≤ 128
  have r0 := r.cast_nonneg (α := ℝ)
  --> r0 : 0 ≤ ↑r
  have i1 : (0 : ℝ) < i := by linarith
  obtain ⟨u, rfl⟩ : ∃ u, x = 1048576 * (i + u) := ⟨x / 1048576 - i, by ring⟩
  --> ⊢ ↑(tangent i 0) + ↑q ≤ 3 * 2 ^ 40 ∧ |↑(tangent i 0) + ↑q - 2 ^ 38 * (1048576 * (↑i + u) / 2 ^ 38) ^ m| ≤ 128
  have H0 : 0 < height i := by unfold height powm; /-> ⊢ 0 < 274877906944 * rexp (log (↑i / 262144) * m) -/ positivity
  have : 2 ^ 38 * (1048576 * (i + u) / 2 ^ 38) ^ m = height i * (1 + u / i) ^ m := by
    rw [height, powm_eq (by positivity), mul_assoc, ← mul_rpow (by positivity)]
    --> ⊢ 2 ^ 38 * (1048576 * (↑i + u) / 2 ^ 38) ^ m = 274877906944 * (↑i / 262144 * (1 + u / ↑i)) ^ m
    · field_simp; /-> ⊢ 2 ^ 38 * (1048576 * (↑i + u) / 2 ^ 38) ^ m = 274877906944 * ((↑i + u) / 262144) ^ m -/ ring_nf
    --> ⊢ 0 ≤ 1 + u / ↑i
    · field_simp; /-> ⊢ 0 * ↑i ≤ ↑i + u -/ grind
  rw [this]
  --> ⊢ ↑(tangent i 0) + ↑q ≤ 3 * 2 ^ 40 ∧ |↑(tangent i 0) + ↑q - height i * (1 + u / ↑i) ^ m| ≤ 128
  rw [abs_le] at h h0 h1 h2 ⊢
  --> h0 : -1 ≤ ↑(tangent i 0) - height i ∧ ↑(tangent i 0) - height i ≤ 1
  --> h1 : -1 ≤ ↑(tangent i 1) - m * height i / ↑i ∧ ↑(tangent i 1) - m * height i / ↑i ≤ 1
  --> h2 : -(0 + 1) ≤ ↑q - ↑(tangent i 1) * ↑r / 1048576 ∧ ↑q - ↑(tangent i 1) * ↑r / 1048576 ≤ 0 + 1
  --> h : -5 ≤ ↑z - 1048576 * (↑i + u) ∧ ↑z - 1048576 * (↑i + u) ≤ 5
  --> ⊢ ↑(tangent i 0) + ↑q ≤ 3 * 2 ^ 40 ∧ -128 ≤ … ∧ ↑(tangent i 0) + ↑q - height i * (1 + u / ↑i) ^ m ≤ 128
  have u0 : -(1 / 4) ≤ u / i := by rw [le_div_iff₀ i1]; /-> ⊢ -(1 / 4) * ↑i ≤ u -/ linarith
  have h3 : |height i * (1 + m * (u / i) - (1 + u / i) ^ m)| ≤ 100 := by
    grw [abs_mul, abs_of_pos H0, rpow_near (by linarith), ← le_min (c := 3 / 4) (by norm_num) (by linarith)]
    --> ⊢ height i * ((u / ↑i) ^ 2 / 4 / (3 / 4)) ≤ 100
    have : u ^ 2 ≤ 1.1 := by nlinarith only [h, e, r0, r1]
    linear_combination mul_le_mul b2 this (sq_nonneg u) (by simp) / 3
    --> ⊢ 0 < 3 / 4
    simp
  rw [show height i * (1 + m * (u / i) - (1 + u / i) ^ m) =
    height i + m * height i / i * u - height i * (1 + u / i) ^ m by ring, abs_le] at h3
  --> h3 : -100 ≤ height i + m * height i / ↑i * u - height i * (1 + u / ↑i) ^ m ∧ height i + m * height i / ↑i * u - height i * (1 + u / ↑i) ^ m ≤ 100
  have s0 : 0 ≤ m * height i / i := by have := m0; /-> this : 0 < m -/ positivity
  generalize m * height i / i = s, height i * (1 + u / i) ^ m = p at *
  --> s p : ℝ;  h1 : -1 ≤ ↑(tangent i 1) - s ∧ ↑(tangent i 1) - s ≤ 1;  b1 : s ≤ 4194304
  --> this : 2 ^ 38 * (1048576 * (↑i + u) / 2 ^ 38) ^ m = p
  --> h3 : -100 ≤ height i + s * u - p ∧ height i + s * u - p ≤ 100;  s0 : 0 ≤ s
  --> ⊢ ↑(tangent i 0) + ↑q ≤ 3 * 2 ^ 40 ∧ -128 ≤ ↑(tangent i 0) + ↑q - p ∧ ↑(tangent i 0) + ↑q - p ≤ 128
  have h4 : |(tangent i 1 - s) * r| ≤ 1 * 1048576 := by grw [abs_mul, abs_le.2 h1, Nat.abs_cast, r1]
  have h5 : |s * (z - 1048576 * (i + u))| ≤ 4194304 * 5 := by grw [abs_mul, abs_le.2 h, abs_of_nonneg s0, b1]
  simp only [abs_le, ← e] at h4 h5
  --> h4 : -(1 * 1048576) ≤ (↑(tangent i 1) - s) * ↑r ∧ (↑(tangent i 1) - s) * ↑r ≤ 1 * 1048576
  --> h5 : -(4194304 * 5) ≤ s * (1048576 * ↑i + ↑r - 1048576 * (↑i + u)) ∧ s * (1048576 * ↑i + ↑r - 1048576 * (↑i + u)) ≤ 4194304 * 5
  refine ⟨?_, ?_, ?_⟩
  --> ⊢ ↑(tangent i 0) + ↑q ≤ 3 * 2 ^ 40
  · linarith [mul_le_mul b1 r1.le r0 (by simp)]
  --> ⊢ -128 ≤ ↑(tangent i 0) + ↑q - p
  all_goals linarith

def leg (t : ℕ) : Law :=
  if h : t < legs then ⟨fun f => ∑ a ∈ range (atoms t), mass t a / 1048576 * f (place (pos t a)),
    Fin (atoms t), inferInstance, fun a => mass t a / 1048576, fun a => place (pos t a), fun _ => by positivity,
    by rw [← sum_div, ← Nat.cast_sum, ← sum_range, (leg_ok t h).1]; simp, fun _ => sum_range _⟩ else 1

variable {t s f i d x : ℕ}

lemma leg_apply (h : t < legs) (g) : leg t g = ∑ a ∈ range (atoms t), mass t a / 1048576 * g (place (pos t a)) := by
  simp [leg, h]

lemma lt_legs (h : t ≤ n + n) : t < legs := by unfold legs; /-> ⊢ t < n + n + 1 + S -/ omega

lemma pos_le (h : t ≤ n + n) {a} (ha : a < atoms t) : pos t a ≤ 2 * K := by
  simpa [h] using (leg_ok t (lt_legs h)).2.2 a ha

lemma mix_near (ht : t < legs) {F : ℕ → ℕ} {g : ℝ → ℝ} {c ε} (h : ∀ a < atoms t, |F a - c * g (place (pos t a))| ≤ ε) :
    |((∑ a ∈ range (atoms t), mass t a * F a) / 1048576 : ℕ) - c * leg t g| ≤ ε + 1 := by
  refine div_near _ (by simp) ?_
  --> ⊢ |↑(∑ a ∈ range (atoms t), mass t a * F a) - ↑1048576 * (c * ↑(leg t) g)| ≤ ↑1048576 * ε
  have := sum_near (mass t ·) h
  --> this : |∑ i ∈ range (atoms t), ↑(mass t i) * ↑(F i) - ∑ i ∈ range (atoms t), ↑(mass t i) * (c * g (place (pos t i)))| ≤ ∑ i ∈ range (atoms t), |↑(mass t i)| * ε
  simp only [Nat.abs_cast, ← sum_mul, ← Nat.cast_sum, (leg_ok t ht).1] at this
  --> this : … ≤ ↑1048576 * ε
  push_cast [leg_apply ht, mul_sum] at this ⊢
  --> this : … ≤ 1048576 * ε
  --> ⊢ |∑ x ∈ range (atoms t), ↑(mass t x) * ↑(F x) - ∑ i ∈ range (atoms t), 1048576 * (c * (↑(mass t i) / 1048576 * g (place (pos t i))))| ≤ 1048576 * ε
  convert this using 4; /-> a✝ : x✝ ∈ range (atoms t)  ⊢ 1048576 * (c * (↑(mass t x✝) / 1048576 * g (place (pos t x✝)))) = ↑(mass t x✝) * (c * g (place (pos t x✝))) -/ ring

lemma Near.mix (ht : t < legs) {F : ℕ → ℕ} {g : ℝ → ℝ} {c ε} (h : ∀ a < atoms t, Near (ε - 1) (F a) (c * g (place (pos t a)))) :
    Near ε ((∑ a ∈ range (atoms t), mass t a * F a) / 1048576) (c * leg t g) := by
  refine ⟨?_, by simpa using mix_near ht fun a ha => (h a ha).2⟩
  --> ⊢ (∑ a ∈ range (atoms t), mass t a * F a) / 1048576 ∈ Set.Icc (2 ^ 35) (2 ^ 41)
  have h1 := sum_le_sum fun a ha => Nat.mul_le_mul_left (mass t a) (h a (mem_range.1 ha)).1.1
  --> h1 : ∑ i ∈ range (atoms t), mass t i * 2 ^ 35 ≤ ∑ i ∈ range (atoms t), mass t i * F i
  have h2 := sum_le_sum fun a ha => Nat.mul_le_mul_left (mass t a) (h a (mem_range.1 ha)).1.2
  --> h2 : ∑ i ∈ range (atoms t), mass t i * F i ≤ ∑ i ∈ range (atoms t), mass t i * 2 ^ 41
  rw [← sum_mul, (leg_ok t ht).1] at h1 h2
  --> h1 : 1048576 * 2 ^ 35 ≤ ∑ i ∈ range (atoms t), mass t i * F i
  --> h2 : ∑ i ∈ range (atoms t), mass t i * F i ≤ 1048576 * 2 ^ 41
  constructor <;> omega

def node (f i : ℕ) : Law := ∏ j ∈ range (kinds f), leg (kind f j) ^ count f i j

lemma wide_near (hf : f < families) {e} (hd : depth f = degree f i + e) (e0 : 0 < e) (hx : x ≤ far + 2 * K + 2 * (K * e)) :
    |wide f i x - 4398046511104 * node f i (fun z => exp |place x + place 0 + e * place 0 + z|)| ≤ degree f i + 1 := by
  induction i using Nat.strong_induction_on generalizing x e with | _ i ih
  --> ih : ∀ m < i, ∀ {x e : ℕ}, depth f = degree f m + e → 0 < e → x ≤ far + 2 * K + 2 * (K * e) → |↑(wide f m x) - 4398046511104 * ↑(node f m) fun z => rexp |place x + place 0 + ↑e * place 0 + z|| ≤ ↑(degree f m) + 1
  obtain rfl | i0 := eq_or_ne i 0
  --> ih : ∀ m < 0, ∀ {x e : ℕ}, depth f = degree f m + e → 0 < e → x ≤ far + 2 * K + 2 * (K * e) → |↑(wide f m x) - 4398046511104 * ↑(node f m) fun z => rexp |place x + place 0 + ↑e * place 0 + z|| ≤ ↑(degree f m) + 1
  --> hd : depth f = degree f 0 + e  ⊢ |↑(wide f 0 x) - 4398046511104 * ↑(node f 0) …| ≤ ↑(degree f 0) + 1
  · have this (j) : count f 0 j = 0 := by rw [count]; /-> ⊢ (if 0 = 0 then 0 else count f (min (code f 0 / kinds f) (0 - 1)) j + if code f 0 % kinds f = j then 1 else 0) = 0 -/ rfl
    simp [degree, this] at hd
    --> hd : depth f = e
    simpa [node, degree, this, hd] using base_ok f hf x (by rw [hd]; /-> ⊢ x < far + 2 * K + 2 * (K * e) + 1 -/ omega)
  --> i0 : i ≠ 0
  have hj := Nat.mod_lt (code f i) (kind_ok f hf).1
  --> hj : code f i % kinds f < kinds f
  have ht := ((kind_ok f hf).2 _ hj).le
  --> ht : kind f (code f i % kinds f) ≤ n + n
  have hc := fun j => (count.eq_1 f i j).trans (if_neg i0)
  --> hc : ∀ (j : ℕ), count f i j = count f (min (code f i / kinds f) (i - 1)) j + if code f i % kinds f = j then 1 else 0
  rw [wide, if_neg (by simp [hd, e0, hx]), if_neg i0]
  set p := min (code f i / kinds f) (i - 1)
  set t := kind f (code f i % kinds f)
  --> ⊢ |↑(∑ b ∈ range (atoms t / 7 + 1), ∑ a ∈ range (min 7 (atoms t - 7 * b)), mass t (7 * b + a) * (wide f p (x + pos t (7 * b + a)) / 1048576) + (∑ b ∈ range (atoms t / 7 + 1), ∑ a ∈ range (min 7 (atoms t - 7 * b)), mass t (7 * b + a) * (wide f p (x + pos t (7 * b + a)) % 1048576)) / 1048576) - …| ≤ ↑(degree f i) + 1
  have e1 : degree f i = degree f p + 1 := by simp [degree, hc, sum_add_distrib, hj]
  have e2 : node f i = leg t * node f p := by rw [mul_comm]; /-> ⊢ node f i = node f p * leg t -/ simp [-mul_ite, node, hc, pow_add, prod_mul_distrib, hj, t]
  rw [sum_sevens fun a => mass t a * (wide f p (x + pos t a) / _),
    sum_sevens fun a => mass t a * (wide f p (x + pos t a) % _), ← Nat.mul_add_div (by simp), e1, e2]
  --> ⊢ |↑((1048576 * ∑ a ∈ range (atoms t), mass t a * (wide f p (x + pos t a) / 1048576) + ∑ a ∈ range (atoms t), mass t a * (wide f p (x + pos t a) % 1048576)) / 1048576) - 4398046511104 * ↑(leg t * node f p) …| ≤ ↑(degree f p + 1) + 1
  simp only [mul_sum, ← sum_add_distrib, mul_left_comm 1048576, ← mul_add, Nat.div_add_mod]
  --> ⊢ |↑((∑ x_1 ∈ range (atoms t), mass t x_1 * wide f p (x + pos t x_1)) / 1048576) - …| ≤ ↑(degree f p + 1) + 1
  refine mix_near (lt_legs ht) fun a ha => ?_
  --> a : ℕ;  ha : a < atoms t
  --> ⊢ |↑(wide f p (x + pos t a)) - 4398046511104 * ↑(node f p) fun y => (fun z => …) (place (pos t a) + y)| ≤ ↑(degree f p + 1)
  convert ih p (by omega) (x := x + pos t a) (e := e + 1) (by omega) e.succ_pos (by linarith [pos_le ht ha]) using 1
  --> ⊢ … = |↑(wide f p (x + pos t a)) - 4398046511104 * ↑(node f p) fun z => rexp |place (x + pos t a) + place 0 + ↑(e + 1) * place 0 + z||
  · push_cast [place_add]; /-> ⊢ |↑(wide f p (x + pos t a)) - 4398046511104 * ↑(node f p) fun y => rexp |place x + place 0 + ↑e * place 0 + (place (pos t a) + y)|| = |↑(wide f p (x + pos t a)) - 4398046511104 * ↑(node f p) fun z => rexp |place x + place (pos t a) - place 0 + place 0 + (↑e + 1) * place 0 + z|| -/ ring_nf
  --> ⊢ ↑(degree f p + 1) = ↑(degree f p) + 1
  · simp

lemma whole_near (ht : t < legs) (hs : s ≤ n + n) (h : t < n ∨ n + n < t) (hi : i < nodes) (ef : family t = f)
    (hd : degree f i < depth f) :
    Near 5 (whole t s i) (2 ^ 42 / scale f i * (leg s * (leg t * node f i)) fun z => exp |z|) := by
  have : whole t s i = (∑ a ∈ range (atoms s), mass s a * half t (pos s a) i) / 1048576 := by
    obtain h | h := h <;> simp [whole, halfType, halfSlab, h, h.le]
  have hf := ef ▸ (leg_ok t ht).2.1
  --> hf : f < families
  obtain ⟨h1, -, h2⟩ := (node_ok i hi f hf).neg_resolve_left hd
  --> h1 : degree f i + 1 ≤ 2 * scale f i
  --> h2 : ∀ x < far + 2 * K + 1, 34359738368 ≤ narrow f i x ∧ narrow f i x ≤ 2199023255552
  refine this ▸ .mix (lt_legs hs) fun a ha => .mix ht fun b hb => ?_
  --> a : ℕ;  ha : a < atoms s;  b : ℕ;  hb : b < atoms t
  --> ⊢ Near (5 - 1 - 1) (narrow (family t) i (pos t b + pos s a)) (2 ^ 42 / ↑(scale f i) * ↑(node f i) fun y => (fun y => (fun z => rexp |z|) (place (pos s a) + y)) (place (pos t b) + y))
  have hx : pos t b + pos s a ≤ far + 2 * K := by have := (leg_ok t ht).2.2 b hb; have := pos_le hs ha; /-> this✝ : pos t b ≤ if t ≤ n + n then 2 * K else far;  this : pos s a ≤ 2 * K -/ grind [far]
  rw [ef]
  --> ⊢ Near (5 - 1 - 1) (narrow f i (pos t b + pos s a)) …
  refine ⟨h2 _ (by omega), (div_near _ (ε := 2) (by omega) ?_).trans (by norm_num)⟩
  --> ⊢ |↑(wide f i (pos t b + pos s a + K * (depth f - degree f i))) - ↑(scale f i) * …| ≤ ↑(scale f i) * 2
  obtain ⟨e, he⟩ := exists_add_of_le hd.le
  --> e : ℕ;  he : depth f = degree f i + e
  have s0 : 0 < scale f i := by omega
  rify at h1
  --> h1 : ↑(degree f i) + 1 ≤ 2 * ↑(scale f i)
  refine le_trans (le_of_eq ?_) ((wide_near hf he (by omega) (x := pos t b + pos s a + K * e) (by omega)).trans (by linarith))
  --> ⊢ … = |↑(wide f i (pos t b + pos s a + K * e)) - 4398046511104 * ↑(node f i) fun z => rexp |place (pos t b + pos s a + K * e) + place 0 + ↑e * place 0 + z||
  simp only [← mul_assoc, mul_div_cancel₀ _ (by positivity : (scale f i : ℝ) ≠ 0), he, add_tsub_cancel_left]
  --> ⊢ |… - 2 ^ 42 * ↑(node f i) fun y => rexp |place (pos s a) + (place (pos t b) + y)|| = |↑(wide f i (pos t b + pos s a + K * e)) - …|
  congr 3
  --> ⊢ 2 ^ 42 = 4398046511104
  · norm_num
  --> ⊢ (↑(node f i) …) = …
  · congr! 4; push_cast [place]; /-> x✝ : ℝ  ⊢ y / (2 * ↑K) * (↑K - ↑(pos s a)) + (y / (2 * ↑K) * (↑K - ↑(pos t b)) + x✝) = y / (2 * ↑K) * (↑K - (↑(pos t b) + ↑(pos s a) + ↑K * ↑e)) + y / (2 * ↑K) * (↑K - 0) + ↑e * (y / (2 * ↑K) * (↑K - 0)) + x✝ -/ ring

def fam (f : ℕ) : Alg := ∑ j ∈ range (kinds f), share f j • emb (leg (kind f j))

def mono (f i : ℕ) : ℝ := (degree f i).factorial * ∏ j ∈ range (kinds f), share f j ^ count f i j / (count f i j).factorial

lemma fam_pow (hf : f < families) (hd : d < depth f) :
    fam f ^ d = ∑ i ∈ range (number f d), mono f (first f d + i) • emb (node f (first f d + i)) := by
  obtain ⟨h1, -, h2, h3⟩ := listing f hf d hd
  --> h1 : ↑((kinds f + d - 1).choose d) ≤ ↑(number f d)
  --> h2 : ∀ i < number f d, degree f (first f d + i) = d
  --> h3 : ∀ i < number f d - 1, key f (first f d + (i + 1)) < key f (first f d + i)
  set g := fun i (j : Fin (kinds f)) => count f (first f d + i) j
  have g1 : Set.MapsTo g (range (number f d)) (piAntidiag (univ : Finset (Fin (kinds f))) d) := fun i hi => by
    --> i : ℕ;  hi : i ∈ ↑(range (number f d))  ⊢ g i ∈ ↑(univ.piAntidiag d)
    simpa [degree, sum_range] using h2 i (mem_range.1 hi)
  have g2 : Set.InjOn g (range (number f d)) := fun i hi j hj e =>
    (strictAntiOn_Iic_of_succ_lt (ψ := fun i => key f (first f d + i)) h3).injOn (by grind) (by grind)
      (by simp only [key, sum_range]; congr! 2 with a; /-> i : ℕ;  hi : i ∈ ↑(range (number f d));  j : ℕ;  hj : j ∈ ↑(range (number f d));  e : g i = g j;  a : Fin (kinds f);  a✝ : a ∈ univ  ⊢ count f (first f d + i) ↑a = count f (first f d + j) ↑a -/ exact congrFun e a)
  rw [fam, sum_range, sum_pow_eq_sum_piAntidiag, eq_comm]
  --> ⊢ … = ∑ k ∈ univ.piAntidiag d, ↑(Nat.multinomial univ k) * ∏ i, (share f ↑i • emb (leg (kind f ↑i))) ^ k i
  refine sum_nbij g g1 g2 (surjOn_of_injOn_of_card_le g g1 g2 ?_) fun i _ => ?_
  --> ⊢ #(univ.piAntidiag d) ≤ #(range (number f d))
  · have := card_finsuppAntidiag_nat_eq_choose (s := (univ : Finset (Fin (kinds f)))) d
    --> this : #(univ.finsuppAntidiag d) = (#univ + d - 1).choose d
    simp [finsuppAntidiag] at this
    --> this : #(univ.piAntidiag d) = (kinds f + d - 1).choose d
    simpa [this] using h1
  --> i : ℕ;  x✝ : i ∈ range (number f d)
  --> ⊢ … = ↑(Nat.multinomial univ (g i)) * ∏ i_1, (share f ↑i_1 • emb (leg (kind f ↑i_1))) ^ g i i_1
  · simp only [smul_pow, prod_smul, ← nsmul_eq_mul, ← smul_assoc, node, map_prod, map_pow, prod_range]
    --> ⊢ mono f (first f d + i) • ∏ x, emb (leg (kind f ↑x)) ^ count f (first f d + i) ↑x = (Nat.multinomial univ (g i) • ∏ i_1, share f ↑i_1 ^ g i i_1) • ∏ i_1, emb (leg (kind f ↑i_1)) ^ g i i_1
    congr 1
    --> ⊢ mono f (first f d + i) = Nat.multinomial univ (g i) • ∏ i_1, share f ↑i_1 ^ g i i_1
    rw [mono, degree, sum_range, ← Nat.multinomial_spec, prod_range, prod_div_distrib, nsmul_eq_mul]
    --> ⊢ ↑((∏ i_1, (count f (first f d + i) ↑i_1).factorial) * Nat.multinomial univ fun i_1 => count f (first f d + i) ↑i_1) * ((∏ x, share f ↑x ^ count f (first f d + i) ↑x) / ∏ x, ↑(count f (first f d + i) ↑x).factorial) = ↑(Nat.multinomial univ (g i)) * ∏ i_1, share f ↑i_1 ^ g i i_1
    push_cast; field_simp; /-> ⊢ ↑(Nat.multinomial univ …) * ∏ x, … = … -/ rfl

lemma times_near {a b : ℕ} {x w : ℝ} (h : a ≤ 3 * 2 ^ 40 ∧ |a - x| ≤ 128) (hb : |b - w| ≤ 1) :
    |times a b / 288230376151711744 - w * x / 2 ^ 86| ≤ (128 * |w| + 4398046511104) / 2 ^ 86 := by
  have e : times a b = a * b / 2 ^ 28 := by
    rw [times, ← Nat.mul_add_div (by simp), mul_left_comm, ← mul_add, Nat.div_add_mod]; /-> ⊢ a * b / 16777216 / 16 = a * b / 2 ^ 28 -/ omega
  rify at h
  --> h : ↑a ≤ 3 * 2 ^ 40 ∧ |↑a - x| ≤ 128
  have h1 : |a * (b - w) + w * (a - x)| ≤ 3 * 2 ^ 40 * 1 + |w| * 128 := by
    grw [abs_add_le, abs_mul, abs_mul, hb, h.2, Nat.abs_cast, h.1]
  have := e ▸ div_near (a * b) (b := 2 ^ 28) (by simp) (x := w * x / 2 ^ 28) (ε := 3 * 2 ^ 12 + |w| / 2 ^ 21)
    (by push_cast; /-> ⊢ |↑a * ↑b - 268435456 * (w * x / 2 ^ 28)| ≤ 268435456 * (3 * 2 ^ 12 + |w| / 2 ^ 21) -/ convert h1 using 1 <;> ring_nf)
  --> this : |↑(times a b) - w * x / 2 ^ 28| ≤ 3 * 2 ^ 12 + |w| / 2 ^ 21 + 1
  rw [abs_le] at this ⊢
  --> this : -(3 * 2 ^ 12 + |w| / 2 ^ 21 + 1) ≤ ↑(times a b) - w * x / 2 ^ 28 ∧ ↑(times a b) - w * x / 2 ^ 28 ≤ 3 * 2 ^ 12 + |w| / 2 ^ 21 + 1
  --> ⊢ -((128 * |w| + 4398046511104) / 2 ^ 86) ≤ … ∧ ↑(times a b) / 288230376151711744 - w * x / 2 ^ 86 ≤ …
  constructor <;> linarith

lemma starZ_near (ht : t < legs) (hs : s ≤ n + n) (h : t < n ∧ s % n ≤ t ∨ n + n < t) (hd : d < depth (family t)) :
    |starZ t d s / 288230376151711744 - lin (Zm m) (emb (leg s) * (emb (leg t) * fam (family t) ^ d))|
      ≤ error (family t) d := by
  have hf := (leg_ok t ht).2.1
  --> hf : family t < families
  simp only [starZ, hd, h, and_self, not_true, if_false, fam_pow hf hd, mul_sum, map_sum, mul_smul_comm, map_smul,
    ← map_mul, lin_emb, Nat.cast_sum, sum_div, ← sum_sub_distrib]
  --> ⊢ |∑ x ∈ range (number (family t) d), (↑(times (power (whole t s (first (family t) d + x))) (fixed (family t) (first (family t) d + x))) / 288230376151711744 - mono (family t) (first (family t) d + x) • Zm m (leg s * (leg t * node (family t) (first (family t) d + x))))| ≤ error (family t) d
  refine (abs_sum_le_sum_abs ..).trans (sum_le_sum fun j hj => ?_)
  --> j : ℕ;  hj : j ∈ range (number (family t) d)
  --> ⊢ |↑(times (power (whole t s (first (family t) d + j))) (fixed (family t) (first (family t) d + j))) / 288230376151711744 - mono (family t) (first (family t) d + j) • Zm m (leg s * (leg t * node (family t) (first (family t) d + j)))| ≤ (128 * |factor (family t) (first (family t) d + j)| + 4398046511104) / 2 ^ 86
  obtain ⟨-, h1, h2, -⟩ := listing _ hf d hd
  --> h1 : first (family t) d + number (family t) d ≤ nodes
  --> h2 : ∀ i < number (family t) d, degree (family t) (first (family t) d + i) = d
  rw [mem_range] at hj
  --> hj : j < number (family t) d
  replace hd := (h2 j hj).trans_lt hd
  --> hd : degree (family t) (first (family t) d + j) < depth (family t)
  have hi : first (family t) d + j < nodes := by omega
  generalize first (family t) d + j = i at *
  --> i : ℕ;  hd : degree (family t) i < depth (family t);  hi : i < nodes
  --> ⊢ |↑(times (power (whole t s i)) (fixed (family t) i)) / 288230376151711744 - mono (family t) i • Zm m (leg s * (leg t * node (family t) i))| ≤ (128 * |factor (family t) i| + 4398046511104) / 2 ^ 86
  obtain ⟨h3, h4, -⟩ := (node_ok i hi _ hf).neg_resolve_left hd
  --> h3 : degree (family t) i + 1 ≤ 2 * scale (family t) i
  --> h4 : |↑(fixed (family t) i) - factor (family t) i| ≤ 1
  have s0 : 0 < scale (family t) i := by omega
  refine le_of_eq_of_le ?_ (times_near (whole_near ht hs (by omega) hi rfl hd).power h4)
  --> ⊢ … = |↑(times (power (whole t s i)) (fixed (family t) i)) / 288230376151711744 - factor (family t) i * (2 ^ 38 * ((2 ^ 42 / ↑(scale (family t) i) * ↑(leg s * (leg t * node (family t) i)) fun z => rexp |z|) / 2 ^ 38) ^ m) / 2 ^ 86|
  have := (leg s * (leg t * node (family t) i)).pos abs

  --> this : 0 < ↑(leg s * (leg t * node (family t) i)) fun x => rexp |x|
  rw [factor, ← mono, powm_eq (by positivity), Zm, smul_eq_mul,
    show ∀ a b : ℝ, 2 ^ 42 / a * b / 2 ^ 38 = b / (a / 16) by intros; ring, div_rpow this.le (by positivity)]
  --> ⊢ |… - mono (family t) i * (… fun x => rexp |x|) ^ m| = |↑(times (power (whole t s i)) (fixed (family t) i)) / 288230376151711744 - 281474976710656 * (↑(scale (family t) i) / 16) ^ m * mono (family t) i * (2 ^ 38 * ((↑(leg s * (leg t * node (family t) i)) fun x => rexp |x|) ^ m / (↑(scale (family t) i) / 16) ^ m)) / 2 ^ 86|
  congr 2; field_simp; /-> ⊢ mono (family t) i * 2 ^ 48 = mono (family t) i * 281474976710656 -/ ring

lemma side_eq (ht : t < legs) : side t 0 = Am m (leg t) ∧ side t 1 = Am m (star (leg t)) := by
  constructor <;> refine .trans ?_ (powm_eq (Law.pos _ id)) <;> simp [side, leg_apply ht]

def plus : Alg →ₐ[ℝ] ℝ := MonoidAlgebra.lift ℝ ℝ Law (Am m)
def minus : Alg →ₐ[ℝ] ℝ := MonoidAlgebra.lift ℝ ℝ Law ((Am m).comp starMulAut.toMonoidHom)

@[simp] lemma plus_emb (a) : plus (emb a) = Am m a := MonoidAlgebra.lift_of ..
@[simp] lemma minus_emb (a) : minus (emb a) = Am m (star a) := MonoidAlgebra.lift_of ..

lemma lin_Dm (P) : lin (Dm m) P = plus P + minus P - lin (Zm m) P := by
  simp [lin_apply, plus, minus, MonoidAlgebra.lift_apply, Finsupp.sum, Dm, mul_add, mul_sub, sum_add_distrib]

theorem starD_near (ht : t < legs) (hs : s ≤ n + n) (h : t < n ∧ s % n ≤ t ∨ n + n < t) (hd : d < depth (family t)) :
    |lin (Dm m) (emb (leg s) * (emb (leg t) * fam (family t) ^ d)) - starD t d s| ≤ error (family t) d := by
  convert starZ_near ht hs h hd using 2
  --> ⊢ … = ↑(starZ t d s) / 288230376151711744 - (lin (Zm m)) (emb (leg s) * (emb (leg t) * fam (family t) ^ d))
  have this (j : Fin (kinds (family t))) := side_eq (lt_legs ((kind_ok _ (leg_ok t ht).2.1).2 j j.2).le)
  --> this : ∀ (j : Fin (kinds (family t))), side (kind (family t) ↑j) 0 = (Am m) (leg (kind (family t) ↑j)) ∧ side (kind (family t) ↑j) 1 = (Am m) (star (leg (kind (family t) ↑j)))
  simp [lin_Dm, starD, sides, fam, sum_range, this, side_eq ht, side_eq (lt_legs hs)]
  ring

end
end Site

end

section -- S.Taylor


/-! The remainder of the tangent to `g` on the unit disc. -/

namespace Site
open Finset Complex Numerics Checked
noncomputable section

theorem exists_cell (b : ℕ → ℝ) {x : ℝ} (h0 : b 0 ≤ x) {n : ℕ} (hn : 0 < n) (h : x ≤ b n) :
    ∃ t < n, b t ≤ x ∧ x ≤ b (t + 1) := by
  induction n, hn using Nat.le_induction with
  --> h : x ≤ b (Nat.succ 0)  ⊢ ∃ t < Nat.succ 0, b t ≤ x ∧ x ≤ b (t + 1)
  | base => exact ⟨0, by simp, h0, h⟩
  | succ n _ ih =>
    --> hmn✝ : Nat.succ 0 ≤ n;  ih : x ≤ b n → ∃ t < n, b t ≤ x ∧ x ≤ b (t + 1);  h : x ≤ b (n + 1)
    --> ⊢ ∃ t < n + 1, b t ≤ x ∧ x ≤ b (t + 1)
    rcases le_total x (b n) with h' | h'
    --> h' : x ≤ b n
    · obtain ⟨t, ht, hx⟩ := ih h'
      --> t : ℕ;  ht : t < n;  hx : b t ≤ x ∧ x ≤ b (t + 1)
      exact ⟨t, by omega, hx⟩
    --> h' : b n ≤ x
    · exact ⟨n, by omega, h', h⟩

def avg (F : ℂ → ℂ) : ℂ := ∫ s in 0..1, (1 - s) * F s

lemma taylor {f f1 f2 : ℂ → ℂ} (h1 : ∀ z, HasDerivAt f (f1 z) z) (h2 : ∀ z, HasDerivAt f1 (f2 z) z)
    (hc : Continuous f2) (z w) : f (z + w) - f z - f1 z * w = w ^ 2 * avg fun s => f2 (z + s * w) := by
  have l (s) := (hasDerivAt_mul_const (x := s) w).const_add z
  --> l : ∀ (s : ℂ), HasDerivAt (fun x => z + x * w) w s
  rw [avg, ← intervalIntegral.integral_const_mul, intervalIntegral.integral_eq_sub_of_hasDerivAt
    (fun s _ => (((h1 _).comp _ (l s)).add ((((hasDerivAt_id _).const_sub 1).mul_const w).mul
      ((h2 _).comp _ (l s)))).comp_ofReal.congr_deriv (by simp; ring)) (Continuous.intervalIntegrable (by fun_prop) ..)]
  --> ⊢ f (z + w) - f z - f1 z * w = ((f ∘ fun x => z + x * w) + (fun y => (1 - id y) * w) * f1 ∘ fun x => z + x * w) ↑1 - ((f ∘ fun x => z + x * w) + (fun y => (1 - id y) * w) * f1 ∘ fun x => z + x * w) ↑0
  simp; /-> ⊢ f (z + w) - f z - f1 z * w = f (z + w) - (f z + w * f1 z) -/ ring

lemma avg_le {F : ℂ → ℂ} (G : ℂ → ℂ) {b B : ℝ → ℝ} (hB : ∀ s, HasDerivAt B ((1 - s) * b s) s)
    (h : ∀ s : ℝ, 0 ≤ s → s ≤ 1 → ‖F s - G s‖ ≤ b s) (cF : Continuous F := by fun_prop)
    (cG : Continuous G := by fun_prop) (cb : Continuous b := by fun_prop) : ‖avg F‖ ≤ ‖avg G‖ + (B 1 - B 0) := by
  grw [← sub_le_iff_le_add', norm_sub_norm_le, avg, avg, ← intervalIntegral.integral_sub,
    ← intervalIntegral.integral_eq_sub_of_hasDerivAt fun s _ => hB s]
  --> ⊢ ‖∫ (x : ℝ) in 0..1, (1 - ↑x) * F ↑x - (1 - ↑x) * G ↑x‖ ≤ ∫ (y : ℝ) in 0..1, (1 - y) * b y
  refine intervalIntegral.norm_integral_le_of_norm_le (by simp) (.of_forall fun s hs =>
    mul_sub _ (F s) _ ▸ norm_mul_le_of_le (show ‖(1 - s : ℂ)‖ ≤ 1 - s by norm_cast; exact (abs_of_nonneg (sub_nonneg.2 hs.2)).le) (h s hs.1.le hs.2)) ?_
  --> ⊢ IntervalIntegrable (fun y => (1 - y) * b y) MeasureTheory.volume 0 1
  all_goals exact Continuous.intervalIntegrable (by fun_prop) ..

lemma avg_le_const {F : ℂ → ℂ} (G : ℂ → ℂ) (b : ℝ) (h : ∀ s : ℝ, 0 ≤ s → s ≤ 1 → ‖F s - G s‖ ≤ b)
    (cF : Continuous F := by fun_prop) (cG : Continuous G := by fun_prop) : ‖avg F‖ ≤ ‖avg G‖ + b / 2 :=
  (avg_le G (fun s => (((hasDerivAt_id s).sub ((hasDerivAt_pow 2 s).div_const 2)).mul_const b).congr_deriv
    (by simp)) h).trans_eq (by simp; /-> ⊢ (1 - 2⁻¹) * b = b / 2 -/ ring)

def φ (w : ℂ) : ℂ := avg fun s => exp (s * w)

lemma φ_le {v w : ℂ} (v0 : 0 < v.re) (h : ‖w - v‖ ≤ 1 / 256) :
    ‖φ w‖ ≤ ‖exp v - 1 - v‖ / ‖v‖ ^ 2 + ((v.re - 2) * v.re.exp + v.re + 2) / v.re ^ 3 / 128 := by
  have e : exp v - 1 - v = v ^ 2 * φ v := by simpa [φ] using taylor hasDerivAt_exp hasDerivAt_exp continuous_exp 0 v
  have := v0.trans_le (re_le_norm v)
  --> this : 0 < ‖v‖
  rw [e, norm_mul, norm_pow, mul_div_cancel_left₀ _ (by positivity)]
  --> ⊢ ‖φ w‖ ≤ ‖φ v‖ + ((v.re - 2) * Real.exp v.re + v.re + 2) / v.re ^ 3 / 128
  set a := v.re
  --> ⊢ ‖φ w‖ ≤ ‖φ v‖ + ((a - 2) * Real.exp a + a + 2) / a ^ 3 / 128
  refine (avg_le (fun s => exp (s * v)) (b := fun s => (s * a).exp * (2 * (s * (1 / 256))))
    (B := fun s => (s * a).exp * ((a ^ 2 + 2 * a) * s - a ^ 2 * s ^ 2 - (a + 2)) / (128 * a ^ 3))
    (fun s => ?_) fun s s0 s1 => ?_).trans_eq (by simp [φ]; /-> ⊢ Real.exp a * (2 * a - (a + 2)) / (128 * a ^ 3) - (-2 + -a) / (128 * a ^ 3) = … -/ ring)
  --> s : ℝ
  --> ⊢ HasDerivAt (fun s => Real.exp (s * a) * ((a ^ 2 + 2 * a) * s - a ^ 2 * s ^ 2 - (a + 2)) / (128 * a ^ 3)) ((1 - s) * (Real.exp (s * a) * (2 * (s * (1 / 256))))) s
  · exact (((hasDerivAt_mul_const a).exp.mul (((hasDerivAt_const_mul _).sub
      ((hasDerivAt_pow 2 s).const_mul _)).sub_const _)).div_const _).congr_deriv (by simp; field_simp; /-> ⊢ (s * a * (a + 2 - s * a) - (a + 2) + (a + 2 - s * a * 2)) * 256 = s * a ^ 2 * 2 * 128 * (1 - s) -/ ring)
  --> s : ℝ;  s0 : 0 ≤ s;  s1 : s ≤ 1
  --> ⊢ ‖cexp (↑s * w) - cexp (↑s * v)‖ ≤ Real.exp (s * a) * (2 * (s * (1 / 256)))
  · have : ‖s * (w - v)‖ ≤ s * (1 / 256) := norm_mul_le_of_le (by simp [abs_of_nonneg s0]) h
    grw [← this, ← norm_exp_sub_one_le (by linarith), ← re_ofReal_mul, ← norm_exp, ← norm_mul]
    --> ⊢ ‖cexp (↑s * w) - cexp (↑s * v)‖ ≤ ‖cexp (↑s * v) * (cexp (↑s * (w - v)) - 1)‖
    simp [mul_sub, ← exp_add]

variable [Checked]

lemma φ_cell {w : ℂ} {i : ℕ} (hi : i < cells) (h0 : i ≤ 256 * w.re) (h1 : 256 * w.re ≤ i + 1) (h : |256 * w.im| ≤ cells) :
    ‖φ w‖ * (w.re ^ 2 + w.im ^ 2) ≤ gammaR i * w.re ^ 2 + gammaI * w.im ^ 2 := by
  rw [abs_le] at h
  --> h : -↑cells ≤ 256 * w.im ∧ 256 * w.im ≤ ↑cells
  obtain ⟨j, hj, j0, j1⟩ := exists_cell Nat.cast (x := 256 * w.im + cells) (n := 2 * cells)
    (by simp; linarith) (by omega) (by simp; /-> ⊢ 256 * w.im + ↑cells ≤ 2 * ↑cells -/ linarith)
  --> j : ℕ;  hj : j < 2 * cells;  j0 : ↑j ≤ 256 * w.im + ↑cells;  j1 : 256 * w.im + ↑cells ≤ ↑(j + 1)
  push_cast at j1
  --> j1 : 256 * w.im + ↑cells ≤ ↑j + 1
  have : ‖φ w‖ ≤ phi i j := by
    refine (φ_le (v := ⟨midRe i, midIm j⟩) (by dsimp [midRe]; positivity) ?_).trans_eq ?_
    --> ⊢ ‖w - { re := midRe i, im := midIm j }‖ ≤ 1 / 256
    · grw [norm_le_abs_re_add_abs_im]; dsimp [midRe, midIm]; /-> ⊢ |w.re - (↑i + 1 / 2) / 256| + |w.im - (↑j + 1 / 2 - ↑cells) / 256| ≤ 1 / 256 -/ grind
    --> ⊢ ‖cexp { re := midRe i, im := midIm j } - 1 - { re := midRe i, im := midIm j }‖ / ‖{ re := midRe i, im := midIm j }‖ ^ 2 + (({ re := midRe i, im := midIm j }.re - 2) * Real.exp { re := midRe i, im := midIm j }.re + { re := midRe i, im := midIm j }.re + 2) / { re := midRe i, im := midIm j }.re ^ 3 / 128 = phi i j
    · simp [phi, growth, wave, norm_eq_sqrt_sq_add_sq, exp_re, exp_im, add_nonneg, sq_nonneg]
  obtain ⟨g1, g2⟩ := max_le_iff.1 (grid i hi j hj)
  --> g1 : phi i j - gammaR i ≤ 0
  --> g2 : (phi i j - gammaR i) * ↑(i ^ 2) + (phi i j - gammaI) * ↑((j - cells + (cells - j) + 1) ^ 2) ≤ 0
  grw [this]
  --> ⊢ phi i j * (w.re ^ 2 + w.im ^ 2) ≤ gammaR i * w.re ^ 2 + gammaI * w.im ^ 2
  rcases le_total (phi i j - gammaI) 0 with g | g
  --> g : phi i j - gammaI ≤ 0
  · linear_combination w.re ^ 2 * g1 + w.im ^ 2 * g
  --> g : 0 ≤ phi i j - gammaI
  have : j ≤ cells + (j - cells + (cells - j)) ∧ cells ≤ j + (j - cells + (cells - j)) := by omega
  generalize j - cells + (cells - j) = k at *
  --> k : ℕ;  g2 : (phi i j - gammaR i) * ↑(i ^ 2) + (phi i j - gammaI) * ↑((k + 1) ^ 2) ≤ 0
  --> this : j ≤ cells + k ∧ cells ≤ j + k
  rify at this; push_cast at g2
  --> this : ↑j ≤ ↑cells + ↑k ∧ ↑cells ≤ ↑j + ↑k
  --> g2 : (phi i j - gammaR i) * ↑i ^ 2 + (phi i j - gammaI) * (↑k + 1) ^ 2 ≤ 0
  have h2 : (256 * w.im) ^ 2 ≤ (k + 1) ^ 2 := by apply sq_le_sq' <;> linarith
  linarith [mul_le_mul_of_nonneg_left h2 g, mul_le_mul_of_nonpos_left (pow_le_pow_left₀ (by simp) h0 2) g1]

lemma φ_grid {w : ℂ} {i : ℕ} (hi : i < cells) (h1 : 256 * w.re ≤ i + 1) (h : |256 * w.im| ≤ cells) :
    ‖φ w‖ * (w.re ^ 2 + w.im ^ 2) ≤ gammaR i * w.re ^ 2 + gammaI * w.im ^ 2 := by
  induction i <;> refine (le_total ..).elim (φ_cell hi · h1 h) fun h0 => ?_
  --> hi : 0 < cells;  h1 : 256 * w.re ≤ ↑0 + 1;  h0 : 256 * w.re ≤ ↑0
  --> ⊢ ‖φ w‖ * (w.re ^ 2 + w.im ^ 2) ≤ gammaR 0 * w.re ^ 2 + gammaI * w.im ^ 2
  · grw [φ, avg_le_const 0 1 fun s s0 _ => by simp [norm_exp] at h0 ⊢; nlinarith, ← gamma_ok.1, ← gamma_ok.2.1]
    --> ⊢ (‖avg 0‖ + 1 / 2) * (w.re ^ 2 + w.im ^ 2) ≤ 1 / 2 * w.re ^ 2 + 1 / 2 * w.im ^ 2
    simp [avg, mul_add]
  --> a✝ : n✝ < cells → 256 * w.re ≤ ↑n✝ + 1 → ‖φ w‖ * (w.re ^ 2 + w.im ^ 2) ≤ gammaR n✝ * w.re ^ 2 + gammaI * w.im ^ 2
  --> hi : n✝ + 1 < cells;  h1 : 256 * w.re ≤ ↑(n✝ + 1) + 1;  h0 : 256 * w.re ≤ ↑(n✝ + 1)
  --> ⊢ ‖φ w‖ * (w.re ^ 2 + w.im ^ 2) ≤ gammaR (n✝ + 1) * w.re ^ 2 + gammaI * w.im ^ 2
  · rename_i i ih
    --> ih : i < cells → 256 * w.re ≤ ↑i + 1 → ‖φ w‖ * (w.re ^ 2 + w.im ^ 2) ≤ gammaR i * w.re ^ 2 + gammaI * w.im ^ 2
    --> hi : i + 1 < cells;  h1 : 256 * w.re ≤ ↑(i + 1) + 1;  h0 : 256 * w.re ≤ ↑(i + 1)
    --> ⊢ ‖φ w‖ * (w.re ^ 2 + w.im ^ 2) ≤ gammaR (i + 1) * w.re ^ 2 + gammaI * w.im ^ 2
    grw [ih (by omega) (by simpa using h0), gamma_ok.2.2 i (by omega)]

def bend (p : ℕ) (x : ℝ) : ℝ := ∑ d ∈ range (depth 0), curve p d * x ^ d

lemma avg_coef {z w : ℂ} (hz : ‖z‖ ≤ 1) (hw : ‖z + w‖ ≤ 1) :
    ‖avg fun s => ∑ d ∈ range (sizes 4), coef (d + 1 + 1) * ↑(d + 1 + 1) * ↑(d + 1) * (z + s * w) ^ d‖ ≤
      ∑ i ∈ range terms, amp i * (speed i * z.re).exp * ‖φ (speed i * w)‖ + tau := by
  have hs (i hi) := speed_ok i (mem_range.1 hi)
  --> hs : ∀ i ∈ range terms, 0 ≤ amp i ∧ 0 < speed i ∧ 512 * speed i ≤ ↑cells ∧ speed i / ↑(sizes 4 + 1) ≤ 1 / 2
  refine (avg_le_const (fun s => ∑ i ∈ range terms, amp i * exp (speed i * (z + s * w))) (2 * tau) fun s s0 s1 => ?_).trans
    (add_le_add ?_ (by simp))
  --> s : ℝ;  s0 : 0 ≤ s;  s1 : s ≤ 1
  --> ⊢ ‖∑ d ∈ range (sizes 4), … * (z + ↑s * w) ^ d - ∑ i ∈ range terms, ↑(amp i) * cexp (↑(speed i) * (z + ↑s * w))‖ ≤ 2 * tau
  · have h : ‖z + s * w‖ ≤ 1 := by
      simpa using (convex_closedBall 0 1).add_smul_mem (x := z) (y := w) (by simpa) (by simpa) ⟨s0, s1⟩
    generalize z + s * w = v at h
    --> v : ℂ;  h : ‖v‖ ≤ 1
    --> ⊢ ‖∑ d ∈ range (sizes 4), … * v ^ d - ∑ i ∈ range terms, ↑(amp i) * cexp (↑(speed i) * v)‖ ≤ 2 * tau
    have this (d : ℕ) : coef (d + 1 + 1) * ↑(d + 1 + 1) * ↑(d + 1) * v ^ d =
        misfit d * v ^ d + ∑ i ∈ range terms, amp i * ((speed i * v) ^ d / d.factorial) := by
      push_cast [misfit, sub_mul, sum_mul, mul_pow]; rw [sub_add_eq_add_sub, eq_sub_iff_add_eq]; congr! 2; /-> a✝ : x✝ ∈ range terms  ⊢ ↑(amp x✝) * ↑(speed x✝) ^ d / ↑d.factorial * v ^ d = ↑(amp x✝) * (↑(speed x✝) ^ d * v ^ d / ↑d.factorial) -/ ring
    simp only [this]
    --> ⊢ ‖∑ x ∈ range (sizes 4), (↑(misfit x) * v ^ x + ∑ i ∈ range terms, ↑(amp i) * ((↑(speed i) * v) ^ x / ↑x.factorial)) - …‖ ≤ 2 * tau
    rw [sum_add_distrib, sum_comm, add_sub_assoc, ← sum_sub_distrib, tau, mul_div_cancel₀ _ two_ne_zero]
    --> ⊢ ‖∑ x ∈ range (sizes 4), ↑(misfit x) * v ^ x + ∑ x ∈ range terms, (∑ x_1 ∈ range (sizes 4), ↑(amp x) * ((↑(speed x) * v) ^ x_1 / ↑x_1.factorial) - ↑(amp x) * cexp (↑(speed x) * v))‖ ≤ ∑ d ∈ range (sizes 4), |misfit d| + ∑ i ∈ range terms, amp i * (speed i ^ sizes 4 / ↑(sizes 4).factorial * 2)
    refine norm_add_le_of_le (norm_sum_le_of_le _ fun d _ => by grw [norm_mul, norm_pow, h]; simp) (norm_sum_le_of_le _ fun i hi => ?_)
    --> i : ℕ;  hi : i ∈ range terms
    --> ⊢ ‖∑ x ∈ range (sizes 4), ↑(amp i) * ((↑(speed i) * v) ^ x / ↑x.factorial) - ↑(amp i) * cexp (↑(speed i) * v)‖ ≤ …
    obtain ⟨a0, l0, -, l1⟩ := hs i hi
    --> a0 : 0 ≤ amp i;  l0 : 0 < speed i;  l1 : speed i / ↑(sizes 4 + 1) ≤ 1 / 2
    have : ‖speed i * v‖ ≤ speed i := by simpa [abs_of_pos, l0]
    grw [← mul_sum, ← mul_sub, norm_mul, norm_sub_rev, exp_bound' (by grw [this, ← l1]), this, Complex.norm_of_nonneg a0]
  --> ⊢ ‖avg fun s => ∑ i ∈ range terms, ↑(amp i) * cexp (↑(speed i) * (z + s * w))‖ ≤ …
  · simp only [avg, mul_sum]
    --> ⊢ ‖∫ (s : ℝ) in 0..1, ∑ i ∈ range terms, (1 - ↑s) * (↑(amp i) * cexp (↑(speed i) * (z + ↑s * w)))‖ ≤ …
    rw [intervalIntegral.integral_finsetSum fun _ _ => Continuous.intervalIntegrable (by fun_prop) ..]
    --> ⊢ ‖∑ i ∈ range terms, ∫ (x : ℝ) in 0..1, (1 - ↑x) * (↑(amp i) * cexp (↑(speed i) * (z + ↑x * w)))‖ ≤ …
    refine norm_sum_le_of_le _ fun i hi => ?_
    --> i : ℕ;  hi : i ∈ range terms
    --> ⊢ ‖∫ (x : ℝ) in 0..1, (1 - ↑x) * (↑(amp i) * cexp (↑(speed i) * (z + ↑x * w)))‖ ≤ amp i * Real.exp (speed i * z.re) * ‖φ (↑(speed i) * w)‖
    conv_rhs => rw [← Complex.norm_of_nonneg (hs i hi).1, ← re_ofReal_mul, ← norm_exp, ← norm_mul, ← norm_mul, φ, avg,
      ← intervalIntegral.integral_const_mul]
    --> ⊢ … ≤ ‖∫ (x : ℝ) in 0..1, ↑(amp i) * cexp (↑(speed i) * z) * ((1 - ↑x) * cexp (↑x * (↑(speed i) * w)))‖
    simp only [mul_add, exp_add]; apply le_of_eq; /-> ⊢ ‖∫ (x : ℝ) in 0..1, (1 - ↑x) * (↑(amp i) * (cexp (↑(speed i) * z) * cexp (↑(speed i) * (↑x * w))))‖ = … -/ ac_rfl

lemma hasDerivAt_poly (c : ℕ → ℂ) (N z) :
    HasDerivAt (∑ d ∈ range (N + 1), c d * · ^ d) (∑ d ∈ range N, c (d + 1) * ↑(d + 1) * z ^ d) z :=
  (HasDerivAt.fun_sum fun d _ => (hasDerivAt_pow d z).const_mul _).congr_deriv (by simp [sum_range_succ', mul_assoc])

theorem remainder_le {z v : ℂ} (hz : ‖z‖ ≤ 1) (hv : ‖v‖ ≤ 1) :
    ‖∑ d ∈ range degrees, coef d * v ^ d - ∑ d ∈ range degrees, coef d * (1 - d) * z ^ d
      - v * ∑ d ∈ range (sizes 4 + 1), coef (d + 1) * (d + 1) * z ^ d‖
      ≤ bend 0 z.re * (v - z).re ^ 2 + bend 1 z.re * (v - z).im ^ 2 := by
  obtain ⟨w, rfl⟩ := add_left_surjective z v
  --> w : ℂ;  hv : ‖(fun x => z + x) w‖ ≤ 1
  --> ⊢ ‖∑ d ∈ range degrees, ↑(coef d) * (fun x => z + x) w ^ d - … - (fun x => z + x) w * …‖ ≤ bend 0 z.re * ((fun x => z + x) w - z).re ^ 2 + bend 1 z.re * ((fun x => z + x) w - z).im ^ 2
  have e := taylor (hasDerivAt_poly (coef ·) _) (hasDerivAt_poly _ (sizes 4)) (by fun_prop) z w
  --> e : ∑ d ∈ range (sizes 4 + 1 + 1), ↑(coef d) * (z + w) ^ d - ∑ d ∈ range (sizes 4 + 1 + 1), ↑(coef d) * z ^ d - (∑ d ∈ range (sizes 4 + 1), ↑(coef (d + 1)) * ↑(d + 1) * z ^ d) * w = w ^ 2 * avg fun s => ∑ d ∈ range (sizes 4), ↑(coef (d + 1 + 1)) * ↑(d + 1 + 1) * ↑(d + 1) * (z + s * w) ^ d
  refine le_trans (le_of_eq ?_) ((e ▸ norm_mul_le_of_le le_rfl (avg_coef hz hv)).trans ?_)
  --> ⊢ … = ‖∑ d ∈ range (sizes 4 + 1 + 1), ↑(coef d) * (z + w) ^ d - ∑ d ∈ range (sizes 4 + 1 + 1), ↑(coef d) * z ^ d - (∑ d ∈ range (sizes 4 + 1), ↑(coef (d + 1)) * ↑(d + 1) * z ^ d) * w‖
  · simp only [degrees, sum_range_succ' _ (sizes 4 + 1), mul_sum, sum_mul, Nat.cast_zero, sub_zero, pow_zero, mul_one,
      add_sub_add_right_eq_sub, ← sum_sub_distrib]
    --> ⊢ ‖∑ x ∈ range (sizes 4 + 1), (↑(coef (x + 1)) * (z + w) ^ (x + 1) - ↑(coef (x + 1)) * (1 - ↑(x + 1)) * z ^ (x + 1) - (z + w) * (↑(coef (x + 1)) * (↑x + 1) * z ^ x))‖ = ‖∑ x ∈ range (sizes 4 + 1), (↑(coef (x + 1)) * (z + w) ^ (x + 1) - ↑(coef (x + 1)) * z ^ (x + 1) - ↑(coef (x + 1)) * ↑(x + 1) * z ^ x * w)‖
    congr! 2; push_cast; /-> x✝ : ℕ;  a✝ : x✝ ∈ range (sizes 4 + 1)  ⊢ ↑(coef (x✝ + 1)) * (z + w) ^ (x✝ + 1) - ↑(coef (x✝ + 1)) * (1 - (↑x✝ + 1)) * z ^ (x✝ + 1) - (z + w) * (↑(coef (x✝ + 1)) * (↑x✝ + 1) * z ^ x✝) = ↑(coef (x✝ + 1)) * (z + w) ^ (x✝ + 1) - ↑(coef (x✝ + 1)) * z ^ (x✝ + 1) - ↑(coef (x✝ + 1)) * (↑x✝ + 1) * z ^ x✝ * w -/ ring
  --> ⊢ ‖w ^ 2‖ * (∑ i ∈ range terms, amp i * Real.exp (speed i * z.re) * ‖φ (↑(speed i) * w)‖ + tau) ≤ …
  have z1 := (abs_re_le_norm _).trans hz
  --> z1 : |z.re| ≤ 1
  have z2 := abs_le.1 z1
  --> z2 : -1 ≤ z.re ∧ z.re ≤ 1
  have z3 : z.re + w.re ≤ 1 := (re_le_norm _).trans hv
  have z4 : |w.im| ≤ 2 := by linarith [abs_im_le_norm w, norm_le_add_norm_add' z w]
  obtain ⟨l, hl, l0, l1⟩ := exists_cell knot (x := z.re) (n := 262144) (by simp [knot, z2]) (by simp) (by norm_num [knot, z2])
  --> l : ℕ;  hl : l < 262144;  l0 : knot l ≤ z.re;  l1 : z.re ≤ knot (l + 1)
  obtain ⟨k1, k2⟩ := knot_ok l hl
  --> k1 : ∀ i < terms, cell i l < cells ∧ 256 * (speed i * (1 - knot l)) ≤ ↑(cell i l + 1)
  --> k2 : ∀ p < 2, (tau + ∑ i ∈ range terms, amp i * Real.exp (speed i * knot (l + 1)) * if p = 0 then gammaR (cell i l) else gammaI) ≤ ∑ d ∈ range (depth 0), (curve p d * knot l ^ d - |curve p d| * (↑d / 131072))
  have k3 : |knot l| ≤ 1 ∧ |knot l - z.re| ≤ 1 / 131072 := by
    rify at hl; push_cast [knot, abs_le] at l0 l1 ⊢
    --> l0 : ↑l / 131072 - 1 ≤ z.re;  hl : ↑l < 262144;  l1 : z.re ≤ (↑l + 1) / 131072 - 1
    --> ⊢ (-1 ≤ ↑l / 131072 - 1 ∧ ↑l / 131072 - 1 ≤ 1) ∧ -(1 / 131072) ≤ ↑l / 131072 - 1 - z.re ∧ ↑l / 131072 - 1 - z.re ≤ 1 / 131072
    and_intros <;> linarith [l.cast_nonneg (α := ℝ)]
  have k4 (p hp) := (k2 p hp).trans (c := bend p z.re) <| sum_le_sum fun d _ => by
    --> p : ℕ;  hp : p < 2;  d : ℕ;  x✝ : d ∈ range (depth 0)
    --> ⊢ curve p d * knot l ^ d - |curve p d| * (↑d / 131072) ≤ curve p d * z.re ^ d
    grw [sub_le_comm, ← mul_sub, le_abs_self (curve p d * _), abs_mul, abs_pow_sub_pow_le, k3.1, k3.2, z1]
    --> ⊢ |curve p d| * (1 / 131072 * ↑d * max 1 1 ^ (d - 1)) ≤ |curve p d| * (↑d / 131072)
    simp [div_eq_inv_mul]
  --> k4 : ∀ p < 2, (tau + ∑ i ∈ range terms, amp i * Real.exp (speed i * knot (l + 1)) * if p = 0 then gammaR (cell i l) else gammaI) ≤ bend p z.re
  grw [← k4 0 (by simp), ← k4 1 (by simp), norm_pow, Complex.sq_norm, normSq_apply]
  --> ⊢ (w.re * w.re + w.im * w.im) * … ≤ (tau + ∑ i ∈ range terms, amp i * Real.exp (speed i * knot (l + 1)) * if 0 = 0 then gammaR (cell i l) else gammaI) * ((fun x => z + x) w - z).re ^ 2 + (tau + ∑ i ∈ range terms, amp i * Real.exp (speed i * knot (l + 1)) * if 1 = 0 then gammaR (cell i l) else gammaI) * ((fun x => z + x) w - z).im ^ 2
  simp only [add_sub_cancel_left, if_true, one_ne_zero, if_false, ← sq, add_comm _ tau, mul_add _ tau, add_mul tau]
  --> ⊢ (w.re ^ 2 + w.im ^ 2) * tau + (w.re ^ 2 + w.im ^ 2) * … ≤ tau * w.re ^ 2 + (∑ x ∈ range terms, amp x * Real.exp (speed x * knot (l + 1)) * gammaR (cell x l)) * w.re ^ 2 + (tau * w.im ^ 2 + (∑ x ∈ range terms, amp x * Real.exp (speed x * knot (l + 1)) * gammaI) * w.im ^ 2)
  rw [add_add_add_comm, mul_sum, sum_mul, sum_mul, ← sum_add_distrib]
  --> ⊢ (w.re ^ 2 + w.im ^ 2) * tau + ∑ i ∈ range terms, (w.re ^ 2 + w.im ^ 2) * (amp i * Real.exp (speed i * z.re) * ‖φ (↑(speed i) * w)‖) ≤ tau * w.re ^ 2 + tau * w.im ^ 2 + ∑ x ∈ range terms, (… * w.re ^ 2 + … * w.im ^ 2)
  refine add_le_add (by linarith) (sum_le_sum fun i hi => ?_)
  --> i : ℕ;  hi : i ∈ range terms
  --> ⊢ … ≤ amp i * Real.exp (speed i * knot (l + 1)) * gammaR (cell i l) * w.re ^ 2 + amp i * Real.exp (speed i * knot (l + 1)) * gammaI * w.im ^ 2
  obtain ⟨a0, s0, s1, -⟩ := speed_ok i (mem_range.1 hi)
  --> a0 : 0 ≤ amp i;  s0 : 0 < speed i;  s1 : 512 * speed i ≤ ↑cells
  obtain ⟨c0, c1⟩ := k1 i (mem_range.1 hi)
  --> c0 : cell i l < cells;  c1 : 256 * (speed i * (1 - knot l)) ≤ ↑(cell i l + 1)
  have := φ_grid (w := speed i * w) c0 (by simp at c1 ⊢; /-> c1 : 256 * (speed i * (1 - knot l)) ≤ ↑(cell i l) + 1  ⊢ 256 * (speed i * w.re) ≤ ↑(cell i l) + 1 -/ nlinarith only [c1, l0, z3, s0])
    (by simp [abs_of_pos s0]; /-> ⊢ 256 * (speed i * |w.im|) ≤ ↑cells -/ nlinarith only [s0, s1, z4])
  --> this : ‖φ (↑(speed i) * w)‖ * ((↑(speed i) * w).re ^ 2 + (↑(speed i) * w).im ^ 2) ≤ gammaR (cell i l) * (↑(speed i) * w).re ^ 2 + gammaI * (↑(speed i) * w).im ^ 2
  have : ‖φ (speed i * w)‖ * (w.re ^ 2 + w.im ^ 2) ≤ gammaR (cell i l) * w.re ^ 2 + gammaI * w.im ^ 2 :=
    le_of_mul_le_mul_left (by simp at this; linarith) (pow_pos s0 2)
  grw [l1]
  --> ⊢ (w.re ^ 2 + w.im ^ 2) * (… * ‖φ (↑(speed i) * w)‖) ≤ … * gammaR (cell i l) * w.re ^ 2 + amp i * Real.exp (speed i * knot (l + 1)) * gammaI * w.im ^ 2
  linear_combination (amp i * (speed i * knot (l + 1)).exp) * this

end
end Site

end

section -- S.Expand




/-! On each slab the site term is below a quadratic. -/

namespace Site
open Finset Numerics Checked
open scoped ComplexConjugate
noncomputable section

def dot (x v : ℕ → ℝ) : ℝ := ∑ t ∈ range n, x t * v t

def poly (N : ℕ) (c : ℕ → ℝ) (x : Alg) : Alg := ∑ d ∈ range N, c d • x ^ d

lemma sum_spread {M : Type} [AddCommGroup M] [Module ℝ M] {N W : ℕ} {g : ℕ → ℕ} (h : ∀ a < N, g a < W) (w : ℕ → ℝ)
    (F : ℕ → M) : ∑ u ∈ range W, (∑ a ∈ range N, if g a = u then w a else 0) • F u = ∑ a ∈ range N, w a • F (g a) := by
  simp only [sum_smul]
  --> ⊢ ∑ x ∈ range W, ∑ i ∈ range N, (if g i = x then w i else 0) • F x = ∑ a ∈ range N, w a • F (g a)
  exact sum_comm.trans (sum_congr rfl (by simp +contextual [h]))

lemma quad_eq (M x) : quad n M x = dot x fun t => dot x (M t) := by simp only [quad, dot, mul_sum]; /-> ⊢ ∑ t ∈ range n, ∑ s ∈ range n, x t * M t s * x s = ∑ t ∈ range n, ∑ i ∈ range n, x t * (x i * M t i) -/ ac_rfl

lemma quad_mul (u v x : ℕ → ℝ) : quad n (fun t s => u t * v s) x = dot x u * dot x v := by
  rw [quad, dot, dot, sum_mul_sum]; /-> ⊢ ∑ t ∈ range n, ∑ s ∈ range n, x t * (u t * v s) * x s = ∑ i ∈ range n, ∑ j ∈ range n, x i * u i * (x j * v j) -/ ac_rfl

lemma quad_smul (c) (M : ℕ → ℕ → ℝ) (x) : quad n (fun t s => c * M t s) x = c * quad n M x := by
  simp only [quad, mul_sum]; /-> ⊢ ∑ x_1 ∈ range n, ∑ x_2 ∈ range n, x x_1 * (c * M x_1 x_2) * x x_2 = ∑ x_1 ∈ range n, ∑ i ∈ range n, c * (x x_1 * M x_1 i * x i) -/ ac_rfl

lemma quad_add (M N : ℕ → ℕ → ℝ) (x) : quad n (fun t s => M t s + N t s) x = quad n M x + quad n N x := by
  simp only [quad, mul_add, add_mul, sum_add_distrib]

lemma quad_sub (M N : ℕ → ℕ → ℝ) (x) : quad n (fun t s => M t s - N t s) x = quad n M x - quad n N x := by
  simp [eq_sub_iff_add_eq, ← quad_add]

lemma quad_hess (f p x) :
    quad n (hess p) (x - centre f p) = quad n (hess p) x - 2 * dot x (hess1 f p) + hess0 f p := by
  have : dot x (hess1 f p) = ∑ t ∈ range n, ∑ s ∈ range n, x s * (hess p t s * centre f p t) := by
    rw [sum_comm]; simp only [dot, hess1, mul_sum]; congr! 4; /-> a✝¹ : x✝¹ ∈ range n;  a✝ : x✝ ∈ range n  ⊢ hess p x✝¹ x✝ = hess p x✝ x✝¹ -/ rw [hess, hess, max_comm, min_comm]
  nth_rw 1 [two_mul, this]
  --> ⊢ quad n (hess p) (x - centre f p) = quad n (hess p) x - (∑ t ∈ range n, ∑ s ∈ range n, x s * (hess p t s * centre f p t) + dot x (hess1 f p)) + hess0 f p
  simp only [quad, dot, hess0, hess1, mul_sum, ← sum_add_distrib, ← sum_sub_distrib, Pi.sub_apply]
  --> ⊢ ∑ x_1 ∈ range n, ∑ x_2 ∈ range n, (x x_1 - centre f p x_1) * hess p x_1 x_2 * (x x_2 - centre f p x_2) = ∑ x_1 ∈ range n, ∑ x_2 ∈ range n, (x x_1 * hess p x_1 x_2 * x x_2 - (x x_2 * (hess p x_1 x_2 * centre f p x_1) + x x_1 * (hess p x_1 x_2 * centre f p x_2)) + centre f p x_1 * (hess p x_1 x_2 * centre f p x_2))
  congr! 2; /-> a✝¹ : x✝¹ ∈ range n;  a✝ : x✝ ∈ range n  ⊢ (x x✝¹ - centre f p x✝¹) * hess p x✝¹ x✝ * (x x✝ - centre f p x✝) = x x✝¹ * hess p x✝¹ x✝ * x x✝ - (x x✝ * (hess p x✝¹ x✝ * centre f p x✝¹) + x x✝¹ * (hess p x✝¹ x✝ * centre f p x✝)) + centre f p x✝¹ * (hess p x✝¹ x✝ * centre f p x✝) -/ ring

lemma dominate {e o a b c d : ℝ} (h : |o| ≤ e) (h' : |d - b| ≤ c - a) : e * a + o * b ≤ e * c + o * d := by
  linarith [(abs_le.1 (norm_mul_le_of_le (α := ℝ) h h')).1]

variable [Checked] {t s f k N : ℕ} {e o : ℕ → ℝ}

lemma leg_type (ht : t < n) (g) : leg t g = ∑ u ∈ range (2 * K + 1), lam t u * g (field K y u) := by
  have h : t ≤ n + n := by omega
  refine .trans ?_ ((sum_spread (N := atoms t) (g := (2 * K - pos t ·)) (by omega) (mass t ·)
    fun u => g (field K y u) / 1048576).symm.trans (sum_congr rfl fun u hu => ?_))
  --> ⊢ ↑(leg t) g = ∑ a ∈ range (atoms t), ↑(mass t a) • (g (field K y (2 * K - pos t a)) / 1048576)
  · refine (leg_apply (lt_legs h) g).trans (sum_congr rfl fun a ha => ?_)
    --> a : ℕ;  ha : a ∈ range (atoms t)
    --> ⊢ ↑(mass t a) / 1048576 * g (place (pos t a)) = ↑(mass t a) • (g (field K y (2 * K - pos t a)) / 1048576)
    simp [Site.field, place, pos_le h (mem_range.1 ha)]; /-> ⊢ ↑(mass t a) / 1048576 * g (y / (2 * ↑K) * (↑K - ↑(pos t a))) = ↑(mass t a) * (g (y / (2 * ↑K) * (2 * ↑K - ↑(pos t a) - ↑K)) / 1048576) -/ ring_nf
  --> u : ℕ;  hu : u ∈ range (2 * K + 1)
  --> ⊢ (∑ a ∈ range (atoms t), if 2 * K - pos t a = u then ↑(mass t a) else 0) • (g (field K y u) / 1048576) = lam t u * g (field K y u)
  · simp [lam, (weight_ok t ht u (mem_range.1 hu)).1]; /-> ⊢ … * (g (field K y u) / 1048576) = (∑ x ∈ range (atoms t), if 2 * K - pos t x = u then ↑(mass t x) else 0) / 1048576 * g (field K y u) -/ ring

lemma leg_mirror (ht : t < n) : leg (n + t) = star (leg t) := by
  have h : n + t ≤ n + n := by omega
  ext g
  --> g : ℝ → ℝ  ⊢ ↑(leg (n + t)) g = ↑(star (leg t)) g
  rw [Law.star_apply, leg_type ht, leg_apply (lt_legs h)]
  --> ⊢ ∑ a ∈ range (atoms (n + t)), ↑(mass (n + t) a) / 1048576 * g (place (pos (n + t) a)) = ∑ u ∈ range (2 * K + 1), lam t u * g (-field K y u)
  refine (sum_spread (fun a ha => Nat.lt_succ_of_le (pos_le h ha)) _ (g ∘ place)).symm.trans (sum_congr rfl fun u hu => ?_)
  --> u : ℕ;  hu : u ∈ range (2 * K + 1)
  --> ⊢ (∑ a ∈ range (atoms (n + t)), if pos (n + t) a = u then ↑(mass (n + t) a) / 1048576 else 0) • (g ∘ place) u = lam t u * g (-field K y u)
  simp [lam, (weight_ok t ht u (mem_range.1 hu)).2, sum_div, ite_div, place, Site.field, neg_mul_eq_mul_neg]

lemma leg_unit : leg (n + n) = 1 := by
  have := (leg_ok _ (lt_legs le_rfl)).1
  --> this : ∑ a ∈ range (atoms (n + n)), mass (n + n) a = 1048576
  simp [unit_ok] at this
  --> this : mass (n + n) 0 = 1048576
  ext; /-> f✝ : ℝ → ℝ  ⊢ ↑(leg (n + n)) f✝ = ↑1 f✝ -/ simp [leg_apply (lt_legs le_rfl), unit_ok, this, place]

lemma al_eq (ht : t < n) (p) : al t p = (Am m (leg t) + (-1) ^ p * Am m (star (leg t))) / 2 := by
  simp [al, side_eq (lt_legs (t := t) (by omega))]

def part (p t : ℕ) : Alg := (2⁻¹ : ℝ) • (emb (leg t) + (-1 : ℝ) ^ p • emb (leg (n + t)))

def comb (p : ℕ) (x : ℕ → ℝ) : Alg := ∑ t ∈ range n, x t • part p t

lemma fam_eq (hf : f < families) : fam f = comb 0 (centre f 0) + comb 1 (centre f 1) := by
  rw [fam, ← sum_spread (kind_ok f hf).2 _ fun t => emb (leg t), sum_range_add]
  --> ⊢ ∑ x ∈ range n, (∑ a ∈ range (kinds f), if kind f a = x then share f a else 0) • emb (leg x) + ∑ x ∈ range n, (∑ a ∈ range (kinds f), if kind f a = n + x then share f a else 0) • emb (leg (n + x)) = …
  simp only [comb, ← sum_add_distrib, centre, spread, part]
  congr! 1; /-> a✝ : x✝ ∈ range n  ⊢ (long) -/ module

lemma starP_near (ht : t < legs) (hs : s < n) (h : t < n ∧ s ≤ t ∨ n + n < t) (hf : family t = f) (hN : N ≤ depth f) (p c) :
    |lin (Dm m) (part p s * (emb (leg t) * poly N c (fam f))) - ∑ d ∈ range N, c d * starP p t d s|
      ≤ ∑ d ∈ range N, |c d| * error f d := by
  subst hf
  --> hN : N ≤ depth (family t)
  --> ⊢ |(lin (Dm m)) (part p s * (emb (leg t) * poly N c (fam (family t)))) - ∑ d ∈ range N, c d * starP p t d s| ≤ ∑ d ∈ range N, |c d| * error (family t) d
  simp only [poly, mul_sum, mul_smul_comm, map_sum, map_smul]
  --> ⊢ |∑ x ∈ range N, c x • (lin (Dm m)) (part p s * (emb (leg t) * fam (family t) ^ x)) - ∑ d ∈ range N, c d * starP p t d s| ≤ …
  refine sum_near c fun d hd => ?_
  --> d : ℕ;  hd : d < N
  --> ⊢ |(lin (Dm m)) (part p s * (emb (leg t) * fam (family t) ^ d)) - starP p t d s| ≤ error (family t) d
  rw [← Nat.mod_eq_of_lt hs] at h
  --> h : t < n ∧ s % n ≤ t ∨ n + n < t
  have h1 := starD_near ht (by omega) h (hd.trans_le hN)
  --> h1 : |(lin (Dm m)) (emb (leg s) * (emb (leg t) * fam (family t) ^ d)) - starD t d s| ≤ error (family t) d
  have h2 := starD_near (s := n + s) ht (by omega) (by simpa) (hd.trans_le hN)
  --> h2 : |(lin (Dm m)) (emb (leg (n + s)) * (emb (leg t) * fam (family t) ^ d)) - starD t d (n + s)| ≤ error (family t) d
  simp only [part, starP, smul_mul_assoc, add_mul, map_smul, map_add, smul_eq_mul, abs_le] at h1 h2 ⊢
  --> h1 : -error (family t) d ≤ … ∧ (lin (Dm m)) (emb (leg s) * (emb (leg t) * fam (family t) ^ d)) - starD t d s ≤ error (family t) d
  --> h2 : -error (family t) d ≤ … ∧ (lin (Dm m)) (emb (leg (n + s)) * (emb (leg t) * fam (family t) ^ d)) - starD t d (n + s) ≤ error (family t) d
  --> ⊢ (long)
  obtain h | h := neg_one_pow_eq_or ℝ p <;> rw [h] <;> constructor <;> linarith

def Hess (p t s : ℕ) : Alg :=
  (-1 : ℝ) ^ p • (part p (min t s) * (emb (leg (max t s)) * poly (depth 0) (curve p) (fam 0)))

def Quad (p : ℕ) (x : ℕ → ℝ) : Alg := ∑ t ∈ range n, x t • ∑ s ∈ range n, x s • Hess p t s

def Small (x : ℕ → ℝ) : Prop := ∑ t ∈ range n, |x t| ≤ 1

lemma small (ho : ∀ t < n, |o t| ≤ e t) (he : dot e (al · 0) ≤ 1) : Small e ∧ Small o := by
  constructor <;> refine (sum_le_sum fun t ht => ?_).trans he <;> rw [mem_range] at ht <;>
    have := (abs_nonneg _).trans (ho t ht) <;> dsimp <;> grw [← (type_ok t ht).1] <;> simp [abs_of_nonneg, *]

lemma errors_nonneg (c : ℕ → ℝ) : 0 ≤ ∑ d ∈ range N, |c d| * error f d := by unfold error; /-> ⊢ 0 ≤ ∑ d ∈ range N, |c d| * ∑ i ∈ range (number f d), (128 * |factor f (first f d + i)| + 4398046511104) / 2 ^ 86 -/ positivity

lemma Quad_le (p) (he : Small e) (ho : Small o) :
    lin (Dm m) (Quad p (e - o)) - quad n (hess p) (e - o) ≤ 2 * (2 * ∑ d ∈ range (depth 0), |curve p d| * error 0 d) := by
  have : ∑ t ∈ range n, |(e - o) t| ≤ 2 := by
    dsimp [Small] at *; grw [abs_sub, sum_add_distrib, he, ho]; /-> he : ∑ t ∈ range n, |e t| ≤ 1;  ho : ∑ t ∈ range n, |o t| ≤ 1  ⊢ 1 + 1 ≤ 2 -/ norm_num
  simp only [Quad, map_sum, map_smul, quad_eq]
  --> ⊢ (∑ x ∈ range n, (e - o) x • ∑ x_1 ∈ range n, (e - o) x_1 • (lin (Dm m)) (Hess p x x_1) - dot (e - o) fun t => dot (e - o) (hess p t)) ≤ …
  refine le_of_abs_le ((sum_near _ fun t ht => sum_near (ε := fun _ => ∑ d ∈ range (depth 0), |curve p d| * error 0 d) _
    fun s hs => ?_).trans ?_)
  --> t : ℕ;  ht : t < n;  s : ℕ;  hs : s < n
  --> ⊢ |(lin (Dm m)) (Hess p t s) - hess p t s| ≤ ∑ d ∈ range (depth 0), |curve p d| * error 0 d
  · simpa [Hess, hess, ← mul_sub] using starP_near (s := min t s) (lt_legs (by omega)) (by omega) (by omega)
      (type_ok _ (max_lt ht hs)).2.1 le_rfl p (curve p)
  --> ⊢ ∑ i ∈ range n, |(e - o) i| * ∑ i ∈ range n, |(e - o) i| * … ≤ 2 * (2 * ∑ d ∈ range (depth 0), |curve p d| * error 0 d)
  · unfold error; /-> ⊢ ∑ i ∈ range n, |(e - o) i| * ∑ i ∈ range n, |(e - o) i| * ∑ d ∈ range (depth 0), |curve p d| * ∑ i ∈ range (number 0 d), (128 * |factor 0 (first 0 d + i)| + 4398046511104) / 2 ^ 86 ≤ 2 * (2 * ∑ d ∈ range (depth 0), |curve p d| * ∑ i ∈ range (number 0 d), (128 * |factor 0 (first 0 d + i)| + 4398046511104) / 2 ^ 86) -/ grw [← sum_mul, ← sum_mul, this, this]

def slope (k : ℕ) : Alg := emb (leg (slab k)) * poly (sizes 4 + 1) (fun d => coef (d + 1) * ↑(d + 1)) (fam (family (slab k)))

def level (k : ℕ) : Alg := emb (leg (slab k)) * poly degrees (fun d => coef d * (1 - d)) (fam (family (slab k)))

lemma slab_lt (hk : k < S) : slab k < legs := Nat.add_lt_add_left hk _

lemma lt_slab : n + n < slab k := Nat.le_add_right ..

lemma norm_eq (hk : k < S) : Numerics.norm k = size m (leg (slab k)) := by
  simp [Numerics.norm, size_apply, side_eq (slab_lt hk)]

lemma slope_le (hk : k < S) (p) (he : Small e) : Numerics.norm k * dot e (linear k p) - lin (Dm m) (comb p e * slope k)
    ≤ ∑ d ∈ range (sizes 4 + 1), |coef (d + 1) * ↑(d + 1)| * error (family (slab k)) d := by
  refine le_trans ?_ (mul_le_of_le_one_left (errors_nonneg _) he)
  --> ⊢ … ≤ (∑ t ∈ range n, |e t|) * …
  rw [sum_mul]
  --> ⊢ … ≤ ∑ i ∈ range n, |e i| * …
  refine le_of_eq_of_le ?_ (abs_sub_le_iff.1 (sum_near e fun t ht =>
    starP_near (slab_lt hk) ht (.inr lt_slab) rfl (by simp [slab_ok k hk, degrees]) p _)).2
  --> ⊢ … = ∑ i ∈ range n, e i * ∑ d ∈ range (sizes 4 + 1), coef (d + 1) * ↑(d + 1) * starP p (slab k) d i - ∑ i ∈ range n, e i * (lin (Dm m)) (part p i * (emb (leg (slab k)) * poly (sizes 4 + 1) (fun d => coef (d + 1) * ↑(d + 1)) (fam (family (slab k)))))
  have := norm_eq hk ▸ size_pos ..
  --> this : 0 < Numerics.norm k
  rw [dot, mul_sum]
  --> ⊢ ∑ i ∈ range n, Numerics.norm k * (e i * linear k p i) - (lin (Dm m)) (comb p e * slope k) = …
  simp only [comb, sum_mul, smul_mul_assoc, map_sum, map_smul, linear]
  --> ⊢ ∑ i ∈ range n, Numerics.norm k * (e i * ((∑ d ∈ range (sizes 4 + 1), …) / Numerics.norm k)) - ∑ x ∈ range n, e x • (lin (Dm m)) (part p x * slope k) = ∑ i ∈ range n, e i * ∑ d ∈ range (sizes 4 + 1), coef (d + 1) * ↑(d + 1) * starP p (slab k) d i - …
  congr! 2; /-> a✝ : x✝ ∈ range n  ⊢ Numerics.norm k * (e x✝ * ((∑ d ∈ range (sizes 4 + 1), coef (d + 1) * ↑(d + 1) * starP p (slab k) d x✝) / Numerics.norm k)) = e x✝ * ∑ d ∈ range (sizes 4 + 1), coef (d + 1) * ↑(d + 1) * starP p (slab k) d x✝ -/ field_simp

lemma level_le (hk : k < S) : ∑ d ∈ range degrees, coef d * (1 - d) * starD (slab k) d (n + n) - lin (Dm m) (level k)
    ≤ ∑ d ∈ range degrees, |coef d * (1 - d)| * error (family (slab k)) d := by
  simp only [level, poly, mul_sum, mul_smul_comm, map_sum, map_smul]
  --> ⊢ … - ∑ x ∈ range degrees, (coef x * (1 - ↑x)) • (lin (Dm m)) (emb (leg (slab k)) * fam (family (slab k)) ^ x) ≤ …
  refine (abs_sub_le_iff.1 (sum_near _ fun d hd => ?_)).2
  --> d : ℕ;  hd : d < degrees
  --> ⊢ |(lin (Dm m)) (emb (leg (slab k)) * fam (family (slab k)) ^ d) - starD (slab k) d (n + n)| ≤ error (family (slab k)) d
  simpa [leg_unit] using starD_near (slab_lt hk) le_rfl (.inr lt_slab) ((slab_ok k hk).1 ▸ hd)

lemma char_le (hk : k < S) (hf : family (slab k) = f) (ho : ∀ t < n, |o t| ≤ e t) (he : dot e (al · 0) ≤ 1) :
    0 ≤ lin (Dm m) (emb (leg (slab k)) * poly degrees coef (comb 0 e + comb 1 o) - level k - (comb 0 e + comb 1 o) * slope k
      + Numerics.norm k • (Quad 0 (e - centre 0 0) + Quad 1 (o - centre f 1))) := by
  refine Dm_nonneg m0 m1 _ fun χ h1 h2 => ?_
  --> χ : Alg →ₐ[ℝ] ℂ;  h1 : ∀ (a : Law), χ (emb (star a)) = (starRingEnd ℂ) (χ (emb a))
  --> h2 : ∀ (a : Law), ‖χ (emb a)‖ ≤ (size m) a  ⊢ 0 ≤ (χ …).re
  set a := fun t => (χ (emb (leg t))).re
  set b := fun t => (χ (emb (leg t))).im
  have hp (t) (ht : t < n) : χ (part 0 t) = a t ∧ χ (part 1 t) = b t * .I := by
    simp [part, leg_mirror ht, h1, a, b, Complex.ext_iff, ← two_mul]
  have hc (e o) : χ (comb 0 e + comb 1 o) = ⟨dot e a, dot o b⟩ := by simp [comb, sum_range, hp, dot, Complex.ext_iff]
  have hn {e o : ℕ → ℝ} (ho : ∀ t < n, |o t| ≤ e t) (he : dot e (al · 0) ≤ 1) : ‖Complex.mk (dot e a) (dot o b)‖ ≤ 1 := by
    rw [show Complex.mk _ _ = ∑ t ∈ range n, ⟨e t * a t, o t * b t⟩ by simp [Complex.ext_iff, dot]]
    --> ⊢ ‖∑ t ∈ range n, { re := e t * a t, im := o t * b t }‖ ≤ 1
    refine (norm_sum_le_of_le _ fun t ht => ?_).trans he
    --> t : ℕ;  ht : t ∈ range n  ⊢ ‖{ re := e t * a t, im := o t * b t }‖ ≤ e t * (fun x => al x 0) t
    rw [mem_range] at ht
    --> ht : t < n
    have := (abs_nonneg _).trans (ho t ht)
    --> this : 0 ≤ e t
    simp only [al_eq ht, pow_zero, one_mul]
    --> ⊢ ‖{ re := e t * a t, im := o t * b t }‖ ≤ e t * (((Am m) (leg t) + (Am m) (star (leg t))) / 2)
    grw [← size_le, ← h2, ← norm_smul_of_nonneg this]
    --> ⊢ ‖{ re := e t * a t, im := o t * b t }‖ ≤ ‖e t • χ (emb (leg t))‖
    simp only [Complex.norm_eq_sqrt_sq_add_sq]
    --> ⊢ √((e t * a t) ^ 2 + (o t * b t) ^ 2) ≤ √((e t • χ (emb (leg t))).re ^ 2 + (e t • χ (emb (leg t))).im ^ 2)
    grw [mul_pow (o t), ← sq_abs (o t), ho t ht]
    --> ⊢ √((e t * a t) ^ 2 + e t ^ 2 * b t ^ 2) ≤ √((e t • χ (emb (leg t))).re ^ 2 + (e t • χ (emb (leg t))).im ^ 2)
    simp [a, b, mul_pow]
  have fam {f} (hf : f < families) : χ (fam f) = ⟨dot (centre 0 0) a, dot (centre f 1) b⟩ := by
    rw [fam_eq hf, hc]; /-> ⊢ { re := dot (centre f 0) a, im := dot (centre f 1) b } = … -/ simp [dot, sum_range, centre_ok f hf]
  have f0 (p) : χ (poly (depth 0) (curve p) (Site.fam 0)) = bend p (dot (centre 0 0) a) := by
    simp [poly, bend, fam basic.2.2.2.2, dot, sum_range, type_ok, Complex.mk_eq_add_mul_I]
  have hq (p) (p2 : p < 2) (x) : (χ (Quad p x)).re = bend p (dot (centre 0 0) a) * dot x (if p = 0 then a else b) ^ 2 := by
    rw [sq, ← quad_mul, ← quad_smul, quad_eq]
    --> ⊢ (χ (Quad p x)).re = dot x fun t => dot x fun s => bend p (dot (centre 0 0) a) * ((if p = 0 then a else b) t * (if p = 0 then a else b) s)
    simp only [Quad, map_sum, map_smul, Complex.re_sum, Complex.smul_re, dot.eq_1 x, sum_range, smul_eq_mul]
    --> ⊢ ∑ x_1, x ↑x_1 * ∑ x_2, x ↑x_2 * (χ (Hess p ↑x_1 ↑x_2)).re = ∑ i, x ↑i * ∑ i_1, x ↑i_1 * (bend p (dot (centre 0 0) a) * ((if p = 0 then a else b) ↑i * (if p = 0 then a else b) ↑i_1))
    congr! 4 with t _ s
    --> t : Fin n;  a✝¹ : t ∈ univ;  s : Fin n;  a✝ : s ∈ univ
    --> ⊢ (χ (Hess p ↑t ↑s)).re = bend p (dot (centre 0 0) a) * ((if p = 0 then a else b) ↑t * (if p = 0 then a else b) ↑s)
    obtain h | h := le_total t.1 s <;> interval_cases p <;> simp [Hess, h, hp, f0, a, b] <;> ring
  have f1 := hf ▸ (leg_ok _ (slab_lt hk)).2.1
  --> f1 : f < families
  have := (abs_le.1 <| (Complex.abs_re_le_norm _).trans <| norm_mul_le_of_le (h2 (leg (slab k))) <| remainder_le
    (hn (fun t ht => (centre_ok f f1 t ht).2.trans_eq (centre_ok f f1 t ht).1) centre_le) (hn ho he)).1
  rw [map_add, Complex.add_re, ← neg_le_iff_add_nonneg]
  --> ⊢ -(χ (Numerics.norm k • …)).re ≤ (χ (emb (leg (slab k)) * poly degrees coef (comb 0 e + comb 1 o) - level k - (comb 0 e + comb 1 o) * slope k)).re
  refine le_of_eq_of_le ?_ (this.trans_eq (congrArg _ ?_))
  --> ⊢ … = -((size m) (leg (slab k)) * (bend 0 { re := dot (centre 0 0) a, im := dot (centre f 1) b }.re * ({ re := dot e a, im := dot o b } - { re := dot (centre 0 0) a, im := dot (centre f 1) b }).re ^ 2 + bend 1 { re := dot (centre 0 0) a, im := dot (centre f 1) b }.re * ({ re := dot e a, im := dot o b } - { re := dot (centre 0 0) a, im := dot (centre f 1) b }).im ^ 2))
  · simp [hq, norm_eq hk, dot, sub_mul, mul_add]
  --> ⊢ χ (emb (leg (slab k))) * (∑ d ∈ range degrees, ↑(coef d) * { re := dot e a, im := dot o b } ^ d - ∑ d ∈ range degrees, ↑(coef d) * (1 - ↑d) * { re := dot (centre 0 0) a, im := dot (centre f 1) b } ^ d - { re := dot e a, im := dot o b } * ∑ d ∈ range (sizes 4 + 1), ↑(coef (d + 1)) * (↑d + 1) * { re := dot (centre 0 0) a, im := dot (centre f 1) b } ^ d) = χ …
  · rw [mul_sub, mul_sub, mul_left_comm]; /-> ⊢ χ (emb (leg (slab k))) * … - χ (emb (leg (slab k))) * … - { re := dot e a, im := dot o b } * (χ (emb (leg (slab k))) * …) = … -/ simp [-map_add, poly, level, slope, hf, fam f1, hc]

lemma convex_le (hk : k < S) {x} (h : cut k ≤ x ∧ x ≤ cut (k + 1)) :
    convex k x ≤ max (convex k (cut k)) (convex k (cut (k + 1))) := by
  have c := convex_Icc (𝕜 := ℝ) (-1 : ℝ) 1
  --> c : Convex ℝ (Set.Icc (-1) 1)
  have sum {N} {f : ℕ → ℝ → ℝ} (h : ∀ i < N, ConvexOn ℝ (.Icc (-1) 1) (f i)) :
      ConvexOn ℝ (.Icc (-1) 1) (∑ i ∈ range N, f i ·) :=
    sum_fn _ f ▸ sum_induction _ _ (fun _ _ => .add) (convexOn_const 0 c) (by simpa)
  have := signs.2.1
  --> this : 0 ≤ mu
  refine ConvexOn.le_max_of_mem_Icc (.sub (.add (sum fun b _ => .smul ?_ (sum fun d hd => .smul (unit_ok.1 d hd).le ?_))
    (.smul (by positivity) (even_two.convexOn_pow.subset (by simp) c))) ((LinearMap.mul ℝ ℝ _).concaveOn c))
    (abs_le.1 (cut_ok.2 _ (by omega))) (abs_le.1 (cut_ok.2 _ (by omega))) h
  --> b : ℕ;  x✝ : b < 2  ⊢ 0 ≤ side (slab k) b / Numerics.norm k
  · unfold Numerics.norm side powm; /-> ⊢ 0 ≤ Real.exp (Real.log (∑ a ∈ range (atoms (slab k)), ↑(mass (slab k) a) / 1048576 * Real.exp ((-1) ^ b * place (pos (slab k) a))) * m) / √(Real.exp (Real.log (∑ a ∈ range (atoms (slab k)), ↑(mass (slab k) a) / 1048576 * Real.exp ((-1) ^ 0 * place (pos (slab k) a))) * m) * Real.exp (Real.log (∑ a ∈ range (atoms (slab k)), ↑(mass (slab k) a) / 1048576 * Real.exp ((-1) ^ 1 * place (pos (slab k) a))) * m)) -/ positivity
  --> b : ℕ;  x✝ : b < 2;  d : ℕ;  hd : d < degrees
  --> ⊢ ConvexOn ℝ (Set.Icc (-1) 1) fun x => (1 + (-1) ^ b * x) ^ d
  refine ((convexOn_const 1 c).add ((LinearMap.mul ℝ ℝ _).convexOn c)).pow (fun x ⟨_, _⟩ => ?_) d
  --> h : cut k ≤ x✝² ∧ x✝² ≤ cut (k + 1);  x✝ : x ∈ Set.Icc (-1) 1;  left✝ : -1 ≤ x;  right✝ : x ≤ 1
  --> ⊢ 0 ≤ ((fun x => 1) + ⇑((LinearMap.mul ℝ ℝ) ((-1) ^ b))) x
  obtain h | h := neg_one_pow_eq_or ℝ b <;> simp [h] <;> linarith

theorem expand (hk : k < S) (ho : ∀ t < n, |o t| ≤ e t) (he : dot e (al · 0) = 1)
    (h : cut k ≤ dot o (al · 1) ∧ dot o (al · 1) ≤ cut (k + 1)) :
    lin (Zm m) (emb (leg (slab k)) * poly degrees coef (comb 0 e + comb 1 o)) / Numerics.norm k
      ≤ 5 * (dot e (ce k) + dot o (co k)) - 4 + 5 / 2 * (quad n Qe e + quad n Qo o) := by
  have d1 : dot e (needC 0 k) + dot o (needC 1 k) ≤ dot e (ce k) + dot o (co k) := by
    simp only [dot, ← sum_add_distrib, sum_range]
    --> ⊢ ∑ x, (e ↑x * needC 0 k ↑x + o ↑x * needC 1 k ↑x) ≤ ∑ x, (e ↑x * ce k ↑x + o ↑x * co k ↑x)
    exact sum_le_sum fun t _ => dominate (ho t t.2) (c_ok k hk t t.2)
  have d2 : quad n (needQ 0) e + quad n (needQ 1) o ≤ quad n Qe e + quad n Qo o := by
    simp only [quad, ← sum_add_distrib, sum_range]
    --> ⊢ ∑ x, ∑ x_1, (e ↑x * needQ 0 ↑x ↑x_1 * e ↑x_1 + o ↑x * needQ 1 ↑x ↑x_1 * o ↑x_1) ≤ ∑ x, ∑ x_1, (e ↑x * Qe ↑x ↑x_1 * e ↑x_1 + o ↑x * Qo ↑x ↑x_1 * o ↑x_1)
    refine sum_le_sum fun t _ => sum_le_sum fun s _ => ?_
    --> t : Fin n;  x✝¹ : t ∈ univ;  s : Fin n;  x✝ : s ∈ univ
    --> ⊢ e ↑t * needQ 0 ↑t ↑s * e ↑s + o ↑t * needQ 1 ↑t ↑s * o ↑s ≤ e ↑t * Qe ↑t ↑s * e ↑s + o ↑t * Qo ↑t ↑s * o ↑s
    linarith [dominate (norm_mul_le_of_le (α := ℝ) (ho t t.2) (ho s s.2)) (Q_ok t t.2 s s.2)]
  have c0 : dot e (needC 0 k) = ((constant k + 4) * dot e (al · 0) - dot e (linear k 0)) / 5 ∧ dot o (needC 1 k) =
      (nu k * dot o (al · 1) - 2 * dot o (hess1 (family (slab k)) 1) - dot o (linear k 1)) / 5 := by
    simp only [dot, needC, mul_sum, ← sum_sub_distrib, sum_div, if_true, one_ne_zero, if_false]
    --> ⊢ ∑ x ∈ range n, e x * (((constant k + 4) * al x 0 - linear k 0 x) / 5) = ∑ i ∈ range n, ((constant k + 4) * (e i * al i 0) - e i * linear k 0 i) / 5 ∧ ∑ x ∈ range n, o x * ((nu k * al x 1 - 2 * hess1 (family (slab k)) 1 x - linear k 1 x) / 5) = ∑ i ∈ range n, (nu k * (o i * al i 1) - 2 * (o i * hess1 (family (slab k)) 1 i) - o i * linear k 1 i) / 5
    constructor <;> congr! 1 <;> ring
  have c1 : plus (comb 0 e + comb 1 o) = 1 + dot o (al · 1) ∧ minus (comb 0 e + comb 1 o) = 1 + -dot o (al · 1) := by
    rw [← he]
    --> ⊢ (plus (comb 0 e + comb 1 o) = (dot e fun x => al x 0) + dot o fun x => al x 1) ∧ minus (comb 0 e + comb 1 o) = (dot e fun x => al x 0) + -dot o fun x => al x 1
    simp [comb, dot, sum_range, part, leg_mirror, al_eq, ← sum_add_distrib, ← sum_neg_distrib]
    constructor <;> congr! 1 <;> ring
  have s0 := small ho he.le
  --> s0 : Small e ∧ Small o
  have s1 := small (fun t ht => have h := centre_ok _ (leg_ok _ (slab_lt hk)).2.1 t ht; h.2.trans_eq h.1) centre_le
  --> s1 : Small (centre 0 0) ∧ Small (centre (family (slab k)) 1)
  have h0 := char_le hk rfl ho he.le
  --> h0 : 0 ≤ (lin (Dm m)) (emb (leg (slab k)) * poly degrees coef (comb 0 e + comb 1 o) - level k - (comb 0 e + comb 1 o) * slope k + Numerics.norm k • (Quad 0 (e - centre 0 0) + Quad 1 (o - centre (family (slab k)) 1)))
  have h1 := convex_le hk h
  --> h1 : convex k (dot o fun x => al x 1) ≤ max (convex k (cut k)) (convex k (cut (k + 1)))
  have h2 := add_le_add (Quad_le 0 s0.1 s1.1) (Quad_le 1 s0.2 s1.2)
  --> h2 : (lin (Dm m)) (Quad 0 (e - centre 0 0)) - quad n (hess 0) (e - centre 0 0) + ((lin (Dm m)) (Quad 1 (o - centre (family (slab k)) 1)) - quad n (hess 1) (o - centre (family (slab k)) 1)) ≤ 2 * (2 * ∑ d ∈ range (depth 0), |curve 0 d| * error 0 d) + 2 * (2 * ∑ d ∈ range (depth 0), |curve 1 d| * error 0 d)
  have N0 := norm_eq hk ▸ size_pos ..
  --> N0 : 0 < Numerics.norm k
  simp only [map_add, map_sub, add_mul, map_smul] at h0
  --> h0 : 0 ≤ (lin (Dm m)) (emb (leg (slab k)) * …) - (lin (Dm m)) (level k) - ((lin (Dm m)) (comb 0 e * slope k) + (lin (Dm m)) (comb 1 o * slope k)) + Numerics.norm k • ((lin (Dm m)) (Quad 0 (e - centre 0 0)) + (lin (Dm m)) (Quad 1 (o - centre (family (slab k)) 1)))
  rw [lin_Dm] at h0
  --> h0 : 0 ≤ plus … + minus (emb (leg (slab k)) * poly degrees coef (comb 0 e + comb 1 o)) - (lin (Zm m)) (emb (leg (slab k)) * poly degrees coef (comb 0 e + comb 1 o)) - (lin (Dm m)) (level k) - … + …
  generalize lin (Zm m) (_ * _) = Z at *
  --> Z : ℝ;  h0 : 0 ≤ … - Z - (lin (Dm m)) (level k) - … + …
  --> ⊢ Z / Numerics.norm k ≤ 5 * (dot e (ce k) + dot o (co k)) - 4 + 5 / 2 * (quad n Qe e + quad n Qo o)
  simp only [poly, map_mul, map_sum, map_smul, map_pow, c1, plus_emb, minus_emb, smul_eq_mul] at h0
  --> h0 : 0 ≤ (Am m) (leg (slab k)) * ∑ x ∈ range degrees, coef x * (1 + dot o fun x => al x 1) ^ x + (Am m) (star (leg (slab k))) * ∑ x ∈ range degrees, coef x * (1 + -dot o fun x => al x 1) ^ x - Z - (lin (Dm m)) (level k) - … + Numerics.norm k * …
  rw [convex, sum_range_succ, sum_range_one] at h1
  --> h1 : (side (slab k) 0 / Numerics.norm k * ∑ d ∈ range degrees, coef d * (1 + (-1) ^ 0 * dot o fun x => al x 1) ^ d + side (slab k) 1 / Numerics.norm k * ∑ d ∈ range degrees, coef d * (1 + (-1) ^ 1 * dot o fun x => al x 1) ^ d + 5 / 2 * mu * (dot o fun x => al x 1) ^ 2 - nu k * dot o fun x => al x 1) ≤ …
  simp only [side_eq (slab_lt hk), pow_zero, pow_one, neg_mul, one_mul] at h1
  --> h1 : ((Am m) (leg (slab k)) / Numerics.norm k * ∑ x ∈ range degrees, coef x * (1 + dot o fun x => al x 1) ^ x + (Am m) (star (leg (slab k))) / Numerics.norm k * ∑ x ∈ range degrees, coef x * (1 + -dot o fun x => al x 1) ^ x + … - nu k * dot o fun x => al x 1) ≤ …
  simp only [quad_hess] at h2
  --> h2 : … - (quad n (hess 0) e - 2 * dot e (hess1 0 0) + hess0 0 0) + (… - (quad n (hess 1) o - 2 * dot o (hess1 (family (slab k)) 1) + hess0 (family (slab k)) 1)) ≤ …
  grw [← d1, ← d2]
  --> ⊢ Z / Numerics.norm k ≤ 5 * (dot e (needC 0 k) + dot o (needC 1 k)) - 4 + 5 / 2 * (quad n (needQ 0) e + quad n (needQ 1) o)
  unfold needQ
  --> ⊢ Z / Numerics.norm k ≤ … + 5 / 2 * (quad n (fun t s => if 0 = 0 then 2 / 5 * (hess 0 t s - hess1 0 0 t * al s 0 - al t 0 * hess1 0 0 s + hess0 0 0 * (al t 0 * al s 0)) else 2 / 5 * hess 1 t s - mu * (al t 1 * al s 1)) e + quad n (fun t s => if 1 = 0 then 2 / 5 * (hess 0 t s - hess1 0 0 t * al s 0 - al t 0 * hess1 0 0 s + hess0 0 0 * (al t 0 * al s 0)) else 2 / 5 * hess 1 t s - mu * (al t 1 * al s 1)) o)
  simp only [c0, if_true, one_ne_zero, if_false, quad_smul, quad_add, quad_sub, quad_mul, he, constant,
    sum_range_succ _ 1, sum_range_one]
  replace h0 := div_nonneg h0 N0.le
  --> h0 : 0 ≤ (… + …) / Numerics.norm k  ⊢ (long)
  rw [add_div, mul_div_cancel_left₀ _ N0.ne'] at h0
  --> h0 : 0 ≤ (… - …) / Numerics.norm k + …  ⊢ (long)
  linear_combination h0 + h1 + h2 + (level_le hk + slope_le hk 0 s0.1 + slope_le hk 1 s0.2) / Numerics.norm k
    + (dot e (linear k 0) + dot o (linear k 1)) * (div_self N0.ne').symm

end
end Site

end

section -- T.Defs


/-! Interface between the two-level interpolation theorem and its certificate. See docs/two.md. -/

namespace Two

noncomputable section

/- Atom `u` gives the weights `exp (± h u)` to the two spins, and a cut edge has weight `exp (-y)`.
A survey is a nonnegative vector on atoms, type `t` has the survey `lam t`, and a trial is a nonnegative vector on types. -/
variable {U T : Type} [Fintype U] [Fintype T] (y m : ℝ) (h : U → ℝ) (lam : T → U → ℝ)

def probe (a : U → ℝ) (H : ℝ) : ℝ := ∑ u, a u * Real.exp |h u + H|

def J (a b : U → ℝ) : ℝ := ∑ v, b v * probe h a (h v)

def site (π : T → ℝ) (H : ℝ) (d : ℕ) : ℝ :=
  ∑ t : Fin d → T, (∏ p, π (t p)) * (∑ u : Fin d → U, (∏ p, lam (t p) (u p)) * Real.exp |H + ∑ p, h (u p)|) ^ m

structure Cert (C : Set (T → ℝ)) (D : ℕ) (L : ℝ) : Prop where
  y_pos : 0 < y
  m_pos : 0 < m
  m_lt : m < 1
  h_le : ∀ u, |h u| ≤ y / 2
  h_top : ∃ u, h u = y / 2
  h_zero : ∃ u, h u = 0
  h_neg : ∀ u, ∃ v, h v = -h u
  lam_pos : ∀ t, 0 < lam t
  convex : Convex ℝ C
  nonneg : ∀ π ∈ C, 0 ≤ π
  bounded : ∀ π ∈ C, ∑ t, π t * probe h (lam t) 0 ^ m ≤ 2
  /-- Every roughly balanced family of surveys has a response. -/
  resp : ∀ (ι : Type) [Fintype ι] (ξ : ι → U → ℝ), 0 ≤ ξ →
    (∀ u, ∑ i, probe h (ξ i) 0 ^ m
      ≤ Real.exp (m * |h u| * ((Real.exp (m * y) - 1) / 2)) * ∑ i, probe h (ξ i) (h u) ^ m) →
    ∃ π ∈ C, ∑ i, ∑ j, J h (ξ i) (ξ j) ^ m ≤ (∑ t, π t * ∑ i, J h (ξ i) (lam t) ^ m) ^ 2
  /-- The site term, with the trivial bound `exp (d + 1)` for degrees `d ≥ D`. -/
  site_le : ∀ π ∈ C, ∃ H, m * |H| ≤ 1 ∧ ∃ s : ℕ → ℝ, (∀ d < D, site m h lam π H d ≤ Real.exp (s d)) ∧
    6 + ∑ d ∈ Finset.range D, Real.exp (-5) * 5 ^ d / d.factorial * (s d - (d + 1)) ≤ -(m * y * L)

def Interpolation : Prop :=
  ∀ (U T : Type) [Fintype U] [Fintype T] (y m : ℝ) (h : U → ℝ) (lam : T → U → ℝ) (C : Set (T → ℝ)) (D : ℕ) (L : ℝ),
    Cert y m h lam C D L → Lower L

end

end Two

end

section -- S.Cert



/-! The convex set of trials, and `Two.Cert` from `Response`. -/

namespace Site
open Finset Real Numerics Checked
noncomputable section

lemma separate {T V : Type} [Fintype T] [AddCommGroup V] [Module ℝ V] (G : V →ₗ[ℝ] T → ℝ) {s : Set V}
    (hs : Convex ℝ s) (s0 : 0 ∈ s) {f : T → ℝ} (h : ∀ v ∈ s, ¬f ≤ G v) : ∃ P > 0, ∀ v ∈ s, P ⬝ᵥ G v ≤ P ⬝ᵥ f := by
  classical
  open Pointwise in
  obtain ⟨l, hl⟩ := geometric_hahn_banach_open_point (s := G '' s - Set.univ.pi fun _ => .Ioi 0) (x := f)
    ((hs.linear_image G).sub (convex_pi fun _ _ => convex_Ioi _))
    (isOpen_set_pi (Set.toFinite _) fun _ _ => isOpen_Ioi).sub_left
    (by rintro ⟨_, ⟨v, hv, rfl⟩, w, hw, rfl⟩; /-> v : V;  hv : v ∈ s;  w : T → ℝ;  hw : w ∈ Set.univ.pi fun x => Set.Ioi 0;  h : ∀ v_1 ∈ s, ¬(fun x1 x2 => x1 - x2) (G v) w ≤ G v_1  ⊢ False -/ exact h v hv (sub_le_self _ fun t => (hw t ⟨⟩).le))
  --> l : StrongDual ℝ (T → ℝ);  hl : ∀ a ∈ ⇑G '' s - Set.univ.pi fun x => Set.Ioi 0, l a < l f
  replace hl (v hv w hw) := hl (G v - w) ⟨_, ⟨v, hv, rfl⟩, w, hw, rfl⟩
  --> hl : ∀ v ∈ s, ∀ w ∈ Set.univ.pi fun x => Set.Ioi 0, l (G v - w) < l f
  have h1 (v hv w) (hw : 0 ≤ w) : l (G v - w) ≤ l f := le_on_closure (x := w) (fun w hw => (hl v hv w hw).le)
    (by fun_prop) (by fun_prop) (by simpa [closure_pi_set])
  obtain ⟨P, hP⟩ := (dotProductEquiv ℝ T).surjective l
  --> P : T → ℝ;  hP : (dotProductEquiv ℝ T) P = ↑l
  have e (x) : l x = P ⬝ᵥ x := congr($hP.symm x)
  simp only [e] at hl h1
  --> hl : ∀ v ∈ s, ∀ w ∈ Set.univ.pi fun x => Set.Ioi 0, P ⬝ᵥ (G v - w) < P ⬝ᵥ f
  --> h1 : ∀ v ∈ s, ∀ (w : T → ℝ), 0 ≤ w → P ⬝ᵥ (G v - w) ≤ P ⬝ᵥ f
  refine ⟨P, lt_of_le_of_ne (fun t => not_lt.1 fun (ht : P t < 0) => ?_) ?_, fun v hv => by simpa using h1 v hv 0⟩
  --> t : T;  ht : P t < 0  ⊢ False
  · have := h1 0 s0 (Pi.single t ((|P ⬝ᵥ f| + 1) / -P t)) (Pi.single_nonneg.2 (div_nonneg (by positivity) (by linarith)))
    --> this : P ⬝ᵥ (G 0 - Pi.single t ((|P ⬝ᵥ f| + 1) / -P t)) ≤ P ⬝ᵥ f
    simp [div_neg, mul_div_cancel₀ _ ht.ne] at this
    --> this : |P ⬝ᵥ f| + 1 ≤ P ⬝ᵥ f
    linarith [le_abs_self (P ⬝ᵥ f)]
  --> ⊢ 0 ≠ P
  · rintro rfl; /-> hP : (dotProductEquiv ℝ T) 0 = ↑l;  e : ∀ (x : T → ℝ), l x = 0 ⬝ᵥ x;  hl : ∀ v ∈ s, ∀ w ∈ Set.univ.pi fun x => Set.Ioi 0, 0 ⬝ᵥ (G v - w) < 0 ⬝ᵥ f;  h1 : ∀ v ∈ s, ∀ (w : T → ℝ), 0 ≤ w → 0 ⬝ᵥ (G v - w) ≤ 0 ⬝ᵥ f  ⊢ False -/ simpa using hl 0 s0 1

lemma quad_scale (c : ℝ) (M x) : quad n M (c • x) = c ^ 2 * quad n M x := by
  simp only [quad, mul_sum, Pi.smul_apply, smul_eq_mul, sq]; /-> ⊢ ∑ x_1 ∈ range n, ∑ x_2 ∈ range n, c * x x_1 * M x_1 x_2 * (c * x x_2) = ∑ x_1 ∈ range n, ∑ i ∈ range n, c * c * (x x_1 * M x_1 i * x i) -/ ac_rfl

lemma dot_scale (c : ℝ) (x v) : dot (c • x) v = c * dot x v := by simp [dot, mul_sum, mul_assoc]

abbrev Ty := Fin n × Fin 2

/-- The multipliers `e, o, ve, vo`. -/
abbrev Dual := Fin 4 → ℕ → ℝ

def gradient : Dual →ₗ[ℝ] Ty → ℝ where
  toFun v t := kappa * (grad n S Qe ce (v 0) (v 2) t.1 + (-1) ^ t.2.1 * grad n S Qo co (v 1) (v 3) t.1)
  map_add' _ _ := by ext; simp [grad, mul_add, add_mul, sum_add_distrib]; /-> x✝ : Ty  ⊢ (long) -/ ring
  map_smul' c _ := by ext; /-> x✝ : Ty  ⊢ kappa * (grad n S Qe ce ((c • x✝¹) 0) ((c • x✝¹) 2) ↑x✝.1 + (-1) ^ ↑x✝.2 * grad n S Qo co ((c • x✝¹) 1) ((c • x✝¹) 3) ↑x✝.1) = ((RingHom.id ℝ) c • fun t => kappa * (grad n S Qe ce (x✝¹ 0) (x✝¹ 2) ↑t.1 + (-1) ^ ↑t.2 * grad n S Qo co (x✝¹ 1) (x✝¹ 3) ↑t.1)) x✝ -/ simp [grad, mul_assoc, mul_left_comm _ c, ← mul_sum, ← mul_add]

def cost (v : Dual) : ℝ := (∑ k ∈ range S, v 2 k) ^ 2 + quad n Qe (v 0) + quad n Qo (v 1)

def Cone (v : Dual) : Prop := ∀ k, |v 3 k| ≤ v 2 k

lemma Cone.smul {v} (h : Cone v) {c : ℝ} (hc : 0 ≤ c) : Cone (c • v) :=
  fun k => norm_mul_le_of_le (abs_of_nonneg hc).le (α := ℝ) (h k)

lemma cost_scale (c : ℝ) (v) : cost (c • v) = c ^ 2 * cost v := by simp [cost, quad_scale, ← mul_sum]; /-> ⊢ (c * ∑ i ∈ range S, v 2 i) ^ 2 + c ^ 2 * quad n Qe (v 0) + c ^ 2 * quad n Qo (v 1) = c ^ 2 * ((∑ i ∈ range S, v 2 i) ^ 2 + quad n Qe (v 0) + quad n Qo (v 1)) -/ ring

def trials : Set (Ty → ℝ) := {P | 0 ≤ P ∧ ∀ v, Cone v → 2 * P ⬝ᵥ gradient v ≤ 1 + cost v}

def atom (u : Fin (2 * K + 1)) : ℝ := field K y u

def survey (t : Ty) (u : Fin (2 * K + 1)) : ℝ := lam t.1 (if t.2 = 0 then u else 2 * K - u)

lemma site_scale (a : ℝ) (P H d) : Two.site m atom survey (a • P) H d = a ^ d * Two.site m atom survey P H d := by
  simp [Two.site, prod_mul_distrib, mul_sum, mul_assoc]

lemma site_nonneg {P} (h : 0 ≤ P) (H d) : 0 ≤ Two.site m atom survey P H d :=
  sum_nonneg fun _ _ => mul_nonneg (prod_nonneg fun _ _ => h _) (by unfold survey lam; /-> ⊢ 0 ≤ (∑ u, (∏ p, ↑(weight (↑(x✝¹ p).1) (if (x✝¹ p).2 = 0 then ↑(u p) else 2 * K - ↑(u p))) / 1048576) * rexp |H + ∑ p, atom (u p)|) ^ m -/ positivity)

lemma Law.prod_apply {U : Type} [Fintype U] {d} {a : Fin d → Law} {w : Fin d → U → ℝ} {x : U → ℝ}
    (h : ∀ p g, a p g = ∑ u, w p u * g (x u)) (g) :
    (∏ p, a p) g = ∑ u : Fin d → U, (∏ p, w p (u p)) * g (∑ p, x (u p)) := by
  induction d generalizing g with
  --> a : Fin 0 → Law;  w : Fin 0 → U → ℝ;  h : ∀ (p : Fin 0) (g : ℝ → ℝ), ↑(a p) g = ∑ u, w p u * g (x u)
  | zero => simp
  | succ d ih =>
    --> ih : ∀ {a : Fin d → Law} {w : Fin d → U → ℝ}, (∀ (p : Fin d) (g : ℝ → ℝ), ↑(a p) g = ∑ u, w p u * g (x u)) → ∀ (g : ℝ → ℝ), ↑(∏ p, a p) g = ∑ u, (∏ p, w p (u p)) * g (∑ p, x (u p))
    --> a : Fin (d + 1) → Law;  w : Fin (d + 1) → U → ℝ
    --> h : ∀ (p : Fin (d + 1)) (g : ℝ → ℝ), ↑(a p) g = ∑ u, w p u * g (x u)
    simp [← (Fin.consEquiv _).sum_comp, Fin.prod_univ_succ, Fin.sum_univ_succ, h, ih fun p => h p.succ,
      Fintype.sum_prod_type, mul_sum, mul_assoc]

variable [Checked] {P : Ty → ℝ} {a σ : ℝ}

instance : NeZero n := ⟨signs.2.2.2.1.ne'⟩

def coord (P : Ty → ℝ) (σ : ℝ) (t : ℕ) : ℝ := P (.ofNat n t, 0) + σ * P (.ofNat n t, 1)

def bulk (P : Ty → ℝ) : ℝ := ∑ t, P t * al t.1 0

lemma site_le_star (h0 : 0 ≤ P) (hσ : σ = 1 ∨ σ = -1) (b d) :
    Two.site m atom survey P (σ * (log (Am m b / size m b) / m)) d ≤
      lin (Zm m) (emb b * (comb 0 (coord P 1) + comb 1 (σ • coord P (-1))) ^ d) / size m b := by
  obtain ⟨L, h1, h2⟩ : ∃ L : Ty → Law, comb 0 (coord P 1) + comb 1 (σ • coord P (-1)) = ∑ t, P t • emb (L t) ∧
      ∀ t g, L t g = ∑ u, survey t u * g (σ * atom u) := by
    refine ⟨fun t => leg (if σ = (-1) ^ t.2.1 then t.1 else n + t.1), ?_, fun ⟨t, s⟩ g => ?_⟩
    --> ⊢ … = ∑ t, P t • emb ((fun t => leg (if σ = (-1) ^ ↑t.2 then ↑t.1 else n + ↑t.1)) t)
    · simp only [comb, ← sum_add_distrib, sum_range, Fintype.sum_prod_type]
      --> ⊢ ∑ x, (coord P 1 ↑x • part 0 ↑x + (σ • coord P (-1)) ↑x • part 1 ↑x) = ∑ x, ∑ x_1, P (x, x_1) • emb (leg (if σ = (-1) ^ ↑x_1 then ↑x else n + ↑x))
      congr! 1; /-> x✝ : Fin n;  a✝ : x✝ ∈ univ  ⊢ coord P 1 ↑x✝ • part 0 ↑x✝ + (σ • coord P (-1)) ↑x✝ • part 1 ↑x✝ = ∑ x, P (x✝, x) • emb (leg (if σ = (-1) ^ ↑x then ↑x✝ else n + ↑x✝)) -/ rcases hσ with rfl | rfl <;> norm_num [coord, part] <;> module
    --> x✝ : Ty;  g : ℝ → ℝ;  t : Fin n;  s : Fin 2
    --> ⊢ ↑((fun t => leg (if σ = (-1) ^ ↑t.2 then ↑t.1 else n + ↑t.1)) (t, s)) g = ∑ u, survey (t, s) u * g (σ * atom u)
    have this (u) : atom (.rev u) = -atom u := by simp [atom, Site.field, u.is_le]; /-> ⊢ y / (2 * ↑K) * (2 * ↑K - ↑↑u - ↑K) = -(y / (2 * ↑K) * (↑↑u - ↑K)) -/ ring
    fin_cases s <;> [skip; rw [← Equiv.sum_comp Fin.revPerm]] <;> rcases hσ with rfl | rfl <;>
      norm_num [survey, Nat.add_sub_add_right, leg_mirror, leg_type, sum_range, this, Nat.sub_sub_self, Fin.is_le] <;> rfl
  simp only [h1, Fintype.sum_pow, prod_smul, mul_sum, mul_smul_comm, ← map_prod, ← map_mul, map_sum, map_smul, lin_emb,
    sum_div, smul_eq_mul, mul_div_assoc]
  --> ⊢ … ≤ ∑ x, (∏ i, P (x i)) * (Zm m (b * ∏ x_1, L (x x_1)) / (size m) b)
  refine sum_le_sum fun t _ => mul_le_mul_of_nonneg_left ?_ (prod_nonneg fun _ _ => h0 _)
  --> t : Fin d → Ty;  x✝ : t ∈ univ
  --> ⊢ (∑ u, (∏ p, survey (t p) (u p)) * rexp |σ * (log ((Am m) b / (size m) b) / m) + ∑ p, atom (u p)|) ^ m ≤ Zm m (b * ∏ x, L (t x)) / (size m) b
  obtain ⟨c, H, hA, hB⟩ : ∃ c H, b exp = exp (c + H) ∧ (star b) exp = exp (c - H) :=
    ⟨(log (b exp) + log ((star b) exp)) / 2, (log (b exp) - log ((star b) exp)) / 2, by
      --> ⊢ ↑b rexp = rexp ((log (↑b rexp) + log (↑(star b) rexp)) / 2 + (log (↑b rexp) - log (↑(star b) rexp)) / 2) ∧ ↑(star b) rexp = rexp ((log (↑b rexp) + log (↑(star b) rexp)) / 2 - (log (↑b rexp) - log (↑(star b) rexp)) / 2)
      ring_nf; /-> ⊢ ↑b rexp = rexp (log (↑b rexp)) ∧ ↑(star b) rexp = rexp (log (↑(star b) rexp)) -/ constructor <;> exact (exp_log (Law.pos _ id)).symm⟩
  have hs : size m b = exp c ^ m := by simp [-Law.star_apply, size_apply, Am, hA, hB, ← exp_mul, ← exp_add, ← exp_half]; /-> ⊢ ((c + H) * m + (c - H) * m) / 2 = c * m -/ ring
  have hH : log (Am m b / size m b) / m = H := by simp [hs, Am, hA, ← exp_mul, ← exp_sub, ← sub_mul, m0.ne']
  have this (x) : |σ * H + x| = |H + σ * x| := by grind
  simp only [hH, this, mul_sum]
  --> ⊢ (∑ x, (∏ p, survey (t p) (x p)) * rexp |H + ∑ i, σ * atom (x i)|) ^ m ≤ Zm m (b * ∏ x, L (t x)) / (size m) b
  rw [← Law.prod_apply (fun p => h2 (t p)) fun x => exp |H + x|, le_div_iff₀ (size_pos ..), hs,
    ← mul_rpow (Law.pos ..).le (exp_nonneg _), mul_comm b, ← Law.mul_const]
  --> ⊢ (↑(∏ p, L (t p)) fun x => rexp |H + x| * rexp c) ^ m ≤ Zm m ((∏ x, L (t x)) * b)
  simp only [← exp_add]
  --> ⊢ (↑(∏ p, L (t p)) fun x => rexp (|H + x| + c)) ^ m ≤ Zm m ((∏ p, L (t p)) * b)
  refine rpow_le_rpow (Law.pos ..).le (Law.mono _ fun x => ?_) m0.le
  --> x : ℝ  ⊢ rexp (|H + x| + c) ≤ ↑b fun y => (fun x => rexp |x|) (x + y)
  obtain h | h := abs_choice (H + x)
  --> h : |H + x| = H + x
  · refine le_of_eq_of_le ?_ (b.mono fun z => exp_le_exp.2 (le_abs_self _))
    --> ⊢ rexp (|H + x| + c) = ↑b fun z => rexp (x + z)
    simp only [h, exp_add, Law.const_mul, hA]; /-> ⊢ rexp H * rexp x * rexp c = rexp x * (rexp c * rexp H) -/ ring
  --> h : |H + x| = -(H + x)
  · refine le_of_eq_of_le ?_ (b.mono fun z => exp_le_exp.2 (neg_le_abs _))
    --> ⊢ rexp (|H + x| + c) = ↑b fun z => rexp (-(x + z))
    simp only [h, neg_add, exp_add, Law.const_mul, ← Law.star_apply, hB, sub_eq_add_neg]; /-> ⊢ rexp (-H) * rexp (-x) * rexp c = rexp (-x) * (rexp c * rexp (-H)) -/ ring

lemma site_sum (h0 : 0 ≤ P) (h1 : bulk P = 1) (a0 : 0 < a) (h : a • P ∈ trials) : ∃ H, m * |H| ≤ 1 ∧
    (kappa * a) ^ 2 * (∑ d ∈ range degrees, coef d * Two.site m atom survey P H d + 3 / 2) ≤ 5 / 2 := by
  set e := coord P 1
  set o := coord P (-1)
  have he : dot e (al · 0) = 1 := by simpa [bulk, dot, sum_range, e, coord, Fintype.sum_prod_type, add_mul] using h1
  obtain ⟨σ, hσ, d0⟩ : ∃ σ : ℝ, (σ = 1 ∨ σ = -1) ∧ 0 ≤ dot (σ • o) (al · 1) := by simp only [dot_scale]; /-> ⊢ ∃ σ, (σ = 1 ∨ σ = -1) ∧ 0 ≤ σ * dot o fun x => al x 1 -/ simp [le_total]
  have σ1 : |σ| = 1 := by rwa [abs_eq zero_le_one]
  have σ2 : σ ^ 2 = 1 := by simpa
  have ho (t) : |(σ • o) t| ≤ e t := by simpa [σ1, o, e, coord, abs_of_nonneg (h0 _)] using abs_add_le (P (_, 0)) (-P (_, 1))
  obtain ⟨k, hk, hc⟩ := exists_cell cut (cut_ok.1.trans d0) signs.2.2.1 <| by
    --> ⊢ (dot (σ • o) fun x => al x 1) ≤ cut S
    rw [← mul_one (cut S), ← he, dot.eq_1 e, mul_sum]
    --> ⊢ (dot (σ • o) fun x => al x 1) ≤ ∑ i ∈ range n, cut S * (e i * al i 0)
    exact sum_le_sum fun t ht => (le_of_abs_le (norm_mul_le_of_le (α := ℝ) (ho t)
      (type_ok t (mem_range.1 ht)).2.2.2.1)).trans_eq (mul_left_comm ..)
  --> k : ℕ;  hk : k < S
  --> hc : (cut k ≤ dot (σ • o) fun x => al x 1) ∧ (dot (σ • o) fun x => al x 1) ≤ cut (k + 1)
  refine ⟨σ * (log (side (slab k) 0 / Numerics.norm k) / m), ?_, ?_⟩
  --> ⊢ m * |σ * (log (side (slab k) 0 / Numerics.norm k) / m)| ≤ 1
  · simp [σ1, abs_div, abs_of_pos m0, mul_div_cancel₀ _ m0.ne', slab_ok k hk]
  --> ⊢ (kappa * a) ^ 2 * (∑ d ∈ range degrees, coef d * Two.site m atom survey P (σ * (log (side (slab k) 0 / Numerics.norm k) / m)) d + 3 / 2) ≤ 5 / 2
  grw [le_trans (a := ∑ d ∈ _, _) ?_ (expand hk (fun t _ => ho t) he hc)]
  --> ⊢ (kappa * a) ^ 2 * (5 * (dot e (ce k) + dot (σ • o) (co k)) - 4 + 5 / 2 * (quad n Qe e + quad n Qo (σ • o)) + 3 / 2) ≤ 5 / 2
  · set v : Dual := ![e, o, Pi.single k 1, Pi.single k σ]
    have := h.2 _ (.smul (v := v) (fun j => by by_cases h : j = k <;> simp [v, h, σ1]) (mul_pos signs.1 a0).le)
    --> this : 2 * a • P ⬝ᵥ gradient ((kappa * a) • v) ≤ 1 + cost ((kappa * a) • v)
    have hv : P ⬝ᵥ gradient v = kappa * (dot e (ce k) + σ * dot o (co k) + (quad n Qe e + quad n Qo o)) := by
      simp only [quad_eq, dot, sum_range, dotProduct, Fintype.sum_prod_type, mul_sum _ _ σ, mul_sum _ _ kappa, ← sum_add_distrib]
      --> ⊢ ∑ x, ∑ y, P (x, y) * gradient v (x, y) = ∑ i, kappa * (e ↑i * ce k ↑i + σ * (o ↑i * co k ↑i) + (e ↑i * ∑ i_1, e ↑i_1 * Qe ↑i ↑i_1 + o ↑i * ∑ i_1, o ↑i_1 * Qo ↑i ↑i_1))
      congr! 1
      --> x✝ : Fin n;  a✝ : x✝ ∈ univ
      --> ⊢ ∑ y, P (x✝, y) * gradient v (x✝, y) = kappa * (e ↑x✝ * ce k ↑x✝ + σ * (o ↑x✝ * co k ↑x✝) + (e ↑x✝ * ∑ i, e ↑i * Qe ↑x✝ ↑i + o ↑x✝ * ∑ i, o ↑i * Qo ↑x✝ ↑i))
      simp [gradient, grad, v, Pi.single_apply, hk]
      --> ⊢ P (x✝, 0) * (kappa * (∑ x ∈ range n, Qe (↑x✝) x * e x + ce k ↑x✝ + (∑ x ∈ range n, Qo (↑x✝) x * o x + σ * co k ↑x✝))) + P (x✝, 1) * (kappa * (∑ x ∈ range n, Qe (↑x✝) x * e x + ce k ↑x✝ + (-(σ * co k ↑x✝) + -∑ x ∈ range n, Qo (↑x✝) x * o x))) = …
      simp [sum_range, mul_comm (Qe _ _), mul_comm (Qo _ _), e, o, coord]; ring
    simp [cost_scale, hv] at this
    --> this : 2 * (kappa * a * (a * (kappa * (dot e (ce k) + σ * dot o (co k) + (quad n Qe e + quad n Qo o))))) ≤ 1 + (kappa * a) ^ 2 * cost v
    simp [cost, v, hk] at this
    --> this : … ≤ 1 + (kappa * a) ^ 2 * (1 + quad n Qe e + quad n Qo o)
    rw [dot_scale, quad_scale, σ2]; /-> ⊢ (kappa * a) ^ 2 * (5 * (dot e (ce k) + σ * dot o (co k)) - 4 + 5 / 2 * (quad n Qe e + 1 * quad n Qo o) + 3 / 2) ≤ 5 / 2 -/ linarith
  --> ⊢ … ≤ (lin (Zm m)) (emb (leg (slab k)) * poly degrees coef (comb 0 e + comb 1 (σ • o))) / Numerics.norm k
  simp only [poly, mul_sum, mul_smul_comm, map_sum, map_smul, sum_div, smul_eq_mul, mul_div_assoc, side_eq (slab_lt hk), norm_eq hk]
  --> ⊢ ∑ x ∈ range degrees, coef x * Two.site m atom survey P (σ * (log ((Am m) (leg (slab k)) / (size m) (leg (slab k))) / m)) x ≤ ∑ x ∈ range degrees, coef x * ((lin (Zm m)) (emb (leg (slab k)) * (comb 0 e + comb 1 (σ • o)) ^ x) / (size m) (leg (slab k)))
  exact sum_le_sum fun d hd => mul_le_mul_of_nonneg_left (site_le_star h0 hσ ..) (unit_ok.1 d (mem_range.1 hd)).le

lemma normalise (h : 0 < P) : ∃ a > (0 : ℝ), ∃ R ≥ 0, bulk R = 1 ∧ P = a • R := by
  have a0 (t : Ty) := one_pos.trans_le (type_ok _ t.1.2).1
  --> a0 : ∀ (t : Ty), 0 < al (↑t.1) 0
  obtain ⟨h0, t, ht⟩ := Pi.lt_def.1 h
  --> h0 : 0 ≤ P;  t : Ty;  ht : 0 t < P t
  have : 0 < bulk P := sum_pos' (fun t _ => mul_nonneg (h0 t) (a0 t).le) ⟨t, by simp, mul_pos ht (a0 t)⟩
  refine ⟨_, this, (bulk P)⁻¹ • P, smul_nonneg (by positivity) h0, ?_, by simp [this.ne']⟩
  --> ⊢ bulk ((bulk P)⁻¹ • P) = 1
  simpa [bulk, mul_assoc, ← mul_sum] using inv_mul_cancel₀ this.ne'

lemma bounded (h0 : 0 ≤ P) (h1 : bulk P = 1) (a0 : 0 < a) (h : a • P ∈ trials) : kappa * a ≤ 4 / 3 := by
  obtain ⟨H, -, h⟩ := site_sum h0 h1 a0 h
  --> H : ℝ
  --> h : (kappa * a) ^ 2 * (∑ d ∈ range degrees, coef d * Two.site m atom survey P H d + 3 / 2) ≤ 5 / 2
  grw [← sum_nonneg fun d hd => mul_nonneg (unit_ok.1 d (mem_range.1 hd)).le (site_nonneg h0 H d)] at h
  --> h : (kappa * a) ^ 2 * (0 + 3 / 2) ≤ 5 / 2
  nlinarith

lemma jensen {z : ℕ → ℝ} (z0 : ∀ d, 0 ≤ z d) (a0 : 0 < a)
    (h : (kappa * a) ^ 2 * (∑ d ∈ range degrees, coef d * z d + 3 / 2) ≤ 5 / 2) :
    ∃ s : ℕ → ℝ, (∀ d < degrees, a ^ d * z d ≤ exp (s d)) ∧
      6 + ∑ d ∈ range degrees, poisson d * (s d - (d + 1)) ≤ -(m * y * proved) := by
  obtain ⟨k0, -, -, -, h2, h5⟩ := signs
  --> k0 : 0 < kappa;  h2 : 2 * total ≤ mean;  h5 : mean ≤ 5 * total
  have p0 (d) : 0 < poisson d := by unfold poisson; /-> ⊢ 0 < rexp (-5) * 5 ^ d / ↑d.factorial -/ positivity
  have t0 : 0 < total := sum_pos (fun _ _ => p0 _) nonempty_range_add_one
  have : 0 < mean := by linarith
  obtain ⟨x, x0, hx, hX⟩ : ∃ x > 0, total * log x = mean * log (kappa * a) ∧
      x * mean / 5 * ∑ d ∈ range degrees, coef d * z d ≤ total := by
    have b0 := mul_pos k0 a0
    --> b0 : 0 < kappa * a
    generalize kappa * a = b, ∑ d ∈ range degrees, coef d * z d = X at *
    --> b X : ℝ;  h : b ^ 2 * (X + 3 / 2) ≤ 5 / 2;  b0 : 0 < b
    --> ⊢ ∃ x > 0, total * log x = mean * log b ∧ x * mean / 5 * X ≤ total
    refine ⟨b ^ (mean / total), by positivity, by rw [log_rpow b0]; field_simp, ?_⟩
    --> ⊢ b ^ (mean / total) * mean / 5 * X ≤ total
    have := one_add_mul_self_le_rpow_one_add (s := (b ^ 2)⁻¹ - 1) (by simp; positivity) ((one_le_div (by linarith)).2 h2)
    --> this : 1 + mean / (2 * total) * ((b ^ 2)⁻¹ - 1) ≤ (1 + ((b ^ 2)⁻¹ - 1)) ^ (mean / (2 * total))
    rw [add_sub_cancel, inv_rpow (by positivity), ← rpow_natCast_mul b0.le] at this
    --> this : 1 + mean / (2 * total) * ((b ^ 2)⁻¹ - 1) ≤ (b ^ (↑2 * (mean / (2 * total))))⁻¹
    push_cast at this; field_simp at this
    --> this : (2 * total * b ^ 2 + mean * (1 - b ^ 2)) * b ^ (mean / total) ≤ 2 * total * b ^ 2
    apply le_of_mul_le_mul_left _ (pow_pos b0 2)
    --> ⊢ b ^ 2 * (b ^ (mean / total) * mean / 5 * X) ≤ b ^ 2 * total
    linear_combination this / 2 + b ^ (mean / total) * (mean * h + b ^ 2 * h5) / 5
  set w := fun d => coef d * mean / 5 / poisson d
  refine ⟨fun d => d * log a + (x * w d * z d - 1) - log x - log (w d), fun d hd => ?_, ?_⟩
  --> d : ℕ;  hd : d < degrees
  --> ⊢ a ^ d * z d ≤ rexp ((fun d => ↑d * log a + (x * w d * z d - 1) - log x - log (w d)) d)
  · have : 0 < w d := by have := unit_ok.1 d hd; have := p0 d; /-> this✝ : 0 < coef d;  this : 0 < poisson d -/ positivity
    grw [exp_sub, exp_sub, exp_add, exp_nat_mul, exp_log a0, exp_log x0, exp_log this, ← add_one_le_exp, sub_add_cancel]
    --> ⊢ a ^ d * z d ≤ a ^ d * (x * w d * z d) / x / w d
    apply le_of_eq; /-> ⊢ a ^ d * z d = a ^ d * (x * w d * z d) / x / w d -/ field_simp
  --> ⊢ 6 + ∑ d ∈ range degrees, poisson d * ((fun d => ↑d * log a + (x * w d * z d - 1) - log x - log (w d)) d - (↑d + 1)) ≤ -(m * y * proved)
  rw [proved, mul_div_cancel₀ _ (mul_pos m0 basic.2.1).ne']
  --> ⊢ … ≤ -(∑ d ∈ range degrees, poisson d * (log (coef d * mean / 5 / poisson d) + ↑d + 1) - 6 + mean * log kappa)
  rw [log_mul k0.ne' a0.ne'] at hx
  --> hx : total * log x = mean * (log kappa + log a)
  suffices ∑ d ∈ range degrees, poisson d * (d * log a + (x * w d * z d - 1) - log x - log (w d) - (d + 1)) +
      ∑ d ∈ range degrees, poisson d * (log (w d) + d + 1) =
      log a * mean + (∑ d ∈ range degrees, coef d * z d) * (x * id mean / 5) - (1 + log x) * total by
    --> this : ∑ d ∈ range degrees, poisson d * (↑d * log a + (x * w d * z d - 1) - log x - log (w d) - (↑d + 1)) + ∑ d ∈ range degrees, poisson d * (log (w d) + ↑d + 1) = log a * mean + (∑ d ∈ range degrees, coef d * z d) * (x * id mean / 5) - (1 + log x) * total
    dsimp at this; /-> this : … = log a * mean + (∑ d ∈ range degrees, coef d * z d) * (x * mean / 5) - (1 + log x) * total -/ linarith
  simp only [mean, total, mul_sum, sum_mul, ← sum_add_distrib, ← sum_sub_distrib]
  --> ⊢ ∑ x_1 ∈ range degrees, (poisson x_1 * (↑x_1 * log a + (x * w x_1 * z x_1 - 1) - log x - log (w x_1) - (↑x_1 + 1)) + poisson x_1 * (log (w x_1) + ↑x_1 + 1)) = ∑ x_1 ∈ range degrees, (log a * (poisson x_1 * ↑x_1) + coef x_1 * z x_1 * (x * id (∑ d ∈ range degrees, poisson d * ↑d) / 5) - (1 + log x) * poisson x_1)
  congr! 1 with d
  --> d : ℕ;  a✝ : d ∈ range degrees
  --> ⊢ poisson d * (↑d * log a + (x * w d * z d - 1) - log x - log (w d) - (↑d + 1)) + poisson d * (log (w d) + ↑d + 1) = log a * (poisson d * ↑d) + coef d * z d * … - (1 + log x) * poisson d
  have := p0 d
  --> this : 0 < poisson d
  simp only [← mean.eq_1, w, id]; field_simp; /-> ⊢ poisson d * ↑d * log a * 5 + (x * coef d * mean * z d - poisson d * 5) - poisson d * 5 * log x - poisson d * 5 * log (coef d * mean / (poisson d * 5)) - poisson d * 5 * (↑d + 1) + poisson d * 5 * (log (coef d * mean / (poisson d * 5)) + ↑d + 1) = poisson d * ↑d * log a * 5 + x * coef d * mean * z d - poisson d * 5 * (1 + log x) -/ ring

lemma cost_nonneg (v) : 0 ≤ cost v := add_nonneg (add_nonneg (sq_nonneg _) (Q_psd.1 _)) (Q_psd.2 _)

lemma convex_cost : Convex ℝ {v | Cone v ∧ cost v < 1} := by
  refine ConvexOn.convex_lt (s := {v | Cone v}) ⟨fun u hu v hv a b a0 b0 _ k =>
    norm_add_le_of_le (E := ℝ) (hu.smul a0 k) (hv.smul b0 k), fun u _ v _ a b a0 b0 ab => ?_⟩ 1
  --> u : Dual;  x✝¹ : u ∈ {v | Cone v};  v : Dual;  x✝ : v ∈ {v | Cone v};  a b : ℝ;  a0 : 0 ≤ a
  --> b0 : 0 ≤ b;  ab : a + b = 1  ⊢ cost (a • u + b • v) ≤ a • cost u + b • cost v
  have h : 0 ≤ a * b * cost (u - v) := mul_nonneg (by positivity) (cost_nonneg _)
  obtain rfl := eq_sub_of_add_eq ab
  --> a0 : 0 ≤ 1 - b;  ab : 1 - b + b = 1;  h : 0 ≤ (1 - b) * b * cost (u - v)
  --> ⊢ cost ((1 - b) • u + b • v) ≤ (1 - b) • cost u + b • cost v
  have this (M x z) : quad n M ((1 - b) • x + b • z) = (1 - b) * quad n M x + b * quad n M z - (1 - b) * b * quad n M (x - z) := by
    simp only [quad, mul_sum, ← sum_add_distrib, ← sum_sub_distrib]
    --> ⊢ ∑ t ∈ range n, ∑ s ∈ range n, ((1 - b) • x + b • z) t * M t s * ((1 - b) • x + b • z) s = ∑ x_1 ∈ range n, ∑ x_2 ∈ range n, ((1 - b) * (x x_1 * M x_1 x_2 * x x_2) + b * (z x_1 * M x_1 x_2 * z x_2) - (1 - b) * b * ((x - z) x_1 * M x_1 x_2 * (x - z) x_2))
    congr! 2; dsimp; /-> x✝¹ : ℕ;  a✝¹ : x✝¹ ∈ range n;  x✝ : ℕ;  a✝ : x✝ ∈ range n  ⊢ ((1 - b) * x x✝¹ + b * z x✝¹) * M x✝¹ x✝ * ((1 - b) * x x✝ + b * z x✝) = (1 - b) * (x x✝¹ * M x✝¹ x✝ * x x✝) + b * (z x✝¹ * M x✝¹ x✝ * z x✝) - (1 - b) * b * ((x x✝¹ - z x✝¹) * M x✝¹ x✝ * (x x✝ - z x✝)) -/ ring
  simp [cost, this, sum_add_distrib, ← mul_sum] at h ⊢
  --> h : 0 ≤ (1 - b) * b * ((∑ x ∈ range S, u 2 x - ∑ x ∈ range S, v 2 x) ^ 2 + quad n Qe (u 0 - v 0) + quad n Qo (u 1 - v 1))
  --> ⊢ ((1 - b) * ∑ i ∈ range S, u 2 i + b * ∑ i ∈ range S, v 2 i) ^ 2 + ((1 - b) * quad n Qe (u 0) + b * quad n Qe (v 0) - (1 - b) * b * quad n Qe (u 0 - v 0)) + ((1 - b) * quad n Qo (u 1) + b * quad n Qo (v 1) - (1 - b) * b * quad n Qo (u 1 - v 1)) ≤ (1 - b) * ((∑ i ∈ range S, u 2 i) ^ 2 + quad n Qe (u 0) + quad n Qo (u 1)) + b * ((∑ i ∈ range S, v 2 i) ^ 2 + quad n Qe (v 0) + quad n Qo (v 1))
  linarith

lemma exists_trial {f} (h : ∀ v, Cone v → f ≤ gradient v → 1 ≤ cost v) : ∃ P ∈ trials, P ⬝ᵥ f = 1 := by
  obtain ⟨P, P0, hP⟩ := separate gradient convex_cost (by simp [Cone, cost, quad]) fun v hv hf => (h v hv.1 hf).not_gt hv.2
  --> P : Ty → ℝ;  P0 : P > 0;  hP : ∀ v ∈ {v | Cone v ∧ cost v < 1}, P ⬝ᵥ gradient v ≤ P ⬝ᵥ f
  obtain ⟨a, a0, P, h0, h1, rfl⟩ := normalise P0
  --> a : ℝ;  a0 : a > 0;  h0 : P ≥ 0;  h1 : bulk P = 1;  P0 : a • P > 0
  --> hP : ∀ v ∈ {v | Cone v ∧ cost v < 1}, a • P ⬝ᵥ gradient v ≤ a • P ⬝ᵥ f
  simp [a0] at hP
  --> hP : ∀ (v : Dual), Cone v → cost v < 1 → P ⬝ᵥ gradient v ≤ P ⬝ᵥ f
  have key {a : ℝ} (a0 : 0 < a) (h : a * P ⬝ᵥ f ≤ 1) : a • P ∈ trials := by
    refine ⟨smul_nonneg a0.le h0, fun v hv => le_of_forall_gt_imp_ge_of_dense fun z hz => ?_⟩
    --> v : Dual;  hv : Cone v;  z : ℝ;  hz : 1 + cost v < z  ⊢ 2 * a • P ⬝ᵥ gradient v ≤ z
    have c0 := cost_nonneg v
    --> c0 : 0 ≤ cost v
    have z0 : 0 < z := by linarith
    grw [← hP _ (hv.smul (c := 2 / z) (by positivity)) (by rw [cost_scale]; field_simp; linarith [sq_nonneg (z - 2)])] at h
    --> h : a * P ⬝ᵥ gradient ((2 / z) • v) ≤ 1
    simp at h ⊢; field_simp at h; /-> h : a * 2 * P ⬝ᵥ gradient v ≤ z  ⊢ 2 * (a * P ⬝ᵥ gradient v) ≤ z -/ linarith
  obtain h | h := lt_or_ge 0 (P ⬝ᵥ f)
  --> h : 0 < P ⬝ᵥ f
  · exact ⟨_, key (inv_pos.2 h) inv_mul_le_one, by simp [h.ne']⟩
  --> h : P ⬝ᵥ f ≤ 0
  have k0 := div_pos two_pos signs.1
  --> k0 : 0 < 2 / kappa
  have := bounded h0 h1 k0 (key k0 (by nlinarith))
  --> this : kappa * (2 / kappa) ≤ 4 / 3
  norm_num [mul_div_cancel₀ _ signs.1.ne'] at this

theorem cert (R : Response K n S y m kappa lam Qe Qo ce co) : Two.Cert y m atom survey trials degrees proved := by
  obtain ⟨K0, y0, -⟩ := basic
  --> K0 : 0 < K;  y0 : 0 < y
  refine ⟨y0, m0, m1, fun u => ?_, ⟨.last _, by simp [atom, Site.field]; field_simp; ring⟩, ⟨⟨K, by omega⟩, by simp [atom, Site.field]⟩,
    fun u => ⟨u.rev, by simp [atom, Site.field, u.is_le]; ring⟩, fun t => ?_, ?_, fun _ h => h.1, fun P h => ?_, fun ι _ ξ ξ0 _ => ?_,
    fun P h => ?_⟩
  --> u : Fin (2 * K + 1)  ⊢ |atom u| ≤ y / 2
  · have : |(u - K : ℝ)| ≤ K := by simp [abs_le]; norm_cast; /-> ⊢ ↑u ≤ K + K -/ omega
    grw [atom, Site.field, abs_mul, this, abs_of_pos (by positivity)]
    --> ⊢ y / (2 * ↑K) * ↑K ≤ y / 2
    apply le_of_eq; /-> ⊢ y / (2 * ↑K) * ↑K = y / 2 -/ field_simp
  --> t : Ty  ⊢ 0 < survey t
  · refine lt_of_le_of_ne (fun u => by dsimp [survey, lam]; positivity) fun h => ((leg t.1).pos id).ne' ?_
    --> h : 0 = survey t  ⊢ (↑(leg ↑t.1) fun x => rexp (id x)) = 0
    rw [leg_type t.1.2, sum_range]
    --> ⊢ ∑ i, lam ↑t.1 ↑i * rexp (id (field K y ↑i)) = 0
    refine sum_eq_zero fun u _ => mul_eq_zero_of_left (.trans ?_ (congrFun h (if t.2 = 0 then u else u.rev)).symm) _
    --> u : Fin (2 * K + 1);  x✝ : u ∈ univ  ⊢ lam ↑t.1 ↑u = survey t (if t.2 = 0 then u else u.rev)
    unfold survey; /-> ⊢ lam ↑t.1 ↑u = lam (↑t.1) (if t.2 = 0 then ↑(if t.2 = 0 then u else u.rev) else 2 * K - ↑(if t.2 = 0 then u else u.rev)) -/ grind
  --> ⊢ Convex ℝ trials
  · intro P hP R hR a b a0 b0 ab
    --> P : Ty → ℝ;  hP : P ∈ trials;  R : Ty → ℝ;  hR : R ∈ trials;  a b : ℝ;  a0 : 0 ≤ a;  b0 : 0 ≤ b
    --> ab : a + b = 1  ⊢ a • P + b • R ∈ trials
    refine ⟨convex_Ici (0 : Ty → ℝ) hP.1 hR.1 a0 b0 ab, fun v hv => ?_⟩
    --> v : Dual;  hv : Cone v  ⊢ 2 * (a • P + b • R) ⬝ᵥ gradient v ≤ 1 + cost v
    simp; /-> ⊢ 2 * (a * P ⬝ᵥ gradient v + b * R ⬝ᵥ gradient v) ≤ 1 + cost v -/ linear_combination a * hP.2 v hv + b * hR.2 v hv + (1 + cost v) * ab
  --> P : Ty → ℝ;  h : P ∈ trials  ⊢ ∑ t, P t * Two.probe atom (survey t) 0 ^ m ≤ 2
  · obtain rfl | P0 := h.1.eq_or_lt
    --> h : 0 ∈ trials  ⊢ ∑ t, 0 t * Two.probe atom (survey t) 0 ^ m ≤ 2
    · simp
    --> P0 : 0 < P
    obtain ⟨a, a0, P, h0, h1, rfl⟩ := normalise P0
    --> a : ℝ;  a0 : a > 0;  h0 : P ≥ 0;  h1 : bulk P = 1;  h : a • P ∈ trials;  P0 : 0 < a • P
    --> ⊢ ∑ t, (a • P) t * Two.probe atom (survey t) 0 ^ m ≤ 2
    refine le_trans (b := 3 / 2 * kappa * a * bulk P) ?_ (by rw [h1]; /-> ⊢ 3 / 2 * kappa * a * 1 ≤ 2 -/ linarith [bounded h0 h1 a0 h])
    --> ⊢ ∑ t, (a • P) t * Two.probe atom (survey t) 0 ^ m ≤ 3 / 2 * kappa * a * bulk P
    rw [bulk, mul_sum]
    --> ⊢ ∑ t, (a • P) t * Two.probe atom (survey t) 0 ^ m ≤ ∑ i, 3 / 2 * kappa * a * (P i * al (↑i.1) 0)
    refine sum_le_sum fun ⟨t, s⟩ _ => (mul_le_mul_of_nonneg_left (le_of_eq_of_le ?_ (type_ok t t.2).2.2.2.2) (h.1 _)).trans_eq
      (by dsimp; /-> x✝¹ : Ty;  t : Fin n;  s : Fin 2;  x✝ : (t, s) ∈ univ  ⊢ a * P (t, s) * (3 / 2 * kappa * al (↑t) 0) = 3 / 2 * kappa * a * (P (t, s) * al (↑t) 0) -/ ring)
    --> x✝¹ : Ty;  t : Fin n;  s : Fin 2;  x✝ : (t, s) ∈ univ
    --> ⊢ Two.probe atom (survey (t, s)) 0 ^ m = powm (∑ a ∈ range (atoms ↑t), ↑(mass (↑t) a) / 1048576 * rexp |place (pos (↑t) a)|)
    rw [← leg_apply (lt_legs (by omega)) (exp |·|), powm_eq (Law.pos ..), Two.probe]
    --> ⊢ (∑ u, survey (t, s) u * rexp |atom u + 0|) ^ m = (↑(leg ↑t) fun x => rexp |x|) ^ m
    have this (u) : atom (.rev u) = -atom u := by simp [atom, Site.field, u.is_le]; ring
    fin_cases s <;> [skip; rw [← Equiv.sum_comp Fin.revPerm]] <;> simp [survey, leg_type, sum_range, this, Nat.sub_sub_self, Fin.is_le] <;> rfl
  --> ι : Type;  x✝¹ : Fintype ι;  ξ : ι → Fin (2 * K + 1) → ℝ;  ξ0 : 0 ≤ ξ
  --> x✝ : ∀ (u : Fin (2 * K + 1)), ∑ i, Two.probe atom (ξ i) 0 ^ m ≤ rexp (m * |atom u| * ((rexp (m * y) - 1) / 2)) * ∑ i, Two.probe atom (ξ i) (atom u) ^ m
  --> ⊢ ∃ «π» ∈ trials, ∑ i, ∑ j, Two.J atom (ξ i) (ξ j) ^ m ≤ (∑ t, «π» t * ∑ i, Two.J atom (ξ i) (survey t) ^ m) ^ 2
  · obtain h | h := le_or_gt (∑ i, ∑ j, Two.J atom (ξ i) (ξ j) ^ m) 0
    --> h : ∑ i, ∑ j, Two.J atom (ξ i) (ξ j) ^ m ≤ 0
    · exact ⟨0, ⟨le_rfl, fun v _ => by simp; linarith [cost_nonneg v]⟩, h.trans (sq_nonneg _)⟩
    --> h : 0 < ∑ i, ∑ j, Two.J atom (ξ i) (ξ j) ^ m
    obtain ⟨r, r0, hr⟩ : ∃ r > 0, _ = r ^ 2 := ⟨_, sqrt_pos.2 h, (sq_sqrt h.le).symm⟩
    --> r : ℝ;  r0 : r > 0;  hr : ∑ i, ∑ j, Two.J atom (ξ i) (ξ j) ^ m = r ^ 2
    suffices _ by
      --> this : ?m.976
      obtain ⟨P, hP, h⟩ := exists_trial (f := r⁻¹ • fun t => ∑ i, Two.J atom (ξ i) (survey t) ^ m) this
      --> this : ∀ (v : Dual), Cone v → (r⁻¹ • fun t => ∑ i, Two.J atom (ξ i) (survey t) ^ m) ≤ gradient v → 1 ≤ cost v
      --> P : Ty → ℝ;  hP : P ∈ trials;  h : (P ⬝ᵥ r⁻¹ • fun t => ∑ i, Two.J atom (ξ i) (survey t) ^ m) = 1
      rw [dotProduct_smul, smul_eq_mul, inv_mul_eq_one₀ r0.ne'] at h
      --> h : r = P ⬝ᵥ fun t => ∑ i, Two.J atom (ξ i) (survey t) ^ m
      exact ⟨P, hP, (h ▸ hr :).le⟩
    --> ⊢ ∀ (v : Dual), Cone v → (r⁻¹ • fun t => ∑ i, Two.J atom (ξ i) (survey t) ^ m) ≤ gradient v → 1 ≤ cost v
    intro v hv h
    --> v : Dual;  hv : Cone v;  h : (r⁻¹ • fun t => ∑ i, Two.J atom (ξ i) (survey t) ^ m) ≤ gradient v
    rw [inv_smul_le_iff_of_pos r0, ← map_smul] at h
    --> h : (fun t => ∑ i, Two.J atom (ξ i) (survey t) ^ m) ≤ gradient (r • v)
    rw [← le_mul_iff_one_le_right (pow_pos r0 2), ← cost_scale, ← hr]
    --> ⊢ ∑ i, ∑ j, Two.J atom (ξ i) (ξ j) ^ m ≤ cost (r • v)
    replace hv := hv.smul r0.le
    --> hv : Cone (r • v)
    generalize r • v = v at h hv
    --> h : (fun t => ∑ i, Two.J atom (ξ i) (survey t) ^ m) ≤ gradient v;  hv : Cone v
    --> ⊢ ∑ i, ∑ j, Two.J atom (ξ i) (ξ j) ^ m ≤ cost v
    have e (a b) : J K y a b = Two.J atom (a ·) (b ·) := by
      rw [J, sum_comm]; simp only [Two.J, Two.probe, atom, sum_range, mul_sum]; /-> ⊢ ∑ i, ∑ i_1, a ↑i_1 * b ↑i * rexp |field K y ↑i_1 + field K y ↑i| = ∑ v, ∑ i, b ↑v * (a ↑i * rexp |field K y ↑i + field K y ↑v|) -/ ac_rfl
    refine le_of_eq_of_le (by simp [e]) (R ι (fun i u => ξ i (.ofNat _ u)) _ _ _ _ (fun i _ => ξ0 i _) hv
      (fun t ht => ?_) fun t ht => ?_)
    --> t : ℕ;  ht : t < n
    --> ⊢ ∑ i, J K y (fun u => ξ i (Fin.ofNat (2 * K + 1) u)) (lam t) ^ m ≤ kappa * (grad n S Qe ce (v 0) (v 2) t + grad n S Qo co (v 1) (v 3) t)
    · simpa [e, gradient, Two.J, survey] using h (⟨t, ht⟩, 0)
    --> t : ℕ;  ht : t < n
    --> ⊢ ∑ i, (J K y (fun u => ξ i (Fin.ofNat (2 * K + 1) u)) fun u => lam t (2 * K - u)) ^ m ≤ kappa * (grad n S Qe ce (v 0) (v 2) t - grad n S Qo co (v 1) (v 3) t)
    · simpa [e, gradient, Two.J, survey, sub_eq_add_neg] using h (⟨t, ht⟩, 1)
  --> P : Ty → ℝ;  h : P ∈ trials
  --> ⊢ ∃ H, m * |H| ≤ 1 ∧ ∃ s, (∀ d < degrees, Two.site m atom survey P H d ≤ rexp (s d)) ∧ 6 + ∑ d ∈ range degrees, rexp (-5) * 5 ^ d / ↑d.factorial * (s d - (↑d + 1)) ≤ -(m * y * proved)
  obtain rfl | P0 := h.1.eq_or_lt
  --> h : 0 ∈ trials
  --> ⊢ ∃ H, m * |H| ≤ 1 ∧ ∃ s, (∀ d < degrees, Two.site m atom survey 0 H d ≤ rexp (s d)) ∧ …
  · refine ⟨0, by simp, fun d => d + 1 + if d = 1 then (-(m * y * proved) - 6) / (exp (-5) * 5) else 0, ?_, ?_⟩
    --> ⊢ ∀ d < degrees, Two.site m atom survey 0 0 d ≤ rexp ((fun d => ↑d + 1 + if d = 1 then (-(m * y * proved) - 6) / (rexp (-5) * 5) else 0) d)
    · rintro (_ | d) - <;> simp [Two.site, exp_nonneg]
    --> ⊢ 6 + ∑ d ∈ range degrees, rexp (-5) * 5 ^ d / ↑d.factorial * ((fun d => ↑d + 1 + if d = 1 then (-(m * y * proved) - 6) / (rexp (-5) * 5) else 0) d - (↑d + 1)) ≤ -(m * y * proved)
    · simp [degrees, mul_div_cancel₀]
  --> P0 : 0 < P
  obtain ⟨a, a0, P, h0, h1, rfl⟩ := normalise P0
  --> a : ℝ;  a0 : a > 0;  h0 : P ≥ 0;  h1 : bulk P = 1;  h : a • P ∈ trials;  P0 : 0 < a • P
  --> ⊢ ∃ H, m * |H| ≤ 1 ∧ ∃ s, (∀ d < degrees, Two.site m atom survey (a • P) H d ≤ rexp (s d)) ∧ …
  obtain ⟨H, hH, h⟩ := site_sum h0 h1 a0 h
  --> H : ℝ;  hH : m * |H| ≤ 1
  --> h : (kappa * a) ^ 2 * (∑ d ∈ range degrees, coef d * Two.site m atom survey P H d + 3 / 2) ≤ 5 / 2
  simp only [site_scale]
  --> ⊢ ∃ H, m * |H| ≤ 1 ∧ ∃ s, (∀ d < degrees, a ^ d * Two.site m atom survey P H d ≤ rexp (s d)) ∧ …
  exact ⟨H, hH, jensen (site_nonneg h0 H) a0 h⟩

end
end Site

end

section -- T.Chain


/-! Nested norms along a Markov chain. Levels are counted from the leaves. -/

namespace Nest
open Finset
open scoped NNReal
noncomputable section

abbrev Chain (S : Type) := ℕ → S → Meas S

variable {S S' : Type} (θ : ℝ) (T : Chain S) (T' : Chain S') (F : S → ℝ≥0) (φ : ℕ → S → ℝ≥0)

def Stoch : Prop := ∀ l s, (T l s).mass = 1

def cprod : Chain (S × S') := fun l s => (T l s.1).prod (T' l s.2)

def val : ℕ → S → ℝ≥0
  | 0 => F
  | l + 1 => fun s => T l s (val l) ^ θ

/-- The law of the leaf, weighted by `φ` at each level. -/
def mom : ℕ → S → Meas S
  | 0, s => dirac s
  | l + 1, s => ((T l s).bind (mom l)).smul (φ l s)

/-- The derivative of `val` in `F`, up to the factor `θ ^ l`. -/
def der : ℕ → S → Meas S := mom T fun l s => T l s (val θ T F l) ^ (θ - 1)

variable {θ T T' F φ} {G : S → ℝ≥0}

lemma der_zero (s) : der θ T F 0 s G = G s := rfl

lemma der_succ (l s) :
    der θ T F (l + 1) s G = T l s (val θ T F l) ^ (θ - 1) * T l s fun t => der θ T F l t G := rfl

lemma Stoch.cprod (h : Stoch T) (h' : Stoch T') : Stoch (cprod T T') :=
  fun l s => by simp [Nest.cprod, h l, h' l]

lemma rpow_pred_mul (θ0 : 0 < θ) (x : ℝ≥0) : x ^ (θ - 1) * x = x ^ θ := by
  rw [← NNReal.rpow_add_one'] <;> simp [θ0.ne']

lemma mom_congr {ψ l} (h : ∀ k < l, φ k = ψ k) : mom T φ l = mom T ψ l := by
  induction l with
  --> h : ∀ k < 0, φ k = ψ k  ⊢ mom T φ 0 = mom T ψ 0
  | zero => rfl
  --> ih : (∀ k < l, φ k = ψ k) → mom T φ l = mom T ψ l;  h : ∀ k < l + 1, φ k = ψ k
  --> ⊢ mom T φ (l + 1) = mom T ψ (l + 1)
  | succ l ih => funext s; /-> s : S  ⊢ mom T φ (l + 1) s = mom T ψ (l + 1) s -/ simp [mom, h, ih (by grind)]

lemma mom_mono {ψ : ℕ → S → ℝ≥0} (h : ∀ k s, φ k s ≤ ψ k s) (hF : ∀ s, F s ≤ G s) (l s) :
    mom T φ l s F ≤ mom T ψ l s G := by
  induction l generalizing s with
  --> ⊢ ↑(mom T φ 0 s) F ≤ ↑(mom T ψ 0 s) G
  | zero => exact hF s
  --> ih : ∀ (s : S), ↑(mom T φ l s) F ≤ ↑(mom T ψ l s) G
  --> ⊢ ↑(mom T φ (l + 1) s) F ≤ ↑(mom T ψ (l + 1) s) G
  | succ l ih => exact mul_le_mul' (h _ _) ((T l s).mono ih)

lemma mom_mul (c : ℕ → ℝ≥0) (l s) :
    mom T (fun k s => c k * φ k s) l s G = (∏ k ∈ range l, c k) * mom T φ l s G := by
  induction l generalizing s <;> simp [mom, *, Meas.const_mul, prod_range_succ]; /-> a✝ : ∀ (s : S), ↑(mom T (fun k s => c k * φ k s) n✝ s) G = (∏ k ∈ range n✝, c k) * ↑(mom T φ n✝ s) G  ⊢ c n✝ * φ n✝ s * ((∏ k ∈ range n✝, c k) * ↑(T n✝ s) fun a => ↑(mom T φ n✝ a) G) = (∏ k ∈ range n✝, c k) * c n✝ * (φ n✝ s * ↑(T n✝ s) fun a => ↑(mom T φ n✝ a) G) -/ ring

lemma Stoch.mom (h : Stoch T) : Stoch (mom T fun _ _ => 1) := by
  intro l; /-> l : ℕ  ⊢ ∀ (s : S), (Nest.mom T (fun x x_1 => 1) l s).mass = 1 -/ induction l <;> simp [Nest.mom, *, h _]

lemma exists_paths (T : Chain S) (l s) : ∃ M : Meas ((Fin l → S) × S),
    ∀ φ G, mom T φ l s G = M fun ω => G ω.2 * ∏ k : Fin l, φ k (ω.1 k) := by
  induction l generalizing s with
  --> ⊢ ∃ M, ∀ (φ : ℕ → S → ℝ≥0) (G : S → ℝ≥0), ↑(mom T φ 0 s) G = ↑M fun ω => G ω.2 * ∏ k, φ (↑k) (ω.1 k)
  | zero => exact ⟨dirac (fun _ => s, s), by simp [mom]⟩
  | succ l ih =>
    --> ih : ∀ (s : S), ∃ M, ∀ (φ : ℕ → S → ℝ≥0) (G : S → ℝ≥0), ↑(mom T φ l s) G = ↑M fun ω => G ω.2 * ∏ k, φ (↑k) (ω.1 k)
    --> ⊢ ∃ M, ∀ (φ : ℕ → S → ℝ≥0) (G : S → ℝ≥0), ↑(mom T φ (l + 1) s) G = ↑M fun ω => G ω.2 * ∏ k, φ (↑k) (ω.1 k)
    choose M h using ih
    --> M : S → Meas ((Fin l → S) × S)
    --> h : ∀ (s : S) (φ : ℕ → S → ℝ≥0) (G : S → ℝ≥0), ↑(mom T φ l s) G = ↑(M s) fun ω => G ω.2 * ∏ k, φ (↑k) (ω.1 k)
    refine ⟨((T l s).bind M).map fun ω => (Fin.snoc ω.1 s, ω.2), fun φ G => ?_⟩
    --> φ : ℕ → S → ℝ≥0;  G : S → ℝ≥0
    --> ⊢ ↑(mom T φ (l + 1) s) G = ↑(((T l s).bind M).map fun ω => (Fin.snoc ω.1 s, ω.2)) …
    simp [mom, h, Fin.prod_univ_castSucc, ← mul_assoc, Meas.mul_const, mul_comm (φ l s)]

section hom
variable {F' G' : S' → ℝ≥0} (f : S → S')

lemma val_hom (c d : ℕ → S → ℝ≥0) (hT : ∀ l s g, T l s (fun t => c l t * g (f t)) = d l s * T' l (f s) g)
    (hc : ∀ l s, c (l + 1) s = d l s ^ θ) (hF : ∀ s, F s = c 0 s * F' (f s)) (l) :
    val θ T F l = fun s => c l s * val θ T' F' l (f s) := by
  induction l <;> funext s <;> simp only [val, *, NNReal.mul_rpow]

lemma der_hom (θ0 : 0 < θ) (c d : ℕ → S → ℝ≥0)
    (hT : ∀ l s g, T l s (fun t => c l t * g (f t)) = d l s * T' l (f s) g)
    (hc : ∀ l s, c (l + 1) s = d l s ^ θ) (hF : ∀ s, F s = c 0 s * F' (f s))
    (hG : ∀ s, G s = c 0 s * G' (f s)) (l s) : der θ T F l s G = c l s * der θ T' F' l (f s) G' := by
  induction l generalizing s with
  --> ⊢ ↑(der θ T F 0 s) G = c 0 s * ↑(der θ T' F' 0 (f s)) G'
  | zero => exact hG s
  | succ l ih =>
    --> ih : ∀ (s : S), ↑(der θ T F l s) G = c l s * ↑(der θ T' F' l (f s)) G'
    --> ⊢ ↑(der θ T F (l + 1) s) G = c (l + 1) s * ↑(der θ T' F' (l + 1) (f s)) G'
    simp only [der_succ, ih, val_hom f c d hT hc hF, hT, hc, NNReal.mul_rpow]
    --> ⊢ (d l s ^ (θ - 1) * ↑(T' l (f s)) (val θ T' F' l) ^ (θ - 1) * ↑(T l s) fun t => c l t * ↑(der θ T' F' l (f t)) G') = d l s ^ θ * (↑(T' l (f s)) (val θ T' F' l) ^ (θ - 1) * ↑(T' l (f s)) fun t => ↑(der θ T' F' l t) G')
    rw [← rpow_pred_mul θ0, hT l s (der θ T' F' l · G')]; /-> ⊢ … * (d l s * ↑(T' l (f s)) fun x => ↑(der θ T' F' l x) G') = d l s ^ (θ - 1) * d l s * … -/ ring

lemma val_comp (hT : ∀ l s g, T l s (fun t => g (f t)) = T' l (f s) g) (hF : ∀ s, F s = F' (f s)) (l s) :
    val θ T F l s = val θ T' F' l (f s) := by
  simp [val_hom (θ := θ) (T := T) (T' := T') (F := F) (F' := F') f 1 1 (by simpa) (by simp) (by simpa)]

lemma der_comp (θ0 : 0 < θ) (hT : ∀ l s g, T l s (fun t => g (f t)) = T' l (f s) g)
    (hF : ∀ s, F s = F' (f s)) (hG : ∀ s, G s = G' (f s)) (l s) :
    der θ T F l s G = der θ T' F' l (f s) G' :=
  (der_hom f θ0 1 1 (by simpa using hT) (by simp) (by simpa using hF) (by simpa using hG) l s).trans (one_mul _)

end hom

lemma val_mul (c : ℝ≥0) (l) : val θ T (fun s => c * F s) l = fun s => c ^ θ ^ l * val θ T F l s := by
  induction l <;> simp [val, *, Meas.const_mul, NNReal.mul_rpow, pow_succ, NNReal.rpow_mul]

lemma Stoch.val_const (h : Stoch T) (c : ℝ≥0) (l) : val θ T (fun _ => c) l = fun _ => c ^ θ ^ l := by
  induction l <;> simp [val, *, h _, pow_succ, NNReal.rpow_mul]

lemma Stoch.val_pos (h : Stoch T) (hF : ∀ s, 0 < F s) (l s) : 0 < val θ T F l s := by
  induction l generalizing s with
  --> ⊢ 0 < val θ T F 0 s
  | zero => exact hF s
  --> ih : ∀ (s : S), 0 < val θ T F l s  ⊢ 0 < val θ T F (l + 1) s
  | succ l ih => exact NNReal.rpow_pos (Meas.pos (by simp [h l]) ih)

lemma Stoch.int_val_pos (h : Stoch T) (hF : ∀ s, 0 < F s) (l s) : 0 < T l s (val θ T F l) :=
  Meas.pos (by simp [h l]) (h.val_pos hF l)

variable (θ0 : 0 < θ) (θ1 : θ < 1)
include θ0

lemma val_mono (h : ∀ s, F s ≤ G s) (l s) : val θ T F l s ≤ val θ T G l s := by
  induction l generalizing s with
  --> ⊢ val θ T F 0 s ≤ val θ T G 0 s
  | zero => exact h s
  --> ih : ∀ (s : S), val θ T F l s ≤ val θ T G l s  ⊢ val θ T F (l + 1) s ≤ val θ T G (l + 1) s
  | succ l ih => exact NNReal.rpow_le_rpow ((T l s).mono ih) θ0.le

lemma der_self (l s) : der θ T F l s F = val θ T F l s := by
  induction l generalizing s <;> simp only [der_zero, der_succ, *, rpow_pred_mul, val]

include θ1

lemma Stoch.val_mem (h : Stoch T) {c} (hF : ∀ s, c ≤ F s ∧ F s ≤ 1) (l s) :
    c ≤ val θ T F l s ∧ val θ T F l s ≤ 1 := by
  induction l generalizing s with
  --> ⊢ c ≤ val θ T F 0 s ∧ val θ T F 0 s ≤ 1
  | zero => exact hF s
  | succ l ih =>
    --> ih : ∀ (s : S), c ≤ val θ T F l s ∧ val θ T F l s ≤ 1
    --> ⊢ c ≤ val θ T F (l + 1) s ∧ val θ T F (l + 1) s ≤ 1
    obtain ⟨a, b⟩ := Meas.mem_Icc (h l s) ih
    --> a : c ≤ ↑(T l s) (val θ T F l);  b : ↑(T l s) (val θ T F l) ≤ 1
    exact ⟨a.trans (Real.self_le_rpow_of_le_one (by simp) b θ1.le), NNReal.rpow_le_one b θ0.le⟩

lemma trial {F' : S → ℝ≥0} {κ : ℝ} (κ0 : 0 < κ) (κ1 : κ < 1) (l)
    (h : ∀ s, G s ≤ gm (κ * θ ^ l) (F s) (F' s)) (s) :
    der θ T F l s G ≤ gm κ (val θ T F l s) (val θ T F' l s) := by
  induction l generalizing s κ with
  --> h : ∀ (s : S), G s ≤ gm (κ * θ ^ 0) (F s) (F' s)
  --> ⊢ ↑(der θ T F 0 s) G ≤ gm κ (val θ T F 0 s) (val θ T F' 0 s)
  | zero => simpa [der_zero, val] using h s
  | succ l ih =>
    --> ih : ∀ {κ : ℝ}, 0 < κ → κ < 1 → (∀ (s : S), G s ≤ gm (κ * θ ^ l) (F s) (F' s)) → ∀ (s : S), ↑(der θ T F l s) G ≤ gm κ (val θ T F l s) (val θ T F' l s)
    --> h : ∀ (s : S), G s ≤ gm (κ * θ ^ (l + 1)) (F s) (F' s)
    --> ⊢ ↑(der θ T F (l + 1) s) G ≤ gm κ (val θ T F (l + 1) s) (val θ T F' (l + 1) s)
    have a := mul_pos κ0 θ0
    --> a : 0 < κ * θ
    have b : κ * θ < 1 := by nlinarith
    grw [der_succ, (T l s).mono (ih a b (by rwa [mul_assoc, ← pow_succ'])), Meas.holder _ _ _ a b]
    --> ⊢ ↑(T l s) (val θ T F l) ^ (θ - 1) * gm (κ * θ) (↑(T l s) (val θ T F l)) (↑(T l s) (val θ T F' l)) ≤ …
    simp only [gm, val, ← NNReal.rpow_mul]
    --> ⊢ ↑(T l s) (val θ T F l) ^ (θ - 1) * (↑(T l s) (val θ T F l) ^ (1 - κ * θ) * ↑(T l s) (val θ T F' l) ^ (κ * θ)) ≤ ↑(T l s) (val θ T F l) ^ (θ * (1 - κ)) * ↑(T l s) (val θ T F' l) ^ (θ * κ)
    rw [← mul_assoc, ← NNReal.rpow_add' (by nlinarith)]
    --> ⊢ ↑(T l s) (val θ T F l) ^ (θ - 1 + (1 - κ * θ)) * ↑(T l s) (val θ T F' l) ^ (κ * θ) ≤ …
    apply le_of_eq; /-> ⊢ ↑(T l s) (val θ T F l) ^ (θ - 1 + (1 - κ * θ)) * ↑(T l s) (val θ T F' l) ^ (κ * θ) = ↑(T l s) (val θ T F l) ^ (θ * (1 - κ)) * ↑(T l s) (val θ T F' l) ^ (θ * κ) -/ congr 2 <;> ring

lemma Stoch.der_le (h : Stoch T) {F' G' : S → ℝ≥0} {K : ℝ≥0} (K1 : 1 ≤ K) (h0 : ∀ s, 0 < F' s)
    (hF : ∀ s, F' s ≤ K * F s) (hG : ∀ s, G s ≤ K * G' s) (l s) :
    der θ T F l s G ≤ K ^ 2 * der θ T F' l s G' := by
  have e : der θ T (K * F ·) l s (K * G ·) = K ^ θ ^ l * der θ T F l s G :=
    der_hom id θ0 (fun l _ => K ^ θ ^ l) (fun l _ => K ^ θ ^ l) (by simp [Meas.const_mul])
      (by simp [pow_succ, NNReal.rpow_mul]) (by simp) (by simp) l s
  refine (le_mul_of_one_le_left' (NNReal.one_le_rpow K1 (pow_pos θ0 l).le)).trans ?_
  --> ⊢ K ^ θ ^ l * ↑(der θ T F l s) G ≤ K ^ 2 * ↑(der θ T F' l s) G'
  rw [← e, ← Meas.const_mul]
  --> ⊢ (↑(der θ T (fun x => K * F x) l s) fun x => K * G x) ≤ ↑(der θ T F' l s) fun a => K ^ 2 * G' a
  exact mom_mono (fun k s => NNReal.rpow_le_rpow_of_nonpos (h.int_val_pos h0 _ _)
    (Meas.mono _ (val_mono θ0 hF k)) (by linarith)) (fun s => by grw [hG, sq, mul_assoc]) l s

end
end Nest

end

section -- T.Tree


/-! Trees of labels. A tree gives the mass of each path of labels, and `none` stands for any label. -/

namespace Nest
open Finset Filter Topology
open scoped NNReal
noncomputable section
set_option maxHeartbeats 400000

abbrev Tr (Λ : Type) := (ℕ → Option Λ) → Option Bool → ℝ≥0

variable {S Θ Λ : Type} [Fintype Λ] (θ : ℝ) (P : Chain Θ) (w : Θ → Bool → ℝ≥0) (J : Bool → Bool → ℝ≥0)
  (Q : Chain S) (μ : S → Meas Bool) (φ : ℕ → Option Λ → S → ℝ≥0)

def Tr.sub (x : Tr Λ) (l : ℕ) (n : Λ) : Tr Λ := fun p => x (Function.update p l (some n))

def Tr.leaf (x : Tr Λ) : Meas Bool := ofFun fun σ => x (fun _ => none) (some σ)

def Tr.branch (x : Tr Λ) (l : ℕ) : Meas (Tr Λ) :=
  (ofFun fun n => x.sub l n (fun _ => none) none ^ (1 - θ)).map (x.sub l)

def reply : ℕ → Tr Λ → Θ → ℝ≥0
  | 0, x, a => x.leaf (w a)
  | l + 1, x, a => x.branch θ l fun x => P l a (reply l x) ^ θ

def pair : ℕ → Tr Λ → Tr Λ → ℝ≥0
  | 0, x, y => x.leaf fun σ => y.leaf (J σ)
  | l + 1, x, y => x.branch θ l fun x => y.branch θ l fun y => pair l x y ^ θ

def ind (c : Option Bool) (σ : Bool) : ℝ≥0 := if c.all (· = σ) then 1 else 0

@[simp] lemma ind_none : ind none = fun _ => 1 := rfl

def tree (l : ℕ) (E : Meas S) : Tr Λ := fun p c =>
  E fun s => mom Q (fun k => φ k (p k)) l s fun t => μ t (ind c)

/-- The value of one probe. -/
def port (l : ℕ) (s : S) (a : Θ) : ℝ≥0 := val θ (cprod Q P) (fun x => μ x.1 (w x.2)) l (s, a)

/-- The type of a site at level `l`. -/
def kind (l : ℕ) (s : S) (a : Θ) : ℝ≥0 := Q l s (port θ P w Q μ l · a)

lemma port_succ (l s a) : port θ P w Q μ (l + 1) s a = P l a (kind θ P w Q μ l s) ^ θ :=
  congrArg (· ^ θ) (Meas.comm ..)

structure Labels : Prop where
  any : ∀ l, φ l none = fun _ => 1
  sum : ∀ l s, ∑ n, φ l (some n) s = 1

variable {θ P w J Q μ φ} {ψ : ℕ → Option Λ → S → ℝ≥0}

lemma Labels.split (h : Labels φ) (l) (E : Meas S) (f) : E f = ∑ n, E.dens (φ l (some n)) f := by
  simp [← Meas.sum, ← sum_mul, h.sum]

lemma mom_step {φ ψ : ℕ → S → ℝ≥0} {l} (h : ∀ k ≠ l, φ k = ψ k) (E : Meas S) (G) :
    E (mom Q φ (l + 1) · G) = (E.dens (φ l)).bind (Q l) (mom Q ψ l · G) := by
  simp [mom, mom_congr fun k (hk : k < l) => h k hk.ne]

lemma reply_succ (hQ : Stoch Q) (hμ : ∀ s, (μ s).mass = 1) (h : Labels φ) (l E a) :
    reply θ P w (l + 1) (tree Q μ φ (l + 1) E) a = ∑ n, gm θ (E.dens (φ l (some n))).mass
      (P l a (reply θ P w l (tree Q μ φ l ((E.dens (φ l (some n))).bind (Q l))))) := by
  have this (n) : (tree Q μ φ (l + 1) E).sub l n = tree Q μ φ l ((E.dens (φ l (some n))).bind (Q l)) := by
    funext p c
    --> p : ℕ → Option Λ;  c : Option Bool
    --> ⊢ (tree Q μ φ (l + 1) E).sub l n p c = tree Q μ φ l ((E.dens (φ l (some n))).bind (Q l)) p c
    exact (mom_step (ψ := fun k => φ k (p k)) (by simp +contextual) ..).trans (by simp [tree])
  simp [reply, Tr.branch, this, gm, tree, h.any, hμ, hQ.mom _, hQ _]

variable (θ0 : 0 < θ) (θ1 : θ < 1)
include θ0 θ1

lemma continuous_pair (l) {x y : Tr Λ × Tr Λ → Tr Λ} (hx : Continuous x) (hy : Continuous y) :
    Continuous fun z => pair θ J l (x z) (y z) := by
  have := sub_pos.2 θ1
  --> this : 0 < 1 - θ
  induction l generalizing x y with
  --> ⊢ Continuous fun z => pair θ J 0 (x z) (y z)
  | zero => simp only [pair, Tr.leaf, ofFun_int]; /-> ⊢ Continuous fun z => ∑ a, x z (fun x => none) (some a) * ∑ a_1, y z (fun x => none) (some a_1) * J a a_1 -/ fun_prop
  | succ l ih =>
    --> ih : ∀ {x y : Tr Λ × Tr Λ → Tr Λ}, Continuous x → Continuous y → Continuous fun z => pair θ J l (x z) (y z)
    --> ⊢ Continuous fun z => pair θ J (l + 1) (x z) (y z)
    have this (a b) := @ih (x · |>.sub l a) (y · |>.sub l b) (by unfold Tr.sub; fun_prop) (by unfold Tr.sub; /-> a b : Λ  ⊢ Continuous fun x p => y x (Function.update p l (some b)) -/ fun_prop)
    --> this : ∀ (a b : Λ), Continuous fun z => pair θ J l ((x z).sub l a) ((y z).sub l b)
    refine continuous_finsetSum _ fun a _ => .mul ?_ (continuous_finsetSum _ fun b _ =>
      .mul ?_ ((NNReal.continuous_rpow_const θ0.le).comp (this a b))) <;>
      unfold Tr.sub <;> fun_prop (disch := positivity)

lemma continuous_reply (l a) : Continuous fun x : Tr Λ => reply θ P w l x a := by
  have := sub_pos.2 θ1
  --> this : 0 < 1 - θ
  induction l generalizing a with
  --> ⊢ Continuous fun x => reply θ P w 0 x a
  | zero => simp only [reply, Tr.leaf, ofFun_int]; /-> ⊢ Continuous fun x => ∑ a_1, x (fun x => none) (some a_1) * w a a_1 -/ fun_prop
  | succ l ih =>
    --> ih : ∀ (a : Θ), Continuous fun x => reply θ P w l x a  ⊢ Continuous fun x => reply θ P w (l + 1) x a
    simp only [reply, Tr.branch, Meas.map_int, ofFun_int]
    --> ⊢ Continuous fun x => ∑ a_1, x.sub l a_1 (fun x => none) none ^ (1 - θ) * ↑(P l a) (reply θ P w l (x.sub l a_1)) ^ θ
    unfold Tr.sub
    --> ⊢ Continuous fun x => ∑ a_1, x (Function.update (fun x => none) l (some a_1)) none ^ (1 - θ) * ↑(P l a) (reply θ P w l fun p => x (Function.update p l (some a_1))) ^ θ
    refine continuous_finsetSum _ fun n _ => .mul ?_ ((NNReal.continuous_rpow_const θ0.le).comp
      (Meas.continuous _ ((continuous_pi ih).comp ?_))) <;> fun_prop (disch := positivity)

theorem le_reply (hQ : Stoch Q) (hμ : ∀ s, (μ s).mass = 1) (h : Labels φ) (l) (E : Meas S) (a) :
    E (port θ P w Q μ l · a) ≤ reply θ P w l (tree Q μ φ l E) a := by
  induction l generalizing E a with
  | zero =>
    --> ⊢ (↑E fun x => port θ P w Q μ 0 x a) ≤ reply θ P w 0 (tree Q μ φ 0 E) a
    simp only [reply, Tr.leaf, tree, mom, port, val, ofFun_int, dirac_int, ← Meas.mul_const, ← Meas.sum]
    --> ⊢ (↑E fun x => ↑(μ x) (w a)) ≤ ↑E fun a_1 => ↑(μ a_1) fun a_2 => ∑ i, ind (some i) a_2 * w a i
    gcongr with s σ; /-> s : S;  σ : Bool  ⊢ w a σ ≤ ∑ i, ind (some i) σ * w a i -/ simp [ind]
  | succ l ih =>
    --> ih : ∀ (E : Meas S) (a : Θ), (↑E fun x => port θ P w Q μ l x a) ≤ reply θ P w l (tree Q μ φ l E) a
    --> ⊢ (↑E fun x => port θ P w Q μ (l + 1) x a) ≤ reply θ P w (l + 1) (tree Q μ φ (l + 1) E) a
    simp only [reply_succ hQ hμ h, h.split l E, port_succ]
    --> ⊢ (∑ n, ↑(E.dens (φ l (some n))) fun x => ↑(P l a) (kind θ P w Q μ l x) ^ θ) ≤ ∑ n, gm θ (E.dens (φ l (some n))).mass (↑(P l a) (reply θ P w l (tree Q μ φ l ((E.dens (φ l (some n))).bind (Q l)))))
    gcongr with n
    --> n : Λ;  a✝ : n ∈ univ  ⊢ (↑(E.dens (φ l (some n))) …) ≤ …
    grw [Meas.jensen _ _ θ0 θ1, Meas.comm]
    --> ⊢ gm θ (E.dens (φ l (some n))).mass (↑(P l a) fun b => ↑(E.dens (φ l (some n))) fun a => kind θ P w Q μ l a b) ≤ …
    gcongr with b
    --> b : Θ  ⊢ (↑(E.dens (φ l (some n))) fun a => kind θ P w Q μ l a b) ≤ reply θ P w l … b
    exact ih ((E.dens _).bind (Q l)) b

/-- Labels that see the type at every other level lose only a power `θ`. -/
theorem reply_le (hQ : Stoch Q) (hP : Stoch P) (hμ : ∀ s, (μ s).mass = 1) (h : Labels φ) (hw : ∀ a σ, w a σ ≤ 1)
    {K : ℝ≥0} (K1 : 1 ≤ K) (b : Bool)
    (obs : ∀ l n, l.bodd = b → ∃ y : Θ → ℝ≥0, ∀ s, φ l (some n) s ≠ 0 →
      ∀ a, kind θ P w Q μ l s a ≤ y a ∧ y a ≤ K * kind θ P w Q μ l s a)
    (c : Λ → ℝ≥0) (c1 : ∑ n, c n = 1) (blind : ∀ l, l.bodd ≠ b → ∀ n, φ l (some n) = fun _ => c n) (l E a) :
    reply θ P w l (tree Q μ φ l E) a ≤ K ^ l * gm θ E.mass (E (port θ P w Q μ l · a)) := by
  have le {x : ℝ≥0} (h : 1 ≤ x) : x ^ θ ≤ x := Real.rpow_le_self_of_one_le h θ1.le
  suffices reply θ P w l (tree Q μ φ l E) a ≤
      K ^ l * if l.bodd = b then gm θ E.mass (E (port θ P w Q μ l · a)) else E (port θ P w Q μ l · a ^ θ) by
    --> this : reply θ P w l (tree Q μ φ l E) a ≤ K ^ l * if l.bodd = b then gm θ E.mass (↑E fun x => port θ P w Q μ l x a) else ↑E fun x => port θ P w Q μ l x a ^ θ
    grw [this]; split_ifs; /-> h✝ : l.bodd = b  ⊢ … ≤ K ^ l * gm θ E.mass (↑E fun x => port θ P w Q μ l x a) -/ exacts [le_rfl, by grw [E.jensen _ θ0 θ1]]
  induction l generalizing E a with
  | zero =>
    --> ⊢ reply θ P w 0 (tree Q μ φ 0 E) a ≤ K ^ 0 * if Nat.bodd 0 = b then gm θ E.mass (↑E fun x => port θ P w Q μ 0 x a) else ↑E fun x => port θ P w Q μ 0 x a ^ θ
    trans E (port θ P w Q μ 0 · a ^ θ)
    --> ⊢ reply θ P w 0 (tree Q μ φ 0 E) a ≤ ↑E fun x => port θ P w Q μ 0 x a ^ θ
    · simp only [reply, Tr.leaf, tree, mom, port, val, ofFun_int, dirac_int, ← Meas.mul_const, ← Meas.sum]
      --> ⊢ (↑E fun a_1 => ↑(μ a_1) fun a_2 => ∑ i, ind (some i) a_2 * w a i) ≤ ↑E fun x => ↑(μ x) (w a) ^ θ
      gcongr with s
      --> s : S  ⊢ (↑(μ s) fun a_1 => ∑ i, ind (some i) a_1 * w a i) ≤ ↑(μ s) (w a) ^ θ
      exact le_trans (b := μ s (w a)) (by simp [ind])
        (Real.self_le_rpow_of_le_one (by simp) (((μ s).mono (hw a)).trans (hμ s).le) θ1.le)
    --> ⊢ (↑E fun x => port θ P w Q μ 0 x a ^ θ) ≤ …
    · split_ifs <;> simp [E.jensen _ θ0 θ1]
  | succ l ih =>
    --> ih : ∀ (E : Meas S) (a : Θ), reply θ P w l (tree Q μ φ l E) a ≤ K ^ l * if l.bodd = b then gm θ E.mass (↑E fun x => port θ P w Q μ l x a) else ↑E fun x => port θ P w Q μ l x a ^ θ
    --> ⊢ reply θ P w (l + 1) (tree Q μ φ (l + 1) E) a ≤ K ^ (l + 1) * if (l + 1).bodd = b then gm θ E.mass (↑E fun x => port θ P w Q μ (l + 1) x a) else ↑E fun x => port θ P w Q μ (l + 1) x a ^ θ
    have Kl := le (one_le_pow₀ (n := l) K1)
    --> Kl : (K ^ l) ^ θ ≤ K ^ l
    rw [reply_succ hQ hμ h]
    --> ⊢ ∑ n, gm θ (E.dens (φ l (some n))).mass (↑(P l a) (reply θ P w l (tree Q μ φ l ((E.dens (φ l (some n))).bind (Q l))))) ≤ …
    by_cases hl : l.bodd = b
    --> hl : l.bodd = b
    · simp only [if_pos hl] at ih
      --> ih : ∀ (E : Meas S) (a : Θ), reply θ P w l (tree Q μ φ l E) a ≤ K ^ l * …
      rw [if_neg (by simp [hl]), h.split l, mul_sum]
      --> ⊢ … ≤ ∑ i, K ^ (l + 1) * ↑(E.dens (φ l (some i))) …
      gcongr with n
      --> n : Λ;  a✝ : n ∈ univ  ⊢ … ≤ K ^ (l + 1) * ↑(E.dens (φ l (some n))) …
      obtain ⟨y, hy⟩ := obs l n hl
      --> y : Θ → ℝ≥0
      --> hy : ∀ (s : S), φ l (some n) s ≠ 0 → ∀ (a : Θ), kind θ P w Q μ l s a ≤ y a ∧ y a ≤ K * kind θ P w Q μ l s a
      have on {f g : S → ℝ≥0} (H : ∀ s, φ l (some n) s ≠ 0 → f s ≤ g s) :
          E.dens (φ l (some n)) f ≤ E.dens (φ l (some n)) g :=
        E.mono fun s => by by_cases h : φ l (some n) s = 0; /-> f g : S → ℝ≥0;  H : ∀ (s : S), φ l (some n) s ≠ 0 → f s ≤ g s;  s : S;  h : φ l (some n) s = 0  ⊢ φ l (some n) s * f s ≤ φ l (some n) s * g s -/ exacts [by simp [h], by grw [H s h]]
      generalize E.dens (φ l (some n)) = E at *
      --> on : ∀ {f g : S → ℝ≥0}, (∀ (s : S), φ l (some n) s ≠ 0 → f s ≤ g s) → ↑E f ≤ ↑E g
      --> ⊢ gm θ E.mass (↑(P l a) (reply θ P w l (tree Q μ φ l (E.bind (Q l))))) ≤ K ^ (l + 1) * ↑E …
      have this (a) : reply θ P w l (tree Q μ φ l (E.bind (Q l))) a ≤ E.mass * (K ^ l * y a ^ θ) := by
        have : E.bind (Q l) (port θ P w Q μ l · a) ≤ _ := on fun s hs => (hy s hs a).1
        --> this : (↑(E.bind (Q l)) fun x => port θ P w Q μ l x a) ≤ ↑E fun s => y a
        grw [ih, this]; /-> ⊢ K ^ l * gm θ (E.bind (Q l)).mass (↑E fun s => y a) ≤ E.mass * (K ^ l * y a ^ θ) -/ simp [hQ l, gm_mul_right, mul_left_comm]
      grw [Meas.mono _ this, Meas.const_mul, Meas.const_mul, (P l a).jensen _ θ0 θ1, hP l, gm_one, gm_mul_right,
        gm_self, ← Meas.const, ← Meas.const_mul]
      --> ⊢ (↑E fun x => (K ^ l * ↑(P l a) y ^ θ) ^ θ) ≤ ↑E fun a_1 => K ^ (l + 1) * port θ P w Q μ (l + 1) a_1 a ^ θ
      refine on fun s hs => ?_
      --> s : S;  hs : φ l (some n) s ≠ 0
      --> ⊢ (K ^ l * ↑(P l a) y ^ θ) ^ θ ≤ K ^ (l + 1) * port θ P w Q μ (l + 1) s a ^ θ
      grw [(P l a).mono fun a => (hy s hs a).2, Meas.const_mul, NNReal.mul_rpow (x := K), le K1, port_succ,
        NNReal.mul_rpow, NNReal.mul_rpow, le K1, Kl, pow_succ, mul_assoc]
    --> hl : ¬l.bodd = b
    · simp only [if_neg hl] at ih
      --> ih : ∀ (E : Meas S) (a : Θ), reply θ P w l (tree Q μ φ l E) a ≤ K ^ l * ↑E fun x => port θ P w Q μ l x a ^ θ
      rw [if_pos (by simpa [Bool.eq_not] using hl), ← mul_one (_ * _), ← c1, mul_sum]
      --> ⊢ … ≤ ∑ i, K ^ (l + 1) * … * c i
      gcongr with n
      --> n : Λ;  a✝ : n ∈ univ
      --> ⊢ gm θ (E.dens (φ l (some n))).mass (↑(P l a) (reply θ P w l (tree Q μ φ l ((E.dens (φ l (some n))).bind (Q l))))) ≤ K ^ (l + 1) * gm θ E.mass (↑E fun x => port θ P w Q μ (l + 1) x a) * c n
      have : P l a (fun a => E fun s => Q l s (port θ P w Q μ l · a ^ θ)) ≤ E (port θ P w Q μ (l + 1) · a) := by
        simp only [(P l a).comm]
        --> ⊢ (↑E fun b => ↑(Q l b) fun b => ↑(P l a) fun a => port θ P w Q μ l b a ^ θ) ≤ …
        refine E.mono fun s => ((cprod Q P l (s, a)).jensen _ θ0 θ1).trans ?_
        --> s : S
        --> ⊢ gm θ (cprod Q P l (s, a)).mass (↑(cprod Q P l (s, a)) (val θ (cprod Q P) (fun x => ↑(μ x.1) (w x.2)) l)) ≤ port θ P w Q μ (l + 1) s a
        rw [hQ.cprod hP, gm_one]; /-> ⊢ ↑(cprod Q P l (s, a)) (val θ (cprod Q P) (fun x => ↑(μ x.1) (w x.2)) l) ^ θ ≤ port θ P w Q μ (l + 1) s a -/ rfl
      grw [Meas.mono _ (ih _)]
      --> ⊢ gm θ (E.dens (φ l (some n))).mass (↑(P l a) fun a => K ^ l * ↑… fun x => port θ P w Q μ l x a ^ θ) ≤ …
      simp only [blind l hl, Meas.bind_int, Meas.dens_int, Meas.const_mul, mass_dens, Meas.const]
      --> ⊢ gm θ (E.mass * c n) (K ^ l * (c n * ↑(P l a) fun a => ↑E fun a_1 => ↑(Q l a_1) fun x => port θ P w Q μ l x a ^ θ)) ≤ …
      grw [this, mul_comm (K ^ l), gm_mul_right, Kl, mul_comm (c n), gm_mul, gm_self, mul_comm,
        pow_le_pow_right₀ K1 l.le_succ, mul_assoc]

theorem le_pair (hQ : Stoch Q) {μ : S → Meas (Bool → Bool)} (hμ : ∀ s, (μ s).mass = 1) (h : Labels φ)
    (h' : Labels ψ) (l) (E : Meas S) (x y : Tr Λ)
    (H : ∀ p c q d, E (mom Q (fun k s => φ k (p k) s * ψ k (q k) s) l · fun t =>
      μ t fun σ => ind c (σ true) * ind d (σ false)) ≤ x p c * y q d) :
    E (val θ Q (fun s => μ s fun σ => J (σ true) (σ false)) l) ≤ pair θ J l x y := by
  induction l generalizing E x y with
  | zero =>
    --> H : ∀ (p : ℕ → Option Λ) (c : Option Bool) (q : ℕ → Option Λ) (d : Option Bool), (↑E fun x => ↑(mom Q … 0 x) …) ≤ x p c * y q d
    --> ⊢ ↑E (val θ Q (fun s => ↑(μ s) fun σ => J (σ true) (σ false)) 0) ≤ pair θ J 0 x y
    simp only [pair, Tr.leaf, ofFun_int, mul_sum, ← mul_assoc]
    --> ⊢ … ≤ ∑ x_1, ∑ x_2, x (fun x => none) (some x_1) * y (fun x => none) (some x_2) * J x_1 x_2
    refine le_trans ?_ (sum_le_sum fun a _ => sum_le_sum fun b _ => mul_le_mul' (H ..) le_rfl)
    --> ⊢ … ≤ ∑ i, ∑ i_1, (↑E fun x => ↑(mom Q (fun k s => φ k none s * ψ k none s) 0 x) fun t => ↑(μ t) fun σ => ind (some i) (σ true) * ind (some i_1) (σ false)) * J i i_1
    simp only [mom, val, dirac_int, ← Meas.mul_const, ← Meas.sum]
    --> ⊢ (↑E fun s => …) ≤ ↑E fun a => ↑(μ a) fun a => ∑ i, ∑ i_1, ind (some i) (a true) * ind (some i_1) (a false) * J i i_1
    simp [ind]
  | succ l ih =>
    --> ih : ∀ (E : Meas S) (x y : Tr Λ), (∀ (p : ℕ → Option Λ) (c : Option Bool) (q : ℕ → Option Λ) (d : Option Bool), (↑E fun x => ↑(mom Q (fun k s => φ k (p k) s * ψ k (q k) s) l x) fun t => ↑(μ t) fun σ => ind c (σ true) * ind d (σ false)) ≤ x p c * y q d) → ↑E (val θ Q (fun s => ↑(μ s) fun σ => J (σ true) (σ false)) l) ≤ pair θ J l x y
    --> H : ∀ (p : ℕ → Option Λ) (c : Option Bool) (q : ℕ → Option Λ) (d : Option Bool), (↑E fun x => ↑(mom Q … (l + 1) x) …) ≤ x p c * y q d
    --> ⊢ ↑E (val θ Q (fun s => ↑(μ s) fun σ => J (σ true) (σ false)) (l + 1)) ≤ pair θ J (l + 1) x y
    simp only [pair, Tr.branch, Meas.map_int, ofFun_int, mul_sum, ← mul_assoc, ← NNReal.mul_rpow]
    --> ⊢ … ≤ ∑ x_1, ∑ x_2, (x.sub l x_1 (fun x => none) none * y.sub l x_2 (fun x => none) none) ^ (1 - θ) * pair θ J l (x.sub l x_1) (y.sub l x_2) ^ θ
    simp only [← gm.eq_1, h.split l E, h'.split l (E.dens _), val]
    --> ⊢ (∑ x, ∑ n, ↑((E.dens (φ l (some x))).dens (ψ l (some n))) fun s => ↑(Q l s) (val θ Q … l) ^ θ) ≤ ∑ x_1, ∑ x_2, gm θ … (pair θ J l (x.sub l x_1) (y.sub l x_2))
    gcongr with a _ b
    --> a : Λ;  a✝¹ : a ∈ univ;  b : Λ;  a✝ : b ∈ univ
    --> ⊢ (↑((E.dens (φ l (some a))).dens (ψ l (some b))) …) ≤ gm θ (x.sub l a (fun x => none) none * y.sub l b (fun x => none) none) (pair θ J l (x.sub l a) (y.sub l b))
    have this (p c q d) : ((E.dens (φ l (some a))).dens (ψ l (some b))).bind (Q l)
        (mom Q (fun k s => φ k (p k) s * ψ k (q k) s) l · fun t => μ t fun σ => ind c (σ true) * ind d (σ false))
        ≤ x.sub l a p c * y.sub l b q d := by
      refine le_trans ?_ (H ..)
      --> ⊢ … ≤ ↑E fun x => ↑(mom Q (fun k s => φ k (Function.update p l (some a) k) s * ψ k (Function.update q l (some b) k) s) (l + 1) x) fun t => ↑(μ t) fun σ => ind c (σ true) * ind d (σ false)
      rw [mom_step (ψ := fun k s => φ k (p k) s * ψ k (q k) s) (by simp +contextual)]
      --> ⊢ … ≤ ↑((E.dens fun s => φ l (Function.update p l (some a) l) s * ψ l (Function.update q l (some b) l) s).bind (Q l)) fun x => ↑(mom Q (fun k s => φ k (p k) s * ψ k (q k) s) l x) …
      simp [mul_assoc]
    grw [Meas.jensen _ _ θ0 θ1]
    --> ⊢ gm θ ….mass (↑((E.dens (φ l (some a))).dens (ψ l (some b))) fun s => …) ≤ …
    refine gm_mono θ0 θ1 ?_ (ih _ _ _ this)
    --> ⊢ … ≤ x.sub l a (fun x => none) none * y.sub l b (fun x => none) none
    simpa [h.any, h'.any, hμ, hQ.mom _, hQ _] using this (fun _ => none) none (fun _ => none) none

end
end Nest

end

section -- T.Dense


/-! The functions `(1 + t · z) ^ γ` span a dense subspace. -/

namespace Nest
open Finset Filter Topology
open scoped NNReal
noncomputable section
set_option maxHeartbeats 400000

abbrev Box (Θ : Type) := Θ → Set.Icc (0 : ℝ≥0) 1

variable {Θ I : Type} [Fintype Θ] [Fintype I] {γ : ℝ}

def lin (t : Θ → ℝ≥0) (z : Box Θ) : ℝ≥0 := 1 + ∑ a, t a * z a

lemma lin_pos (t) (z : Box Θ) : 0 < lin t z := by unfold lin; /-> ⊢ 0 < 1 + ∑ a, t a * ↑(z a) -/ positivity

@[fun_prop] lemma continuous_lin (t : Θ → ℝ≥0) : Continuous (lin t) := by unfold lin; /-> ⊢ Continuous fun z => 1 + ∑ a, t a * ↑(z a) -/ fun_prop

def gen (γ : ℝ) (t : Θ → ℝ≥0) : C(Box Θ, ℝ) :=
  ⟨fun z => lin t z ^ γ, .rpow_const (by fun_prop) fun z => by simp [(lin_pos t z).ne']⟩

lemma gen_step {V : Submodule ℝ C(Box Θ, ℝ)} (hV : IsClosed (V : Set C(Box Θ, ℝ))) (γ0 : γ ≠ 0) {f}
    (h : ∀ t, f * gen γ t ∈ V) (a t) : ⟨fun z => z a, by fun_prop⟩ * f * gen (γ - 1) t ∈ V := by
  classical
  obtain ⟨D, D1, D0, hD⟩ : ∃ D : ℝ≥0 → ℝ, Continuous D ∧ D 0 = γ ∧ ∀ u : ℝ≥0, (1 + u : ℝ) ^ γ = u * D u + 1 := by
    refine ⟨fun u => dslope (· ^ γ) (1 : ℝ) (1 + u), ?_, by simp [Real.deriv_rpow_const], fun u => ?_⟩
    --> ⊢ Continuous fun u => dslope (fun x => x ^ γ) 1 (1 + ↑u)
    · exact ((continuousOn_dslope (Ioi_mem_nhds one_pos)).2 ⟨.rpow_const continuousOn_id fun _ h => .inl h.ne',
        by fun_prop (disch := simp)⟩).comp_continuous (by fun_prop) fun u => Set.mem_Ioi.2 (by positivity)
    --> u : ℝ≥0  ⊢ (1 + ↑u) ^ γ = ↑u * (fun u => dslope (fun x => x ^ γ) 1 (1 + ↑u)) u + 1
    · simpa [sub_eq_iff_eq_add] using (sub_smul_dslope (· ^ γ) (1 : ℝ) (1 + u)).symm
  let Φ : C(ℝ≥0, C(Box Θ, ℝ)) := .curry ⟨fun p => p.2 a * f p.2 * gen (γ - 1) t p.2 *
    D (p.1 * p.2 a / lin t p.2), by fun_prop (disch := exact fun _ => (lin_pos _ _).ne')⟩
  have : Φ 0 ∈ V := by
    refine hV.mem_of_tendsto (b := 𝓝[>] 0) Φ.continuous.continuousWithinAt
      (eventually_nhdsWithin_of_forall fun u (hu : 0 < u) => ?_)
    --> u : ℝ≥0;  hu : 0 < u  ⊢ Φ u ∈ ↑V
    rw [SetLike.mem_coe]
    --> ⊢ Φ u ∈ V
    convert V.smul_mem (u : ℝ)⁻¹ (V.sub_mem (h (t + Pi.single a u)) (h t)) using 1
    --> ⊢ Φ u = (↑u)⁻¹ • (f * gen γ (t + Pi.single a u) - f * gen γ t)
    ext z
    --> z : Box Θ  ⊢ (Φ u) z = ((↑u)⁻¹ • (f * gen γ (t + Pi.single a u) - f * gen γ t)) z
    have := lin_pos t z
    --> this : 0 < lin t z
    have e : lin (t + Pi.single a u) z = lin t z * (1 + u * z a / lin t z) := by
      field_simp; /-> ⊢ lin (t + Pi.single a u) z = lin t z + u * ↑(z a) -/ simp [lin, add_mul, sum_add_distrib, Pi.single_apply, add_assoc]
    simp [Φ, gen, e, -NNReal.coe_div]
    --> ⊢ ↑↑(z a) * f z * ↑(lin t z) ^ (γ - 1) * D (u * ↑(z a) / lin t z) = (↑u)⁻¹ * (f z * (↑(lin t z) * (1 + ↑(u * ↑(z a) / lin t z))) ^ γ - f z * ↑(lin t z) ^ γ)
    rw [Real.mul_rpow (by simp) (by positivity), hD, Real.rpow_sub_one (by positivity)]
    --> ⊢ ↑↑(z a) * f z * (↑(lin t z) ^ γ / ↑(lin t z)) * D (u * ↑(z a) / lin t z) = (↑u)⁻¹ * (f z * (↑(lin t z) ^ γ * (↑(u * ↑(z a) / lin t z) * D (u * ↑(z a) / lin t z) + 1)) - f z * ↑(lin t z) ^ γ)
    push_cast; field_simp; /-> ⊢ ↑↑(z a) * f z * D (u * ↑(z a) / lin t z) * ↑u = f z * (↑↑(z a) * D (u * ↑(z a) / lin t z) * ↑u + ↑(lin t z) - ↑(lin t z)) -/ ring
  convert V.smul_mem γ⁻¹ this using 1
  --> ⊢ { toFun := fun z => ↑↑(z a), continuous_toFun := ⋯ } * f * gen (γ - 1) t = γ⁻¹ • Φ 0
  ext z; simp [Φ, D0]; /-> z : Box Θ  ⊢ ↑↑(z a) * f z * (gen (γ - 1) t) z = γ⁻¹ * (↑↑(z a) * f z * (gen (γ - 1) t) z * γ) -/ field_simp

lemma mem_of_gen (V : Submodule ℝ C(Box Θ, ℝ)) (hV : IsClosed (V : Set C(Box Θ, ℝ))) (γ0 : γ < 0)
    (h : ∀ t, gen γ t ∈ V) (f) : f ∈ V := by
  let x (a : Θ) : C(Box Θ, ℝ) := ⟨fun z => z a, by fun_prop⟩
  have : (Algebra.adjoin ℝ (Set.range x)).toSubmodule ≤ V := by
    rw [Algebra.adjoin_eq_span, Submodule.span_le]
    --> ⊢ ↑(Submonoid.closure (Set.range x)) ⊆ ↑V
    intro f hf
    --> hf : f ∈ ↑(Submonoid.closure (Set.range x))  ⊢ f ∈ ↑V
    obtain ⟨γ, -, h⟩ : ∃ γ < 0, ∀ t, f * gen γ t ∈ V := by
      induction hf using Submonoid.closure_induction_left with
      --> ⊢ ∃ γ < 0, ∀ (t : Θ → ℝ≥0), 1 * gen γ t ∈ V
      | one => exact ⟨γ, γ0, by simpa⟩
      | mul_left _ ha f _ ih =>
        --> ha : x✝ ∈ Set.range x;  hy✝ : f ∈ Submonoid.closure (Set.range x)
        --> ih : ∃ γ < 0, ∀ (t : Θ → ℝ≥0), f * gen γ t ∈ V  ⊢ ∃ γ < 0, ∀ (t : Θ → ℝ≥0), x✝ * f * gen γ t ∈ V
        obtain ⟨⟨a, rfl⟩, γ, γ0, h⟩ := And.intro ha ih
        --> γ0✝ : γ✝ < 0;  h✝ : ∀ (t : Θ → ℝ≥0), gen γ✝ t ∈ V;  a : Θ;  ha : x a ∈ Set.range x
        --> h : ∀ (t : Θ → ℝ≥0), f * gen γ t ∈ V  ⊢ ∃ γ < 0, ∀ (t : Θ → ℝ≥0), x a * f * gen γ t ∈ V
        exact ⟨γ - 1, by linarith, gen_step hV γ0.ne h a⟩
    rw [SetLike.mem_coe]; convert h 0; ext; /-> a✝ : Box Θ  ⊢ f a✝ = (f * gen γ 0) a✝ -/ simp [gen, lin]
  refine closure_minimal this hV
    (ContinuousMap.continuousMap_mem_subalgebra_closure_of_separatesPoints _ (fun y z h => ?_) f)
  --> y z : Box Θ;  h : y ≠ z  ⊢ ∃ f ∈ (fun f => ⇑f) '' ↑(Algebra.adjoin ℝ (Set.range x)), f y ≠ f z
  obtain ⟨a, ha⟩ := Function.ne_iff.1 h
  --> a : Θ;  ha : y a ≠ z a
  exact ⟨_, ⟨x a, Algebra.subset_adjoin ⟨a, rfl⟩, rfl⟩, by simpa [x, Subtype.ext_iff] using ha⟩

lemma prod_mem_of_gen (V : Submodule ℝ C(I → Box Θ, ℝ)) (hV : IsClosed (V : Set C(I → Box Θ, ℝ))) (γ0 : γ < 0)
    (h : ∀ t : I → _, ∏ i, (gen γ (t i)).comp (.eval i) ∈ V) (F : I → C(Box Θ, ℝ)) :
    ∏ i, (F i).comp (.eval i) ∈ V := by
  classical
  suffices ∀ s : Finset I, (∀ i ∉ s, ∃ t, gen γ t = F i) → ∏ i, (F i).comp (.eval i) ∈ V from this univ (by simp)
  intro s hs
  --> s : Finset I;  hs : ∀ i ∉ s, ∃ t, gen γ t = F i
  induction s using Finset.induction generalizing F with
  --> hs : ∀ i ∉ ∅, ∃ t, gen γ t = F i
  | empty => choose t ht using fun i => hs i (by simp); /-> t : I → Θ → ℝ≥0;  ht : ∀ (i : I), gen γ (t i) = F i -/ simpa only [ht] using h t
  | insert i s _ ih =>
    --> i : I;  a✝ : i ∉ s
    --> ih : ∀ (F : I → C(Box Θ, ℝ)), (∀ i ∉ s, ∃ t, gen γ t = F i) → ∏ i, (F i).comp (ContinuousMap.eval i) ∈ V
    --> hs : ∀ i_1 ∉ insert i s, ∃ t, gen γ t = F i_1
    rw [Fintype.prod_eq_mul_prod_compl i]
    --> ⊢ (F i).comp (ContinuousMap.eval i) * ∏ i ∈ {i}ᶜ, (F i).comp (ContinuousMap.eval i) ∈ V
    let e : C(I → Box Θ, Box Θ) := .eval i
    refine mem_of_gen (V.comap (LinearMap.mulRight ℝ _ ∘ₗ (e.compRightAlgHom ℝ ℝ).toLinearMap))
      (hV.preimage (by exact e.continuous_precomp.mul continuous_const)) γ0 (fun t => ?_) (F i)
    --> t : Θ → ℝ≥0
    --> ⊢ gen γ t ∈ Submodule.comap (LinearMap.mulRight ℝ (∏ i ∈ {i}ᶜ, (F i).comp (ContinuousMap.eval i)) ∘ₗ (ContinuousMap.compRightAlgHom ℝ ℝ e).toLinearMap) V
    have := ih (Function.update F i (gen γ t)) fun j hj => by by_cases j = i <;> simp [*]
    --> this : ∏ i_1, (Function.update F i (gen γ t) i_1).comp (ContinuousMap.eval i_1) ∈ V
    rwa [Fintype.prod_eq_mul_prod_compl i, Function.update_self,
      prod_congr rfl fun j hj => by rw [Function.update_of_ne (by simpa using hj)]] at this

theorem tendsto_of_gen {ι : Type*} {𝓕 : Filter ι} (M N : ι → Meas (I → Box Θ)) (hM : ∀ k, (M k).mass ≤ 1)
    (hN : ∀ k, (N k).mass ≤ 1) (γ0 : γ < 0) (Δ : (I → Box Θ → ℝ≥0) → ι → ℝ)
    (hΔ : ∀ F k, Δ F k = M k (fun z => ∏ i, F i (z i)) - N k fun z => ∏ i, F i (z i))
    (h : ∀ t : I → _, Tendsto (Δ fun i z => lin (t i) z ^ γ) 𝓕 (𝓝 0)) (F) (hF : ∀ i, Continuous (F i)) :
    Tendsto (Δ F) 𝓕 (𝓝 0) := by
  choose E E1 E2 using Meas.exists_real (α := I → Box Θ)
  --> E : Meas (I → Box Θ) → ((I → Box Θ) → ℝ) →ₗ[ℝ] ℝ
  --> E1 : ∀ (M : Meas (I → Box Θ)) (f : (I → Box Θ) → ℝ≥0), ↑(↑M f) = (E M) fun a => ↑(f a)
  --> E2 : ∀ (M : Meas (I → Box Θ)) (f : (I → Box Θ) → ℝ) (g : (I → Box Θ) → ℝ≥0), (∀ (a : I → Box Θ), |f a| ≤ ↑(g a)) → |(E M) f| ≤ ↑(↑M g)
  let D (k) (f : C(I → Box Θ, ℝ)) := (E (M k) - E (N k)) f
  have e (F) : Δ F = fun k => (E (M k) - E (N k)) (∏ i, fun z => (F i (z i) : ℝ)) := by
    ext; /-> x✝ : ι  ⊢ Δ F x✝ = (E (M x✝) - E (N x✝)) (∏ i, fun z => ↑(F i (z i))) -/ simp [hΔ, E1, prod_fn]
  let V : Submodule ℝ C(I → Box Θ, ℝ) :=
    { carrier := {f | Tendsto (D · f) 𝓕 (𝓝 0)}
      add_mem' a b := by simpa [D, -LinearMap.sub_apply] using Tendsto.add a b
      zero_mem' := by simp [D, tendsto_const_nhds]
      smul_mem' c f a := by simpa [D, -LinearMap.sub_apply] using Tendsto.const_mul c a }
  have hV : IsClosed (V : Set C(I → Box Θ, ℝ)) := by
    refine (LipschitzWith.uniformEquicontinuous D 2 fun k => .of_dist_le_mul fun f g => ?_)
      |>.equicontinuous.isClosed_setOfPred_tendsto continuous_const
    --> k : ι;  f g : C(I → Box Θ, ℝ)  ⊢ dist (D k f) (D k g) ≤ ↑2 * dist f g
    have this (M) := E2 M (f - g) (fun _ => nndist f g) (ContinuousMap.dist_apply_le_dist (f := f) (g := g))
    --> this : ∀ (M : Meas (I → Box Θ)), |(E M) (⇑f - ⇑g)| ≤ ↑(↑M fun x => nndist f g)
    grw [Real.dist_eq, ← map_sub, LinearMap.sub_apply, abs_sub, this, this, Meas.const, Meas.const, hM, hN]
    --> ⊢ ↑(1 * nndist f g) + ↑(1 * nndist f g) ≤ ↑2 * dist f g
    simp [two_mul]
  have : Tendsto _ _ _ := prod_mem_of_gen V hV γ0 (fun t => by
    --> t : I → Θ → ℝ≥0  ⊢ ∏ i, (gen γ (t i)).comp (ContinuousMap.eval i) ∈ V
    simpa [V, D, e, gen, Function.comp_def] using h t) fun i => ⟨fun z => F i z, by fun_prop⟩
  --> this : Tendsto (fun x => D x (∏ i, { toFun := fun z => ↑(F i z), continuous_toFun := ⋯ }.comp (ContinuousMap.eval i))) 𝓕 (𝓝 0)
  simpa [D, e, Function.comp_def] using this

lemma exists_partition (Θ : Type) [Fintype Θ] {ε : ℝ≥0} (ε0 : 0 < ε) :
    ∃ (Λ : Type) (_ : Fintype Λ) (φ : Option Λ → Box Θ → ℝ≥0), (∀ n, Continuous (φ n)) ∧ (∀ z, φ none z = 1) ∧
      (∀ z, ∑ n, φ (some n) z = 1) ∧
      ∀ n, ∃ y : Θ → ℝ≥0, ∀ z, φ (some n) z ≠ 0 → ∀ a, z a ≤ y a ∧ y a ≤ z a + ε := by
  obtain ⟨s, hs⟩ := finite_cover_nhds fun z : Box Θ => Metric.ball_mem_nhds z (by positivity : 0 < (ε / 2 : ℝ))
  --> s : Finset (Box Θ);  hs : ⋃ x ∈ s, Metric.ball x (↑ε / 2) = Set.univ
  let f (n : s) (z : Box Θ) := (ε / 2 - dist z n).toNNReal
  have pos (z) : ∑ n, f n z ≠ 0 := by simpa [f] using hs.ge (Set.mem_univ z)
  refine ⟨s, inferInstance, fun n z => n.elim 1 fun n => f n z / ∑ n, f n z, ?_, by simp,
    fun z => (sum_div ..).symm.trans (div_self (pos z)), fun n => ⟨(n.1 · + ε / 2), fun z hz a => ?_⟩⟩
  --> ⊢ ∀ (n : Option ↥s), Continuous ((fun n z => n.elim 1 fun n => f n z / ∑ n, f n z) n)
  · rintro (_ | n) <;> dsimp only [Option.elim] <;> fun_prop (disch := exact pos)
  --> n : ↥s;  z : Box Θ;  hz : (fun n z => n.elim 1 fun n => f n z / ∑ n, f n z) (some n) z ≠ 0;  a : Θ
  --> ⊢ ↑(z a) ≤ (fun x => ↑(↑n x) + ε / 2) a ∧ (fun x => ↑(↑n x) + ε / 2) a ≤ ↑(z a) + ε
  · have : |(z a - n.1 a : ℝ)| ≤ ε / 2 := (dist_le_pi_dist z n a).trans (by simp [f] at hz; /-> hz : dist z ↑n < ↑ε / 2 ∧ ∃ x ∈ s, dist z x < ↑ε / 2  ⊢ dist z ↑n ≤ ↑ε / 2 -/ exact hz.1.le)
    simp only [← NNReal.coe_le_coe, abs_le] at this ⊢
    --> this : -(↑ε / 2) ≤ ↑↑(z a) - ↑↑(↑n a) ∧ ↑↑(z a) - ↑↑(↑n a) ≤ ↑ε / 2
    --> ⊢ ↑↑(z a) ≤ ↑(↑(↑n a) + ε / 2) ∧ ↑(↑(↑n a) + ε / 2) ≤ ↑(↑(z a) + ε)
    push_cast; /-> ⊢ ↑↑(z a) ≤ ↑↑(↑n a) + ↑ε / 2 ∧ ↑↑(↑n a) + ↑ε / 2 ≤ ↑↑(z a) + ↑ε -/ constructor <;> linarith

end
end Nest

end

section -- T.Sys



/-! Two-port systems, probes, and the spine probes that measure the types of a site. -/

namespace Nest
open Finset Filter Topology
open scoped NNReal
noncomputable section
set_option maxHeartbeats 400000

/-- A multi-level law of two spins. -/
structure Sys where
  S : Type
  Q : Chain S
  μ : S → Meas (Bool → Bool)
  E : Meas S
  hQ : Stoch Q
  hμ : ∀ s, (μ s).mass = 1
  hE : E.mass = 1

structure Probe (B : Type) where
  P : Chain B
  start : B
  hP : Stoch P

/-- A probe, and an event for its last state and its spin. -/
abbrev Test (B : Type) := Probe B × (B → Bool → Bool)

/-- The levels, the edge, and the probes that carry the trial. -/
structure Base (Θ : Type) where
  θ : ℝ
  L : ℕ
  P : Chain Θ
  w : Θ → Bool → ℝ≥0
  J : Bool → Bool → ℝ≥0
  c : ℝ≥0
  nil : Θ
  θ0 : 0 < θ
  θ1 : θ < 1
  c0 : 0 < c
  hP : Stoch P
  hw : ∀ a σ, c ≤ w a σ ∧ w a σ ≤ 1
  hJ : ∀ σ τ, c ≤ J σ τ ∧ J σ τ ≤ 1
  P_nil : ∀ l, P l nil = dirac nil
  w_nil : w nil = fun _ => 1

variable {B Θ : Type} (X : Base Θ) (Y : Sys)

def Sys.leaf (f g : B → Bool → ℝ≥0) (x : Y.S × B × B) : ℝ≥0 :=
  Y.μ x.1 fun σ => f x.2.1 (σ true) * g x.2.2 (σ false)

def Sys.side (b : Bool) (s : Y.S) : Meas Bool := (Y.μ s).map (· b)

lemma Sys.mass_side (b s) : (Y.side b s).mass = 1 := Y.hμ s

def mask (c : B → Bool → Bool) (f : B → Bool → ℝ≥0) (b : B) (σ : Bool) : ℝ≥0 := f b σ * if c b σ then 1 else 0

def half (b : Bool) (t : ℕ → Θ → ℝ≥0) (l : ℕ) (a : Θ) : ℝ≥0 := if l.bodd = b then t l a else 0

namespace Base

def table (f g : B → Bool → ℝ≥0) (o p : Test B) : ℝ≥0 := Y.E fun s =>
  der X.θ (cprod Y.Q (cprod o.1.P p.1.P)) (Y.leaf f g) X.L (s, o.1.start, p.1.start) (Y.leaf (mask o.2 f) (mask p.2 g))

def edge : ℝ≥0 := Y.E (val X.θ Y.Q (fun s => Y.μ s fun σ => X.J (σ true) (σ false)) X.L)

lemma edge_mem : X.c ≤ X.edge Y ∧ X.edge Y ≤ 1 :=
  Meas.mem_Icc Y.hE (Y.hQ.val_mem X.θ0 X.θ1 (fun s => Meas.mem_Icc (Y.hμ s) fun _ => X.hJ _ _) _)

lemma port_mem (b l s a) :
    X.c ≤ port X.θ X.P X.w Y.Q (Y.side b) l s a ∧ port X.θ X.P X.w Y.Q (Y.side b) l s a ≤ 1 :=
  (Y.hQ.cprod X.hP).val_mem X.θ0 X.θ1 (fun _ => Meas.mem_Icc (Y.mass_side _ _) (X.hw _)) _ _

lemma kind_mem (b l s a) :
    X.c ≤ kind X.θ X.P X.w Y.Q (Y.side b) l s a ∧ kind X.θ X.P X.w Y.Q (Y.side b) l s a ≤ 1 :=
  Meas.mem_Icc (Y.hQ _ _) fun _ => X.port_mem ..

/-- One site is observed at the odd levels and the other at the even ones. -/
def seen (b : Bool) (l : ℕ) (s : Y.S) : Box Θ := fun a =>
  ⟨if l.bodd = b then kind X.θ X.P X.w Y.Q (Y.side b) l s a else 0, by split_ifs <;> simp [X.kind_mem]⟩

def corr (F G : ℕ → Box Θ → ℝ≥0) (c d : Option Bool) : ℝ≥0 := Y.E fun s =>
  mom Y.Q (fun k s => F k (X.seen Y true k s) * G k (X.seen Y false k s)) X.L s fun t =>
    Y.μ t fun σ => ind c (σ true) * ind d (σ false)

lemma corr_one : X.corr Y (fun _ _ => 1) (fun _ _ => 1) none none = 1 := by
  simp [corr, Y.hμ, Y.hQ.mom _, Y.hE]

lemma corr_le {F G} (hF : ∀ l z, F l z ≤ 1) (hG : ∀ l z, G l z ≤ 1) (c d) : X.corr Y F G c d ≤ 1 :=
  (Y.E.mono (mom_mono (fun _ _ => mul_le_mul' (hF _ _) (hG _ _)) (fun s => Meas.mono _ fun σ => mul_le_mul'
    (ite_le_one le_rfl zero_le) (ite_le_one le_rfl zero_le)) _)).trans (X.corr_one Y).le

lemma exists_law (c d) : ∃ M : Meas (Fin X.L ⊕ Fin X.L → Box Θ), ∀ F G,
    X.corr Y F G c d = M fun z => (∏ k : Fin X.L, F k (z (.inl k))) * ∏ k : Fin X.L, G k (z (.inr k)) := by
  choose M h using exists_paths Y.Q X.L
  --> M : Y.S → Meas ((Fin X.L → Y.S) × Y.S)
  --> h : ∀ (s : Y.S) (φ : ℕ → Y.S → ℝ≥0) (G : Y.S → ℝ≥0), ↑(mom Y.Q φ X.L s) G = ↑(M s) fun ω => G ω.2 * ∏ k, φ (↑k) (ω.1 k)
  exact ⟨((Y.E.bind M).dens fun ω => Y.μ ω.2 fun σ => ind c (σ true) * ind d (σ false)).map fun ω =>
    Sum.elim (fun k => X.seen Y true k (ω.1 k)) fun k => X.seen Y false k (ω.1 k), by simp [corr, h, prod_mul_distrib]⟩

def w' (b : Option Θ) : Bool → ℝ≥0 := X.w (b.getD X.nil)

lemma leaf_mem (x) : 0 ≤ Y.leaf X.w' X.w' x ∧ Y.leaf X.w' X.w' x ≤ 1 :=
  Meas.mem_Icc (Y.hμ _) fun _ => ⟨zero_le, mul_le_one' (X.hw _ _).2 (X.hw _ _).2⟩

lemma table_le (o p) : X.table Y X.w' X.w' o p ≤ 1 := by
  refine (Y.E.mono fun s => le_trans (Meas.mono _ fun x => Meas.mono _ fun σ => ?_) ((der_self X.θ0 ..).trans_le
    ((Y.hQ.cprod (o.1.hP.cprod p.1.hP)).val_mem X.θ0 X.θ1 (X.leaf_mem Y) _ _).2)).trans Y.hE.le
  --> s : Y.S;  x : Y.S × Option Θ × Option Θ;  σ : Bool → Bool
  --> ⊢ mask o.2 X.w' x.2.1 (σ true) * mask p.2 X.w' x.2.2 (σ false) ≤ X.w' x.2.1 (σ true) * X.w' x.2.2 (σ false)
  apply mul_le_mul' <;> exact mul_le_of_le_one_right' (ite_le_one le_rfl zero_le)

lemma le_table {f : B → Bool → ℝ≥0} {c} (h : ∀ b σ, c ≤ f b σ ∧ f b σ ≤ 1) (a) :
    c * c ≤ X.table Y f f (a, fun _ _ => true) (a, fun _ _ => true) := by
  simp only [table, show mask (fun _ _ => true) f = f by funext; simp [mask], der_self X.θ0]
  --> ⊢ c * c ≤ ↑Y.E fun s => val X.θ (cprod Y.Q (cprod a.P a.P)) (Y.leaf f f) X.L (s, a.start, a.start)
  exact (Meas.mem_Icc Y.hE fun s => (Y.hQ.cprod (a.hP.cprod a.hP)).val_mem X.θ0 X.θ1 (fun _ =>
    Meas.mem_Icc (Y.hμ _) fun _ => ⟨mul_le_mul' (h ..).1 (h ..).1, mul_le_one' (h ..).2 (h ..).2⟩) ..).1

variable [Fintype Θ] (η : ℝ≥0) (t u : ℕ → Θ → ℝ≥0)

def exit (t : Θ → ℝ≥0) : Meas (Option Θ) := ((dirac X.nil).plus (ofFun t)).map some

@[simp] lemma mass_exit (t) : (X.exit t).mass = 1 + ∑ a, t a := by simp [exit]

/-- The state `none` survives a level with weight `η`. -/
def spine : Chain (Option Θ)
  | l, some a => (X.P l a).map some
  | l, none => (((dirac none).smul η).plus (X.exit (t l))).smul (η + (1 + ∑ a, t l a))⁻¹

lemma stoch_spine : Stoch (X.spine η t) := by rintro l (_ | a) <;> simp [spine, X.hP l]

def plain (a : Θ) : Test (Option Θ) := (⟨X.spine 0 0, some a, X.stoch_spine _ _⟩, fun _ _ => true)

def sensor (c : Option Bool) : Test (Option Θ) :=
  (⟨X.spine η t, none, X.stoch_spine _ _⟩, fun b σ => b.isNone && c.all (· = σ))

abbrev both := cprod Y.Q (cprod (X.spine η t) (X.spine η u))

lemma val_left (l s a) : val X.θ (X.both Y η t u) (Y.leaf X.w' X.w') l (s, some a, some X.nil) =
    port X.θ X.P X.w Y.Q (Y.side true) l s a :=
  .symm <| val_comp (fun x : Y.S × Θ => (x.1, some x.2, some X.nil)) (by simp [cprod, spine, X.P_nil])
    (by simp [Sys.leaf, Sys.side, w', X.w_nil]) l (s, a)

lemma val_right (l s a) : val X.θ (X.both Y η t u) (Y.leaf X.w' X.w') l (s, some X.nil, some a) =
    port X.θ X.P X.w Y.Q (Y.side false) l s a :=
  .symm <| val_comp (fun x : Y.S × Θ => (x.1, some X.nil, some x.2)) (by simp [cprod, spine, X.P_nil])
    (by simp [Sys.leaf, Sys.side, w', X.w_nil]) l (s, a)

lemma port_nil (b l s) : port X.θ X.P X.w Y.Q (Y.side b) l s X.nil = 1 := by
  induction l generalizing s with
  --> ⊢ port X.θ X.P X.w Y.Q (Y.side b) 0 s X.nil = 1
  | zero => simp [port, val, X.w_nil, Y.mass_side]
  --> ih : ∀ (s : Y.S), port X.θ X.P X.w Y.Q (Y.side b) l s X.nil = 1
  --> ⊢ port X.θ X.P X.w Y.Q (Y.side b) (l + 1) s X.nil = 1
  | succ l ih => simp [port_succ, X.P_nil, kind, ih, Y.hQ l]

lemma table_plain (b a) : X.table Y X.w' X.w' (X.plain (cond b a X.nil)) (X.plain (cond b X.nil a)) =
    Y.E (port X.θ X.P X.w Y.Q (Y.side b) X.L · a) := by
  have : mask (fun _ _ => true) X.w' = X.w' := by funext; /-> x✝¹ : Option Θ  ⊢ mask (fun x x_1 => true) X.w' x✝¹ x✝ = X.w' x✝¹ x✝ -/ simp [mask]
  --> this : mask (fun x x_1 => true) X.w' = X.w'
  cases b <;> simp only [table, plain, this, der_self X.θ0, cond, val_left, val_right]

lemma int_both (l s) : ∃ x ∈ Set.Icc 1 (1 + η * (η + (1 + ∑ a, half true t l a) + (1 + ∑ a, half false u l a))),
    X.both Y η (half true t) (half false u) l (s, none, none)
      (val X.θ (X.both Y η (half true t) (half false u)) (Y.leaf X.w' X.w') l) =
    x * ((η + (1 + ∑ a, half true t l a))⁻¹ * (η + (1 + ∑ a, half false u l a))⁻¹) *
      (lin (t l) (X.seen Y true l s) * lin (u l) (X.seen Y false l s)) := by
  obtain ⟨f, hf⟩ : ∃ f : _ → _ → _, ∀ a b,
    Y.Q l s (fun s => val X.θ (X.both Y η (half true t) (half false u)) (Y.leaf X.w' X.w') l (s, a, b)) = f a b :=
    ⟨_, fun _ _ => rfl⟩
  --> f : Option Θ → Option Θ → ℝ≥0
  --> hf : ∀ (a b : Option Θ), (↑(Y.Q l s) fun s => val X.θ (X.both Y η (half true t) (half false u)) (Y.leaf X.w' X.w') l (s, a, b)) = f a b
  have f1 (a b) : f a b ≤ 1 := hf a b ▸ (Meas.mem_Icc (Y.hQ _ _) fun s =>
    (Y.hQ.cprod ((X.stoch_spine _ _).cprod (X.stoch_spine _ _))).val_mem X.θ0 X.θ1 (X.leaf_mem Y) _ _).2
  have e : X.exit (half true t l) (fun a => X.exit (half false u l) (f a)) =
      lin (t l) (X.seen Y true l s) * lin (u l) (X.seen Y false l s) := by
    cases h : l.bodd <;> simp [exit, half, lin, seen, h, ← hf, val_left, val_right, port_nil, Y.hQ l, kind]
  have I1 : 1 ≤ lin (t l) (X.seen Y true l s) * lin (u l) (X.seen Y false l s) :=
    one_le_mul le_self_add le_self_add
  generalize lin (t l) _ * _ = I at e I1 ⊢
  --> I : ℝ≥0;  e : (↑(X.exit (half true t l)) fun a => ↑(X.exit (half false u l)) (f a)) = I;  I1 : 1 ≤ I
  --> ⊢ ∃ x ∈ …, … = … * I
  refine ⟨1 + η * (η * f none none + X.exit (half true t l) (f · none) + X.exit (half false u l) (f none)) / I,
    ⟨le_self_add, ?_⟩, ?_⟩
  --> ⊢ 1 + η * ((η * f none none + ↑(X.exit (half true t l)) fun x => f x none) + ↑(X.exit (half false u l)) (f none)) / I ≤ 1 + …
  · grw [← I1, f1 none none, Meas.mono _ (f1 · none), Meas.mono _ (f1 none)]; /-> ⊢ 1 + η * ((η * 1 + ↑(X.exit (half true t l)) fun x => 1) + ↑(X.exit (half false u l)) fun a => 1) / 1 ≤ … -/ simp
  --> ⊢ … = (1 + η * ((η * f none none + ↑(X.exit (half true t l)) fun x => f x none) + ↑(X.exit (half false u l)) (f none)) / I) * … * I
  · refine (Meas.comm ..).trans ?_
    --> ⊢ (↑(cprod (X.spine η (half true t)) (X.spine η (half false u)) l (s, none, none).2) fun b => ↑(Y.Q l (s, none, none).1) fun a => val X.θ … (Y.leaf X.w' X.w') l (a, b)) = …
    simp only [cprod, Meas.prod_int, hf, spine, Meas.smul_int, Meas.plus_int, dirac_int, Meas.const_mul, Meas.add, e]
    --> ⊢ (η + (1 + ∑ a, half true t l a))⁻¹ * (η * ((η + (1 + ∑ a, half false u l a))⁻¹ * (η * f none none + ↑(X.exit (half false u l)) fun b => f none b)) + (η + (1 + ∑ a, half false u l a))⁻¹ * ((η * ↑(X.exit (half true t l)) fun a => f a none) + I)) = (1 + η * ((η * f none none + ↑(X.exit (half true t l)) fun a => f a none) + ↑(X.exit (half false u l)) (f none)) / I) * … * I
    field_simp; /-> ⊢ η * … + … = I + η * (… + ↑(X.exit (half false u l)) fun b => f none b) -/ ring

def scale : ℝ≥0 := ∏ l ∈ range X.L, η * (η + (1 + ∑ a, t l a))⁻¹ ^ X.θ

lemma table_sensor : ∃ err : ℝ≥0 → ℝ≥0, Tendsto err (𝓝 0) (𝓝 1) ∧ ∀ η Y c d,
    X.table Y X.w' X.w' (X.sensor η (half true t) c) (X.sensor η (half false u) d) ∈
      Set.Icc (err η * (X.scale η (half true t) * X.scale η (half false u)) *
        X.corr Y (fun l z => lin (t l) z ^ (X.θ - 1)) (fun l z => lin (u l) z ^ (X.θ - 1)) c d)
      (X.scale η (half true t) * X.scale η (half false u) *
        X.corr Y (fun l z => lin (t l) z ^ (X.θ - 1)) (fun l z => lin (u l) z ^ (X.θ - 1)) c d) := by
  refine ⟨fun η => ∏ l ∈ range X.L,
    (1 + η * (η + (1 + ∑ a, half true t l a) + (1 + ∑ a, half false u l a))) ^ (X.θ - 1), ?_, fun η Y c d => ?_⟩
  --> ⊢ Tendsto (fun η => ∏ l ∈ range X.L, (1 + η * (η + (1 + ∑ a, half true t l a) + (1 + ∑ a, half false u l a))) ^ (X.θ - 1)) (𝓝 0) (𝓝 1)
  · simp only [NNReal.finsetProd_rpow]
    --> ⊢ Tendsto (fun η => (∏ i ∈ range X.L, (1 + η * (η + (1 + ∑ a, half true t i a) + (1 + ∑ a, half false u i a)))) ^ (X.θ - 1)) (𝓝 0) (𝓝 1)
    exact (Tendsto.nnrpow (x := 1) (Continuous.tendsto' (by fun_prop) 0 _ (by simp)) tendsto_const_nhds
      (by simp)).trans_eq (by simp)
  --> η : ℝ≥0;  Y : Sys;  c d : Option Bool
  --> ⊢ … ∈ Set.Icc ((fun η => ∏ l ∈ range X.L, (1 + η * (η + (1 + ∑ a, half true t l a) + (1 + ∑ a, half false u l a))) ^ (X.θ - 1)) η * … * …) …
  choose x hx e using X.int_both Y η t u
  --> x : ℕ → Y.S → ℝ≥0
  --> hx : ∀ (l : ℕ) (s : Y.S), x l s ∈ Set.Icc 1 (1 + η * (η + (1 + ∑ a, half true t l a) + (1 + ∑ a, half false u l a)))
  --> e : ∀ (l : ℕ) (s : Y.S), ↑(X.both Y η (half true t) (half false u) l (s, none, none)) (val X.θ (X.both Y η (half true t) (half false u)) (Y.leaf X.w' X.w') l) = x l s * ((η + (1 + ∑ a, half true t l a))⁻¹ * (η + (1 + ∑ a, half false u l a))⁻¹) * (lin (t l) (X.seen Y true l s) * lin (u l) (X.seen Y false l s))
  have kill (t u : ℕ → Θ → ℝ≥0) (φ l s a b) : mom (X.both Y η t u) φ l (s, a, b)
      (Y.leaf (mask (X.sensor η t c).2 X.w') (mask (X.sensor η u d).2 X.w')) = if a.isNone && b.isNone then
      mom Y.Q (fun l s => η * (η + (1 + ∑ a, t l a))⁻¹ * (η * (η + (1 + ∑ a, u l a))⁻¹) * φ l (s, none, none)) l s
        (fun s => Y.μ s fun σ => ind c (σ true) * ind d (σ false)) else 0 := by
    induction l generalizing s a b with
    --> ⊢ ↑(mom (X.both Y η t u) φ 0 (s, a, b)) … = if (a.isNone && b.isNone) = true then ↑(mom Y.Q … 0 s) … else 0
    | zero => cases a <;> cases b <;> simp [mom, Sys.leaf, mask, sensor, w', X.w_nil, ind]
    --> ih : ∀ (s : Y.S) (a b : Option Θ), ↑(mom (X.both Y η t u) φ l (s, a, b)) (Y.leaf (mask (X.sensor η t c).2 X.w') (mask (X.sensor η u d).2 X.w')) = if (a.isNone && b.isNone) = true then ↑(mom Y.Q (fun l s => η * (η + (1 + ∑ a, t l a))⁻¹ * (η * (η + (1 + ∑ a, u l a))⁻¹) * φ l (s, none, none)) l s) fun s => ↑(Y.μ s) fun σ => ind c (σ true) * ind d (σ false) else 0
    --> ⊢ ↑(mom (X.both Y η t u) φ (l + 1) (s, a, b)) … = if (a.isNone && b.isNone) = true then ↑(mom Y.Q … (l + 1) s) … else 0
    | succ l ih => cases a <;> cases b <;> simp [mom, cprod, ih, spine, exit, Meas.const_mul]; /-> ⊢ φ l (s, none, none) * ((η + (1 + ∑ a, t l a))⁻¹ * (η * ((η + (1 + ∑ a, u l a))⁻¹ * (η * ↑(Y.Q l s) fun a => ↑(mom Y.Q … l a) …)))) = η * (η + (1 + ∑ a, t l a))⁻¹ * (η * (η + (1 + ∑ a, u l a))⁻¹) * φ l (s, none, none) * ↑(Y.Q l s) fun a => ↑(mom Y.Q (fun l s => η * (η + (1 + ∑ a, t l a))⁻¹ * (η * (η + (1 + ∑ a, u l a))⁻¹) * φ l (s, none, none)) l a) fun s => ↑(Y.μ s) fun σ => ind c (σ true) * ind d (σ false) -/ ring
  have h (l s) := And.intro (NNReal.rpow_le_rpow_of_nonpos one_pos (hx l s).1 (sub_neg.2 X.θ1).le)
    (NNReal.rpow_le_rpow_of_nonpos (one_pos.trans_le (hx l s).1) (hx l s).2 (sub_neg.2 X.θ1).le)
  --> h : ∀ (l : ℕ) (s : Y.S), x l s ^ (X.θ - 1) ≤ 1 ^ (X.θ - 1) ∧ (1 + η * (η + (1 + ∑ a, half true t l a) + (1 + ∑ a, half false u l a))) ^ (X.θ - 1) ≤ x l s ^ (X.θ - 1)
  simp only [corr, scale, ← prod_mul_distrib, ← Y.E.const_mul, ← mom_mul]
  refine ⟨Y.E.mono fun s => le_trans ?_ (kill ..).ge, Y.E.mono fun s => (kill ..).trans_le ?_⟩ <;>
    refine mom_mono (fun l s => ?_) (fun _ => le_rfl) _ _ <;>
    simp only [sensor, e, NNReal.mul_rpow, ← rpow_pred_mul X.θ0]
  --> s✝ : Y.S;  l : ℕ;  s : Y.S  ⊢ (long)
  · grw [(h l s).2]; apply le_of_eq; ring
  --> s✝ : Y.S;  l : ℕ;  s : Y.S  ⊢ (long)
  · grw [(h l s).1, NNReal.one_rpow]; apply le_of_eq; ring

end Base

end
end Nest

end

section -- T.Port


/-! If all pairs of probes factorise in the limit, the two sites act as independent trees. -/

namespace Nest
open Finset Filter Topology
open scoped NNReal
noncomputable section
set_option maxHeartbeats 400000

variable {ι Θ : Type} [Fintype Θ] (X : Base Θ) {𝓕 : Ultrafilter ι} {Y : ι → Sys} {r : Test (Option Θ) → ℝ≥0}

lemma tendsto_lim {f : ι → ℝ≥0} {c} (h : ∀ᶠ k in 𝓕, f k ≤ c) : Tendsto f 𝓕 (𝓝 (limUnder 𝓕 f)) :=
  tendsto_nhds_limUnder (((isCompact_Icc (a := 0) (b := c)).ultrafilter_le_nhds' (𝓕.map f)
    (h.mono fun _ h => ⟨zero_le, h⟩)).imp fun _ h => h.2)

lemma eventually_all_of_finite {α β : Type} [Finite β] {𝓕 : Filter ι} (f : α → β) {H : ι → α → Prop}
    (h : ∀ a, ∀ᶠ k in 𝓕, H k a) (hf : ∀ a b k, f a = f b → H k a → H k b) : ∀ᶠ k in 𝓕, ∀ a, H k a :=
  (eventually_all.2 fun b : Set.range f => h b.2.choose).mono fun k h a =>
    hf _ a k (Set.mem_range_self a).choose_spec (h ⟨f a, a, rfl⟩)

namespace Base

def Γ (𝓕 : Ultrafilter ι) (Y : ι → Sys) (F G c d) := limUnder 𝓕 fun k => X.corr (Y k) F G c d

lemma tendsto_corr {F G} (hF : ∀ l z, F l z ≤ 1) (hG : ∀ l z, G l z ≤ 1) (c d) :
    Tendsto (fun k => X.corr (Y k) F G c d) 𝓕 (𝓝 (X.Γ 𝓕 Y F G c d)) :=
  tendsto_lim (.of_forall fun _ => X.corr_le _ hF hG c d)

lemma tendsto_cov {F G} (hF : ∀ l z, F l z ≤ 1) (hG : ∀ l z, G l z ≤ 1) (c d) :
    X.Γ 𝓕 Y F G c d = X.Γ 𝓕 Y F (fun _ _ => 1) c none * X.Γ 𝓕 Y (fun _ _ => 1) G none d ↔
    Tendsto (fun k => (X.corr (Y k) F G c d : ℝ) -
      (X.corr (Y k) F (fun _ _ => 1) c none * X.corr (Y k) (fun _ _ => 1) G none d : ℝ≥0)) 𝓕 (𝓝 0) := by
  have h := @X.tendsto_corr ι Θ _ 𝓕 Y
  --> h : ∀ {F G : ℕ → Box Θ → ℝ≥0}, (∀ (l : ℕ) (z : Box Θ), F l z ≤ 1) → (∀ (l : ℕ) (z : Box Θ), G l z ≤ 1) → ∀ (c d : Option Bool), Tendsto (fun k => X.corr (Y k) F G c d) (↑𝓕) (𝓝 (X.Γ 𝓕 Y F G c d))
  have := (NNReal.tendsto_coe.2 (h hF hG c d)).sub (NNReal.tendsto_coe.2
    ((h hF (fun _ _ => le_rfl) c none).mul (h (fun _ _ => le_rfl) hG none d)))
  --> this : Tendsto (fun x => ↑(X.corr (Y x) F G c d) - ↑(X.corr (Y x) F (fun x x_1 => 1) c none * X.corr (Y x) (fun x x_1 => 1) G none d)) (↑𝓕) (𝓝 (↑(X.Γ 𝓕 Y F G c d) - ↑(X.Γ 𝓕 Y F (fun x x_1 => 1) c none * X.Γ 𝓕 Y (fun x x_1 => 1) G none d)))
  rw [← NNReal.coe_inj, ← sub_eq_zero]
  --> ⊢ ↑(X.Γ 𝓕 Y F G c d) - ↑(X.Γ 𝓕 Y F (fun x x_1 => 1) c none * X.Γ 𝓕 Y (fun x x_1 => 1) G none d) = 0 ↔ …
  exact ⟨fun h => h ▸ this, tendsto_nhds_unique this⟩

variable (hr : ∀ o p, Tendsto (fun k => X.table (Y k) X.w' X.w' o p) 𝓕 (𝓝 (r o * r p)))
include hr

lemma tendsto_port (b a) :
    Tendsto (fun k => (Y k).E (port X.θ X.P X.w (Y k).Q ((Y k).side b) X.L · a)) 𝓕 (𝓝 (r (X.plain a))) := by
  have h (a) := hr (X.plain (cond b a X.nil)) (X.plain (cond b X.nil a))
  --> h : ∀ (a : Θ), Tendsto (fun k => X.table (Y k) X.w' X.w' (X.plain (bif b then a else X.nil)) (X.plain (bif b then X.nil else a))) (↑𝓕) (𝓝 (r (X.plain (bif b then a else X.nil)) * r (X.plain (bif b then X.nil else a))))
  simp only [table_plain] at h
  --> h : ∀ (a : Θ), Tendsto (fun k => ↑(Y k).E fun x => port X.θ X.P X.w (Y k).Q ((Y k).side b) X.L x a) (↑𝓕) …
  have : r (X.plain X.nil) = 1 := (pow_eq_one_iff_of_nonneg zero_le two_ne_zero).1 <| .symm <| by
    --> ⊢ 1 = r (X.plain X.nil) ^ 2
    simpa [port_nil, Sys.hE, sq] using h X.nil
  cases b <;> simpa [this] using h a

lemma indep {F G} (cF : ∀ l, Continuous (F l)) (cG : ∀ l, Continuous (G l)) (hF : ∀ l z, F l z ≤ 1)
    (hG : ∀ l z, G l z ≤ 1) (c d) :
    X.Γ 𝓕 Y F G c d = X.Γ 𝓕 Y F (fun _ _ => 1) c none * X.Γ 𝓕 Y (fun _ _ => 1) G none d := by
  let g (t : ℕ → Θ → ℝ≥0) (l z) := lin (t l) z ^ (X.θ - 1)
  have g1 (t l z) : g t l z ≤ 1 := NNReal.rpow_le_one_of_one_le_of_nonpos le_self_add (sub_neg.2 X.θ1).le
  have g0 : g 0 = fun _ _ => 1 := by simp [g, lin]
  --> g0 : g 0 = fun x x_1 => 1
  let ρ (η b t c) := r (X.sensor η (half b t) c) / X.scale η (half b t)
  have h1 (t u c d) : Tendsto (fun η => ρ η true t c * ρ η false u d) (𝓝[>] 0) (𝓝 (X.Γ 𝓕 Y (g t) (g u) c d)) := by
    obtain ⟨err, h1, h2⟩ := X.table_sensor t u
    --> err : ℝ≥0 → ℝ≥0;  h1 : Tendsto err (𝓝 0) (𝓝 1)
    have h := X.tendsto_corr (𝓕 := 𝓕) (Y := Y) (g1 t) (g1 u) c d
    --> h : Tendsto (fun k => X.corr (Y k) (g t) (g u) c d) (↑𝓕) (𝓝 (X.Γ 𝓕 Y (g t) (g u) c d))
    replace h1 := h1.mul_const (X.Γ 𝓕 Y (g t) (g u) c d)
    --> h1 : Tendsto (fun x => err x * X.Γ 𝓕 Y (g t) (g u) c d) (𝓝 0) (𝓝 (1 * X.Γ 𝓕 Y (g t) (g u) c d))
    rw [one_mul] at h1
    --> h1 : Tendsto (fun x => err x * X.Γ 𝓕 Y (g t) (g u) c d) (𝓝 0) (𝓝 (X.Γ 𝓕 Y (g t) (g u) c d))
    refine (h1.mono_left nhdsWithin_le_nhds).squeeze' tendsto_const_nhds ?_ ?_ <;> refine eventually_nhdsWithin_of_forall fun η (η0 : 0 < η) => ?_ <;>
      rw [div_mul_div_comm]
    --> η : ℝ≥0;  η0 : 0 < η
    --> ⊢ err η * X.Γ 𝓕 Y (g t) (g u) c d ≤ r (X.sensor η (half true t) c) * r (X.sensor η (half false u) d) / (X.scale η (half true t) * X.scale η (half false u))
    · rw [le_div_iff₀ (by unfold scale; positivity), mul_right_comm]
      --> ⊢ err η * … * X.Γ 𝓕 Y (g t) (g u) c d ≤ r (X.sensor η (half true t) c) * r (X.sensor η (half false u) d)
      exact le_of_tendsto_of_tendsto' (h.const_mul _) (hr _ _) fun k => (h2 ..).1
    --> η : ℝ≥0;  η0 : 0 < η
    --> ⊢ r (X.sensor η (half true t) c) * r (X.sensor η (half false u) d) / (X.scale η (half true t) * X.scale η (half false u)) ≤ X.Γ 𝓕 Y (g t) (g u) c d
    · rw [div_le_iff₀' (by unfold scale; /-> ⊢ 0 < (∏ l ∈ range X.L, η * (η + (1 + ∑ a, half true t l a))⁻¹ ^ X.θ) * ∏ l ∈ range X.L, η * (η + (1 + ∑ a, half false u l a))⁻¹ ^ X.θ -/ positivity)]
      --> ⊢ … ≤ X.scale η (half true t) * X.scale η (half false u) * X.Γ 𝓕 Y (g t) (g u) c d
      exact le_of_tendsto_of_tendsto' (hr _ _) (h.const_mul _) fun k => (h2 ..).2
  have h2 (t u) := (X.tendsto_cov (𝓕 := 𝓕) (Y := Y) (g1 t) (g1 u) c d).1 <| by
    --> t u : ℕ → Θ → ℝ≥0
    --> ⊢ X.Γ 𝓕 Y (g t) (g u) c d = X.Γ 𝓕 Y (g t) (fun x x_1 => 1) c none * X.Γ 𝓕 Y (fun x x_1 => 1) (g u) none d
    have := tendsto_nhds_unique ((h1 t u c d).mul (h1 0 0 none none))
      (((h1 t 0 c none).mul (h1 0 u none d)).congr fun _ => by ring)
    --> this : X.Γ 𝓕 Y (g t) (g u) c d * X.Γ 𝓕 Y (g 0) (g 0) none none = X.Γ 𝓕 Y (g t) (g 0) c none * X.Γ 𝓕 Y (g 0) (g u) none d
    simpa [g0, Γ, corr_one, tendsto_const_nhds.limUnder_eq] using this
  --> h2 : ∀ (t u : ℕ → Θ → ℝ≥0), Tendsto (fun k => ↑(X.corr (Y k) (g t) (g u) c d) - ↑(X.corr (Y k) (g t) (fun x x_1 => 1) c none * X.corr (Y k) (fun x x_1 => 1) (g u) none d)) (↑𝓕) (𝓝 0)
  choose M hM using X.exists_law
  --> M : Sys → Option Bool → Option Bool → Meas (Fin X.L ⊕ Fin X.L → Box Θ)
  --> hM : ∀ (Y : Sys) (c d : Option Bool) (F G : ℕ → Box Θ → ℝ≥0), X.corr Y F G c d = ↑(M Y c d) fun z => (∏ k, F (↑k) (z (Sum.inl k))) * ∏ k, G (↑k) (z (Sum.inr k))
  have M1 (Y c d) : (M Y c d).mass ≤ 1 := by simpa [hM] using X.corr_le Y (fun _ _ => le_rfl) (fun _ _ => le_rfl) c d
  rw [X.tendsto_cov hF hG]
  --> ⊢ Tendsto (fun k => ↑(X.corr (Y k) F G c d) - ↑(X.corr (Y k) F (fun x x_1 => 1) c none * X.corr (Y k) (fun x x_1 => 1) G none d)) (↑𝓕) (𝓝 0)
  have := tendsto_of_gen (𝓕 := 𝓕) (fun k => M (Y k) c d) (fun k => ((M (Y k) c none).prod (M (Y k) none d)).map
    fun z => Sum.elim (z.1 ∘ .inl) (z.2 ∘ .inr)) (fun _ => M1 ..) (by simp [mul_le_one', M1]) (sub_neg.2 X.θ1) _
    (fun _ _ => rfl) (fun t => ?_) (Sum.elim (F ·) (G ·)) (by simp [cF, cG])
  --> this : Tendsto (fun x => ↑(↑(M (Y x) c d) fun z => ∏ i, Sum.elim (fun x => F ↑x) (fun x => G ↑x) i (z i)) - ↑(↑(((M (Y x) c none).prod (M (Y x) none d)).map fun z => Sum.elim (z.1 ∘ Sum.inl) (z.2 ∘ Sum.inr)) fun z => ∏ i, Sum.elim (fun x => F ↑x) (fun x => G ↑x) i (z i))) (↑𝓕) (𝓝 0)
  · simpa [hM, Meas.const_mul, Meas.mul_const] using this
  --> t : Fin X.L ⊕ Fin X.L → Θ → ℝ≥0
  --> ⊢ Tendsto (fun x => ↑(↑(M (Y x) c d) fun z => ∏ i, (fun i z => lin (t i) z ^ (X.θ - 1)) i (z i)) - ↑(↑(((M (Y x) c none).prod (M (Y x) none d)).map fun z => Sum.elim (z.1 ∘ Sum.inl) (z.2 ∘ Sum.inr)) fun z => ∏ i, (fun i z => lin (t i) z ^ (X.θ - 1)) i (z i))) (↑𝓕) (𝓝 0)
  · have := h2 (fun l => if h : l < X.L then t (.inl ⟨l, h⟩) else 0) fun l => if h : l < X.L then t (.inr ⟨l, h⟩) else 0
    --> this : Tendsto (fun k => ↑(X.corr (Y k) (g fun l => if h : l < X.L then t (Sum.inl ⟨l, h⟩) else 0) (g fun l => if h : l < X.L then t (Sum.inr ⟨l, h⟩) else 0) c d) - ↑(X.corr (Y k) (g fun l => if h : l < X.L then t (Sum.inl ⟨l, h⟩) else 0) (fun x x_1 => 1) c none * X.corr (Y k) (fun x x_1 => 1) (g fun l => if h : l < X.L then t (Sum.inr ⟨l, h⟩) else 0) none d)) (↑𝓕) (𝓝 0)
    simp only [hM, g, Fin.is_lt, dite_true, Fin.eta] at this
    --> this : Tendsto (fun k => ↑(↑(M (Y k) c d) fun z => (∏ x, lin (t (Sum.inl x)) (z (Sum.inl x)) ^ (X.θ - 1)) * ∏ x, lin (t (Sum.inr x)) (z (Sum.inr x)) ^ (X.θ - 1)) - ↑((↑(M (Y k) c none) fun z => (∏ x, lin (t (Sum.inl x)) (z (Sum.inl x)) ^ (X.θ - 1)) * ∏ k, 1) * ↑(M (Y k) none d) fun z => (∏ k, 1) * ∏ x, lin (t (Sum.inr x)) (z (Sum.inr x)) ^ (X.θ - 1))) (↑𝓕) (𝓝 0)
    simpa [Meas.const_mul, Meas.mul_const] using this

theorem exists_trees {K e : ℝ≥0} (K1 : 1 < K) (he : Tendsto (fun k => X.edge (Y k)) 𝓕 (𝓝 e)) :
    ∃ (Λ : Type) (_ : Fintype Λ) (x : Bool → Tr Λ), e ≤ pair X.θ X.J X.L (x true) (x false) ∧ ∀ b a,
      r (X.plain a) ≤ reply X.θ X.P X.w X.L (x b) a ∧
      reply X.θ X.P X.w X.L (x b) a ≤ K ^ X.L * r (X.plain a) ^ X.θ := by
  obtain ⟨ε, ε0, rfl⟩ := exists_pos_add_of_lt K1
  --> ε : ℝ≥0;  ε0 : 0 < ε;  K1 : 1 < 1 + ε
  --> ⊢ ∃ Λ x x_1, … ∧ ∀ (b : Bool) (a : Θ), … ∧ reply X.θ X.P X.w X.L (x_1 b) a ≤ (1 + ε) ^ X.L * r (X.plain a) ^ X.θ
  obtain ⟨Λ, _, φ, cφ, φ0, φ1, loc⟩ := exists_partition Θ (mul_pos ε0 X.c0)
  --> Λ : Type;  w✝ : Fintype Λ;  φ : Option Λ → Box Θ → ℝ≥0;  cφ : ∀ (n : Option Λ), Continuous (φ n)
  --> φ0 : ∀ (z : Box Θ), φ none z = 1;  φ1 : ∀ (z : Box Θ), ∑ n, φ (some n) z = 1
  --> loc : ∀ (n : Λ), ∃ y, ∀ (z : Box Θ), φ (some n) z ≠ 0 → ∀ (a : Θ), ↑(z a) ≤ y a ∧ y a ≤ ↑(z a) + ε * X.c
  have le (n z) : φ n z ≤ 1 := by
    cases n; /-> ⊢ φ none z ≤ 1 -/ exacts [(φ0 z).le, (single_le_sum (f := fun n => φ (some n) z) (by simp) (mem_univ _)).trans (φ1 z).le]
  let ψ (k b l n s) := φ n (X.seen (Y k) b l s)
  have hψ (k b) : Labels (ψ k b) := ⟨by simp [ψ, φ0], fun _ _ => φ1 _⟩
  let y (b k) : Tr Λ := tree (Y k).Q ((Y k).side b) (ψ k b) X.L (Y k).E
  have hy (k p c) : X.corr (Y k) (fun l => φ (p l)) (fun _ _ => 1) c none = y true k p c ∧
    X.corr (Y k) (fun _ _ => 1) (fun l => φ (p l)) none c = y false k p c := by simp [corr, y, tree, ψ, Sys.side]
  --> hy : ∀ (k : ι) (p : ℕ → Option Λ) (c : Option Bool), X.corr (Y k) (fun l => φ (p l)) (fun x x_1 => 1) c none = y true k p c ∧ X.corr (Y k) (fun x x_1 => 1) (fun l => φ (p l)) none c = y false k p c
  let x (b) : Tr Λ := fun p c => limUnder 𝓕 (y b · p c)
  have hx (b) : Tendsto (y b) 𝓕 (𝓝 (x b)) := tendsto_pi_nhds.2 fun p => tendsto_pi_nhds.2 fun c =>
    tendsto_lim (c := 1) (by cases b <;> simp [← hy, corr_le, le])
  refine ⟨Λ, inferInstance, x, ?_, fun b a => ?_⟩
  --> ⊢ e ≤ pair X.θ X.J X.L (x true) (x false)
  · refine ge_of_tendsto (((continuous_pair (J := X.J) X.θ0 X.θ1 X.L continuous_fst continuous_snd).tendsto
      (x true, x false)).comp (f := fun δ => (fun p c => x true p c + δ, fun p c => x false p c + δ))
      ((Continuous.tendsto' (by fun_prop) 0 _ (by simp)).mono_left nhdsWithin_le_nhds))
      (eventually_nhdsWithin_of_forall (s := .Ioi 0) fun δ (δ0 : 0 < δ) => le_of_tendsto he ?_)
    --> δ : ℝ≥0;  δ0 : 0 < δ
    --> ⊢ ∀ᶠ (c : ι) in ↑𝓕, X.edge (Y c) ≤ ((fun z => pair X.θ X.J X.L z.1 z.2) ∘ fun δ => (fun p c => x true p c + δ, fun p c => x false p c + δ)) δ
    have := eventually_all_of_finite (𝓕 := 𝓕) (α := (ℕ → Option Λ × Option Λ) × Option Bool × Option Bool)
      (fun a => (fun k : Fin X.L => a.1 k, a.2)) (H := fun k a =>
        X.corr (Y k) (fun l => φ (a.1 l).1) (fun l => φ (a.1 l).2) a.2.1 a.2.2 ≤
          (x true (fun l => (a.1 l).1) a.2.1 + δ) * (x false (fun l => (a.1 l).2) a.2.2 + δ))
      (fun a => (X.tendsto_corr (fun _ => le _) (fun _ => le _) _ _).eventually_le_const ?_) fun a b k h => ?_
    --> this : ∀ᶠ (k : ι) in ↑𝓕, ∀ (a : (ℕ → Option Λ × Option Λ) × Option Bool × Option Bool), X.corr (Y k) (fun l => φ (a.1 l).1) (fun l => φ (a.1 l).2) a.2.1 a.2.2 ≤ (x true (fun l => (a.1 l).1) a.2.1 + δ) * (x false (fun l => (a.1 l).2) a.2.2 + δ)
    · exact this.mono fun k h => le_pair X.θ0 X.θ1 (Y k).hQ (Y k).hμ (hψ k true) (hψ k false) _ _ _ _
        fun p c q d => h (fun l => (p l, q l), c, d)
    --> a : (ℕ → Option Λ × Option Λ) × Option Bool × Option Bool
    --> ⊢ X.Γ 𝓕 Y (fun x => φ (a.1 x).1) (fun x => φ (a.1 x).2) a.2.1 a.2.2 < (x true (fun l => (a.1 l).1) a.2.1 + δ) * (x false (fun l => (a.1 l).2) a.2.2 + δ)
    · rw [X.indep hr (fun _ => cφ _) (fun _ => cφ _) (fun _ => le _) fun _ => le _]
      --> ⊢ X.Γ 𝓕 Y (fun x => φ (a.1 x).1) (fun x x_1 => 1) a.2.1 none * X.Γ 𝓕 Y (fun x x_1 => 1) (fun x => φ (a.1 x).2) none a.2.2 < …
      apply mul_lt_mul'' <;> simp [Γ, hy, x, δ0]
    --> a b : (ℕ → Option Λ × Option Λ) × Option Bool × Option Bool;  k : ι
    --> h : (fun k => a.1 ↑k, a.2) = (fun k => b.1 ↑k, b.2)
    --> ⊢ X.corr (Y k) (fun l => φ (a.1 l).1) (fun l => φ (a.1 l).2) a.2.1 a.2.2 ≤ (x true (fun l => (a.1 l).1) a.2.1 + δ) * (x false (fun l => (a.1 l).2) a.2.2 + δ) → X.corr (Y k) (fun l => φ (b.1 l).1) (fun l => φ (b.1 l).2) b.2.1 b.2.2 ≤ (x true (fun l => (b.1 l).1) b.2.1 + δ) * (x false (fun l => (b.1 l).2) b.2.2 + δ)
    · choose M hM using X.exists_law
      --> M : Sys → Option Bool → Option Bool → Meas (Fin X.L ⊕ Fin X.L → Box Θ)
      --> hM : ∀ (Y : Sys) (c d : Option Bool) (F G : ℕ → Box Θ → ℝ≥0), X.corr Y F G c d = ↑(M Y c d) fun z => (∏ k, F (↑k) (z (Sum.inl k))) * ∏ k, G (↑k) (z (Sum.inr k))
      simp only [Prod.mk.injEq, funext_iff] at h
      --> h : (∀ (x : Fin X.L), a.1 ↑x = b.1 ↑x) ∧ a.2 = b.2
      simp [x, ← hy, hM, h]
  --> b : Bool;  a : Θ
  --> ⊢ r (X.plain a) ≤ reply X.θ X.P X.w X.L (x b) a ∧ reply X.θ X.P X.w X.L (x b) a ≤ (1 + ε) ^ X.L * r (X.plain a) ^ X.θ
  have h1 := ((continuous_reply (P := X.P) (w := X.w) X.θ0 X.θ1 X.L a).tendsto _).comp (hx b)
  --> h1 : Tendsto ((fun x => reply X.θ X.P X.w X.L x a) ∘ y b) (↑𝓕) (𝓝 (reply X.θ X.P X.w X.L (x b) a))
  have h2 := X.tendsto_port hr b a
  --> h2 : Tendsto (fun k => ↑(Y k).E fun x => port X.θ X.P X.w (Y k).Q ((Y k).side b) X.L x a) (↑𝓕) (𝓝 (r (X.plain a)))
  refine ⟨le_of_tendsto_of_tendsto' h2 h1 fun k => le_reply X.θ0 X.θ1 (Y k).hQ ((Y k).mass_side b) (hψ k b) ..,
    le_of_tendsto_of_tendsto' h1 ((h2.nnrpow tendsto_const_nhds (.inr X.θ0)).const_mul _) fun k => ?_⟩
  --> k : ι
  --> ⊢ ((fun x => reply X.θ X.P X.w X.L x a) ∘ y b) k ≤ (1 + ε) ^ X.L * (↑(Y k).E fun x => port X.θ X.P X.w (Y k).Q ((Y k).side b) X.L x a) ^ X.θ
  refine (reply_le X.θ0 X.θ1 (Y k).hQ X.hP ((Y k).mass_side b) (hψ k b) (fun _ _ => (X.hw _ _).2) K1.le b
    (fun l n hl => (loc n).imp fun y hy s hs a => ?_) _ (φ1 0) (fun l hl n => ?_) ..).trans (by simp [Sys.hE])
  --> hy✝ : ∀ (k : ι) (p : ℕ → Option Λ) (c : Option Bool), X.corr (Y k) (fun l => φ (p l)) (fun x x_1 => 1) c none = y✝ true k p c ∧ X.corr (Y k) (fun x x_1 => 1) (fun l => φ (p l)) none c = y✝ false k p c
  --> hx : ∀ (b : Bool), Tendsto (y✝ b) (↑𝓕) (𝓝 (x b))
  --> h1 : Tendsto ((fun x => reply X.θ X.P X.w X.L x a✝) ∘ y✝ b) (↑𝓕) (𝓝 (reply X.θ X.P X.w X.L (x b) a✝))
  --> h2 : Tendsto (fun k => ↑(Y k).E fun x => port X.θ X.P X.w (Y k).Q ((Y k).side b) X.L x a✝) (↑𝓕) (𝓝 (r (X.plain a✝)))
  --> l : ℕ;  n : Λ;  hl : l.bodd = b;  y : Θ → ℝ≥0
  --> hy : ∀ (z : Box Θ), φ (some n) z ≠ 0 → ∀ (a : Θ), ↑(z a) ≤ y a ∧ y a ≤ ↑(z a) + ε * X.c;  s : (Y k).S
  --> hs : ψ k b l (some n) s ≠ 0
  --> ⊢ kind X.θ X.P (fun x x_1 => X.w x x_1) (Y k).Q ((Y k).side b) l s a ≤ y a ∧ y a ≤ (1 + ε) * kind X.θ X.P (fun x x_1 => X.w x x_1) (Y k).Q ((Y k).side b) l s a
  · grw [add_mul, ← mul_le_mul_right (X.kind_mem (Y k) b l s a).1 ε]
    --> ⊢ … ∧ y a ≤ 1 * … + ε * X.c
    simpa [seen, hl] using hy _ hs a
  --> l : ℕ;  hl : l.bodd ≠ b;  n : Λ  ⊢ ψ k b l (some n) = fun x => φ (some n) 0
  · funext s; refine congrArg (φ _) ?_; ext; /-> s : (Y k).S  ⊢ ↑↑(X.seen (Y k) b l s x✝) = ↑↑(0 x✝) -/ simp [seen, hl]

end Base

end
end Nest

end

section -- T.Flat



/-! Merging the levels of a tree into one level of surveys. -/

namespace Nest
open Finset Filter Topology
open scoped NNReal
noncomputable section
set_option maxHeartbeats 400000

variable {S X Θ Λ U : Type} [Fintype Λ]

/-- The pairing `k` and the responses `R` are nearly those of families of measures on `S`, at the exponent `s`. -/
def Flat (j : S → S → ℝ≥0) (r : Θ → S → ℝ≥0) (s : ℝ) (K : ℝ≥0) (k : X → X → ℝ≥0) (R : X → Θ → ℝ≥0) : Prop :=
  ∃ ξ : X → Meas (Meas S), (∀ x y, k x y ≤ ξ x fun u => ξ y fun v => u (fun σ => v (j σ)) ^ s) ∧
    ∀ x a, R x a ≤ ξ x (fun u => u (r a) ^ s) ∧ ξ x (fun u => u (r a) ^ s) ≤ K * R x a

variable {θ s : ℝ} {K K' : ℝ≥0} {j : S → S → ℝ≥0} {r : Θ → S → ℝ≥0}

lemma Flat.rpow {k : X → X → ℝ≥0} {R} (h : Flat j r s K k R) (s0 : 0 < s) (s1 : s ≤ 1) (θ0 : 0 < θ) (θ1 : θ < 1)
    (K1 : 1 ≤ K) (K2 : 1 < K') : Flat j r (s * θ) (K * K' ^ 2) (k · · ^ θ) (R · · ^ θ) := by
  obtain ⟨ξ, h1, h2⟩ := h
  --> ξ : X → Meas (Meas S)
  --> h1 : ∀ (x y : X), k x y ≤ ↑(ξ x) fun u => ↑(ξ y) fun v => (↑u fun σ => ↑v (j σ)) ^ s
  --> h2 : ∀ (x : X) (a : Θ), (R x a ≤ ↑(ξ x) fun u => ↑u (r a) ^ s) ∧ (↑(ξ x) fun u => ↑u (r a) ^ s) ≤ K * R x a
  choose Ξ lo hi using fun x => exists_lower s0 s1 θ0 θ1 K2 (ξ x)
  --> Ξ : X → Meas (Meas (Meas S))
  --> lo : ∀ (x : X) (t : Meas S → ℝ≥0), (↑(ξ x) fun x => t x ^ s) ^ θ ≤ ↑(Ξ x) fun v => ↑v t ^ (s * θ)
  --> hi : ∀ (x : X) (t : Meas S → ℝ≥0), (↑(Ξ x) fun v => ↑v t ^ (s * θ)) ≤ K' ^ 2 * (↑(ξ x) fun x => t x ^ s) ^ θ
  have key (x) (N : Meas (Meas S)) (f : _ → S → ℝ≥0) : (ξ x fun u => N fun v => u (f v) ^ s) ^ θ ≤
      (Ξ x).map (·.bind id) fun u => (N fun v => u (f v) ^ s) ^ θ := by
    refine le_trans (by simp [s0.ne']) ((lo x fun u => (N fun v => u (f v) ^ s) ^ s⁻¹).trans (Meas.mono _ fun M => ?_))
    --> M : Meas (Meas S)
    --> ⊢ (↑M fun u => (↑N fun v => ↑u (f v) ^ s) ^ s⁻¹) ^ (s * θ) ≤ (fun u => (↑N fun v => ↑u (f v) ^ s) ^ θ) ((fun x => x.bind id) M)
    rw [NNReal.rpow_mul]
    --> ⊢ ((↑M fun u => (↑N fun v => ↑u (f v) ^ s) ^ s⁻¹) ^ s) ^ θ ≤ (fun u => (↑N fun v => ↑u (f v) ^ s) ^ θ) ((fun x => x.bind id) M)
    exact NNReal.rpow_le_rpow (by simpa [s0.ne'] using M.minkowski N ((one_le_inv₀ s0).2 s1) fun u v => u (f v) ^ s) θ0.le
  refine ⟨fun x => (Ξ x).map (·.bind id), fun x y => ?_, fun x a => ⟨le_trans ?_ (lo x _), (hi x _).trans ?_⟩⟩
  --> x y : X
  --> ⊢ (fun x1 x2 => k x1 x2 ^ θ) x y ≤ ↑((fun x => (Ξ x).map fun x => x.bind id) x) fun u => ↑((fun x => (Ξ x).map fun x => x.bind id) y) fun v => (↑u fun σ => ↑v (j σ)) ^ (s * θ)
  · refine (NNReal.rpow_le_rpow (h1 x y) θ0.le).trans ((key ..).trans (Meas.mono _ fun u => (lo y _).trans ?_))
    --> u : Meas S  ⊢ (↑(Ξ y) fun v => (↑v fun v => ↑u fun σ => ↑v (j σ)) ^ (s * θ)) ≤ …
    exact Meas.mono _ fun M => by rw [M.comm]; /-> M : Meas (Meas S)  ⊢ (↑u fun b => ↑M fun a => ↑a (j b)) ^ (s * θ) ≤ (fun v => (↑u fun σ => ↑v (j σ)) ^ (s * θ)) ((fun x => x.bind id) M) -/ rfl
  --> x : X;  a : Θ  ⊢ (fun x1 x2 => R x1 x2 ^ θ) x a ≤ (↑(ξ x) fun x => ↑(id x) (r a) ^ s) ^ θ
  · exact NNReal.rpow_le_rpow (h2 x a).1 θ0.le
  --> x : X;  a : Θ
  --> ⊢ K' ^ 2 * (↑(ξ x) fun x => ↑(id x) (r a) ^ s) ^ θ ≤ K * K' ^ 2 * (fun x1 x2 => R x1 x2 ^ θ) x a
  · have : K ^ θ ≤ K := Real.rpow_le_self_of_one_le K1 θ1.le
    dsimp only [id]
    --> ⊢ K' ^ 2 * (↑(ξ x) fun x => ↑x (r a) ^ s) ^ θ ≤ K * K' ^ 2 * R x a ^ θ
    grw [(h2 x a).2, NNReal.mul_rpow, this, mul_left_comm, mul_assoc]

lemma Flat.succ {P : Chain Θ} {w J l} (h : Flat j r s K (pair (Λ := Λ) θ J l) fun x a => P l a (reply θ P w l x))
    (s0 : 0 < s) (s1 : s ≤ 1) (θ0 : 0 < θ) (θ1 : θ < 1) (K1 : 1 ≤ K) (K2 : 1 < K') :
    Flat j r (s * θ) (K * K' ^ 2) (pair (Λ := Λ) θ J (l + 1)) (reply θ P w (l + 1)) := by
  obtain ⟨ξ, h1, h2⟩ := h.rpow s0 s1 θ0 θ1 K1 K2
  --> ξ : Tr Λ → Meas (Meas S)
  --> h1 : ∀ (x y : Tr Λ), (fun x1 x2 => pair θ J l x1 x2 ^ θ) x y ≤ ↑(ξ x) fun u => ↑(ξ y) fun v => (↑u fun σ => ↑v (j σ)) ^ (s * θ)
  --> h2 : ∀ (x : Tr Λ) (a : Θ), ((fun x1 x2 => ↑(P l x2) (reply θ P w l x1) ^ θ) x a ≤ ↑(ξ x) fun u => ↑u (r a) ^ (s * θ)) ∧ (↑(ξ x) fun u => ↑u (r a) ^ (s * θ)) ≤ K * K' ^ 2 * (fun x1 x2 => ↑(P l x2) (reply θ P w l x1) ^ θ) x a
  refine ⟨fun x => (x.branch θ l).bind ξ, fun x y => ?_, fun x a =>
    ⟨Meas.mono _ fun x => (h2 x a).1, ((x.branch θ l).mono fun x => (h2 x a).2).trans_eq (Meas.const_mul ..)⟩⟩
  --> x y : Tr Λ
  --> ⊢ pair θ J (l + 1) x y ≤ ↑((fun x => (Tr.branch θ x l).bind ξ) x) fun u => ↑((fun x => (Tr.branch θ x l).bind ξ) y) fun v => (↑u fun σ => ↑v (j σ)) ^ (s * θ)
  simp only [pair, Meas.bind_int]
  --> ⊢ (↑(Tr.branch θ x l) fun x => ↑(Tr.branch θ y l) fun y => pair θ J l x y ^ θ) ≤ ↑(Tr.branch θ x l) fun a => ↑(ξ a) fun u => ↑(Tr.branch θ y l) fun a => ↑(ξ a) …
  exact Meas.mono _ fun x => (Meas.mono _ (h1 x)).trans_eq (Meas.comm ..)

variable (q : ℝ≥0) (wt : U → Bool → ℝ≥0)

def cutW (σ τ : Bool) : ℝ≥0 := if σ = τ then 1 else q

def dot (u v : U) : ℝ≥0 := univ.sup fun σ => wt u σ * wt v σ

lemma le_dot (u v σ) : wt u σ * wt v σ ≤ dot wt u v := le_sup (f := fun σ => wt u σ * wt v σ) (mem_univ σ)

/-- Each pair of spin weights can be replaced by atoms. -/
def Rounds : Prop := ∀ x : Bool → ℝ≥0, ∃ ξ : Meas U,
  (∀ σ τ, x σ * cutW q σ τ ≤ ξ (wt · τ)) ∧ ∀ v, ∃ σ, ξ (dot wt · v) ≤ x σ * wt v σ

variable {q wt}

lemma Flat.round {k : X → X → ℝ≥0} {R} {atom : Θ → U} (hr : Rounds q wt) (s0 : 0 < s) (P : Θ → Meas Θ)
    (h : Flat (cutW q · · ^ s⁻¹) (fun a σ => wt (atom a) σ ^ s⁻¹) s K k R) :
    Flat (dot wt) (fun a u => P a fun b => dot wt u (atom b)) 1 (2 ^ s * K) k fun x a => P a (R x) := by
  obtain ⟨ξ, h1, h2⟩ := h
  --> ξ : X → Meas (Meas Bool)
  --> h1 : ∀ (x y : X), k x y ≤ ↑(ξ x) fun u => ↑(ξ y) fun v => (↑u fun σ => ↑v ((fun x1 x2 => cutW q x1 x2 ^ s⁻¹) σ)) ^ s
  --> h2 : ∀ (x : X) (a : Θ), (R x a ≤ ↑(ξ x) fun u => ↑u ((fun a σ => wt (atom a) σ ^ s⁻¹) a) ^ s) ∧ (↑(ξ x) fun u => ↑u ((fun a σ => wt (atom a) σ ^ s⁻¹) a) ^ s) ≤ K * R x a
  choose ρ lo hi using fun x : Meas Bool => hr fun σ => (2 * x.wt σ) ^ s
  --> ρ : Meas Bool → Meas U
  --> lo : ∀ (x : Meas Bool) (σ τ : Bool), (2 * x.wt σ) ^ s * cutW q σ τ ≤ ↑(ρ x) fun x => wt x τ
  --> hi : ∀ (x : Meas Bool) (v : U), ∃ σ, (↑(ρ x) fun x => dot wt x v) ≤ (2 * x.wt σ) ^ s * wt v σ
  have big (x : Meas Bool) (f) : ∃ σ, x f ≤ 2 * x.wt σ * f σ := by
    rw [x.eq_sum, Fintype.sum_bool]
    --> ⊢ ∃ σ, x.wt true * f true + x.wt false * f false ≤ 2 * x.wt σ * f σ
    rcases le_total (x.wt true * f true) (x.wt false * f false) with h | h
    --> h : x.wt true * f true ≤ x.wt false * f false
    exacts [⟨false, by grw [h, mul_assoc, two_mul]⟩, ⟨true, by grw [h, mul_assoc, two_mul]⟩]
  have lo' (x : Meas Bool) (v) : x (wt v · ^ s⁻¹) ^ s ≤ ρ x (dot wt · v) := by
    obtain ⟨σ, h⟩ := big x (wt v · ^ s⁻¹)
    --> σ : Bool;  h : (↑x fun x => wt v x ^ s⁻¹) ≤ 2 * x.wt σ * wt v σ ^ s⁻¹
    grw [h, ← Meas.mono _ (le_dot wt · v σ), Meas.mul_const, ← lo x σ]
    --> ⊢ (2 * x.wt σ * wt v σ ^ s⁻¹) ^ s ≤ (2 * x.wt σ) ^ s * cutW q σ σ * wt v σ
    simp [NNReal.mul_rpow, cutW, s0.ne']
  have hi' (x : Meas Bool) (v) : ρ x (dot wt · v) ≤ 2 ^ s * x (wt v · ^ s⁻¹) ^ s := by
    obtain ⟨σ, h⟩ := hi x v
    --> σ : Bool;  h : (↑(ρ x) fun x => dot wt x v) ≤ (2 * x.wt σ) ^ s * wt v σ
    grw [h, x.eq_sum, ← single_le_sum (fun _ _ => zero_le) (mem_univ σ)]
    --> ⊢ (2 * x.wt σ) ^ s * wt v σ ≤ 2 ^ s * (x.wt σ * wt v σ ^ s⁻¹) ^ s
    simp [NNReal.mul_rpow, mul_assoc, s0.ne']
  refine ⟨fun x => (ξ x).map ρ, fun x y => (h1 x y).trans (Meas.mono _ fun x => Meas.mono _ fun y => ?_), fun x a => ?_⟩
  --> x✝ y✝ : X;  x y : Meas Bool
  --> ⊢ (↑x fun σ => ↑y ((fun x1 x2 => cutW q x1 x2 ^ s⁻¹) σ)) ^ s ≤ (fun v => (↑(ρ x) fun σ => ↑v (dot wt σ)) ^ 1) (ρ y)
  · obtain ⟨σ, h⟩ := big x fun σ => y (cutW q σ · ^ s⁻¹)
    --> σ : Bool;  h : (↑x fun σ => ↑y fun x => cutW q σ x ^ s⁻¹) ≤ 2 * x.wt σ * ↑y fun x => cutW q σ x ^ s⁻¹
    obtain ⟨τ, h'⟩ := big y (cutW q σ · ^ s⁻¹)
    --> τ : Bool;  h' : (↑y fun x => cutW q σ x ^ s⁻¹) ≤ 2 * y.wt τ * cutW q σ τ ^ s⁻¹
    simp only [NNReal.rpow_one]
    --> ⊢ (↑x fun σ => ↑y fun x2 => cutW q σ x2 ^ s⁻¹) ^ s ≤ ↑(ρ x) fun σ => ↑(ρ y) (dot wt σ)
    grw [h, h', ← Meas.mono _ fun u => Meas.mono _ (le_dot wt u · τ)]
    --> ⊢ (2 * x.wt σ * (2 * y.wt τ * cutW q σ τ ^ s⁻¹)) ^ s ≤ ↑(ρ x) fun u => ↑(ρ y) fun x => wt u τ * wt x τ
    simp only [Meas.const_mul, Meas.mul_const]
    --> ⊢ (2 * x.wt σ * (2 * y.wt τ * cutW q σ τ ^ s⁻¹)) ^ s ≤ (↑(ρ x) fun a => wt a τ) * ↑(ρ y) fun a => wt a τ
    grw [← lo x σ, ← lo y τ, show cutW q τ τ = 1 from if_pos rfl]
    --> ⊢ (2 * x.wt σ * (2 * y.wt τ * cutW q σ τ ^ s⁻¹)) ^ s ≤ (2 * x.wt σ) ^ s * cutW q σ τ * ((2 * y.wt τ) ^ s * 1)
    simp only [NNReal.mul_rpow, NNReal.rpow_inv_rpow s0.ne']; apply le_of_eq; /-> ⊢ 2 ^ s * x.wt σ ^ s * (2 ^ s * y.wt τ ^ s * cutW q σ τ) = 2 ^ s * x.wt σ ^ s * cutW q σ τ * (2 ^ s * y.wt τ ^ s * 1) -/ ring
  --> x : X;  a : Θ
  --> ⊢ ((fun x a => ↑(P a) (R x)) x a ≤ ↑((fun x => (ξ x).map ρ) x) fun u => ↑u (… a) ^ 1) ∧ (↑((fun x => (ξ x).map ρ) x) fun u => ↑u ((fun a u => ↑(P a) fun b => dot wt u (atom b)) a) ^ 1) ≤ 2 ^ s * K * (fun x a => ↑(P a) (R x)) x a
  · simp only [Meas.map_int, NNReal.rpow_one, ← (P a).comm, ← Meas.const_mul]
    --> ⊢ (↑(P a) (R x) ≤ ↑(P a) fun a => ↑(ξ x) fun a_1 => ↑(ρ a_1) fun b => dot wt b (atom a)) ∧ (↑(P a) fun a => ↑(ξ x) fun a_1 => ↑(ρ a_1) fun b => dot wt b (atom a)) ≤ ↑(P a) fun a => 2 ^ s * K * R x a
    refine ⟨Meas.mono _ fun b => (h2 x b).1.trans (Meas.mono _ (lo' · _)), Meas.mono _ fun b => ?_⟩
    --> b : Θ  ⊢ (↑(ξ x) fun a => ↑(ρ a) fun b_1 => dot wt b_1 (atom b)) ≤ 2 ^ s * K * R x b
    grw [Meas.mono _ (hi' · _), Meas.const_mul, (h2 x b).2, mul_assoc]

lemma exists_net [Fintype U] {j : U → U → ℝ≥0} (j0 : ∀ u v, 0 < j u v) (K1 : 1 < K) :
    ∃ F : Finset (Meas U), (∀ a ∈ F, a.mass = 1) ∧ ∀ y : Meas U, y.mass ≠ 0 → ∃ a ∈ F,
      ∀ u, y (j u) ≤ K * (y.mass * a (j u)) ∧ y.mass * a (j u) ≤ K * y (j u) := by
  classical
  obtain ⟨F, F1, hF⟩ := (compact_simplex (α := U)).elim_nhds_subcover
    (fun a => {y | ∀ u, ofFun y (j u) < K * ofFun a (j u) ∧ ofFun a (j u) < K * ofFun y (j u)})
    fun a (ha : _ = _) => eventually_all.2 fun u => by
      --> a : U → ℝ≥0;  ha : ∑ a_1, a a_1 = 1;  u : U
      --> ⊢ ∀ᶠ (x : U → ℝ≥0) in 𝓝 a, ↑(ofFun x) (j u) < K * ↑(ofFun a) (j u) ∧ ↑(ofFun a) (j u) < K * ↑(ofFun x) (j u)
      have := lt_mul_of_one_lt_left (Meas.pos (M := ofFun a) (by simp [ha]) (j0 u)) K1
      --> this : ↑(ofFun a) (j u) < K * ↑(ofFun a) (j u)
      apply Eventually.and <;> exact (isOpen_lt (by simp; fun_prop) (by simp; fun_prop)).mem_nhds this
  --> F : Finset (U → ℝ≥0);  F1 : ∀ x ∈ F, x ∈ {t | ∑ a, t a = 1}
  --> hF : {t | ∑ a, t a = 1} ⊆ ⋃ x ∈ F, {y | ∀ (u : U), ↑(ofFun y) (j u) < K * ↑(ofFun x) (j u) ∧ ↑(ofFun x) (j u) < K * ↑(ofFun y) (j u)}
  refine ⟨F.image ofFun, by simpa using F1, fun y y0 => ?_⟩
  --> y : Meas U;  y0 : y.mass ≠ 0
  --> ⊢ ∃ a ∈ image ofFun F, ∀ (u : U), ↑y (j u) ≤ K * (y.mass * ↑a (j u)) ∧ y.mass * ↑a (j u) ≤ K * ↑y (j u)
  have e (f) : ofFun (y.mass⁻¹ * y.wt ·) f = y.mass⁻¹ * y f := by simp [y.eq_sum f, mul_sum, mul_assoc]
  obtain ⟨a, ha, h⟩ := Set.mem_iUnion₂.1 (@hF (y.mass⁻¹ * y.wt ·) (by simpa [y0] using e fun _ => 1))
  --> a : U → ℝ≥0;  ha : a ∈ F
  --> h : (fun x => y.mass⁻¹ * y.wt x) ∈ {y | ∀ (u : U), ↑(ofFun y) (j u) < K * ↑(ofFun a) (j u) ∧ ↑(ofFun a) (j u) < K * ↑(ofFun y) (j u)}
  refine ⟨_, mem_image_of_mem _ ha, fun u => ?_⟩
  --> u : U  ⊢ ↑y (j u) ≤ K * (y.mass * ↑(ofFun a) (j u)) ∧ y.mass * ↑(ofFun a) (j u) ≤ K * ↑y (j u)
  have y0 := y0.pos
  --> y0 : 0 < y.mass
  rw [mul_left_comm, ← inv_mul_le_iff₀ y0, ← le_inv_mul_iff₀ y0, mul_left_comm, ← e]
  --> ⊢ ↑(ofFun fun x => y.mass⁻¹ * y.wt x) (j u) ≤ K * ↑(ofFun a) (j u) ∧ ↑(ofFun a) (j u) ≤ K * ↑(ofFun fun x => y.mass⁻¹ * y.wt x) (j u)
  exact (h u).imp le_of_lt le_of_lt

end
end Nest

end

section -- T.Good



/-! The two-port inequality: if finitely many probes nearly factorise, the edge is dominated by a trial. -/

namespace Nest
open Finset Filter Topology
open scoped NNReal
noncomputable section
set_option maxHeartbeats 400000

variable {U T : Type} [Fintype U] [Fintype T]

def Bal (ρ : ℝ≥0) (p : Meas Bool) : Prop := ∀ f, ρ * p (fun σ => f !σ) ≤ p f

/-- The response part of a certificate, with all weights at most 1. -/
structure Gauge (U T : Type) [Fintype T] where
  (q ρ K : ℝ≥0)
  m : ℝ
  wt : U → Bool → ℝ≥0
  lam : T → Meas U
  C : Set (T → ℝ≥0)
  zero : U
  low : U → ℝ≥0
  q0 : 0 < q
  ρ1 : ρ < q ^ m
  K1 : 1 < K
  m0 : 0 < m
  m1 : m < 1
  hwt : ∀ u σ, q ≤ wt u σ ∧ wt u σ ≤ 1
  wt_zero : ∀ σ, wt zero σ = 1
  lam1 : ∀ t, (lam t).mass = 1
  round : Rounds q wt
  hlow : ∀ u p, p.mass = 1 → Bal ρ p → low u ≤ p (wt u · ^ m)
  resp : ∀ ξ : Meas (Meas U), ξ (fun x => x (dot wt · zero) ^ m) ≤ K → (∀ u, low u ≤ ξ fun x => x (dot wt · u) ^ m) →
    ∃ π ∈ C, ξ (fun y => ξ fun x => x (fun u => y (dot wt u)) ^ m) ≤
      (∑ t, π t * ξ fun x => x (fun u => lam t (dot wt u)) ^ m) ^ 2

/-- `L1` levels lead from spins to atoms, and `L2` more to types. -/
structure Setup (G : Gauge U T) where
  θ : ℝ
  (L1 L2 : ℕ)
  net : Finset (Meas U)
  θ0 : 0 < θ
  θ1 : θ < 1
  hm : θ ^ L2 = G.m
  net1 : ∀ a ∈ net, a.mass = 1

lemma Base.spin_le {Θ} (X : Base Θ) (Y : Sys) {a} (ha : ∀ l, X.P l a = dirac a) (b l s) :
    (mom Y.Q (fun _ _ => 1) l s).bind (Y.side b) (X.w a · ^ X.θ ^ l) ≤ port X.θ X.P X.w Y.Q (Y.side b) l s a := by
  induction l generalizing s with
  --> ⊢ (↑((mom Y.Q (fun x x_1 => 1) 0 s).bind (Y.side b)) fun x => X.w a x ^ X.θ ^ 0) ≤ port X.θ X.P X.w Y.Q (Y.side b) 0 s a
  | zero => simp [mom, port, val]
  | succ l ih =>
    --> ih : ∀ (s : Y.S), (↑((mom Y.Q (fun x x_1 => 1) l s).bind (Y.side b)) fun x => X.w a x ^ X.θ ^ l) ≤ port X.θ X.P X.w Y.Q (Y.side b) l s a
    --> ⊢ (↑((mom Y.Q (fun x x_1 => 1) (l + 1) s).bind (Y.side b)) fun x => X.w a x ^ X.θ ^ (l + 1)) ≤ port X.θ X.P X.w Y.Q (Y.side b) (l + 1) s a
    rw [port_succ, ha]
    --> ⊢ … ≤ ↑(dirac a) (kind X.θ X.P X.w Y.Q (Y.side b) l s) ^ X.θ
    refine le_trans ?_ (NNReal.rpow_le_rpow ((Y.Q l s).mono ih) X.θ0.le)
    --> ⊢ … ≤ (↑(Y.Q l s) fun a_1 => ↑((mom Y.Q (fun x x_1 => 1) l a_1).bind (Y.side b)) fun x => X.w a x ^ X.θ ^ l) ^ X.θ
    simpa [mom, Y.mass_side, Y.hQ.mom l, Y.hQ l, pow_succ, NNReal.rpow_mul] using
      ((mom Y.Q (fun _ _ => 1) (l + 1) s).bind (Y.side b)).jensen (X.w a · ^ X.θ ^ l) X.θ0 X.θ1

def Sys.spin (Y : Sys) (L : ℕ) : Meas Bool := (Y.E.bind (mom Y.Q (fun _ _ => 1) L)).bind (Y.side true)

namespace Setup
variable {G : Gauge U T} (S : Setup G)

abbrev Θ := U ⊕ T ⊕ S.net

def sv : S.Θ → Meas U := Sum.elim dirac (Sum.elim G.lam (·.1))

def atom : S.Θ → U := Sum.elim id fun _ => G.zero

lemma mass_sv (a) : (S.sv a).mass = 1 := by rcases a with _ | _ | _ <;> simp [sv, G.lam1, S.net1]

lemma rpow_mem {x} (h : G.q ≤ x ∧ x ≤ 1) : G.q ^ (S.θ ^ S.L1)⁻¹ ≤ x ^ (S.θ ^ S.L1)⁻¹ ∧ x ^ (S.θ ^ S.L1)⁻¹ ≤ 1 :=
  have := S.θ0; ⟨by grw [h.1], NNReal.rpow_le_one h.2 (by positivity)⟩

@[simps] def base : Base S.Θ where
  θ := S.θ
  L := S.L1 + S.L2
  P l a := if l = S.L1 then (S.sv a).map .inl else dirac a
  w a σ := G.wt (S.atom a) σ ^ (S.θ ^ S.L1)⁻¹
  J σ τ := cutW G.q σ τ ^ (S.θ ^ S.L1)⁻¹
  c := G.q ^ (S.θ ^ S.L1)⁻¹
  nil := .inl G.zero
  θ0 := S.θ0
  θ1 := S.θ1
  c0 := NNReal.rpow_pos G.q0
  hP l a := by simp [apply_ite, S.mass_sv]
  hw _ _ := S.rpow_mem (G.hwt _ _)
  hJ σ τ := S.rpow_mem (by unfold cutW; /-> ⊢ (G.q ≤ if σ = τ then 1 else G.q) ∧ (if σ = τ then 1 else G.q) ≤ 1 -/ split_ifs <;> simp [(G.hwt G.zero σ).elim le_trans])
  P_nil _ := ite_self _
  w_nil := by simp [atom, G.wt_zero]

lemma L2_ne : S.L2 ≠ 0 := fun h => G.m1.ne (by simp [← S.hm, h])

lemma rpow_L (x : ℝ≥0) : (x ^ (S.θ ^ S.L1)⁻¹) ^ S.θ ^ (S.L1 + S.L2) = x ^ G.m := by
  simp [← NNReal.rpow_mul, pow_add, S.hm, S.θ0.ne']

lemma flat (Λ : Type) [Fintype Λ] {K : ℝ≥0} (K1 : 1 < K) :
    Flat (dot G.wt) (fun a u => S.sv a (dot G.wt u)) G.m (2 ^ S.θ ^ S.L1 * (K ^ 2) ^ (S.L1 + S.L2))
      (pair (Λ := Λ) S.θ S.base.J (S.L1 + S.L2)) (reply S.θ S.base.P S.base.w (S.L1 + S.L2)) := by
  have a := pow_pos S.θ0
  --> a : ∀ (n : ℕ), 0 < S.θ ^ n
  have b (l) := pow_le_one₀ (n := l) S.θ0.le S.θ1.le
  --> b : ∀ (l : ℕ), S.θ ^ l ≤ 1
  have c (l) : 1 ≤ (K ^ 2) ^ l := one_le_pow₀ (one_le_pow₀ K1.le)
  have h1 (l) (hl : l ≤ S.L1) : Flat S.base.J S.base.w (S.θ ^ l) ((K ^ 2) ^ l) (pair (Λ := Λ) S.θ S.base.J l)
      (reply S.θ S.base.P S.base.w l) := by
    induction l with
    --> hl : 0 ≤ S.L1
    --> ⊢ Flat S.base.J S.base.w (S.θ ^ 0) ((K ^ 2) ^ 0) (pair S.θ S.base.J 0) (reply S.θ S.base.P S.base.w 0)
    | zero => exact ⟨fun x => dirac x.leaf, by simp [pair, reply]⟩
    | succ l ih =>
      --> ih : l ≤ S.L1 → Flat S.base.J S.base.w (S.θ ^ l) ((K ^ 2) ^ l) (pair S.θ S.base.J l) (reply S.θ S.base.P S.base.w l)
      --> hl : l + 1 ≤ S.L1
      --> ⊢ Flat S.base.J S.base.w (S.θ ^ (l + 1)) ((K ^ 2) ^ (l + 1)) (pair S.θ S.base.J (l + 1)) (reply S.θ S.base.P S.base.w (l + 1))
      exact Flat.succ (by simpa [Nat.ne_of_lt hl] using ih (by omega)) (a l) (b l) S.θ0 S.θ1 (c l) K1
  have h2 (l) : Flat (dot G.wt) (fun a u => S.sv a (dot G.wt u)) (S.θ ^ l) (2 ^ S.θ ^ S.L1 * (K ^ 2) ^ (S.L1 + l))
      (pair (Λ := Λ) S.θ S.base.J (S.L1 + l)) fun x a =>
        S.base.P (S.L1 + l) a (reply S.θ S.base.P S.base.w (S.L1 + l) x) := by
    induction l with
    --> ⊢ Flat (dot G.wt) (fun a u => ↑(S.sv a) (dot G.wt u)) (S.θ ^ 0) (2 ^ S.θ ^ S.L1 * (K ^ 2) ^ (S.L1 + 0)) (pair S.θ S.base.J (S.L1 + 0)) fun x a => ↑(S.base.P (S.L1 + 0) a) (reply S.θ S.base.P S.base.w (S.L1 + 0) x)
    | zero => simpa [atom] using Flat.round (atom := S.atom) G.round (a _) (S.base.P S.L1) (h1 _ le_rfl)
    | succ l ih =>
      --> ih : Flat (dot G.wt) (fun a u => ↑(S.sv a) (dot G.wt u)) (S.θ ^ l) (2 ^ S.θ ^ S.L1 * (K ^ 2) ^ (S.L1 + l)) (pair S.θ S.base.J (S.L1 + l)) fun x a => ↑(S.base.P (S.L1 + l) a) (reply S.θ S.base.P S.base.w (S.L1 + l) x)
      --> ⊢ Flat (dot G.wt) (fun a u => ↑(S.sv a) (dot G.wt u)) (S.θ ^ (l + 1)) (2 ^ S.θ ^ S.L1 * (K ^ 2) ^ (S.L1 + (l + 1))) (pair S.θ S.base.J (S.L1 + (l + 1))) fun x a => ↑(S.base.P (S.L1 + (l + 1)) a) (reply S.θ S.base.P S.base.w (S.L1 + (l + 1)) x)
      rw [← add_assoc, pow_succ, pow_succ (K ^ 2), ← mul_assoc]
      --> ⊢ Flat (dot G.wt) (fun a u => ↑(S.sv a) (dot G.wt u)) (S.θ ^ l * S.θ) (2 ^ S.θ ^ S.L1 * (K ^ 2) ^ (S.L1 + l) * K ^ 2) (pair S.θ S.base.J (S.L1 + l + 1)) fun x a => ↑(S.base.P (S.L1 + l + 1) a) (reply S.θ S.base.P S.base.w (S.L1 + l + 1) x)
      simpa [add_assoc] using ih.succ (a l) (b l) S.θ0 S.θ1 (one_le_mul (NNReal.one_le_rpow one_le_two (a _).le) (c _)) K1
  simpa [S.hm, S.L2_ne] using h2 S.L2

/-- The errors of the setup are less than the factor `K`. -/
structure Fine (K : ℝ≥0) : Prop where
  K1 : 1 < K
  le : K ≤ G.K
  lt : 2 ^ S.θ ^ S.L1 * G.q ^ (S.θ - 1) < K
  net : ∀ y : Meas U, y.mass ≠ 0 → ∃ a ∈ S.net,
    ∀ u, y (dot G.wt u) ≤ K * (y.mass * a (dot G.wt u)) ∧ y.mass * a (dot G.wt u) ≤ K * y (dot G.wt u)

variable {S} {K : ℝ≥0}

lemma exists_fine (K1 : 1 < K) (le : K ≤ G.K) : ∃ S : Setup G, S.Fine K := by
  have w0 (u) := G.q0.trans_le (G.hwt u true).1
  --> w0 : ∀ (u : U), 0 < G.wt u true
  obtain ⟨F, F1, hF⟩ := exists_net (fun u v => (mul_pos (w0 u) (w0 v)).trans_le (le_dot ..)) K1
  --> F : Finset (Meas U);  F1 : ∀ a ∈ F, a.mass = 1
  --> hF : ∀ (y : Meas U), y.mass ≠ 0 → ∃ a ∈ F, ∀ (u : U), ↑y (dot G.wt u) ≤ K * (y.mass * ↑a (dot G.wt u)) ∧ y.mass * ↑a (dot G.wt u) ≤ K * ↑y (dot G.wt u)
  have t {x : ℝ≥0} {f : ℕ → ℝ} (x0 : 0 < x) (h : Tendsto f atTop (𝓝 0)) : Tendsto (x ^ f ·) atTop (𝓝 1) := by
    simpa using tendsto_const_nhds.nnrpow h (.inl x0.ne')
  have := (tendsto_const_nhds.rpow tendsto_inv_atTop_nhds_zero_nat (.inl G.m0.ne')).sub_const 1
  --> this : Tendsto (fun x => G.m ^ (↑x)⁻¹ - 1) atTop (𝓝 (G.m ^ 0 - 1))
  rw [Real.rpow_zero, sub_self] at this
  --> this : Tendsto (fun x => G.m ^ (↑x)⁻¹ - 1) atTop (𝓝 0)
  obtain ⟨L2, h, L0⟩ := (((t G.q0 this).eventually_lt_const K1).and (eventually_ne_atTop 0)).exists
  --> L2 : ℕ;  h : G.q ^ (G.m ^ (↑L2)⁻¹ - 1) < K;  L0 : L2 ≠ 0
  have θ0 := Real.rpow_pos_of_pos G.m0 (L2 : ℝ)⁻¹
  --> θ0 : 0 < G.m ^ (↑L2)⁻¹
  have θ1 := Real.rpow_lt_one G.m0.le G.m1 (z := (L2 : ℝ)⁻¹) (by positivity)
  --> θ1 : G.m ^ (↑L2)⁻¹ < 1
  obtain ⟨L1, h⟩ := (((t two_pos (tendsto_pow_atTop_nhds_zero_of_lt_one θ0.le θ1)).mul_const _).eventually_lt_const
    ((one_mul _).trans_lt h)).exists
  --> L1 : ℕ;  h : 2 ^ (G.m ^ (↑L2)⁻¹) ^ L1 * G.q ^ (G.m ^ (↑L2)⁻¹ - 1) < K
  exact ⟨⟨_, L1, L2, F, θ0, θ1, Real.rpow_inv_natCast_pow G.m0.le L0, F1⟩, K1, le, h, hF⟩

lemma Fine.pair_le (h : S.Fine K) (g : S.Θ → ℝ≥0) (ξ : Bool → Meas (Meas U)) (g1 : g (.inl G.zero) ≤ 1)
    (low : ∀ u, G.low u ≤ g (.inl u)) (lo : ∀ b a, g a ≤ ξ b fun x => x (fun u => S.sv a (dot G.wt u)) ^ G.m)
    (hi : ∀ b a, ξ b (fun x => x (fun u => S.sv a (dot G.wt u)) ^ G.m) ≤ K * g a) : ∃ π ∈ G.C,
    ξ true (fun x => ξ false fun y => x (fun u => y (dot G.wt u)) ^ G.m) ≤ K ^ 5 * (∑ t, π t * g (.inr (.inl t))) ^ 2 := by
  obtain ⟨π, hπ, H⟩ := G.resp (ξ false) ((hi _ (.inl _)).trans (mul_le_of_le_of_le_one h.le g1)) fun u => (low u).trans (lo _ _)
  --> π : T → ℝ≥0;  hπ : π ∈ G.C
  --> H : (↑(ξ false) fun y => ↑(ξ false) fun x => (↑x fun u => ↑y (dot G.wt u)) ^ G.m) ≤ (∑ t, π t * ↑(ξ false) fun x => (↑x fun u => ↑(G.lam t) (dot G.wt u)) ^ G.m) ^ 2
  have m0 := G.m0
  --> m0 : 0 < G.m
  have Km : K ^ G.m ≤ K := Real.rpow_le_self_of_one_le h.K1.le G.m1.le
  have key (y : Meas U) : ξ true (fun x => x (fun u => y (dot G.wt u)) ^ G.m) ≤
      K ^ 3 * ξ false fun x => x (fun u => y (dot G.wt u)) ^ G.m := by
    by_cases y0 : y.mass = 0
    --> y0 : y.mass = 0
    · simp [Meas.mass, y.eq_sum, -Meas.const] at y0; /-> y0 : ∀ (i : U), y.wt i = 0 -/ simp [y.eq_sum, y0, m0.ne']
    --> y0 : ¬y.mass = 0
    obtain ⟨a, ha, h⟩ := h.net y y0
    --> a : Meas U;  ha : a ∈ S.net
    --> h : ∀ (u : U), ↑y (dot G.wt u) ≤ K * (y.mass * ↑a (dot G.wt u)) ∧ y.mass * ↑a (dot G.wt u) ≤ K * ↑y (dot G.wt u)
    have := (hi true (.inr (.inr ⟨a, ha⟩))).trans (mul_le_mul_right (lo false _) K)
    --> this : (↑(ξ true) fun x => (↑x fun u => ↑(S.sv (Sum.inr (Sum.inr ⟨a, ha⟩))) (dot G.wt u)) ^ G.m) ≤ K * ↑(ξ false) fun x => (↑x fun u => ↑(S.sv (Sum.inr (Sum.inr ⟨a, ha⟩))) (dot G.wt u)) ^ G.m
    have e (b) {f g : U → ℝ≥0} (h : ∀ u, f u ≤ K * g u) : ξ b (fun x => x f ^ G.m) ≤ K * ξ b fun x => x g ^ G.m := by
      rw [← Meas.const_mul]; gcongr with x; /-> x : Meas U  ⊢ ↑x f ^ G.m ≤ K * ↑x g ^ G.m -/ grw [x.mono h, x.const_mul, NNReal.mul_rpow, Km]
    grw [e _ fun u => (h u).1, pow_succ, mul_assoc, ← e false fun u => (h u).2]
    --> ⊢ (K * ↑(ξ true) fun x => (↑x fun u => y.mass * ↑a (dot G.wt u)) ^ G.m) ≤ K ^ 2 * ↑(ξ false) fun x => (↑x fun u => y.mass * ↑a (dot G.wt u)) ^ G.m
    simp only [Meas.const_mul, NNReal.mul_rpow, sv, Sum.elim_inr] at this ⊢
    --> this : (↑(ξ true) fun x => (↑x fun u => ↑a (dot G.wt u)) ^ G.m) ≤ K * ↑(ξ false) fun x => (↑x fun u => ↑a (dot G.wt u)) ^ G.m
    --> ⊢ K * (y.mass ^ G.m * ↑(ξ true) fun a_1 => (↑a_1 fun a_2 => ↑a (dot G.wt a_2)) ^ G.m) ≤ K ^ 2 * (y.mass ^ G.m * ↑(ξ false) fun a_1 => (↑a_1 fun a_2 => ↑a (dot G.wt a_2)) ^ G.m)
    grw [this]; apply le_of_eq; /-> ⊢ K * (y.mass ^ G.m * (K * ↑(ξ false) fun x => (↑x fun u => ↑a (dot G.wt u)) ^ G.m)) = … -/ ring
  refine ⟨π, hπ, ?_⟩
  --> ⊢ (↑(ξ true) fun x => ↑(ξ false) fun y => (↑x fun u => ↑y (dot G.wt u)) ^ G.m) ≤ K ^ 5 * (∑ t, π t * g (Sum.inr (Sum.inl t))) ^ 2
  grw [Meas.comm, Meas.mono _ key, Meas.const_mul, H, pow_add K 3 2, mul_assoc, ← mul_pow, mul_sum]
  --> ⊢ K ^ 3 * (∑ t, π t * ↑(ξ false) fun x => (↑x fun u => ↑(G.lam t) (dot G.wt u)) ^ G.m) ^ 2 ≤ K ^ 3 * (∑ i, K * (π i * g (Sum.inr (Sum.inl i)))) ^ 2
  gcongr 3 with t
  --> t : T;  a✝ : t ∈ univ
  --> ⊢ (π t * ↑(ξ false) fun x => (↑x fun u => ↑(G.lam t) (dot G.wt u)) ^ G.m) ≤ K * (π t * g (Sum.inr (Sum.inl t)))
  exact (mul_le_mul_right (hi _ (.inr (.inl t))) _).trans_eq (mul_left_comm ..)

lemma Fine.limit (h : S.Fine K) {ι : Type} {𝓕 : Ultrafilter ι} {Y : ι → Sys} {r : Test _ → ℝ≥0} {e}
    (bal : ∀ k, Bal G.ρ ((Y k).spin S.base.L)) (he : Tendsto (fun k => S.base.edge (Y k)) 𝓕 (𝓝 e))
    (hr : ∀ o p, Tendsto (fun k => S.base.table (Y k) S.base.w' S.base.w' o p) 𝓕 (𝓝 (r o * r p))) :
    ∃ π ∈ G.C, e ≤ K ^ 5 * (∑ t, π t * r (S.base.plain (.inr (.inl t)))) ^ 2 := by
  obtain ⟨K', K1, hK⟩ : ∃ K' > 1, 2 ^ S.θ ^ S.L1 * (K' ^ 2) ^ (S.L1 + S.L2) * K' ^ S.base.L * G.q ^ (S.θ - 1) < K :=
    (ContinuousAt.eventually_lt (by fun_prop) (by fun_prop) (by simpa using h.lt)).exists_gt
  obtain ⟨Λ, _, x, h1, h2⟩ := S.base.exists_trees hr K1 he
  --> Λ : Type;  w✝ : Fintype Λ;  x : Bool → Tr Λ
  --> h1 : e ≤ pair S.base.θ S.base.J S.base.L (x true) (x false)
  --> h2 : ∀ (b : Bool) (a : S.Θ), r (S.base.plain a) ≤ reply S.base.θ S.base.P S.base.w S.base.L (x b) a ∧ reply S.base.θ S.base.P S.base.w S.base.L (x b) a ≤ K' ^ S.base.L * r (S.base.plain a) ^ S.base.θ
  obtain ⟨ξ, h3, h4⟩ := S.flat Λ K1
  --> ξ : Tr Λ → Meas (Meas U)
  --> h3 : ∀ (x y : Tr Λ), pair S.θ S.base.J (S.L1 + S.L2) x y ≤ ↑(ξ x) fun u => ↑(ξ y) fun v => (↑u fun σ => ↑v (dot G.wt σ)) ^ G.m
  --> h4 : ∀ (x : Tr Λ) (a : S.Θ), (reply S.θ S.base.P S.base.w (S.L1 + S.L2) x a ≤ ↑(ξ x) fun u => ↑u ((fun a u => ↑(S.sv a) (dot G.wt u)) a) ^ G.m) ∧ (↑(ξ x) fun u => ↑u ((fun a u => ↑(S.sv a) (dot G.wt u)) a) ^ G.m) ≤ 2 ^ S.θ ^ S.L1 * (K' ^ 2) ^ (S.L1 + S.L2) * reply S.θ S.base.P S.base.w (S.L1 + S.L2) x a
  have hg := S.base.tendsto_port hr true
  --> hg : ∀ (a : S.Θ), Tendsto (fun k => ↑(Y k).E fun x => port S.base.θ S.base.P S.base.w (Y k).Q ((Y k).side true) S.base.L x a) (↑𝓕) (𝓝 (r (S.base.plain a)))
  refine (h.pair_le (r <| S.base.plain ·) (ξ ∘ x) ?_ (fun u => ge_of_tendsto' (hg _) fun k => ?_)
    (fun b a => (h2 b a).1.trans (h4 _ a).1) fun b a => (h4 _ a).2.trans ?_).imp
    fun π => And.imp_right (h1.trans (h3 _ _)).trans
  --> ⊢ r (S.base.plain (Sum.inl G.zero)) ≤ 1
  · exact le_of_tendsto' (hg _) fun k => (Meas.mem_Icc (Y k).hE fun _ => Base.port_mem ..).2
  --> u : U;  k : ι
  --> ⊢ G.low u ≤ ↑(Y k).E fun x => port S.base.θ S.base.P S.base.w (Y k).Q ((Y k).side true) S.base.L x (Sum.inl u)
  · refine (G.hlow u _ (by simp [Sys.spin, Sys.mass_side, (Y k).hQ.mom _, Sys.hE]) (bal k)).trans
      (le_trans ?_ ((Y k).E.mono (S.base.spin_le _ (fun _ => by exact ite_self _) _ _)))
    --> ⊢ (↑((Y k).spin S.base.L) fun x => G.wt u x ^ G.m) ≤ ↑(Y k).E fun a => ↑((mom (Y k).Q (fun x x_1 => 1) S.base.L a).bind ((Y k).side true)) fun x => S.base.w (Sum.inl u) x ^ S.base.θ ^ S.base.L
    simp [Sys.spin, rpow_L, atom]
  --> b : Bool;  a : S.Θ
  --> ⊢ 2 ^ S.θ ^ S.L1 * (K' ^ 2) ^ (S.L1 + S.L2) * reply S.θ S.base.P S.base.w (S.L1 + S.L2) (x b) a ≤ K * r (S.base.plain a)
  · have : G.q ≤ r (S.base.plain a) := ge_of_tendsto' (hg a) fun k => (Meas.mem_Icc (b := 1) (Y k).hE fun s =>
      ⟨le_trans (by
        --> k : ι;  s : (Y k).S  ⊢ G.q ≤ val S.θ (cprod (Y k).Q S.base.P) (fun x => S.base.c) S.base.L (s, a)
        rw [((Y k).hQ.cprod S.base.hP).val_const]
        --> ⊢ G.q ≤ (fun x => S.base.c ^ S.θ ^ S.base.L) (s, a)
        exact le_trans (Real.self_le_rpow_of_le_one G.q.2 ((G.hwt G.zero true).elim le_trans) G.m1.le) (S.rpow_L _).ge)
        (val_mono S.θ0 (fun _ => (Meas.mem_Icc ((Y k).mass_side _ _) (S.base.hw _)).1) _ _), (S.base.port_mem ..).2⟩).1
    refine (mul_le_mul_right (h2 b a).2 _).trans ?_
    --> ⊢ … * (K' ^ S.base.L * r (S.base.plain a) ^ S.base.θ) ≤ K * r (S.base.plain a)
    grw [← hK, base_θ, ← rpow_pred_mul S.θ0, NNReal.rpow_le_rpow_of_nonpos G.q0 this (sub_neg.2 S.θ1).le]
    --> ⊢ … * (K' ^ S.base.L * (G.q ^ (S.θ - 1) * r (S.base.plain a))) ≤ 2 ^ S.θ ^ S.L1 * (K' ^ 2) ^ (S.L1 + S.L2) * K' ^ S.base.L * G.q ^ (S.θ - 1) * r (S.base.plain a)
    simp only [mul_assoc, le_rfl]

theorem Fine.good (h : S.Fine K) : ∃ A : Finset (Probe (Option S.Θ)), ∃ δ > 0, ∀ (Y : Sys) (r : Test _ → ℝ≥0),
    Bal G.ρ (Y.spin S.base.L) →
    (∀ o p, o.1 ∈ A → p.1 ∈ A → nndist (S.base.table Y S.base.w' S.base.w' o p) (r o * r p) ≤ δ) →
    ∃ π ∈ G.C, S.base.edge Y ≤ K ^ 6 * (∑ t, π t * r (S.base.plain (.inr (.inl t)))) ^ 2 := by
  classical
  by_contra! H
  --> H : ∀ (A : Finset (Probe (Option S.Θ))), ∀ δ > 0, ∃ Y r, Bal G.ρ (Y.spin S.base.L) ∧ (∀ (o p : Test (Option S.Θ)), o.1 ∈ A → p.1 ∈ A → nndist (S.base.table Y S.base.w' S.base.w' o p) (r o * r p) ≤ δ) ∧ ∀ π ∈ G.C, K ^ 6 * (∑ t, π t * r (S.base.plain (Sum.inr (Sum.inl t)))) ^ 2 < S.base.edge Y
  --> ⊢ False
  choose Y r bal near bad using fun k : Finset _ × ℕ => H k.1 (1 / (k.2 + 1)) (by positivity)
  --> Y : Finset (Probe (Option S.Θ)) × ℕ → Sys
  --> r : Finset (Probe (Option S.Θ)) × ℕ → Test (Option S.Θ) → ℝ≥0
  --> bal : ∀ (k : Finset (Probe (Option S.Θ)) × ℕ), Bal G.ρ ((Y k).spin S.base.L)
  --> near : ∀ (k : Finset (Probe (Option S.Θ)) × ℕ) (o p : Test (Option S.Θ)), o.1 ∈ k.1 → p.1 ∈ k.1 → nndist (S.base.table (Y k) S.base.w' S.base.w' o p) (r k o * r k p) ≤ 1 / (↑k.2 + 1)
  --> bad : ∀ (k : Finset (Probe (Option S.Θ)) × ℕ), ∀ π ∈ G.C, K ^ 6 * (∑ t, π t * r k (S.base.plain (Sum.inr (Sum.inl t)))) ^ 2 < S.base.edge (Y k)
  obtain ⟨𝓕, h𝓕⟩ := exists_ultrafilter_le (atTop ×ˢ atTop : Filter (Finset (Probe (Option S.Θ)) × ℕ))
  --> 𝓕 : Ultrafilter (Finset (Probe (Option S.Θ)) × ℕ);  h𝓕 : ↑𝓕 ≤ atTop ×ˢ atTop
  have mem (a) : ∀ᶠ k in 𝓕.toFilter, a ∈ k.1 := (tendsto_fst.mono_left h𝓕).eventually (eventually_finset_mem_atTop a)
  have near (o p) := (mem p.1).mp ((mem o.1).mono (near · o p))
  --> near : ∀ (o p : Test (Option S.Θ)), ∀ᶠ (x : Finset (Probe (Option S.Θ)) × ℕ) in ↑𝓕, nndist (S.base.table (Y x) S.base.w' S.base.w' o p) (r x o * r x p) ≤ 1 / (↑x.2 + 1)
  have hr (o) := tendsto_lim (f := (r · o)) (c := 2) ((near o o).mono fun k hk => by
    --> o : Test (Option S.Θ);  k : Finset (Probe (Option S.Θ)) × ℕ
    --> hk : nndist (S.base.table (Y k) S.base.w' S.base.w' o o) (r k o * r k o) ≤ 1 / (↑k.2 + 1)
    --> ⊢ r k o ≤ 2
    have h1 := S.base.table_le (Y k) o o
    --> h1 : S.base.table (Y k) S.base.w' S.base.w' o o ≤ 1
    have h2 := hk.trans (div_le_one_of_le₀ le_add_self zero_le)
    --> h2 : nndist (S.base.table (Y k) S.base.w' S.base.w' o o) (r k o * r k o) ≤ 1
    rw [← NNReal.coe_le_coe] at h1 h2 ⊢
    --> h1 : ↑(S.base.table (Y k) S.base.w' S.base.w' o o) ≤ ↑1
    --> h2 : ↑(nndist (S.base.table (Y k) S.base.w' S.base.w' o o) (r k o * r k o)) ≤ ↑1  ⊢ ↑(r k o) ≤ ↑2
    push_cast [NNReal.dist_eq, abs_le] at h1 h2 ⊢
    --> h1 : ↑(S.base.table (Y k) S.base.w' S.base.w' o o) ≤ 1
    --> h2 : -1 ≤ ↑… - ↑(r k o) * ↑(r k o) ∧ ↑(S.base.table (Y k) S.base.w' S.base.w' o o) - ↑(r k o) * ↑(r k o) ≤ 1
    --> ⊢ ↑(r k o) ≤ 2
    nlinarith only [h1, h2.1])
  --> hr : ∀ (o : Test (Option S.Θ)), Tendsto (fun x => r x o) (↑𝓕) (𝓝 ((↑𝓕).limUnder fun x => r x o))
  have he := tendsto_lim (𝓕 := 𝓕) (.of_forall fun k => (S.base.edge_mem (Y k)).2)
  --> he : Tendsto (fun k => S.base.edge (Y k)) (↑𝓕) (𝓝 ((↑𝓕).limUnder fun k => S.base.edge (Y k)))
  obtain ⟨π, hπ, H⟩ := h.limit bal he fun o p => ((hr o).mul (hr p)).congr_dist <|
    squeeze_zero' (by simp) ((near o p).mono fun k hk => (dist_comm ..).trans_le hk)
      (tendsto_one_div_add_atTop_nhds_zero_nat.comp (tendsto_snd.mono_left h𝓕))
  --> π : T → ℝ≥0;  hπ : π ∈ G.C
  --> H : ((↑𝓕).limUnder fun k => S.base.edge (Y k)) ≤ K ^ 5 * (∑ t, π t * (↑𝓕).limUnder fun x => r x …) ^ 2
  have := le_of_tendsto_of_tendsto' (((tendsto_finsetSum _ fun t _ => (hr _).const_mul _).pow 2).const_mul _) he
    fun k => (bad k π hπ).le
  --> this : K ^ 6 * (∑ c, π c * (↑𝓕).limUnder fun x => r x (S.base.plain (Sum.inr (Sum.inl c)))) ^ 2 ≤ (↑𝓕).limUnder fun k => S.base.edge (Y k)
  grw [pow_succ', mul_assoc, ← H] at this
  --> this : (K * (↑𝓕).limUnder fun k => S.base.edge (Y k)) ≤ (↑𝓕).limUnder fun k => S.base.edge (Y k)
  exact this.not_gt (lt_mul_of_one_lt_left (S.base.c0.trans_le (ge_of_tendsto' he fun _ => (Base.edge_mem ..).1)) h.K1)

end Setup

end
end Nest

end

section -- L.Types


/-! Exchangeable sequences whose exponential moments are bounded. -/

namespace Half.Itp
open Finset

lemma exp_le_one_add {x : ℝ} (hx : -1 / 2 ≤ x) : Real.exp (x - 2 * x ^ 2) ≤ 1 + x := by
  have h : 0 < 1 + x := by linarith
  rw [← Real.le_log_iff_exp_le h]
  --> ⊢ x - 2 * x ^ 2 ≤ Real.log (1 + x)
  refine le_trans ?_ (Real.one_sub_inv_le_log_of_pos h)
  --> ⊢ x - 2 * x ^ 2 ≤ 1 - (1 + x)⁻¹
  rw [show 1 - (1 + x)⁻¹ = x / (1 + x) by field_simp; ring, le_div_iff₀ h]
  --> ⊢ (x - 2 * x ^ 2) * (1 + x) ≤ x
  nlinarith [mul_nonneg (sq_nonneg x) (by linarith : 0 ≤ 1 + 2 * x)]

lemma prod_large {B m η : ℝ} (hB : 1 ≤ B) (hm : 0 < m) (hη : 0 < η) :
    ∃ t ∈ Set.Icc (0 : ℝ) 1, ∃ c > (0 : ℝ), ∀ (n : ℕ) (τ : Fin n → ℝ), (∀ p, τ p ∈ Set.Icc 0 B) →
      n * (1 + η) ≤ ∑ p, τ p → n ≤ c * (∏ p, (1 - t + t * τ p)) ^ m := by
  obtain ⟨t, h0, h1, h2⟩ : ∃ t : ℝ, 0 < t ∧ t ≤ 1 / 2 ∧ t ≤ η / (4 * B ^ 2) :=
    ⟨min (1 / 2) (η / (4 * B ^ 2)), by positivity, min_le_left _ _, min_le_right _ _⟩
  rw [le_div_iff₀ (by positivity)] at h2
  --> h2 : t * (4 * B ^ 2) ≤ η
  refine ⟨t, ⟨h0.le, by linarith⟩, (t * η * m / 2)⁻¹, by positivity, fun n τ hτ hs => ?_⟩
  --> n : ℕ;  τ : Fin n → ℝ;  hτ : ∀ (p : Fin n), τ p ∈ Set.Icc 0 B;  hs : ↑n * (1 + η) ≤ ∑ p, τ p
  --> ⊢ ↑n ≤ (t * η * m / 2)⁻¹ * (∏ p, (1 - t + t * τ p)) ^ m
  have h3 (p) : Real.exp (t * (τ p - (1 + η / 2))) ≤ 1 - t + t * τ p := by
    obtain ⟨a, b⟩ := hτ p
    --> a : 0 ≤ τ p;  b : τ p ≤ B
    refine le_trans ?_ ((exp_le_one_add (x := t * (τ p - 1)) (by nlinarith)).trans (by linarith))
    --> ⊢ Real.exp (t * (τ p - (1 + η / 2))) ≤ Real.exp (t * (τ p - 1) - 2 * (t * (τ p - 1)) ^ 2)
    have : (τ p - 1) ^ 2 ≤ B ^ 2 := by nlinarith
    have : t * (τ p - 1) ^ 2 ≤ η / 4 := by nlinarith
    exact Real.exp_le_exp.2 (by nlinarith)
  have h4 : Real.exp (t * (n * η / 2)) ≤ ∏ p, (1 - t + t * τ p) := by
    refine le_trans ?_ (prod_le_prod (fun _ _ => Real.exp_nonneg _) fun p _ => h3 p)
    --> ⊢ Real.exp (t * (↑n * η / 2)) ≤ ∏ i, Real.exp (t * (τ i - (1 + η / 2)))
    rw [← Real.exp_sum, ← mul_sum, sum_sub_distrib, Fin.sum_const, nsmul_eq_mul]
    --> ⊢ Real.exp (t * (↑n * η / 2)) ≤ Real.exp (t * (∑ x, τ x - ↑n * (1 + η / 2)))
    gcongr; /-> ⊢ ↑n * η / 2 ≤ ∑ x, τ x - ↑n * (1 + η / 2) -/ linarith
  rw [le_inv_mul_iff₀ (by positivity)]
  --> ⊢ t * η * m / 2 * ↑n ≤ (∏ p, (1 - t + t * τ p)) ^ m
  grw [← h4, ← Real.exp_mul, ← Real.add_one_le_exp]
  --> ⊢ t * η * m / 2 * ↑n ≤ t * (↑n * η / 2) * m + 1
  linarith

lemma exists_net (X : Type) [Fintype X] (B : ℝ) {η : ℝ} (hη : 0 < η) :
    ∃ c : ℕ, ∀ T : Set (X → ℝ), (∀ τ ∈ T, ∀ x, τ x ∈ Set.Icc 0 B) → ∃ S : Finset (X → ℝ),
      (∀ τ ∈ S, τ ∈ T) ∧ S.card ≤ c ∧ ∀ τ ∈ T, ∃ τ' ∈ S, ∀ x, τ x ≤ τ' x + η := by
  classical
  let grid := Fintype.piFinset fun _ : X => Iic ⌊B / η⌋₊
  let φ (τ : X → ℝ) (x : X) := ⌊τ x / η⌋₊
  refine ⟨grid.card, fun T hT => ⟨(grid.image (φ.invFunOn T)).filter (· ∈ T), by simp,
    (card_filter_le _ _).trans card_image_le, fun τ hτ => ?_⟩⟩
  --> T : Set (X → ℝ);  hT : ∀ τ ∈ T, ∀ (x : X), τ x ∈ Set.Icc 0 B;  τ : X → ℝ;  hτ : τ ∈ T
  --> ⊢ ∃ τ' ∈ {x ∈ image (Function.invFunOn φ T) grid | x ∈ T}, ∀ (x : X), τ x ≤ τ' x + η
  obtain ⟨h1, h2⟩ := Function.invFunOn_pos (f := φ) ⟨τ, hτ, rfl⟩
  --> h1 : Function.invFunOn φ T (φ τ) ∈ T;  h2 : φ (Function.invFunOn φ T (φ τ)) = φ τ
  refine ⟨_, mem_filter.2 ⟨mem_image_of_mem _ ?_, h1⟩, fun x => ?_⟩
  --> ⊢ φ τ ∈ grid
  · simp only [grid, Fintype.mem_piFinset, mem_Iic, φ]
    --> ⊢ ∀ (a : X), ⌊τ a / η⌋₊ ≤ ⌊B / η⌋₊
    intro x; gcongr; /-> x : X  ⊢ τ x ≤ B -/ exact (hT τ hτ x).2
  --> x : X  ⊢ τ x ≤ Function.invFunOn φ T (φ τ) x + η
  · generalize φ.invFunOn T (φ τ) = τ' at *
    --> τ' : X → ℝ;  h1 : τ' ∈ T;  h2 : φ τ' = φ τ  ⊢ τ x ≤ τ' x + η
    have h3 : ⌊τ' x / η⌋₊ = ⌊τ x / η⌋₊ := congrFun h2 x
    have h4 := Nat.floor_le (div_nonneg (hT τ' h1 x).1 hη.le)
    --> h4 : ↑⌊τ' x / η⌋₊ ≤ τ' x / η
    have h5 := Nat.lt_floor_add_one (τ x / η)
    --> h5 : τ x / η < ↑⌊τ x / η⌋₊ + 1
    rw [h3] at h4
    --> h4 : ↑⌊τ x / η⌋₊ ≤ τ' x / η
    rw [← div_le_div_iff_of_pos_right hη, add_div, div_self hη.ne']
    --> ⊢ τ x / η ≤ τ' x / η + 1
    linarith

lemma exists_empirical {X : Type} [Fintype X] {n : ℕ} (ξ : Fin n → X) :
    ∃ ρ : X → ℝ, (∀ x, 0 ≤ ρ x) ∧ ∀ f : X → ℝ, ∑ x, ρ x * f x = (∑ p, f (ξ p)) / n := by
  classical
  refine ⟨fun x => (∑ p, if ξ p = x then 1 else 0) / n, fun x => by positivity, fun f => ?_⟩
  --> f : X → ℝ  ⊢ ∑ x, (fun x => (∑ p, if ξ p = x then 1 else 0) / ↑n) x * f x = (∑ p, f (ξ p)) / ↑n
  simp only [div_mul_eq_mul_div, ← sum_div, sum_mul]
  --> ⊢ (∑ i, ∑ i_1, (if ξ i_1 = i then 1 else 0) * f i) / ↑n = (∑ p, f (ξ p)) / ↑n
  rw [sum_comm]; /-> ⊢ (∑ y, ∑ x, (if ξ y = x then 1 else 0) * f x) / ↑n = (∑ p, f (ξ p)) / ↑n -/ simp

theorem pair_bound (X : Type) [Fintype X] {B A m η k : ℝ} (hB : 1 ≤ B) (hA : 0 ≤ A) (hm : 0 < m)
    (hη : 0 < η) (hk : 0 ≤ k) :
    ∃ c : ℝ, ∀ (n : ℕ) (Ω : Type) [Fintype Ω] (P : Ω → ℝ) (ξ : Ω → Fin (n + 2) → X)
      (T : Set (X → ℝ)) (κ : X → X → ℝ) (R : ℝ), (∀ ω, 0 ≤ P ω) → ∑ ω, P ω ≤ R →
      (∀ π : Equiv.Perm (Fin (n + 2)), ∃ e : Ω ≃ Ω, ∀ ω, P (e ω) = P ω ∧ ξ (e ω) = ξ ω ∘ π) →
      (∀ x y, |κ x y| ≤ A) → (∀ τ ∈ T, ∀ x, τ x ∈ Set.Icc 0 B) →
      (∀ τ ∈ T, ∀ t ∈ Set.Icc (0 : ℝ) 1, ∑ ω, P ω * (∏ p, (1 - t + t * τ (ξ ω p))) ^ m ≤ R) →
      (∀ ρ : X → ℝ, (∀ x, 0 ≤ ρ x) → ∑ x, ρ x = 1 → (∀ τ ∈ T, ∑ x, ρ x * τ x ≤ 1 + η) →
        ∑ x, ρ x * ∑ y, ρ y * κ x y ≤ k) →
      ∑ ω, P ω * κ (ξ ω 0) (ξ ω 1) ≤ (k + c / (n + 1)) * R := by
  obtain ⟨t, ht, c1, hc1, h1⟩ := prod_large hB hm (half_pos hη)
  --> t : ℝ;  ht : t ∈ Set.Icc 0 1;  c1 : ℝ;  hc1 : c1 > 0
  --> h1 : ∀ (n : ℕ) (τ : Fin n → ℝ), (∀ (p : Fin n), τ p ∈ Set.Icc 0 B) → ↑n * (1 + η / 2) ≤ ∑ p, τ p → ↑n ≤ c1 * (∏ p, (1 - t + t * τ p)) ^ m
  obtain ⟨c2, h2⟩ := exists_net X B (half_pos hη)
  --> c2 : ℕ
  --> h2 : ∀ (T : Set (X → ℝ)), (∀ τ ∈ T, ∀ (x : X), τ x ∈ Set.Icc 0 B) → ∃ S, (∀ τ ∈ S, τ ∈ T) ∧ #S ≤ c2 ∧ ∀ τ ∈ T, ∃ τ' ∈ S, ∀ (x : X), τ x ≤ τ' x + η / 2
  refine ⟨k + A + A * c1 * c2, fun n Ω _ P ξ T κ R hP hR hex hκ hT hmom hρ => ?_⟩
  --> n : ℕ;  Ω : Type;  x✝ : Fintype Ω;  P : Ω → ℝ;  ξ : Ω → Fin (n + 2) → X;  T : Set (X → ℝ)
  --> κ : X → X → ℝ;  R : ℝ;  hP : ∀ (ω : Ω), 0 ≤ P ω;  hR : ∑ ω, P ω ≤ R
  --> hex : ∀ (π : Equiv.Perm (Fin (n + 2))), ∃ e, ∀ (ω : Ω), P (e ω) = P ω ∧ ξ (e ω) = ξ ω ∘ ⇑π
  --> hκ : ∀ (x y : X), |κ x y| ≤ A;  hT : ∀ τ ∈ T, ∀ (x : X), τ x ∈ Set.Icc 0 B
  --> hmom : ∀ τ ∈ T, ∀ t ∈ Set.Icc 0 1, ∑ ω, P ω * (∏ p, (1 - t + t * τ (ξ ω p))) ^ m ≤ R
  --> hρ : ∀ (ρ : X → ℝ), (∀ (x : X), 0 ≤ ρ x) → ∑ x, ρ x = 1 → (∀ τ ∈ T, ∑ x, ρ x * τ x ≤ 1 + η) → ∑ x, ρ x * ∑ y, ρ y * κ x y ≤ k
  --> ⊢ ∑ ω, P ω * κ (ξ ω 0) (ξ ω 1) ≤ (k + (k + A + A * c1 * ↑c2) / (↑n + 1)) * R
  obtain ⟨S, hST, hS, hnet⟩ := h2 T hT
  --> S : Finset (X → ℝ);  hST : ∀ τ ∈ S, τ ∈ T;  hS : #S ≤ c2
  --> hnet : ∀ τ ∈ T, ∃ τ' ∈ S, ∀ (x : X), τ x ≤ τ' x + η / 2
  have hR0 : 0 ≤ R := (sum_nonneg fun ω _ => hP ω).trans hR
  let Y (ω) (τ : X → ℝ) := (∏ p, (1 - t + t * τ (ξ ω p))) ^ m
  have hY (ω) : ∀ τ ∈ S, 0 ≤ Y ω τ := fun τ hτ => Real.rpow_nonneg (prod_nonneg fun p _ =>
    add_nonneg (sub_nonneg.2 ht.2) (mul_nonneg ht.1 (hT τ (hST τ hτ) _).1)) _
  have hn : (0 : ℝ) < n + 2 := by positivity
  have key (ω) : ∑ p, ∑ q, κ (ξ ω p) (ξ ω q)
      ≤ (n + 2) * ((n + 2) * k + A * (c1 * ∑ τ ∈ S, Y ω τ)) := by
    obtain ⟨ρ, h0, he⟩ := exists_empirical (ξ ω)
    --> ρ : X → ℝ;  h0 : ∀ (x : X), 0 ≤ ρ x;  he : ∀ (f : X → ℝ), ∑ x, ρ x * f x = (∑ p, f (ξ ω p)) / ↑(n + 2)
    push_cast at he
    --> he : ∀ (f : X → ℝ), ∑ x, ρ x * f x = (∑ p, f (ξ ω p)) / (↑n + 2)
    by_cases! hg : ∀ τ ∈ T, ∑ x, ρ x * τ x ≤ 1 + η
    --> hg : ∀ τ ∈ T, ∑ x, ρ x * τ x ≤ 1 + η
    · have := hρ ρ h0 (by simpa [hn.ne'] using he 1) hg
      --> this : ∑ x, ρ x * ∑ y, ρ y * κ x y ≤ k
      simp only [he, ← sum_div, div_le_iff₀ hn] at this
      --> this : ∑ i, ∑ p, κ (ξ ω i) (ξ ω p) ≤ k * (↑n + 2) * (↑n + 2)
      grw [← sum_nonneg (hY ω)]
      --> ⊢ ∑ p, ∑ q, κ (ξ ω p) (ξ ω q) ≤ (↑n + 2) * ((↑n + 2) * k + A * (c1 * 0))
      linarith
    --> hg : ∃ τ ∈ T, 1 + η < ∑ x, ρ x * τ x
    · obtain ⟨τ, hτ, hg⟩ := hg
      --> τ : X → ℝ;  hτ : τ ∈ T;  hg : 1 + η < ∑ x, ρ x * τ x
      obtain ⟨τ', hτ', hle⟩ := hnet τ hτ
      --> τ' : X → ℝ;  hτ' : τ' ∈ S;  hle : ∀ (x : X), τ x ≤ τ' x + η / 2
      rw [he, lt_div_iff₀ hn] at hg
      --> hg : (1 + η) * (↑n + 2) < ∑ p, τ (ξ ω p)
      have h3 := sum_le_sum fun p (_ : p ∈ univ) => hle (ξ ω p)
      --> h3 : ∑ i, τ (ξ ω i) ≤ ∑ i, (τ' (ξ ω i) + η / 2)
      rw [sum_add_distrib, Fin.sum_const, nsmul_eq_mul] at h3
      --> h3 : ∑ i, τ (ξ ω i) ≤ ∑ x, τ' (ξ ω x) + ↑(n + 2) * (η / 2)
      have h4 : _ ≤ c1 * Y ω τ' := h1 _ _ (fun p => hT τ' (hST _ hτ') (ξ ω p))
        (by push_cast at *; /-> h3 : ∑ i, τ (ξ ω i) ≤ ∑ x, τ' (ξ ω x) + (↑n + 2) * (η / 2)  ⊢ (↑n + 2) * (1 + η / 2) ≤ ∑ p, τ' (ξ ω p) -/ linarith)
      --> h4 : ↑(n + 2) ≤ c1 * Y ω τ'
      grw [← single_le_sum (hY ω) hτ', ← h4, ← hk]
      --> ⊢ ∑ p, ∑ q, κ (ξ ω p) (ξ ω q) ≤ (↑n + 2) * ((↑n + 2) * 0 + A * ↑(n + 2))
      refine (sum_le_sum fun p _ => sum_le_sum fun q _ => le_of_abs_le (hκ _ _)).trans ?_
      --> ⊢ ∑ i, ∑ i, A ≤ (↑n + 2) * ((↑n + 2) * 0 + A * ↑(n + 2))
      simp [mul_comm]
  have ex (p q) (h : q ≠ p) : ∑ ω, P ω * κ (ξ ω p) (ξ ω q) = ∑ ω, P ω * κ (ξ ω 0) (ξ ω 1) := by
    obtain ⟨π, hπ⟩ := Equiv.Perm.exists_extending_pair ![0, 1] ![p, q] (by simp) (by simp [h.symm])
    --> π : Equiv.Perm (Fin (n + 2));  hπ : ∀ (a : Fin (Nat.succ 0).succ), π (![0, 1] a) = ![p, q] a
    obtain ⟨e, he⟩ := hex π
    --> e : Ω ≃ Ω;  he : ∀ (ω : Ω), P (e ω) = P ω ∧ ξ (e ω) = ξ ω ∘ ⇑π
    simp [Fin.forall_fin_two] at hπ
    --> hπ : π 0 = p ∧ π 1 = q
    exact Fintype.sum_equiv e _ _ (by simp [he, hπ])
  generalize ∑ ω, P ω * κ (ξ ω 0) (ξ ω 1) = E at *
  --> E : ℝ;  ex : ∀ (p q : Fin (n + 2)), q ≠ p → ∑ ω, P ω * κ (ξ ω p) (ξ ω q) = E
  --> ⊢ E ≤ (k + (k + A + A * c1 * ↑c2) / (↑n + 1)) * R
  have row (p) : (n + 1) * E - R * A ≤ ∑ ω, P ω * ∑ q, κ (ξ ω p) (ξ ω q) := by
    simp only [mul_sum]
    --> ⊢ (↑n + 1) * E - R * A ≤ ∑ x, ∑ i, P x * κ (ξ x p) (ξ x i)
    rw [sum_comm, ← add_sum_erase _ _ (mem_univ p),
      sum_congr rfl fun q hq => ex p q (ne_of_mem_erase hq)]
    --> ⊢ (↑n + 1) * E - R * A ≤ ∑ x, P x * κ (ξ x p) (ξ x p) + ∑ q ∈ univ.erase p, E
    have := sum_le_sum fun ω (_ : ω ∈ univ) =>
      mul_le_mul_of_nonneg_left (neg_le_of_abs_le (hκ (ξ ω p) (ξ ω p))) (hP ω)
    --> this : ∑ i, P i * -A ≤ ∑ i, P i * κ (ξ i p) (ξ i p)
    rw [← sum_mul] at this
    --> this : (∑ i, P i) * -A ≤ ∑ i, P i * κ (ξ i p) (ξ i p)
    simp; /-> ⊢ (↑n + 1) * E ≤ ∑ x, P x * κ (ξ x p) (ξ x p) + (↑n + 1) * E + R * A -/ nlinarith
  have h5 : ∑ ω, P ω * ∑ τ ∈ S, Y ω τ ≤ c2 * R := by
    simp only [mul_sum]
    --> ⊢ ∑ x, ∑ i ∈ S, P x * Y x i ≤ ↑c2 * R
    rw [sum_comm]
    --> ⊢ ∑ y ∈ S, ∑ x, P x * Y x y ≤ ↑c2 * R
    refine (sum_le_sum fun τ hτ => hmom τ (hST τ hτ) t ht).trans ?_
    --> ⊢ ∑ i ∈ S, R ≤ ↑c2 * R
    simp only [sum_const, nsmul_eq_mul]; /-> ⊢ ↑(#S) * R ≤ ↑c2 * R -/ gcongr
  have h6 : (n + 2) * ((n + 1) * E - R * A) ≤ (n + 2) * ((n + 2) * k * R + A * c1 * (c2 * R)) :=
    calc _ ≤ ∑ p, ∑ ω, P ω * ∑ q, κ (ξ ω p) (ξ ω q) :=
          le_trans (by simp [mul_sub]) (sum_le_sum fun p _ => row p)
      _ ≤ ∑ ω, (n + 2) * ((n + 2) * k * P ω + A * c1 * (P ω * ∑ τ ∈ S, Y ω τ)) := by
          rw [sum_comm]; gcongr with ω; grw [← mul_sum, key ω]
          --> ω : Ω;  a✝ : ω ∈ univ  ⊢ P ω * ((↑n + 2) * ((↑n + 2) * k + A * (c1 * ∑ τ ∈ S, Y ω τ))) ≤ …
          · linarith
          --> ω : Ω;  a✝ : ω ∈ univ  ⊢ 0 ≤ P ω
          · exact hP ω
      _ ≤ _ := by simp only [← mul_sum, sum_add_distrib]; /-> ⊢ (↑n + 2) * ((↑n + 2) * k * ∑ i, P i + A * c1 * ∑ i, P i * ∑ τ ∈ S, Y i τ) ≤ … -/ gcongr
  have h7 := le_of_mul_le_mul_left h6 hn
  --> h7 : (↑n + 1) * E - R * A ≤ (↑n + 2) * k * R + A * c1 * (↑c2 * R)
  field_simp
  --> ⊢ E * (↑n + 1) ≤ (k * (↑n + 1) + (k + A + A * c1 * ↑c2)) * R
  linarith

end Half.Itp

end

section -- T.Conc



/-! Exchangeable sequences with bounded exponential moments. -/

namespace Nest
open Finset Filter Topology
open scoped NNReal
noncomputable section
set_option maxHeartbeats 400000

variable {O : Type} {n : ℕ} {M : Meas (Fin (n + 2) → O)} {φ ψ : O → ℝ≥0} {s : ℝ≥0}

def unif (V : Type) [Fintype V] : Meas V := ofFun fun _ => (Fintype.card V)⁻¹

@[simp] lemma mass_unif (V : Type) [Fintype V] [Nonempty V] : (unif V).mass = 1 := by simp [unif]

lemma sum_eq_unif (f : Fin (n + 2) → ℝ≥0) : ∑ p, (f p : ℝ) = (n + 2) * unif _ f := by
  simp [unif, ← mul_sum]; /-> ⊢ ∑ p, ↑(f p) = (↑n + 2) * ((↑n + 2)⁻¹ * ∑ p, ↑(f p)) -/ field_simp

def Exch (M : Meas (Fin n → O)) : Prop := ∀ (e : Equiv.Perm (Fin n)) f, M (fun ξ => f (ξ ∘ e)) = M f

lemma Exch.one (h : Exch M) (φ : O → ℝ≥0) : M (fun ξ => φ (ξ 0)) = M fun ξ => unif _ fun p => φ (ξ p) := by
  have e (p) := h (.swap 0 p) fun ξ => φ (ξ 0)
  --> e : ∀ (p : Fin (n + 2)), (↑M fun ξ => φ ((ξ ∘ ⇑(Equiv.swap 0 p)) 0)) = ↑M fun ξ => φ (ξ 0)
  simp at e; /-> e : ∀ (p : Fin (n + 2)), (↑M fun ξ => φ (ξ p)) = ↑M fun ξ => φ (ξ 0) -/ simp [M.comm, e]

lemma nndist_mul_le {a b c d : ℝ≥0} (hb : b ≤ 1) (hc : c ≤ 1) : nndist (a * b) (c * d) ≤ nndist a c + nndist b d := by
  show |(a * b - c * d : ℝ)| ≤ |(a - c : ℝ)| + |(b - d : ℝ)|
  grw [show (a * b - c * d : ℝ) = (a - c) * b + c * (b - d) by ring, abs_add_le]
  --> ⊢ |(↑a - ↑c) * ↑b| + |↑c * (↑b - ↑d)| ≤ |↑a - ↑c| + |↑b - ↑d|
  simp only [abs_mul, NNReal.abs_eq]
  --> ⊢ |↑a - ↑c| * ↑b + ↑c * |↑b - ↑d| ≤ |↑a - ↑c| + |↑b - ↑d|
  exact add_le_add (mul_le_of_le_one_right (abs_nonneg _) hb) (mul_le_of_le_one_left (abs_nonneg _) hc)

lemma Exch.pair (h : Exch M) (M1 : M.mass = 1) (hφ : ∀ x, φ x ≤ 1) (hψ : ∀ x, ψ x ≤ 1) {c d} (c1 : c ≤ 1)
    (hc : M (fun ξ => nndist (unif _ fun p => φ (ξ p)) c) ≤ s)
    (hd : M (fun ξ => nndist (unif _ fun p => ψ (ξ p)) d) ≤ s) (hn : (n + 2 : ℝ≥0)⁻¹ ≤ s) :
    nndist (M fun ξ => φ (ξ 0) * ψ (ξ 1)) (M (fun ξ => φ (ξ 0)) * M fun ξ => ψ (ξ 0)) ≤ 5 * s := by
  have le {α} {M : Meas α} (h : M.mass = 1) {f : α → ℝ≥0} (hf : ∀ x, f x ≤ 1) : M f ≤ 1 := (M.mono hf).trans h.le
  have h1 : nndist (M (fun ξ => φ (ξ 0)) * M fun ξ => ψ (ξ 0)) (c * d) ≤ s + s := by
    grw [nndist_mul_le (le M1 fun _ => hψ _) c1, h.one, h.one]
    --> ⊢ nndist (↑M fun ξ => ↑(unif (Fin (n + 2))) fun p => φ (ξ p)) c + nndist (↑M fun ξ => ↑(unif (Fin (n + 2))) fun p => ψ (ξ p)) d ≤ s + s
    exact add_le_add (by simpa [M1] using (M.nndist_le _ _).trans hc) (by simpa [M1] using (M.nndist_le _ _).trans hd)
  have h2 : nndist (M fun ξ => unif _ fun p => unif _ fun q => φ (ξ p) * ψ (ξ q)) (M fun _ => c * d) ≤ s + s := by
    refine (M.nndist_le _ _).trans (le_trans (M.mono fun ξ => ?_) ((M.add _ _).trans_le (add_le_add hc hd)))
    --> ξ : Fin (n + 2) → O
    --> ⊢ nndist (↑(unif (Fin (n + 2))) …) (c * d) ≤ nndist (↑(unif (Fin (n + 2))) fun p => φ (ξ p)) c + nndist (↑(unif (Fin (n + 2))) fun p => ψ (ξ p)) d
    simpa only [Meas.const_mul, Meas.mul_const] using nndist_mul_le (le (by simp) fun _ => hψ _) c1
  --> h2 : nndist (↑M fun ξ => ↑(unif (Fin (n + 2))) fun p => ↑(unif (Fin (n + 2))) fun q => φ (ξ p) * ψ (ξ q)) (↑M fun x => c * d) ≤ s + s
  have h3 (p q) : nndist (M fun ξ => φ (ξ 0) * ψ (ξ 1)) (M fun ξ => φ (ξ p) * ψ (ξ q)) ≤ if p = q then 1 else 0 := by
    split_ifs with pq
    --> pq : p = q  ⊢ nndist (↑M fun ξ => φ (ξ 0) * ψ (ξ 1)) (↑M fun ξ => φ (ξ p) * ψ (ξ q)) ≤ 1
    · apply Real.dist_le_of_mem_Icc_01 <;> exact ⟨NNReal.coe_nonneg _, le M1 fun _ => mul_le_one' (hφ _) (hψ _)⟩
    --> pq : ¬p = q  ⊢ nndist (↑M fun ξ => φ (ξ 0) * ψ (ξ 1)) (↑M fun ξ => φ (ξ p) * ψ (ξ q)) ≤ 0
    obtain ⟨e, he⟩ := Equiv.Perm.exists_extending_pair ![0, 1] ![p, q] (by simp) (by simp [pq])
    --> e : Equiv.Perm (Fin (n + 2));  he : ∀ (a : Fin (Nat.succ 0).succ), e (![0, 1] a) = ![p, q] a
    simp [Fin.forall_fin_two] at he
    --> he : e 0 = p ∧ e 1 = q
    rw [← h e]; /-> ⊢ nndist (↑M fun ξ => φ ((ξ ∘ ⇑e) 0) * ψ ((ξ ∘ ⇑e) 1)) (↑M fun ξ => φ (ξ p) * ψ (ξ q)) ≤ 0 -/ simp [he]
  have h4 := ((unif _).nndist_le _ _).trans (Meas.mono _ fun p => ((unif _).nndist_le _ _).trans (Meas.mono _ (h3 p)))
  --> h4 : nndist (↑(unif (Fin (n + 2))) fun p => ↑(unif (Fin (n + 2))) fun a => ↑M fun ξ => φ (ξ 0) * ψ (ξ 1)) (↑(unif (Fin (n + 2))) fun p => ↑(unif (Fin (n + 2))) fun a => ↑M fun ξ => φ (ξ p) * ψ (ξ a)) ≤ ↑(unif (Fin (n + 2))) fun p => ↑(unif (Fin (n + 2))) fun a => if p = a then 1 else 0
  simp only [M.comm, Meas.const, M1, mass_unif, one_mul] at h2 h4
  --> h2 : nndist (↑(unif (Fin (n + 2))) fun b => ↑(unif (Fin (n + 2))) fun b_1 => ↑M fun a => φ (a b) * ψ (a b_1)) (c * d) ≤ s + s
  --> h4 : nndist (↑M fun ξ => φ (ξ 0) * ψ (ξ 1)) … ≤ …
  grw [nndist_triangle_right _ _ (c * d), h1, (nndist_triangle _ _ _).trans (add_le_add (h4.trans (c := s) ?_) h2)]
  --> ⊢ s + (s + s) + (s + s) ≤ 5 * s
  · apply le_of_eq; /-> ⊢ s + (s + s) + (s + s) = 5 * s -/ ring
  --> ⊢ (↑(unif (Fin (n + 2))) fun p => ↑(unif (Fin (n + 2))) fun a => if p = a then 1 else 0) ≤ s
  · simpa [unif] using hn

lemma eventually_div_le (B : ℝ≥0) (s0 : 0 < s) : ∀ᶠ n : ℕ in atTop, B / (n + 2) ≤ s := by
  exact_mod_cast ((tendsto_const_div_atTop_nhds_zero_nat B).comp (tendsto_add_atTop_nat 2)).eventually_le_const s0

lemma concentrate {a : ℝ} (a0 : 0 < a) (B : ℝ≥0) (s0 : 0 < s) : ∀ᶠ n in atTop, ∀ (M : Meas (Fin (n + 2) → O))
    (φ : O → ℝ≥0) (c : ℝ≥0), M.mass = 1 → (∀ x, φ x ≤ 1) → c ≤ 1 →
    (∀ d : ℝ≥0, d ≤ 1 → M (fun ξ => ex (a * ∑ p, ((φ (ξ p) - c) ^ 2 - (φ (ξ p) - d) ^ 2 : ℝ))) ≤ B) →
    M (fun ξ => nndist (unif _ fun p => φ (ξ p)) c) ≤ s + s := by
  lift a to ℝ≥0 using a0.le
  --> a : ℝ≥0;  a0 : 0 < ↑a
  --> ⊢ ∀ᶠ (n : ℕ) in atTop, ∀ (M : Meas (Fin (n + 2) → O)) (φ : O → ℝ≥0) (c : ℝ≥0), M.mass = 1 → (∀ (x : O), φ x ≤ 1) → c ≤ 1 → (∀ d ≤ 1, (↑M fun ξ => ex (↑a * …)) ≤ B) → …
  norm_cast at a0
  --> a0 : 0 < a
  filter_upwards [eventually_div_le ((B + B) / (a * s ^ 2)) s0] with n hn M φ c M1 hφ c1 h
  --> n : ℕ;  hn : (B + B) / (a * s ^ 2) / (↑n + 2) ≤ s;  M : Meas (Fin (n + 2) → O);  φ : O → ℝ≥0;  c : ℝ≥0
  --> M1 : M.mass = 1;  hφ : ∀ (x : O), φ x ≤ 1;  c1 : c ≤ 1
  --> h : ∀ d ≤ 1, (↑M fun ξ => ex (↑a * ∑ p, ((↑(φ (ξ p)) - ↑c) ^ 2 - (↑(φ (ξ p)) - ↑d) ^ 2))) ≤ B
  have := add_le_add (h (min 1 (c + s)) (min_le_left _ _)) (h (c - s) (tsub_le_self.trans c1))
  --> this : ((↑M fun ξ => ex (↑a * ∑ p, ((↑(φ (ξ p)) - ↑c) ^ 2 - (↑(φ (ξ p)) - ↑(min 1 (c + s))) ^ 2))) + ↑M fun ξ => ex (↑a * ∑ p, ((↑(φ (ξ p)) - ↑c) ^ 2 - (↑(φ (ξ p)) - ↑(c - s)) ^ 2))) ≤ B + B
  grw [← this, ← M.add, div_div, div_eq_inv_mul, ← M.const_mul] at hn
  --> hn : (↑M fun a_1 => (a * s ^ 2 * (↑n + 2))⁻¹ * (ex (↑a * ∑ p, ((↑(φ (a_1 p)) - ↑c) ^ 2 - (↑(φ (a_1 p)) - ↑(min 1 (c + s))) ^ 2)) + ex (↑a * ∑ p, ((↑(φ (a_1 p)) - ↑c) ^ 2 - (↑(φ (a_1 p)) - ↑(c - s)) ^ 2)))) ≤ s
  refine le_trans (M.mono fun ξ => ?_) ((M.add (fun _ => s) _).trans_le (add_le_add (by simp [M1]) hn))
  --> ξ : Fin (n + 2) → O
  --> ⊢ … ≤ s + (a * s ^ 2 * (↑n + 2))⁻¹ * (ex (↑a * ∑ p, ((↑(φ (ξ p)) - ↑c) ^ 2 - (↑(φ (ξ p)) - ↑(min 1 (c + s))) ^ 2)) + ex (↑a * ∑ p, ((↑(φ (ξ p)) - ↑c) ^ 2 - (↑(φ (ξ p)) - ↑(c - s)) ^ 2)))
  have x1 := ((unif _).mono fun p => hφ (ξ p)).trans (mass_unif _).le
  --> x1 : (↑(unif (Fin (n + 2))) fun p => φ (ξ p)) ≤ 1
  have e (d : ℝ) : ∑ p, ((φ (ξ p) - c) ^ 2 - (φ (ξ p) - d) ^ 2 : ℝ) = (∑ p, (2 * φ (ξ p) - c - d)) * (d - c) := by
    rw [sum_mul]; congr! 1; /-> x✝ : Fin (n + 2);  a✝ : x✝ ∈ univ  ⊢ (↑(φ (ξ x✝)) - ↑c) ^ 2 - (↑(φ (ξ x✝)) - d) ^ 2 = (2 * ↑(φ (ξ x✝)) - ↑c - d) * (d - ↑c) -/ ring
  simp only [e, sum_sub_distrib, ← mul_sum, sum_eq_unif fun p => φ (ξ p), Fin.sum_const, nsmul_eq_mul]
  --> ⊢ … ≤ s + (a * s ^ 2 * (↑n + 2))⁻¹ * (ex (↑a * ((2 * ((↑n + 2) * ↑(↑(unif (Fin (n + 2))) fun p => φ (ξ p))) - ↑(n + 2) * ↑c - ↑(n + 2) * ↑(min 1 (c + s))) * (↑(min 1 (c + s)) - ↑c))) + ex (↑a * ((2 * ((↑n + 2) * ↑(↑(unif (Fin (n + 2))) fun p => φ (ξ p))) - ↑(n + 2) * ↑c - ↑(n + 2) * ↑(c - s)) * (↑(c - s) - ↑c))))
  generalize unif _ (fun p => φ (ξ p)) = x at x1 ⊢
  --> x : ℝ≥0;  x1 : x ≤ 1
  --> ⊢ nndist x c ≤ s + (a * s ^ 2 * (↑n + 2))⁻¹ * (ex (↑a * ((2 * ((↑n + 2) * ↑x) - ↑(n + 2) * ↑c - ↑(n + 2) * ↑(min 1 (c + s))) * (↑(min 1 (c + s)) - ↑c))) + ex (↑a * ((2 * ((↑n + 2) * ↑x) - ↑(n + 2) * ↑c - ↑(n + 2) * ↑(c - s)) * (↑(c - s) - ↑c))))
  obtain hx | hx := le_total (nndist x c) s
  --> hx : nndist x c ≤ s
  · exact le_add_right hx
  --> hx : s ≤ nndist x c
  apply le_add_left
  --> ⊢ nndist x c ≤ …
  rw [le_inv_mul_iff₀ (by positivity)]
  --> ⊢ a * s ^ 2 * (↑n + 2) * nndist x c ≤ … + …
  refine (mul_le_of_le_one_right' (b := nndist x c) (Real.dist_le_of_mem_Icc_01 ⟨x.2, x1⟩ ⟨c.2, c1⟩)).trans ?_
  --> ⊢ a * s ^ 2 * (↑n + 2) ≤ …
  have key (d : ℝ≥0) (h : (s : ℝ) ^ 2 ≤ (2 * x - c - d) * (d - c)) : a * s ^ 2 * (n + 2) ≤
      ex (a * ((2 * ((n + 2) * x) - (n + 2 : ℕ) * c - (n + 2 : ℕ) * d) * (d - c))) := by
    rw [← NNReal.coe_le_coe]; push_cast; grw [← Real.add_one_le_exp, h]; /-> ⊢ ↑a * ((2 * ↑x - ↑c - ↑d) * (↑d - ↑c)) * (↑n + 2) ≤ ↑a * ((2 * ((↑n + 2) * ↑x) - (↑n + 2) * ↑c - (↑n + 2) * ↑d) * (↑d - ↑c)) + 1 -/ linarith
  obtain hx | hx := le_abs.1 (show (s : ℝ) ≤ |(x - c : ℝ)| from hx)
  --> hx : ↑s ≤ ↑x - ↑c
  · refine le_add_right (key _ ?_)
    --> ⊢ ↑s ^ 2 ≤ (2 * ↑x - ↑c - ↑(min 1 (c + s))) * (↑(min 1 (c + s)) - ↑c)
    rw [min_eq_right (le_trans (NNReal.coe_le_coe.1 (le_sub_iff_add_le'.1 hx) : c + s ≤ x) x1)]; push_cast at *; nlinarith only [hx, s.coe_nonneg]
  --> hx : ↑s ≤ -(↑x - ↑c)
  · refine le_add_left (key _ ?_)
    --> ⊢ ↑s ^ 2 ≤ (2 * ↑x - ↑c - ↑(c - s)) * (↑(c - s) - ↑c)
    rw [NNReal.coe_sub (NNReal.coe_le_coe.1 (by push_cast at *; /-> hn : (↑M fun a_1 => (a * s ^ 2 * (↑n + 2))⁻¹ * (ex (↑a * ∑ x, ((↑(φ (a_1 x)) - ↑c) ^ 2 - (↑(φ (a_1 x)) - min 1 (↑c + ↑s)) ^ 2)) + …)) ≤ s;  this : ((↑M fun ξ => ex (↑a * ∑ x, ((↑(φ (ξ x)) - ↑c) ^ 2 - (↑(φ (ξ x)) - min 1 (↑c + ↑s)) ^ 2))) + …) ≤ B + B;  key : ∀ (d : ℝ≥0), … → a * s ^ 2 * (↑n + 2) ≤ ex (↑a * ((2 * ((↑n + 2) * ↑x) - (↑n + 2) * ↑c - (↑n + 2) * ↑d) * (↑d - ↑c)))  ⊢ ↑s ≤ ↑c -/ linarith [x.coe_nonneg]))]
    --> ⊢ ↑s ^ 2 ≤ (2 * ↑x - ↑c - (↑c - ↑s)) * (↑c - ↑s - ↑c)
    nlinarith only [hx, s.coe_nonneg]

lemma first_order {κ : ℝ} (κ0 : 0 < κ) (B B' : ℝ≥0) (s0 : 0 < s) : ∀ᶠ n in atTop, ∀ (M : Meas (Fin (n + 2) → O))
    (τ : O → ℝ≥0), M.mass = 1 → Exch M → (∀ x, τ x ≤ 1 + B') →
    (∀ t ≤ 1, M (fun ξ => (∏ p, (1 - t + t * τ (ξ p))) ^ κ) ≤ B) → M (fun ξ => τ (ξ 0)) ≤ 1 + s + s := by
  obtain ⟨t, ⟨t0, t1⟩, c, c0, H⟩ := Half.Itp.prod_large (B := 1 + B') (η := s) (by simp) κ0 s0
  --> t : ℝ;  t0 : 0 ≤ t;  t1 : t ≤ 1;  c : ℝ;  c0 : c > 0
  --> H : ∀ (n : ℕ) (τ : Fin n → ℝ), (∀ (p : Fin n), τ p ∈ Set.Icc 0 (1 + ↑B')) → ↑n * (1 + ↑s) ≤ ∑ p, τ p → ↑n ≤ c * (∏ p, (1 - t + t * τ p)) ^ κ
  lift t to ℝ≥0 using t0
  --> t : ℝ≥0;  t1 : ↑t ≤ 1
  --> H : ∀ (n : ℕ) (τ : Fin n → ℝ), … → ↑n * (1 + ↑s) ≤ ∑ p, τ p → ↑n ≤ c * (∏ p, (1 - ↑t + ↑t * τ p)) ^ κ
  lift c to ℝ≥0 using c0.le
  --> c : ℝ≥0;  c0 : ↑c > 0
  --> H : ∀ (n : ℕ) (τ : Fin n → ℝ), … → ↑n * (1 + ↑s) ≤ ∑ p, τ p → ↑n ≤ ↑c * (∏ p, (1 - ↑t + ↑t * τ p)) ^ κ
  filter_upwards [eventually_div_le ((1 + B') * c * B) s0] with n hn M τ M1 hM hτ h
  --> n : ℕ;  hn : (1 + B') * c * B / (↑n + 2) ≤ s;  M : Meas (Fin (n + 2) → O);  τ : O → ℝ≥0
  --> M1 : M.mass = 1;  hM : Exch M;  hτ : ∀ (x : O), τ x ≤ 1 + B'
  --> h : ∀ t ≤ 1, (↑M fun ξ => (∏ p, (1 - t + t * τ (ξ p))) ^ κ) ≤ B
  grw [← h t t1, mul_div_right_comm, ← M.const_mul] at hn
  --> hn : (↑M fun a => (1 + B') * c / (↑n + 2) * (∏ p, (1 - t + t * τ (a p))) ^ κ) ≤ s
  rw [hM.one]
  --> ⊢ (↑M fun ξ => ↑(unif (Fin (n + 2))) fun p => τ (ξ p)) ≤ 1 + s + s
  refine le_trans (M.mono fun ξ => ?_) ((M.add (fun _ => 1 + s) _).trans_le (add_le_add (by simp [M1]) hn))
  --> ξ : Fin (n + 2) → O
  --> ⊢ (↑(unif (Fin (n + 2))) fun p => τ (ξ p)) ≤ 1 + s + (1 + B') * c / (↑n + 2) * (∏ p, (1 - t + t * τ (ξ p))) ^ κ
  obtain hx | hx := le_total (unif _ fun p => τ (ξ p)) (1 + s)
  --> hx : (↑(unif (Fin (n + 2))) fun p => τ (ξ p)) ≤ 1 + s
  · exact le_add_right hx
  --> hx : 1 + s ≤ ↑(unif (Fin (n + 2))) fun p => τ (ξ p)
  have := H (n + 2) (fun p => τ (ξ p)) (fun p => ⟨by simp, hτ _⟩) (by grw [sum_eq_unif, ← hx]; /-> ⊢ ↑(n + 2) * (1 + ↑s) ≤ (↑n + 2) * ↑(1 + s) -/ simp)
  --> this : ↑(n + 2) ≤ ↑c * (∏ p, (1 - ↑t + ↑t * ↑(τ (ξ p)))) ^ κ
  have : n + 2 ≤ c * (∏ p, (1 - t + t * τ (ξ p))) ^ κ := by
    rw [← NNReal.coe_le_coe]; /-> ⊢ ↑(↑n + 2) ≤ ↑(c * (∏ p, (1 - t + t * τ (ξ p))) ^ κ) -/ simpa [show t ≤ 1 from t1] using this
  grw [← le_add_self (b := 1 + s), div_mul_eq_mul_div, mul_assoc, ← this, Meas.mono _ fun p => hτ _]
  --> ⊢ (↑(unif (Fin (n + 2))) fun p => 1 + B') ≤ (1 + B') * (↑n + 2) / (↑n + 2)
  simp

end
end Nest

end

section -- T.Law



/-! A graph with `n` probes: its tilted law, and its view from two of the probes. -/

namespace Nest
open Finset Filter Topology
open scoped NNReal
noncomputable section
set_option maxHeartbeats 400000

variable {Θ A B V ι : Type} (X : Base Θ)

def leaf2 {S} (μ : S → Meas (Bool → Bool)) (f g : B → Bool → ℝ≥0) (x : S × B × B) : ℝ≥0 :=
  μ x.1 fun σ => f x.2.1 (σ true) * g x.2.2 (σ false)

lemma Base.exists_doob {Γ S} (M : Meas Γ) (hM : 0 < M.mass) (T : Γ → Chain S) (hT : ∀ γ, Stoch (T γ)) (s : Γ → S)
    (μ : Γ → S → Meas (Bool → Bool)) (hμ : ∀ γ s, 0 < (μ γ s).mass) : ∃ Y : Sys, ∃ c > 0,
    (∀ f g (o p : Test B), M (fun γ => der X.θ (cprod (T γ) (cprod o.1.P p.1.P)) (leaf2 (μ γ) f g) X.L
      (s γ, o.1.start, p.1.start) (leaf2 (μ γ) (mask o.2 f) (mask p.2 g))) = c * X.table Y f g o p) ∧
    M (fun γ => val X.θ (T γ) (μ γ · fun σ => X.J (σ true) (σ false)) X.L (s γ)) = c * X.edge Y ∧
    ∀ f, M (fun γ => der X.θ (T γ) (μ γ · |>.mass) X.L (s γ) (μ γ · fun σ => f (σ true))) = c * Y.spin X.L f := by
  let c (γ) := val X.θ (T γ) (μ γ · |>.mass)
  have c0 : 0 < M fun γ => c γ X.L (s γ) := Meas.pos hM fun γ => (hT γ).val_pos (hμ γ) ..
  have d0 (γ l s) : 0 < T γ l s (c γ l) := (hT γ).int_val_pos (hμ γ) ..
  have e (γ s f) : μ γ s f = c γ 0 s * (μ γ s).tilt (fun _ => 1) f := ((mul_tilt (hμ γ s) f).trans (by simp)).symm
  --> e : ∀ (γ : Γ) (s : S) (f : (Bool → Bool) → ℝ≥0), ↑(μ γ s) f = c γ 0 s * ↑((μ γ s).tilt fun x => 1) f
  refine ⟨⟨Γ × S, fun l x => ((T x.1 l x.2).tilt (c x.1 l)).map (x.1, ·), fun x => (μ x.1 x.2).tilt fun _ => 1,
    (M.tilt _).map fun γ => (γ, s γ), fun _ _ => mass_tilt (d0 ..), fun _ => mass_tilt (hμ ..), mass_tilt c0⟩, _, c0,
    fun f g o p => ?_, ?_, fun f => ?_⟩ <;> refine (congrArg M (funext fun γ => ?_)).trans (mul_tilt c0 _).symm
  --> f g : B → Bool → ℝ≥0;  o p : Test B;  γ : Γ  ⊢ (long)
  · exact der_hom (fun x : S × B × B => ((γ, x.1), x.2)) X.θ0 (c γ · ·.1) (fun l x => T γ l x.1 (c γ l))
      (by simp [cprod, mul_tilt (d0 ..), Meas.const_mul]) (fun _ _ => rfl) (fun _ => e ..) (fun _ => e ..) _ _
  --> γ : Γ  ⊢ (long)
  · exact congrFun (val_hom (γ, ·) (c γ) (fun l x => T γ l x (c γ l)) (by simp [mul_tilt (d0 ..)])
      (fun _ _ => rfl) (fun _ => e ..) _) _
  --> f : Bool → ℝ≥0;  γ : Γ  ⊢ (long)
  · dsimp only [Sys.side]
    --> ⊢ (… …) = c γ X.L (s γ) * ↑(mom (fun l x => ((T x.1 l x.2).tilt (c x.1 l)).map fun x_1 => (x.1, x_1)) (fun x x_1 => 1) X.L (γ, s γ)) fun a => ↑(((μ a.1 a.2).tilt fun x => 1).map fun x => x true) f
    generalize X.L = l, s γ = s
    --> c0 : 0 < ↑M fun γ => c γ X.L (s✝ γ);  l : ℕ;  s : S
    --> ⊢ (↑(der X.θ (T γ) (fun x => (μ γ x).mass) l s) …) = c γ l s * ↑(mom … (fun x x_1 => 1) l (γ, s)) …
    induction l generalizing s with
    --> ⊢ (↑(der X.θ (T γ) (fun x => (μ γ x).mass) 0 s) …) = c γ 0 s * ↑(mom … (fun x x_1 => 1) 0 (γ, s)) …
    | zero => exact e ..
    | succ l ih =>
      --> ih : ∀ (s : S), (↑(der X.θ (T γ) (fun x => (μ γ x).mass) l s) fun x => ↑(μ γ x) fun σ => f (σ true)) = c γ l s * ↑(mom (fun l x => ((T x.1 l x.2).tilt (c x.1 l)).map fun x_1 => (x.1, x_1)) (fun x x_1 => 1) l (γ, s)) fun a => ↑(((μ a.1 a.2).tilt fun x => 1).map fun x => x true) f
      --> ⊢ (↑(der X.θ (T γ) (fun x => (μ γ x).mass) (l + 1) s) …) = c γ (l + 1) s * ↑(mom … (fun x x_1 => 1) (l + 1) (γ, s)) …
      simp only [der_succ, ih, ← mul_tilt (d0 ..), ← mul_assoc]
      --> ⊢ (↑(T γ l s) (val X.θ (T γ) (fun x => (μ γ x).mass) l) ^ (X.θ - 1) * ↑(T γ l s) (c γ l) * ↑((T γ l s).tilt (c γ l)) fun a => ↑(mom … (fun x x_1 => 1) l (γ, a)) …) = c γ (l + 1) s * ↑(mom (fun l x => ((T x.1 l x.2).tilt (c x.1 l)).map fun x_1 => (x.1, x_1)) (fun x x_1 => 1) (l + 1) (γ, s)) fun a => ↑(((μ a.1 a.2).tilt fun x => 1).map fun x => x true) f
      rw [rpow_pred_mul X.θ0]; /-> ⊢ (… ^ X.θ * …) = … -/ simp [mom, c, val]

variable [Fintype A] [Fintype B] [Fintype V] [Fintype ι] {n : ℕ}

/-- The balanced configurations. -/
abbrev Cfg (V : Type) [Fintype V] := {σ : V → Bool // ∀ f : Bool → ℝ≥0, unif V (fun v => f !σ v) = unif V fun v => f (σ v)}

abbrev Wt (V : Type) [Fintype V] := {W : Meas (Cfg V) // 0 < W.mass}

def cpi (a : ι → Probe B) : Chain (ι → B) := fun l s => mpi fun p => (a p).P l (s p)

lemma stoch_cpi (a : ι → Probe B) : Stoch (cpi a) := fun l s => by simp [cpi, Probe.hP _ l]

lemma mpi_dens (M : ι → Meas A) (g : ι → A → ℝ≥0) (f) :
    mpi (fun p => (M p).dens (g p)) f = mpi M fun a => (∏ p, g p (a p)) * f a :=
  mpi_eq ((mpi M).dens _) (fun f => by simpa [prod_mul_distrib] using mpi_prod M fun p a => g p a * f p a) f

open Classical in
def test (o : A × (B → Bool → Bool)) (x : A × B × Bool) : ℝ≥0 :=
  if x.1 = o.1 then if o.2 x.2.1 x.2.2 then 1 else 0 else 0

lemma test_le (o) (x : A × B × Bool) : test o x ≤ 1 := by unfold test; /-> ⊢ (if x.1 = o.1 then if o.2 x.2.1 x.2.2 = true then 1 else 0 else 0) ≤ 1 -/ split_ifs <;> simp

variable (pr : A → Probe B) (κ : ℝ) (ρ : Meas A) (f : A → B → Bool → ℝ≥0) (D : Meas (Wt V)) (W : Wt V)

def pull (i : ι → V) (a : ι → A) (s : ι → B) (σ : Cfg V) : ℝ≥0 := ∏ p, f (a p) (s p) (σ.1 (i p))

namespace Base

def Z (i : ι → V) : ℝ≥0 := mpi (fun _ => ρ) fun a =>
  val X.θ (cpi fun p => pr (a p)) (fun s => W.1 (pull f i a s)) X.L fun p => (pr (a p)).start

def total (n : ℕ) : ℝ≥0 := D fun W => mpi (fun _ : Fin n => unif V) fun i => X.Z pr ρ f W i ^ κ

def gibbs (i : ι → V) : Meas ((ι → A) × (ι → B) × Cfg V) := (mpi fun _ => ρ).bind fun a =>
  (der X.θ (cpi fun p => pr (a p)) (fun s => W.1 (pull f i a s)) X.L fun p => (pr (a p)).start).bind fun s =>
    (W.1.dens (pull f i a s)).map (a, s, ·)

def law (n : ℕ) : Meas (Fin n → A × B × Bool) := D.bind fun W => (mpi fun _ => unif V).bind fun i =>
  ((X.gibbs pr ρ f W i).map fun x p => (x.1 p, x.2.1 p, x.2.2.1 (i p))).smul (X.Z pr ρ f W i ^ (κ - 1))

def addEdge : Meas (Wt V) := D.bind fun W => (unif V).bind fun v => (unif V).map fun u =>
  ⟨W.1.dens fun σ => X.J (σ.1 u) (σ.1 v), (mass_dens ..).symm ▸ Meas.pos W.2 fun _ => X.c0.trans_le (X.hJ _ _).1⟩

variable {pr κ ρ f D W}

lemma Z_pos (ρ0 : 0 < ρ.mass) (f0 : ∀ a b σ, 0 < f a b σ) (i : ι → V) : 0 < X.Z pr ρ f W i :=
  Meas.pos (by simp [ρ0]) fun _ => (stoch_cpi _).val_pos (fun _ => Meas.pos W.2 fun _ => prod_pos fun _ _ => f0 ..) ..

lemma mass_law (κ0 : 0 < κ) : (X.law pr κ ρ f D n).mass = X.total pr κ ρ f D n := by
  simp [law, total, gibbs, der_self X.θ0, ← Z.eq_1, rpow_pred_mul κ0]

lemma exch_law : Exch (X.law pr κ ρ f D n) := by
  intro e F
  --> e : Equiv.Perm (Fin n);  F : (Fin n → A × B × Bool) → ℝ≥0
  --> ⊢ (↑(X.law pr κ ρ f D n) fun ξ => F (ξ ∘ ⇑e)) = ↑(X.law pr κ ρ f D n) F
  have h (i : _ → V) (a s) : pull f (i <| e ·) (a <| e ·) (s <| e ·) = pull f i a s :=
    funext fun σ => Equiv.prod_comp e fun p => f (a p) (s p) (σ.1 (i p))
  have hT (a : Fin n → A) (l s g) : cpi (pr <| a ·) l s (fun t => g (t <| e ·)) = cpi (pr <| a <| e ·) l (s <| e ·) g :=
    (mpi_equiv _ e g).symm
  have key {α} [Fintype α] (M : Meas α) {F G} (h : ∀ a : Fin n → α, F a = G (a <| e ·)) :
    mpi (fun _ => M) F = mpi (fun _ => M) G := by rw [funext h, ← mpi_equiv]
  --> key : ∀ {α : Type} [inst : Fintype α] (M : Meas α) {F G : (Fin n → α) → ℝ≥0}, (∀ (a : Fin n → α), F a = G fun x => a (e x)) → ↑(mpi fun x => M) F = ↑(mpi fun x => M) G
  refine congrArg D (funext fun W => key _ fun i => congrArg₂ (· ^ _ * ·) (key _ fun a => ?_) (key _ fun a => ?_))
  --> W : Wt V;  i : Fin n → V;  a : Fin n → A
  --> ⊢ (val X.θ (cpi fun p => pr (a p)) (fun s => ↑↑W (pull f i a s)) X.L fun p => (pr (a p)).start) = val X.θ (cpi fun p => pr ((fun x => a (e x)) p)) (fun s => ↑↑W (pull f (fun x => i (e x)) (fun x => a (e x)) s)) X.L fun p => (pr ((fun x => a (e x)) p)).start
  · refine val_comp _ (hT a) (fun s => ?_) ..; /-> s : Fin n → B  ⊢ ↑↑W (pull f i a s) = ↑↑W (pull f (fun x => i (e x)) (fun x => a (e x)) fun x => s (e x)) -/ rw [h]
  --> W : Wt V;  i : Fin n → V;  a : Fin n → A  ⊢ (long)
  · refine der_comp _ X.θ0 (hT a) (fun s => ?_) (fun s => ?_) .. <;> simp only [h]; /-> s : Fin n → B  ⊢ (↑(((↑W).dens (pull f i a s)).map fun x => (a, s, x)) fun a => F ((fun p => (a.1 p, a.2.1 p, ↑a.2.2 (i p))) ∘ ⇑e)) = ↑(((↑W).dens (pull f i a s)).map fun x => (fun x => a (e x), fun x => s (e x), x)) fun a => F fun p => (a.1 p, a.2.1 p, ↑a.2.2 (i (e p))) -/ rfl

lemma law_le (κ0 : 0 < κ) (κ1 : κ < 1) (τ : A → ℝ≥0) (υ : A × B × Bool → ℝ≥0) :
    X.law pr κ ρ f D n (fun ξ => (∏ p, υ (ξ p)) ^ (κ * X.θ ^ X.L) * (∏ p, τ (ξ p).1) ^ κ) ≤
      X.total pr κ (ρ.dens τ) (fun a b σ => f a b σ * υ (a, b, σ)) D n := by
  simp only [law, total, Meas.bind_int]
  --> ⊢ (↑D fun a => ↑(mpi fun x => unif V) fun a_1 => ↑(((X.gibbs pr ρ f a a_1).map fun x p => (x.1 p, x.2.1 p, ↑x.2.2 (a_1 p))).smul (X.Z pr ρ f a a_1 ^ (κ - 1))) …) ≤ ↑D fun W => ↑(mpi fun x => unif V) fun i => X.Z pr (ρ.dens τ) … W i ^ κ
  gcongr with W i
  --> W : Wt V;  i : Fin n → V
  --> ⊢ (↑(((X.gibbs pr ρ f W i).map fun x p => (x.1 p, x.2.1 p, ↑x.2.2 (i p))).smul (X.Z pr ρ f W i ^ (κ - 1))) …) ≤ …
  have key {x y z : ℝ≥0} (h : y ≤ gm κ x z) : x ^ (κ - 1) * y ≤ z ^ κ := by
    grw [h, gm, ← neg_sub κ, NNReal.rpow_neg, ← mul_assoc, mul_inv_le_one, one_mul]
  apply key
  --> ⊢ (↑… …) ≤ gm κ (X.Z pr ρ f W i) (X.Z pr (ρ.dens τ) … W i)
  simp only [gibbs, Z, mpi_dens, Meas.bind_int, Meas.map_int, Meas.mul_const]
  refine le_trans ?_ (Meas.holder _ _ _ κ0 κ1)
  refine Meas.mono _ fun a => ?_
  --> a : Fin n → A  ⊢ (long)
  rw [mul_comm (∏ _, _), gm_mul_right]
  refine mul_le_mul_left (trial X.θ0 X.θ1 κ0 κ1 _ (fun s => ?_) _) _
  --> s : Fin n → B
  --> ⊢ (↑((↑W).dens (pull f i a s)) fun a_1 => (∏ x, υ (a x, s x, ↑a_1 (i x))) ^ (κ * X.θ ^ X.L)) ≤ gm (κ * X.θ ^ X.L) (↑↑W (pull f i a s)) (↑↑W (pull … i a s))
  refine le_trans ?_ (Meas.holder _ _ _ (mul_pos κ0 (pow_pos X.θ0 _))
    (mul_lt_one_of_nonneg_of_lt_one_left κ0.le κ1 (pow_le_one₀ X.θ0.le X.θ1.le)))
  --> ⊢ … ≤ ↑↑W fun a_1 => gm (κ * X.θ ^ X.L) (pull f i a s a_1) (pull … i a s a_1)
  simp [pull, prod_mul_distrib, gm_mul_right]

open Matrix in
theorem exists_sys [Nonempty V] (κ0 : 0 < κ) (κ1 : κ < 1) (D1 : D.mass = 1) (ρ0 : 0 < ρ.mass) {b : ℝ≥0} (b0 : 0 < b)
    (b1 : b ≤ 1) (hf : ∀ a s σ, b ≤ f a s σ ∧ f a s σ ≤ 1) : ∃ Y c,
    (∀ o p, X.law pr κ ρ f D (n + 2) (fun ξ => test o (ξ 0) * test p (ξ 1)) =
      ρ.wt o.1 * ρ.wt p.1 * (c * X.table Y (f o.1) (f p.1) (pr o.1, o.2) (pr p.1, p.2))) ∧
    X.total pr κ ρ f (X.addEdge D) n ≤ gm κ (X.total pr κ ρ f D (n + 2)) (c * X.edge Y) ∧
    Bal (b ^ X.θ ^ X.L) (Y.spin X.L) := by
  have f0 (a s σ) := b0.trans_le (hf a s σ).1
  --> f0 : ∀ (a : A) (s : B) (σ : Bool), 0 < f a s σ
  let E := D.prod ((mpi fun _ : Fin n => unif V).prod ((unif V).prod (unif V)))
  let z (W) (i : Fin n → V) (v u) := X.Z pr ρ f W (vecCons u (vecCons v i))
  have z0 (W i v u) : 0 < z W i v u := X.Z_pos ρ0 f0 _
  obtain ⟨Y, c, c0, h1, h2, h3⟩ := X.exists_doob (B := B)
    ((E.dens fun (W, i, v, u) => z W i v u ^ (κ - 1)).prod (mpi fun _ : Fin n => ρ))
    (by simpa [ρ0] using Meas.pos (by simp [E, D1]) fun _ => NNReal.rpow_pos (z0 ..))
    (fun γ => cpi fun p => pr (γ.2 p)) (fun _ => stoch_cpi _) (fun γ p => (pr (γ.2 p)).start)
    (fun ((W, i, v, u), a) s => (W.1.dens (pull f i a s)).map fun σ b => σ.1 (cond b u v))
    fun γ s => by simp; /-> γ : (Wt V × (Fin n → V) × V × V) × (Fin n → A);  s : Fin n → B  ⊢ 0 < ↑↑γ.1.1 (pull f γ.1.2.1 γ.2 s) -/ exact Meas.pos γ.1.1.2 fun _ => prod_pos fun _ _ => f0 ..
  --> Y : Sys;  c : ℝ≥0;  c0 : c > 0
  --> h2 : (↑((E.dens fun x => match x with | (W, i, v, u) => z W i v u ^ (κ - 1)).prod (mpi fun x => ρ)) fun γ => val X.θ (cpi fun p => pr (γ.2 p)) (fun x => ↑(match γ with | ((W, i, v, u), a) => ((↑W).dens (pull f i a x)).map fun σ b => ↑σ (bif b then u else v)) fun σ => X.J (σ true) (σ false)) X.L fun p => (pr (γ.2 p)).start) = c * X.edge Y
  refine ⟨Y, c, fun o p => ?_, ?_, fun g => ?_⟩
  --> o p : A × (B → Bool → Bool)
  --> ⊢ (↑(X.law pr κ ρ f D (n + 2)) fun ξ => test o (ξ 0) * test p (ξ 1)) = ρ.wt o.1 * ρ.wt p.1 * (c * X.table Y (f o.1) (f p.1) (pr o.1, o.2) (pr p.1, p.2))
  · rw [← h1, ← Meas.const_mul]
    simp only [law, gibbs, E, mpi_cons, Meas.bind_int, Meas.prod_int, Meas.smul_int, Meas.map_int, Meas.dens_int]
    congr! 11 with W i v u a
    --> W : Wt V;  i : Fin n → V;  v u : V;  a : Fin n → A  ⊢ (long)
    have key (a g) (h : ∀ x ≠ a, g x = 0) : ρ g = ρ.wt a * g a := by
      rw [ρ.eq_sum, Fintype.sum_eq_single a (by simp +contextual [h])]
    rw [ρ.comm, key o.1 _ (by simp +contextual [test]), key p.1 _ (by simp +contextual [test]), mul_assoc]
    congr 2
    convert (der_comp (fun x : (Fin n → B) × B × B => vecCons x.2.1 (vecCons x.2.2 x.1)) X.θ0
      (fun l s g => ?_) (fun s => ?_) (fun s => ?_) _ _).symm using 3
    --> ⊢ (fun p_1 => (pr (vecCons o.1 (vecCons p.1 a) p_1)).start) = vecCons (fun p => (pr (a p)).start, (pr o.1).start, (pr p.1).start).2.1 (vecCons (fun p => (pr (a p)).start, (pr o.1).start, (pr p.1).start).2.2 (fun p => (pr (a p)).start, (pr o.1).start, (pr p.1).start).1)
    · simp [funext_iff, Fin.forall_fin_succ]
    --> l : ℕ;  s : (Fin n → B) × B × B;  g : (Fin n.succ.succ → B) → ℝ≥0
    --> ⊢ (↑(cprod (cpi fun p => pr (a p)) (cprod (pr o.1).P (pr p.1).P) l s) fun t => g (vecCons t.2.1 (vecCons t.2.2 t.1))) = ↑(cpi (fun p_1 => pr (vecCons o.1 (vecCons p.1 a) p_1)) l (vecCons s.2.1 (vecCons s.2.2 s.1))) g
    · simp [cprod, cpi, mpi_cons, ((pr o.1).P l s.2.1).comm]
    --> s : (Fin n → B) × B × B
    --> ⊢ leaf2 (fun s => ((↑W).dens (pull f i a s)).map fun σ b => ↑σ (bif b then u else v)) (f o.1) (f p.1) s = ↑↑W (pull f (vecCons u (vecCons v i)) (vecCons o.1 (vecCons p.1 a)) (vecCons s.2.1 (vecCons s.2.2 s.1)))
    · exact congrArg W.1 (funext fun σ => by simp [pull, Fin.prod_univ_succ]; /-> σ : Cfg V  ⊢ (∏ p, f (a p) (s.1 p) (↑σ (i p))) * (f o.1 s.2.1 (↑σ u) * f p.1 s.2.2 (↑σ v)) = f o.1 s.2.1 (↑σ u) * (f p.1 s.2.2 (↑σ v) * ∏ p, f (a p) (s.1 p) (↑σ (i p))) -/ ring)
    --> s : (Fin n → B) × B × B  ⊢ (long)
    · exact congrArg W.1 (funext fun σ => by simp [pull, Fin.prod_univ_succ, mask, test]; /-> σ : Cfg V  ⊢ (if p.2 s.2.2 (↑σ v) = true then if o.2 s.2.1 (↑σ u) = true then (∏ p, f (a p) (s.1 p) (↑σ (i p))) * (f o.1 s.2.1 (↑σ u) * f p.1 s.2.2 (↑σ v)) else 0 else 0) = f o.1 s.2.1 (↑σ u) * (f p.1 s.2.2 (↑σ v) * ∏ p, f (a p) (s.1 p) (↑σ (i p))) * ((if o.2 s.2.1 (↑σ u) = true then 1 else 0) * if p.2 s.2.2 (↑σ v) = true then 1 else 0) -/ grind)
  --> ⊢ X.total pr κ ρ f (X.addEdge D) n ≤ gm κ (X.total pr κ ρ f D (n + 2)) (c * X.edge Y)
  · have := E.holder (fun (W, i, v, u) => z W i v u ^ κ) (fun (W, i, v, u) => z W i v u ^ (κ - 1) *
      mpi (fun _ => ρ) fun a => val X.θ (cpi fun p => pr (a p))
        (fun s => W.1.dens (pull f i a s) fun σ => X.J (σ.1 u) (σ.1 v)) X.L fun p => (pr (a p)).start) κ0 κ1
    have e (W i v u) : gm κ (z W i v u ^ κ) (z W i v u ^ (κ - 1)) = 1 := by
      simp only [gm, ← NNReal.rpow_mul, ← NNReal.rpow_add (z0 ..).ne']; ring_nf; /-> ⊢ z W i v u ^ 0 = 1 -/ simp
    rw [← h2]
    --> ⊢ X.total pr κ ρ f (X.addEdge D) n ≤ gm κ (X.total pr κ ρ f D (n + 2)) (↑((E.dens fun x => match x with | (W, i, v, u) => z W i v u ^ (κ - 1)).prod (mpi fun x => ρ)) fun γ => val X.θ (cpi fun p => pr (γ.2 p)) (fun x => ↑(match γ with | ((W, i, v, u), a) => ((↑W).dens (pull f i a x)).map fun σ b => ↑σ (bif b then u else v)) fun σ => X.J (σ true) (σ false)) X.L fun p => (pr (γ.2 p)).start)
    convert this using 2
    --> ⊢ X.total pr κ ρ f (X.addEdge D) n = ↑E fun a => gm κ (match a with | (W, i, v, u) => z W i v u ^ κ) (match a with | (W, i, v, u) => z W i v u ^ (κ - 1) * ↑(mpi fun x => ρ) fun a => val X.θ (cpi fun p => pr (a p)) (fun s => ↑((↑W).dens (pull f i a s)) fun σ => X.J (↑σ u) (↑σ v)) X.L fun p => (pr (a p)).start)
    · simp [gm_mul_right, e, total, addEdge, E, (mpi fun _ : Fin n => unif V).comm, Z, mul_comm (X.J _ _)]
    --> ⊢ X.total pr κ ρ f D (n + 2) = ↑E fun x => match x with | (W, i, v, u) => z W i v u ^ κ
    · simp [total, mpi_cons, E, z]
    --> ⊢ … = ↑E fun x => match x with | (W, i, v, u) => z W i v u ^ (κ - 1) * ↑(mpi fun x => ρ) fun a => val X.θ (cpi fun p => pr (a p)) (fun s => ↑((↑W).dens (pull f i a s)) fun σ => X.J (↑σ u) (↑σ v)) X.L fun p => (pr (a p)).start
    · rfl
  --> g : Bool → ℝ≥0  ⊢ (b ^ X.θ ^ X.L * ↑(Y.spin X.L) fun σ => g !σ) ≤ ↑(Y.spin X.L) g
  · rw [← mul_le_mul_iff_right₀ c0, mul_left_comm, ← h3, ← h3]
    simp only [E, Meas.prod_int, Meas.dens_int, mass_map, mass_dens]
    rw [← D.const_mul]; gcongr with W
    --> W : Wt V  ⊢ (long)
    rw [← Meas.const_mul]; gcongr with i
    --> i : Fin n → V  ⊢ (long)
    rw [← Meas.const_mul]; gcongr with v
    --> v : V  ⊢ (long)
    obtain ⟨u, hu⟩ := Finite.exists_min (z W i v · ^ (κ - 1))
    --> u : V;  hu : ∀ (x : V), z W i v u ^ (κ - 1) ≤ z W i v x ^ (κ - 1)  ⊢ (long)
    have h (u') : b ^ X.θ ^ X.L * z W i v u ≤ z W i v u' := by
      refine (Meas.const_mul ..).ge.trans (Meas.mono _ fun a => (congrFun (val_mul ..) _).ge.trans
        (val_mono X.θ0 (fun s => (Meas.const_mul ..).ge.trans (Meas.mono _ fun σ => ?_)) ..))
      --> a : Fin n.succ.succ → A;  s : Fin n.succ.succ → B;  σ : Cfg V
      --> ⊢ b * pull f (vecCons u (vecCons v i)) a s σ ≤ pull f (vecCons u' (vecCons v i)) a s σ
      simp only [pull, Fin.prod_univ_succ, cons_val_succ, cons_val_zero]
      --> ⊢ b * (f (a 0) (s 0) (↑σ u) * (f (a (Fin.succ 0)) (s (Fin.succ 0)) (↑σ v) * ∏ x, f (a x.succ.succ) (s x.succ.succ) (↑σ (i x)))) ≤ f (a 0) (s 0) (↑σ u') * (f (a (Fin.succ 0)) (s (Fin.succ 0)) (↑σ v) * ∏ x, f (a x.succ.succ) (s x.succ.succ) (↑σ (i x)))
      grw [(hf _ _ (σ.1 u)).2, ← (hf _ _ (σ.1 u')).1, one_mul]
    have h (u') : b ^ X.θ ^ X.L * z W i v u' ^ (κ - 1) ≤ z W i v u ^ (κ - 1) := by
      grw [NNReal.rpow_le_rpow_of_nonpos (mul_pos (by positivity) (z0 ..)) (h u') (sub_neg.2 κ1).le, mul_comm,
        NNReal.mul_rpow, mul_right_comm, rpow_pred_mul κ0, NNReal.rpow_le_one b1 (pow_pos X.θ0 _).le]
      --> ⊢ 1 ^ κ * z W i v u ^ (κ - 1) ≤ z W i v u ^ (κ - 1)
      simp
    show _ * unif V (fun u => _ * X.gibbs pr ρ f W i fun x => g !x.2.2.1 u) ≤
      unif V fun u => _ * X.gibbs pr ρ f W i fun x => g (x.2.2.1 u)
    --> ⊢ (b ^ X.θ ^ X.L * ↑(unif V) fun u => z W i v u ^ (κ - 1) * ↑(X.gibbs pr ρ f W i) fun x => g !↑x.2.2 u) ≤ ↑(unif V) fun u => z W i v u ^ (κ - 1) * ↑(X.gibbs pr ρ f W i) fun x => g (↑x.2.2 u)
    grw [← Meas.const_mul, Meas.mono _ fun u => (mul_assoc ..).ge.trans (mul_le_mul_left (h u) _)]
    --> ⊢ (↑(unif V) fun u_1 => z W i v u ^ (κ - 1) * ↑(X.gibbs pr ρ f W i) fun x => g !↑x.2.2 u_1) ≤ …
    refine le_trans ?_ (Meas.mono _ fun u => mul_le_mul_left (hu u) _)
    --> ⊢ … ≤ ↑(unif V) fun u_1 => z W i v u ^ (κ - 1) * ↑(X.gibbs pr ρ f W i) fun x => g (↑x.2.2 u_1)
    simp only [Meas.const_mul, (unif V).comm, fun σ : Cfg V => σ.2 g, le_rfl]

end Base

end
end Nest

end

section -- T.Step


/-! Replacing the edges by pairs of probes, one at a time. -/

namespace Nest
open Finset Filter Topology
open scoped NNReal
noncomputable section
set_option maxHeartbeats 400000

open scoped Classical

variable {Θ A T B V : Type} [Fintype Θ] [Fintype A] [Fintype T] [Fintype V] (X : Base Θ) (pr : A → Probe (Option Θ))
  (emb : T → A) (C : Set (T → ℝ≥0)) (κ e : ℝ) (δ : ℝ≥0)

def root (π : T → ℝ≥0) : Meas A := ((ofFun π).map emb).plus (ofFun fun _ => δ)

abbrev Obs (A Θ : Type) := A × (Option Θ → Bool → Bool)

namespace Base

lemma table_mono (Y) {K : ℝ≥0} (K1 : 1 ≤ K) {f g : A → B → Bool → ℝ≥0} (g0 : ∀ a b σ, 0 < g a b σ)
    (hf : ∀ a b σ, f a b σ ≤ K * g a b σ) (hg : ∀ a b σ, g a b σ ≤ K * f a b σ) (a a' o p) :
    X.table Y (f a) (f a') o p ≤ (K * K) ^ 2 * X.table Y (g a) (g a') o p := by
  refine (Y.E.mono fun s => (Y.hQ.cprod (o.1.hP.cprod p.1.hP)).der_le X.θ0 X.θ1 (one_le_mul K1 K1)
    (fun _ => Meas.pos (by simp [Y.hμ]) fun _ => mul_pos (g0 ..) (g0 ..)) ?_ ?_ ..).trans_eq (Meas.const_mul ..) <;>
    intro x <;> simp only [Sys.leaf, ← Meas.const_mul, mask] <;> refine Meas.mono _ fun σ => ?_
  --> s : Y.S;  x : Y.S × B × B;  σ : Bool → Bool
  --> ⊢ g a x.2.1 (σ true) * g a' x.2.2 (σ false) ≤ K * K * (f a x.2.1 (σ true) * f a' x.2.2 (σ false))
  · grw [hg, hg, mul_mul_mul_comm]
  --> s : Y.S;  x : Y.S × B × B;  σ : Bool → Bool
  --> ⊢ (f a x.2.1 (σ true) * if o.2 x.2.1 (σ true) = true then 1 else 0) * (f a' x.2.2 (σ false) * if p.2 x.2.2 (σ false) = true then 1 else 0) ≤ K * K * ((g a x.2.1 (σ true) * if o.2 x.2.1 (σ true) = true then 1 else 0) * (g a' x.2.2 (σ false) * if p.2 x.2.2 (σ false) = true then 1 else 0))
  · grw [hf, hf]; apply le_of_eq; /-> ⊢ (K * g a x.2.1 (σ true) * …) * (K * g a' x.2.2 (σ false) * …) = … -/ ring

/-- Maximising over `c` makes the frequency of each event concentrate. -/
def pert (c : Obs A Θ → ℝ≥0) (a b σ) := X.w' b σ * ex (-(e * ∑ o, (test o (a, b, σ) - c o : ℝ) ^ 2))

lemma pert_le {e} (e0 : 0 < e) (c) (a : A) (b σ) : X.pert e c a b σ ≤ X.w' b σ :=
  mul_le_of_le_one_right' (by simp [← NNReal.coe_le_coe]; /-> ⊢ 0 ≤ e * ∑ o, (↑(test o (a, b, σ)) - ↑(c o)) ^ 2 -/ positivity)

lemma le_pert {e} (e0 : 0 < e) {c} (hc : c ≤ 1) (a : A) (b σ) :
    X.w' b σ ≤ ex (e * ∑ _ : Obs A Θ, 1) * X.pert e c a b σ := by
  rw [pert, mul_left_comm]
  --> ⊢ X.w' b σ ≤ X.w' b σ * (ex (e * ∑ x, 1) * ex (-(e * ∑ o, (↑(test o (a, b, σ)) - ↑(c o)) ^ 2)))
  refine le_mul_of_one_le_right' (NNReal.coe_le_coe.1 ?_)
  --> ⊢ ↑1 ≤ ↑(ex (e * ∑ x, 1) * ex (-(e * ∑ o, (↑(test o (a, b, σ)) - ↑(c o)) ^ 2)))
  push_cast [← Real.exp_add, Real.one_le_exp_iff, le_add_neg_iff_le]
  --> ⊢ e * ∑ o, (↑(test o (a, b, σ)) - ↑(c o)) ^ 2 ≤ e * ∑ x, 1
  gcongr with o
  --> o : A × (Option Θ → Bool → Bool);  a✝ : o ∈ univ  ⊢ (↑(test o (a, b, σ)) - ↑(c o)) ^ 2 ≤ 1
  exact (sq_le_one_iff_abs_le_one _).2 (Real.dist_le_of_mem_Icc_01 ⟨by simp, test_le ..⟩ ⟨by simp, hc o⟩)

def Bound (D : Meas (Wt V)) (n : ℕ) (R : ℝ≥0) : Prop :=
  ∀ π ∈ C, ∀ c ≤ 1, X.total pr κ (root emb δ π) (X.pert e c) D n ≤ R

variable {pr emb C κ δ} [Nonempty A] {K η ρ : ℝ≥0} (κ0 : 0 < κ) (κ1 : κ < 1) (K1 : 1 < K) (δ0 : 0 < δ) (η0 : 0 < η)
  (hρ : ρ < X.c ^ X.θ ^ X.L) (conv : Convex ℝ≥0 C) (bdd : ∀ π ∈ C, ∑ t, π t ≤ 2)
include κ0 κ1 K1 δ0 η0 conv bdd

/-- Near a maximum, two probes are nearly independent and no other trial is better. -/
lemma contact {e} (e0 : 0 < e) (B : ℝ≥0) : ∀ᶠ n in atTop, ∀ (V : Type) [Fintype V] (D : Meas (Wt V)) (R) (M : Meas _),
    ∀ π ∈ C, ∀ c ≤ 1, X.Bound pr emb C κ e δ D (n + 2) (R * B) → 0 < R → M.mass = 1 →
    (∀ f, X.law pr κ (root emb δ π) (X.pert e c) D (n + 2) f = R * M f) →
    ∃ g : Obs A Θ → ℝ≥0, (∀ o p, nndist (M fun ξ => test o (ξ 0) * test p (ξ 1)) (g o * g p) ≤ η) ∧
      ∀ π' ∈ C, root emb δ π' (fun a => g (a, fun _ _ => true) / (root emb δ π).wt a) ≤ K := by
  have κ2 := mul_pos κ0 (pow_pos X.θ0 X.L)
  --> κ2 : 0 < κ * X.θ ^ X.L
  obtain ⟨s, s0, rfl⟩ : ∃ s > 0, 5 * (s + s) = η := ⟨η / 10, by positivity, by ring⟩
  --> ⊢ ∀ᶠ (n : ℕ) in atTop, ∀ (V : Type) [inst : Fintype V] (D : Meas (Wt V)) (R : ℝ≥0) (M : …), ∀ π ∈ C, ∀ c ≤ 1, … → 0 < R → M.mass = 1 → … → ∃ g, (∀ (o p : A × (Option Θ → Bool → Bool)), … ≤ 5 * (s + s)) ∧ …
  obtain ⟨k, k0, rfl⟩ := exists_pos_add_of_lt K1
  --> k : ℝ≥0;  k0 : 0 < k;  K1 : 1 < 1 + k
  --> ⊢ ∀ᶠ (n : ℕ) in atTop, ∀ (V : Type) [inst : Fintype V] (D : Meas (Wt V)) (R : ℝ≥0) (M : …), ∀ π ∈ C, ∀ c ≤ 1, … → 0 < R → M.mass = 1 → … → ∃ g, … ∧ ∀ π' ∈ C, … ≤ 1 + k
  filter_upwards [concentrate (O := A × Option Θ × Bool) (mul_pos κ2 e0) B s0, eventually_div_le 1 (add_pos s0 s0),
    first_order (O := A × Option Θ × Bool) κ0 B (2 / δ) (half_pos k0)] with n h1 h2 h3 V _ D R M π hπ c hc hR R0 M1 hM
  --> n : ℕ
  --> h1 : ∀ (M : Meas (Fin (n + 2) → A × Option Θ × Bool)) (φ : A × Option Θ × Bool → ℝ≥0) (c : ℝ≥0), M.mass = 1 → (∀ (x : A × Option Θ × Bool), φ x ≤ 1) → c ≤ 1 → (∀ d ≤ 1, (↑M fun ξ => ex (κ * X.θ ^ X.L * e * ∑ p, ((↑(φ (ξ p)) - ↑c) ^ 2 - (↑(φ (ξ p)) - ↑d) ^ 2))) ≤ B) → (↑M fun ξ => nndist (↑(unif (Fin (n + 2))) fun p => φ (ξ p)) c) ≤ s + s
  --> h2 : 1 / (↑n + 2) ≤ s + s
  --> h3 : ∀ (M : Meas (Fin (n + 2) → A × Option Θ × Bool)) (τ : A × Option Θ × Bool → ℝ≥0), M.mass = 1 → Exch M → (∀ (x : A × Option Θ × Bool), τ x ≤ 1 + 2 / δ) → (∀ t ≤ 1, (↑M fun ξ => (∏ p, (1 - t + t * τ (ξ p))) ^ κ) ≤ B) → (↑M fun ξ => τ (ξ 0)) ≤ 1 + k / 2 + k / 2
  --> V : Type;  D : Meas (Wt V);  R : ℝ≥0;  M : Meas (Fin (n + 2) → A × Option Θ × Bool);  π : T → ℝ≥0
  --> hπ : π ∈ C;  c : Obs A Θ → ℝ≥0;  hc : c ≤ 1;  hR : X.Bound pr emb C κ e δ D (n + 2) (R * B)
  --> R0 : 0 < R;  M1 : M.mass = 1
  --> hM : ∀ (f : (Fin (n + 2) → A × Option Θ × Bool) → ℝ≥0), ↑(X.law pr κ (root emb δ π) (X.pert e c) D (n + 2)) f = R * ↑M f
  have ex : Exch M := fun e f => mul_left_cancel₀ R0.ne' (by rw [← hM, ← hM, X.exch_law])
  have H (τ υ) := (hM _).ge.trans (X.law_le κ0 κ1 τ υ)
  --> H : ∀ (τ : A → ℝ≥0) (υ : A × Option Θ × Bool → ℝ≥0), (R * ↑M fun ξ => (∏ p, υ (ξ p)) ^ (κ * X.θ ^ X.L) * (∏ p, τ (ξ p).1) ^ κ) ≤ X.total pr κ ((root emb δ π).dens τ) (fun a b σ => X.pert e c a b σ * υ (a, b, σ)) D (n + 2)
  have h (o) := h1 M (test o) (c o) M1 (test_le o) (hc o) fun d hd => by
    --> o : A × (Option Θ → Bool → Bool);  d : ℝ≥0;  hd : d ≤ 1
    --> ⊢ (↑M fun ξ => Nest.ex (κ * X.θ ^ X.L * e * ∑ p, ((↑(test o (ξ p)) - ↑(c o)) ^ 2 - (↑(test o (ξ p)) - ↑d) ^ 2))) ≤ B
    refine le_of_mul_le_mul_left (le_trans ?_ (hR π hπ (Function.update c o d) (update_le_iff.2 ⟨hd, fun _ _ => hc _⟩))) R0
    --> ⊢ (R * ↑M …) ≤ X.total pr κ (root emb δ π) (X.pert e (Function.update c o d)) D (n + 2)
    convert H 1 fun x => Nest.ex (e * ((test o x - c o) ^ 2 - (test o x - d) ^ 2)) using 2
    --> ⊢ (↑M …) = ↑M fun ξ => (∏ p, Nest.ex (e * ((↑(test o (ξ p)) - ↑(c o)) ^ 2 - (↑(test o (ξ p)) - ↑d) ^ 2))) ^ (κ * X.θ ^ X.L) * (∏ p, 1 (ξ p).1) ^ κ
    all_goals first | refine congrArg M ?_; ext | ext
    --> x✝ : Fin (n + 2) → A × Option Θ × Bool
    --> ⊢ ↑(Nest.ex (κ * X.θ ^ X.L * e * ∑ p, ((↑(test o (x✝ p)) - ↑(c o)) ^ 2 - (↑(test o (x✝ p)) - ↑d) ^ 2))) = ↑((∏ p, Nest.ex (e * ((↑(test o (x✝ p)) - ↑(c o)) ^ 2 - (↑(test o (x✝ p)) - ↑d) ^ 2))) ^ (κ * X.θ ^ X.L) * (∏ p, 1 (x✝ p).1) ^ κ)
    · simp only [NNReal.coe_mul, NNReal.coe_rpow, NNReal.coe_prod, coe_ex, ← Real.exp_sum, ← Real.exp_mul, ← mul_sum]
      --> ⊢ Real.exp … = Real.exp ((e * ∑ p, …) * (κ * X.θ ^ X.L)) * (∏ a, ↑(1 (x✝ a).1)) ^ κ
      simp; /-> ⊢ κ * X.θ ^ X.L * e * (∑ x, (↑(test o (x✝ x)) - ↑(c o)) ^ 2 - ∑ x, (↑(test o (x✝ x)) - ↑d) ^ 2) = e * (∑ x, (↑(test o (x✝ x)) - ↑(c o)) ^ 2 - ∑ x, (↑(test o (x✝ x)) - ↑d) ^ 2) * (κ * X.θ ^ X.L) -/ ring
    --> f✝ : A → ℝ≥0  ⊢ ↑(↑(root emb δ π) f✝) = ↑(↑((root emb δ π).dens 1) f✝)
    · simp
    --> x✝² : A;  x✝¹ : Option Θ;  x✝ : Bool
    --> ⊢ ↑(X.pert e (Function.update c o d) x✝² x✝¹ x✝) = ↑(X.pert e c x✝² x✝¹ x✝ * Nest.ex (e * ((↑(test o (x✝², x✝¹, x✝)) - ↑(c o)) ^ 2 - (↑(test o (x✝², x✝¹, x✝)) - ↑d) ^ 2)))
    · simp only [pert, Fintype.sum_eq_add_sum_compl o]
      --> ⊢ ↑(X.w' x✝¹ x✝ * Nest.ex (-(e * ((↑(test o (x✝², x✝¹, x✝)) - ↑(Function.update c o d o)) ^ 2 + ∑ o_1 ∈ {o}ᶜ, (↑(test o_1 (x✝², x✝¹, x✝)) - ↑(Function.update c o d o_1)) ^ 2)))) = ↑(X.w' x✝¹ x✝ * Nest.ex (-(e * (… + ∑ o ∈ {o}ᶜ, (↑(test o (x✝², x✝¹, x✝)) - ↑(c o)) ^ 2))) * Nest.ex (e * ((↑(test o (x✝², x✝¹, x✝)) - ↑(c o)) ^ 2 - (↑(test o (x✝², x✝¹, x✝)) - ↑d) ^ 2)))
      rw [sum_congr rfl fun j hj => by rw [Function.update_of_ne (by simpa using hj)]]
      --> ⊢ ↑(X.w' x✝¹ x✝ * Nest.ex (-(e * (… + ∑ j ∈ {o}ᶜ, (↑(test j (x✝², x✝¹, x✝)) - ↑(c j)) ^ 2)))) = …
      simp [mul_assoc, ← Real.exp_add]; left; /-> ⊢ -(e * ((↑(test o (x✝², x✝¹, x✝)) - ↑d) ^ 2 + …)) = -(e * (… + ∑ j ∈ {o}ᶜ, (↑(test j (x✝², x✝¹, x✝)) - ↑(c j)) ^ 2)) + e * … -/ ring
  --> h : ∀ (o : A × (Option Θ → Bool → Bool)), (↑M fun ξ => nndist (↑(unif (Fin (n + 2))) fun p => test o (ξ p)) (c o)) ≤ s + s
  refine ⟨_, fun o p => ex.pair M1 (test_le o) (test_le p) (hc o) (h o) (h p) (by simpa using h2), fun π' hπ' => ?_⟩
  --> π' : T → ℝ≥0;  hπ' : π' ∈ C
  --> ⊢ (↑(root emb δ π') fun a => (↑M fun ξ => test (a, fun x x_1 => true) (ξ 0)) / (root emb δ π).wt a) ≤ 1 + k
  have e1 (π a) : (root emb δ π).wt a = ∑ t, (if emb t = a then π t else 0) + δ := by simp [root, Meas.wt]
  have lo (a) : δ ≤ (root emb δ π).wt a := by simp [e1]
  have := h3 M (fun x => (root emb δ π').wt x.1 / (root emb δ π).wt x.1) M1 ex (fun x => ?_) fun t ht => ?_
  --> this : (↑M fun ξ => (root emb δ π').wt (ξ 0).1 / (root emb δ π).wt (ξ 0).1) ≤ 1 + k / 2 + k / 2
  · simp only [(root emb δ π').eq_sum, div_eq_inv_mul, ← M.const_mul, ← M.sum]
    --> ⊢ (↑M fun a => ∑ i, (root emb δ π').wt i * (((root emb δ π).wt i)⁻¹ * test (i, fun x x_1 => true) (a 0))) ≤ 1 + k
    convert this using 1
    --> ⊢ … = ↑M fun ξ => (root emb δ π').wt (ξ 0).1 / (root emb δ π).wt (ξ 0).1
    · simp [test, div_eq_mul_inv]
    --> ⊢ 1 + k = 1 + k / 2 + k / 2
    · ring
  --> x : A × Option Θ × Bool  ⊢ (root emb δ π').wt x.1 / (root emb δ π).wt x.1 ≤ 1 + 2 / δ
  · grw [← lo, e1, ← bdd π' hπ', one_add_div δ0.ne', add_comm]
    --> ⊢ (δ + ∑ t, if emb t = x.1 then π' t else 0) / δ ≤ (δ + ∑ t, π' t) / δ
    gcongr; /-> t : T;  a✝ : t ∈ univ  ⊢ (if emb t = x.1 then π' t else 0) ≤ π' t -/ split_ifs <;> simp
  --> t : ℝ≥0;  ht : t ≤ 1
  --> ⊢ (↑M fun ξ => (∏ p, (1 - t + t * ((root emb δ π').wt (ξ p).1 / (root emb δ π).wt (ξ p).1))) ^ κ) ≤ B
  refine le_of_mul_le_mul_left (le_trans ?_ (hR _ (conv hπ hπ' zero_le zero_le (tsub_add_cancel_of_le ht)) c hc)) R0
  --> ⊢ (R * ↑M …) ≤ X.total pr κ (root emb δ ((1 - t) • π + t • π')) (X.pert e c) D (n + 2)
  convert H (fun a => 1 - t + t * ((root emb δ π').wt a / (root emb δ π).wt a)) 1 using 2
  --> ⊢ (↑M …) = ↑M fun ξ => (∏ p, 1 (ξ p)) ^ (κ * X.θ ^ X.L) * (∏ p, (1 - t + t * ((root emb δ π').wt (ξ p).1 / (root emb δ π).wt (ξ p).1))) ^ κ
  · simp
  --> ⊢ root emb δ ((1 - t) • π + t • π') = (root emb δ π).dens fun a => 1 - t + t * ((root emb δ π').wt a / (root emb δ π).wt a)
  · ext1 f
    --> f : A → ℝ≥0  ⊢ ↑(root emb δ ((1 - t) • π + t • π')) f = ↑((root emb δ π).dens …) f
    rw [Meas.dens_int, Meas.eq_sum, Meas.eq_sum]
    --> ⊢ ∑ a, (root emb δ ((1 - t) • π + t • π')).wt a * f a = ∑ a, (root emb δ π).wt a * ((1 - t + …) * f a)
    congr! 1 with a
    --> a : A;  a✝ : a ∈ univ
    --> ⊢ (root emb δ ((1 - t) • π + t • π')).wt a * f a = (root emb δ π).wt a * ((1 - t + t * ((root emb δ π').wt a / (root emb δ π).wt a)) * f a)
    have := δ0.trans_le (lo a)
    --> this : 0 < (root emb δ π).wt a
    field_simp
    --> ⊢ … = f a * ((1 - t) * (root emb δ π).wt a + t * (root emb δ π').wt a)
    ext; simp [e1, ← sum_filter, sum_add_distrib, ← mul_sum, ht]; ring_nf; try simp
  --> ⊢ X.pert e c = fun a b σ => X.pert e c a b σ * 1 (a, b, σ)
  · simp

variable (good : ∀ (Y : Sys) (r : Obs A Θ → ℝ≥0), Bal ρ (Y.spin X.L) →
  (∀ o p, nndist (X.table Y X.w' X.w' (pr o.1, o.2) (pr p.1, p.2)) (r o * r p) ≤ η) →
  ∃ π ∈ C, X.edge Y ≤ K ^ 6 * (∑ t, π t * r (emb t, fun _ _ => true)) ^ 2)
include good hρ

theorem step : ∃ e > 0, ∃ B ≥ 1, ∃ n0, ∀ (n) (V : Type) [Fintype V] [Nonempty V] (D : Meas (Wt V)) (R), D.mass = 1 →
    X.Bound pr emb C κ e δ D (n + 2) R →
    X.Bound pr emb C κ e δ (X.addEdge D) n (R * (if n < n0 then B else K ^ 8) ^ κ) := by
  have c0 := X.c0
  --> c0 : 0 < X.c
  have θ0 := X.θ0
  --> θ0 : 0 < X.θ
  obtain ⟨e, e0, he⟩ := (Continuous.tendsto' (f := fun e => ex (e * ∑ _ : Obs A Θ, 1)) (by fun_prop) 0 1 (by simp [ex])
    |>.eventually (p := fun k => ρ < (X.c / k) ^ X.θ ^ X.L ∧ (k * k) ^ 2 < 1 + η / 2) <| by
      --> ⊢ ∀ᶠ (y : ℝ≥0) in 𝓝 1, ρ < (X.c / y) ^ X.θ ^ X.L ∧ (y * y) ^ 2 < 1 + η / 2
      apply Eventually.and <;> exact ContinuousAt.eventually_lt (by fun_prop)
        (by first | exact Tendsto.nnrpow (tendsto_const_nhds.div tendsto_id one_ne_zero) tendsto_const_nhds (by simp [θ0]) | fun_prop)
        (by simpa)).exists_gt
  --> e : ℝ;  e0 : 0 < e
  --> he : ρ < (X.c / ex (e * ∑ x, 1)) ^ X.θ ^ X.L ∧ (ex (e * ∑ x, 1) * ex (e * ∑ x, 1)) ^ 2 < 1 + η / 2
  have hk := @X.le_pert Θ A _ _ e e0
  --> hk : ∀ {c : Obs A Θ → ℝ≥0}, c ≤ 1 → ∀ (a : A) (b : Option Θ) (σ : Bool), X.w' b σ ≤ ex (e * ∑ x, 1) * X.pert e c a b σ
  have k1 : 1 ≤ ex (e * ∑ _ : Obs A Θ, 1) := Real.one_le_toNNReal.2 (Real.one_le_exp (by positivity))
  --> k1 : 1 ≤ ex (e * ∑ x, 1)
  generalize ex _ = k at he hk k1
  --> k : ℝ≥0;  he : ρ < (X.c / k) ^ X.θ ^ X.L ∧ (k * k) ^ 2 < 1 + η / 2
  --> hk : ∀ {c : Obs A Θ → ℝ≥0}, c ≤ 1 → ∀ (a : A) (b : Option Θ) (σ : Bool), X.w' b σ ≤ k * X.pert e c a b σ
  --> k1 : 1 ≤ k
  obtain ⟨B, B1, hB⟩ : ∃ B ≥ 1, (δ * δ * (X.c / k * (X.c / k)))⁻¹ ≤ B := exists_ge_ge ..
  obtain ⟨n0, H⟩ := eventually_atTop.1
    (X.contact (pr := pr) (emb := emb) (η := δ * δ * (η / 2)) κ0 κ1 K1 δ0 (by positivity) conv bdd e0 (B ^ κ))
  --> n0 : ℕ
  refine ⟨e, e0, B, B1, n0, fun n V _ _ D R D1 hR π hπ c hc => ?_⟩
  --> n : ℕ;  V : Type;  x✝¹ : Fintype V;  x✝ : Nonempty V;  D : Meas (Wt V);  R : ℝ≥0;  D1 : D.mass = 1
  --> hR : X.Bound pr emb C κ e δ D (n + 2) R;  π : T → ℝ≥0;  hπ : π ∈ C;  c : Obs A Θ → ℝ≥0;  hc : c ≤ 1
  --> ⊢ X.total pr κ (root emb δ π) (X.pert e c) (X.addEdge D) n ≤ R * (if n < n0 then B else K ^ 8) ^ κ
  obtain ⟨a⟩ := ‹Nonempty A›
  --> a : A
  have hf (a b σ) : X.c / k ≤ X.pert e c a b σ ∧ X.pert e c a b σ ≤ 1 :=
    ⟨NNReal.div_le_of_le_mul' ((X.hw _ _).1.trans (hk hc ..)), (X.pert_le e0 ..).trans (X.hw _ _).2⟩
  have b0 : 0 < X.c / k := by positivity
  have f0 (a b σ) := b0.trans_le (hf a b σ).1
  --> f0 : ∀ (a : A) (b : Option Θ) (σ : Bool), 0 < X.pert e c a b σ
  have ρ0 : 0 < (root emb δ π).mass := by simp [root, δ0, Fintype.card_pos]
  have lo (a) : δ ≤ (root emb δ π).wt a := by simp [root, Meas.wt]
  obtain ⟨Y, z, h1, h2, h3⟩ := X.exists_sys (n := n) (pr := pr) κ0 κ1 D1 ρ0 b0 ((hf a none true).elim le_trans) hf
  --> Y : Sys;  z : ℝ≥0
  --> h1 : ∀ (o p : A × (Option Θ → Bool → Bool)), (↑(X.law pr κ (root emb δ π) (X.pert e c) D (n + 2)) fun ξ => test o (ξ 0) * test p (ξ 1)) = (root emb δ π).wt o.1 * (root emb δ π).wt p.1 * (z * X.table Y (X.pert e c o.1) (X.pert e c p.1) (pr o.1, o.2) (pr p.1, p.2))
  --> h2 : X.total pr κ (root emb δ π) (X.pert e c) (X.addEdge D) n ≤ gm κ (X.total pr κ (root emb δ π) (X.pert e c) D (n + 2)) (z * X.edge Y)
  --> h3 : Bal ((X.c / k) ^ X.θ ^ X.L) (Y.spin X.L)
  have Z0 : 0 < X.total pr κ (root emb δ π) (X.pert e c) D (n + 2) :=
    Meas.pos (by simp [D1]) fun _ => Meas.pos (by simp) fun _ => NNReal.rpow_pos (X.Z_pos ρ0 f0 _)
  obtain ⟨M, M1, hM⟩ : ∃ M : Meas _, M.mass = 1 ∧ ∀ f, X.law pr κ (root emb δ π) (X.pert e c) D (n + 2) f =
      X.total pr κ (root emb δ π) (X.pert e c) D (n + 2) * M f := by
    rw [← X.mass_law κ0] at Z0 ⊢
    --> Z0 : 0 < (X.law pr κ (root emb δ π) (X.pert e c) D (n + 2)).mass
    --> ⊢ ∃ M, M.mass = 1 ∧ ∀ (f : …), … = (X.law pr κ (root emb δ π) (X.pert e c) D (n + 2)).mass * ↑M f
    exact ⟨_, mass_tilt Z0, fun f => by simpa using (mul_tilt Z0 f).symm⟩
  --> M : Meas (Fin (n + 2) → A × Option Θ × Bool);  M1 : M.mass = 1
  --> hM : ∀ (f : (Fin (n + 2) → A × Option Θ × Bool) → ℝ≥0), ↑(X.law pr κ (root emb δ π) (X.pert e c) D (n + 2)) f = X.total pr κ (root emb δ π) (X.pert e c) D (n + 2) * ↑M f
  have ZR := hR π hπ c hc
  --> ZR : X.total pr κ (root emb δ π) (X.pert e c) D (n + 2) ≤ R
  generalize X.total pr κ _ _ D (n + 2) = Z at h2 Z0 hM ZR
  --> Z : ℝ≥0;  h2 : X.total pr κ (root emb δ π) (X.pert e c) (X.addEdge D) n ≤ gm κ Z (z * X.edge Y)
  --> Z0 : 0 < Z;  hM : ∀ (f : …), … = Z * ↑M f;  ZR : Z ≤ R
  obtain ⟨z, rfl⟩ : ∃ y, z = Z * y ^ 2 := ⟨NNReal.sqrt (z / Z), by simp; /-> ⊢ z = Z * (z / Z) -/ field_simp⟩
  simp only [hM, mul_assoc Z, mul_left_comm _ Z, mul_right_inj' Z0.ne'] at h1
  --> h1 : ∀ (o p : A × (Option Θ → Bool → Bool)), (↑M …) = … * (z ^ 2 * …)
  rw [mul_assoc, gm_mul_right, gm_self] at h2
  --> h2 : X.total pr κ (root emb δ π) (X.pert e c) (X.addEdge D) n ≤ Z * (z ^ 2 * X.edge Y) ^ κ
  have zB : z ^ 2 * X.edge Y ≤ B := by
    have := (h1 (a, fun _ _ => true) (a, fun _ _ => true)).ge.trans
      ((M.mono fun _ => mul_le_one' (test_le ..) (test_le ..)).trans M1.le)
    --> this : (root emb δ π).wt (a, fun x x_1 => true).1 * (root emb δ π).wt (a, fun x x_1 => true).1 * (z ^ 2 * X.table Y (X.pert e c (a, fun x x_1 => true).1) (X.pert e c (a, fun x x_1 => true).1) (pr (a, fun x x_1 => true).1, (a, fun x x_1 => true).2) (pr (a, fun x x_1 => true).1, (a, fun x x_1 => true).2)) ≤ 1
    grw [← lo, ← X.le_table Y (hf a)] at this
    --> this : δ * δ * (z ^ 2 * (X.c / k * (X.c / k))) ≤ 1
    grw [← hB, (X.edge_mem Y).2, NNReal.le_inv_iff_mul_le (by positivity), mul_one, mul_left_comm, this]
  refine h2.trans ?_
  --> ⊢ Z * (z ^ 2 * X.edge Y) ^ κ ≤ R * (if n < n0 then B else K ^ 8) ^ κ
  split_ifs with hn
  --> hn : n < n0  ⊢ Z * (z ^ 2 * X.edge Y) ^ κ ≤ R * B ^ κ
  · gcongr
  --> hn : ¬n < n0  ⊢ Z * (z ^ 2 * X.edge Y) ^ κ ≤ R * (K ^ 8) ^ κ
  obtain hZ | hZ := le_total (Z * B ^ κ) R
  --> hZ : Z * B ^ κ ≤ R
  · grw [zB, hZ, ← K1]; /-> ⊢ R ≤ R * (1 ^ 8) ^ κ -/ simp
  --> hZ : R ≤ Z * B ^ κ
  gcongr ?_ * ?_ ^ _
  --> ⊢ z ^ 2 * X.edge Y ≤ K ^ 8
  obtain z1 | z1 := le_total z 1
  --> z1 : z ≤ 1
  · grw [z1, (X.edge_mem Y).2, ← K1]; /-> ⊢ 1 ^ 2 * 1 ≤ 1 ^ 8 -/ simp
  --> z1 : 1 ≤ z
  obtain ⟨g, g1, g2⟩ := H n (by omega) V D Z M π hπ c hc (fun π hπ c hc => (hR π hπ c hc).trans hZ) Z0 M1 hM
  --> g : Obs A Θ → ℝ≥0
  --> g1 : ∀ (o p : A × (Option Θ → Bool → Bool)), nndist (↑M fun ξ => test o (ξ 0) * test p (ξ 1)) (g o * g p) ≤ δ * δ * (η / 2)
  --> g2 : ∀ π' ∈ C, (↑(root emb δ π') fun a => g (a, fun x x_1 => true) / (root emb δ π).wt a) ≤ K
  refine (good Y (fun o => g o / (root emb δ π).wt o.1 / z) (fun f => by grw [he.1, h3 f]) fun o p => ?_).elim
    fun π' ⟨hπ', h⟩ => ?_
  --> o p : Obs A Θ
  --> ⊢ nndist (X.table Y X.w' X.w' (pr o.1, o.2) (pr p.1, p.2)) (g o / (root emb δ π).wt o.1 / z * (g p / (root emb δ π).wt p.1 / z)) ≤ η
  · grw [← add_halves η, nndist_triangle _ (X.table Y (X.pert e c o.1) (X.pert e c p.1) (pr o.1, o.2) (pr p.1, p.2))]
    --> ⊢ nndist … (X.table Y (X.pert e c o.1) (X.pert e c p.1) (pr o.1, o.2) (pr p.1, p.2)) + nndist (X.table Y (X.pert e c o.1) (X.pert e c p.1) (pr o.1, o.2) (pr p.1, p.2)) … ≤ η / 2 + η / 2
    apply add_le_add
    --> ⊢ nndist (X.table Y X.w' X.w' (pr o.1, o.2) (pr p.1, p.2)) (X.table Y (X.pert e c o.1) (X.pert e c p.1) (pr o.1, o.2) (pr p.1, p.2)) ≤ η / 2
    · have le (a b σ) := (X.pert_le e0 c a b σ).trans (le_mul_of_one_le_left' k1)
      --> le : ∀ (a : A) (b : Option Θ) (σ : Bool), X.pert e c a b σ ≤ k * X.w' b σ
      have key {x y s : ℝ≥0} (a : x ≤ 1) (b : x ≤ (1 + s) * y) (c : y ≤ (1 + s) * x) : nndist x y ≤ s := by
        rw [← NNReal.coe_le_coe] at a b c; push_cast at a b c
        --> a : ↑x ≤ 1;  b : ↑x ≤ (1 + ↑s) * ↑y;  c : ↑y ≤ (1 + ↑s) * ↑x
        refine (abs_sub_le_iff (a := (x : ℝ)) (b := y) (c := s)).2 ?_
        --> ⊢ ↑x - ↑y ≤ ↑s ∧ ↑y - ↑x ≤ ↑s
        rcases le_total (x : ℝ) y with h | h <;> constructor <;> nlinarith only [a, b, c, h, s.coe_nonneg]
      apply key (X.table_le ..) <;> grw [← he.2]
      --> ⊢ X.table Y X.w' X.w' (pr o.1, o.2) (pr p.1, p.2) ≤ (k * k) ^ 2 * X.table Y (X.pert e c o.1) (X.pert e c p.1) (pr o.1, o.2) (pr p.1, p.2)
      exacts [X.table_mono Y k1 f0 (hk hc) le .., X.table_mono Y k1 (fun _ _ _ => c0.trans_le (X.hw _ _).1) le (hk hc) ..]
    --> ⊢ nndist (X.table Y (X.pert e c o.1) (X.pert e c p.1) (pr o.1, o.2) (pr p.1, p.2)) (g o / (root emb δ π).wt o.1 / z * (g p / (root emb δ π).wt p.1 / z)) ≤ η / 2
    · refine le_of_mul_le_mul_left (le_trans ?_ (g1 o p)) (mul_pos δ0 δ0)
      --> ⊢ δ * δ * … ≤ nndist (↑M fun ξ => test o (ξ 0) * test p (ξ 1)) (g o * g p)
      have e (a b c : ℝ≥0) : a * nndist b c = nndist (a * b) (a * c) := by ext; /-> ⊢ ↑(a * nndist b c) = ↑(nndist (a * b) (a * c)) -/ simp [NNReal.dist_eq, ← mul_sub]
      --> ⊢ δ * δ * nndist (X.table Y (X.pert e✝ c o.1) (X.pert e✝ c p.1) (pr o.1, o.2) (pr p.1, p.2)) … ≤ …
      grw [(mul_le_mul' (lo o.1) (lo p.1)).trans (le_mul_of_one_le_right' (one_le_pow₀ z1 (n := 2))), e, h1, mul_assoc]
      --> ⊢ nndist ((root emb δ π).wt o.1 * (root emb δ π).wt p.1 * (z ^ 2 * X.table Y (X.pert e✝ c o.1) (X.pert e✝ c p.1) (pr o.1, o.2) (pr p.1, p.2))) ((root emb δ π).wt o.1 * (root emb δ π).wt p.1 * z ^ 2 * …) ≤ nndist ((root emb δ π).wt o.1 * (root emb δ π).wt p.1 * (z ^ 2 * X.table Y (X.pert e✝ c o.1) (X.pert e✝ c p.1) (pr o.1, o.2) (pr p.1, p.2))) (g o * g p)
      have := δ0.trans_le (lo o.1); have := δ0.trans_le (lo p.1)
      --> this✝ : 0 < (root emb δ π).wt o.1;  this : 0 < (root emb δ π).wt p.1
      apply le_of_eq; congr 1; /-> ⊢ … * … = g o * g p -/ field_simp
  --> π' : T → ℝ≥0
  --> x✝ : π' ∈ C ∧ X.edge Y ≤ K ^ 6 * (∑ t, π' t * (g (emb t, fun x x_1 => true) / (root emb δ π).wt (emb t, fun x x_1 => true).1 / z)) ^ 2
  --> hπ' : π' ∈ C
  --> h : X.edge Y ≤ K ^ 6 * (∑ t, π' t * (g (emb t, fun x x_1 => true) / (root emb δ π).wt (emb t, fun x x_1 => true).1 / z)) ^ 2
  · have : ∑ t, π' t * (g (emb t, fun _ _ => true) / (root emb δ π).wt (emb t)) ≤ K := le_self_add.trans (g2 π' hπ')
    --> this : ∑ t, π' t * (g (emb t, fun x x_1 => true) / (root emb δ π).wt (emb t)) ≤ K
    simp only [← mul_div_assoc _ _ z, ← sum_div] at h
    --> h : X.edge Y ≤ K ^ 6 * ((∑ i, π' i * (g (emb i, fun x x_1 => true) / (root emb δ π).wt (emb i))) / z) ^ 2
    grw [h, this]; apply le_of_eq; /-> ⊢ z ^ 2 * (K ^ 6 * (K / z) ^ 2) = K ^ 8 -/ field_simp

theorem iterate : ∃ e > 0, ∀ᶠ M in atTop, ∀ (V : Type) [Fintype V] [Nonempty V] (W : Wt V) (R),
    X.Bound pr emb C κ e δ (dirac W) (2 * M) R →
    X.Bound pr emb C κ e δ (X.addEdge^[M] (dirac W)) 0 (R * ((K ^ 9) ^ M) ^ κ) := by
  obtain ⟨e, e0, B, B1, n0, H⟩ := X.step κ0 κ1 K1 δ0 η0 hρ conv bdd good
  --> e : ℝ;  e0 : e > 0;  B : ℝ≥0;  B1 : B ≥ 1;  n0 : ℕ
  --> H : ∀ (n : ℕ) (V : Type) [inst : Fintype V] [Nonempty V] (D : Meas (Wt V)) (R : ℝ≥0), D.mass = 1 → X.Bound pr emb C κ e δ D (n + 2) R → X.Bound pr emb C κ e δ (X.addEdge D) n (R * (if n < n0 then B else K ^ 8) ^ κ)
  refine ⟨e, e0, ((tendsto_pow_atTop_atTop_of_one_lt K1).eventually_ge_atTop (B ^ n0)).mono
    fun M hM V _ _ W R hR π hπ c hc => ?_⟩
  --> M : ℕ;  hM : B ^ n0 ≤ K ^ M;  V : Type;  x✝¹ : Fintype V;  x✝ : Nonempty V;  W : Wt V;  R : ℝ≥0
  --> hR : X.Bound pr emb C κ e δ (dirac W) (2 * M) R;  π : T → ℝ≥0;  hπ : π ∈ C;  c : Obs A Θ → ℝ≥0
  --> hc : c ≤ 1
  --> ⊢ X.total pr κ (root emb δ π) (X.pert e c) (X.addEdge^[M] (dirac W)) 0 ≤ R * ((K ^ 9) ^ M) ^ κ
  suffices ∀ M (D : Meas (Wt V)) R, D.mass = 1 → X.Bound pr emb C κ e δ D (2 * M) R →
      X.Bound pr emb C κ e δ (X.addEdge^[M] D) 0 (R * (B ^ min M n0 * (K ^ 8) ^ M) ^ κ) by
    --> this : ∀ (M : ℕ) (D : Meas (Wt V)) (R : ℝ≥0), D.mass = 1 → X.Bound pr emb C κ e δ D (2 * M) R → X.Bound pr emb C κ e δ (X.addEdge^[M] D) 0 (R * (B ^ min M n0 * (K ^ 8) ^ M) ^ κ)
    grw [this M _ R rfl hR π hπ c hc, pow_le_pow_right₀ B1 (min_le_right _ _), hM, ← mul_pow, ← pow_succ']
  intro M
  --> hM : B ^ n0 ≤ K ^ M✝;  hR : X.Bound pr emb C κ e δ (dirac W) (2 * M✝) R
  --> ⊢ ∀ (D : Meas (Wt V)) (R : ℝ≥0), …
  induction M with
  --> hM : B ^ n0 ≤ K ^ M;  hR : X.Bound pr emb C κ e δ (dirac W) (2 * M) R
  --> ⊢ ∀ (D : Meas (Wt V)) (R : ℝ≥0), D.mass = 1 → X.Bound pr emb C κ e δ D (2 * 0) R → X.Bound pr emb C κ e δ (X.addEdge^[0] D) 0 (R * (B ^ min 0 n0 * (K ^ 8) ^ 0) ^ κ)
  | zero => simp
  | succ M ih =>
    --> ih : ∀ (D : Meas (Wt V)) (R : ℝ≥0), D.mass = 1 → X.Bound pr emb C κ e δ D (2 * M) R → X.Bound pr emb C κ e δ (X.addEdge^[M] D) 0 (R * (B ^ min M n0 * (K ^ 8) ^ M) ^ κ)
    --> ⊢ ∀ (D : Meas (Wt V)) (R : ℝ≥0), D.mass = 1 → X.Bound pr emb C κ e δ D (2 * (M + 1)) R → X.Bound pr emb C κ e δ (X.addEdge^[M + 1] D) 0 (R * (B ^ min (M + 1) n0 * (K ^ 8) ^ (M + 1)) ^ κ)
    intro D R D1 hR π hπ c hc
    --> hR✝ : X.Bound pr emb C κ e δ (dirac W) (2 * M✝) R✝;  hπ✝ : π✝ ∈ C;  hc✝ : c✝ ≤ 1;  D : Meas (Wt V)
    --> D1 : D.mass = 1;  hR : X.Bound pr emb C κ e δ D (2 * (M + 1)) R
    --> ⊢ X.total pr κ (root emb δ π) (X.pert e c) (X.addEdge^[M + 1] D) 0 ≤ R * …
    refine (ih _ _ (by simp [addEdge, D1]) (H _ V D R D1 hR) π hπ c hc).trans ?_
    --> ⊢ R * (if 2 * M < n0 then B else K ^ 8) ^ κ * (B ^ min M n0 * (K ^ 8) ^ M) ^ κ ≤ …
    rw [mul_assoc, ← NNReal.mul_rpow, pow_succ' _ M, ← mul_assoc, ← mul_assoc]
    --> ⊢ R * ((if 2 * M < n0 then B else K ^ 8) * B ^ min M n0 * (K ^ 8) ^ M) ^ κ ≤ R * (B ^ min (M + 1) n0 * K ^ 8 * (K ^ 8) ^ M) ^ κ
    gcongr _ * (?_ * _) ^ _
    --> ⊢ (if 2 * M < n0 then B else K ^ 8) * B ^ min M n0 ≤ B ^ min (M + 1) n0 * K ^ 8
    split_ifs
    --> h✝ : 2 * M < n0  ⊢ B * B ^ min M n0 ≤ B ^ min (M + 1) n0 * K ^ 8
    · grw [← K1, ← pow_succ', one_pow, mul_one]; /-> ⊢ B ^ (min M n0 + 1) ≤ B ^ min (M + 1) n0 -/ exact pow_le_pow_right₀ B1 (by omega)
    --> h✝ : ¬2 * M < n0  ⊢ K ^ 8 * B ^ min M n0 ≤ B ^ min (M + 1) n0 * K ^ 8
    · rw [mul_comm]; gcongr; /-> ⊢ M ≤ M + 1 -/ simp

end Base

end
end Nest

end

section -- L.Poisson


/-! Multinomial degrees against independent Poisson degrees. -/

namespace Half.Itp
open Finset Filter
noncomputable section

variable {V : Type} [Fintype V] {n : ℕ}

def deg (i : Fin n → V) : V →₀ ℕ := ∑ p, Finsupp.single (i p) 1

def poi (d : ℕ) : ℝ := Real.exp (-5) * 5 ^ d / d.factorial

lemma poi_pos (d) : 0 < poi d := by unfold poi; /-> ⊢ 0 < Real.exp (-5) * 5 ^ d / ↑d.factorial -/ positivity

lemma sum_poi_le (D) : ∑ d ∈ range D, poi d ≤ 1 := by
  simp only [poi, mul_div_assoc, ← mul_sum]
  --> ⊢ Real.exp (-5) * ∑ i ∈ range D, 5 ^ i / ↑i.factorial ≤ 1
  grw [Real.sum_le_exp_of_nonneg (by simp), ← Real.exp_add]; /-> ⊢ Real.exp (-5 + 5) ≤ 1 -/ simp

lemma sum_deg (i : Fin n → V) : ∑ v, deg i v = n := by
  simp only [deg, Finsupp.coe_finsetSum, Finset.sum_apply]
  --> ⊢ ∑ v, ∑ c, (fun₀ | i c => 1) v = n
  rw [sum_comm]; /-> ⊢ ∑ y, ∑ x, (fun₀ | i y => 1) x = n -/ simp

lemma card_deg [DecidableEq V] (d : V → ℕ) :
    (#{i : Fin n → V | ⇑(deg i) = d} : ℝ) ≤ n.factorial / ∏ v, ((d v).factorial : ℝ) := by
  obtain ⟨d, rfl⟩ : ∃ d' : V →₀ ℕ, ⇑d' = d := Finsupp.equivFunOnFinite.surjective d
  --> ⊢ ↑(#{i | ⇑(deg i) = ⇑d}) ≤ ↑n.factorial / ∏ v, ↑(d v).factorial
  have h := MvPolynomial.coeff_sum_X_pow_of_fintype (R := ℕ) d n
  --> h : MvPolynomial.coeff d ((∑ i, MvPolynomial.X i) ^ n) = ↑(if (d.sum fun x m => m) = n then d.multinomial else 0)
  simp only [Fintype.sum_pow, MvPolynomial.X, ← MvPolynomial.monomial_sum_one, MvPolynomial.coeff_sum,
    MvPolynomial.coeff_monomial, ← deg.eq_1, ← card_filter, Nat.cast_id] at h
  --> h : #{i | deg i = d} = if (d.sum fun x m => m) = n then d.multinomial else 0
  simp only [DFunLike.coe_fn_eq, h]
  --> ⊢ ↑(if (d.sum fun x m => m) = n then d.multinomial else 0) ≤ ↑n.factorial / ∏ v, ↑(d v).factorial
  split_ifs with h1
  --> h1 : (d.sum fun x m => m) = n  ⊢ ↑d.multinomial ≤ ↑n.factorial / ∏ v, ↑(d v).factorial
  · rw [Finsupp.multinomial, Finsupp.prod_fintype _ _ (by simp)]
    --> ⊢ ↑((d.sum fun x => id).factorial / ∏ i, (d i).factorial) ≤ ↑n.factorial / ∏ v, ↑(d v).factorial
    exact Nat.cast_div_le.trans (by push_cast; rw [← h1]; /-> ⊢ ↑(d.sum fun x => id).factorial / ∏ i, ↑(d i).factorial ≤ ↑(d.sum fun x m => m).factorial / ∏ v, ↑(d v).factorial -/ rfl)
  --> h1 : ¬(d.sum fun x m => m) = n  ⊢ ↑0 ≤ ↑n.factorial / ∏ v, ↑(d v).factorial
  · push_cast; /-> ⊢ 0 ≤ ↑n.factorial / ∏ v, ↑(d v).factorial -/ positivity

lemma egf_le (F : ℕ → ℝ) (hF : ∀ d, 0 ≤ F d) : ∑ i : Fin n → V, ∏ v, F (deg i v)
    ≤ n.factorial * ∏ _ : V, ∑ d ∈ range (n + 1), F d / d.factorial := by
  classical
  rw [prod_univ_sum, mul_sum, ← sum_fiberwise_of_maps_to' (t := Fintype.piFinset fun _ => range (n + 1))
    (g := fun i => ⇑(deg i)) (fun i _ => ?_) fun d : V → ℕ => ∏ v, F (d v)]
  --> ⊢ ∑ j ∈ Fintype.piFinset fun x => range (n + 1), ∑ i with ⇑(deg i) = j, ∏ v, F (j v) ≤ ∑ i ∈ Fintype.piFinset fun x => range (n + 1), ↑n.factorial * ∏ i_1, F (i i_1) / ↑(i i_1).factorial
  · gcongr with d
    --> d : V → ℕ;  a✝ : d ∈ Fintype.piFinset fun x => range (n + 1)
    --> ⊢ ∑ i with ⇑(deg i) = d, ∏ v, F (d v) ≤ ↑n.factorial * ∏ i, F (d i) / ↑(d i).factorial
    have := prod_nonneg fun v (_ : v ∈ univ) => hF (d v)
    --> this : 0 ≤ ∏ i, F (d i)
    grw [sum_const, nsmul_eq_mul, card_deg, prod_div_distrib]
    --> ⊢ (↑n.factorial / ∏ v, ↑(d v).factorial) * ∏ v, F (d v) ≤ ↑n.factorial * ((∏ x, F (d x)) / ∏ x, ↑(d x).factorial)
    exact le_of_eq (by ring)
  --> i : Fin n → V;  x✝ : i ∈ univ  ⊢ ⇑(deg i) ∈ Fintype.piFinset fun x => range (n + 1)
  · simp only [Fintype.mem_piFinset, mem_range_succ_iff]
    --> ⊢ ∀ (a : V), (deg i) a ≤ n
    exact fun v => (single_le_sum (by simp) (mem_univ v)).trans (sum_deg i).le

lemma factorial_le_exp {ε : ℝ} (hε : 0 < ε) :
    ∀ᶠ n : ℕ in atTop, n.factorial ≤ (n / Real.exp 1) ^ n * Real.exp (ε * (2 * n)) := by
  have h := Stirling.tendsto_stirlingSeq_sqrt_pi.mul ((tendsto_rpow_mul_exp_neg_mul_atTop_nhds_zero (1 / 2) ε hε).comp
    (tendsto_natCast_atTop_atTop.const_mul_atTop two_pos))
  --> h : Tendsto (fun x => Stirling.stirlingSeq x * ((fun x => x ^ (1 / 2) * Real.exp (-ε * x)) ∘ fun x => 2 * ↑x) x) atTop (nhds (√Real.pi * 0))
  filter_upwards [h.eventually_le_const (u := 1) (by simp), eventually_gt_atTop 0] with n h hn
  --> n : ℕ
  --> h : Stirling.stirlingSeq n * ((fun x => x ^ (1 / 2) * Real.exp (-ε * x)) ∘ fun x => 2 * ↑x) n ≤ 1
  --> hn : 0 < n
  simp only [Function.comp, ← Real.sqrt_eq_rpow, Stirling.stirlingSeq, neg_mul, Real.exp_neg] at h
  --> h : ↑n.factorial / (√(2 * ↑n) * (↑n / Real.exp 1) ^ n) * (√(2 * ↑n) * (Real.exp (ε * (2 * ↑n)))⁻¹) ≤ 1
  rw [← div_le_one (by positivity)]
  --> ⊢ ↑n.factorial / ((↑n / Real.exp 1) ^ n * Real.exp (ε * (2 * ↑n))) ≤ 1
  convert h using 1
  --> ⊢ … = ↑n.factorial / (√(2 * ↑n) * (↑n / Real.exp 1) ^ n) * (√(2 * ↑n) * (Real.exp (ε * (2 * ↑n)))⁻¹)
  field_simp

theorem poisson_le (D : ℕ) {ε : ℝ} (hε : 0 < ε) : ∀ᶠ N : ℕ in atTop, ∀ n, n = 5 * N → ∀ f : ℕ → ℝ,
    (∀ d, 0 ≤ f d) → (∀ d, f d ≤ 1) → ∑ i : Fin n → Fin N, ∏ v, f (deg i v)
      ≤ N ^ n * Real.exp (N * (ε + ∑ d ∈ range D, poi d * (f d - 1))) := by
  obtain ⟨n0, h⟩ := eventually_atTop.1 (factorial_le_exp (ε := ε / 10) (by positivity))
  --> n0 : ℕ;  h : ∀ (b : ℕ), n0 ≤ b → ↑b.factorial ≤ (↑b / Real.exp 1) ^ b * Real.exp (ε / 10 * (2 * ↑b))
  filter_upwards [eventually_ge_atTop (n0 + D)] with N hN n hn f h0 h1
  --> N : ℕ;  hN : n0 + D ≤ N;  n : ℕ;  hn : n = 5 * N;  f : ℕ → ℝ;  h0 : ∀ (d : ℕ), 0 ≤ f d
  --> h1 : ∀ (d : ℕ), f d ≤ 1
  have h2 := egf_le (V := Fin N) (n := n) (fun d => Real.exp (-5) * 5 ^ d * f d)
    fun d => mul_nonneg (by positivity) (h0 d)
  --> h2 : ∑ i, ∏ v, Real.exp (-5) * 5 ^ (deg i) v * f ((deg i) v) ≤ ↑n.factorial * ∏ x, ∑ d ∈ range (n + 1), Real.exp (-5) * 5 ^ d * f d / ↑d.factorial
  simp only [prod_mul_distrib, prod_pow_eq_pow_sum, sum_deg, ← mul_sum, Fin.prod_const,
    mul_div_right_comm _ (f _), ← poi.eq_1] at h2
  --> h2 : Real.exp (-5) ^ N * 5 ^ n * ∑ i, ∏ x, f ((deg i) x) ≤ ↑n.factorial * (∑ x ∈ range (n + 1), poi x * f x) ^ N
  have h3 : ∑ d ∈ range (n + 1), poi d * f d ≤ Real.exp (∑ d ∈ range D, poi d * (f d - 1)) := by
    have := sum_le_sum_of_subset_of_nonneg (range_mono (by omega : D ≤ n + 1))
      fun d _ _ => mul_nonneg (poi_pos d).le (sub_nonneg.2 (h1 d))
    --> this : ∑ i ∈ range D, poi i * (1 - f i) ≤ ∑ i ∈ range (n + 1), poi i * (1 - f i)
    grw [← Real.add_one_le_exp]
    --> ⊢ ∑ d ∈ range (n + 1), poi d * f d ≤ ∑ d ∈ range D, poi d * (f d - 1) + 1
    simp only [mul_sub, sum_sub_distrib, mul_one] at this ⊢
    --> this : ∑ x ∈ range D, poi x - ∑ x ∈ range D, poi x * f x ≤ ∑ x ∈ range (n + 1), poi x - ∑ x ∈ range (n + 1), poi x * f x
    --> ⊢ ∑ d ∈ range (n + 1), poi d * f d ≤ ∑ x ∈ range D, poi x * f x - ∑ x ∈ range D, poi x + 1
    linarith [sum_poi_le (n + 1)]
  have := sum_nonneg fun d (_ : d ∈ range (n + 1)) => mul_nonneg (poi_pos d).le (h0 d)
  --> this : 0 ≤ ∑ i ∈ range (n + 1), poi i * f i
  grw [h3, h n (by omega)] at h2
  --> h2 : … ≤ (↑n / Real.exp 1) ^ n * Real.exp (ε / 10 * (2 * ↑n)) * Real.exp (∑ d ∈ range D, poi d * (f d - 1)) ^ N
  refine le_of_mul_le_mul_left (h2.trans_eq ?_) (by positivity)
  --> ⊢ (↑n / Real.exp 1) ^ n * Real.exp (ε / 10 * (2 * ↑n)) * Real.exp (∑ d ∈ range D, poi d * (f d - 1)) ^ N = Real.exp (-5) ^ N * 5 ^ n * (↑N ^ n * …)
  generalize ∑ d ∈ range D, poi d * (f d - 1) = x
  --> x : ℝ  ⊢ … * Real.exp x ^ N = Real.exp (-5) ^ N * 5 ^ n * (↑N ^ n * Real.exp (↑N * (ε + x)))
  have e1 : (n : ℝ) = 5 * N := by simp [hn]
  simp only [div_pow, ← Real.exp_nat_mul, e1, mul_pow, mul_add, Real.exp_add]
  --> ⊢ 5 ^ n * ↑N ^ n / Real.exp (5 * ↑N * 1) * Real.exp (ε / 10 * (2 * (5 * ↑N))) * Real.exp (↑N * x) = Real.exp (↑N * -5) * 5 ^ n * (↑N ^ n * (Real.exp (↑N * ε) * Real.exp (↑N * x)))
  simp only [mul_neg, Real.exp_neg]
  --> ⊢ … = (Real.exp (↑N * 5))⁻¹ * 5 ^ n * …
  ring_nf

end
end Half.Itp

end

section -- T.Star



/-! With no edges left, the system is a product of stars. -/

namespace Nest
open Finset Filter Topology
open scoped NNReal
noncomputable section
set_option maxHeartbeats 400000

variable {Θ A B V U T : Type} [Fintype A] [Fintype B] [Fintype V] (X : Base Θ) (pr : A → Probe B)

def flatWt (V : Type) [Fintype V] [Nonempty (Cfg V)] : Wt V :=
  have := Fintype.ofFinite (Cfg V); ⟨ofFun 1, by simp [Fintype.card_pos]⟩

lemma prod_cfg [Nonempty V] (σ : Cfg V) {x : Bool → ℝ≥0} (h : x true * x false = 1) : ∏ v, x (σ.1 v) = 1 := by
  have := σ.2 (ind (some true))
  --> this : (↑(unif V) fun v => ind (some true) !↑σ v) = ↑(unif V) fun v => ind (some true) (↑σ v)
  simp only [unif, ofFun_int, ← mul_sum] at this
  --> this : ((↑(Fintype.card V))⁻¹ * ∑ v, ind (some true) !↑σ v) = (↑(Fintype.card V))⁻¹ * ∑ v, ind (some true) (↑σ v)
  simp [ind] at this
  --> this : #{x | ↑σ x = false} = #{x | ↑σ x = true}
  simp [← prod_fiberwise' univ σ.1, this, ← mul_pow, h]

def Base.star (w : B → Bool → ℝ≥0) (x : Bool → ℝ≥0) {d} (a : Fin d → Probe B) : ℝ≥0 :=
  val X.θ (cpi a) (fun s => ∑ σ, x σ * ∏ p, w (s p) σ) X.L fun p => (a p).start

lemma Base.Z_le [Nonempty V] [Nonempty (Cfg V)] {n} (i : Fin n → V) (ρ) {f : A → B → Bool → ℝ≥0} {w : B → Bool → ℝ≥0}
    {x : Bool → ℝ≥0} (hf : ∀ a b σ, f a b σ ≤ w b σ) (hx : x true * x false = 1) :
    X.Z pr ρ f (flatWt V) i ≤ ∏ v, mpi (fun _ : Fin (Half.Itp.deg i v) => ρ) fun a => X.star w x fun p => pr (a p) := by
  classical
  obtain ⟨e, he⟩ : ∃ e : (Σ v, Fin (Half.Itp.deg i v)) ≃ Fin n, ∀ k, i (e k) = k.1 :=
    ⟨(Equiv.sigmaCongrRight fun v => Fintype.equivOfCardEq (by
      --> v : V  ⊢ Fintype.card (Fin ((Half.Itp.deg i) v)) = Fintype.card { x // i x = v }
      simp [Half.Itp.deg, Fintype.card_subtype, Finsupp.single_apply])).trans (.sigmaFiberEquiv i),
      fun k => Subtype.prop (p := (i · = k.1)) _⟩
  generalize ⇑(Half.Itp.deg i) = d at *
  --> d : V → ℕ;  e : (v : V) × Fin (d v) ≃ Fin n;  he : ∀ (k : (v : V) × Fin (d v)), i (e k) = k.fst
  have key {α} [Fintype α] (M : Fin n → Meas α) (F : ∀ v, (Fin (d v) → α) → ℝ≥0) :
      mpi M (fun s => ∏ v, F v fun k => s (e ⟨v, k⟩)) = ∏ v, mpi (fun k => M (e ⟨v, k⟩)) (F v) := by
    have this (s : ∀ v, Fin (d v) → α) (k) : s (e.symm (e k)).1 (e.symm (e k)).2 = s k.1 k.2 := by rw [e.symm_apply_apply]
    rw [mpi_eq ((mpi fun v => mpi fun k => M (e ⟨v, k⟩)).map fun s p => s _ (e.symm p).2) fun g => ?_]
    --> ⊢ (↑((mpi fun v => mpi fun k => M (e ⟨v, k⟩)).map fun s p => s (e.symm p).fst (e.symm p).snd) …) = …
    · simp only [Meas.map_int, this, mpi_prod]
    --> g : Fin n → α → ℝ≥0
    --> ⊢ (↑((mpi fun v => mpi fun k => M (e ⟨v, k⟩)).map fun s p => s (e.symm p).fst (e.symm p).snd) fun s => ∏ i, g i (s i)) = ∏ i, ↑(M i) (g i)
    · simp only [Meas.map_int, ← e.prod_comp, this, Fintype.prod_sigma]; /-> ⊢ (↑… fun a => ∏ x, ∏ x_1, g (e ⟨x, x_1⟩) (a x x_1)) = ∏ x, ∏ y, ↑(M (e ⟨x, y⟩)) (g (e ⟨x, y⟩)) -/ simp only [← mpi_prod]
  rw [← key fun _ => ρ]
  --> ⊢ X.Z pr ρ f (flatWt V) i ≤ ↑(mpi fun x => ρ) fun s => ∏ v, X.star w x fun p => pr ((fun k => s (e ⟨v, k⟩)) p)
  refine Meas.mono _ fun a => ?_
  --> a : Fin n → A
  --> ⊢ (val X.θ (cpi fun p => pr (a p)) (fun s => ↑↑(flatWt V) (pull f i a s)) X.L fun p => (pr (a p)).start) ≤ ∏ v, X.star w x fun p => pr ((fun k => a (e ⟨v, k⟩)) p)
  suffices ∀ l s, val X.θ (cpi fun p => pr (a p)) (fun s => (flatWt V).1 (pull f i a s)) l s ≤
    ∏ v, val X.θ (cpi fun k => pr (a (e ⟨v, k⟩))) (fun s => ∑ σ, x σ * ∏ p, w (s p) σ) l fun k => s (e ⟨v, k⟩) from this ..
  intro l
  --> l : ℕ  ⊢ ∀ (s : Fin n → B), …
  induction l with
  | zero =>
    --> ⊢ ∀ (s : Fin n → B), val X.θ (cpi fun p => pr (a p)) … 0 s ≤ ∏ v, val X.θ (cpi fun k => pr (a (e ⟨v, k⟩))) … 0 fun k => s (e ⟨v, k⟩)
    intro s
    --> s : Fin n → B
    simp only [val, Fintype.prod_sum]
    --> ⊢ ↑↑(flatWt V) (pull f i a s) ≤ ∑ x_1, ∏ i, x (x_1 i) * ∏ x, w (s (e ⟨i, x⟩)) (x_1 i)
    refine le_trans ?_ (sum_le_sum_of_subset (subset_univ ((@univ (Cfg V) (.ofFinite _)).map (.subtype _))))
    --> ⊢ ↑↑(flatWt V) (pull f i a s) ≤ ∑ x_1 ∈ Finset.map (Function.Embedding.subtype fun σ => ∀ (f : Bool → ℝ≥0), (↑(unif V) fun v => f !σ v) = ↑(unif V) fun v => f (σ v)) univ, …
    rw [sum_map]
    --> ⊢ ↑↑(flatWt V) (pull f i a s) ≤ ∑ x_1, ∏ i, x (… x_1 i) * ∏ x, w (s (e ⟨i, x⟩)) ((Function.Embedding.subtype fun σ => ∀ (f : Bool → ℝ≥0), (↑(unif V) fun v => f !σ v) = ↑(unif V) fun v => f (σ v)) x_1 i)
    refine sum_le_sum fun σ _ => ?_
    --> σ : Cfg V;  x✝ : σ ∈ univ  ⊢ 1 σ * pull f i a s σ ≤ ∏ i, x (… σ i) * ∏ x, w (s (e ⟨i, x⟩)) (… σ i)
    simp only [pull, prod_mul_distrib, prod_cfg σ hx, ← e.prod_comp, Fintype.prod_sigma, he, Pi.one_apply,
      Function.Embedding.subtype_apply]
    --> ⊢ 1 * ∏ x, ∏ x_1, f (a (e ⟨x, x_1⟩)) (s (e ⟨x, x_1⟩)) (↑σ x) ≤ 1 * ∏ x, ∏ x_1, w (s (e ⟨x, x_1⟩)) (↑σ x)
    gcongr; /-> hx : x✝² true * x✝² false = 1;  x✝ : V;  a✝¹ : x✝ ∈ univ;  x : Fin (d x✝);  a✝ : x ∈ univ  ⊢ f (a (e ⟨x✝, x⟩)) (s (e ⟨x✝, x⟩)) (↑σ x✝) ≤ w (s (e ⟨x✝, x⟩)) (↑σ x✝) -/ apply hf
  | succ l ih =>
    --> ih : ∀ (s : Fin n → B), val X.θ (cpi fun p => pr (a p)) (fun s => ↑↑(flatWt V) (pull f i a s)) l s ≤ ∏ v, val X.θ (cpi fun k => pr (a (e ⟨v, k⟩))) (fun s => ∑ σ, x σ * ∏ p, w (s p) σ) l fun k => s (e ⟨v, k⟩)
    --> ⊢ ∀ (s : Fin n → B), val X.θ (cpi fun p => pr (a p)) … (l + 1) s ≤ ∏ v, val X.θ (cpi fun k => pr (a (e ⟨v, k⟩))) … (l + 1) fun k => s (e ⟨v, k⟩)
    simp only [val, NNReal.finsetProd_rpow]
    --> ⊢ ∀ (s : Fin n → B), ↑(cpi (fun p => pr (a p)) l s) (val X.θ (cpi fun p => pr (a p)) … l) ^ X.θ ≤ (∏ i, ↑(cpi (fun k => pr (a (e ⟨i, k⟩))) l fun k => s (e ⟨i, k⟩)) (val X.θ (cpi fun k => pr (a (e ⟨i, k⟩))) … l)) ^ X.θ
    exact fun s => NNReal.rpow_le_rpow ((Meas.mono _ ih).trans_eq (key ..)) X.θ0.le

lemma mpi_plus_le {M N : Meas A} {c} (c1 : 1 ≤ c) (hc : M.mass + N.mass ≤ c) {d b} {F : (Fin d → A) → ℝ≥0}
    (hF : ∀ a, F a ≤ b) : mpi (fun _ => M.plus N) F ≤ mpi (fun _ => M) F + d * N.mass * (c ^ d * b) := by
  induction d generalizing b with
  --> F : (Fin 0 → A) → ℝ≥0;  hF : ∀ (a : Fin 0 → A), F a ≤ b
  --> ⊢ ↑(mpi fun x => M.plus N) F ≤ ↑(mpi fun x => M) F + ↑0 * N.mass * (c ^ 0 * b)
  | zero => simp [mpi]
  | succ d ih =>
    --> ih : ∀ {b : ℝ≥0} {F : (Fin d → A) → ℝ≥0}, (∀ (a : Fin d → A), F a ≤ b) → ↑(mpi fun x => M.plus N) F ≤ ↑(mpi fun x => M) F + ↑d * N.mass * (c ^ d * b)
    --> F : (Fin (d + 1) → A) → ℝ≥0;  hF : ∀ (a : Fin (d + 1) → A), F a ≤ b
    --> ⊢ ↑(mpi fun x => M.plus N) F ≤ ↑(mpi fun x => M) F + ↑(d + 1) * N.mass * (c ^ (d + 1) * b)
    simp only [mpi_cons, Meas.plus_int, Meas.add]
    --> ⊢ ((↑(mpi fun p => M.plus N) fun a => ↑M fun a_1 => F (Matrix.vecCons a_1 a)) + ↑(mpi fun p => M.plus N) fun a => ↑N fun a_1 => F (Matrix.vecCons a_1 a)) ≤ (↑(mpi fun p => M) fun a => ↑M fun a_1 => F (Matrix.vecCons a_1 a)) + …
    grw [ih (b := c * b) fun _ => by grw [M.mono fun _ => hF _, M.const, le_self_add.trans hc],
      Meas.mono _ fun _ => N.mono fun _ => hF _]
    --> ⊢ ((↑(mpi fun x => M) …) + ↑d * N.mass * (c ^ d * (c * b)) + ↑(mpi fun p => M.plus N) fun x => ↑N fun x => b) ≤ …
    simp only [Meas.const, mass_mpi, mass_plus, Fin.prod_const]
    --> ⊢ … + (M.mass + N.mass) ^ d * (N.mass * b) ≤ (↑(mpi fun x => M) …) + …
    grw [hc, Nat.cast_succ, add_mul, add_mul, ← add_assoc]
    --> ⊢ … + c ^ d * (N.mass * b) ≤ … + ↑d * N.mass * (c ^ (d + 1) * b) + 1 * N.mass * (c ^ (d + 1) * b)
    refine add_le_add (le_of_eq (by ring)) (by grw [← pow_le_pow_right₀ c1 d.le_succ, one_mul, mul_left_comm])

namespace Setup
variable [Fintype U] [Fintype T] {G : Gauge U T} (S : Setup G) {d : ℕ} {x : Bool → ℝ≥0}

lemma sum_rpow_le (f : Bool → ℝ≥0) : (∑ σ, f σ ^ (S.θ ^ S.L1)⁻¹) ^ S.θ ^ S.L1 ≤ 2 ^ S.θ ^ S.L1 * univ.sup f := by
  have := S.θ0
  --> this : 0 < S.θ
  grw [Fintype.sum_bool, le_sup (f := f) (mem_univ true), le_sup (f := f) (mem_univ false), ← two_mul]
  --> ⊢ (2 * univ.sup f ^ (S.θ ^ S.L1)⁻¹) ^ S.θ ^ S.L1 ≤ 2 ^ S.θ ^ S.L1 * univ.sup f
  simp [NNReal.mul_rpow, this.ne']

lemma star_plain (t : Fin d → T) :
    S.base.star S.base.w' (x · ^ (S.θ ^ S.L1)⁻¹) (fun p => (S.base.plain (.inr (.inl (t p)))).1) ≤
      (2 ^ S.θ ^ S.L1 * mpi (fun p => G.lam (t p)) fun u => univ.sup fun σ => x σ * ∏ p, G.wt (u p) σ) ^ G.m := by
  let c : Chain (Fin d → Option S.Θ) := fun l s => mpi fun p => S.base.spine 0 0 l (s p)
  have e (l) (a : Fin d → _) : c l (some <| a ·) = mpi fun p => (S.base.P l (a p)).map some := rfl
  have h1 (F l) (hl : l ≤ S.L1) (a : Fin d → _) : val S.θ c F l (some <| a ·) = F (some <| a ·) ^ S.θ ^ l := by
    induction l with
    --> hl : 0 ≤ S.L1  ⊢ (val S.θ c F 0 fun x => some (a x)) = (F fun x => some (a x)) ^ S.θ ^ 0
    | zero => simp [val]
    --> ih : l ≤ S.L1 → (val S.θ c F l fun x => some (a x)) = (F fun x => some (a x)) ^ S.θ ^ l
    --> hl : l + 1 ≤ S.L1
    --> ⊢ (val S.θ c F (l + 1) fun x => some (a x)) = (F fun x => some (a x)) ^ S.θ ^ (l + 1)
    | succ l ih => simp [val, e, Nat.ne_of_lt hl, mpi_map, pow_succ, NNReal.rpow_mul, ih (by omega)]
  have h2 (F l) (hl : 1 ≤ l) (a : Fin d → _) : val S.θ c F (S.L1 + l) (some <| a ·) =
      mpi (S.sv <| a ·) (fun u => F (fun p => some (.inl (u p))) ^ S.θ ^ S.L1) ^ S.θ ^ l := by
    induction l, hl using Nat.le_induction with
    --> ⊢ (val S.θ c F (S.L1 + 1) fun x => some (a x)) = … ^ S.θ ^ 1
    | base => simp [val, e, mpi_map, h1]
    --> ih : (val S.θ c F (S.L1 + l) fun x => some (a x)) = (↑(mpi fun x => S.sv (a x)) fun u => (F fun p => some (Sum.inl (u p))) ^ S.θ ^ S.L1) ^ S.θ ^ l
    --> ⊢ (val S.θ c F (S.L1 + (l + 1)) fun x => some (a x)) = … ^ S.θ ^ (l + 1)
    | succ l hl ih => simp [val, e, Nat.ne_of_gt hl, mpi_map, pow_succ, NNReal.rpow_mul, ih]
  refine (h2 _ S.L2 S.L2_ne.pos _).trans_le ?_
  --> ⊢ (↑(mpi fun x => S.sv (Sum.inr (Sum.inl (t x)))) fun u => (∑ σ, (fun x_1 => x x_1 ^ (S.θ ^ S.L1)⁻¹) σ * ∏ p, S.base.w' ((fun p => some (Sum.inl (u p))) p) σ) ^ S.θ ^ S.L1) ^ S.θ ^ S.L2 ≤ …
  rw [S.hm, ← Meas.const_mul]
  --> ⊢ … ^ G.m ≤ (↑(mpi fun p => G.lam (t p)) fun a => 2 ^ S.θ ^ S.L1 * univ.sup fun σ => x σ * ∏ p, G.wt (a p) σ) ^ G.m
  refine NNReal.rpow_le_rpow (Meas.mono _ fun u => le_trans ?_ (S.sum_rpow_le _)) G.m0.le
  --> u : Fin d → U  ⊢ … ≤ (∑ σ, (x σ * ∏ p, G.wt (u p) σ) ^ (S.θ ^ S.L1)⁻¹) ^ S.θ ^ S.L1
  simp [Base.w', atom, NNReal.mul_rpow, NNReal.finsetProd_rpow]

lemma star_le {b} (hx : univ.sup x ^ G.m ≤ b) (a : Fin d → Probe _) :
    S.base.star S.base.w' (x · ^ (S.θ ^ S.L1)⁻¹) a ≤ (2 ^ S.θ ^ S.L1) ^ G.m * b := by
  refine (val_mono S.θ0 (fun s => sum_le_sum fun σ _ =>
    mul_le_of_le_one_right' (prod_le_one' fun _ _ => (S.base.hw _ _).2)) ..).trans ?_
  --> ⊢ (val S.θ (cpi a) (fun s => ∑ i, x i ^ (S.θ ^ S.L1)⁻¹) S.base.L fun p => (a p).start) ≤ (2 ^ S.θ ^ S.L1) ^ G.m * b
  have := G.m0
  --> this : 0 < G.m
  simp only [(stoch_cpi a).val_const, base_L, pow_add, NNReal.rpow_mul, S.hm]
  --> ⊢ ((∑ i, x i ^ (S.θ ^ S.L1)⁻¹) ^ S.θ ^ S.L1) ^ G.m ≤ (2 ^ S.θ ^ S.L1) ^ G.m * b
  grw [S.sum_rpow_le, NNReal.mul_rpow, hx]

end Setup

end
end Nest

end

section -- L.Defs


/-! Interface between the interpolation theorem and the numerical certificate. See docs/lower.md. -/

namespace Half

noncomputable section

/-- `(k, s)` is an external field of strength `k / K` that favours the spin `s`. -/
abbrev Atom (K : ℕ) := Fin (K + 1) × Bool

variable {K : ℕ}

/-- The weight that a field gives to a spin. A cut edge has weight `r ^ K = exp (-y)`. -/
def wt (r : ℝ) (u : Atom K) (s : Bool) : ℝ := if u.2 = s then 1 else r ^ (u.1 : ℕ)

/-- The edge term of a survey. -/
def edgeZ (r : ℝ) (ν : Atom K → ℝ) : ℝ :=
  ∑ u, ∑ v, ν u * ν v * if u.2 = v.2 then 1 else r ^ min (u.1 : ℕ) v.1

/-- The site term of a survey, for a vertex of degree `d` whose spins have weights `a` and `b`. -/
def siteZ (r : ℝ) (ν : Atom K → ℝ) : ℕ → ℝ → ℝ → ℝ
  | 0, a, b => max a b
  | d + 1, a, b => ∑ u, ν u * siteZ r ν d (a * wt r u true) (b * wt r u false)

/-- Whatever signs are given to fields whose strengths have the law `e`, the factorised 1RSB functional
is at most `F` for some Lagrange multiplier of the balance constraint. -/
def Cert (K D : ℕ) (r : ℝ) (e : ℕ → ℝ) (F : ℝ) : Prop :=
  ∀ ν : Atom K → ℝ, (∀ u, 0 ≤ ν u) → (∀ k, ν (k, true) + ν (k, false) = e k) →
    ∃ a ∈ Set.Icc (1 / 1000 : ℝ) 1, ∃ b ∈ Set.Icc (1 / 1000 : ℝ) 1,
      ∑ d ∈ Finset.range D, Real.exp (-5) * 5 ^ d / d.factorial * Real.log (siteZ r ν d a b)
        - Real.log (a * b) / 2 - 5 / 2 * Real.log (edgeZ r ν) ≤ F

/-- The interpolation theorem. -/
def Interpolation : Prop :=
  ∀ (K D : ℕ) (r L : ℝ) (e : ℕ → ℝ), 0 < K → 0 < r → r < 1 → (∀ k ≤ K, 0 ≤ e k) →
    ∑ k ∈ Finset.range (K + 1), e k = 1 → Cert K D r e (L * K * Real.log r) → Lower L

end

end Half

end

section -- L.Step


/-! Adaptive interpolation for a general alphabet `U` of fields. -/

namespace Half.Itp
open Finset Filter
noncomputable section

variable {U V : Type} [Fintype U] [Fintype V] {n : ℕ}

def best (W : (V → Bool) → ℝ) : V → Bool := (Finite.exists_max W).choose

def peak (W : (V → Bool) → ℝ) : ℝ := W (best W)

lemma le_peak (W : (V → Bool) → ℝ) (σ) : W σ ≤ peak W := (Finite.exists_max W).choose_spec σ

variable (w : U → Bool → ℝ) (l : U → ℝ) (W : (V → Bool) → ℝ) (i : Fin n → V) (u : Fin n → U)

/-- The weight of a configuration when the probes at the sites `i` carry the fields `u`. -/
def tot (σ : V → Bool) : ℝ := W σ * ∏ p, w (u p) (σ (i p))

def term : ℝ := (∏ p, l (u p)) * peak (tot w W i u)

def Z : ℝ := ∑ u, term w l W i u

def obs (p : Fin n) : U × Bool := (u p, best (tot w W i u) (i p))

/-- All that the interpolation needs to know about the set `C` of surveys. -/
structure Scheme (J : Bool → Bool → ℝ) (C : Set (U → ℝ)) (κ : U × Bool → U × Bool → ℝ) (ε : ℝ) : Prop where
  w_pos : ∀ u s, 0 < w u s
  J_pos : ∀ s t, 0 < J s t
  eps : 0 < ε
  convex : Convex ℝ C
  bound : ∃ δ > 0, ∃ B, ∀ l ∈ C, ∀ u s, l u * w u s ∈ Set.Icc δ B
  edge : ∀ (S : Type) (W : S → ℝ) (i j : S → Bool) (σ : U → U → S), (∀ s, 0 ≤ W s) →
    (∀ u v s, W s * w u (i s) * w v (j s) ≤ W (σ u v) * w u (i (σ u v)) * w v (j (σ u v))) →
    ∀ s, W s * J (i s) (j s) ≤ ∑ u, ∑ v, W (σ u v) * κ (u, i (σ u v)) (v, j (σ u v))
  resp : ∃ η > 0, ∀ l ∈ C, ∀ G : U × Bool → ℝ, (∀ x, 0 ≤ G x) → ∑ u, l u * ∑ s, G (u, s) * w u s = 1 →
    (∀ μ ∈ C, ∀ f : U → U, ∑ u, μ u * ∑ s, G (f u, s) * w u s ≤ 1 + η) →
    ∑ x, ∑ y, G x * G y * κ x y ≤ 1 + ε

variable {w l W i u} {m : ℝ}

lemma sum_fin_cons (F : (Fin (n + 1) → U) → ℝ) :
    ∑ u, F u = ∑ a, ∑ v : Fin n → U, F (Matrix.vecCons a v) := by
  rw [← (Fin.consEquiv fun _ => U).sum_comp, Fintype.sum_prod_type]; /-> ⊢ ∑ x, ∑ y, F ((Fin.consEquiv fun x => U) (x, y)) = ∑ a, ∑ v, F (Matrix.vecCons a v) -/ rfl

omit [Fintype U] [Fintype V] in
lemma tot_nonneg (hw : ∀ u s, 0 < w u s) (hW : 0 < W) (σ) : 0 ≤ tot w W i u σ :=
  mul_nonneg (hW.le σ) (prod_nonneg fun _ _ => (hw _ _).le)

omit [Fintype U] in
lemma term_nonneg (hw : ∀ u s, 0 < w u s) (hl : ∀ u, 0 < l u) (hW : 0 < W) : 0 ≤ term w l W i u :=
  mul_nonneg (prod_nonneg fun _ _ => (hl _).le) (tot_nonneg hw hW _)

lemma Z_pos [Nonempty U] (hw : ∀ u s, 0 < w u s) (hl : ∀ u, 0 < l u) (hW : 0 < W) : 0 < Z w l W i := by
  obtain ⟨-, σ, h⟩ := Pi.lt_def.1 hW
  --> σ : V → Bool;  h : 0 σ < W σ
  exact sum_pos (fun u _ => mul_pos (prod_pos fun _ _ => hl _)
    ((mul_pos h (prod_pos fun _ _ => hw _ _)).trans_le (le_peak (tot w W i u) σ))) univ_nonempty

lemma trial (l' : U → ℝ) (π : U → U → ℝ) (τ : U × Bool → ℝ) (hπ : ∀ u v, 0 ≤ π u v)
    (hτ : ∀ u s, l u * w u s * τ (u, s) = ∑ v, π u v * w v s) (hl : ∀ v, l' v = ∑ u, π u v) :
    ∑ u, term w l W i u * ∏ p, τ (obs w W i u p) ≤ Z w l' W i := by
  simp only [Z, term, hl, Fintype.prod_sum, sum_mul]
  --> ⊢ ∑ u, (∏ p, l (u p)) * peak (tot w W i u) * ∏ p, τ (obs w W i u p) ≤ ∑ u, ∑ i_1, (∏ i, π (i_1 i) (u i)) * peak (tot w W i u)
  rw [sum_comm]
  --> ⊢ … ≤ ∑ y, ∑ x, (∏ i, π (y i) (x i)) * peak (tot w W i x)
  gcongr with u
  --> u : Fin n → U;  a✝ : u ∈ univ
  --> ⊢ (∏ p, l (u p)) * peak (tot w W i u) * ∏ p, τ (obs w W i u p) ≤ ∑ x, (∏ i, π (u i) (x i)) * peak (tot w W i x)
  refine le_trans (le_of_eq ?_) (sum_le_sum fun v _ => mul_le_mul_of_nonneg_left
    (le_peak _ (best (tot w W i u))) (prod_nonneg fun _ _ => hπ _ _))
  --> ⊢ … = ∑ i_1, (∏ i, π (u i) (i_1 i)) * tot w W i i_1 (best (tot w W i u))
  unfold peak obs
  --> ⊢ (∏ p, l (u p)) * tot w W i u (best (tot w W i u)) * ∏ p, τ (u p, best (tot w W i u) (i p)) = …
  generalize best (tot w W i u) = σ
  --> σ : V → Bool
  --> ⊢ (∏ p, l (u p)) * tot w W i u σ * ∏ p, τ (u p, σ (i p)) = ∑ i_1, (∏ i, π (u i) (i_1 i)) * tot w W i i_1 σ
  trans W σ * ∏ p, l (u p) * w (u p) (σ (i p)) * τ (u p, σ (i p))
  --> ⊢ … = W σ * ∏ p, l (u p) * w (u p) (σ (i p)) * τ (u p, σ (i p))
  · simp only [tot, prod_mul_distrib]; /-> ⊢ (∏ p, l (u p)) * (W σ * ∏ p, w (u p) (σ (i p))) * ∏ p, τ (u p, σ (i p)) = W σ * (((∏ p, l (u p)) * ∏ p, w (u p) (σ (i p))) * ∏ p, τ (u p, σ (i p))) -/ ring
  --> ⊢ W σ * ∏ p, l (u p) * w (u p) (σ (i p)) * τ (u p, σ (i p)) = ∑ i_1, (∏ i, π (u i) (i_1 i)) * tot w W i i_1 σ
  · simp only [hτ, Fintype.prod_sum, mul_sum, tot, prod_mul_distrib, mul_left_comm]

lemma tilt_le (h0 : 0 ≤ m) (h1 : m ≤ 1) {a x : U → ℝ} (ha : ∀ i, 0 ≤ a i) (hx : ∀ i, 0 ≤ x i)
    (h : 0 < ∑ i, a i) : ∑ i, (∑ j, a j) ^ m * (a i / ∑ j, a j) * x i ^ m ≤ (∑ i, a i * x i) ^ m := by
  have := (Real.concaveOn_rpow h0 h1).le_map_sum (t := univ) (w := fun i => a i / ∑ j, a j) (p := x)
    (fun i _ => div_nonneg (ha i) h.le) (by rw [← sum_div, div_self h.ne']) fun i _ => hx i
  --> this : ∑ i, (a i / ∑ j, a j) • x i ^ m ≤ (∑ i, (a i / ∑ j, a j) • x i) ^ m
  simp only [mul_assoc, ← mul_sum, smul_eq_mul] at this ⊢
  --> this : ∑ x_1, (a x_1 / ∑ j, a j) * x x_1 ^ m ≤ (∑ x_1, (a x_1 / ∑ j, a j) * x x_1) ^ m
  --> ⊢ (∑ j, a j) ^ m * ∑ i, (a i / ∑ j, a j) * x i ^ m ≤ (∑ i, a i * x i) ^ m
  grw [this]
  --> ⊢ (∑ j, a j) ^ m * (∑ x_1, (a x_1 / ∑ j, a j) * x x_1) ^ m ≤ (∑ i, a i * x i) ^ m
  simp only [div_mul_eq_mul_div, ← sum_div]
  --> ⊢ (∑ j, a j) ^ m * ((∑ i, a i * x i) / ∑ j, a j) ^ m ≤ (∑ i, a i * x i) ^ m
  rw [Real.div_rpow (sum_nonneg fun i _ => mul_nonneg (ha i) (hx i)) h.le, mul_div_cancel₀]
  --> ⊢ (∑ j, a j) ^ m ≠ 0
  positivity

lemma rpow_tangent (h0 : 0 ≤ m) (h1 : m ≤ 1) {x y : ℝ} (hx : 0 ≤ x) (hy : 0 < y) :
    x ^ m ≤ (1 - m) * y ^ m + m * (y ^ m * (x / y)) := by
  have := rpow_one_add_le_one_add_mul_self (s := x / y - 1) (by simp; positivity) h0 h1
  --> this : (1 + (x / y - 1)) ^ m ≤ 1 + m * (x / y - 1)
  rw [add_sub_cancel, Real.div_rpow hx hy.le, div_le_iff₀ (by positivity)] at this
  --> this : x ^ m ≤ (1 + m * (x / y - 1)) * y ^ m
  linarith

omit [Fintype V] in
lemma weight_mul_pos (hW : 0 < W) {f : (V → Bool) → ℝ} (hf : ∀ σ, 0 < f σ) : 0 < fun σ => W σ * f σ := by
  obtain ⟨h0, σ, h⟩ := Pi.lt_def.1 hW
  --> h0 : 0 ≤ W;  σ : V → Bool;  h : 0 σ < W σ
  exact Pi.lt_def.2 ⟨fun σ => mul_nonneg (h0 σ) (hf σ).le, σ, mul_pos h (hf σ)⟩

variable {J : Bool → Bool → ℝ} {C : Set (U → ℝ)} {κ : U × Bool → U × Bool → ℝ} {ε : ℝ}

lemma Scheme.pos (h : Scheme w J C κ ε) (hl : l ∈ C) (u) : 0 < l u := by
  obtain ⟨δ, hδ, B, hB⟩ := h.bound
  --> δ : ℝ;  hδ : δ > 0;  B : ℝ;  hB : ∀ l ∈ C, ∀ (u : U) (s : Bool), l u * w u s ∈ Set.Icc δ B
  exact pos_of_mul_pos_left (hδ.trans_le (hB l hl u true).1) (h.w_pos _ _).le

lemma Scheme.edge_le (h : Scheme w J C κ ε) (hl : l ∈ C) (hW : 0 < W) (a b : V)
    (κ' : U × Bool → U × Bool → ℝ) (hκ : ∀ x y, κ x y = l x.1 * w x.1 x.2 * (l y.1 * w y.1 y.2) * κ' x y)
    (j) (hj : j = Matrix.vecCons a (Matrix.vecCons b i)) :
    Z w l (fun σ => W σ * J (σ a) (σ b)) i ≤ ∑ u, term w l W j u * κ' (obs w W j u 0) (obs w W j u 1) := by
  simp only [sum_fin_cons, Z]
  --> ⊢ ∑ u, term w l (fun σ => W σ * J (σ a) (σ b)) i u ≤ ∑ x, ∑ a, ∑ v, term w l W j (Matrix.vecCons x (Matrix.vecCons a v)) * κ' (obs w W j (Matrix.vecCons x (Matrix.vecCons a v)) 0) (obs w W j (Matrix.vecCons x (Matrix.vecCons a v)) 1)
  rw [sum_comm_cycle]
  --> ⊢ … ≤ ∑ z, ∑ x, ∑ y, term w l W j (Matrix.vecCons x (Matrix.vecCons y z)) * κ' (obs w W j (Matrix.vecCons x (Matrix.vecCons y z)) 0) (obs w W j (Matrix.vecCons x (Matrix.vecCons y z)) 1)
  gcongr with u
  --> u : Fin n → U;  a✝ : u ∈ univ
  --> ⊢ … ≤ ∑ x, ∑ y, term w l W j (Matrix.vecCons x (Matrix.vecCons y u)) * κ' (obs w W j (Matrix.vecCons x (Matrix.vecCons y u)) 0) (obs w W j (Matrix.vecCons x (Matrix.vecCons y u)) 1)
  have ht (x y σ) : tot w W j (Matrix.vecCons x (Matrix.vecCons y u)) σ
      = tot w W i u σ * w x (σ a) * w y (σ b) := by
    simp [tot, hj, Fin.prod_univ_succ]; /-> ⊢ W σ * (w x (σ a) * (w y (σ b) * ∏ x, w (u x) (σ (i x)))) = (W σ * ∏ x, w (u x) (σ (i x))) * w x (σ a) * w y (σ b) -/ ring
  have := h.edge _ (tot w W i u) (· a) (· b) (fun x y => best (tot w W j (Matrix.vecCons x (Matrix.vecCons y u))))
    (tot_nonneg h.w_pos hW) (fun x y σ => by simp only [← ht]; /-> x y : U;  σ : V → Bool  ⊢ tot w W j … σ ≤ tot w W j … (best (tot w W j …)) -/ exact le_peak _ σ)
    (best (tot w (fun σ => W σ * J (σ a) (σ b)) i u))
  --> this : tot w W i u (best (tot w (fun σ => W σ * J (σ a) (σ b)) i u)) * J (best (tot w (fun σ => W σ * J (σ a) (σ b)) i u) a) (best (tot w (fun σ => W σ * J (σ a) (σ b)) i u) b) ≤ ∑ u_1, ∑ v, tot w W i u (best (tot w W j (Matrix.vecCons u_1 (Matrix.vecCons v u)))) * κ (u_1, best (tot w W j (Matrix.vecCons u_1 (Matrix.vecCons v u))) a) (v, best (tot w W j (Matrix.vecCons u_1 (Matrix.vecCons v u))) b)
  convert mul_le_mul_of_nonneg_left this (prod_nonneg fun p (_ : p ∈ univ) => (h.pos hl (u p)).le) using 1
  --> ⊢ … = (∏ i, l (u i)) * (tot w W i u (best (tot w (fun σ => W σ * J (σ a) (σ b)) i u)) * J (best (tot w (fun σ => W σ * J (σ a) (σ b)) i u) a) (best (tot w (fun σ => W σ * J (σ a) (σ b)) i u) b))
  · simp only [term, peak, tot]; /-> ⊢ (∏ p, l (u p)) * (W … * … * ∏ p, w (u p) (best (tot w (fun σ => W σ * J (σ a) (σ b)) i u) (i p))) = (∏ p, l (u p)) * ((W (best (tot w (fun σ => W σ * J (σ a) (σ b)) i u)) * ∏ p, w (u p) (best (tot w (fun σ => W σ * J (σ a) (σ b)) i u) (i p))) * J (best (tot w (fun σ => W σ * J (σ a) (σ b)) i u) a) (best (tot w (fun σ => W σ * J (σ a) (σ b)) i u) b)) -/ ring
  --> ⊢ … = (∏ i, l (u i)) * ∑ u_1, ∑ v, tot w W i u (best (tot w W j (Matrix.vecCons u_1 (Matrix.vecCons v u)))) * κ (u_1, best (tot w W j (Matrix.vecCons u_1 (Matrix.vecCons v u))) a) (v, best (tot w W j (Matrix.vecCons u_1 (Matrix.vecCons v u))) b)
  · simp only [mul_sum, term, peak, ht, hκ]
    congr! 2
    --> x✝¹ : U;  a✝¹ : x✝¹ ∈ univ;  x✝ : U;  a✝ : x✝ ∈ univ  ⊢ (long)
    simp [obs, hj, Fin.prod_univ_succ]; ring

theorem Scheme.step [Nonempty U] (h : Scheme w J C κ ε) (hm : 0 < m) (hm1 : m ≤ 1) :
    ∃ c : ℝ, ∀ (n : ℕ) (V Γ : Type) [Fintype V] [Fintype Γ] (W : Γ → (V → Bool) → ℝ) (R : ℝ),
      (∀ γ, 0 < W γ) → (∀ l ∈ C, ∑ γ, ∑ i : Fin (n + 2) → V, Z w l (W γ) i ^ m ≤ R) → ∀ l ∈ C,
      ∑ γ, ∑ a, ∑ b, ∑ i : Fin n → V, Z w l (fun σ => W γ σ * J (σ a) (σ b)) i ^ m
        ≤ Real.exp (m * (ε + c / (n + 1))) * R := by
  classical
  obtain ⟨δ, hδ, B, hB⟩ := h.bound
  --> δ : ℝ;  hδ : δ > 0;  B : ℝ;  hB : ∀ l ∈ C, ∀ (u : U) (s : Bool), l u * w u s ∈ Set.Icc δ B
  obtain ⟨η, hη, hresp⟩ := h.resp
  --> η : ℝ;  hη : η > 0
  --> hresp : ∀ l ∈ C, ∀ (G : U × Bool → ℝ), (∀ (x : U × Bool), 0 ≤ G x) → ∑ u, l u * ∑ s, G (u, s) * w u s = 1 → (∀ μ ∈ C, ∀ (f : U → U), ∑ u, μ u * ∑ s, G (f u, s) * w u s ≤ 1 + η) → ∑ x, ∑ y, G x * G y * κ x y ≤ 1 + ε
  obtain ⟨c, hc⟩ := pair_bound (U × Bool) (B := max 1 ((∑ _ : U, B) / δ)) (A := ‖κ‖ / δ / δ)
    (k := 1 + ε) (le_max_left _ _) (by positivity) hm hη (by linarith [h.eps])
  --> c : ℝ
  refine ⟨c, fun n V Γ _ _ W R hW hR l hl => ?_⟩
  --> n : ℕ;  V Γ : Type;  x✝¹ : Fintype V;  x✝ : Fintype Γ;  W : Γ → (V → Bool) → ℝ;  R : ℝ
  --> hW : ∀ (γ : Γ), 0 < W γ;  hR : ∀ l ∈ C, ∑ γ, ∑ i, Z w l (W γ) i ^ m ≤ R;  l : U → ℝ;  hl : l ∈ C
  have hw := h.w_pos
  --> hw : ∀ (u : U) (s : Bool), 0 < w u s
  have hl0 := h.pos hl
  --> hl0 : ∀ (u : U), 0 < l u
  let ℓ (x : U × Bool) := l x.1 * w x.1 x.2
  have hℓ (x) : δ ≤ ℓ x := (hB l hl _ _).1
  have hℓ0 (x) : 0 < ℓ x := hδ.trans_le (hℓ x)
  have hZ (γ) (i : Fin (n + 2) → V) : 0 < Z w l (W γ) i := Z_pos hw hl0 (hW γ)
  let P (γ) (i : Fin (n + 2) → V) (u) := Z w l (W γ) i ^ m * (term w l (W γ) i u / Z w l (W γ) i)
  let π (μ : U → ℝ) (f : U → U) (u v) := if f v = u then μ v else 0
  have hπ {μ} (hμ : μ ∈ C) (f u v) : 0 ≤ π μ f u v ∧ π μ f u v ≤ μ v := by
    have := h.pos hμ v; /-> this : 0 < μ v -/ grind
  let τ (μ f) (x : U × Bool) := (∑ v, π μ f x.1 v * w v x.2) / ℓ x
  have hτ {μ} (hμ : μ ∈ C) (f x) : 0 ≤ τ μ f x :=
    div_nonneg (sum_nonneg fun v _ => mul_nonneg (hπ hμ ..).1 (hw _ _).le) (hℓ0 x).le
  have hτℓ (μ f u s) : l u * w u s * τ μ f (u, s) = ∑ v, π μ f u v * w v s :=
    mul_div_cancel₀ _ (hℓ0 (u, s)).ne'
  let κ' (x y) := κ x y / ℓ x / ℓ y
  have key := hc n (Γ × (Fin (n + 2) → V) × (Fin (n + 2) → U)) (fun ω => P ω.1 ω.2.1 ω.2.2)
    (fun ω => obs w (W ω.1) ω.2.1 ω.2.2) {t | ∃ μ ∈ C, ∃ f, τ μ f = t} κ' R
    (fun ω => mul_nonneg (Real.rpow_nonneg (hZ _ _).le _) (div_nonneg (term_nonneg hw hl0 (hW _)) (hZ _ _).le))
    ?_ ?_ ?_ ?_ ?_ ?_
  --> key : ∑ ω, P ω.1 ω.2.1 ω.2.2 * κ' (obs w (W ω.1) ω.2.1 ω.2.2 0) (obs w (W ω.1) ω.2.1 ω.2.2 1) ≤ (1 + ε + c / (↑n + 1)) * R
  · have hR0 : 0 ≤ R := le_trans (sum_nonneg fun _ _ => sum_nonneg fun _ _ =>
      Real.rpow_nonneg (hZ _ _).le _) (hR l hl)
    grw [← Real.add_one_le_exp]
    --> ⊢ ∑ γ, ∑ a, ∑ b, ∑ i, Z w l (fun σ => W γ σ * J (σ a) (σ b)) i ^ m ≤ (m * (ε + c / (↑n + 1)) + 1) * R
    refine le_trans ?_ ((add_le_add (mul_le_mul_of_nonneg_left (hR l hl) (sub_nonneg.2 hm1))
      (mul_le_mul_of_nonneg_left key hm.le)).trans_eq (by ring))
    --> ⊢ … ≤ (1 - m) * ∑ γ, ∑ i, Z w l (W γ) i ^ m + m * ∑ ω, P ω.1 ω.2.1 ω.2.2 * κ' (obs w (W ω.1) ω.2.1 ω.2.2 0) (obs w (W ω.1) ω.2.1 ω.2.2 1)
    simp only [Fintype.sum_prod_type]
    --> ⊢ … ≤ … + m * ∑ x, ∑ x_1, ∑ x_2, P x x_1 x_2 * κ' (obs w (W x) x_1 x_2 0) (obs w (W x) x_1 x_2 1)
    rw [mul_sum, mul_sum, ← sum_add_distrib]
    --> ⊢ … ≤ ∑ x, ((1 - m) * ∑ i, Z w l (W x) i ^ m + m * …)
    gcongr with γ
    --> γ : Γ;  a✝ : γ ∈ univ
    --> ⊢ … ≤ (1 - m) * ∑ i, Z w l (W γ) i ^ m + m * ∑ x, ∑ x_1, P γ x x_1 * κ' (obs w (W γ) x x_1 0) (obs w (W γ) x x_1 1)
    rw [mul_sum, mul_sum, ← sum_add_distrib]
    --> ⊢ … ≤ ∑ x, ((1 - m) * Z w l (W γ) x ^ m + m * …)
    simp only [sum_fin_cons (U := V)]
    --> ⊢ … ≤ ∑ x, ∑ a, ∑ v, ((1 - m) * Z w l (W γ) (Matrix.vecCons x (Matrix.vecCons a v)) ^ m + m * ∑ x_1, P γ (Matrix.vecCons x (Matrix.vecCons a v)) x_1 * κ' (obs w (W γ) (Matrix.vecCons x (Matrix.vecCons a v)) x_1 0) (obs w (W γ) (Matrix.vecCons x (Matrix.vecCons a v)) x_1 1))
    gcongr with a _ b _ i
    --> a : V;  a✝² : a ∈ univ;  b : V;  a✝¹ : b ∈ univ;  i : Fin n → V;  a✝ : i ∈ univ
    --> ⊢ … ≤ (1 - m) * Z w l (W γ) (Matrix.vecCons a (Matrix.vecCons b i)) ^ m + m * ∑ x, P γ (Matrix.vecCons a (Matrix.vecCons b i)) x * κ' (obs w (W γ) (Matrix.vecCons a (Matrix.vecCons b i)) x 0) (obs w (W γ) (Matrix.vecCons a (Matrix.vecCons b i)) x 1)
    have h1 := hZ γ (Matrix.vecCons a (Matrix.vecCons b i))
    --> h1 : 0 < Z w l (W γ) (Matrix.vecCons a (Matrix.vecCons b i))
    grw [rpow_tangent hm.le hm1 (Z_pos hw hl0 (weight_mul_pos (hW γ) fun _ => h.J_pos _ _)).le h1,
      h.edge_le hl (hW γ) a b κ' (fun x y => ?_) _ rfl]
    · simp only [P, sum_div, mul_sum, mul_assoc, div_mul_eq_mul_div, le_refl]
    --> x y : U × Bool  ⊢ κ x y = l x.1 * w x.1 x.2 * (l y.1 * w y.1 y.2) * κ' x y
    · simp only [κ', div_div]; /-> ⊢ κ x y = l x.1 * w x.1 x.2 * (l y.1 * w y.1 y.2) * (κ x y / (ℓ x * ℓ y)) -/ exact (mul_div_cancel₀ _ (mul_pos (hℓ0 x) (hℓ0 y)).ne').symm
  --> ⊢ ∑ ω, P ω.1 ω.2.1 ω.2.2 ≤ R
  · simp only [Fintype.sum_prod_type, P, ← mul_sum, ← sum_div, ← Z.eq_1, div_self (hZ _ _).ne', mul_one, hR l hl]
  --> ⊢ ∀ (π : Equiv.Perm (Fin (n + 2))), ∃ e, ∀ (ω : Γ × (Fin (n + 2) → V) × (Fin (n + 2) → U)), P (e ω).1 (e ω).2.1 (e ω).2.2 = P ω.1 ω.2.1 ω.2.2 ∧ obs w (W (e ω).1) (e ω).2.1 (e ω).2.2 = obs w (W ω.1) ω.2.1 ω.2.2 ∘ ⇑π
  · intro e
    --> e : Equiv.Perm (Fin (n + 2))
    --> ⊢ ∃ e_1, ∀ (ω : …), P (e_1 ω).1 (e_1 ω).2.1 (e_1 ω).2.2 = P ω.1 ω.2.1 ω.2.2 ∧ obs w (W (e_1 ω).1) (e_1 ω).2.1 (e_1 ω).2.2 = obs w (W ω.1) ω.2.1 ω.2.2 ∘ ⇑e
    have h1 (γ i u) : tot w (W γ) (i ∘ e) (u ∘ e) = tot w (W γ) i u := by
      ext σ; /-> σ : V → Bool  ⊢ tot w (W γ) (i ∘ ⇑e) (u ∘ ⇑e) σ = tot w (W γ) i u σ -/ exact congrArg _ (Equiv.prod_comp e fun p => w (u p) (σ (i p)))
    have h2 (γ i u) : term w l (W γ) (i ∘ e) (u ∘ e) = term w l (W γ) i u := by
      rw [term, term, h1]; congr 1; /-> ⊢ ∏ p, l ((u ∘ ⇑e) p) = ∏ p, l (u p) -/ exact Equiv.prod_comp e fun p => l (u p)
    have h3 (γ i) : Z w l (W γ) (i ∘ e) = Z w l (W γ) i :=
      (Fintype.sum_equiv (e.symm.arrowCongr (.refl _)) _ _ fun u => (h2 γ i u).symm).symm
    refine ⟨(Equiv.refl _).prodCongr ((e.symm.arrowCongr (.refl _)).prodCongr (e.symm.arrowCongr (.refl _))),
      fun ⟨γ, i, u⟩ => ?_⟩
    --> x✝ : Γ × (Fin (n + 2) → V) × (Fin (n + 2) → U);  γ : Γ;  i : Fin (n + 2) → V;  u : Fin (n + 2) → U
    --> ⊢ (long)
    show P γ (i ∘ e) (u ∘ e) = _ ∧ obs w (W γ) (i ∘ e) (u ∘ e) = _
    --> ⊢ P γ (i ∘ ⇑e) (u ∘ ⇑e) = P (γ, i, u).1 (γ, i, u).2.1 (γ, i, u).2.2 ∧ obs w (W γ) (i ∘ ⇑e) (u ∘ ⇑e) = obs w (W (γ, i, u).1) (γ, i, u).2.1 (γ, i, u).2.2 ∘ ⇑e
    simp [P, h1, h2, h3, funext_iff, obs]
  --> ⊢ ∀ (x y : U × Bool), |κ' x y| ≤ ‖κ‖ / δ / δ
  · intro x y
    --> x y : U × Bool
    simp only [κ', abs_div, abs_of_pos (hℓ0 _)]
    --> ⊢ |κ x y| / ℓ x / ℓ y ≤ ‖κ‖ / δ / δ
    have := hℓ0 x
    --> this : 0 < ℓ x
    gcongr
    --> ⊢ |κ x y| ≤ ‖κ‖
    exacts [(norm_le_pi_norm (κ x) y).trans (norm_le_pi_norm κ x), hℓ x, hℓ y]
  --> ⊢ ∀ τ_1 ∈ {t | ∃ μ ∈ C, ∃ f, τ μ f = t}, ∀ (x : U × Bool), τ_1 x ∈ Set.Icc 0 (max 1 ((∑ x, B) / δ))
  · rintro _ ⟨μ, hμ, f, rfl⟩ x
    --> μ : U → ℝ;  hμ : μ ∈ C;  f : U → U;  x : U × Bool  ⊢ τ μ f x ∈ Set.Icc 0 (max 1 ((∑ x, B) / δ))
    refine ⟨hτ hμ f x, le_max_of_le_right ((le_div_iff₀' hδ).2 ?_)⟩
    --> ⊢ δ * τ μ f x ≤ ∑ x, B
    refine (mul_le_mul_of_nonneg_right (hℓ x) (hτ hμ f x)).trans ((hτℓ ..).trans_le ?_)
    --> ⊢ ∑ v, π μ f x.1 v * w v x.2 ≤ ∑ x, B
    exact sum_le_sum fun v _ => (mul_le_mul_of_nonneg_right (hπ hμ ..).2 (hw _ _).le).trans (hB μ hμ _ _).2
  --> ⊢ ∀ τ_1 ∈ {t | ∃ μ ∈ C, ∃ f, τ μ f = t}, ∀ t ∈ Set.Icc 0 1, ∑ ω, P ω.1 ω.2.1 ω.2.2 * (∏ p, (1 - t + t * τ_1 (obs w (W ω.1) ω.2.1 ω.2.2 p))) ^ m ≤ R
  · rintro _ ⟨μ, hμ, f, rfl⟩ t ⟨t0, t1⟩
    --> μ : U → ℝ;  hμ : μ ∈ C;  f : U → U;  t : ℝ;  t0 : 0 ≤ t;  t1 : t ≤ 1
    --> ⊢ ∑ ω, P ω.1 ω.2.1 ω.2.2 * (∏ p, (1 - t + t * τ μ f (obs w (W ω.1) ω.2.1 ω.2.2 p))) ^ m ≤ R
    rw [← sub_nonneg] at t1
    --> t1 : 0 ≤ 1 - t
    refine le_trans ?_ (hR _ (h.convex hl hμ t1 t0 (by simp)))
    --> ⊢ … ≤ ∑ γ, ∑ i, Z w ((1 - t) • l + t • μ) (W γ) i ^ m
    simp only [Fintype.sum_prod_type]
    --> ⊢ ∑ x, ∑ x_1, ∑ x_2, P x x_1 x_2 * (∏ x_3, (1 - t + t * τ μ f (obs w (W x) x_1 x_2 x_3))) ^ m ≤ …
    gcongr with γ _ i
    --> γ : Γ;  a✝¹ : γ ∈ univ;  i : Fin (n + 2) → V;  a✝ : i ∈ univ
    --> ⊢ ∑ x, P γ i x * (∏ x_1, (1 - t + t * τ μ f (obs w (W γ) i x x_1))) ^ m ≤ Z w ((1 - t) • l + t • μ) (W γ) i ^ m
    have h1 (u) : 0 ≤ ∏ p, (1 - t + t * τ μ f (obs w (W γ) i u p)) :=
      prod_nonneg fun p _ => add_nonneg t1 (mul_nonneg t0 (hτ hμ ..))
    have h2 (u) : 0 ≤ term w l (W γ) i u := term_nonneg hw hl0 (hW γ)
    refine (tilt_le hm.le hm1 h2 h1 (hZ γ i)).trans (Real.rpow_le_rpow
      (sum_nonneg fun u _ => mul_nonneg (h2 u) (h1 u)) ?_ hm.le)
    --> ⊢ ∑ i_1, term w l (W γ) i i_1 * ∏ p, (1 - t + t * τ μ f (obs w (W γ) i i_1 p)) ≤ Z w ((1 - t) • l + t • μ) (W γ) i
    refine trial _ (fun u v => (1 - t) * π l id u v + t * π μ f u v) (fun x => 1 - t + t * τ μ f x)
      (fun u v => add_nonneg (mul_nonneg t1 (hπ hl ..).1) (mul_nonneg t0 (hπ hμ ..).1)) (fun u s => ?_)
      (by simp [sum_add_distrib, π])
    --> u : U;  s : Bool
    --> ⊢ l u * w u s * (1 - t + t * τ μ f (u, s)) = ∑ v, ((1 - t) * π l id u v + t * π μ f u v) * w v s
    simp only [add_mul, sum_add_distrib, mul_assoc, ← mul_sum, ← hτℓ μ f]
    --> ⊢ l u * (w u s * (1 - t + t * τ μ f (u, s))) = (1 - t) * ∑ i, π l id u i * w i s + t * (l u * (w u s * τ μ f (u, s)))
    simp [π]; /-> ⊢ l u * (w u s * (1 - t + t * τ μ f (u, s))) = (1 - t) * (l u * w u s) + t * (l u * (w u s * τ μ f (u, s))) -/ ring
  --> ⊢ ∀ (ρ : U × Bool → ℝ), (∀ (x : U × Bool), 0 ≤ ρ x) → ∑ x, ρ x = 1 → (∀ τ_1 ∈ {t | ∃ μ ∈ C, ∃ f, τ μ f = t}, ∑ x, ρ x * τ_1 x ≤ 1 + η) → ∑ x, ρ x * ∑ y, ρ y * κ' x y ≤ 1 + ε
  · intro ρ h0 h1 h2
    --> ρ : U × Bool → ℝ;  h0 : ∀ (x : U × Bool), 0 ≤ ρ x;  h1 : ∑ x, ρ x = 1
    --> h2 : ∀ τ_1 ∈ {t | ∃ μ ∈ C, ∃ f, τ μ f = t}, ∑ x, ρ x * τ_1 x ≤ 1 + η
    convert hresp l hl (fun x => ρ x / ℓ x) (fun x => div_nonneg (h0 x) (hℓ0 x).le) ?_ ?_ using 1
    --> ⊢ ∑ x, ρ x * ∑ y, ρ y * κ' x y = ∑ x, ∑ y, ρ x / ℓ x * (ρ y / ℓ y) * κ x y
    · simp only [mul_sum, κ']; congr! 2; /-> x✝¹ : U × Bool;  a✝¹ : x✝¹ ∈ univ;  x✝ : U × Bool;  a✝ : x✝ ∈ univ  ⊢ ρ x✝¹ * (ρ x✝ * (κ x✝¹ x✝ / ℓ x✝¹ / ℓ x✝)) = ρ x✝¹ / ℓ x✝¹ * (ρ x✝ / ℓ x✝) * κ x✝¹ x✝ -/ ring
    --> ⊢ ∑ u, l u * ∑ s, ρ (u, s) / ℓ (u, s) * w u s = 1
    · simp only [← h1, Fintype.sum_prod_type, mul_sum]
      --> ⊢ ∑ x, ∑ i, l x * (ρ (x, i) / ℓ (x, i) * w x i) = ∑ x, ∑ y, ρ (x, y)
      congr! 2 with u _ s
      --> u : U;  a✝¹ : u ∈ univ;  s : Bool;  a✝ : s ∈ univ  ⊢ l u * (ρ (u, s) / ℓ (u, s) * w u s) = ρ (u, s)
      have := hl0 u; have := hw u s
      --> this✝ : 0 < l u;  this : 0 < w u s
      simp only [ℓ]; /-> ⊢ l u * (ρ (u, s) / (l u * w u s) * w u s) = ρ (u, s) -/ field_simp
    --> ⊢ ∀ μ ∈ C, ∀ (f : U → U), ∑ u, μ u * ∑ s, ρ (f u, s) / ℓ (f u, s) * w u s ≤ 1 + η
    · refine fun μ hμ f => le_trans (le_of_eq ?_) (h2 _ ⟨μ, hμ, f, rfl⟩)
      --> μ : U → ℝ;  hμ : μ ∈ C;  f : U → U
      --> ⊢ ∑ u, μ u * ∑ s, ρ (f u, s) / ℓ (f u, s) * w u s = ∑ x, ρ x * τ μ f x
      simp only [τ, sum_div, mul_sum]
      --> ⊢ ∑ x, ∑ i, μ x * (ρ (f x, i) / ℓ (f x, i) * w x i) = ∑ x, ∑ i, ρ x * (π μ f x.1 i * w i x.2 / ℓ x)
      conv_rhs => rw [sum_comm]
      --> ⊢ ∑ x, ∑ i, μ x * (ρ (f x, i) / ℓ (f x, i) * w x i) = ∑ y, ∑ x, ρ x * (π μ f x.1 y * w y x.2 / ℓ x)
      congr! 1 with v
      --> v : U;  a✝ : v ∈ univ
      --> ⊢ ∑ i, μ v * (ρ (f v, i) / ℓ (f v, i) * w v i) = ∑ x, ρ x * (π μ f x.1 v * w v x.2 / ℓ x)
      rw [Fintype.sum_prod_type_right]
      --> ⊢ … = ∑ y, ∑ x, ρ (x, y) * (π μ f (x, y).1 v * w v (x, y).2 / ℓ (x, y))
      congr! 1 with s
      --> s : Bool;  a✝ : s ∈ univ
      --> ⊢ μ v * (ρ (f v, s) / ℓ (f v, s) * w v s) = ∑ x, ρ (x, s) * (π μ f (x, s).1 v * w v (x, s).2 / ℓ (x, s))
      simp [π, ite_div]; /-> ⊢ μ v * (ρ (f v, s) / ℓ (f v, s) * w v s) = ρ (f v, s) * (μ v * w v s / ℓ (f v, s)) -/ ring

theorem Scheme.iterate [Nonempty U] (h : Scheme w J C κ ε) (hC : C.Nonempty) (hm : 0 < m) (hm1 : m ≤ 1) :
    ∀ᶠ M : ℕ in atTop, ∀ (V : Type) [Fintype V] (W : (V → Bool) → ℝ) (R : ℝ), 0 < W →
      (∀ l ∈ C, ∑ i : Fin (2 * M) → V, Z w l W i ^ m ≤ R) →
      ∑ G : Fin M → V × V, peak (fun σ => W σ * ∏ e, J (σ (G e).1) (σ (G e).2)) ^ m
        ≤ Real.exp (m * (M * (2 * ε))) * R := by
  obtain ⟨c, hc⟩ := h.step hm hm1
  --> c : ℝ
  --> hc : ∀ (n : ℕ) (V Γ : Type) [inst : Fintype V] [inst_1 : Fintype Γ] (W : Γ → (V → Bool) → ℝ) (R : ℝ), (∀ (γ : Γ), 0 < W γ) → (∀ l ∈ C, ∑ γ, ∑ i, Z w l (W γ) i ^ m ≤ R) → ∀ l ∈ C, ∑ γ, ∑ a, ∑ b, ∑ i, Z w l (fun σ => W γ σ * J (σ a) (σ b)) i ^ m ≤ Real.exp (m * (ε + c / (↑n + 1))) * R
  have h1 : Tendsto (fun k : ℕ => ε + c / ((2 * k : ℕ) + 1)) atTop (nhds (ε + 0)) :=
    .const_add _ (tendsto_const_nhds.div_atTop
      (tendsto_atTop_mono (fun k => by norm_cast; omega) tendsto_natCast_atTop_atTop))
  filter_upwards [h1.cesaro.eventually_le_const (show _ < 2 * ε by linarith [h.eps]),
    eventually_gt_atTop 0] with M hM hM0 V _ W R hW hR
  --> M : ℕ;  hM : (↑M)⁻¹ * ∑ i ∈ range M, (ε + c / (↑(2 * i) + 1)) ≤ 2 * ε;  hM0 : 0 < M;  V : Type
  --> W : (V → Bool) → ℝ;  R : ℝ;  hW : 0 < W;  hR : ∀ l ∈ C, ∑ i, Z w l W i ^ m ≤ R
  rw [inv_mul_le_iff₀ (by positivity)] at hM
  --> hM : ∑ i ∈ range M, (ε + c / (↑(2 * i) + 1)) ≤ ↑M * (2 * ε)
  let WG {j} (G : Fin j → V × V) (σ : V → Bool) := W σ * ∏ e, J (σ (G e).1) (σ (G e).2)
  let A (j k l) := ∑ G : Fin j → V × V, ∑ i : Fin (2 * k) → V, Z w l (WG G) i ^ m
  have key (k) : ∀ j R, j + k = M → (∀ l ∈ C, A j k l ≤ R) → ∀ l ∈ C,
      A M 0 l ≤ Real.exp (m * ∑ k ∈ range k, (ε + c / ((2 * k : ℕ) + 1))) * R := by
    induction k with
    --> ⊢ ∀ (j : ℕ) (R : ℝ), j + 0 = M → (∀ l ∈ C, A j 0 l ≤ R) → ∀ l ∈ C, A M 0 l ≤ Real.exp (m * ∑ k ∈ range 0, (ε + c / (↑(2 * k) + 1))) * R
    | zero => rintro j R rfl; /-> j : ℕ;  hM : ∑ i ∈ range (j + 0), (ε + c / (↑(2 * i) + 1)) ≤ ↑(j + 0) * (2 * ε);  hM0 : 0 < j + 0;  hR : ∀ l ∈ C, ∑ i, Z w l W i ^ m ≤ R✝  ⊢ (∀ l ∈ C, A j 0 l ≤ R) → ∀ l ∈ C, A (j + 0) 0 l ≤ Real.exp (m * ∑ k ∈ range 0, (ε + c / (↑(2 * k) + 1))) * R -/ simp
    | succ k ih =>
      --> ih : ∀ (j : ℕ) (R : ℝ), j + k = M → (∀ l ∈ C, A j k l ≤ R) → ∀ l ∈ C, A M 0 l ≤ Real.exp (m * ∑ k ∈ range k, (ε + c / (↑(2 * k) + 1))) * R
      --> ⊢ ∀ (j : ℕ) (R : ℝ), j + (k + 1) = M → (∀ l ∈ C, A j (k + 1) l ≤ R) → ∀ l ∈ C, A M 0 l ≤ Real.exp (m * ∑ k ∈ range (k + 1), (ε + c / (↑(2 * k) + 1))) * R
      intro j R hj hR
      --> hR✝ : ∀ l ∈ C, ∑ i, Z w l W i ^ m ≤ R✝;  j : ℕ;  hj : j + (k + 1) = M
      --> hR : ∀ l ∈ C, A j (k + 1) l ≤ R
      rw [sum_range_succ, mul_add, Real.exp_add, mul_assoc]
      --> ⊢ ∀ l ∈ C, A M 0 l ≤ Real.exp (m * ∑ x ∈ range k, (ε + c / (↑(2 * x) + 1))) * (Real.exp (m * (ε + c / (↑(2 * k) + 1))) * R)
      refine ih (j + 1) _ (by omega) fun l hl => le_trans (le_of_eq ?_) (hc (2 * k) V (Fin j → V × V) WG R
        (fun G => weight_mul_pos hW fun _ => prod_pos fun _ _ => h.J_pos _ _) hR l hl)
      --> l : U → ℝ;  hl : l ∈ C
      --> ⊢ A (j + 1) k l = ∑ γ, ∑ a, ∑ b, ∑ i, Z w l (fun σ => WG γ σ * J (σ a) (σ b)) i ^ m
      simp only [A, sum_fin_cons, Fintype.sum_prod_type]
      --> ⊢ ∑ x, ∑ y, ∑ v, ∑ i, Z w l (WG (Matrix.vecCons (x, y) v)) i ^ m = …
      rw [sum_comm_cycle]
      --> ⊢ ∑ z, ∑ x, ∑ y, ∑ i, Z w l (WG (Matrix.vecCons (x, y) z)) i ^ m = …
      congr! 7
      --> x✝⁴ : Fin j → V × V;  a✝³ : x✝⁴ ∈ univ;  x✝³ : V;  a✝² : x✝³ ∈ univ;  x✝² : V;  a✝¹ : x✝² ∈ univ
      --> x✝¹ : Fin (2 * k) → V;  a✝ : x✝¹ ∈ univ;  x✝ : V → Bool
      --> ⊢ WG (Matrix.vecCons (x✝³, x✝²) x✝⁴) x✝ = WG x✝⁴ x✝ * J (x✝ x✝³) (x✝ x✝²)
      simp [WG, Fin.prod_univ_succ]; /-> ⊢ W x✝ * (J (x✝ x✝³) (x✝ x✝²) * ∏ x, J (x✝ (x✝⁴ x).1) (x✝ (x✝⁴ x).2)) = (W x✝ * ∏ e, J (x✝ (x✝⁴ e).1) (x✝ (x✝⁴ e).2)) * J (x✝ x✝³) (x✝ x✝²) -/ ring
  obtain ⟨l, hl⟩ := hC
  --> l : U → ℝ;  hl : l ∈ C
  have hR0 : 0 ≤ R := le_trans (sum_nonneg fun _ _ =>
    Real.rpow_nonneg (Z_pos h.w_pos (h.pos hl) hW).le _) (hR l hl)
  grw [← hM, ← key M 0 R (by simp) (by simpa [A, WG] using hR) l hl]
  --> ⊢ ∑ G, (peak fun σ => W σ * ∏ e, J (σ (G e).1) (σ (G e).2)) ^ m ≤ A M 0 l
  show _ ≤ ∑ G : Fin M → V × V, ∑ i : Fin 0 → V, Z w l (WG G) i ^ m
  --> ⊢ ∑ G, (peak fun σ => W σ * ∏ e, J (σ (G e).1) (σ (G e).2)) ^ m ≤ ∑ G, ∑ i, Z w l (WG G) i ^ m
  unfold Z term tot
  --> ⊢ … ≤ ∑ G, ∑ i, (∑ u, (∏ p, l (u p)) * peak fun σ => WG G σ * ∏ p, w (u p) (σ (i p))) ^ m
  simp [WG]

end
end Half.Itp

end

section -- L.Resp



/-! The surveys with a given law of strengths form a `Scheme`. -/

namespace Half.Itp
open Finset
noncomputable section

variable {K : ℕ} {r t : ℝ} {e : ℕ → ℝ} {μ : Atom K → ℝ}

structure Par (K : ℕ) (r : ℝ) (e : ℕ → ℝ) : Prop where
  r0 : 0 < r
  r1 : r < 1
  e0 : ∀ k ≤ K, 0 ≤ e k
  e1 : ∑ k : Fin (K + 1), e k = 1

def dv (r : ℝ) (j : ℕ) : ℝ := r ^ j - r ^ (j + 1)

def tail (μ : Atom K → ℝ) (s : Bool) (j : ℕ) : ℝ := ∑ k : Fin (K + 1), if j < k then μ (k, s) else 0

def Signs (e : ℕ → ℝ) (t : ℝ) (μ : Atom K → ℝ) : Prop := ∀ k, μ (k, true) + μ (k, false) = t * e k

def C0 (K : ℕ) (r : ℝ) (e : ℕ → ℝ) : Set (Atom K → ℝ) :=
  {μ | (∀ u, 0 ≤ μ u) ∧ edgeZ r μ ≤ 1 ∧ ∃ t, Signs e t μ}

lemma Par.dv_pos (h : Par K r e) (j) : 0 < dv r j :=
  sub_pos.2 (pow_lt_pow_right_of_lt_one₀ h.r0 h.r1 (by simp))

lemma Par.wt_pos (h : Par K r e) (u : Atom K) (s) : 0 < wt r u s := by
  have := h.r0; unfold wt; /-> this : 0 < r  ⊢ 0 < if u.2 = s then 1 else r ^ ↑u.1 -/ positivity

lemma Par.wt_mem (h : Par K r e) (u : Atom K) (s) : r ^ K ≤ wt r u s ∧ wt r u s ≤ 1 := by
  unfold wt; /-> ⊢ (r ^ K ≤ if u.2 = s then 1 else r ^ ↑u.1) ∧ (if u.2 = s then 1 else r ^ ↑u.1) ≤ 1 -/ split_ifs <;> simp [pow_le_one₀ h.r0.le h.r1.le, pow_le_pow_of_le_one h.r0.le h.r1.le u.1.is_le]

lemma Par.sum_dv_le (h : Par K r e) {x : ℕ → ℝ} {c : ℝ} (hc : 0 ≤ c) (hx : ∀ j, x j ≤ c) :
    ∑ j ∈ range K, dv r j * x j ≤ c := by
  refine (sum_le_sum fun j _ => mul_le_mul_of_nonneg_left (hx j) (h.dv_pos j).le).trans ?_
  --> ⊢ ∑ i ∈ range K, dv r i * c ≤ c
  simp only [← sum_mul, dv]
  --> ⊢ (∑ i ∈ range K, (r ^ i - r ^ (i + 1))) * c ≤ c
  rw [sum_range_sub']
  --> ⊢ (r ^ 0 - r ^ K) * c ≤ c
  nlinarith [pow_pos h.r0 K]

lemma layer (P : ℕ → ℝ) {k : ℕ} (hk : k ≤ K) :
    P k = P 0 - ∑ j ∈ range K, if j < k then P j - P (j + 1) else 0 := by
  rw [← sum_filter, show {j ∈ range K | j < k} = range k by grind, sum_range_sub']; /-> ⊢ P k = P 0 - (P 0 - P k) -/ ring

lemma sum_mul_layer (μ : Atom K → ℝ) (s) (P : ℕ → ℝ) : ∑ k, μ (k, s) * P k
    = (∑ k, μ (k, s)) * P 0 - ∑ j ∈ range K, (P j - P (j + 1)) * tail μ s j := by
  simp only [tail, mul_sum, sum_mul]
  --> ⊢ ∑ k, μ (k, s) * P ↑k = ∑ i, μ (i, s) * P 0 - ∑ j ∈ range K, ∑ i, (P j - P (j + 1)) * if j < ↑i then μ (i, s) else 0
  rw [sum_comm, ← sum_sub_distrib]
  --> ⊢ ∑ k, μ (k, s) * P ↑k = ∑ x, (μ (x, s) * P 0 - ∑ x_1 ∈ range K, (P x_1 - P (x_1 + 1)) * if x_1 < ↑x then μ (x, s) else 0)
  congr! 1 with k
  --> k : Fin (K + 1);  a✝ : k ∈ univ
  --> ⊢ μ (k, s) * P ↑k = μ (k, s) * P 0 - ∑ x ∈ range K, (P x - P (x + 1)) * if x < ↑k then μ (k, s) else 0
  rw [layer P k.is_le, mul_sub, mul_sum]; /-> ⊢ (μ (k, s) * P 0 - ∑ i ∈ range K, μ (k, s) * if i < ↑k then P i - P (i + 1) else 0) = … -/ simp [mul_comm]

lemma edgeZ_eq (r : ℝ) (μ : Atom K → ℝ) :
    edgeZ r μ = (∑ u, μ u) ^ 2 - 2 * ∑ j ∈ range K, dv r j * (tail μ true j * tail μ false j) := by
  have h (s s') : ∑ k, ∑ l, μ (k, s) * μ (l, s') * r ^ min (k : ℕ) l
      = (∑ k, μ (k, s)) * (∑ k, μ (k, s')) - ∑ j ∈ range K, dv r j * (tail μ s j * tail μ s' j) := by
    simp only [tail, sum_mul_sum]; simp only [mul_sum]
    --> ⊢ … = ∑ i, ∑ j, μ (i, s) * μ (j, s') - ∑ x ∈ range K, ∑ x_1, ∑ i, dv r x * ((if x < ↑x_1 then μ (x_1, s) else 0) * if x < ↑i then μ (i, s') else 0)
    rw [← sum_comm_cycle]
    --> ⊢ … = ∑ i, ∑ j, μ (i, s) * μ (j, s') - ∑ x, ∑ y, ∑ z ∈ range K, dv r z * ((if z < ↑x then μ (x, s) else 0) * if z < ↑y then μ (y, s') else 0)
    simp only [← sum_sub_distrib]
    --> ⊢ … = ∑ x, ∑ x_1, (μ (x, s) * μ (x_1, s') - ∑ z ∈ range K, dv r z * ((if z < ↑x then μ (x, s) else 0) * if z < ↑x_1 then μ (x_1, s') else 0))
    congr! 2 with k _ l
    --> k : Fin (K + 1);  a✝¹ : k ∈ univ;  l : Fin (K + 1);  a✝ : l ∈ univ
    --> ⊢ … = μ (k, s) * μ (l, s') - ∑ z ∈ range K, dv r z * ((if z < ↑k then μ (k, s) else 0) * if z < ↑l then μ (l, s') else 0)
    rw [layer (r ^ ·) (min_le_of_left_le k.is_le), mul_sub, mul_sum, pow_zero, mul_one]
    --> ⊢ (μ (k, s) * μ (l, s') - ∑ i ∈ range K, μ (k, s) * μ (l, s') * if i < min ↑k ↑l then r ^ i - r ^ (i + 1) else 0) = …
    congr! 2; /-> a✝ : x✝ ∈ range K  ⊢ (μ (k, s) * μ (l, s') * if x✝ < min ↑k ↑l then r ^ x✝ - r ^ (x✝ + 1) else 0) = dv r x✝ * ((if x✝ < ↑k then μ (k, s) else 0) * if x✝ < ↑l then μ (l, s') else 0) -/ grind [dv]
  simp [edgeZ, Fintype.sum_prod_type_right, sum_add_distrib, h, ← sum_mul_sum, mul_comm (tail μ false _)]
  --> ⊢ (∑ j, μ (j, true)) * ∑ j, μ (j, true) + ((∑ i, μ (i, false)) * ∑ j, μ (j, true) - ∑ x ∈ range K, dv r x * (tail μ true x * tail μ false x)) + ((∑ j, μ (j, true)) * ∑ i, μ (i, false) - … + (∑ i, μ (i, false)) * ∑ i, μ (i, false)) = (∑ j, μ (j, true) + ∑ i, μ (i, false)) ^ 2 - 2 * ∑ j ∈ range K, dv r j * (tail μ true j * tail μ false j)
  ring

lemma Par.mass (h : Par K r e) (hμ : Signs e t μ) : ∑ u, μ u = t := by
  simp [Fintype.sum_prod_type, hμ _, ← mul_sum, h.e1]

lemma Signs.tail_add (hμ : Signs e t μ) (j) :
    tail μ true j + tail μ false j = t * ∑ k : Fin (K + 1), if j < k then e k else 0 := by
  simp [tail, ← sum_add_distrib, ite_add_ite, hμ _, mul_sum]

lemma Par.le_edgeZ (h : Par K r e) (hμ : Signs e t μ) : t ^ 2 / 2 ≤ edgeZ r μ := by
  grw [edgeZ_eq, h.mass hμ, h.sum_dv_le (c := t ^ 2 / 4) (by positivity) fun j => ?_]
  --> ⊢ t ^ 2 / 2 ≤ t ^ 2 - 2 * (t ^ 2 / 4)
  · linarith
  --> j : ℕ  ⊢ tail μ true j * tail μ false j ≤ t ^ 2 / 4
  have h0 (k : Fin (K + 1)) := h.e0 k k.is_le
  --> h0 : ∀ (k : Fin (K + 1)), 0 ≤ e ↑k
  have : (tail μ true j + tail μ false j) ^ 2 ≤ t ^ 2 * 1 ^ 2 := by
    rw [hμ.tail_add, mul_pow, ← h.e1]
    --> ⊢ t ^ 2 * (∑ k, if j < ↑k then e ↑k else 0) ^ 2 ≤ t ^ 2 * (∑ k, e ↑k) ^ 2
    gcongr
    --> ⊢ 0 ≤ ∑ k, if j < ↑k then e ↑k else 0
    exacts [sum_nonneg (by grind), by grind]
  nlinarith [sq_nonneg (tail μ true j - tail μ false j)]

lemma Par.edgeZ_le (h : Par K r e) (hμ : Signs e t μ) (h0 : ∀ u, 0 ≤ μ u) : edgeZ r μ ≤ t ^ 2 := by
  rw [← h.mass hμ, sq, sum_mul_sum]
  --> ⊢ edgeZ r μ ≤ ∑ i, ∑ j, μ i * μ j
  refine sum_le_sum fun u _ => sum_le_sum fun v _ => mul_le_of_le_one_right (mul_nonneg (h0 _) (h0 _)) ?_
  --> u : Atom K;  x✝¹ : u ∈ univ;  v : Atom K;  x✝ : v ∈ univ
  --> ⊢ (if u.2 = v.2 then 1 else r ^ min ↑u.1 ↑v.1) ≤ 1
  split_ifs <;> simp [pow_le_one₀ h.r0.le h.r1.le]

lemma edgeZ_mul (c : ℝ) : edgeZ r (fun u => c * μ u) = c ^ 2 * edgeZ r μ := by
  simp only [edgeZ, mul_sum]; congr! 2; /-> x✝¹ : Atom K;  a✝¹ : x✝¹ ∈ univ;  x✝ : Atom K;  a✝ : x✝ ∈ univ  ⊢ (c * μ x✝¹ * (c * μ x✝) * if x✝¹.2 = x✝.2 then 1 else r ^ min ↑x✝¹.1 ↑x✝.1) = c ^ 2 * (μ x✝¹ * μ x✝ * if x✝¹.2 = x✝.2 then 1 else r ^ min ↑x✝¹.1 ↑x✝.1) -/ ring

lemma Par.convex (h : Par K r e) : Convex ℝ (C0 K r e) := by
  rintro μ ⟨h0, h1, t, h2⟩ ν ⟨h3, h4, s, h5⟩ a b ha hb hab
  --> μ : Atom K → ℝ;  h0 : ∀ (u : Atom K), 0 ≤ μ u;  h1 : edgeZ r μ ≤ 1;  t : ℝ;  h2 : Signs e t μ
  --> ν : Atom K → ℝ;  h3 : ∀ (u : Atom K), 0 ≤ ν u;  h4 : edgeZ r ν ≤ 1;  s : ℝ;  h5 : Signs e s ν
  --> a b : ℝ;  ha : 0 ≤ a;  hb : 0 ≤ b;  hab : a + b = 1  ⊢ a • μ + b • ν ∈ C0 K r e
  have hs (a b : ℝ) : Signs e (a * t + b * s) (a • μ + b • ν) := fun k => by
    --> ha : 0 ≤ a✝;  hb : 0 ≤ b✝;  hab : a✝ + b✝ = 1;  k : Fin (K + 1)
    --> ⊢ (a • μ + b • ν) (k, true) + (a • μ + b • ν) (k, false) = (a * t + b * s) * e ↑k
    simp; /-> ⊢ a * μ (k, true) + b * ν (k, true) + (a * μ (k, false) + b * ν (k, false)) = (a * t + b * s) * e ↑k -/ linear_combination a * h2 k + b * h5 k
  refine ⟨fun u => add_nonneg (mul_nonneg ha (h0 u)) (mul_nonneg hb (h3 u)), ?_, _, hs a b⟩
  --> ⊢ edgeZ r (a • μ + b • ν) ≤ 1
  have : edgeZ r (a • μ + b • ν)
      = a * edgeZ r μ + b * edgeZ r ν - a * b * edgeZ r ((1 : ℝ) • μ + (-1 : ℝ) • ν) := by
    simp only [edgeZ, mul_sum, ← sum_add_distrib, ← sum_sub_distrib, Pi.add_apply, Pi.smul_apply,
      smul_eq_mul, eq_sub_of_add_eq hab]
    --> ⊢ (∑ x, ∑ x_1, ((1 - b) * μ x + b * ν x) * ((1 - b) * μ x_1 + b * ν x_1) * if x.2 = x_1.2 then 1 else r ^ min ↑x.1 ↑x_1.1) = ∑ x, ∑ x_1, ((1 - b) * (μ x * μ x_1 * if x.2 = x_1.2 then 1 else r ^ min ↑x.1 ↑x_1.1) + b * (ν x * ν x_1 * if x.2 = x_1.2 then 1 else r ^ min ↑x.1 ↑x_1.1) - (1 - b) * b * ((1 * μ x + -1 * ν x) * (1 * μ x_1 + -1 * ν x_1) * if x.2 = x_1.2 then 1 else r ^ min ↑x.1 ↑x_1.1))
    congr! 2; ring
  grw [this, h1, h4, ← h.le_edgeZ (hs _ _), ← sq_nonneg]
  --> ⊢ a * 1 + b * 1 - a * b * (0 / 2) ≤ 1
  linarith

lemma exists_curve {a b : ℕ → ℝ} (ha : Antitone a) (hb : Antitone b) (a0 : ∀ j, 0 ≤ a j) (b0 : ∀ j, 0 ≤ b j) :
    ∃ f : ℝ → ℝ, f 0 = 0 ∧ (∀ p q, p ≤ q → f p ≤ f q ∧ f q ≤ f p + (q - p)) ∧
      ∀ p j, 0 ≤ (a j - f p) * (b j - (p - f p)) := by
  obtain ⟨f, hf⟩ : ∃ f : ℝ → ℝ, ∀ p x, f p ≤ x ↔ 0 ≤ x ∧ ∀ j, min (a j) (p - b j) ≤ x :=
    ⟨fun p => max 0 (⨆ j, min (a j) (p - b j)), fun p x => by
      --> p x : ℝ
      --> ⊢ (fun p => max 0 (⨆ j, min (a j) (p - b j))) p ≤ x ↔ 0 ≤ x ∧ ∀ (j : ℕ), min (a j) (p - b j) ≤ x
      rw [max_le_iff, ciSup_le_iff ⟨a 0, Set.forall_mem_range.2 fun j => min_le_of_left_le (ha j.zero_le)⟩]⟩
  choose h0 h1 using fun p => (hf p _).1 le_rfl
  --> h0 : ∀ (p : ℝ), 0 ≤ f p;  h1 : ∀ (p : ℝ) (j : ℕ), min (a j) (p - b j) ≤ f p
  refine ⟨f, le_antisymm (by simp [hf, b0]) (h0 _), fun p q h => ⟨?_, ?_⟩, fun p j => ?_⟩
  --> p q : ℝ;  h : p ≤ q  ⊢ f p ≤ f q
  · exact (hf _ _).2 ⟨h0 _, fun j => le_trans (by gcongr) (h1 q j)⟩
  --> p q : ℝ;  h : p ≤ q  ⊢ f q ≤ f p + (q - p)
  · exact (hf _ _).2 ⟨by linarith [h0 p], fun j => by have := h1 p j; clear hf h1; /-> j : ℕ;  this : min (a j) (p - b j) ≤ f p  ⊢ min (a j) (q - b j) ≤ f p + (q - p) -/ grind⟩
  --> p : ℝ;  j : ℕ
  · have h2 : f p ≤ max (a j) (p - b j) := (hf _ _).2 ⟨le_max_of_le_left (a0 j), fun i => by
      --> i : ℕ  ⊢ min (a i) (p - b i) ≤ max (a j) (p - b j)
      rcases le_total i j with h | h
      --> h : i ≤ j
      exacts [min_le_of_right_le (le_max_of_le_right (by linarith [hb h])),
        min_le_of_left_le (le_max_of_le_left (ha h))]⟩
    have h3 := h1 p j
    --> h3 : min (a j) (p - b j) ≤ f p
    rcases le_total (a j) (p - b j) with h | h <;>
      simp only [h, max_eq_left, max_eq_right, min_eq_left, min_eq_right] at h2 h3 <;> nlinarith

lemma Par.exists_response (h : Par K r e) (ht : 0 ≤ t) {a b : ℕ → ℝ} (ha : Antitone a) (hb : Antitone b)
    (a0 : ∀ j, 0 ≤ a j) (b0 : ∀ j, 0 ≤ b j) : ∃ ν : Atom K → ℝ, (∀ u, 0 ≤ ν u) ∧ Signs e t ν ∧
      ∀ j ∈ range K, 0 ≤ (a j - tail ν true j) * (b j - tail ν false j) := by
  obtain ⟨f, f0, f1, f2⟩ := exists_curve ha hb a0 b0
  --> f : ℝ → ℝ;  f0 : f 0 = 0;  f1 : ∀ (p q : ℝ), p ≤ q → f p ≤ f q ∧ f q ≤ f p + (q - p)
  --> f2 : ∀ (p : ℝ) (j : ℕ), 0 ≤ (a j - f p) * (b j - (p - f p))
  obtain ⟨p, p0, hp⟩ : ∃ p : ℕ → ℝ, p (K + 1) = 0 ∧ ∀ k, p k = p (k + 1) + t * e k :=
    ⟨fun k => t * (1 - ∑ l ∈ range k, e l), by simp [sum_range, h.e1], fun k => by simp [sum_range_succ]; /-> k : ℕ  ⊢ t * (1 - ∑ l ∈ range k, e l) = t * (1 - (∑ l ∈ range k, e l + e k)) + t * e k -/ ring⟩
  let F (s : Bool) (k) := if s then f (p k) else p k - f (p k)
  refine ⟨fun u => F u.2 u.1 - F u.2 (u.1 + 1), fun ⟨k, s⟩ => ?_, fun k => by simp [F]; /-> k : Fin (K + 1)  ⊢ f (p ↑k) - f (p (↑k + 1)) + (p ↑k - f (p ↑k) - (p (↑k + 1) - f (p (↑k + 1)))) = t * e ↑k -/ linarith [hp k],
    fun j hj => ?_⟩
  --> x✝ : Atom K;  k : Fin (K + 1);  s : Bool  ⊢ 0 ≤ (fun u => F u.2 ↑u.1 - F u.2 (↑u.1 + 1)) (k, s)
  · have := f1 (p (k + 1)) (p k) (by nlinarith [hp k, h.e0 k k.is_le])
    --> this : f (p (↑k + 1)) ≤ f (p ↑k) ∧ f (p ↑k) ≤ f (p (↑k + 1)) + (p ↑k - p (↑k + 1))
    cases s <;> simp [F] <;> linarith
  --> j : ℕ;  hj : j ∈ range K
  --> ⊢ 0 ≤ (a j - tail (fun u => F u.2 ↑u.1 - F u.2 (↑u.1 + 1)) true j) * (b j - tail (fun u => F u.2 ↑u.1 - F u.2 (↑u.1 + 1)) false j)
  · have this (s) : tail (fun u : Atom K => F u.2 u.1 - F u.2 (u.1 + 1)) s j = F s (j + 1) - F s (K + 1) := by
      rw [tail, ← sum_range fun k => if j < k then F s k - F s (k + 1) else 0, ← sum_filter,
        show {k ∈ range (K + 1) | j < k} = Ico (j + 1) (K + 1) by grind, ← neg_sub,
        ← sum_Ico_sub (F s) (by grind)]
      --> ⊢ ∑ a ∈ Ico (j + 1) (K + 1), (F s a - F s (a + 1)) = -∑ i ∈ Ico (j + 1) (K + 1), (F s (i + 1) - F s i)
      simp
    simpa only [this, F, p0, f0, ↓reduceIte, Bool.false_eq_true, sub_zero] using f2 (p (j + 1)) j

lemma Par.slopes_le (h : Par K r e) {z η : ℝ} (hz : 0 ≤ z) (hη : 0 ≤ η) {P β : Bool → ℕ → ℝ}
    (hβ : ∀ s, Antitone (β s)) (β0 : ∀ s j, 0 ≤ β s j) (P0 : ∀ s, P s 0 = z)
    (hP : ∀ s j, P s j - P s (j + 1) = dv r j * β s j) (H : ∀ μ ∈ C0 K r e, ∑ u, μ u * P u.2 u.1 ≤ 1 + η) :
    z ^ 2 - 2 * ∑ j ∈ range K, dv r j * (β true j * β false j) ≤ 1 + η + η * z ^ 2 := by
  obtain ⟨ν, h0, h1, h2⟩ := h.exists_response hz (hβ false) (hβ true) (β0 _) (β0 _)
  --> ν : Atom K → ℝ;  h0 : ∀ (u : Atom K), 0 ≤ ν u;  h1 : Signs e z ν
  --> h2 : ∀ j ∈ range K, 0 ≤ (β false j - tail ν true j) * (β true j - tail ν false j)
  have J0 : 0 ≤ edgeZ r ν := le_trans (by positivity) (h.le_edgeZ h1)
  have h3 := H (fun u => 2 / (1 + edgeZ r ν) * ν u) ⟨fun u => mul_nonneg (by positivity) (h0 u),
    by rw [edgeZ_mul]; field_simp; /-> ⊢ 2 ^ 2 * edgeZ r ν ≤ (1 + edgeZ r ν) ^ 2 -/ nlinarith [sq_nonneg (1 - edgeZ r ν)],
    2 / (1 + edgeZ r ν) * z, fun k => by rw [← mul_add, h1, mul_assoc]⟩
  --> h3 : ∑ u, 2 / (1 + edgeZ r ν) * ν u * P u.2 ↑u.1 ≤ 1 + η
  simp only [mul_assoc, ← mul_sum] at h3
  --> h3 : 2 / (1 + edgeZ r ν) * ∑ i, ν i * P i.2 ↑i.1 ≤ 1 + η
  rw [div_mul_eq_mul_div, div_le_iff₀ (by positivity)] at h3
  --> h3 : 2 * ∑ i, ν i * P i.2 ↑i.1 ≤ (1 + η) * (1 + edgeZ r ν)
  have h4 := h.mass h1
  --> h4 : ∑ u, ν u = z
  have h5 := edgeZ_eq r ν
  --> h5 : edgeZ r ν = (∑ u, ν u) ^ 2 - 2 * ∑ j ∈ range K, dv r j * (tail ν true j * tail ν false j)
  rw [h4] at h5
  --> h5 : edgeZ r ν = z ^ 2 - 2 * ∑ j ∈ range K, dv r j * (tail ν true j * tail ν false j)
  simp only [Fintype.sum_prod_type_right, sum_mul_layer, P0, hP, Fintype.sum_bool] at h3 h4
  --> h3 : 2 * ((∑ k, ν (k, true)) * z - ∑ x ∈ range K, dv r x * β true x * tail ν true x + ((∑ k, ν (k, false)) * z - ∑ x ∈ range K, dv r x * β false x * tail ν false x)) ≤ (1 + η) * (1 + edgeZ r ν)
  --> h4 : ∑ x, ν (x, true) + ∑ x, ν (x, false) = z
  have h6 : ∑ j ∈ range K, (dv r j * β true j * tail ν true j + dv r j * β false j * tail ν false j)
      ≤ ∑ j ∈ range K, (dv r j * (β true j * β false j) + dv r j * (tail ν true j * tail ν false j)) :=
    sum_le_sum fun j hj => by linear_combination mul_nonneg (h.dv_pos j).le (h2 j hj)
  simp only [sum_add_distrib] at h6
  --> h6 : ∑ x ∈ range K, dv r x * β true x * tail ν true x + ∑ x ∈ range K, dv r x * β false x * tail ν false x ≤ ∑ x ∈ range K, dv r x * (β true x * β false x) + ∑ x ∈ range K, dv r x * (tail ν true x * tail ν false x)
  linear_combination h3 - 2 * z * h4 + h5 + 2 * h6 + η * h.edgeZ_le h1 h0

def kap1 (r : ℝ) (t s s' : Bool) : ℕ → ℝ
  | 0 => 1 / 2
  | j + 1 => if s = (!t) ∧ s' = t then -dv r j else 0

def kap (r : ℝ) (x y : Atom K × Bool) : ℝ := if y.1 = (x.1.1, !x.1.2) then kap1 r x.1.2 x.2 y.2 x.1.1 else 0

def cutWt (q : ℝ) (s s' : Bool) : ℝ := if s = s' then 1 else q

lemma Par.edge (h : Par K r e) (S : Type) (W : S → ℝ) (i j : S → Bool) (σ : Atom K → Atom K → S)
    (hW : ∀ s, 0 ≤ W s)
    (H : ∀ u v s, W s * wt r u (i s) * wt r v (j s) ≤ W (σ u v) * wt r u (i (σ u v)) * wt r v (j (σ u v))) (s) :
    W s * cutWt (r ^ K) (i s) (j s) ≤ ∑ u, ∑ v, W (σ u v) * kap r (u, i (σ u v)) (v, j (σ u v)) := by
  have hM (t t' s) : W s ≤ W (σ (0, t) (0, t')) := by simpa [wt] using H (0, t) (0, t') s
  have hM' := hM false true (σ (0, true) (0, false))
  --> hM' : W (σ (0, true) (0, false)) ≤ W (σ (0, false) (0, true))
  replace hM := hM true false
  --> hM : ∀ (s : S), W s ≤ W (σ (0, true) (0, false))
  simp only [kap, mul_ite, mul_zero, Fintype.sum_ite_eq']
  --> ⊢ W s * cutWt (r ^ K) (i s) (j s) ≤ ∑ x, W (σ x (x.1, !x.2)) * kap1 r x.2 (i (σ x (x.1, !x.2))) (j (σ x (x.1, !x.2))) ↑x.1
  simp only [Fintype.sum_prod_type, Fin.sum_univ_succ, Fintype.sum_bool, Fin.val_zero, Fin.val_succ, kap1,
    Bool.not_true, Bool.not_false]
  generalize W (σ (0, true) (0, false)) = M at *
  --> M : ℝ;  hM' : M ≤ W (σ (0, false) (0, true));  hM : ∀ (s : S), W s ≤ M
  --> ⊢ W s * cutWt (r ^ K) (i s) (j s) ≤ M * (1 / 2) + W (σ (0, false) (0, true)) * (1 / 2) + ∑ x, ((W (σ (x.succ, true) (x.succ, false)) * if i (σ (x.succ, true) (x.succ, false)) = false ∧ j (σ (x.succ, true) (x.succ, false)) = true then -dv r ↑x else 0) + W (σ (x.succ, false) (x.succ, true)) * if i (σ (x.succ, false) (x.succ, true)) = true ∧ j (σ (x.succ, false) (x.succ, true)) = false then -dv r ↑x else 0)
  set X := W s * cutWt (r ^ K) (i s) (j s) with hX
  --> ⊢ X ≤ M * (1 / 2) + W (σ (0, false) (0, true)) * (1 / 2) + ∑ x, ((W (σ (x.succ, true) (x.succ, false)) * if i (σ (x.succ, true) (x.succ, false)) = false ∧ j (σ (x.succ, true) (x.succ, false)) = true then -dv r ↑x else 0) + W (σ (x.succ, false) (x.succ, true)) * if i (σ (x.succ, false) (x.succ, true)) = true ∧ j (σ (x.succ, false) (x.succ, true)) = false then -dv r ↑x else 0)
  have r0 := h.r0
  --> r0 : 0 < r
  have hXM : X ≤ M := (mul_le_of_le_one_right (hW s)
    (by unfold cutWt; split_ifs <;> simp [pow_le_one₀ h.r0.le h.r1.le])).trans (hM s)
  have h1 := sum_range_sub (fun k => max X (r ^ k * M)) K
  --> h1 : ∑ i ∈ range K, (max X (r ^ (i + 1) * M) - max X (r ^ i * M)) = max X (r ^ K * M) - max X (r ^ 0 * M)
  rw [sum_range, pow_zero, one_mul, max_eq_right hXM] at h1
  --> h1 : ∑ i, (max X (r ^ (↑i + 1) * M) - max X (r ^ ↑i * M)) = max X (r ^ K * M) - M
  refine le_trans ?_ (add_le_add le_rfl (h1.ge.trans (sum_le_sum fun k _ => ?_)))
  --> ⊢ X ≤ M * (1 / 2) + W (σ (0, false) (0, true)) * (1 / 2) + (max X (r ^ K * M) - M)
  · linarith [le_max_left X (r ^ K * M)]
  --> k : Fin K;  x✝ : k ∈ univ
  --> ⊢ max X (r ^ (↑k + 1) * M) - max X (r ^ ↑k * M) ≤ (W (σ (k.succ, true) (k.succ, false)) * if i (σ (k.succ, true) (k.succ, false)) = false ∧ j (σ (k.succ, true) (k.succ, false)) = true then -dv r ↑k else 0) + W (σ (k.succ, false) (k.succ, true)) * if i (σ (k.succ, false) (k.succ, true)) = true ∧ j (σ (k.succ, false) (k.succ, true)) = false then -dv r ↑k else 0
  have v1 : r ^ (k.1 + 1) < 1 := pow_lt_one₀ r0.le h.r1 (by simp)
  have v0 := pow_pos r0 (k + 1)
  --> v0 : 0 < r ^ (↑k + 1)
  have vq : r ^ K ≤ r ^ (k.1 + 1) := pow_le_pow_of_le_one r0.le h.r1.le k.2
  have hd := h.dv_pos k
  --> hd : 0 < dv r ↑k
  have Ha := H (k.succ, true) (k.succ, false)
  --> Ha : ∀ (s : S), W s * wt r (k.succ, true) (i s) * wt r (k.succ, false) (j s) ≤ W (σ (k.succ, true) (k.succ, false)) * wt r (k.succ, true) (i (σ (k.succ, true) (k.succ, false))) * wt r (k.succ, false) (j (σ (k.succ, true) (k.succ, false)))
  have Hb := H (k.succ, false) (k.succ, true)
  --> Hb : ∀ (s : S), W s * wt r (k.succ, false) (i s) * wt r (k.succ, true) (j s) ≤ W (σ (k.succ, false) (k.succ, true)) * wt r (k.succ, false) (i (σ (k.succ, false) (k.succ, true))) * wt r (k.succ, true) (j (σ (k.succ, false) (k.succ, true)))
  clear H h1
  simp only [wt, Fin.val_succ, dv] at Ha Hb hd ⊢
  --> hd : 0 < r ^ ↑k - r ^ (↑k + 1)
  --> Ha : ∀ (s : S), ((W s * if true = i s then 1 else r ^ (↑k + 1)) * if false = j s then 1 else r ^ (↑k + 1)) ≤ (… * if true = i (σ (k.succ, true) (k.succ, false)) then 1 else r ^ (↑k + 1)) * if false = j (σ (k.succ, true) (k.succ, false)) then 1 else r ^ (↑k + 1)
  --> Hb : ∀ (s : S), ((W s * if false = i s then 1 else r ^ (↑k + 1)) * if true = j s then 1 else r ^ (↑k + 1)) ≤ (… * if false = i (σ (k.succ, false) (k.succ, true)) then 1 else r ^ (↑k + 1)) * if true = j (σ (k.succ, false) (k.succ, true)) then 1 else r ^ (↑k + 1)
  --> ⊢ … ≤ (… * if … then -(r ^ ↑k - r ^ (↑k + 1)) else 0) + … * if … then -(r ^ ↑k - r ^ (↑k + 1)) else 0
  generalize σ (k.succ, true) (k.succ, false) = a, σ (k.succ, false) (k.succ, true) = b,
    r ^ (k.1 + 1) = v, r ^ k.1 = v' at *
  --> a b : S;  v v' : ℝ;  v1 : v < 1;  v0 : 0 < v;  vq : r ^ K ≤ v;  hd : 0 < v' - v
  --> Ha : ∀ (s : S), ((W s * if true = i s then 1 else v) * if false = j s then 1 else v) ≤ (W a * if true = i a then 1 else v) * if false = j a then 1 else v
  --> Hb : ∀ (s : S), ((W s * if false = i s then 1 else v) * if true = j s then 1 else v) ≤ (W b * if false = i b then 1 else v) * if true = j b then 1 else v
  --> ⊢ max X (v * M) - max X (v' * M) ≤ (W a * if i a = false ∧ j a = true then -(v' - v) else 0) + W b * if i b = true ∧ j b = false then -(v' - v) else 0
  have hv : v * M ≤ v' * M := by nlinarith [hW s, hM s]
  have key (t c) (hc : W s * (if t = i s then 1 else v) * (if (!t) = j s then 1 else v) ≤ W c * v * v) :
      max X (v * M) - max X (v' * M) ≤ W c * -(v' - v) := by
    have : X * v ≤ M * v * v := by
      have := hW s
      --> this : 0 ≤ W s
      grw [← hM c, ← hc, hX, cutWt]
      --> ⊢ (W s * if i s = j s then 1 else r ^ K) * v ≤ (W s * if t = i s then 1 else v) * if (!t) = j s then 1 else v
      cases t <;> cases i s <;> cases j s <;> simp <;> grw [vq]
      --> hc : ((W s * if false = i s then 1 else v) * if (!false) = j s then 1 else v) ≤ W c * v * v
      --> ⊢ W s * v * v ≤ W s
      all_goals nlinarith only [mul_le_of_le_one_right this v1.le, v0]
    have : X ≤ v * M := by nlinarith
    rw [max_eq_right this, max_eq_right (this.trans hv)]
    --> ⊢ v * M - v' * M ≤ W c * -(v' - v)
    nlinarith [hM c]
  split_ifs with ha hb hb
  --> ha : i a = false ∧ j a = true;  hb : i b = true ∧ j b = false
  --> ⊢ max X (v * M) - max X (v' * M) ≤ W a * -(v' - v) + W b * -(v' - v)
  · have h1 := Ha b
    --> h1 : ((W b * if true = i b then 1 else v) * if false = j b then 1 else v) ≤ (W a * if true = i a then 1 else v) * if false = j a then 1 else v
    have h2 := Hb a
    --> h2 : ((W a * if false = i a then 1 else v) * if true = j a then 1 else v) ≤ (W b * if false = i b then 1 else v) * if true = j b then 1 else v
    have := key true a (by simpa [ha] using Ha s)
    --> this : max X (v * M) - max X (v' * M) ≤ W a * -(v' - v)
    simp [ha, hb] at h1 h2
    --> h1 : W b ≤ W a * v * v;  h2 : W a ≤ W b * v * v
    have : v * v < 1 := by nlinarith
    have : W a + W b ≤ 0 := by nlinarith
    nlinarith [hW a]
  --> ha : i a = false ∧ j a = true;  hb : ¬(i b = true ∧ j b = false)
  --> ⊢ max X (v * M) - max X (v' * M) ≤ W a * -(v' - v) + W b * 0
  · simpa using key true a (by simpa [ha] using Ha s)
  --> ha : ¬(i a = false ∧ j a = true);  hb : i b = true ∧ j b = false
  --> ⊢ max X (v * M) - max X (v' * M) ≤ W a * 0 + W b * -(v' - v)
  · simpa using key false b (by simpa [hb] using Hb s)
  --> ha : ¬(i a = false ∧ j a = true);  hb : ¬(i b = true ∧ j b = false)
  --> ⊢ max X (v * M) - max X (v' * M) ≤ W a * 0 + W b * 0
  · grw [hv]; /-> ⊢ max X (v' * M) - max X (v' * M) ≤ W a * 0 + W b * 0 -/ simp

lemma kap_eq (G : Atom K × Bool → ℝ) : ∑ x, ∑ y, G x * G y * kap r x y
    = (G ((0, true), true) + G ((0, true), false)) * (G ((0, false), true) + G ((0, false), false))
      - 2 * ∑ k : Fin K, dv r k * (G ((k.succ, true), false) * G ((k.succ, false), true)) := by
  have this (x) : ∑ y, G x * G y * kap r x y = ∑ s, G x * G ((x.1.1, !x.1.2), s) * kap1 r x.1.2 x.2 s x.1.1 := by
    rw [Fintype.sum_prod_type_right]; /-> ⊢ ∑ y, ∑ x_1, G x * G (x_1, y) * kap r x (x_1, y) = … -/ simp [kap]
  simp only [this]
  --> ⊢ ∑ x, ∑ s, G x * G ((x.1.1, !x.1.2), s) * kap1 r x.1.2 x.2 s ↑x.1.1 = …
  simp only [Fintype.sum_prod_type, Fin.sum_univ_succ, mul_sum, sub_eq_add_neg, ← sum_neg_distrib]
  --> ⊢ ∑ x, ∑ x_1, ∑ x_2, G ((0, x), x_1) * G ((0, !x), x_2) * kap1 r x x_1 x_2 ↑0 + ∑ i, ∑ x, ∑ x_1, ∑ x_2, G ((i.succ, x), x_1) * G ((i.succ, !x), x_2) * kap1 r x x_1 x_2 ↑i.succ = … + ∑ x, -(2 * (dv r ↑x * (G ((x.succ, true), false) * G ((x.succ, false), true))))
  refine congrArg₂ _ ?_ (sum_congr rfl fun k _ => ?_) <;> simp [kap1] <;> ring

lemma Par.resp (h : Par K r e) {δ η θ : ℝ} (hδ : 0 < δ) (η0 : 0 ≤ η) (η1 : η ≤ θ) (η2 : η ≤ δ * (dv r K * θ))
    (hθ : θ = (1 - r) / 16) (hμ : μ ∈ C0 K r e) (G : Atom K × Bool → ℝ) (G0 : ∀ x, 0 ≤ G x)
    (G1 : ∑ u, (δ + μ u) * ∑ s, G (u, s) * wt r u s = 1)
    (H : ∀ ν ∈ C0 K r e, ∀ f : Atom K → Atom K, ∑ u, (δ + ν u) * ∑ s, G (f u, s) * wt r u s ≤ 1 + η) :
    ∑ x, ∑ y, G x * G y * kap r x y ≤ 1 + 2 * (1 - r) := by
  have r0 := h.r0
  --> r0 : 0 < r
  have θ0 := η0.trans η1
  --> θ0 : 0 ≤ θ
  let val (s j u) := G (u, s) + G (u, !s) * r ^ (j : ℕ)
  have hval (u v : Atom K) : ∑ s, G (u, s) * wt r v s = val v.2 v.1 u := by
    obtain ⟨k, _ | _⟩ := v <;> simp [val, wt, add_comm]
  simp only [hval] at G1 H
  --> G1 : ∑ x, (δ + μ x) * val x.2 (↑x.1) x = 1
  --> H : ∀ ν ∈ C0 K r e, ∀ (f : Atom K → Atom K), ∑ x, (δ + ν x) * val x.2 (↑x.1) (f x) ≤ 1 + η
  choose F hF using fun s j => Finite.exists_max (val s j)
  --> F : Bool → ℕ → Atom K;  hF : ∀ (s : Bool) (j : ℕ) (x : Atom K), val s j x ≤ val s j (F s j)
  let P (s j) := val s j (F s j)
  have P0 (s j) : 0 ≤ P s j := add_nonneg (G0 _) (mul_nonneg (G0 _) (by positivity))
  replace H (ν : Atom K → ℝ) (hν : ν ∈ C0 K r e) : ∑ u, (δ + ν u) * P u.2 u.1 ≤ 1 + η := H ν hν fun u => F u.2 u.1
  obtain ⟨β, hβ⟩ : ∃ β : Bool → ℕ → ℝ, ∀ s j, P s j - P s (j + 1) = dv r j * β s j :=
    ⟨fun s j => (P s j - P s (j + 1)) / dv r j, fun s j => (mul_div_cancel₀ _ (h.dv_pos j).ne').symm⟩
  have β1 (s j u x) (hx : P s j - val s j u ≤ dv r j * x) : β s j ≤ G (u, !s) + x := by
    refine le_of_mul_le_mul_left ?_ (h.dv_pos j)
    --> ⊢ dv r j * β s j ≤ dv r j * (G (u, !s) + x)
    have := hF s (j + 1) u
    --> this : val s (j + 1) u ≤ val s (j + 1) (F s (j + 1))
    rw [← hβ]; simp only [P, val, dv] at this hx ⊢; /-> hx : G (F s j, s) + G (F s j, !s) * r ^ j - (G (u, s) + G (u, !s) * r ^ j) ≤ (r ^ j - r ^ (j + 1)) * x;  this : G (u, s) + G (u, !s) * r ^ (j + 1) ≤ G (F s (j + 1), s) + G (F s (j + 1), !s) * r ^ (j + 1)  ⊢ G (F s j, s) + G (F s j, !s) * r ^ j - (G (F s (j + 1), s) + G (F s (j + 1), !s) * r ^ (j + 1)) ≤ (r ^ j - r ^ (j + 1)) * (G (u, !s) + x) -/ linarith
  have β2 (s j) : G (F s (j + 1), !s) ≤ β s j := by
    refine le_of_mul_le_mul_left ?_ (h.dv_pos j)
    --> ⊢ dv r j * G (F s (j + 1), !s) ≤ dv r j * β s j
    have := hF s j (F s (j + 1))
    --> this : val s j (F s (j + 1)) ≤ val s j (F s j)
    rw [← hβ]; simp only [P, val, dv] at this ⊢; /-> this : G (F s (j + 1), s) + G (F s (j + 1), !s) * r ^ j ≤ G (F s j, s) + G (F s j, !s) * r ^ j  ⊢ (r ^ j - r ^ (j + 1)) * G (F s (j + 1), !s) ≤ G (F s j, s) + G (F s j, !s) * r ^ j - (G (F s (j + 1), s) + G (F s (j + 1), !s) * r ^ (j + 1)) -/ linarith
  have β0 (s j) : 0 ≤ β s j := (G0 _).trans (β2 s j)
  have βa (s) : Antitone (β s) := antitone_nat_of_succ_le fun j => by
    --> s : Bool;  j : ℕ  ⊢ β s (j + 1) ≤ β s j
    linarith [β2 s j, β1 s (j + 1) (F s (j + 1)) 0 (by simp [P])]
  obtain ⟨z, hz⟩ : ∃ z, ∀ s, P s 0 = z := ⟨P true 0, by
    --> ⊢ ∀ (s : Bool), P s 0 = P true 0
    have h1 := hF true 0 (F false 0)
    --> h1 : val true 0 (F false 0) ≤ val true 0 (F true 0)
    have h2 := hF false 0 (F true 0)
    --> h2 : val false 0 (F true 0) ≤ val false 0 (F false 0)
    simp [P, val] at h1 h2 ⊢; /-> h1 : G (F false 0, true) + G (F false 0, false) ≤ G (F true 0, true) + G (F true 0, false);  h2 : G (F true 0, false) + G (F true 0, true) ≤ G (F false 0, false) + G (F false 0, true)  ⊢ G (F false 0, false) + G (F false 0, true) = G (F true 0, true) + G (F true 0, false) -/ linarith⟩
  have z0 : 0 ≤ z := hz true ▸ P0 _ _
  have Gz (u) : G (u, true) + G (u, false) ≤ z := by simpa [← hz true, P, val] using hF true 0 u
  have βz (j) : β true j + β false j ≤ z := by
    have h0 : G (F true 0, true) + G (F true 0, false) = z := by simp [← hz true, P, val]
    have this (s) := (βa s j.zero_le).trans (β1 s 0 (F true 0) 0 (by cases s <;> simp [hz, val] <;> linarith))
    --> this : ∀ (s : Bool), β s j ≤ G (F true 0, !s) + 0
    simp at this; /-> this : β false j ≤ G (F true 0, true) ∧ β true j ≤ G (F true 0, false) -/ linarith
  have βq (j) : β true j * β false j ≤ z ^ 2 / 4 := by
    nlinarith only [βz j, β0 true j, β0 false j, sq_nonneg (β true j - β false j)]
  have hQ := h.slopes_le z0 η0 βa β0 hz hβ fun ν hν => le_trans
    (sum_le_sum fun u _ => mul_le_mul_of_nonneg_right (by linarith) (P0 _ _)) (H ν hν)
  --> hQ : z ^ 2 - 2 * ∑ j ∈ range K, dv r j * (β true j * β false j) ≤ 1 + η + η * z ^ 2
  have z3 : z ^ 2 ≤ 3 := by nlinarith only [hQ, h.sum_dv_le (by positivity) βq, η1, hθ, r0, sq_nonneg z]
  have βG (u : Atom K) : β u.2 u.1 ≤ G (u, !u.2) + θ := by
    refine β1 _ _ _ _ (le_of_mul_le_mul_left ?_ hδ)
    --> ⊢ δ * (P u.2 ↑u.1 - val u.2 (↑u.1) u) ≤ δ * (dv r ↑u.1 * θ)
    have h1 (u : Atom K) : 0 ≤ P u.2 u.1 - val u.2 u.1 u := sub_nonneg.2 (hF ..)
    have h2 := single_le_sum (fun u _ => mul_nonneg (add_nonneg hδ.le (hμ.1 u)) (h1 u)) (mem_univ u)
    --> h2 : (δ + μ u) * (P u.2 ↑u.1 - val u.2 (↑u.1) u) ≤ ∑ x, (δ + μ x) * (P x.2 ↑x.1 - val x.2 (↑x.1) x)
    simp only [mul_sub, sum_sub_distrib] at h2
    --> h2 : (δ + μ u) * P u.2 ↑u.1 - (δ + μ u) * val u.2 (↑u.1) u ≤ ∑ x, (δ + μ x) * P x.2 ↑x.1 - ∑ x, (δ + μ x) * val x.2 (↑x.1) x
    have h3 : dv r K ≤ dv r u.1 := by
      simp only [dv, pow_succ]; /-> ⊢ r ^ K - r ^ K * r ≤ r ^ ↑u.1 - r ^ ↑u.1 * r -/ nlinarith only [pow_le_pow_of_le_one r0.le h.r1.le u.1.is_le, h.r1]
    grw [← h3]
    --> ⊢ δ * (P u.2 ↑u.1 - val u.2 (↑u.1) u) ≤ δ * (dv r K * θ)
    linarith only [h2, H μ hμ, G1, η2, mul_nonneg (hμ.1 u) (h1 u)]
  have h1 : ∑ k ∈ range K, (dv r (k + 1) * (β true (k + 1) * β false (k + 1)) - dv r k * (z * θ))
      ≤ ∑ k : Fin K, dv r k * (G ((k.succ, true), false) * G ((k.succ, false), true)) := by
    rw [sum_range]
    --> ⊢ ∑ i, (dv r (↑i + 1) * (β true (↑i + 1) * β false (↑i + 1)) - dv r ↑i * (z * θ)) ≤ …
    gcongr with k
    --> k : Fin K;  a✝ : k ∈ univ
    --> ⊢ dv r (↑k + 1) * (β true (↑k + 1) * β false (↑k + 1)) - dv r ↑k * (z * θ) ≤ …
    have h1 : β true (k + 1) ≤ G (_, false) + θ := βG (k.succ, true)
    --> h1 : β true (↑k + 1) ≤ G ((k.succ, true), false) + θ
    have h2 : β false (k + 1) ≤ G (_, true) + θ := βG (k.succ, false)
    --> h2 : β false (↑k + 1) ≤ G ((k.succ, false), true) + θ
    have h3 := β0 true (k + 1)
    --> h3 : 0 ≤ β true (↑k + 1)
    have h4 := β0 false (k + 1)
    --> h4 : 0 ≤ β false (↑k + 1)
    have h5 := h.dv_pos k
    --> h5 : 0 < dv r ↑k
    have h6 : dv r (k + 1) ≤ dv r k := by simp only [dv, pow_succ] at h5 ⊢; /-> h5 : 0 < r ^ ↑k - r ^ ↑k * r  ⊢ r ^ ↑k * r - r ^ ↑k * r * r ≤ r ^ ↑k - r ^ ↑k * r -/ nlinarith only [h5, h.r1]
    grw [h6, ← mul_sub, ← βz (k + 1)]
    --> ⊢ dv r ↑k * (β true (↑k + 1) * β false (↑k + 1) - (β true (↑k + 1) + β false (↑k + 1)) * θ) ≤ …
    gcongr
    --> ⊢ β true (↑k + 1) * β false (↑k + 1) - … ≤ G ((k.succ, true), false) * G ((k.succ, false), true)
    have h7 := G0 ((k.succ, true), false)
    --> h7 : 0 ≤ G ((k.succ, true), false)
    have h8 := G0 ((k.succ, false), true)
    --> h8 : 0 ≤ G ((k.succ, false), true)
    rcases le_total (β true (k + 1)) θ with h9 | h9 <;> nlinarith only [h1, h2, h3, h4, h7, h8, h9, θ0]
  have h2 := sum_range_sub (fun k => dv r k * (β true k * β false k)) K
  --> h2 : ∑ i ∈ range K, (dv r (i + 1) * (β true (i + 1) * β false (i + 1)) - dv r i * (β true i * β false i)) = dv r K * (β true K * β false K) - dv r 0 * (β true 0 * β false 0)
  rw [sum_sub_distrib] at h1 h2
  --> h1 : ∑ x ∈ range K, dv r (x + 1) * (β true (x + 1) * β false (x + 1)) - ∑ x ∈ range K, dv r x * (z * θ) ≤ …
  --> h2 : ∑ x ∈ range K, dv r (x + 1) * (β true (x + 1) * β false (x + 1)) - ∑ x ∈ range K, dv r x * (β true x * β false x) = …
  have h3 := h.sum_dv_le (c := 2 * θ) (x := fun _ => z * θ) (by positivity)
    fun _ => by gcongr; /-> ⊢ z ≤ 2 -/ nlinarith only [z3]
  --> h3 : ∑ j ∈ range K, dv r j * (z * θ) ≤ 2 * θ
  have h4 : dv r 0 * (β true 0 * β false 0) ≤ (1 - r) * (3 / 4) := by
    simp only [dv]; /-> ⊢ (r ^ 0 - r ^ (0 + 1)) * (β true 0 * β false 0) ≤ (1 - r) * (3 / 4) -/ nlinarith only [βq 0, z3, h.r1]
  rw [kap_eq]
  --> ⊢ (G ((0, true), true) + G ((0, true), false)) * (G ((0, false), true) + G ((0, false), false)) - 2 * ∑ k, dv r ↑k * (G ((k.succ, true), false) * G ((k.succ, false), true)) ≤ 1 + 2 * (1 - r)
  linarith only [h1, h2, h3, h4, hQ, mul_le_mul_of_nonneg_left z3 η0, η1, hθ,
    mul_nonneg (h.dv_pos K).le (mul_nonneg (β0 true K) (β0 false K)),
    mul_le_mul (Gz (0, true)) (Gz (0, false)) (add_nonneg (G0 _) (G0 _)) z0]

theorem Par.scheme (h : Par K r e) {δ : ℝ} (hδ : 0 < δ) :
    Scheme (wt r) (cutWt (r ^ K)) ((fun μ u => δ + μ u) '' C0 K r e) (kap r) (2 * (1 - r)) where
  w_pos := h.wt_pos
  J_pos s t := by have := h.r0; unfold cutWt; /-> this : 0 < r  ⊢ 0 < if s = t then 1 else r ^ K -/ positivity
  eps := by linarith [h.r1]
  convex := h.convex.translate fun _ => δ
  edge := h.edge
  bound := by
    --> ⊢ ∃ δ_1 > 0, ∃ B, ∀ l ∈ (fun μ u => δ + μ u) '' C0 K r e, ∀ (u : Atom K) (s : Bool), l u * wt r u s ∈ Set.Icc δ_1 B
    have r0 := h.r0
    --> r0 : 0 < r
    refine ⟨(δ + 0) * r ^ K, by positivity, (δ + 2) * 1, ?_⟩
    --> ⊢ ∀ l ∈ (fun μ u => δ + μ u) '' C0 K r e, ∀ (u : Atom K) (s : Bool), l u * wt r u s ∈ Set.Icc ((δ + 0) * r ^ K) ((δ + 2) * 1)
    rintro _ ⟨μ, ⟨h0, h1, t, h2⟩, rfl⟩ u s
    --> μ : Atom K → ℝ;  h0 : ∀ (u : Atom K), 0 ≤ μ u;  h1 : edgeZ r μ ≤ 1;  t : ℝ;  h2 : Signs e t μ
    --> u : Atom K;  s : Bool
    --> ⊢ (fun μ u => δ + μ u) μ u * wt r u s ∈ Set.Icc ((δ + 0) * r ^ K) ((δ + 2) * 1)
    have h3 : μ u ≤ t := h.mass h2 ▸ single_le_sum (fun u _ => h0 u) (mem_univ u)
    have h4 : t ≤ 2 := by nlinarith [h.le_edgeZ h2]
    have := h3.trans h4
    --> this : μ u ≤ 2
    have := h0 u
    --> this : 0 ≤ μ u
    have := h.wt_pos u s
    --> this : 0 < wt r u s
    obtain ⟨_, _⟩ := h.wt_mem u s
    --> left✝ : r ^ K ≤ wt r u s;  right✝ : wt r u s ≤ 1
    constructor <;> dsimp only <;> gcongr
  resp := by
    --> ⊢ ∃ η > 0, ∀ l ∈ (fun μ u => δ + μ u) '' C0 K r e, ∀ (G : Atom K × Bool → ℝ), (∀ (x : Atom K × Bool), 0 ≤ G x) → ∑ u, l u * ∑ s, G (u, s) * wt r u s = 1 → (∀ μ ∈ (fun μ u => δ + μ u) '' C0 K r e, ∀ (f : Atom K → Atom K), ∑ u, μ u * ∑ s, G (f u, s) * wt r u s ≤ 1 + η) → ∑ x, ∑ y, G x * G y * kap r x y ≤ 1 + 2 * (1 - r)
    have := sub_pos.2 h.r1
    --> this : 0 < 1 - r
    have := h.dv_pos K
    --> this : 0 < dv r K
    refine ⟨min ((1 - r) / 16) (δ * (dv r K * ((1 - r) / 16))), by positivity, ?_⟩
    --> ⊢ ∀ l ∈ (fun μ u => δ + μ u) '' C0 K r e, ∀ (G : Atom K × Bool → ℝ), (∀ (x : Atom K × Bool), 0 ≤ G x) → … → (∀ μ ∈ (fun μ u => δ + μ u) '' C0 K r e, ∀ (f : Atom K → Atom K), … ≤ 1 + min ((1 - r) / 16) (δ * (dv r K * ((1 - r) / 16)))) → …
    rintro _ ⟨μ, hμ, rfl⟩ G G0 G1 H
    --> μ : Atom K → ℝ;  hμ : μ ∈ C0 K r e;  G : Atom K × Bool → ℝ;  G0 : ∀ (x : Atom K × Bool), 0 ≤ G x
    --> G1 : ∑ u, (fun μ u => δ + μ u) μ u * ∑ s, G (u, s) * wt r u s = 1
    --> H : ∀ μ ∈ (fun μ u => δ + μ u) '' C0 K r e, ∀ (f : Atom K → Atom K), ∑ u, μ u * ∑ s, G (f u, s) * wt r u s ≤ 1 + min ((1 - r) / 16) (δ * (dv r K * ((1 - r) / 16)))
    exact h.resp hδ (by positivity) (min_le_left _ _) (min_le_right _ _) rfl hμ G G0 G1
      fun ν hν => H _ ⟨ν, hν, rfl⟩

end
end Half.Itp

end

section -- L.Interp



/-! The two ends of the interpolation, and the refinement of the grid. -/

namespace Half.Itp
open Finset Filter
noncomputable section

variable {K D : ℕ} {r F : ℝ} {e : ℕ → ℝ} {ν : Atom K → ℝ}

lemma Par.siteZ_mem (h : Par K r e) (h0 : ∀ u, 0 ≤ ν u) (h1 : Signs e 1 ν) (d) {a b c : ℝ} (a0 : 0 ≤ a)
    (a1 : a ≤ c) (b1 : b ≤ c) : siteZ r ν d a b ∈ Set.Icc (a * (r ^ K) ^ d) c := by
  induction d generalizing a b with
  --> ⊢ siteZ r ν 0 a b ∈ Set.Icc (a * (r ^ K) ^ 0) c
  | zero => simp [siteZ, a1, b1]
  | succ d ih =>
    --> ih : ∀ {a b : ℝ}, 0 ≤ a → a ≤ c → b ≤ c → siteZ r ν d a b ∈ Set.Icc (a * (r ^ K) ^ d) c
    --> ⊢ siteZ r ν (d + 1) a b ∈ Set.Icc (a * (r ^ K) ^ (d + 1)) c
    refine (convex_Icc _ _).sum_mem (fun u _ => h0 u) (h.mass h1) fun u _ => ?_
    --> u : Atom K;  x✝ : u ∈ univ
    --> ⊢ siteZ r ν d (a * wt r u true) (b * wt r u false) ∈ Set.Icc (a * (r ^ K) ^ (d + 1)) c
    have hc {x} (hx : x ≤ c) (s) : x * wt r u s ≤ c := by nlinarith [h.wt_pos u s, (h.wt_mem u s).2]
    obtain ⟨h2, h3⟩ := ih (mul_nonneg a0 (h.wt_pos u true).le) (hc a1 _) (hc b1 false)
    --> h2 : a * wt r u true * (r ^ K) ^ d ≤ siteZ r ν d (a * wt r u true) (b * wt r u false)
    --> h3 : siteZ r ν d (a * wt r u true) (b * wt r u false) ≤ c
    refine ⟨le_trans ?_ h2, h3⟩
    --> ⊢ a * (r ^ K) ^ (d + 1) ≤ a * wt r u true * (r ^ K) ^ d
    have := h.r0
    --> this : 0 < r
    grw [← (h.wt_mem u true).1, pow_succ', mul_assoc]

lemma Par.siteZ_nonneg (h : Par K r e) (h0 : ∀ u, 0 ≤ ν u) (h1 : Signs e 1 ν) (d b) {a : ℝ} (a0 : 0 ≤ a) :
    0 ≤ siteZ r ν d a b :=
  le_trans (by have := h.r0; positivity) (h.siteZ_mem h0 h1 d a0 (le_max_left a b) (le_max_right a b)).1

lemma Par.siteZ_mono (h : Par K r e) (h0 : ∀ u, 0 ≤ ν u) (d) {a b a' b' c : ℝ} (hc : 0 ≤ c)
    (ha : c * a ≤ a') (hb : c * b ≤ b') : c * siteZ r ν d a b ≤ siteZ r ν d a' b' := by
  induction d generalizing a b a' b' with
  --> ⊢ c * siteZ r ν 0 a b ≤ siteZ r ν 0 a' b'
  | zero => simp only [siteZ, mul_max_of_nonneg _ _ hc]; /-> ⊢ max (c * a) (c * b) ≤ max a' b' -/ gcongr
  | succ d ih =>
    --> ih : ∀ {a b a' b' : ℝ}, c * a ≤ a' → c * b ≤ b' → c * siteZ r ν d a b ≤ siteZ r ν d a' b'
    --> ⊢ c * siteZ r ν (d + 1) a b ≤ siteZ r ν (d + 1) a' b'
    simp only [siteZ, mul_sum, mul_left_comm c]
    --> ⊢ ∑ x, ν x * (c * siteZ r ν d (a * wt r x true) (b * wt r x false)) ≤ ∑ u, ν u * siteZ r ν d (a' * wt r u true) (b' * wt r u false)
    refine sum_le_sum fun u _ => mul_le_mul_of_nonneg_left (ih ?_ ?_) (h0 u) <;>
      rwa [← mul_assoc, mul_le_mul_iff_left₀ (h.wt_pos _ _)]

lemma Par.siteZ_succ (h : Par K r e) (h0 : ∀ u, 0 ≤ ν u) (h1 : Signs e 1 ν) {δ : ℝ} (hδ : 0 ≤ δ) (t d)
    {a b : ℝ} (a0 : 0 ≤ a) (b0 : 0 ≤ b) :
    ∑ u, (δ * r ^ K + t * ν u) * siteZ r ν d (a * wt r u true) (b * wt r u false)
      ≤ (∑ _ : Atom K, δ + t) * siteZ r ν (d + 1) a b := by
  simp only [add_mul, sum_add_distrib, mul_assoc, ← mul_sum _ _ t, sum_mul]
  --> ⊢ ∑ x, δ * (r ^ K * siteZ r ν d (a * wt r x true) (b * wt r x false)) + t * ∑ i, ν i * siteZ r ν d (a * wt r i true) (b * wt r i false) ≤ ∑ i, δ * siteZ r ν (d + 1) a b + t * siteZ r ν (d + 1) a b
  refine add_le_add (sum_le_sum fun u _ => mul_le_mul_of_nonneg_left ?_ hδ) le_rfl
  --> u : Atom K;  x✝ : u ∈ univ
  --> ⊢ r ^ K * siteZ r ν d (a * wt r u true) (b * wt r u false) ≤ siteZ r ν (d + 1) a b
  refine (convex_Ici (r ^ K * _)).sum_mem (fun u _ => h0 u) (h.mass h1) fun v _ => ?_
  --> v : Atom K;  x✝ : v ∈ univ  ⊢ siteZ r ν d (a * wt r v true) (b * wt r v false) ∈ Set.Ici (r ^ K * …)
  have r0 := h.r0
  --> r0 : 0 < r
  have hx {x} (hx : 0 ≤ x) (s) : r ^ K * (x * wt r u s) ≤ x * wt r v s := by
    grw [(h.wt_mem u s).2, ← (h.wt_mem v s).1, mul_one, mul_comm]
  exact h.siteZ_mono h0 d (by positivity) (hx a0 _) (hx b0 _)

lemma Par.Z_le (h : Par K r e) (h0 : ∀ u, 0 ≤ ν u) (h1 : Signs e 1 ν) {δ t c : ℝ} (hδ : 0 ≤ δ) (ht : 0 ≤ t)
    (hc : 0 ≤ c) {N n : ℕ} (i : Fin n → Fin N) (W : (Fin N → Bool) → ℝ) (x : Fin N → Bool → ℝ)
    (hx : ∀ v s, 0 ≤ x v s) (hW : ∀ σ, W σ ≤ c * ∏ v, x v (σ v)) :
    Z (wt r) (fun u => δ * r ^ K + t * ν u) W i
      ≤ c * (∑ _ : Atom K, δ + t) ^ n * ∏ v, siteZ r ν (deg i v) (x v true) (x v false) := by
  induction n generalizing W x with
  | zero =>
    --> i : Fin 0 → Fin N  ⊢ … ≤ c * (∑ x, δ + t) ^ 0 * …
    simp [Z, term, peak, tot, deg, siteZ]; grw [hW]; gcongr with v
    --> ⊢ ∀ i_1 ∈ univ, 0 ≤ x i_1 (best (tot (wt r) W i default) i_1)
    · exact fun _ _ => hx _ _
    --> v : Fin N;  a✝ : v ∈ univ  ⊢ x v (best (tot (wt r) W i default) v) ≤ max (x v true) (x v false)
    · exact (by simp : ∀ s, x v s ≤ max (x v true) (x v false)) _
  | succ n ih =>
    --> ih : ∀ (i : Fin n → Fin N) (W : (Fin N → Bool) → ℝ) (x : Fin N → Bool → ℝ), (∀ (v : Fin N) (s : Bool), 0 ≤ x v s) → (∀ (σ : Fin N → Bool), W σ ≤ c * ∏ v, x v (σ v)) → Z (wt r) (fun u => δ * r ^ K + t * ν u) W i ≤ c * (∑ x, δ + t) ^ n * ∏ v, siteZ r ν ((deg i) v) (x v true) (x v false)
    --> i : Fin (n + 1) → Fin N  ⊢ … ≤ c * (∑ x, δ + t) ^ (n + 1) * …
    have r0 := h.r0
    --> r0 : 0 < r
    have e1 (l : Atom K → ℝ) : Z (wt r) l W i
        = ∑ u, l u * Z (wt r) l (fun σ => W σ * wt r u (σ (i 0))) (Fin.tail i) := by
      unfold Z term tot
      --> ⊢ (∑ u, (∏ p, l (u p)) * peak fun σ => W σ * ∏ p, wt r (u p) (σ (i p))) = ∑ u, l u * ∑ u_1, (∏ p, l (u_1 p)) * peak fun σ => (fun σ => W σ * wt r u (σ (i 0))) σ * ∏ p, wt r (u_1 p) (σ (Fin.tail i p))
      simp [sum_fin_cons, mul_sum, Fin.prod_univ_succ, mul_assoc, Fin.tail]
    have e2 : deg i = deg (Fin.tail i) + .single (i 0) 1 := by simp [deg, Fin.sum_univ_succ, Fin.tail, add_comm]
    have hP := prod_nonneg fun v (_ : v ∈ ({i 0}ᶜ : Finset _)) =>
      h.siteZ_nonneg h0 h1 (deg (Fin.tail i) v) (x v false) (hx v true)
    --> hP : 0 ≤ ∏ i_1 ∈ {i 0}ᶜ, siteZ r ν ((deg (Fin.tail i)) i_1) (x i_1 true) (x i_1 false)
    have h2 := mul_le_mul_of_nonneg_left (h.siteZ_succ h0 h1 hδ t (deg (Fin.tail i) (i 0))
      (hx (i 0) true) (hx (i 0) false)) (mul_nonneg (a := c * (∑ _ : Atom K, δ + t) ^ n) (by positivity) hP)
    generalize ∑ _ : Atom K, δ + t = θ at *
    --> θ : ℝ
    --> ih : ∀ (i : Fin n → Fin N) (W : (Fin N → Bool) → ℝ) (x : Fin N → Bool → ℝ), … → … → … ≤ c * θ ^ n * …
    --> h2 : (c * θ ^ n * ∏ i_1 ∈ {i 0}ᶜ, siteZ r ν ((deg (Fin.tail i)) i_1) (x i_1 true) (x i_1 false)) * ∑ u, (δ * r ^ K + t * ν u) * siteZ r ν ((deg (Fin.tail i)) (i 0)) (x (i 0) true * wt r u true) (x (i 0) false * wt r u false) ≤ (c * θ ^ n * ∏ i_1 ∈ {i 0}ᶜ, siteZ r ν ((deg (Fin.tail i)) i_1) (x i_1 true) (x i_1 false)) * (θ * siteZ r ν ((deg (Fin.tail i)) (i 0) + 1) (x (i 0) true) (x (i 0) false))
    --> ⊢ … ≤ c * θ ^ (n + 1) * …
    refine le_trans ?_ (h2.trans_eq ?_)
    --> ⊢ … ≤ (c * θ ^ n * ∏ i_1 ∈ {i 0}ᶜ, siteZ r ν ((deg (Fin.tail i)) i_1) (x i_1 true) (x i_1 false)) * ∑ u, (δ * r ^ K + t * ν u) * siteZ r ν ((deg (Fin.tail i)) (i 0)) (x (i 0) true * wt r u true) (x (i 0) false * wt r u false)
    · rw [e1, mul_sum]
      --> ⊢ ∑ u, (δ * r ^ K + t * ν u) * Z (wt r) (fun u => δ * r ^ K + t * ν u) (fun σ => W σ * wt r u (σ (i 0))) (Fin.tail i) ≤ ∑ i_1, (c * θ ^ n * ∏ i_2 ∈ {i 0}ᶜ, siteZ r ν ((deg (Fin.tail i)) i_2) (x i_2 true) (x i_2 false)) * ((δ * r ^ K + t * ν i_1) * siteZ r ν ((deg (Fin.tail i)) (i 0)) (x (i 0) true * wt r i_1 true) (x (i 0) false * wt r i_1 false))
      refine sum_le_sum fun u _ => ?_
      --> u : Atom K;  x✝ : u ∈ univ
      --> ⊢ … ≤ (c * θ ^ n * ∏ i_1 ∈ {i 0}ᶜ, siteZ r ν ((deg (Fin.tail i)) i_1) (x i_1 true) (x i_1 false)) * ((δ * r ^ K + t * ν u) * siteZ r ν ((deg (Fin.tail i)) (i 0)) (x (i 0) true * wt r u true) (x (i 0) false * wt r u false))
      have := h0 u
      --> this : 0 ≤ ν u
      have hw (s) := (h.wt_pos u s).le
      --> hw : ∀ (s : Bool), 0 ≤ wt r u s
      grw [ih _ _ (fun v s => x v s * if v = i 0 then wt r u s else 1)
        (fun v s => mul_nonneg (hx v s) (ite_nonneg (hw s) zero_le_one)) fun σ => ?_]
      --> ⊢ (δ * r ^ K + t * ν u) * (c * θ ^ n * ∏ v, siteZ r ν ((deg (Fin.tail i)) v) (x v true * if v = i 0 then wt r u true else 1) (x v false * if v = i 0 then wt r u false else 1)) ≤ …
      · rw [Fintype.prod_eq_mul_prod_compl (i 0), prod_congr rfl fun v hv => by
          --> v : Fin N;  hv : v ∈ {i 0}ᶜ  ⊢ … = ?m.475 v
          rw [if_neg (by simpa using hv), if_neg (by simpa using hv)]]
        --> ⊢ (δ * r ^ K + t * ν u) * (c * θ ^ n * (siteZ r ν ((deg (Fin.tail i)) (i 0)) (x (i 0) true * if i 0 = i 0 then wt r u true else 1) (x (i 0) false * if i 0 = i 0 then wt r u false else 1) * ∏ v ∈ {i 0}ᶜ, siteZ r ν ((deg (Fin.tail i)) v) (x v true * 1) (x v false * 1))) ≤ …
        simp only [mul_one, if_true]; /-> ⊢ (δ * r ^ K + t * ν u) * (c * θ ^ n * (… * ∏ x_1 ∈ {i 0}ᶜ, siteZ r ν ((deg (Fin.tail i)) x_1) (x x_1 true) (x x_1 false))) ≤ (c * θ ^ n * ∏ x_1 ∈ {i 0}ᶜ, siteZ r ν ((deg (Fin.tail i)) x_1) (x x_1 true) (x x_1 false)) * ((δ * r ^ K + t * ν u) * siteZ r ν ((deg (Fin.tail i)) (i 0)) (x (i 0) true * wt r u true) (x (i 0) false * wt r u false)) -/ exact le_of_eq (by ring)
      --> σ : Fin N → Bool  ⊢ W σ * wt r u (σ (i 0)) ≤ c * ∏ v, x v (σ v) * if v = i 0 then wt r u (σ v) else 1
      · rw [prod_mul_distrib, Fintype.prod_ite_eq', ← mul_assoc]
        --> ⊢ W σ * wt r u (σ (i 0)) ≤ (c * ∏ x_1, x x_1 (σ x_1)) * wt r u (σ (i 0))
        exact mul_le_mul_of_nonneg_right (hW σ) (hw _)
    --> ⊢ (c * θ ^ n * ∏ i_1 ∈ {i 0}ᶜ, siteZ r ν ((deg (Fin.tail i)) i_1) (x i_1 true) (x i_1 false)) * (θ * siteZ r ν ((deg (Fin.tail i)) (i 0) + 1) (x (i 0) true) (x (i 0) false)) = …
    · rw [Fintype.prod_eq_mul_prod_compl (i 0), e2, eq_comm, prod_congr rfl fun v hv => by
        --> v : Fin N;  hv : v ∈ {i 0}ᶜ
        --> ⊢ siteZ r ν ((deg (Fin.tail i) + fun₀ | i 0 => 1) v) (x v true) (x v false) = ?m.571 v
        rw [Finsupp.add_apply, Finsupp.single_eq_of_ne (by simpa using hv)]]
      --> ⊢ c * θ ^ (n + 1) * (siteZ r ν ((deg (Fin.tail i) + fun₀ | i 0 => 1) (i 0)) (x (i 0) true) (x (i 0) false) * ∏ v ∈ {i 0}ᶜ, siteZ r ν ((deg (Fin.tail i)) v + 0) (x v true) (x v false)) = …
      simp; /-> ⊢ c * θ ^ (n + 1) * (… * ∏ x_1 ∈ {i 0}ᶜ, siteZ r ν ((deg (Fin.tail i)) x_1) (x x_1 true) (x x_1 false)) = (c * θ ^ n * ∏ i_1 ∈ {i 0}ᶜ, siteZ r ν ((deg (Fin.tail i)) i_1) (x i_1 true) (x i_1 false)) * (θ * siteZ r ν ((deg (Fin.tail i)) (i 0) + 1) (x (i 0) true) (x (i 0) false)) -/ ring

lemma Par.normalize (h : Par K r e) {μ} (hμ : μ ∈ C0 K r e) :
    ∃ t ≥ (0 : ℝ), ∃ ν : Atom K → ℝ, (∀ u, 0 ≤ ν u) ∧ Signs e 1 ν ∧ μ = fun u => t * ν u := by
  obtain ⟨h0, -, t, h2⟩ := hμ
  --> h0 : ∀ (u : Atom K), 0 ≤ μ u;  t : ℝ;  h2 : Signs e t μ
  have h3 (u) : μ u ≤ t := h.mass h2 ▸ single_le_sum (fun u _ => h0 u) (mem_univ u)
  obtain rfl | ht := ((h0 _).trans (h3 default)).eq_or_lt
  --> h2 : Signs e 0 μ;  h3 : ∀ (u : Atom K), μ u ≤ 0
  · exact ⟨0, le_rfl, fun u => if u.2 then e u.1 else 0, fun u => ite_nonneg (h.e0 _ u.1.is_le) le_rfl,
      by simp [Signs], funext fun u => by linarith [h0 u, h3 u]⟩
  --> ht : 0 < t
  · exact ⟨t, ht.le, (μ · / t), fun u => div_nonneg (h0 u) ht.le,
      fun k => by rw [← add_div, h2]; field_simp, by field_simp⟩

def bal (n : ℕ) (σ : Fin (2 * n) → Bool) : ℝ := if #{v | σ v} = n then 1 else 0

lemma bal_le {a b : ℝ} (ha : 0 < a) (hb : 0 < b) (n σ) :
    bal n σ ≤ (a * b)⁻¹ ^ n * ∏ v, if σ v then a else b := by
  rw [bal, prod_ite]
  --> ⊢ (if #{v | σ v = true} = n then 1 else 0) ≤ (a * b)⁻¹ ^ n * ((∏ x with σ x = true, a) * ∏ x with ¬σ x = true, b)
  split_ifs with h
  --> h : #{v | σ v = true} = n  ⊢ 1 ≤ (a * b)⁻¹ ^ n * ((∏ x with σ x = true, a) * ∏ x with ¬σ x = true, b)
  · have := card_filter_add_card_filter_not (s := univ) (σ · = true)
    --> this : #{x | σ x = true} + #{a | ¬σ a = true} = #univ
    rw [card_fin] at this
    --> this : #{x | σ x = true} + #{a | ¬σ a = true} = 2 * n
    rw [prod_const, prod_const, h, show #{v | ¬σ v} = n by omega, ← mul_pow, ← mul_pow, inv_mul_cancel₀, one_pow]
    --> ⊢ a * b ≠ 0
    positivity
  --> h : ¬#{v | σ v = true} = n
  --> ⊢ 0 ≤ (a * b)⁻¹ ^ n * ((∏ x with σ x = true, a) * ∏ x with ¬σ x = true, b)
  · positivity

lemma exists_least {n} (G : Problem.Edges n) : ∃ S, #S = n ∧ Problem.width G S = Problem.least G := by
  obtain ⟨S, -, hS⟩ := exists_subset_card_eq (s := (univ : Finset (Fin (2 * n)))) (n := n) (by simp; /-> ⊢ n ≤ 2 * n -/ omega)
  --> S : Finset (Fin (2 * n));  hS : #S = n
  exact Nat.sInf_mem (s := Problem.width G '' {S | #S = n}) ⟨_, S, hS, rfl⟩

lemma bal_pos (n) : 0 < bal n := by
  obtain ⟨S, -, hS⟩ := exists_subset_card_eq (s := (univ : Finset (Fin (2 * n)))) (n := n) (by simp; omega)
  --> S : Finset (Fin (2 * n));  hS : #S = n
  exact Pi.lt_def.2 ⟨fun σ => ite_nonneg zero_le_one le_rfl, fun v => v ∈ S, by simp [bal, hS]⟩

lemma exp_meanLeast_le {q m : ℝ} (hq : 0 < q) (hm : 0 < m) {n : ℕ} (hn : 0 < n) :
    (2 * n) ^ (2 * (5 * n)) * Real.exp (m * Real.log q * Problem.meanLeast n)
      ≤ ∑ G : Problem.Edges n, peak (fun σ => bal n σ * ∏ e, cutWt q (σ (G e).1) (σ (G e).2)) ^ m := by
  have hc : (Fintype.card (Problem.Edges n) : ℝ) = (2 * n) ^ (2 * (5 * n)) := by simp [pow_mul _ 2, sq]
  have h0 : (0 : ℝ) < Fintype.card (Problem.Edges n) := by rw [hc]; /-> ⊢ 0 < (2 * ↑n) ^ (2 * (5 * n)) -/ positivity
  rw [← hc, ← le_inv_mul_iff₀ h0, Problem.meanLeast, mul_expect, Fintype.expect_eq_sum_div_card,
    div_eq_inv_mul, mul_sum, mul_sum]
  --> ⊢ Real.exp (∑ i, (↑(Fintype.card (Problem.Edges n)))⁻¹ * (m * Real.log q * ↑(Problem.least i))) ≤ ∑ i, (↑(Fintype.card (Problem.Edges n)))⁻¹ * (peak fun σ => bal n σ * ∏ e, cutWt q (σ (i e).1) (σ (i e).2)) ^ m
  refine (convexOn_exp.map_sum_le (fun _ _ => by positivity) ?_ (by simp)).trans (sum_le_sum fun G _ => ?_)
  --> ⊢ ∑ i, (↑(Fintype.card (Problem.Edges n)))⁻¹ = 1
  · rw [sum_const, nsmul_eq_mul, card_univ, mul_inv_cancel₀ h0.ne']
  --> G : Problem.Edges n;  x✝ : G ∈ univ
  --> ⊢ … • Real.exp (m * Real.log q * ↑(Problem.least G)) ≤ … * (peak fun σ => bal n σ * ∏ e, cutWt q (σ (G e).1) (σ (G e).2)) ^ m
  obtain ⟨S, hS, hG⟩ := exists_least G
  --> S : Finset (Fin (2 * n));  hS : #S = n;  hG : Problem.width G S = Problem.least G
  rw [smul_eq_mul, mul_assoc, mul_comm m, Real.exp_mul, Real.exp_mul, Real.exp_log hq, ← hG]
  --> ⊢ … * (q ^ ↑(Problem.width G S)) ^ m ≤ …
  gcongr
  --> ⊢ q ^ ↑(Problem.width G S) ≤ peak fun σ => bal n σ * ∏ e, cutWt q (σ (G e).1) (σ (G e).2)
  refine le_trans ?_ (le_peak _ fun v => v ∈ S)
  --> ⊢ q ^ ↑(Problem.width G S) ≤ (bal n fun v => decide (v ∈ S)) * ∏ e, cutWt q ((fun v => decide (v ∈ S)) (G e).1) ((fun v => decide (v ∈ S)) (G e).2)
  simp [bal, hS, cutWt, prod_ite, Problem.width]

lemma rpow_sub_one_le {x c m : ℝ} (hm : 0 < m) (hc : 0 < c) (h0 : c ≤ x) (h1 : x ≤ 1) :
    x ^ m - 1 ≤ m * Real.log x + (m * Real.log c) ^ 2 := by
  have hx := hc.trans_le h0
  --> hx : 0 < x
  have h2 := mul_nonpos_of_nonneg_of_nonpos hm.le (Real.log_nonpos hx.le h1)
  --> h2 : m * Real.log x ≤ 0
  have h3 : m * Real.log c ≤ m * Real.log x := by gcongr
  rw [Real.rpow_def_of_pos hx, mul_comm]
  --> ⊢ Real.exp (m * Real.log x) - 1 ≤ m * Real.log x + (m * Real.log c) ^ 2
  generalize m * Real.log x = z at *
  --> z : ℝ;  h2 : z ≤ 0;  h3 : m * Real.log c ≤ z  ⊢ Real.exp z - 1 ≤ z + (m * Real.log c) ^ 2
  have h4 := mul_le_mul_of_nonneg_left (Real.add_one_le_exp (-z)) (Real.exp_nonneg z)
  --> h4 : Real.exp z * (-z + 1) ≤ Real.exp z * Real.exp (-z)
  rw [← Real.exp_add, add_neg_cancel, Real.exp_zero] at h4
  --> h4 : Real.exp z * (-z + 1) ≤ 1
  have : Real.exp z ≤ 1 + z + z ^ 2 := by nlinarith [mul_nonpos_of_nonneg_of_nonpos (sq_nonneg z) h2]
  nlinarith

lemma Par.end_le (h : Par K r e) (hF : Cert K D r e F) {m δ ε : ℝ} (hm : 0 < m) (hδ : 0 < δ) (hε : 0 < ε)
    (hmε : m * Real.log (1 / 1000 * (r ^ K) ^ D) ^ 2 ≤ ε) (hδε : ∑ _ : Atom K, δ = ε) :
    ∀ᶠ n : ℕ in atTop, ∀ μ ∈ C0 K r e,
      ∑ i : Fin (2 * (5 * n)) → Fin (2 * n), Z (wt r) (fun u => δ * r ^ K + μ u) (bal n) i ^ m
        ≤ (2 * n) ^ (2 * (5 * n)) * Real.exp (m * (2 * n) * (F + 7 * ε)) := by
  obtain ⟨n0, H⟩ := eventually_atTop.1 (poisson_le D (mul_pos hm hε))
  --> n0 : ℕ
  --> H : ∀ (b : ℕ), n0 ≤ b → ∀ (n : ℕ), n = 5 * b → ∀ (f : ℕ → ℝ), (∀ (d : ℕ), 0 ≤ f d) → (∀ (d : ℕ), f d ≤ 1) → ∑ i, ∏ v, f ((deg i) v) ≤ ↑b ^ n * Real.exp (↑b * (m * ε + ∑ d ∈ range D, poi d * (f d - 1)))
  filter_upwards [eventually_ge_atTop n0] with n hn μ hμ
  --> n : ℕ;  hn : n0 ≤ n;  μ : Atom K → ℝ;  hμ : μ ∈ C0 K r e
  obtain ⟨t, ht, ν, h0, h1, rfl⟩ := h.normalize hμ
  --> t : ℝ;  ht : t ≥ 0;  ν : Atom K → ℝ;  h0 : ∀ (u : Atom K), 0 ≤ ν u;  h1 : Signs e 1 ν
  --> hμ : (fun u => t * ν u) ∈ C0 K r e
  --> ⊢ ∑ i, Z (wt r) (fun u => δ * r ^ K + (fun u => t * ν u) u) (bal n) i ^ m ≤ …
  obtain ⟨a, ⟨a2, a1⟩, b, ⟨b2, b1⟩, hF⟩ := hF ν h0 (by simpa [Signs] using h1)
  --> a : ℝ;  a2 : 1 / 1000 ≤ a;  a1 : a ≤ 1;  b : ℝ
  --> hF : ∑ d ∈ range D, Real.exp (-5) * 5 ^ d / ↑d.factorial * Real.log (siteZ r ν d a b) - Real.log (a * b) / 2 - 5 / 2 * Real.log (edgeZ r ν) ≤ F
  --> b2 : 1 / 1000 ≤ b;  b1 : b ≤ 1
  have a0 : 0 < a := by linarith
  have b0 : 0 < b := by linarith
  have r0 := h.r0
  --> r0 : 0 < r
  have s0 (d) := h.siteZ_nonneg h0 h1 d b a0.le
  --> s0 : ∀ (d : ℕ), 0 ≤ siteZ r ν d a b
  have s1 (d) := h.siteZ_mem h0 h1 d a0.le a1 b1
  --> s1 : ∀ (d : ℕ), siteZ r ν d a b ∈ Set.Icc (a * (r ^ K) ^ d) 1
  have J0 : 0 < edgeZ r ν := by linarith [h.le_edgeZ h1]
  have hθ : ε + t ≤ Real.exp (-Real.log (edgeZ r ν) / 2 + ε) := by
    have hs (x : ℝ) (hx : x ^ 2 * edgeZ r ν ≤ 1) : x ≤ Real.exp (-Real.log (edgeZ r ν) / 2) := by
      rw [Real.exp_half, Real.exp_neg, Real.exp_log J0, ← one_div]
      --> ⊢ x ≤ √(1 / edgeZ r ν)
      exact Real.le_sqrt_of_sq_le ((le_div_iff₀ J0).2 hx)
    grw [Real.exp_add, ← Real.add_one_le_exp ε]
    --> ⊢ ε + t ≤ Real.exp (-Real.log (edgeZ r ν) / 2) * (ε + 1)
    nlinarith only [hs t (edgeZ_mul t ▸ hμ.2.1), hs 1 (by simpa using h.edgeZ_le h1 h0), hε]
  have hZ (i : Fin (2 * (5 * n)) → Fin (2 * n)) : Z (wt r) (fun u => δ * r ^ K + t * ν u) (bal n) i ^ m
      ≤ Real.exp ((n * -Real.log (a * b) + (2 * (5 * n) : ℕ) * (-Real.log (edgeZ r ν) / 2 + ε)) * m)
        * ∏ v, siteZ r ν (deg i v) a b ^ m := by
    have hP := prod_nonneg fun v (_ : v ∈ univ) => s0 (deg i v)
    --> hP : 0 ≤ ∏ i_1, siteZ r ν ((deg i) i_1) a b
    rw [Real.finsetProd_rpow _ _ fun _ _ => s0 _, Real.exp_mul, ← Real.mul_rpow (by positivity) hP]
    --> ⊢ … ≤ (Real.exp … * ∏ i_1, siteZ r ν ((deg i) i_1) a b) ^ m
    refine Real.rpow_le_rpow (Z_pos h.wt_pos (fun u => by have := h0 u; positivity) (bal_pos n)).le
      ((h.Z_le h0 h1 hδ.le ht (by positivity) i _ (fun _ s => if s then a else b)
        (fun _ _ => by positivity) (bal_le a0 b0 n)).trans (mul_le_mul_of_nonneg_right ?_ hP)) hm.le
    --> ⊢ (a * b)⁻¹ ^ n * (∑ x, δ + t) ^ (2 * (5 * n)) ≤ …
    rw [hδε, Real.exp_add, Real.exp_nat_mul, Real.exp_nat_mul, Real.exp_neg, Real.exp_log (by positivity)]
    --> ⊢ (a * b)⁻¹ ^ n * (ε + t) ^ (2 * (5 * n)) ≤ (a * b)⁻¹ ^ n * Real.exp (-Real.log (edgeZ r ν) / 2 + ε) ^ (2 * (5 * n))
    gcongr
  have hS : ∑ d ∈ range D, poi d * (siteZ r ν d a b ^ m - 1)
      ≤ ∑ d ∈ range D, m * (poi d * Real.log (siteZ r ν d a b) + ε * poi d) := by
    refine sum_le_sum fun d hd => ?_
    --> d : ℕ;  hd : d ∈ range D
    --> ⊢ poi d * (siteZ r ν d a b ^ m - 1) ≤ m * (poi d * Real.log (siteZ r ν d a b) + ε * poi d)
    have := poi_pos d
    --> this : 0 < poi d
    grw [rpow_sub_one_le (c := 1 / 1000 * (r ^ K) ^ D) hm (by positivity) ?_ (s1 d).2, ← hmε]
    --> ⊢ poi d * (m * Real.log (siteZ r ν d a b) + (m * Real.log (1 / 1000 * (r ^ K) ^ D)) ^ 2) ≤ m * (poi d * Real.log (siteZ r ν d a b) + m * Real.log (1 / 1000 * (r ^ K) ^ D) ^ 2 * poi d)
    · exact le_of_eq (by ring)
    --> ⊢ 1 / 1000 * (r ^ K) ^ D ≤ siteZ r ν d a b
    · grw [← (s1 d).1, a2, pow_le_pow_of_le_one (by positivity) (pow_le_one₀ r0.le h.r1.le) (mem_range.1 hd).le]
  grw [← mul_sum, sum_add_distrib, ← mul_sum, sum_poi_le] at hS
  --> hS : … ≤ m * (∑ x ∈ range D, poi x * Real.log (siteZ r ν x a b) + ε * 1)
  grw [sum_le_sum fun i _ => hZ i, ← mul_sum, H (2 * n) (by omega) _ (by omega) (siteZ r ν · a b ^ m)
    (fun d => Real.rpow_nonneg (s0 d) _) fun d => Real.rpow_le_one (s0 d) (s1 d).2 hm.le,
    hS, mul_left_comm, ← Real.exp_add, ← hF]
  --> ⊢ ↑(2 * n) ^ (2 * (5 * n)) * Real.exp ((↑n * -Real.log (a * b) + ↑(2 * (5 * n)) * (-Real.log (edgeZ r ν) / 2 + ε)) * m + ↑(2 * n) * (m * ε + m * (∑ x ∈ range D, poi x * Real.log (siteZ r ν x a b) + ε * 1))) ≤ (2 * ↑n) ^ (2 * (5 * n)) * Real.exp (m * (2 * ↑n) * (∑ d ∈ range D, Real.exp (-5) * 5 ^ d / ↑d.factorial * Real.log (siteZ r ν d a b) - Real.log (a * b) / 2 - 5 / 2 * Real.log (edgeZ r ν) + 7 * ε))
  push_cast [poi]
  exact le_of_eq (by congr 2; /-> ⊢ (↑n * -Real.log (a * b) + 2 * (5 * ↑n) * (-Real.log (edgeZ r ν) / 2 + ε)) * m + 2 * ↑n * (m * ε + m * (∑ x ∈ range D, Real.exp (-5) * 5 ^ x / ↑x.factorial * Real.log (siteZ r ν x a b) + ε * 1)) = m * (2 * ↑n) * (∑ x ∈ range D, Real.exp (-5) * 5 ^ x / ↑x.factorial * Real.log (siteZ r ν x a b) - Real.log (a * b) / 2 - 5 / 2 * Real.log (edgeZ r ν) + 7 * ε) -/ ring)

theorem Par.value_le (h : Par K r e) (hK : 0 < K) (hF : Cert K D r e F) :
    value * Real.log (r ^ K) ≤ F + 17 * (1 - r) := by
  have r0 := h.r0
  --> r0 : 0 < r
  have hε := sub_pos.2 h.r1
  --> hε : 0 < 1 - r
  have hy := Real.log_neg (pow_pos r0 K) (pow_lt_one₀ r0.le h.r1 hK.ne')
  --> hy : Real.log (r ^ K) < 0
  obtain ⟨m, hm, hm1, hmε⟩ : ∃ m > 0, m ≤ 1 ∧ m * Real.log (1 / 1000 * (r ^ K) ^ D) ^ 2 ≤ 1 - r := by
    obtain ⟨m, hm, h⟩ := exists_pos_mul_lt hε (Real.log (1 / 1000 * (r ^ K) ^ D) ^ 2)
    --> m : ℝ;  hm : 0 < m;  h : Real.log (1 / 1000 * (r ^ K) ^ D) ^ 2 * m < 1 - r
    exact ⟨min 1 m, by positivity, by simp, by grw [min_le_right]; /-> ⊢ m * Real.log (1 / 1000 * (r ^ K) ^ D) ^ 2 ≤ 1 - r -/ linarith⟩
  obtain ⟨δ, hδ, hδε⟩ : ∃ δ > 0, ∑ _ : Atom K, δ = 1 - r :=
    ⟨(1 - r) / ((K + 1) * 2), by positivity, by simp; /-> ⊢ (↑K + 1) * 2 * ((1 - r) / ((↑K + 1) * 2)) = 1 - r -/ field_simp⟩
  --> δ : ℝ;  hδ : δ > 0;  hδε : ∑ x, δ = 1 - r
  obtain ⟨n0, H⟩ := eventually_atTop.1 ((h.scheme (δ := δ * r ^ K) (by positivity)).iterate
    (.image _ ⟨0, by simp, by simp [edgeZ], 0, by simp [Signs]⟩) hm hm1)
  --> n0 : ℕ
  --> H : ∀ (b : ℕ), n0 ≤ b → ∀ (V : Type) [inst : Fintype V] (W : (V → Bool) → ℝ) (R : ℝ), 0 < W → (∀ l ∈ (fun μ u => δ * r ^ K + μ u) '' C0 K r e, ∑ i, Z (wt r) l W i ^ m ≤ R) → ∑ G, (peak fun σ => W σ * ∏ e, cutWt (r ^ K) (σ (G e).1) (σ (G e).2)) ^ m ≤ Real.exp (m * (↑b * (2 * (2 * (1 - r))))) * R
  rw [← div_le_iff_of_neg hy]
  --> ⊢ (F + 17 * (1 - r)) / Real.log (r ^ K) ≤ value
  refine le_limsup_of_frequently_le (Eventually.frequently ?_) (isBoundedUnder_of_eventually_le (a := 3) ?_)
  --> ⊢ ∀ᶠ (x : ℕ) in atTop, (F + 17 * (1 - r)) / Real.log (r ^ K) ≤ Problem.meanLeast x / (2 * ↑x)
  · filter_upwards [eventually_gt_atTop n0, h.end_le hF hm hδ hε hmε hδε] with n hn hR
    --> n : ℕ;  hn : n0 < n
    --> hR : ∀ μ ∈ C0 K r e, ∑ i, Z (wt r) (fun u => δ * r ^ K + μ u) (bal n) i ^ m ≤ (2 * ↑n) ^ (2 * (5 * n)) * Real.exp (m * (2 * ↑n) * (F + 7 * (1 - r)))
    --> ⊢ (F + 17 * (1 - r)) / Real.log (r ^ K) ≤ Problem.meanLeast n / (2 * ↑n)
    have n0 : 0 < n := by omega
    have h1 := (exp_meanLeast_le (pow_pos r0 K) hm n0).trans
      (H (5 * n) (by omega) _ _ _ (bal_pos n) (Set.forall_mem_image.2 hR))
    --> h1 : (2 * ↑n) ^ (2 * (5 * n)) * Real.exp (m * Real.log (r ^ K) * Problem.meanLeast n) ≤ Real.exp (m * (↑(5 * n) * (2 * (2 * (1 - r))))) * ((2 * ↑n) ^ (2 * (5 * n)) * Real.exp (m * (2 * ↑n) * (F + 7 * (1 - r))))
    rw [mul_left_comm (Real.exp _), mul_le_mul_iff_right₀ (by positivity), ← Real.exp_add, Real.exp_le_exp] at h1
    --> h1 : m * Real.log (r ^ K) * Problem.meanLeast n ≤ m * (↑(5 * n) * (2 * (2 * (1 - r)))) + m * (2 * ↑n) * (F + 7 * (1 - r))
    rw [div_le_iff_of_neg hy, div_mul_eq_mul_div, div_le_iff₀ (by positivity), ← mul_le_mul_iff_right₀ hm]
    --> ⊢ m * (Problem.meanLeast n * Real.log (r ^ K)) ≤ m * ((F + 17 * (1 - r)) * (2 * ↑n))
    push_cast at h1; /-> h1 : … ≤ m * (5 * ↑n * (2 * (2 * (1 - r)))) + m * (2 * ↑n) * (F + 7 * (1 - r)) -/ linarith
  --> ⊢ ∀ᶠ (x : ℕ) in atTop, Problem.meanLeast x / (2 * ↑x) ≤ 3
  · filter_upwards [eventually_gt_atTop 0] with n hn
    --> n : ℕ;  hn : 0 < n  ⊢ Problem.meanLeast n / (2 * ↑n) ≤ 3
    have : NeZero n := ⟨hn.ne'⟩
    rw [div_le_iff₀ (by positivity)]
    --> ⊢ Problem.meanLeast n ≤ 3 * (2 * ↑n)
    refine expect_le univ_nonempty fun G _ => ?_
    --> G : Problem.Edges n;  x✝ : G ∈ univ  ⊢ ↑(Problem.least G) ≤ 3 * (2 * ↑n)
    obtain ⟨S, -, hG⟩ := exists_least G
    --> S : Finset (Fin (2 * n));  hG : Problem.width G S = Problem.least G
    norm_cast
    --> ⊢ Problem.least G ≤ 3 * (2 * n)
    exact hG ▸ (card_le_univ _).trans (by simp; /-> ⊢ 5 * n ≤ 3 * (2 * n) -/ omega)

lemma Par.refine {s : ℕ} (hs : 0 < s) (h : Par K (r ^ s) e) (r0 : 0 < r) (hF : Cert K D (r ^ s) e F) :
    ∃ e', Par (s * K) r e' ∧ Cert (s * K) D r e' F := by
  let φ (k : Fin (K + 1)) : Fin (s * K + 1) := ⟨s * k, Nat.lt_succ_of_le (by grw [k.is_le])⟩
  have hφ : φ.Injective := fun a b => by simp [φ, hs.ne', Fin.ext_iff]
  obtain ⟨e', e0, e1, e2⟩ : ∃ e' : ℕ → ℝ, (∀ k ≤ s * K, 0 ≤ e' k) ∧ (∀ k, e' (φ k) = e k) ∧
      ∀ k ∉ Set.range φ, e' k = 0 := by
    refine ⟨fun k => if s ∣ k then e (k / s) else 0, fun k hk => ite_nonneg (h.e0 _ (Nat.div_le_of_le_mul hk)) le_rfl,
      by simp [φ, hs], fun k hk => if_neg fun hd => hk ?_⟩
    --> k : Fin (s * K + 1);  hk : k ∉ Set.range φ;  hd : s ∣ ↑k  ⊢ k ∈ Set.range φ
    exact ⟨⟨k / s, Nat.lt_succ_of_le (Nat.div_le_of_le_mul k.is_le)⟩, Fin.ext (Nat.mul_div_cancel' hd)⟩
  refine ⟨e', ⟨r0, (pow_lt_one_iff_of_nonneg r0.le hs.ne').1 h.r1, e0,
    h.e1 ▸ (Fintype.sum_of_injective φ hφ _ _ e2 (by simp [e1])).symm⟩, fun ν h0 h1 => ?_⟩
  --> ν : Atom (s * K) → ℝ;  h0 : ∀ (u : Atom (s * K)), 0 ≤ ν u
  --> h1 : ∀ (k : Fin (s * K + 1)), ν (k, true) + ν (k, false) = e' ↑k
  --> ⊢ ∃ a ∈ Set.Icc (1 / 1000) 1, ∃ b ∈ Set.Icc (1 / 1000) 1, ∑ d ∈ range D, Real.exp (-5) * 5 ^ d / ↑d.factorial * Real.log (siteZ r ν d a b) - Real.log (a * b) / 2 - 5 / 2 * Real.log (edgeZ r ν) ≤ F
  have hsum (f : Atom (s * K) → ℝ) : ∑ u, ν u * f u = ∑ u : Atom K, ν (φ u.1, u.2) * f (φ u.1, u.2) := by
    simp only [Fintype.sum_prod_type_right]
    --> ⊢ ∑ y, ∑ x, ν (x, y) * f (x, y) = ∑ x, ∑ x_1, ν (φ x_1, x) * f (φ x_1, x)
    refine sum_congr rfl fun b _ => (Fintype.sum_of_injective φ hφ _ _ (fun k hk => ?_) fun _ => rfl).symm
    --> b : Bool;  x✝ : b ∈ univ;  k : Fin (s * K + 1);  hk : k ∉ Set.range φ  ⊢ ν (k, b) * f (k, b) = 0
    apply mul_eq_zero_of_left
    --> ⊢ ν (k, b) = 0
    cases b <;> linarith [h1 k, e2 k hk, h0 (k, true), h0 (k, false)]
  have hZ (d) : siteZ r ν d = siteZ (r ^ s) (fun u => ν (φ u.1, u.2)) d := by
    induction d with
    --> ⊢ siteZ r ν 0 = siteZ (r ^ s) (fun u => ν (φ u.1, u.2)) 0
    | zero => rfl
    --> ih : siteZ r ν d = siteZ (r ^ s) (fun u => ν (φ u.1, u.2)) d
    --> ⊢ siteZ r ν (d + 1) = siteZ (r ^ s) (fun u => ν (φ u.1, u.2)) (d + 1)
    | succ d ih => ext a b; /-> a b : ℝ  ⊢ siteZ r ν (d + 1) a b = siteZ (r ^ s) (fun u => ν (φ u.1, u.2)) (d + 1) a b -/ simp only [siteZ, hsum, ih, wt, φ, pow_mul]
  have hJ : edgeZ r ν = edgeZ (r ^ s) fun u => ν (φ u.1, u.2) := by
    simp only [edgeZ, mul_assoc, ← mul_sum, hsum, φ, Nat.mul_min_mul_left, pow_mul]
  simp only [hZ, hJ]
  --> ⊢ ∃ a ∈ Set.Icc (1 / 1000) 1, ∃ b ∈ Set.Icc (1 / 1000) 1, ∑ x ∈ range D, Real.exp (-5) * 5 ^ x / ↑x.factorial * Real.log (siteZ (r ^ s) (fun u => ν (φ u.1, u.2)) x a b) - Real.log (a * b) / 2 - 5 / 2 * Real.log (edgeZ (r ^ s) fun u => ν (φ u.1, u.2)) ≤ F
  exact hF _ (fun _ => h0 _) fun k => (h1 _).trans (e1 k)

end
end Half.Itp

theorem Half.interpolation : Half.Interpolation := by
  intro K D r L e hK r0 r1 e0 e1 hF
  --> K D : ℕ;  r L : ℝ;  e : ℕ → ℝ;  hK : 0 < K;  r0 : 0 < r;  r1 : r < 1;  e0 : ∀ k ≤ K, 0 ≤ e k
  --> e1 : ∑ k ∈ Finset.range (K + 1), e k = 1;  hF : Cert K D r e (L * ↑K * Real.log r)  ⊢ Lower L
  have hy := Real.log_neg (pow_pos r0 K) (pow_lt_one₀ r0.le r1 hK.ne')
  --> hy : Real.log (r ^ K) < 0
  have h : Itp.Par K r e := ⟨r0, r1, e0, by rwa [← Finset.sum_range]⟩
  rw [Lower, ← mul_le_mul_right_of_neg hy, ← sub_nonpos]
  --> ⊢ value * Real.log (r ^ K) - L * Real.log (r ^ K) ≤ 0
  refine ge_of_tendsto (tendsto_const_div_atTop_nhds_zero_nat (-17 * Real.log r)) ?_
  --> ⊢ ∀ᶠ (c : ℕ) in Filter.atTop, value * Real.log (r ^ K) - L * Real.log (r ^ K) ≤ -17 * Real.log r / ↑c
  filter_upwards [Filter.eventually_gt_atTop 0] with s hs
  --> s : ℕ;  hs : 0 < s  ⊢ value * Real.log (r ^ K) - L * Real.log (r ^ K) ≤ -17 * Real.log r / ↑s
  obtain ⟨ρ, ρ0, rfl⟩ : ∃ ρ > 0, ρ ^ s = r := ⟨_, by positivity, Real.rpow_inv_natCast_pow r0.le hs.ne'⟩
  --> ⊢ value * Real.log ((ρ ^ s) ^ K) - L * Real.log ((ρ ^ s) ^ K) ≤ -17 * Real.log (ρ ^ s) / ↑s
  obtain ⟨e', h', hF'⟩ := h.refine hs ρ0 hF
  --> e' : ℕ → ℝ;  h' : Itp.Par (s * K) ρ e';  hF' : Cert (s * K) D ρ e' (L * ↑K * Real.log (ρ ^ s))
  have h1 := h'.value_le (by positivity) hF'
  --> h1 : value * Real.log (ρ ^ (s * K)) ≤ L * ↑K * Real.log (ρ ^ s) + 17 * (1 - ρ)
  rw [show -17 * Real.log (ρ ^ s) / s = -17 * Real.log ρ by rw [Real.log_pow]; /-> ⊢ -17 * (↑s * Real.log ρ) / ↑s = -17 * Real.log ρ -/ field_simp]
  --> ⊢ value * Real.log ((ρ ^ s) ^ K) - L * Real.log ((ρ ^ s) ^ K) ≤ -17 * Real.log ρ
  push_cast [Real.log_pow] at h1 ⊢
  --> h1 : value * (↑s * ↑K * Real.log ρ) ≤ L * ↑K * (↑s * Real.log ρ) + 17 * (1 - ρ)
  --> ⊢ value * (↑K * (↑s * Real.log ρ)) - L * (↑K * (↑s * Real.log ρ)) ≤ -17 * Real.log ρ
  linarith [Real.log_le_sub_one_of_pos ρ0]

end

section -- T.End




/-! The two ends of the interpolation. -/

namespace Nest
open Finset Filter Topology
open scoped NNReal
noncomputable section
set_option maxHeartbeats 400000

open Half.Itp (poi poi_pos sum_poi_le)

variable {U T : Type} [Fintype U] [Fintype T]

/-- The site part of a certificate. -/
structure Gauge.Site (G : Gauge U T) (D : ℕ) (F : ℝ) : Prop where
  ne : G.C.Nonempty
  conv : Convex ℝ≥0 G.C
  bdd : ∀ π ∈ G.C, ∑ t, π t ≤ 2
  le : ∀ π ∈ G.C, ∃ x : Bool → ℝ≥0, x true * x false = 1 ∧ univ.sup x ^ G.m ≤ ex 1 ∧ ∃ s : ℕ → ℝ,
    (∀ d < D, mpi (fun _ : Fin d => ofFun π) (fun t => mpi (fun p => G.lam (t p))
      (fun u => univ.sup fun σ => x σ * ∏ p, G.wt (u p) σ) ^ G.m) ≤ ex 1 ^ d * ex 1 * ex (s d)) ∧
    ∑ d ∈ range D, poi d * s d ≤ F

lemma exists_quench (D : ℕ) (F : ℝ) {ε : ℝ} (ε0 : 0 < ε) : ∃ ν > 0, ∃ κ : ℝ, 0 < κ ∧ κ < 1 ∧ ∀ s : ℕ → ℝ,
    ∑ d ∈ range D, poi d * s d ≤ F → ∑ d ∈ range D, poi d * ((min 1 (ex (s d) + ν) ^ κ : ℝ≥0) - 1) ≤ κ * (F + 2 * ε) := by
  obtain ⟨B, hB⟩ := ((eventually_all_finset (range D)).2 fun d _ => eventually_le_atBot (F / poi d - ε)).exists
  --> B : ℝ;  hB : ∀ i ∈ range D, B ≤ F / poi i - ε
  obtain ⟨κ, κ0, h⟩ := exists_pos_mul_lt ε0 (ε + Real.log (min 1 (Real.exp B * ε)) ^ 2)
  --> κ : ℝ;  κ0 : 0 < κ;  h : (ε + Real.log (min 1 (Real.exp B * ε)) ^ 2) * κ < ε
  refine ⟨ex B * ε.toNNReal, mul_pos (Real.toNNReal_pos.2 B.exp_pos) (by simpa), κ, κ0, by nlinarith, fun s hs => ?_⟩
  --> s : ℕ → ℝ;  hs : ∑ d ∈ range D, poi d * s d ≤ F
  --> ⊢ ∑ d ∈ range D, poi d * (↑(min 1 (ex (s d) + ex B * ε.toNNReal) ^ κ) - 1) ≤ κ * (F + 2 * ε)
  push_cast [Real.coe_toNNReal _ ε0.le]
  --> ⊢ ∑ x ∈ range D, poi x * (min 1 (Real.exp (s x) + Real.exp B * ε) ^ κ - 1) ≤ κ * (F + 2 * ε)
  have h0 (d) : Real.log (min 1 (Real.exp (s d) + Real.exp B * ε)) ≤ 0 := Real.log_nonpos (by positivity) (by simp)
  have h1 {d x} (a : s d ≤ x) (b : B ≤ x) : Real.log (min 1 (Real.exp (s d) + Real.exp B * ε)) ≤ x + ε := by
    grw [Real.log_le_iff_le_exp (by positivity), min_le_right, a, b, Real.exp_add, ← Real.add_one_le_exp ε]; /-> ⊢ Real.exp x + Real.exp x * ε ≤ Real.exp x * (ε + 1) -/ linarith
  trans κ * (∑ d ∈ range D, poi d * Real.log (min 1 (Real.exp (s d) + Real.exp B * ε)) + (∑ d ∈ range D, poi d) * ε)
  --> ⊢ … ≤ κ * (∑ d ∈ range D, poi d * Real.log (min 1 (Real.exp (s d) + Real.exp B * ε)) + (∑ d ∈ range D, poi d) * ε)
  · rw [sum_mul, ← sum_add_distrib, mul_sum]
    --> ⊢ … ≤ ∑ i ∈ range D, κ * (poi i * Real.log (min 1 (Real.exp (s i) + Real.exp B * ε)) + poi i * ε)
    refine sum_le_sum fun d _ => ?_
    --> d : ℕ;  x✝ : d ∈ range D
    --> ⊢ poi d * (min 1 (Real.exp (s d) + Real.exp B * ε) ^ κ - 1) ≤ κ * (poi d * Real.log (min 1 (Real.exp (s d) + Real.exp B * ε)) + poi d * ε)
    rw [← mul_add, mul_left_comm]
    --> ⊢ … ≤ poi d * (κ * (… + ε))
    exact mul_le_mul_of_nonneg_left ((Half.Itp.rpow_sub_one_le (c := min 1 (Real.exp B * ε)) κ0 (by positivity)
      (by simp [Real.exp_nonneg]) (by simp)).trans (by nlinarith [mul_pos κ0 ε0])) (poi_pos d).le
  --> ⊢ κ * (∑ d ∈ range D, poi d * Real.log (min 1 (Real.exp (s d) + Real.exp B * ε)) + (∑ d ∈ range D, poi d) * ε) ≤ κ * (F + 2 * ε)
  grw [sum_poi_le, two_mul, ← add_assoc, one_mul]
  --> ⊢ κ * (∑ d ∈ range D, poi d * Real.log (min 1 (Real.exp (s d) + Real.exp B * ε)) + ε) ≤ κ * (F + ε + ε)
  gcongr _ * (?_ + _)
  --> ⊢ ∑ d ∈ range D, poi d * Real.log (min 1 (Real.exp (s d) + Real.exp B * ε)) ≤ F + ε
  by_cases! h : ∀ d ∈ range D, B ≤ s d
  --> h : ∀ d ∈ range D, B ≤ s d
  · grw [sum_le_sum fun d hd => mul_le_mul_of_nonneg_left (h1 le_rfl (h d hd)) (poi_pos d).le]
    --> ⊢ ∑ i ∈ range D, poi i * (s i + ε) ≤ F + ε
    simp only [mul_add, sum_add_distrib, ← sum_mul]
    --> ⊢ ∑ x ∈ range D, poi x * s x + (∑ i ∈ range D, poi i) * ε ≤ F + ε
    grw [hs, sum_poi_le, one_mul]
  --> h : ∃ d ∈ range D, s d < B
  · obtain ⟨d, hd, h⟩ := h
    --> d : ℕ;  hd : d ∈ range D;  h : s d < B
    have := poi_pos d
    --> this : 0 < poi d
    grw [← add_sum_erase _ _ hd, sum_nonpos fun d _ => mul_nonpos_of_nonneg_of_nonpos (poi_pos d).le (h0 d),
      h1 h.le le_rfl, hB d hd]
    --> ⊢ poi d * (F / poi d - ε + ε) + 0 ≤ F + ε
    simp [mul_div_cancel₀ _ this.ne', ε0.le]

lemma exists_cfg {n} {σ : Fin (2 * n) → Bool} (h : #{v | σ v} = n) : ∃ τ : Cfg (Fin (2 * n)), τ.1 = σ := by
  have := card_filter_add_card_filter_not (s := univ) (σ · = true)
  --> this : #{x | σ x = true} + #{a | ¬σ a = true} = #univ
  simp at this
  --> this : #{x | σ x = true} + #{x | σ x = false} = 2 * n
  refine ⟨⟨σ, fun f => ?_⟩, rfl⟩
  --> f : Bool → ℝ≥0  ⊢ (↑(unif (Fin (2 * n))) fun v => f !σ v) = ↑(unif (Fin (2 * n))) fun v => f (σ v)
  simp only [unif, ofFun_int, ← mul_sum]
  --> ⊢ ((↑(Fintype.card (Fin (2 * n))))⁻¹ * ∑ v, f !σ v) = (↑(Fintype.card (Fin (2 * n))))⁻¹ * ∑ v, f (σ v)
  rw [← sum_fiberwise' univ σ f, ← sum_fiberwise' univ σ (f !·)]
  --> ⊢ ((↑(Fintype.card (Fin (2 * n))))⁻¹ * ∑ j, ∑ i with σ i = j, f !j) = (↑(Fintype.card (Fin (2 * n))))⁻¹ * ∑ j, ∑ i with σ i = j, f j
  simp [h, show #{v | σ v = false} = n by omega, add_comm]

lemma Base.iterate_addEdge {Θ V} [Fintype V] (X : Base Θ) (W : Wt V) (M) (F : Meas (Cfg V) → ℝ≥0) :
    X.addEdge^[M] (dirac W) (F ·.1) = mpi (fun _ : Fin M => unif (V × V)) fun G =>
      F (W.1.dens fun σ => ∏ e, X.J (σ.1 (G e).1) (σ.1 (G e).2)) := by
  induction M generalizing F with
  --> ⊢ (↑(X.addEdge^[0] (dirac W)) fun x => F ↑x) = …
  | zero => simp [show W.1.dens (fun _ => 1) = W.1 by ext1; /-> f✝ : Cfg V → ℝ≥0  ⊢ ↑((↑W).dens fun x => 1) f✝ = ↑↑W f✝ -/ simp]
  | succ M ih =>
    --> ih : ∀ (F : Meas (Cfg V) → ℝ≥0), (↑(X.addEdge^[M] (dirac W)) fun x => F ↑x) = ↑(mpi fun x => unif (V × V)) fun G => F ((↑W).dens fun σ => ∏ e, X.J (↑σ (G e).1) (↑σ (G e).2))
    --> ⊢ (↑(X.addEdge^[M + 1] (dirac W)) fun x => F ↑x) = …
    rw [Function.iterate_succ_apply', mpi_cons]
    --> ⊢ (↑(X.addEdge (X.addEdge^[M] (dirac W))) fun x => F ↑x) = ↑(mpi fun p => unif (V × V)) fun s => ↑(unif (V × V)) fun a => F ((↑W).dens fun σ => ∏ e, X.J (↑σ (Matrix.vecCons a s e).1) (↑σ (Matrix.vecCons a s e).2))
    refine (ih fun W => unif V fun v => unif V fun u => F (W.dens fun σ => X.J (σ.1 u) (σ.1 v))).trans ?_
    --> ⊢ (↑(mpi fun x => unif (V × V)) fun G => ↑(unif V) fun v => ↑(unif V) fun u => F (((↑W).dens fun σ => ∏ e, X.J (↑σ (G e).1) (↑σ (G e).2)).dens fun σ => X.J (↑σ u) (↑σ v))) = …
    simp [unif, Fintype.sum_prod_type_right, mul_sum, Fin.prod_univ_succ, Meas.dens, mul_assoc, mul_left_comm]

variable {G : Gauge U T} {D : ℕ} {F : ℝ}

lemma Setup.start (S : Setup G) {A} [Fintype A] (pr : A → Probe (Option S.Θ)) {κ} (κ0 : 0 < κ) (ρ f) {n} (n0 : 0 < n)
    [Nonempty (Cfg (Fin (2 * n)))] : Real.exp (G.m * κ * Real.log G.q * Problem.meanLeast n) ≤
      S.base.total pr κ ρ f (S.base.addEdge^[5 * n] (dirac (flatWt (Fin (2 * n))))) 0 := by
  have e (W : Wt (Fin (2 * n))) (i : Fin 0 → _) : S.base.Z pr ρ f W i = W.1.mass ^ S.θ ^ (S.L1 + S.L2) := by
    unfold Base.Z pull; /-> ⊢ (↑(mpi fun x => ρ) fun a => val S.base.θ (cpi fun p => pr (a p)) (fun s => ↑↑W fun σ => ∏ p, f (a p) (s p) (↑σ (i p))) S.base.L fun p => (pr (a p)).start) = (↑W).mass ^ S.θ ^ (S.L1 + S.L2) -/ simp [(stoch_cpi _).val_const]
  have θ0 := S.θ0
  --> θ0 : 0 < S.θ
  have m0 := G.m0
  --> m0 : 0 < G.m
  refine le_of_mul_le_mul_left ((Half.Itp.exp_meanLeast_le G.q0 (mul_pos m0 κ0) n0).trans ?_) (by positivity)
  --> ⊢ ∑ G_1, (Half.Itp.peak fun σ => Half.Itp.bal n σ * ∏ e, Half.Itp.cutWt (↑G.q) (σ (G_1 e).1) (σ (G_1 e).2)) ^ (G.m * κ) ≤ (2 * ↑n) ^ (2 * (5 * n)) * …
  simp only [Base.total, e, Meas.const, mass_mpi, Fin.prod_univ_zero, one_mul]
  --> ⊢ … ≤ (2 * ↑n) ^ (2 * (5 * n)) * ↑(↑… fun W => ((↑W).mass ^ S.θ ^ (S.L1 + S.L2)) ^ κ)
  rw [S.base.iterate_addEdge _ _ fun W => (W.mass ^ _) ^ κ, Meas.eq_sum, NNReal.coe_sum, mul_sum]
  --> ⊢ … ≤ ∑ i, (2 * ↑n) ^ (2 * (5 * n)) * ↑((mpi fun x => unif (Fin (2 * n) × Fin (2 * n))).wt i * (((↑(flatWt (Fin (2 * n)))).dens fun σ => ∏ e, S.base.J (↑σ (i e).1) (↑σ (i e).2)).mass ^ S.θ ^ (S.L1 + S.L2)) ^ κ)
  refine sum_le_sum fun E _ => ?_
  --> E : Problem.Edges n;  x✝ : E ∈ univ
  --> ⊢ (Half.Itp.peak fun σ => Half.Itp.bal n σ * ∏ e, Half.Itp.cutWt (↑G.q) (σ (E e).1) (σ (E e).2)) ^ (G.m * κ) ≤ (2 * ↑n) ^ (2 * (5 * n)) * ↑(… E * (((↑(flatWt (Fin (2 * n)))).dens fun σ => ∏ e, S.base.J (↑σ (E e).1) (↑σ (E e).2)).mass ^ S.θ ^ (S.L1 + S.L2)) ^ κ)
  have : (2 * n : ℝ) ^ (2 * (5 * n)) * (mpi fun _ => unif _).wt E = 1 := by
    simp [Meas.wt, mpi, unif, pow_mul _ 2, ← mul_pow]; field_simp; /-> ⊢ 1 ^ (5 * n) = 1 -/ simp
  --> this : (2 * ↑n) ^ (2 * (5 * n)) * ↑((mpi fun x => unif (Fin (2 * n) × Fin (2 * n))).wt E) = 1
  rw [NNReal.coe_mul, ← mul_assoc, this, one_mul, pow_add, S.hm, NNReal.rpow_mul, ← NNReal.rpow_mul, NNReal.coe_rpow]
  --> ⊢ … ≤ ↑(… ^ S.θ ^ S.L1) ^ (G.m * κ)
  unfold Half.Itp.peak
  --> ⊢ (fun σ => …) (Half.Itp.best fun σ => Half.Itp.bal n σ * ∏ e, Half.Itp.cutWt (↑G.q) (σ (E e).1) (σ (E e).2)) ^ (G.m * κ) ≤ …
  generalize Half.Itp.best (V := Fin (2 * n)) _ = σ
  --> σ : Fin (2 * n) → Bool  ⊢ … σ ^ (G.m * κ) ≤ …
  have this (a b) : Half.Itp.cutWt G.q.1 a b = cutW G.q a b := (apply_ite NNReal.toReal _ 1 _).symm
  simp only [Half.Itp.bal, this]
  --> ⊢ ((if #{v | σ v = true} = n then 1 else 0) * ∏ x, ↑(cutW G.q (σ (E x).1) (σ (E x).2))) ^ (G.m * κ) ≤ …
  split_ifs with h
  --> h : #{v | σ v = true} = n  ⊢ (1 * …) ^ (G.m * κ) ≤ …
  · obtain ⟨σ, rfl⟩ := exists_cfg h
    --> σ : Cfg (Fin (2 * n));  h : #{v | ↑σ v = true} = n
    --> ⊢ (1 * ∏ x, ↑(cutW G.q (↑σ (E x).1) (↑σ (E x).2))) ^ (G.m * κ) ≤ …
    gcongr; norm_cast
    --> ⊢ 1 * ∏ a, cutW G.q (↑σ (E a).1) (↑σ (E a).2) ≤ … ^ S.θ ^ S.L1
    have := Fintype.ofFinite (Cfg (Fin (2 * n)))
    --> this : Fintype (Cfg (Fin (2 * n)))
    grw [mass_dens, Meas.eq_sum, ← single_le_sum (fun _ _ => zero_le) (mem_univ σ)]
    --> ⊢ … ≤ ((↑(flatWt (Fin (2 * n)))).wt σ * …) ^ S.θ ^ S.L1
    simp [flatWt, Meas.wt, NNReal.finsetProd_rpow, θ0.ne']
  --> h : ¬#{v | σ v = true} = n  ⊢ (0 * …) ^ (G.m * κ) ≤ …
  · rw [zero_mul]; gcongr; /-> ⊢ 0 ≤ ↑(((↑(flatWt (Fin (2 * n)))).dens fun σ => ∏ e, S.base.J (↑σ (E e).1) (↑σ (E e).2)).mass ^ S.θ ^ S.L1) -/ positivity

theorem Gauge.Site.value_le (h : G.Site D F) (q1 : G.q < 1) {K : ℝ≥0} (K1 : 1 < K) (hK : K ≤ G.K) :
    value * (G.m * Real.log G.q) ≤ 6 + F + 27 * Real.log K := by
  classical
  have ε0 : 0 < Real.log K := Real.log_pos K1
  obtain ⟨ν, ν0, κ, κ0, κ1, hκ⟩ := exists_quench D F ε0
  --> ν : ℝ≥0;  ν0 : ν > 0;  κ : ℝ;  κ0 : 0 < κ;  κ1 : κ < 1
  --> hκ : ∀ (s : ℕ → ℝ), ∑ d ∈ range D, poi d * s d ≤ F → ∑ d ∈ range D, poi d * (↑(min 1 (ex (s d) + ν) ^ κ) - 1) ≤ κ * (F + 2 * Real.log ↑K)
  obtain ⟨S, hS⟩ := Setup.exists_fine K1 hK
  --> S : Setup G;  hS : S.Fine K
  obtain ⟨A0, η, η0, good⟩ := hS.good
  --> A0 : Finset (Probe (Option S.Θ));  η : ℝ≥0;  η0 : η > 0
  --> good : ∀ (Y : Sys) (r : Test (Option S.Θ) → ℝ≥0), Bal G.ρ (Y.spin S.base.L) → (∀ (o p : Test (Option S.Θ)), o.1 ∈ A0 → p.1 ∈ A0 → nndist (S.base.table Y S.base.w' S.base.w' o p) (r o * r p) ≤ η) → ∃ π ∈ G.C, S.base.edge Y ≤ K ^ 6 * (∑ t, π t * r (S.base.plain (Sum.inr (Sum.inl t)))) ^ 2
  obtain ⟨A, sub, hA⟩ : ∃ A, A0 ⊆ A ∧ ∀ a, (S.base.plain a).1 ∈ A := ⟨A0 ∪ univ.image fun a => (S.base.plain a).1, by simp⟩
  have : Nonempty A := ⟨⟨_, hA S.base.nil⟩⟩
  let emb (t) : A := ⟨_, hA (.inr (.inl t))⟩
  obtain ⟨δ, δ0, δ1, δ2⟩ : ∃ δ > 0, 2 + ∑ _ : A, δ < ex 1 ∧ D * ∑ _ : A, δ < ν := Eventually.exists_gt <| by
    --> ⊢ ∀ᶠ (x : ℝ≥0) in 𝓝 0, 2 + ∑ x_1, x < ex 1 ∧ ↑D * ∑ x_1, x < ν
    apply Eventually.and <;> refine (isOpen_lt (by fun_prop) (by fun_prop)).mem_nhds ?_
    --> ⊢ 0 ∈ {b | 2 + ∑ x, b < ex 1}
    exacts [by simpa [← NNReal.coe_lt_coe] using Real.exp_one_gt_two, by simpa]
  --> δ : ℝ≥0;  δ0 : δ > 0;  δ1 : 2 + ∑ x, δ < ex 1;  δ2 : ↑D * ∑ x, δ < ν
  obtain ⟨e, e0, H⟩ := S.base.iterate (pr := Subtype.val) (emb := emb) κ0 κ1 K1 δ0 η0 (G.ρ1.trans_eq (S.rpow_L _).symm)
    h.conv h.bdd fun Y r bal h => by
      --> Y : Sys;  r : Obs (↥A) S.Θ → ℝ≥0;  bal : Bal G.ρ (Y.spin S.base.L)
      --> h : ∀ (o p : Obs (↥A) S.Θ), nndist (S.base.table Y S.base.w' S.base.w' (↑o.1, o.2) (↑p.1, p.2)) (r o * r p) ≤ η
      --> ⊢ ∃ π ∈ G.C, S.base.edge Y ≤ K ^ 6 * (∑ t, π t * r (emb t, fun x x_1 => true)) ^ 2
      have := good Y (fun o => if h : o.1 ∈ A then r (⟨_, h⟩, o.2) else 0) bal
        fun o p a b => by simpa only [sub a, sub b, dite_true] using h (⟨_, sub a⟩, o.2) (⟨_, sub b⟩, p.2)
      --> this : ∃ π ∈ G.C, S.base.edge Y ≤ K ^ 6 * (∑ t, π t * if h : (S.base.plain (Sum.inr (Sum.inl t))).1 ∈ A then r (⟨(S.base.plain (Sum.inr (Sum.inl t))).1, h⟩, (S.base.plain (Sum.inr (Sum.inl t))).2) else 0) ^ 2
      simp only [hA, dite_true] at this; /-> this : ∃ π ∈ G.C, S.base.edge Y ≤ K ^ 6 * (∑ x, π x * r (⟨(S.base.plain (Sum.inr (Sum.inl x))).1, ⋯⟩, (S.base.plain (Sum.inr (Sum.inl x))).2)) ^ 2 -/ exact this
  --> e : ℝ;  e0 : e > 0
  --> H : ∀ᶠ (M : ℕ) in atTop, ∀ (V : Type) [inst : Fintype V] [Nonempty V] (W : Wt V) (R : ℝ≥0), S.base.Bound Subtype.val emb G.C κ e δ (dirac W) (2 * M) R → S.base.Bound Subtype.val emb G.C κ e δ (S.base.addEdge^[M] (dirac W)) 0 (R * ((K ^ 9) ^ M) ^ κ)
  have hy := mul_neg_of_pos_of_neg G.m0 (Real.log_neg (x := G.q) G.q0 q1)
  --> hy : G.m * Real.log ↑G.q < 0
  have two : (2 ^ S.θ ^ S.L1) ^ G.m ≤ K := le_trans (b := 2 ^ S.θ ^ S.L1)
    (Real.rpow_le_self_of_one_le (Real.one_le_rpow one_le_two (pow_pos S.θ0 _).le) G.m1.le)
    ((le_mul_of_one_le_right' (NNReal.one_le_rpow_of_pos_of_le_one_of_nonpos G.q0 q1.le (sub_neg.2 S.θ1).le)).trans hS.lt.le)
  rw [← div_le_iff_of_neg hy]
  --> ⊢ (6 + F + 27 * Real.log ↑K) / (G.m * Real.log ↑G.q) ≤ value
  refine le_limsup_of_frequently_le (Eventually.frequently ?_) (isBoundedUnder_of_eventually_le (a := 3) ?_)
  swap
  --> ⊢ ∀ᶠ (x : ℕ) in atTop, Problem.meanLeast x / (2 * ↑x) ≤ 3
  · filter_upwards [eventually_gt_atTop 0] with n hn
    --> n : ℕ;  hn : 0 < n  ⊢ Problem.meanLeast n / (2 * ↑n) ≤ 3
    have : NeZero n := ⟨hn.ne'⟩
    refine (div_le_iff₀ (by positivity)).2 (expect_le univ_nonempty fun G _ => ?_)
    --> h : G✝.Site D F;  q1 : G✝.q < 1;  hK : K ≤ G✝.K;  S : Setup G✝
    --> good : ∀ (Y : Sys) (r : Test (Option S.Θ) → ℝ≥0), Bal G✝.ρ (Y.spin S.base.L) → … → ∃ π ∈ G✝.C, …
    --> H : ∀ᶠ (M : ℕ) in atTop, ∀ (V : Type) [inst : Fintype V] [Nonempty V] (W : Wt V) (R : ℝ≥0), S.base.Bound Subtype.val emb G✝.C κ e δ (dirac W) (2 * M) R → S.base.Bound Subtype.val emb G✝.C κ e δ (S.base.addEdge^[M] (dirac W)) 0 (R * ((K ^ 9) ^ M) ^ κ)
    --> hy : G✝.m * Real.log ↑G✝.q < 0;  two : (2 ^ S.θ ^ S.L1) ^ G✝.m ≤ K;  G : Problem.Edges n
    --> x✝ : G ∈ univ  ⊢ ↑(Problem.least G) ≤ 3 * (2 * ↑n)
    obtain ⟨S, -, hG⟩ := Half.Itp.exists_least G
    --> hS : S✝.Fine K;  A0 : Finset (Probe (Option S✝.Θ))
    --> good : ∀ (Y : Sys) (r : Test (Option S✝.Θ) → ℝ≥0), Bal G✝.ρ (Y.spin S✝.base.L) → (∀ (o p : Test (Option S✝.Θ)), o.1 ∈ A0 → p.1 ∈ A0 → nndist (S✝.base.table Y S✝.base.w' S✝.base.w' o p) (r o * r p) ≤ η) → ∃ π ∈ G✝.C, S✝.base.edge Y ≤ K ^ 6 * (∑ t, π t * r (S✝.base.plain (Sum.inr (Sum.inl t)))) ^ 2
    --> A : Finset (Probe (Option S✝.Θ));  hA : ∀ (a : S✝.Θ), (S✝.base.plain a).1 ∈ A
    --> H : ∀ᶠ (M : ℕ) in atTop, ∀ (V : Type) [inst : Fintype V] [Nonempty V] (W : Wt V) (R : ℝ≥0), S✝.base.Bound Subtype.val emb G✝.C κ e δ (dirac W) (2 * M) R → S✝.base.Bound Subtype.val emb G✝.C κ e δ (S✝.base.addEdge^[M] (dirac W)) 0 (R * ((K ^ 9) ^ M) ^ κ)
    --> two : (2 ^ S✝.θ ^ S✝.L1) ^ G✝.m ≤ K;  S : Finset (Fin (2 * n))
    --> hG : Problem.width G S = Problem.least G
    norm_cast
    --> ⊢ Problem.least G ≤ 3 * (2 * n)
    exact hG ▸ (card_le_univ _).trans (by simp; omega)
  --> ⊢ ∀ᶠ (x : ℕ) in atTop, (6 + F + 27 * Real.log ↑K) / (G.m * Real.log ↑G.q) ≤ Problem.meanLeast x / (2 * ↑x)
  obtain ⟨n0, H⟩ := eventually_atTop.1 (H.and (Half.Itp.poisson_le D (mul_pos κ0 ε0)))
  --> n0 : ℕ
  filter_upwards [eventually_gt_atTop n0] with n hn
  --> n : ℕ;  hn : n0 < n
  --> ⊢ (6 + F + 27 * Real.log ↑K) / (G.m * Real.log ↑G.q) ≤ Problem.meanLeast n / (2 * ↑n)
  have n0 := hn.pos
  --> hn : n0✝ < n;  n0 : 0 < n
  have : NeZero n := ⟨n0.ne'⟩
  have : Nonempty (Cfg (Fin (2 * n))) := by
    obtain ⟨-, σ, h⟩ := Pi.lt_def.1 (Half.Itp.bal_pos n)
    --> σ : Fin (2 * n) → Bool;  h : 0 σ < Half.Itp.bal n σ
    exact (exists_cfg (ite_ne_right_iff.1 h.ne').1).nonempty
  obtain ⟨π, hπ⟩ := h.ne
  --> π : T → ℝ≥0;  hπ : π ∈ G.C
  have := (S.start _ κ0 _ _ n0).trans <| NNReal.coe_le_coe.2 <| (H (5 * n) (by omega)).1 _ _
    (((K * ex 1) ^ (2 * n) * ex 1 ^ (2 * (5 * n))) ^ κ * ex (2 * n * (κ * Real.log K + κ * (F + 2 * Real.log K))))
    (fun π hπ c hc => ?_) π hπ 1 le_rfl
  --> this : Real.exp (G.m * κ * Real.log ↑G.q * Problem.meanLeast n) ≤ ↑(((K * ex 1) ^ (2 * n) * ex 1 ^ (2 * (5 * n))) ^ κ * ex (2 * ↑n * (κ * Real.log ↑K + κ * (F + 2 * Real.log ↑K))) * ((K ^ 9) ^ (5 * n)) ^ κ)
  · push_cast at this
    --> this : … ≤ ((↑K * Real.exp 1) ^ (2 * n) * Real.exp 1 ^ (2 * (5 * n))) ^ κ * Real.exp … * ((↑K ^ 9) ^ (5 * n)) ^ κ
    rw [← Real.log_le_log_iff (by positivity) (by positivity)] at this
    --> this : Real.log (Real.exp …) ≤ Real.log (… * ((↑K ^ 9) ^ (5 * n)) ^ κ)
    simp (disch := positivity) only [Real.log_mul, Real.log_rpow, Real.log_pow, Real.log_exp] at this
    --> this : G.m * κ * Real.log ↑G.q * Problem.meanLeast n ≤ κ * (↑(2 * n) * (Real.log ↑K + 1) + ↑(2 * (5 * n)) * 1) + 2 * ↑n * … + κ * (↑(5 * n) * (↑9 * Real.log ↑K))
    rw [div_le_iff_of_neg hy, div_mul_eq_mul_div, div_le_iff₀ (by positivity), ← mul_le_mul_iff_right₀ κ0]
    --> ⊢ κ * (Problem.meanLeast n * (G.m * Real.log ↑G.q)) ≤ κ * ((6 + F + 27 * Real.log ↑K) * (2 * ↑n))
    push_cast at this; /-> this : … ≤ κ * (2 * ↑n * (Real.log ↑K + 1) + 2 * (5 * ↑n) * 1) + … + κ * (5 * ↑n * (9 * Real.log ↑K)) -/ linarith [show 0 < κ * n * Real.log K by positivity]
  --> hπ✝ : π✝ ∈ G.C;  c : Obs (↥A) S.Θ → ℝ≥0;  hc : c ≤ 1
  --> ⊢ S.base.total Subtype.val κ (root emb δ π) (S.base.pert e c) (dirac (flatWt (Fin (2 * n)))) (2 * (5 * n)) ≤ ((K * ex 1) ^ (2 * n) * ex 1 ^ (2 * (5 * n))) ^ κ * ex (2 * ↑n * (κ * Real.log ↑K + κ * (F + 2 * Real.log ↑K)))
  obtain ⟨x, x1, x2, s, s1, s2⟩ := h.le π hπ
  --> x : Bool → ℝ≥0;  x1 : x true * x false = 1;  x2 : univ.sup x ^ G.m ≤ ex 1;  s : ℕ → ℝ
  --> s1 : ∀ d < D, (↑(mpi fun x => ofFun π) fun t => (↑(mpi fun p => G.lam (t p)) fun u => univ.sup fun σ => x σ * ∏ p, G.wt (u p) σ) ^ G.m) ≤ ex 1 ^ d * ex 1 * ex (s d)
  --> s2 : ∑ d ∈ range D, poi d * s d ≤ F
  have e1 : 1 ≤ ex 1 := (le_add_right one_le_two).trans δ1.le
  have m1 : (root emb δ π).mass ≤ ex 1 := by grw [← δ1, ← h.bdd π hπ]; /-> ⊢ (root emb δ π).mass ≤ ∑ t, π t + ∑ x, δ -/ simp [root]
  have b (d) (a : Fin d → A) := (S.star_le x2 (a · |>.1)).trans (mul_le_mul_left two _)
  --> b : ∀ (d : ℕ) (a : Fin d → ↥A), (S.base.star S.base.w' (fun x_1 => x x_1 ^ (S.θ ^ S.L1)⁻¹) fun x => ↑(a x)) ≤ K * ex 1
  have star (d) : mpi (fun _ : Fin d => root emb δ π) (fun a => S.base.star S.base.w' (x · ^ (S.θ ^ S.L1)⁻¹) (a · |>.1)) ≤
      K * ex 1 * ex 1 ^ d * if d < D then min 1 (ex (s d) + ν) else 1 := by
    have := (mpi fun _ => root emb δ π).mono (b d)
    --> this : (↑(mpi fun x => root emb δ π) fun a => S.base.star S.base.w' (fun x_1 => x x_1 ^ (S.θ ^ S.L1)⁻¹) fun x => ↑(a x)) ≤ ↑(mpi fun x => root emb δ π) fun a => K * ex 1
    grw [Meas.const, mass_mpi, Fin.prod_const, m1, mul_comm, ← mul_one (_ * _)] at this
    --> this : … ≤ K * ex 1 * ex 1 ^ d * 1
    split_ifs with hd
    swap; /-> hd : ¬d < D  ⊢ … ≤ K * ex 1 * ex 1 ^ d * 1 -/ · exact this
    --> hd : d < D  ⊢ … ≤ K * ex 1 * ex 1 ^ d * min 1 (ex (s d) + ν)
    rw [mul_min]
    --> ⊢ … ≤ min (K * ex 1 * ex 1 ^ d * 1) (K * ex 1 * ex 1 ^ d * (ex (s d) + ν))
    refine le_min this ((mpi_plus_le e1 m1 (b d)).trans ?_)
    --> ⊢ (↑(mpi fun x => (ofFun π).map emb) …) + ↑d * (ofFun fun x => δ).mass * (ex 1 ^ d * (K * ex 1)) ≤ K * ex 1 * ex 1 ^ d * (ex (s d) + ν)
    grw [mpi_map, Meas.mono _ S.star_plain]
    --> ⊢ (↑(mpi fun x => ofFun π) fun a => (2 ^ S.θ ^ S.L1 * ↑(mpi fun p => G.lam (a p)) fun u => univ.sup fun σ => x σ * ∏ p, G.wt (u p) σ) ^ G.m) + … ≤ …
    simp only [NNReal.mul_rpow, Meas.const_mul]
    --> ⊢ ((2 ^ S.θ ^ S.L1) ^ G.m * ↑(mpi fun x => ofFun π) fun a => (↑(mpi fun p => G.lam (a p)) …) ^ G.m) + … ≤ …
    grw [two, s1 d hd, ← δ2, ← hd, mass_ofFun]; apply le_of_eq; /-> ⊢ K * (ex 1 ^ d * ex 1 * ex (s d)) + (↑d * ∑ a, δ) * (ex 1 ^ d * (K * ex 1)) = K * ex 1 * ex 1 ^ d * (ex (s d) + ↑d * ∑ x, δ) -/ ring
  --> star : ∀ (d : ℕ), (↑(mpi fun x => root emb δ π) fun a => S.base.star S.base.w' (fun x_1 => x x_1 ^ (S.θ ^ S.L1)⁻¹) fun x => ↑(a x)) ≤ K * ex 1 * ex 1 ^ d * if d < D then min 1 (ex (s d) + ν) else 1
  simp only [Base.total, dirac_int]
  --> ⊢ (↑(mpi fun x => unif (Fin (2 * n))) fun i => S.base.Z Subtype.val (root emb δ π) (S.base.pert e c) (flatWt (Fin (2 * n))) i ^ κ) ≤ …
  refine (Meas.mono _ fun i => NNReal.rpow_le_rpow ((S.base.Z_le _ i _ (S.base.pert_le e0 c)
    (by simp [← NNReal.mul_rpow, x1])).trans (prod_le_prod' fun _ _ => star _)) κ0.le).trans ?_
  --> ⊢ (↑(mpi fun x => unif (Fin (2 * n))) fun i => (∏ i_1, K * ex 1 * ex 1 ^ (Half.Itp.deg i) i_1 * if (Half.Itp.deg i) i_1 < D then min 1 (ex (s ((Half.Itp.deg i) i_1)) + ν) else 1) ^ κ) ≤ …
  generalize K * ex 1 = k
  --> k : ℝ≥0
  --> ⊢ (↑(mpi fun x => unif (Fin (2 * n))) fun i => (∏ i_1, k * ex 1 ^ (Half.Itp.deg i) i_1 * …) ^ κ) ≤ (k ^ (2 * n) * ex 1 ^ (2 * (5 * n))) ^ κ * …
  simp only [prod_mul_distrib, prod_pow_eq_pow_sum, Half.Itp.sum_deg, Fin.prod_const, NNReal.mul_rpow, Meas.const_mul]
  --> ⊢ ((k ^ (2 * n)) ^ κ * (ex 1 ^ (2 * (5 * n))) ^ κ * ↑(mpi fun x => unif (Fin (2 * n))) fun a => (∏ x, if (Half.Itp.deg a) x < D then min 1 (ex (s ((Half.Itp.deg a) x)) + ν) else 1) ^ κ) ≤ (k ^ (2 * n)) ^ κ * (ex 1 ^ (2 * (5 * n))) ^ κ * …
  gcongr
  --> ⊢ (↑(mpi fun x => unif (Fin (2 * n))) …) ≤ …
  have := (H (2 * n) (by omega)).2 (2 * (5 * n)) (by omega) (fun d => ((if d < D then min 1 (ex (s d) + ν) else 1) ^ κ : ℝ≥0))
    (fun _ => NNReal.coe_nonneg _) fun d => NNReal.rpow_le_one (ite_le_one (by simp) le_rfl) κ0.le
  --> this : ∑ i, ∏ v, ↑((if (Half.Itp.deg i) v < D then min 1 (ex (s ((Half.Itp.deg i) v)) + ν) else 1) ^ κ) ≤ ↑(2 * n) ^ (2 * (5 * n)) * Real.exp (↑(2 * n) * (κ * Real.log ↑K + ∑ d ∈ range D, poi d * (↑((if d < D then min 1 (ex (s d) + ν) else 1) ^ κ) - 1)))
  rw [sum_congr (s₁ := range D) rfl fun d hd => by rw [if_pos (mem_range.1 hd)]] at this
  --> this : … ≤ ↑(2 * n) ^ (2 * (5 * n)) * Real.exp (↑(2 * n) * (κ * Real.log ↑K + ∑ d ∈ range D, poi d * (↑(min 1 (ex (s d) + ν) ^ κ) - 1)))
  grw [hκ s s2, ← inv_mul_le_iff₀ (by positivity)] at this
  --> this : (↑(2 * n) ^ (2 * (5 * n)))⁻¹ * … ≤ Real.exp (↑(2 * n) * (κ * Real.log ↑K + κ * (F + 2 * Real.log ↑K)))
  rw [← NNReal.coe_le_coe, Meas.eq_sum]
  --> ⊢ ↑(∑ a, (mpi fun x => unif (Fin (2 * n))).wt a * …) ≤ ↑(ex …)
  refine le_of_eq_of_le ?_ (this.trans_eq ?_) <;> simp [mpi, unif, Meas.wt, mul_sum, ← NNReal.finsetProd_rpow, ← inv_pow]

end
end Nest

end

section -- T.Interp



/-! The two-level interpolation theorem. -/

namespace Nest
open Finset Filter Topology
open scoped NNReal
noncomputable section
set_option maxHeartbeats 400000

open Real

variable {U T : Type} [Fintype U] [Fintype T] {y m : ℝ} (h : U → ℝ)

def sg (σ : Bool) (x : ℝ) : ℝ := if σ then x else -x

def atomW (u : U) (σ : Bool) : ℝ≥0 := ex (sg σ (h u) - |h u|)

lemma ex_add (a b) : ex (a + b) = ex a * ex b := by ext; simp [exp_add]

lemma ex_le {a b} : ex a ≤ ex b ↔ a ≤ b := by simp [← NNReal.coe_le_coe]

lemma sup_ex (a b) : univ.sup (fun σ => ex (sg σ a - b)) = ex (|a| - b) := by
  rcases le_total a 0 with h | h <;> simp [sg, abs_of_nonneg, abs_of_nonpos, ex_le, h]

lemma dot_atomW (u v) : (dot (atomW h) u v : ℝ) = exp |h u + h v| / (exp |h u| * exp |h v|) := by
  rw [← exp_add, ← exp_sub, ← coe_ex, ← sup_ex, dot]
  --> ⊢ ↑(univ.sup fun σ => atomW h u σ * atomW h v σ) = ↑(univ.sup fun σ => ex (sg σ (h u + h v) - (|h u| + |h v|)))
  congr; /-> ⊢ (fun σ => atomW h u σ * atomW h v σ) = fun σ => ex (sg σ (h u + h v) - (|h u| + |h v|)) -/ ext (_ | _) <;> simp [atomW, sg, ← exp_add] <;> ring

/-- A survey, with the mass of each atom scaled by its largest weight. -/
def unW (x : Meas U) (u : U) : ℝ := x.wt u / exp |h u|

lemma probe_unW (x v) : Two.probe h (unW h x) (h v) = exp |h v| * x (dot (atomW h) · v) := by
  simp [Two.probe, x.eq_sum, mul_sum, dot_atomW, unW]; congr! 1; /-> a✝ : x✝ ∈ univ  ⊢ ↑(x.wt x✝) / rexp |h x✝| * rexp |h x✝ + h v| = rexp |h v| * (↑(x.wt x✝) * (rexp |h x✝ + h v| / (rexp |h x✝| * rexp |h v|))) -/ field_simp

lemma J_unW (x z) : Two.J h (unW h x) (unW h z) = x fun u => z (dot (atomW h) u) := by
  rw [x.comm, z.eq_sum]; /-> ⊢ Two.J h (unW h x) (unW h z) = ↑(∑ a, z.wt a * ↑x fun a_1 => dot (atomW h) a_1 a) -/ simp [Two.J, probe_unW, unW, ← mul_assoc]

lemma probe_smul (c : ℝ) (a H) : Two.probe h (c • a) H = c * Two.probe h a H := by
  simp [Two.probe, mul_sum, mul_assoc]

lemma J_smul (c d : ℝ) (a b) : Two.J h (c • a) (d • b) = c * d * Two.J h a b := by
  simp [Two.J, probe_smul, mul_sum]; congr! 1; /-> x✝ : U;  a✝ : x✝ ∈ univ  ⊢ d * b x✝ * (c * Two.probe h a (h x✝)) = c * d * (b x✝ * Two.probe h a (h x✝)) -/ ring

variable {h} {lam : T → U → ℝ} {C : Set (T → ℝ)} {D : ℕ} {L : ℝ} (H : Two.Cert y m h lam C D L)
include H

lemma exists_atoms {z : ℝ≥0} (z0 : ex (-y) ≤ z) (z1 : z ≤ ex y) : ∃ ξ : Meas U,
    (∀ σ, ξ (atomW h · σ) = cond σ z 1) ∧ ∀ v, ∃ σ, ξ (dot (atomW h) · v) = ξ (atomW h · σ * atomW h v σ) := by
  obtain ⟨t, ht⟩ := H.h_top
  --> t : U;  ht : h t = y / 2
  obtain ⟨s, hs⟩ := H.h_neg t
  --> s : U;  hs : h s = -h t
  let ρ (u) := ex (2 * h u)
  obtain ⟨u, u1, u2⟩ := Set.exists_max_image {u | ρ u ≤ z} ρ (Set.toFinite _) ⟨s, le_trans (ex_le.2 (by linarith)) z0⟩
  --> u : U;  u1 : u ∈ {u | ρ u ≤ z};  u2 : ∀ b ∈ {u | ρ u ≤ z}, ρ b ≤ ρ u
  obtain ⟨w, w1, w2⟩ := Set.exists_min_image {u | z ≤ ρ u} ρ (Set.toFinite _) ⟨t, z1.trans (ex_le.2 (by linarith))⟩
  --> w : U;  w1 : w ∈ {u | z ≤ ρ u};  w2 : ∀ b ∈ {u | z ≤ ρ u}, ρ w ≤ ρ b
  obtain ⟨a, b, -, -, ab, e⟩ : z ∈ segment ℝ≥0 (ρ u) (ρ w) := NNReal.Icc_subset_segment ⟨u1, w1⟩
  refine ⟨(((dirac u).smul (ex (h u + |h u|))).smul a).plus (((dirac w).smul (ex (h w + |h w|))).smul b), fun σ => ?_,
    fun v => ?_⟩
  --> σ : Bool
  --> ⊢ (↑((((dirac u).smul (ex (h u + |h u|))).smul a).plus (((dirac w).smul (ex (h w + |h w|))).smul b)) fun x => atomW h x σ) = bif σ then z else 1
  · cases σ <;> simp [atomW, sg, ← ex_add, ← e, ρ, two_mul]; /-> ⊢ a * ex 0 + b * ex 0 = 1 -/ simpa [ex]
  --> v : U
  --> ⊢ ∃ σ, (↑((((dirac u).smul (ex (h u + |h u|))).smul a).plus (((dirac w).smul (ex (h w + |h w|))).smul b)) fun x => dot (atomW h) x v) = ↑((((dirac u).smul (ex (h u + |h u|))).smul a).plus (((dirac w).smul (ex (h w + |h w|))).smul b)) fun x => atomW h x σ * atomW h v σ
  obtain ⟨v', hv⟩ := H.h_neg v
  --> v' : U;  hv : h v' = -h v
  rcases le_total (ρ v') z with c | c
  --> c : ρ v' ≤ z
  · have c := u2 v' c
    --> c : ρ v' ≤ ρ u
    have d := ex_le.1 (c.trans (le_trans u1 w1))
    --> d : 2 * h v' ≤ 2 * h w
    refine ⟨true, ?_⟩
    --> ⊢ … = … fun x => atomW h x true * atomW h v true
    simp [dot]; /-> ⊢ a * (ex (h u + |h u|) * max (atomW h u true * atomW h v true) (atomW h u false * atomW h v false)) + b * (ex (h w + |h w|) * max (atomW h w true * atomW h v true) (atomW h w false * atomW h v false)) = a * (ex (h u + |h u|) * (atomW h u true * atomW h v true)) + b * (ex (h w + |h w|) * (atomW h w true * atomW h v true)) -/ rw [max_eq_left, max_eq_left] <;> simp [atomW, sg, ← ex_add, ex_le] <;> linarith [ex_le.1 c]
  --> c : z ≤ ρ v'
  · have c := w2 v' c
    --> c : ρ w ≤ ρ v'
    have d := ex_le.1 ((le_trans u1 w1).trans c)
    --> d : 2 * h u ≤ 2 * h v'
    refine ⟨false, ?_⟩
    --> ⊢ … = … fun x => atomW h x false * atomW h v false
    simp [dot]; /-> ⊢ a * (ex (h u + |h u|) * max (atomW h u true * atomW h v true) (atomW h u false * atomW h v false)) + b * (ex (h w + |h w|) * max (atomW h w true * atomW h v true) (atomW h w false * atomW h v false)) = a * (ex (h u + |h u|) * (atomW h u false * atomW h v false)) + b * (ex (h w + |h w|) * (atomW h w false * atomW h v false)) -/ rw [max_eq_right, max_eq_right] <;> simp [atomW, sg, ← ex_add, ex_le] <;> linarith [ex_le.1 c]

lemma rounds : Rounds (ex (-y)) (atomW h) := by
  intro x
  --> x : Bool → ℝ≥0
  --> ⊢ ∃ ξ, (∀ (σ τ : Bool), x σ * cutW (ex (-y)) σ τ ≤ ↑ξ fun x => atomW h x τ) ∧ ∀ (v : U), ∃ σ, (↑ξ fun x => dot (atomW h) x v) ≤ x σ * atomW h v σ
  have q1 : ex (-y) ≤ 1 := by simp [ex, H.y_pos.le]
  have q2 : 1 ≤ ex y := by simp [ex, H.y_pos.le]
  have q3 : ex y * ex (-y) = 1 := by rw [← ex_add]; /-> ⊢ ex (y + -y) = 1 -/ simp [ex]
  let c (σ) := max (x σ) (ex (-y) * x !σ)
  have hc (σ) : ex (-y) * c σ ≤ c !σ := by simp [c, mul_max, -le_sup_iff]; grw [← le_max_left, q1]; /-> ⊢ 1 * (1 * x !σ) ≤ x !σ -/ simp
  obtain ⟨z, ⟨z0, z1⟩, (e : _ * _ = _)⟩ := intermediate_value_Icc (q1.trans q2) (f := (· * c false)) (by fun_prop)
    (show c true ∈ _ from ⟨hc false, by simpa [← mul_assoc, q3] using mul_le_mul_right (hc true) (ex y)⟩)
  --> z : ℝ≥0;  e : z * c false = c true;  z0 : ex (-y) ≤ z;  z1 : z ≤ ex y
  obtain ⟨ξ, h1, h2⟩ := exists_atoms H z0 z1
  --> ξ : Meas U;  h1 : ∀ (σ : Bool), (↑ξ fun x => atomW h x σ) = bif σ then z else 1
  --> h2 : ∀ (v : U), ∃ σ, (↑ξ fun x => dot (atomW h) x v) = ↑ξ fun x => atomW h x σ * atomW h v σ
  have e (σ) : c false * ξ (atomW h · σ) = c σ := by cases σ <;> simp [h1, ← e, mul_comm]
  refine ⟨ξ.smul (c false), fun σ τ => le_trans ?_ (e τ).ge, fun v => ?_⟩
  --> σ τ : Bool  ⊢ x σ * cutW (ex (-y)) σ τ ≤ c τ
  · cases σ <;> cases τ <;> simp [c, cutW, mul_comm]
  --> v : U  ⊢ ∃ σ, (↑(ξ.smul (c false)) fun x => dot (atomW h) x v) ≤ x σ * atomW h v σ
  obtain ⟨σ, h2⟩ := h2 v
  --> σ : Bool;  h2 : (↑ξ fun x => dot (atomW h) x v) = ↑ξ fun x => atomW h x σ * atomW h v σ
  rw [Meas.smul_int, h2, ξ.mul_const, ← mul_assoc, e]
  --> ⊢ ∃ σ_1, c σ * atomW h v σ ≤ x σ_1 * atomW h v σ_1
  rcases max_choice (x σ) (ex (-y) * x !σ) with e | e <;> simp only [c, e]
  --> e : max (x σ) (ex (-y) * x !σ) = x σ  ⊢ ∃ σ_1, x σ * atomW h v σ ≤ x σ_1 * atomW h v σ_1
  · exact ⟨σ, le_rfl⟩
  --> e : max (x σ) (ex (-y) * x !σ) = ex (-y) * x !σ
  --> ⊢ ∃ σ_1, (ex (-y) * x !σ) * atomW h v σ ≤ x σ_1 * atomW h v σ_1
  refine ⟨!σ, ?_⟩
  --> ⊢ (ex (-y) * x !σ) * atomW h v σ ≤ (x !σ) * atomW h v !σ
  rw [mul_comm (ex _), mul_assoc, atomW, ← ex_add]
  --> ⊢ (x !σ) * ex (-y + (sg σ (h v) - |h v|)) ≤ (x !σ) * atomW h v !σ
  exact mul_le_mul_right (ex_le.2 (by cases σ <;> simp [sg] <;> linarith [abs_le.1 (H.h_le v)])) _

lemma exists_low : ∃ ρ < ex (-y) ^ m, ∃ K > (1 : ℝ≥0), ∃ low : U → ℝ≥0,
    (∀ u p, p.mass = 1 → Bal ρ p → low u ≤ p (atomW h u · ^ m)) ∧
    ∀ u, h u ≠ 0 → K < exp (m * |h u| * ((exp (m * y) - 1) / 2)) * (exp |h u| ^ m * low u) := by
  have m0 := H.m_pos
  --> m0 : 0 < m
  have e1 := one_lt_exp_iff.2 (mul_pos m0 H.y_pos)
  --> e1 : 1 < rexp (m * y)
  have e2 : (ex (-y) ^ m : ℝ≥0) = (exp (m * y))⁻¹ := by simp [← exp_mul, ← exp_neg, mul_comm]
  generalize exp (m * y) = E at *
  --> E : ℝ;  e1 : 1 < E;  e2 : ↑(ex (-y) ^ m) = E⁻¹
  --> ⊢ ∃ ρ < ex (-y) ^ m, ∃ K > 1, ∃ low, … ∧ ∀ (u : U), h u ≠ 0 → ↑K < rexp (m * |h u| * ((E - 1) / 2)) * (rexp |h u| ^ m * ↑(low u))
  obtain ⟨b, b1, b2⟩ := exists_between (lt_min ((div_lt_one (by linarith)).2 (by linarith : E - 1 < E + 1))
    (by gcongr <;> linarith : _ < (E - 1) / 2))
  --> b : ℝ;  b1 : (E - 1) / (E + 1) < b;  b2 : b < min 1 ((E - 1) / 2)
  rw [lt_min_iff] at b2
  --> b2 : b < 1 ∧ b < (E - 1) / 2
  rw [div_lt_iff₀ (by linarith)] at b1
  --> b1 : E - 1 < b * (E + 1)
  have b0 : 0 < b := by nlinarith
  obtain ⟨ρ, hρ⟩ : ∃ ρ : ℝ≥0, ρ * (1 + b) = 1 - b :=
    ⟨⟨(1 - b) / (1 + b), div_nonneg (by linarith) (by linarith)⟩, div_mul_cancel₀ _ (by linarith)⟩
  refine ⟨ρ, by rw [← NNReal.coe_lt_coe, e2]; field_simp; nlinarith, Eventually.exists_gt <| Eventually.mono
    (eventually_all.2 fun u => eventually_imp_distrib_left.2 fun hu => ?_)
    fun K hK => ⟨fun u => ex (-(m * |h u| * (1 + b))), fun u p p1 bal => ?_, hK⟩⟩
  --> u : U;  hu : h u ≠ 0
  --> ⊢ ∀ᶠ (x : ℝ≥0) in 𝓝 1, ↑x < rexp (m * |h u| * ((E - 1) / 2)) * (rexp |h u| ^ m * ↑((fun u => ex (-(m * |h u| * (1 + b)))) u))
  · refine (isOpen_lt (by fun_prop) (by fun_prop)).mem_nhds ?_
    --> ⊢ 1 ∈ {b_1 | ↑b_1 < …}
    simp [← exp_mul, ← exp_add]; /-> ⊢ 0 < m * |h u| * ((E - 1) / 2) + (|h u| * m + -(m * |h u| * (1 + b))) -/ nlinarith [mul_pos m0 (abs_pos.2 hu)]
  --> K : ℝ≥0
  --> hK : ∀ (i : U), h i ≠ 0 → ↑K < rexp (m * |h i| * ((E - 1) / 2)) * (rexp |h i| ^ m * ↑((fun u => ex (-(m * |h u| * (1 + b)))) i))
  --> u : U;  p : Meas Bool;  p1 : p.mass = 1;  bal : Bal ρ p
  --> ⊢ (fun u => ex (-(m * |h u| * (1 + b)))) u ≤ ↑p fun x => atomW h u x ^ m
  have h1 := bal (ind true)
  --> h1 : (ρ * ↑p fun σ => ind (some true) !σ) ≤ ↑p (ind (some true))
  have h2 := bal (ind false)
  --> h2 : (ρ * ↑p fun σ => ind (some false) !σ) ≤ ↑p (ind (some false))
  simp only [Meas.mass, p.eq_sum, ← NNReal.coe_le_coe, ← NNReal.coe_inj] at *
  --> hK : ∀ (i : U), h i ≠ 0 → ↑K < rexp (m * |h i| * ((E - 1) / 2)) * (rexp |h i| ^ m * ↑(ex (-(m * |h i| * (1 + b)))))
  --> p1 : ↑(∑ a, p.wt a * 1) = ↑1
  --> h1 : ↑(ρ * ∑ a, p.wt a * ind (some true) !a) ≤ ↑(∑ a, p.wt a * ind (some true) a)
  --> h2 : ↑(ρ * ∑ a, p.wt a * ind (some false) !a) ≤ ↑(∑ a, p.wt a * ind (some false) a)
  --> ⊢ ↑(ex (-(m * |h u| * (1 + b)))) ≤ ↑(∑ a, p.wt a * atomW h u a ^ m)
  simp [ind, atomW, sg, ← exp_mul, -NNReal.coe_le_coe] at h1 h2 p1 ⊢
  --> h1 : ↑ρ * ↑(p.wt false) ≤ ↑(p.wt true);  h2 : ↑ρ * ↑(p.wt true) ≤ ↑(p.wt false)
  --> p1 : ↑(p.wt true) + ↑(p.wt false) = 1
  --> ⊢ rexp (-(m * |h u| * (1 + b))) ≤ ↑(p.wt true) * rexp ((h u - |h u|) * m) + ↑(p.wt false) * rexp ((-h u - |h u|) * m)
  refine le_trans (exp_le_exp.2 ?_) (convexOn_exp.2 trivial trivial (by simp) (by simp) p1)
  --> ⊢ -(m * |h u| * (1 + b)) ≤ ↑(p.wt true) • ((h u - |h u|) * m) + ↑(p.wt false) • ((-h u - |h u|) * m)
  have : |(p.wt false - p.wt true : ℝ)| ≤ b := by
    rw [eq_sub_of_add_eq p1] at h1 h2 ⊢; rw [abs_le]; /-> h1 : ↑ρ * ↑(p.wt false) ≤ 1 - ↑(p.wt false);  h2 : ↑ρ * (1 - ↑(p.wt false)) ≤ ↑(p.wt false)  ⊢ -b ≤ ↑(p.wt false) - (1 - ↑(p.wt false)) ∧ ↑(p.wt false) - (1 - ↑(p.wt false)) ≤ b -/ constructor <;> nlinarith only [h1, h2, hρ, ρ.coe_nonneg]
  have : m * ((p.wt false - p.wt true) * h u) ≤ m * (b * |h u|) := by grw [← this, ← abs_mul, ← le_abs_self]
  simp only [smul_eq_mul]; /-> ⊢ -(m * |h u| * (1 + b)) ≤ ↑(p.wt true) * ((h u - |h u|) * m) + ↑(p.wt false) * ((-h u - |h u|) * m) -/ linear_combination this + m * |h u| * p1

lemma exists_gauge : ∃ G : Gauge U T, G.q = ex (-y) ∧ G.m = m ∧ G.Site D (-(m * y * L) - 6) := by
  have m0 := H.m_pos
  --> m0 : 0 < m
  obtain ⟨z, hz⟩ := H.h_zero
  --> z : U;  hz : h z = 0
  obtain ⟨ρ, ρ1, K, K1, low, low1, low2⟩ := exists_low H
  --> ρ : ℝ≥0;  ρ1 : ρ < ex (-y) ^ m;  K : ℝ≥0;  K1 : K > 1;  low : U → ℝ≥0
  --> low1 : ∀ (u : U) (p : Meas Bool), p.mass = 1 → Bal ρ p → low u ≤ ↑p fun x => atomW h u x ^ m
  --> low2 : ∀ (u : U), h u ≠ 0 → ↑K < rexp (m * |h u| * ((rexp (m * y) - 1) / 2)) * (rexp |h u| ^ m * ↑(low u))
  have wz (σ) : atomW h z σ = 1 := by simp [atomW, hz, sg, ex]
  have this (t) : ∃ n > (0 : ℝ≥0), ∃ x : Meas U, x.mass = 1 ∧ lam t = (n : ℝ) • unW h x := by
    classical
    obtain ⟨a, u, b⟩ := Pi.lt_def.1 (H.lam_pos t)
    --> a : 0 ≤ lam t;  u : U;  b : 0 u < lam t u
    have : 0 < ofFun (lam t · |>.toNNReal) (ex |h ·|) := sum_pos_iff.2 ⟨u, by simpa [ex, exp_pos] using b⟩
    refine ⟨_, this, _, mass_tilt this, funext fun u => ?_⟩
    --> b : 0 u✝ < lam t u✝
    --> ⊢ lam t u = (↑(↑(ofFun fun x => (lam t x).toNNReal) fun x => ex |h x|) • unW h ((ofFun fun x => (lam t x).toNNReal).tilt fun x => ex |h x|)) u
    rw [Pi.smul_apply, smul_eq_mul, unW, Meas.wt, mul_div, ← NNReal.coe_mul, mul_tilt this]
    --> ⊢ lam t u = ↑(↑(ofFun fun x => (lam t x).toNNReal) fun a => ex |h a| * if a = u then 1 else 0) / rexp |h u|
    simpa using a u
  choose n n0 x x1 hx using this
  --> n : T → ℝ≥0;  n0 : ∀ (t : T), n t > 0;  x : T → Meas U;  x1 : ∀ (t : T), (x t).mass = 1
  --> hx : ∀ (t : T), lam t = ↑(n t) • unW h (x t)
  obtain rfl := funext hx
  --> H : Two.Cert y m h (fun x_1 => ↑(n x_1) • unW h (x x_1)) C D L
  --> hx : ∀ (t : T), (fun x_1 => ↑(n x_1) • unW h (x x_1)) t = ↑(n t) • unW h (x t)
  let C' := {μ : T → ℝ≥0 | (fun t => (μ t / n t ^ m : ℝ)) ∈ C}
  have sur {μ} (hμ : μ ∈ C) : ∃ μ' ∈ C', μ = fun t => (μ' t / n t ^ m : ℝ) := by
    lift μ to T → ℝ≥0 using H.nonneg μ hμ
    --> μ : T → ℝ≥0;  hμ : (fun i => ↑(μ i)) ∈ C
    --> ⊢ ∃ μ' ∈ C', (fun i => ↑(μ i)) = fun t => ↑(μ' t) / ↑(n t) ^ m
    use fun t => μ t * n t ^ m
    --> ⊢ (fun t => μ t * n t ^ m) ∈ C' ∧ (fun i => ↑(μ i)) = fun t => ↑((fun t => μ t * n t ^ m) t) / ↑(n t) ^ m
    simpa [C', (n0 _).ne', m0.ne']
  refine ⟨⟨_, ρ, K, m, atomW h, x, C', z, low, toNNReal_pos.2 (exp_pos _), ρ1, K1, m0, H.m_lt, fun u σ => ?_, wz, x1,
    rounds H, low1, fun ξ h1 h2 => ?_⟩, rfl, rfl, ?_, fun μ a μ' b s t _ _ st => ?_, fun μ hμ => ?_, fun μ hμ => ?_⟩
  --> u : U;  σ : Bool  ⊢ (rexp (-y)).toNNReal ≤ atomW h u σ ∧ atomW h u σ ≤ 1
  · rw [← wz σ, atomW, atomW, ← ex, ex_le, ex_le, hz]
    --> ⊢ -y ≤ sg σ (h u) - |h u| ∧ sg σ (h u) - |h u| ≤ sg σ 0 - |0|
    cases σ <;> constructor <;> simp [sg] <;> linarith only [H.h_le u, le_abs_self (h u), neg_abs_le (h u)]
  --> ξ : Meas (Meas U);  h1 : (↑ξ fun x => (↑x fun x => dot (atomW h) x z) ^ m) ≤ K
  --> h2 : ∀ (u : U), low u ≤ ↑ξ fun x => (↑x fun x => dot (atomW h) x u) ^ m
  --> ⊢ ∃ «π» ∈ C', (↑ξ fun y => ↑ξ fun x => (↑x fun u => ↑y (dot (atomW h) u)) ^ m) ≤ (∑ t, «π» t * ↑ξ fun x_1 => (↑x_1 fun u => ↑(x t) (dot (atomW h) u)) ^ m) ^ 2
  · obtain ⟨ι, _, w, v, e⟩ := ξ.fin
    --> ι : Type;  w✝ : Fintype ι;  w : ι → ℝ≥0;  v : ι → Meas U
    --> e : ∀ (f : Meas U → ℝ≥0), ↑ξ f = ∑ i, w i * f (v i)
    have e1 (u) : ∑ i, Two.probe h ((w i ^ m⁻¹ : ℝ) • unW h (v i)) (h u) ^ m =
        exp |h u| ^ m * ξ fun x => x (dot (atomW h) · u) ^ m := by
      simp (disch := positivity) [probe_smul, probe_unW, mul_rpow, e, mul_sum, mul_left_comm]
    obtain ⟨μ, hμ, h3⟩ := H.resp ι (fun i => (w i ^ m⁻¹ : ℝ) • unW h (v i)) (fun i u => by simp [unW]; positivity) fun u => by
      --> u : U
      --> ⊢ ∑ i, Two.probe h (↑(w i) ^ m⁻¹ • unW h (v i)) 0 ^ m ≤ rexp (m * |h u| * ((rexp (m * y) - 1) / 2)) * ∑ i, Two.probe h (↑(w i) ^ m⁻¹ • unW h (v i)) (h u) ^ m
      by_cases hu : h u = 0
      --> hu : h u = 0
      · simp [hu]
      --> hu : ¬h u = 0
      grw [← hz, e1, e1, h1, ← h2, ← low2 u hu]; /-> ⊢ rexp |h z| ^ m * ↑K ≤ ↑K -/ simp [hz]
    --> μ : T → ℝ;  hμ : μ ∈ C
    --> h3 : ∑ i, ∑ j, Two.J h (↑(w i) ^ m⁻¹ • unW h (v i)) (↑(w j) ^ m⁻¹ • unW h (v j)) ^ m ≤ (∑ t, μ t * ∑ i, Two.J h (↑(w i) ^ m⁻¹ • unW h (v i)) (↑(n t) • unW h (x t)) ^ m) ^ 2
    obtain ⟨μ, hμ, rfl⟩ := sur hμ
    --> μ : T → ℝ≥0;  hμ✝ : μ ∈ C';  hμ : (fun t => ↑(μ t) / ↑(n t) ^ m) ∈ C
    --> h3 : … ≤ (∑ t, (fun t => ↑(μ t) / ↑(n t) ^ m) t * …) ^ 2
    refine ⟨μ, hμ, NNReal.coe_le_coe.1 ?_⟩
    --> ⊢ ↑… ≤ ↑((∑ t, μ t * …) ^ 2)
    simp (disch := positivity) only [J_smul, J_unW, mul_rpow, rpow_inv_rpow] at h3
    --> h3 : ∑ x, ∑ x_1, ↑(w x) * ↑(w x_1) * ↑(↑(v x) fun u => ↑(v x_1) (dot (atomW h) u)) ^ m ≤ (∑ x_1, ↑(μ x_1) / ↑(n x_1) ^ m * ∑ x_2, ↑(w x_2) * ↑(n x_1) ^ m * ↑(↑(v x_2) fun u => ↑(x x_1) (dot (atomW h) u)) ^ m) ^ 2
    rw [sum_comm] at h3
    --> h3 : ∑ y, ∑ x, ↑(w x) * ↑(w y) * ↑(↑(v x) fun u => ↑(v y) (dot (atomW h) u)) ^ m ≤ …
    push_cast [e, mul_sum] at h3 ⊢
    --> h3 : … ≤ (∑ x_1, ∑ i, ↑(μ x_1) / ↑(n x_1) ^ m * (↑(w i) * ↑(n x_1) ^ m * ↑(↑(v i) fun u => ↑(x x_1) (dot (atomW h) u)) ^ m)) ^ 2
    --> ⊢ ∑ i, ∑ i_1, ↑(w i) * (↑(w i_1) * ↑(↑(v i_1) fun u => ↑(v i) (dot (atomW h) u)) ^ m) ≤ (∑ i, ∑ i_1, ↑(μ i) * (↑(w i_1) * ↑(↑(v i_1) fun u => ↑(x i) (dot (atomW h) u)) ^ m)) ^ 2
    convert h3 using 3 with _ _ _ _ t
    --> x✝¹ : ι;  a✝¹ : x✝¹ ∈ univ;  x✝ : ι;  a✝ : x✝ ∈ univ
    --> ⊢ ↑(w x✝¹) * (↑(w x✝) * ↑(↑(v x✝) fun u => ↑(v x✝¹) (dot (atomW h) u)) ^ m) = ↑(w x✝) * ↑(w x✝¹) * ↑(↑(v x✝) fun u => ↑(v x✝¹) (dot (atomW h) u)) ^ m
    · ring
    --> t : T;  a✝ : t ∈ univ
    --> ⊢ ∑ i, ↑(μ t) * (↑(w i) * ↑(↑(v i) fun u => ↑(x t) (dot (atomW h) u)) ^ m) = ∑ i, ↑(μ t) / ↑(n t) ^ m * (↑(w i) * ↑(n t) ^ m * ↑(↑(v i) fun u => ↑(x t) (dot (atomW h) u)) ^ m)
    · have := n0 t; congr! 1; /-> this : n t > 0;  x✝ : ι;  a✝ : x✝ ∈ univ  ⊢ ↑(μ t) * (↑(w x✝) * ↑(↑(v x✝) fun u => ↑(x t) (dot (atomW h) u)) ^ m) = ↑(μ t) / ↑(n t) ^ m * (↑(w x✝) * ↑(n t) ^ m * ↑(↑(v x✝) fun u => ↑(x t) (dot (atomW h) u)) ^ m) -/ field_simp
  --> ⊢ { q := (rexp (-y)).toNNReal, ρ := ρ, K := K, m := m, wt := atomW h, lam := x, C := C', zero := z, low := low, q0 := ⋯, ρ1 := ρ1, K1 := K1, m0 := m0, m1 := ⋯, hwt := ⋯, wt_zero := wz, lam1 := x1, round := ⋯, hlow := low1, resp := ⋯ }.C.Nonempty
  · obtain ⟨μ, hμ, -⟩ := H.resp Empty 0 le_rfl (by simp)
    --> μ : T → ℝ;  hμ : μ ∈ C
    exact (sur hμ).imp fun _ h => h.1
  --> μ : T → ℝ≥0
  --> a : μ ∈ { q := (rexp (-y)).toNNReal, ρ := ρ, K := K, m := m, wt := atomW h, lam := x, C := C', zero := z, low := low, q0 := ⋯, ρ1 := ρ1, K1 := K1, m0 := m0, m1 := ⋯, hwt := ⋯, wt_zero := wz, lam1 := x1, round := ⋯, hlow := low1, resp := ⋯ }.C
  --> μ' : T → ℝ≥0
  --> b : μ' ∈ { q := (rexp (-y)).toNNReal, ρ := ρ, K := K, m := m, wt := atomW h, lam := x, C := C', zero := z, low := low, q0 := ⋯, ρ1 := ρ1, K1 := K1, m0 := m0, m1 := ⋯, hwt := ⋯, wt_zero := wz, lam1 := x1, round := ⋯, hlow := low1, resp := ⋯ }.C
  --> s t : ℝ≥0;  x✝¹ : 0 ≤ s;  x✝ : 0 ≤ t;  st : s + t = 1
  --> ⊢ s • μ + t • μ' ∈ { q := (rexp (-y)).toNNReal, ρ := ρ, K := K, m := m, wt := atomW h, lam := x, C := C', zero := z, low := low, q0 := ⋯, ρ1 := ρ1, K1 := K1, m0 := m0, m1 := ⋯, hwt := ⋯, wt_zero := wz, lam1 := x1, round := ⋯, hlow := low1, resp := ⋯ }.C
  · show _ ∈ C
    --> ⊢ (fun t_1 => ↑((s • μ + t • μ') t_1) / ↑(n t_1) ^ m) ∈ C
    convert H.convex a b s.coe_nonneg t.coe_nonneg (mod_cast st); simp; /-> x✝ : T  ⊢ (↑s * ↑(μ x✝) + ↑t * ↑(μ' x✝)) / ↑(n x✝) ^ m = ↑s * (↑(μ x✝) / ↑(n x✝) ^ m) + ↑t * (↑(μ' x✝) / ↑(n x✝) ^ m) -/ ring
  --> μ : T → ℝ≥0
  --> hμ : μ ∈ { q := (rexp (-y)).toNNReal, ρ := ρ, K := K, m := m, wt := atomW h, lam := x, C := C', zero := z, low := low, q0 := ⋯, ρ1 := ρ1, K1 := K1, m0 := m0, m1 := ⋯, hwt := ⋯, wt_zero := wz, lam1 := x1, round := ⋯, hlow := low1, resp := ⋯ }.C
  --> ⊢ ∑ t, μ t ≤ 2
  · have this (t) : Two.probe h (unW h (x t)) 0 = 1 := by
      simpa [Two.probe, unW, Meas.mass, (x t).eq_sum, -Meas.const] using congrArg NNReal.toReal (x1 t)
    simpa [probe_smul, this, (n0 _).ne', m0.ne', ← NNReal.coe_le_coe] using H.bounded _ hμ
  --> μ : T → ℝ≥0
  --> hμ : μ ∈ { q := (rexp (-y)).toNNReal, ρ := ρ, K := K, m := m, wt := atomW h, lam := x, C := C', zero := z, low := low, q0 := ⋯, ρ1 := ρ1, K1 := K1, m0 := m0, m1 := ⋯, hwt := ⋯, wt_zero := wz, lam1 := x1, round := ⋯, hlow := low1, resp := ⋯ }.C
  --> ⊢ (long)
  obtain ⟨a, a1, s, s1, s2⟩ := H.site_le _ hμ
  --> a : ℝ;  a1 : m * |a| ≤ 1;  s : ℕ → ℝ
  --> s1 : ∀ d < D, Two.site m h (fun x_1 => ↑(n x_1) • unW h (x x_1)) (fun t => ↑(μ t) / ↑(n t) ^ m) a d ≤ rexp (s d)
  --> s2 : 6 + ∑ d ∈ range D, rexp (-5) * 5 ^ d / ↑d.factorial * (s d - (↑d + 1)) ≤ -(m * y * L)  ⊢ (long)
  refine ⟨fun σ => ex (sg σ a - 0), by rw [← ex_add]; simp [sg, ex], ?_, fun d => s d - (d + 1), fun d hd => ?_,
    le_sub_iff_add_le'.2 s2⟩
  --> ⊢ (univ.sup fun σ => ex (sg σ a - 0)) ^ { q := (rexp (-y)).toNNReal, ρ := ρ, K := K, m := m, wt := atomW h, lam := x, C := C', zero := z, low := low, q0 := ⋯, ρ1 := ρ1, K1 := K1, m0 := m0, m1 := ⋯, hwt := ⋯, wt_zero := wz, lam1 := x1, round := ⋯, hlow := low1, resp := ⋯ }.m ≤ ex 1
  · rw [sup_ex]; /-> ⊢ ex (|a| - 0) ^ … ≤ ex 1 -/ simpa [← NNReal.coe_le_coe, ← exp_mul, mul_comm] using a1
  --> d : ℕ;  hd : d < D  ⊢ (long)
  have this (u : Fin d → U) : (univ.sup fun σ => ex (sg σ a - 0) * ∏ p, atomW h (u p) σ) =
      ex (|a + ∑ p, h (u p)| - ∑ p, |h (u p)|) := by
    rw [← sup_ex]; congr; /-> ⊢ (fun σ => ex (sg σ a - 0) * ∏ p, atomW h (u p) σ) = fun σ => ex (sg σ (a + ∑ p, h (u p)) - ∑ p, |h (u p)|) -/ ext (_ | _) <;> simp [atomW, sg, ← exp_add, ← exp_sum] <;> ring
  rw [← NNReal.coe_le_coe]
  convert s1 d hd using 1
  · simp only [this, mpi, ofFun_int, Two.site, Pi.smul_apply, smul_eq_mul, prod_mul_distrib, mul_assoc, ← mul_sum, unW]
    --> ⊢ ↑(∑ a_1, (∏ x, (ofFun μ).wt (a_1 x)) * (∑ a_2, (∏ x_1, (x (a_1 x_1)).wt (a_2 x_1)) * ex (|a + ∑ p, h (a_2 p)| - ∑ p, |h (a_2 p)|)) ^ m) = ∑ x_1, (∏ x, ↑(μ (x_1 x)) / ↑(n (x_1 x)) ^ m) * ((∏ x, ↑(n (x_1 x))) * ∑ i, (∏ x_2, ↑((x (x_1 x_2)).wt (i x_2)) / rexp |h (i x_2)|) * rexp |a + ∑ p, h (i p)|) ^ m
    push_cast
    --> ⊢ ∑ i, (∏ a, ↑((ofFun μ).wt (i a))) * (∑ i_1, (∏ a, ↑((x (i a)).wt (i_1 a))) * rexp (|a + ∑ p, h (i_1 p)| - ∑ p, |h (i_1 p)|)) ^ m = …
    refine sum_congr (by congr!) fun t _ => ?_
    --> t : Fin d → T;  x✝ : t ∈ univ
    --> ⊢ (∏ a, ↑((ofFun μ).wt (t a))) * (∑ i, (∏ a, ↑((x (t a)).wt (i a))) * rexp (|a + ∑ p, h (i p)| - ∑ p, |h (i p)|)) ^ m = (∏ x, ↑(μ (t x)) / ↑(n (t x)) ^ m) * ((∏ x, ↑(n (t x))) * ∑ i, (∏ x_1, ↑((x (t x_1)).wt (i x_1)) / rexp |h (i x_1)|) * rexp |a + ∑ p, h (i p)|) ^ m
    rw [mul_rpow (by positivity) (by positivity), ← mul_assoc, ← finsetProd_rpow _ _ (by simp), ← prod_mul_distrib]
    --> ⊢ … = (∏ x, ↑(μ (t x)) / ↑(n (t x)) ^ m * ↑(n (t x)) ^ m) * (∑ i, …) ^ m
    congr! 3
    --> x✝ : Fin d;  a✝ : x✝ ∈ univ
    --> ⊢ ↑((ofFun μ).wt (t x✝)) = ↑(μ (t x✝)) / ↑(n (t x✝)) ^ m * ↑(n (t x✝)) ^ m
    · classical simp [Meas.wt, (n0 _).ne', m0.ne']
    --> ⊢ univ = univ
    · congr!
    --> x✝ : Fin d → U;  a✝ : x✝ ∈ univ
    --> ⊢ (∏ a, ↑((x (t a)).wt (x✝ a))) * rexp (|a + ∑ p, h (x✝ p)| - ∑ p, |h (x✝ p)|) = (∏ x_1, ↑((x (t x_1)).wt (x✝ x_1)) / rexp |h (x✝ x_1)|) * rexp |a + ∑ p, h (x✝ p)|
    · simp [exp_sub, exp_sum]; /-> ⊢ (∏ a, ↑((x (t a)).wt (x✝ a))) * (rexp |a + ∑ p, h (x✝ p)| / ∏ x, rexp |h (x✝ x)|) = ((∏ a, ↑((x (t a)).wt (x✝ a))) / ∏ x, rexp |h (x✝ x)|) * rexp |a + ∑ p, h (x✝ p)| -/ ring
  --> ⊢ ↑(ex 1 ^ d * ex 1 * ex ((fun d => s d - (↑d + 1)) d)) = rexp (s d)
  · simp [← exp_add]

end
end Nest

theorem Two.interpolation : Two.Interpolation := by
  intro U T _ _ y m h lam C D L H
  --> U T : Type;  y m : ℝ;  h : U → ℝ;  lam : T → U → ℝ;  C : Set (T → ℝ);  D : ℕ;  L : ℝ
  --> H : Cert y m h lam C D L  ⊢ Lower L
  obtain ⟨G, hq, rfl, hG⟩ := Nest.exists_gauge H
  --> G : Nest.Gauge U T;  hq : G.q = Nest.ex (-y);  H : Cert y G.m h lam C D L
  --> hG : G.Site D (-(G.m * y * L) - 6)
  have : value * (G.m * Real.log G.q) ≤ 6 + (-(G.m * y * L) - 6) + 27 * Real.log (1 : NNReal) :=
    ge_of_tendsto ((((NNReal.continuous_coe.tendsto 1).log (by simp)).const_mul _).const_add _ |>.mono_left nhdsWithin_le_nhds)
      (Filter.mem_of_superset (Ioc_mem_nhdsGT G.K1) fun K hK => hG.value_le (by simp [hq, Nest.ex, H.y_pos]) hK.1 hK.2)
  simp [hq] at this
  --> this : G.m * y * L ≤ value * (G.m * y)
  exact le_of_mul_le_mul_left (by linarith) (mul_pos H.m_pos H.y_pos)

end

section -- S.Main



open Numerics in
theorem Site.lower (F : Facts) (R : Response K n S y m kappa lam Qe Qo ce co) : Lower proved :=
  have := checked F
  Two.interpolation _ _ _ _ _ _ _ _ _ (cert R)

end

section -- R.Facts


/-- Made by work/site/facts.py. -/
class Site.Solved : Prop where
  axis_ok : ((Numerics.rOrder ≤ Numerics.rPoints) ∧ ((Numerics.rTerms ≤ Numerics.rPoints) ∧ (∀ ax : ℕ, ax < (2 : ℕ) → (((0 : ℕ) < (Numerics.rCells ax)) ∧ (((Numerics.rCut ax (0 : ℕ)) ≤ (0 : ℝ)) ∧ ((1 : ℝ) ≤ (Numerics.rCut ax (Numerics.rCells ax))))))))
  point_ok : (∀ ax : ℕ, ax < (2 : ℕ) → (∀ z : ℕ, z < (Numerics.rCells ax) → (∀ r : ℕ, r < (Numerics.rPoints + (1 : ℕ)) → ((∀ s : ℕ, s < (3 : ℕ) → (∀ a : ℕ, a < (Numerics.rDim ax s) → ((0 : ℝ) ≤ (Numerics.rAt ax z r s a (0 : ℕ))))) ∧ ((∀ s : ℕ, s < (3 : ℕ) → (∀ i : ℕ, i < Numerics.rTerms → (∀ j : ℕ, j < ((ax * (Numerics.rTerms - i)) + (1 : ℕ)) → ((|((∑ k ∈ Finset.range (i + (1 : ℕ)), ((((((Nat.cast ax : ℝ)) - (2 : ℝ)) ^ k) * (Nat.cast (Nat.choose i k) : ℝ)) * (Numerics.rMoment ax z r (k + j)))) - (∑ a ∈ Finset.range (Numerics.rDim ax s), ((Numerics.rEnc ax s (0 : ℕ) i j a) * (Numerics.rAt ax z r s a (0 : ℕ)))))|) ≤ (∑ a ∈ Finset.range (Numerics.rDim ax s), (((Numerics.rEnc ax s (1 : ℕ) i j a) - (|(Numerics.rEnc ax s (0 : ℕ) i j a)|)) * (Numerics.rAt ax z r s a (0 : ℕ)))))))) ∧ (∀ s : ℕ, s < (2 : ℕ) → (∀ q : ℕ, q < (3 : ℕ) → (∀ b : ℕ, b < (Numerics.rDim ax (s + (1 : ℕ))) → ((|((Numerics.rFactor ax q (Numerics.rAt ax z r (s + (1 : ℕ)) b (0 : ℕ)) (Numerics.rAt ax z r (s + (1 : ℕ)) b (1 : ℕ))) - (∑ a ∈ Finset.range (Numerics.rDim ax s), ((Numerics.rAbove ax s (0 : ℕ) q b a) * (Numerics.rAt ax z r s a (0 : ℕ)))))|) ≤ (∑ a ∈ Finset.range (Numerics.rDim ax s), (((Numerics.rAbove ax s (1 : ℕ) q b a) - (|(Numerics.rAbove ax s (0 : ℕ) q b a)|)) * (Numerics.rAt ax z r s a (0 : ℕ)))))))))))))
  eps_ok : (∀ k : ℕ, k < (3 : ℕ) → ((((|(Numerics.rBinom (Numerics.m - (Nat.cast k : ℝ)) Numerics.rTerms)|) * (Numerics.rTau ^ Numerics.rTerms)) / (((1 : ℝ) - Numerics.rTau) ^ (3 : ℕ))) ≤ (Numerics.rEps k)))
  ratio_ok : (∀ g : ℕ, g < (2 : ℕ) → (∀ t : ℕ, t < Numerics.n → (((0 : ℝ) < (Numerics.rMass g t)) ∧ (((Numerics.rRatio t) < (1 : ℝ)) ∧ (∀ u : ℕ, u < (((2 : ℕ) * Numerics.K) + (1 : ℕ)) → ((Numerics.rG g t u) ≤ ((Numerics.rRatio t) * ((1 : ℝ) + (((Numerics.rTau * (Numerics.rMean g t (0 : ℕ))) * (Numerics.rX u)) - ((Numerics.rGamma * (Numerics.rMean g t (1 : ℕ))) * (Numerics.rPiece (1 : ℕ) u)))))))))))
  var_ok : (∀ g : ℕ, g < (2 : ℕ) → (∀ j : ℕ, j < Numerics.rVars → (((Numerics.rVar g j (0 : ℕ)) < (((2 : ℕ) * Numerics.K) + (1 : ℕ))) ∧ (((Numerics.rVar g j (1 : ℕ)) < (((2 : ℕ) * Numerics.K) + (1 : ℕ))) ∧ (((Numerics.rVar g j (2 : ℕ)) < (Numerics.rDim (0 : ℕ) (Numerics.rLevel (Numerics.rVar g j (0 : ℕ)) (Numerics.rVar g j (1 : ℕ))))) ∧ ((Numerics.rVar g j (3 : ℕ)) < (Numerics.rDim (1 : ℕ) (Numerics.rLevel (Numerics.rVar g j (0 : ℕ)) (Numerics.rVar g j (1 : ℕ))))))))))
  var_once : (∀ u : ℕ, u < (((2 : ℕ) * Numerics.K) + (1 : ℕ)) → (∀ v : ℕ, v < (((2 : ℕ) * Numerics.K) + (1 : ℕ)) → (∀ a : ℕ, a < (Numerics.rDim (0 : ℕ) (Numerics.rLevel u v)) → (∀ b : ℕ, b < (Numerics.rDim (1 : ℕ) (Numerics.rLevel u v)) → ((u = Numerics.K) ∨ ((u = ((2 : ℕ) * Numerics.K)) ∨ ((v = Numerics.K) ∨ ((v = ((2 : ℕ) * Numerics.K)) ∨ ((Numerics.rCount u v a b) = ((2 : ℝ) - (Numerics.rCount v u a b)))))))))))
  tie_ok : (∀ g : ℕ, g < (2 : ℕ) → (∀ r : ℕ, r < Numerics.rTies → (((Numerics.rTie g r (0 : ℕ)) < (3 : ℕ)) ∧ (((Numerics.rTie g r (1 : ℕ)) < (Numerics.rDim (0 : ℕ) ((min (Numerics.rTie g r (3 : ℕ)) (1 : ℕ)) + (1 : ℕ)))) ∧ (((Numerics.rTie g r (2 : ℕ)) < (Numerics.rDim (1 : ℕ) ((min (Numerics.rTie g r (3 : ℕ)) (1 : ℕ)) + (1 : ℕ)))) ∧ ((Numerics.rTie g r (3 : ℕ)) < (((2 : ℕ) * Numerics.K) + (4 : ℕ))))))))
  zero_ok : (∀ p : ℕ, p < (2 : ℕ) → (∀ j : ℕ, j < Numerics.rPairs → (∀ r : ℕ, r < ((Numerics.n + Numerics.rTies) + (1 : ℕ)) → (((Numerics.rZero j r) = (0 : ℕ)) ∨ ((Numerics.rRoot p j r) = (0 : ℝ))))))
  split_ok : (∀ i : ℕ, i < Numerics.rLifted → (((Numerics.rBase i) < Numerics.rPairs) ∧ (((0 : ℝ) ≤ (Numerics.rSplit i (0 : ℕ))) ∧ (((0 : ℝ) ≤ ((Numerics.rSplit i (0 : ℕ)) + (Numerics.rSplit i (1 : ℕ)))) ∧ (∀ j : ℕ, j < Numerics.rLifted → (((0 : ℝ) ≤ (Numerics.rNe i j)) ∨ ((i = j) ∧ ((Numerics.rUp (Numerics.rBase i)) = i))))))))
  split_sum : (∀ j : ℕ, j < Numerics.rPairs → (∀ e : ℕ, e < (2 : ℕ) → ((∑ i ∈ Finset.range Numerics.rLifted, (if ((Numerics.rBase i) = j) then (Numerics.rSplit i e) else (0 : ℝ))) = (Nat.cast ((1 : ℕ) - e) : ℝ))))
  up_ok : (∀ i : ℕ, i < Numerics.rPairs → (((Numerics.rUp i) < Numerics.rLifted) ∧ (((Numerics.rBase (Numerics.rUp i)) = i) ∧ (((Numerics.rSplit (Numerics.rUp i) (1 : ℕ)) = ((1 : ℝ) - (Numerics.rSplit (Numerics.rUp i) (0 : ℕ)))) ∧ (∀ j : ℕ, j < Numerics.rPairs → (((-(Numerics.rNo i j)) ≤ (Numerics.rNe (Numerics.rUp i) (Numerics.rUp j))) ∧ (((i = j) ∧ ((Numerics.rSplit (Numerics.rUp i) (0 : ℕ)) = (0 : ℝ))) ∨ ((Numerics.rNo i j) ≤ (Numerics.rNe (Numerics.rUp i) (Numerics.rUp j))))))))))
  V_ok : (∀ p : ℕ, p < (2 : ℕ) → (Numerics.psd Numerics.n fun t s : ℕ => ((Nat.cast (if (t = s) then (1 : ℕ) else (0 : ℕ)) : ℝ) - (∑ r ∈ Finset.range Numerics.n, ((Numerics.rVQ p t r) * (Numerics.rV p s r))))))
  even_ok : (Numerics.psd Numerics.rLifted fun i j : ℕ => ((Numerics.rForm (0 : ℕ) (Numerics.rBase i) (Numerics.rBase j)) - (Numerics.rNe i j)))
  odd_ok : (Numerics.psd Numerics.rPairs fun i j : ℕ => ((Numerics.rForm (1 : ℕ) i j) - (Numerics.rNo i j)))

theorem Site.solved (F : Facts) : Site.Solved := by
  constructor
  --> ⊢ Numerics.rOrder ≤ Numerics.rPoints ∧ Numerics.rTerms ≤ Numerics.rPoints ∧ ∀ ax < 2, 0 < Numerics.rCells ax ∧ Numerics.rCut ax 0 ≤ 0 ∧ 1 ≤ Numerics.rCut ax (Numerics.rCells ax)
  all_goals repeat first | with_reducible assumption | obtain ⟨_, F⟩ := F

end

section -- R.Power



/-! Binomial series, atoms, and enclosures by splines. -/

namespace Site
open Finset Real Numerics Checked Solved
noncomputable section

@[simp] lemma binom_zero (a) : rBinom a 0 = 1 := rfl

lemma binom_succ (a N) : rBinom a (N + 1) = rBinom a N * ((a - N) / (N + 1)) := by simp [-prod_div_distrib, rBinom, prod_range_succ]

lemma binom_rem (a N) {t : ℝ} (ht : 0 < 1 + t) : ∃ ξ ∈ Set.uIcc 0 t,
    (1 + t) ^ a - ∑ d ∈ range (N + 1), rBinom a d * t ^ d = rBinom a (N + 1) * t ^ (N + 1) * ((1 + t) / (1 + ξ)) ^ a / (1 + ξ) := by
  obtain rfl | t0 := eq_or_ne 0 t
  --> ht : 0 < 1 + 0
  --> ⊢ ∃ ξ ∈ Set.uIcc 0 0, (1 + 0) ^ a - ∑ d ∈ range (N + 1), rBinom a d * 0 ^ d = rBinom a (N + 1) * 0 ^ (N + 1) * ((1 + 0) / (1 + ξ)) ^ a / (1 + ξ)
  · simp [sum_range_succ']
  --> t0 : 0 ≠ t
  have h0 (x) (hx : x ∈ Set.uIcc 0 t) : 0 < 1 + x := by grind [Set.mem_uIcc]
  have h (x) (hx : x ∈ Set.uIcc 0 t) : HasDerivAt (fun x => ∑ d ∈ range (N + 1), rBinom a d * x ^ d / (1 + x) ^ a)
      (-(N + 1) * rBinom a (N + 1) * x ^ N / (1 + x) ^ a / (1 + x)) x := by
    have := h0 x hx
    --> this : 0 < 1 + x
    refine (HasDerivAt.fun_sum fun d _ => ((hasDerivAt_pow d x).const_mul _).fun_div
      (((hasDerivAt_id' x).const_add 1).rpow_const (.inl this.ne')) (by positivity)).congr_deriv ?_
    --> ⊢ ∑ i ∈ range (N + 1), (rBinom a i * (↑i * x ^ (i - 1)) * (1 + x) ^ a - rBinom a i * x ^ i * (1 * a * (1 + x) ^ (a - 1))) / ((1 + x) ^ a) ^ 2 = … / (1 + x)
    rw [rpow_sub_one this.ne']
    --> ⊢ ∑ i ∈ range (N + 1), (… - rBinom a i * x ^ i * (1 * a * ((1 + x) ^ a / (1 + x)))) / ((1 + x) ^ a) ^ 2 = …
    induction N with
    --> ⊢ ∑ i ∈ range (0 + 1), … = -(↑0 + 1) * rBinom a (0 + 1) * x ^ 0 / (1 + x) ^ a / (1 + x)
    | zero => simp [binom_succ]; /-> ⊢ -(a * ((1 + x) ^ a / (1 + x))) / ((1 + x) ^ a) ^ 2 = -a / (1 + x) ^ a / (1 + x) -/ field_simp
    --> ih : ∑ i ∈ range (N + 1), (rBinom a i * (↑i * x ^ (i - 1)) * (1 + x) ^ a - rBinom a i * x ^ i * (1 * a * ((1 + x) ^ a / (1 + x)))) / ((1 + x) ^ a) ^ 2 = -(↑N + 1) * rBinom a (N + 1) * x ^ N / (1 + x) ^ a / (1 + x)
    --> ⊢ ∑ i ∈ range (N + 1 + 1), … = -(↑(N + 1) + 1) * rBinom a (N + 1 + 1) * x ^ (N + 1) / (1 + x) ^ a / (1 + x)
    | succ N ih => rw [sum_range_succ, ih, binom_succ a (N + 1)]; push_cast; field_simp; /-> ⊢ rBinom a (N + 1) * (-((↑N + 1) * x ^ N) + ((↑N + 1) * x ^ N * (1 + x) - x ^ (N + 1) * a)) = -(rBinom a (N + 1) * x ^ (N + 1) * (a - (↑N + 1))) -/ ring
  obtain ⟨ξ, hξ, e⟩ := exists_ratio_hasDerivAt_eq_ratio_slope _ _ (min_lt_max.2 t0) (HasDerivAt.continuousOn h)
    (fun x hx => h x (Set.mem_Icc_of_Ioo hx)) (· ^ (N + 1)) _ (by fun_prop) fun x _ => hasDerivAt_pow ..
  --> ξ : ℝ;  hξ : ξ ∈ Set.Ioo (min 0 t) (max 0 t)
  --> e : (max 0 t ^ (N + 1) - min 0 t ^ (N + 1)) * (-(↑N + 1) * rBinom a (N + 1) * ξ ^ N / (1 + ξ) ^ a / (1 + ξ)) = (∑ d ∈ range (N + 1), rBinom a d * max 0 t ^ d / (1 + max 0 t) ^ a - ∑ d ∈ range (N + 1), rBinom a d * min 0 t ^ d / (1 + min 0 t) ^ a) * (↑(N + 1) * ξ ^ (N + 1 - 1))
  refine ⟨ξ, Set.mem_Icc_of_Ioo hξ, ?_⟩
  --> ⊢ (1 + t) ^ a - ∑ d ∈ range (N + 1), rBinom a d * t ^ d = rBinom a (N + 1) * t ^ (N + 1) * ((1 + t) / (1 + ξ)) ^ a / (1 + ξ)
  have := h0 ξ (Set.mem_Icc_of_Ioo hξ)
  --> this : 0 < 1 + ξ
  have : ξ ≠ 0 := by grind
  have : ∑ d ∈ range (N + 1), rBinom a d * 0 ^ d = 1 := by simp [sum_range_succ']
  obtain h | h := le_total 0 t <;> simp [-neg_add_rev, h, ← sum_div, this] at e <;>
    simp (disch := positivity) only [div_rpow] <;> field_simp at e ⊢ <;> linarith

lemma binom_near (N) {a t r : ℝ} (ha : |a| ≤ 2) (ht : |t| ≤ r) (r1 : 0 < 1 - r) :
    |(1 + t) ^ a - ∑ d ∈ range (N + 1), rBinom a d * t ^ d| ≤ |rBinom a (N + 1)| * r ^ (N + 1) / (1 - r) ^ 3 := by
  have t0 : 0 < 1 + t := by grind
  obtain ⟨ξ, hξ, e⟩ := binom_rem a N t0
  --> ξ : ℝ;  hξ : ξ ∈ Set.uIcc 0 t
  --> e : (1 + t) ^ a - ∑ d ∈ range (N + 1), rBinom a d * t ^ d = rBinom a (N + 1) * t ^ (N + 1) * ((1 + t) / (1 + ξ)) ^ a / (1 + ξ)
  rw [Set.mem_uIcc] at hξ
  --> hξ : 0 ≤ ξ ∧ ξ ≤ t ∨ t ≤ ξ ∧ ξ ≤ 0
  have h1 : 1 - r ≤ 1 + ξ := by rcases hξ with h | h <;> linarith [abs_le.1 ht]
  have ξ0 := r1.trans_le h1
  --> ξ0 : 0 < 1 + ξ
  have h2 : |log ((1 + t) / (1 + ξ))| ≤ -log (1 - r) := by
    rw [abs_le] at ht ⊢
    --> ht : -r ≤ t ∧ t ≤ r
    --> ⊢ - -log (1 - r) ≤ log ((1 + t) / (1 + ξ)) ∧ log ((1 + t) / (1 + ξ)) ≤ -log (1 - r)
    rw [neg_neg, ← log_inv]
    --> ⊢ log (1 - r) ≤ log ((1 + t) / (1 + ξ)) ∧ log ((1 + t) / (1 + ξ)) ≤ log (1 - r)⁻¹
    constructor <;> gcongr 1 <;> field_simp <;> rcases hξ with h | h <;> nlinarith only [ht, h, r1]
  have := (abs_nonneg _).trans ht
  --> this : 0 ≤ r
  grw [e, abs_div, abs_mul, abs_mul, abs_pow, ht, abs_of_pos ξ0, abs_rpow_le_exp_log_mul, le_abs_self (_ * a), abs_mul, ha, h2,
    exp_mul, exp_neg, exp_log r1, ← h1, rpow_two]
  --> ⊢ |rBinom a (N + 1)| * r ^ (N + 1) * (1 - r)⁻¹ ^ 2 / (1 - r) ≤ |rBinom a (N + 1)| * r ^ (N + 1) / (1 - r) ^ 3
  apply le_of_eq; /-> ⊢ |rBinom a (N + 1)| * r ^ (N + 1) * (1 - r)⁻¹ ^ 2 / (1 - r) = |rBinom a (N + 1)| * r ^ (N + 1) / (1 - r) ^ 3 -/ field_simp

/-- `U · 0` is a midpoint, and `U · 1` its absolute value plus a radius. -/
def Enc {ι : Type} (s : Finset ι) (β : ι → ℝ) (U : ι → ℕ → ℝ) (x : ℝ) : Prop :=
  |x - ∑ i ∈ s, U i 0 * β i| ≤ ∑ i ∈ s, (U i 1 - |U i 0|) * β i

section
variable {ι κ : Type} {s : Finset ι} {t : Finset κ} {β : ι → ℝ} {γ : κ → ℝ} {x z : ℝ}

lemma Enc.abs_le {U} (h : Enc s β U x) (h0 : ∀ i ∈ s, 0 ≤ β i) :
    |∑ i ∈ s, U i 0 * β i| ≤ ∑ i ∈ s, |U i 0| * β i ∧ |x| ≤ ∑ i ∈ s, U i 1 * β i := by
  have : |∑ i ∈ s, U i 0 * β i| ≤ ∑ i ∈ s, |U i 0| * β i := norm_sum_le_of_le (E := ℝ) _ fun i hi => by simp [abs_of_nonneg (h0 i hi)]
  simp only [Enc, sub_mul, sum_sub_distrib] at h
  --> h : |x - ∑ i ∈ s, U i 0 * β i| ≤ ∑ x ∈ s, U x 1 * β x - ∑ x ∈ s, |U x 0| * β x
  grind

lemma Enc.mul {U V} (h : Enc s β U x) (h' : Enc t γ V z) (h0 : ∀ i ∈ s, 0 ≤ β i) (h1 : ∀ i ∈ t, 0 ≤ γ i) :
    Enc (s ×ˢ t) (fun i => β i.1 * γ i.2) (fun i e => U i.1 e * V i.2 e) (x * z) := by
  have := norm_add_le_of_le (E := ℝ) (norm_mul_le_of_le (h.abs_le h0).2 h') (norm_mul_le_of_le h (h'.abs_le h1).1)
  --> this : ‖x * (z - ∑ i ∈ t, V i 0 * γ i) + (x - ∑ i ∈ s, U i 0 * β i) * ∑ i ∈ t, V i 0 * γ i‖ ≤ (∑ i ∈ s, U i 1 * β i) * ∑ i ∈ t, (V i 1 - |V i 0|) * γ i + (∑ i ∈ s, (U i 1 - |U i 0|) * β i) * ∑ i ∈ t, |V i 0| * γ i
  simp only [Enc, sub_mul _ _ (β _), sub_mul _ _ (γ _), sub_mul _ _ (_ * _), sum_sub_distrib, abs_mul,
    mul_mul_mul_comm _ _ (β _), sum_product, ← sum_mul_sum, norm_eq_abs] at this ⊢
  --> this : |…| ≤ (∑ i ∈ s, U i 1 * β i) * (∑ x ∈ t, V x 1 * γ x - ∑ x ∈ t, |V x 0| * γ x) + (∑ x ∈ s, U x 1 * β x - ∑ x ∈ s, |U x 0| * β x) * ∑ i ∈ t, |V i 0| * γ i
  --> ⊢ |x * z - (∑ i ∈ s, U i 0 * β i) * ∑ j ∈ t, V j 0 * γ j| ≤ (∑ i ∈ s, U i 1 * β i) * ∑ j ∈ t, V j 1 * γ j - (∑ i ∈ s, |U i 0| * β i) * ∑ j ∈ t, |V j 0| * γ j
  ring_nf at this ⊢; /-> this : |x * z - (∑ x ∈ t, V x 0 * γ x) * ∑ x ∈ s, U x 0 * β x| ≤ (∑ x ∈ s, U x 1 * β x) * ∑ x ∈ t, V x 1 * γ x - (∑ x ∈ t, |V x 0| * γ x) * ∑ x ∈ s, |U x 0| * β x  ⊢ |x * z - (∑ x ∈ t, V x 0 * γ x) * ∑ x ∈ s, U x 0 * β x| ≤ (∑ x ∈ s, U x 1 * β x) * ∑ x ∈ t, V x 1 * γ x - (∑ x ∈ t, |V x 0| * γ x) * ∑ x ∈ s, |U x 0| * β x -/ exact this

lemma Enc.upper {U} (h : Enc s β U x) (h0 : ∀ i ∈ s, 0 ≤ β i) {a δ ε} (hδ : |δ| ≤ ε) :
    (a + δ) * x ≤ ∑ i ∈ s, rUpper (a * U i 0) ((|a| + ε) * U i 1) * β i := by
  have := le_of_abs_le (norm_add_le_of_le (E := ℝ) (norm_mul_le_of_le hδ (h.abs_le h0).2) (norm_mul_le_of_le (le_refl |a|) h))
  --> this : δ * x + a * (x - ∑ i ∈ s, U i 0 * β i) ≤ ε * ∑ i ∈ s, U i 1 * β i + |a| * ∑ i ∈ s, (U i 1 - |U i 0|) * β i
  simp only [rUpper, abs_mul, add_mul, sub_mul, sum_add_distrib, sum_sub_distrib, mul_assoc, ← mul_sum] at this ⊢
  --> this : … ≤ ε * ∑ i ∈ s, U i 1 * β i + |a| * (∑ x ∈ s, U x 1 * β x - ∑ x ∈ s, |U x 0| * β x)
  --> ⊢ a * x + δ * x ≤ a * ∑ i ∈ s, U i 0 * β i + (|a| * ∑ i ∈ s, U i 1 * β i + ε * ∑ i ∈ s, U i 1 * β i - |a| * ∑ i ∈ s, |U i 0| * β i)
  linarith

end

lemma bernstein_moment {a b : ℝ} (h : b + a = 1) {N i : ℕ} (hi : i ≤ N) :
    ∑ r ∈ range (N + 1), r.choose i * (b ^ r * a ^ (N - r) * N.choose r) = N.choose i * b ^ i := by
  obtain ⟨N, rfl⟩ := exists_add_of_le hi
  --> hi : i ≤ i + N
  --> ⊢ ∑ r ∈ range (i + N + 1), ↑(r.choose i) * (b ^ r * a ^ (i + N - r) * ↑((i + N).choose r)) = ↑((i + N).choose i) * b ^ i
  rw [add_assoc, sum_range_add, sum_eq_zero (by simp +contextual [Nat.choose_eq_zero_of_lt]), zero_add,
    ← mul_one (_ * b ^ i), ← one_pow (M := ℝ) N, ← h, add_pow, mul_sum]
  --> ⊢ ∑ x ∈ range (N + 1), ↑((i + x).choose i) * (b ^ (i + x) * a ^ (i + N - (i + x)) * ↑((i + N).choose (i + x))) = ∑ i_1 ∈ range (N + 1), ↑((i + N).choose i) * b ^ i * (b ^ i_1 * a ^ (N - i_1) * ↑(N.choose i_1))
  congr! 1 with r
  --> r : ℕ;  a✝ : r ∈ range (N + 1)
  --> ⊢ ↑((i + r).choose i) * (b ^ (i + r) * a ^ (i + N - (i + r)) * ↑((i + N).choose (i + r))) = ↑((i + N).choose i) * b ^ i * (b ^ r * a ^ (N - r) * ↑(N.choose r))
  have := Nat.choose_mul (n := i + N) (i.le_add_right r)
  --> this : (i + N).choose (i + r) * (i + r).choose i = (i + N).choose i * (i + N - i).choose (i + r - i)
  simp only [add_tsub_cancel_left, Nat.add_sub_add_left] at this ⊢
  --> this : (i + N).choose (i + r) * (i + r).choose i = (i + N).choose i * N.choose r
  --> ⊢ ↑((i + r).choose i) * (b ^ (i + r) * a ^ (N - r) * ↑((i + N).choose (i + r))) = …
  rify at this; /-> this : ↑((i + N).choose (i + r)) * ↑((i + r).choose i) = ↑((i + N).choose i) * ↑(N.choose r) -/ linear_combination b ^ i * b ^ r * a ^ (N - r) * this

lemma exists_splines [Solved] (ax) (hax : ax < 2) {x : ℝ} (x0 : 0 ≤ x) (x1 : x ≤ 1) : ∃ β : ℕ → ℕ → ℝ,
    (∀ s < 3, ∀ a ∈ range (rDim ax s), 0 ≤ β s a) ∧
    (∀ s < 3, ∀ i < rTerms, ∀ j < ax * (rTerms - i) + 1,
      Enc (range (rDim ax s)) (β s) (fun a e => rEnc ax s e i j a) (((ax - 2) * x + 1) ^ i * x ^ j)) ∧
    ∀ s < 2, ∀ q < 3, ∀ b ∈ range (rDim ax (s + 1)),
      Enc (range (rDim ax s)) (β s) (fun a e => rAbove ax s e q b a) (rFactor ax q 1 x * β (s + 1) b) := by
  obtain ⟨o1, o2, h⟩ := axis_ok
  --> o1 : rOrder ≤ rPoints;  o2 : rTerms ≤ rPoints
  --> h : ∀ ax < 2, 0 < rCells ax ∧ rCut ax 0 ≤ 0 ∧ 1 ≤ rCut ax (rCells ax)
  obtain ⟨c0, c1, c2⟩ := h ax hax
  --> c0 : 0 < rCells ax;  c1 : rCut ax 0 ≤ 0;  c2 : 1 ≤ rCut ax (rCells ax)
  obtain ⟨z, hz, h⟩ := exists_cell _ (c1.trans x0) c0 (x1.trans c2)
  --> z : ℕ;  hz : z < rCells ax;  h : rCut ax z ≤ x ∧ x ≤ rCut ax (z + 1)
  obtain ⟨a, b, a0, b0, ab, e⟩ := Icc_subset_segment h
  --> a b : ℝ;  a0 : 0 ≤ a;  b0 : 0 ≤ b;  ab : a + b = 1;  e : a • rCut ax z + b • rCut ax (z + 1) = x
  obtain ⟨w, w0, hw⟩ : ∃ w : ℕ → ℝ, (∀ r, 0 ≤ w r) ∧ ∀ i ≤ rPoints, ∑ r ∈ range (rPoints + 1), r.choose i * w r = rPoints.choose i * b ^ i :=
    ⟨_, fun r => by positivity, fun i => bernstein_moment (a := a) (by linarith)⟩
  have sum (N) (c : ℕ → ℝ) (f : ℕ → ℕ → ℝ) : ∑ r ∈ range (rPoints + 1), (∑ i ∈ range N, c i * f r i) * w r =
      ∑ i ∈ range N, c i * ∑ r ∈ range (rPoints + 1), f r i * w r := by simp only [mul_sum, sum_mul, mul_assoc]; /-> ⊢ ∑ x ∈ range (rPoints + 1), ∑ x_1 ∈ range N, c x_1 * (f x x_1 * w x) = ∑ x ∈ range N, ∑ i ∈ range (rPoints + 1), c x * (f i x * w i) -/ exact sum_comm
  have mom (k) (hk : k ≤ rPoints) : ∑ r ∈ range (rPoints + 1), rMoment ax z r k * w r = x ^ k := by
    rw [show x = (rCut ax (z + 1) - rCut ax z) * b + rCut ax z by linear_combination rCut ax z * ab - e, add_pow]
    --> ⊢ … = ∑ m ∈ range (k + 1), ((rCut ax (z + 1) - rCut ax z) * b) ^ m * rCut ax z ^ (k - m) * ↑(k.choose m)
    refine (sum ..).trans (sum_congr rfl fun i hi => ?_)
    --> i : ℕ;  hi : i ∈ range (k + 1)
    --> ⊢ (rCut ax (z + 1) - rCut ax z) ^ i * rCut ax z ^ (k - i) * ↑(k.choose i) / ↑(rPoints.choose i) * ∑ r ∈ range (rPoints + 1), ↑(r.choose i) * w r = ((rCut ax (z + 1) - rCut ax z) * b) ^ i * rCut ax z ^ (k - i) * ↑(k.choose i)
    have hi : i ≤ rPoints := by grind
    have := Nat.choose_pos hi
    --> this : 0 < rPoints.choose i
    rw [hw i hi, mul_pow]; /-> ⊢ … * (↑(rPoints.choose i) * b ^ i) = (rCut ax (z + 1) - rCut ax z) ^ i * b ^ i * rCut ax z ^ (k - i) * ↑(k.choose i) -/ field_simp
  have le {f g : ℕ → ℝ} (h : ∀ r < rPoints + 1, f r ≤ g r) := sum_le_sum fun r hr => mul_le_mul_of_nonneg_right (h r (mem_range.1 hr)) (w0 r)
  --> le : ∀ {f g : ℕ → ℝ}, (∀ r < rPoints + 1, f r ≤ g r) → ∑ i ∈ range (rPoints + 1), f i * w i ≤ ∑ i ∈ range (rPoints + 1), g i * w i
  have H := point_ok ax hax z hz
  have β0 (s hs a ha) := sum_nonneg fun r hr => mul_nonneg ((H r (mem_range.1 hr)).1 s hs a (mem_range.1 ha)) (w0 r)
  --> β0 : ∀ s < 3, ∀ a ∈ range (rDim ax s), 0 ≤ ∑ i ∈ range (rPoints + 1), rAt ax z i s a 0 * w i
  refine ⟨_, β0, fun s hs i hi j hj => ?_, fun s hs q hq b hb => ?_⟩
  --> s : ℕ;  hs : s < 3;  i : ℕ;  hi : i < rTerms;  j : ℕ;  hj : j < ax * (rTerms - i) + 1
  --> ⊢ Enc (range (rDim ax s)) (fun a => ∑ i ∈ range (rPoints + 1), rAt ax z i s a 0 * w i) (fun a e => rEnc ax s e i j a) (((↑ax - 2) * x + 1) ^ i * x ^ j)
  · refine le_trans ?_ ((le fun r hr => (H r hr).2.1 s hs i hi j hj).trans_eq (sum ..))
    --> ⊢ |((↑ax - 2) * x + 1) ^ i * x ^ j - ∑ i_1 ∈ range (rDim ax s), (fun a e => rEnc ax s e i j a) i_1 0 * … i_1| ≤ ∑ i_1 ∈ range (rPoints + 1), |∑ k ∈ range (i + 1), (↑ax - 2) ^ k * ↑(i.choose k) * rMoment ax z i_1 (k + j) - ∑ a ∈ range (rDim ax s), rEnc ax s 0 i j a * rAt ax z i_1 s a 0| * w i_1
    refine le_of_eq_of_le (congrArg abs ?_) (norm_sum_le_of_le (E := ℝ) _ fun r _ => norm_mul_le_of_le le_rfl (abs_of_nonneg (w0 r)).le)
    --> ⊢ … = ∑ b ∈ range (rPoints + 1), (∑ k ∈ range (i + 1), (↑ax - 2) ^ k * ↑(i.choose k) * rMoment ax z b (k + j) - ∑ a ∈ range (rDim ax s), rEnc ax s 0 i j a * rAt ax z b s a 0) * w b
    simp only [sub_mul _ _ (w _), sum_sub_distrib, sum]
    --> ⊢ ((↑ax - 2) * x + 1) ^ i * x ^ j - ∑ x ∈ range (rDim ax s), rEnc ax s 0 i j x * ∑ i ∈ range (rPoints + 1), rAt ax z i s x 0 * w i = ∑ i_1 ∈ range (i + 1), (↑ax - 2) ^ i_1 * ↑(i.choose i_1) * ∑ r ∈ range (rPoints + 1), rMoment ax z r (i_1 + j) * w r - ∑ i_1 ∈ range (rDim ax s), rEnc ax s 0 i j i_1 * ∑ r ∈ range (rPoints + 1), rAt ax z r s i_1 0 * w r
    rw [add_pow, sum_mul]
    --> ⊢ ∑ i_1 ∈ range (i + 1), ((↑ax - 2) * x) ^ i_1 * 1 ^ (i - i_1) * ↑(i.choose i_1) * x ^ j - … = …
    congr! 2 with k hk
    --> k : ℕ;  hk : k ∈ range (i + 1)
    --> ⊢ ((↑ax - 2) * x) ^ k * 1 ^ (i - k) * ↑(i.choose k) * x ^ j = (↑ax - 2) ^ k * ↑(i.choose k) * ∑ r ∈ range (rPoints + 1), rMoment ax z r (k + j) * w r
    rw [mom _ (by interval_cases ax <;> grind), mul_pow]; /-> ⊢ (↑ax - 2) ^ k * x ^ k * 1 ^ (i - k) * ↑(i.choose k) * x ^ j = (↑ax - 2) ^ k * ↑(i.choose k) * x ^ (k + j) -/ ring
  --> b0 : 0 ≤ b✝;  ab : a + b✝ = 1;  e : a • rCut ax z + b✝ • rCut ax (z + 1) = x
  --> hw : ∀ i ≤ rPoints, ∑ r ∈ range (rPoints + 1), ↑(r.choose i) * w r = ↑(rPoints.choose i) * b✝ ^ i
  --> s : ℕ;  hs : s < 2;  q : ℕ;  hq : q < 3;  b : ℕ;  hb : b ∈ range (rDim ax (s + 1))
  --> ⊢ Enc (range (rDim ax s)) (fun a => ∑ i ∈ range (rPoints + 1), rAt ax z i s a 0 * w i) (fun a e => rAbove ax s e q b a) (rFactor ax q 1 x * ∑ i ∈ range (rPoints + 1), rAt ax z i (s + 1) b 0 * w i)
  have : ∑ r ∈ range (rPoints + 1), rAt ax z r (s + 1) b 1 * w r = x * ∑ r ∈ range (rPoints + 1), rAt ax z r (s + 1) b 0 * w r := by
    simp only [rAt, sum]
    --> ⊢ ∑ i ∈ range rOrder, rSpline ax (s + 1) z i b * ∑ r ∈ range (rPoints + 1), rMoment ax z r (i + 1) * w r = x * ∑ i ∈ range rOrder, rSpline ax (s + 1) z i b * ∑ r ∈ range (rPoints + 1), rMoment ax z r (i + 0) * w r
    rw [mul_sum]; congr! 1; rw [mom _ (by grind), mom _ (by grind)]; /-> a✝ : x✝ ∈ range rOrder  ⊢ rSpline ax (s + 1) z x✝ b * x ^ (x✝ + 1) = x * (rSpline ax (s + 1) z x✝ b * x ^ (x✝ + 0)) -/ ring
  refine le_trans ?_ ((le fun r hr => (H r hr).2.2 s hs q hq b (mem_range.1 hb)).trans_eq (sum ..))
  --> ⊢ |rFactor ax q 1 x * … - ∑ i ∈ range (rDim ax s), (fun a e => rAbove ax s e q b a) i 0 * (fun a => ∑ i ∈ range (rPoints + 1), rAt ax z i s a 0 * w i) i| ≤ ∑ i ∈ range (rPoints + 1), |rFactor ax q (rAt ax z i (s + 1) b 0) (rAt ax z i (s + 1) b 1) - ∑ a ∈ range (rDim ax s), rAbove ax s 0 q b a * rAt ax z i s a 0| * w i
  refine le_of_eq_of_le (congrArg abs ?_) (norm_sum_le_of_le (E := ℝ) _ fun r _ => norm_mul_le_of_le le_rfl (abs_of_nonneg (w0 r)).le)
  --> ⊢ … = ∑ b_1 ∈ range (rPoints + 1), (rFactor ax q (rAt ax z b_1 (s + 1) b 0) (rAt ax z b_1 (s + 1) b 1) - ∑ a ∈ range (rDim ax s), rAbove ax s 0 q b a * rAt ax z b_1 s a 0) * w b_1
  simp only [sub_mul _ _ (w _), sum_sub_distrib, sum]
  --> ⊢ … - ∑ x ∈ range (rDim ax s), rAbove ax s 0 q b x * ∑ i ∈ range (rPoints + 1), rAt ax z i s x 0 * w i = ∑ x ∈ range (rPoints + 1), rFactor ax q (rAt ax z x (s + 1) b 0) (rAt ax z x (s + 1) b 1) * w x - ∑ i ∈ range (rDim ax s), rAbove ax s 0 q b i * ∑ r ∈ range (rPoints + 1), rAt ax z r s i 0 * w r
  unfold rFactor; /-> ⊢ (if ax = 0 then if q = 0 then 1 - x else if q = 1 then 1 else x else if q = 1 then x else 1 - x) * … - … = ∑ x ∈ range (rPoints + 1), (if ax = 0 then if q = 0 then rAt ax z x (s + 1) b 0 - rAt ax z x (s + 1) b 1 else if q = 1 then rAt ax z x (s + 1) b 0 else rAt ax z x (s + 1) b 1 else if q = 1 then rAt ax z x (s + 1) b 1 else rAt ax z x (s + 1) b 0 - rAt ax z x (s + 1) b 1) * w x - … -/ split_ifs <;> simp [sub_mul, this]

lemma rCosh_pos (x) : 0 < rCosh x := by unfold rCosh; /-> ⊢ 0 < (rexp x + rexp (-x)) / 2 -/ positivity

lemma rTanh_neg (x) : rTanh (-x) = -rTanh x := by unfold rTanh rCosh; /-> ⊢ (rexp (-x) - rexp (- -x)) / 2 / ((rexp (-x) + rexp (- -x)) / 2) = -((rexp x - rexp (-x)) / 2 / ((rexp x + rexp (-x)) / 2)) -/ ring_nf

lemma rTanh_mono : StrictMono rTanh := fun a b h => by
  --> ⊢ rTanh a < rTanh b
  have this (x) : rTanh x = 1 - 2 / (exp x ^ 2 + 1) := by rw [rTanh, rCosh, exp_neg]; field_simp; /-> ⊢ rexp x ^ 2 - 1 = rexp x ^ 2 + 1 - 2 -/ ring
  rw [this, this]; /-> ⊢ 1 - 2 / (rexp a ^ 2 + 1) < 1 - 2 / (rexp b ^ 2 + 1) -/ gcongr

lemma tau1 : 0 < 1 - rTau := by simpa [rTau, rTanh, rCosh, tanh_eq_sinh_div_cosh, sinh_eq, cosh_eq] using tanh_lt_one (y / 2)

variable [Checked] {u v : ℕ}

lemma tau0 : 0 < rTau := lt_of_eq_of_lt (by simp [rTanh]) (rTanh_mono (half_pos basic.2.1))

lemma gamma0 : 0 < rGamma := by have := tau0; unfold rGamma; /-> this : 0 < rTau  ⊢ 0 < rTau / (1 + rTau) -/ positivity

lemma rX_eq : rX 0 = -1 ∧ rX K = 0 ∧ rX (2 * K) = 1 := by
  have := basic.1
  --> this : 0 < K
  have : rField 0 = -(y / 2) ∧ rField (2 * K) = y / 2 := by constructor <;> push_cast [rField] <;> field_simp <;> ring
  simp [rX, this, rTanh_neg, ← rTau.eq_1, tau0.ne']; /-> ⊢ rTanh (rField K) = 0 -/ simp [rField, rTanh]

lemma abs_rX (hu : u < 2 * K + 1) : |rX u| ≤ 1 := by
  have := basic.2.1; have := tau0
  --> this✝ : 0 < y;  this : 0 < rTau
  rw [abs_le, ← rX_eq.1, ← rX_eq.2.2]
  --> ⊢ rX 0 ≤ rX u ∧ rX u ≤ rX (2 * K)
  unfold rX rField
  --> ⊢ rTanh (y / (2 * ↑K) * (↑0 - ↑K)) / rTau ≤ rTanh (y / (2 * ↑K) * (↑u - ↑K)) / rTau ∧ rTanh (y / (2 * ↑K) * (↑u - ↑K)) / rTau ≤ rTanh (y / (2 * ↑K) * (↑(2 * K) - ↑K)) / rTau
  constructor <;> gcongr 1 <;> apply rTanh_mono.monotone <;> gcongr <;> omega

lemma piece0 (q) (hu : u < 2 * K + 1) : 0 ≤ rPiece q u := by unfold rPiece; /-> ⊢ 0 ≤ if q = 0 then max (rX u) 0 else if q = 1 then 1 - |rX u| else max (-rX u) 0 -/ split_ifs <;> simp [abs_rX hu]

lemma rB_nonneg (hu : u < 2 * K + 1) (hv : v < 2 * K + 1) : 0 ≤ rB u v := by
  have h1 := abs_rX hu; have h2 := abs_rX hv
  --> h1 : |rX u| ≤ 1;  h2 : |rX v| ≤ 1
  refine mul_nonneg gamma0.le ?_
  --> ⊢ 0 ≤ 1 + rX u * rX v - rPiece 1 u * rPiece 1 v - |rX u + rX v|
  simp [rPiece, abs_le]
  --> ⊢ (1 - |rX u|) * (1 - |rX v|) ≤ rX u + rX v + (1 + rX u * rX v) ∧ rX u + rX v ≤ 1 + rX u * rX v - (1 - |rX u|) * (1 - |rX v|)
  obtain ⟨a, _⟩ | ⟨a, _⟩ := abs_cases (rX u) <;> obtain ⟨b, _⟩ | ⟨b, _⟩ := abs_cases (rX v) <;>
    simp only [a, b] at h1 h2 ⊢ <;> constructor <;> nlinarith

lemma rB_comm : rB u v = rB v u := by unfold rB; /-> ⊢ rGamma * (1 + rX u * rX v - rPiece 1 u * rPiece 1 v - |rX u + rX v|) = rGamma * (1 + rX v * rX u - rPiece 1 v * rPiece 1 u - |rX v + rX u|) -/ ring_nf

lemma rB_zero (h : rPiece 1 u = 0 ∨ rX u = 0) (hv : v < 2 * K + 1) : rB u v = 0 := by
  have := abs_rX hv
  --> this : |rX v| ≤ 1
  obtain h | h | h : rX u = 1 ∨ rX u = -1 ∨ rX u = 0 := by grind [rPiece]
  all_goals simp [rB, rPiece, h] <;> grind

abbrev Outer (u : ℕ) : Prop := u = 0 ∨ u = K ∨ u = 2 * K

lemma Outer.zero (h : Outer u) : rPiece 1 u = 0 ∨ rX u = 0 := by rcases h with h | h | h <;> simp [h, rPiece, rX_eq]

lemma exp_abs_eq (u v) : exp |rField u + rField v| = rCosh (rField u) * rCosh (rField v) * (1 + rTau) *
    (1 + (rTau * rX v * rX u - rGamma * rPiece 1 v * rPiece 1 u) - rB u v) := by
  have t0 := tau0
  --> t0 : 0 < rTau
  have h (x) : rCosh x = cosh x := (cosh_eq x).symm
  have : rX u + rX v = sinh (rField u + rField v) / (rTau * cosh (rField u) * cosh (rField v)) := by
    simp only [rX, rTanh, h, ← sinh_eq, sinh_add]; /-> ⊢ sinh (rField u) / cosh (rField u) / rTau + sinh (rField v) / cosh (rField v) / rTau = (sinh (rField u) * cosh (rField v) + cosh (rField u) * sinh (rField v)) / … -/ field_simp
  rw [← cosh_add_sinh, cosh_abs, ← abs_sinh, rB, this, abs_div, abs_of_pos (a := _ * _) (by positivity)]
  --> ⊢ cosh (rField u + rField v) + |sinh (rField u + rField v)| = … * (… - rGamma * (1 + rX u * rX v - rPiece 1 u * rPiece 1 v - |sinh (rField u + rField v)| / (rTau * cosh (rField u) * cosh (rField v))))
  simp only [rX, rTanh, h, ← sinh_eq, cosh_add, rGamma]; field_simp; ring

lemma rpow_upper {a g : ℝ} (g0 : 0 ≤ g) (h : 0 < a - g) :
    (a - g) ^ m ≤ a ^ m - m * g * a ^ (m - 1) - m * (1 - m) / 2 * g ^ 2 * a ^ (m - 2) := by
  have a0 : 0 < a := by linarith
  obtain ⟨t, rfl⟩ := mul_right_surjective₀ a0.ne' g
  --> t : ℝ;  g0 : 0 ≤ (fun g => g * a) t;  h : 0 < a - (fun g => g * a) t
  --> ⊢ (a - (fun g => g * a) t) ^ m ≤ a ^ m - m * (fun g => g * a) t * a ^ (m - 1) - m * (1 - m) / 2 * (fun g => g * a) t ^ 2 * a ^ (m - 2)
  simp [a0] at g0 h
  --> g0 : 0 ≤ t;  h : t < 1
  have t0 : 0 < 1 + -t := by linarith
  obtain ⟨ξ, hξ, e⟩ := binom_rem m 2 t0
  --> ξ : ℝ;  hξ : ξ ∈ Set.uIcc 0 (-t)
  --> e : (1 + -t) ^ m - ∑ d ∈ range (2 + 1), rBinom m d * (-t) ^ d = rBinom m (2 + 1) * (-t) ^ (2 + 1) * ((1 + -t) / (1 + ξ)) ^ m / (1 + ξ)
  simp [g0] at hξ
  --> hξ : -t ≤ ξ ∧ ξ ≤ 0
  have ξ0 : 0 < 1 + ξ := by linarith
  have h2 : 0 ≤ t * ((1 + -t) / (1 + ξ)) ^ m / (1 + ξ) := by positivity
  have := m0; have := sub_pos.2 m1; have : 0 < 2 - m := by linarith
  rw [show a - t * a = a * (1 + -t) by ring, mul_rpow a0.le t0.le, rpow_sub_one a0.ne', rpow_sub a0, rpow_two]
  --> ⊢ a ^ m * (1 + -t) ^ m ≤ a ^ m - m * (fun g => g * a) t * (a ^ m / a) - … * (a ^ m / a ^ 2)
  norm_num [sum_range_succ, binom_succ] at e
  --> e : (1 + -t) ^ m - (1 + -(m * t) + m * ((m - 1) / 2) * t ^ 2) = m * ((m - 1) / 2) * ((m - 2) / 3) * (-t) ^ 3 * ((1 + -t) / (1 + ξ)) ^ m / (1 + ξ)
  field_simp
  --> ⊢ (1 + -t) ^ m * 2 ≤ (1 - t * m) * 2 - t ^ 2 * m * (1 - m)
  linear_combination m * (1 - m) * (2 - m) * t ^ 2 / 3 * h2 + 2 * e

lemma rpow_lower {a g r : ℝ} (a0 : 0 < a) (g0 : 0 ≤ g) (h : g ≤ r * a) (r1 : 0 < 1 - r) :
    -(a - g) ^ m ≤ -a ^ m + m * g * a ^ (m - 1) + m * (1 - m) / 2 * (1 + (2 - m) / 3 * (r / (1 - r))) * g ^ 2 * a ^ (m - 2) := by
  obtain ⟨t, rfl⟩ := mul_right_surjective₀ a0.ne' g
  --> t : ℝ;  g0 : 0 ≤ (fun g => g * a) t;  h : (fun g => g * a) t ≤ r * a
  --> ⊢ -(a - (fun g => g * a) t) ^ m ≤ -a ^ m + m * (fun g => g * a) t * a ^ (m - 1) + … * (fun g => g * a) t ^ 2 * a ^ (m - 2)
  simp [a0] at g0 h
  --> g0 : 0 ≤ t;  h : t ≤ r
  have t0 : 0 < 1 + -t := by linarith
  obtain ⟨ξ, hξ, e⟩ := binom_rem m 2 t0
  --> ξ : ℝ;  hξ : ξ ∈ Set.uIcc 0 (-t)
  --> e : (1 + -t) ^ m - ∑ d ∈ range (2 + 1), rBinom m d * (-t) ^ d = rBinom m (2 + 1) * (-t) ^ (2 + 1) * ((1 + -t) / (1 + ξ)) ^ m / (1 + ξ)
  simp [g0] at hξ
  --> hξ : -t ≤ ξ ∧ ξ ≤ 0
  have h1 : 1 - r ≤ 1 + ξ := by linarith
  have ξ0 := r1.trans_le h1
  --> ξ0 : 0 < 1 + ξ
  have h2 : t * ((1 + -t) / (1 + ξ)) ^ m / (1 + ξ) ≤ r / (1 - r) := by
    grw [rpow_le_one (by positivity) ((div_le_one ξ0).2 (by linarith)) m0.le, ← h1, h, mul_one]
  have := m0; have := sub_pos.2 m1; have : 0 < 2 - m := by linarith
  rw [show a - t * a = a * (1 + -t) by ring, mul_rpow a0.le t0.le, rpow_sub_one a0.ne', rpow_sub a0, rpow_two]
  --> ⊢ -(a ^ m * (1 + -t) ^ m) ≤ -a ^ m + m * (fun g => g * a) t * (a ^ m / a) + … * (a ^ m / a ^ 2)
  norm_num [sum_range_succ, binom_succ] at e
  --> e : (1 + -t) ^ m - (1 + -(m * t) + m * ((m - 1) / 2) * t ^ 2) = m * ((m - 1) / 2) * ((m - 2) / 3) * (-t) ^ 3 * ((1 + -t) / (1 + ξ)) ^ m / (1 + ξ)
  generalize r / (1 - r) = r at *
  --> r1 : 0 < 1 - r✝;  h : t ≤ r✝;  h1 : 1 - r✝ ≤ 1 + ξ;  h2 : t * ((1 + -t) / (1 + ξ)) ^ m / (1 + ξ) ≤ r
  --> ⊢ -(a ^ m * (1 + -t) ^ m) ≤ … + m * (1 - m) / 2 * (1 + (2 - m) / 3 * r) * (fun g => g * a) t ^ 2 * (a ^ m / a ^ 2)
  field_simp
  --> ⊢ -((1 + -t) ^ m * 2 * 3) ≤ (-1 + t * m) * 2 * 3 + t ^ 2 * m * (1 - m) * (3 + (2 - m) * r)
  linear_combination m * (1 - m) * (2 - m) * t ^ 2 * h2 - 6 * e

end
end Site

end

section -- R.Cone


/-! The spline moments of a family of surveys, and the inequalities that they satisfy. -/

namespace Site
open Finset Real Numerics Checked Solved
noncomputable section

def box (k : ℕ) : Finset (ℕ × ℕ) := range (rDim 0 k) ×ˢ range (rDim 1 k)

def av (w f : ℕ → ℝ) : ℝ := ∑ u ∈ range (2 * K + 1), w u * f u

section
variable (w f g : ℕ → ℝ) (c : ℝ)
lemma av_add : av w (fun u => f u + g u) = av w f + av w g := by simp [av, mul_add, sum_add_distrib]
lemma av_sub : av w (fun u => f u - g u) = av w f - av w g := by simp [av, mul_sub]
lemma av_smul : av w (fun u => c * f u) = c * av w f := by simp [av, mul_sum, mul_left_comm]
lemma av_mul : av w (fun u => f u * c) = av w f * c := by simp [av, sum_mul, mul_assoc]
end

structure Pt where
  w : ℕ → ℝ
  w0 : ∀ u, 0 ≤ w u
  const : ∀ c, av w (fun _ => c) = c
  β : ℕ → ℕ × ℕ → ℝ
  β0 : ∀ k < 3, ∀ a ∈ box k, 0 ≤ β k a
  enc : ∀ k < 3, ∀ d ∈ range rTerms, ∀ i ∈ range (d + 1), Enc (box k) (β k) (fun a => rMono k a.1 a.2 d i)
    (av w rX ^ i * av w (rPiece 1) ^ (d - i))
  tie : ∀ s < 2, ∀ q < 3, ∀ b ∈ box (s + 1),
    Enc (box s) (β s) (fun a e => rAbove 0 s e q b.1 a.1 * rAbove 1 s e q b.2 a.2) (av w (rPiece q) * β (s + 1) b)

def jj (w v : ℕ → ℝ) : ℝ := rTau * av v rX * av w rX - rGamma * av v (rPiece 1) * av w (rPiece 1)

def GG (w v : ℕ → ℝ) : ℝ := av w fun u => av v (rB u)

def Rep (a : ℕ → ℝ) (s : ℝ) (w : ℕ → ℝ) : Prop := ∀ u < 2 * K + 1, a u * rCosh (rField u) = s * w u

namespace Pt
variable (l p : Pt)

@[gcongr] lemma mono {f g : ℕ → ℝ} (h : ∀ u < 2 * K + 1, f u ≤ g u) : av l.w f ≤ av l.w g :=
  sum_le_sum fun u hu => mul_le_mul_of_nonneg_left (h u (mem_range.1 hu)) (l.w0 u)

lemma nonneg {f : ℕ → ℝ} (h : ∀ u < 2 * K + 1, 0 ≤ f u) : 0 ≤ av l.w f := (l.const 0).ge.trans (l.mono h)

def pair (k : ℕ) (F : ℕ → ℕ → ℝ) : ℝ := ∑ a ∈ box k, F a.1 a.2 * l.β k a

def om (u : ℕ) : ℝ := if u = 0 then 1 else if Outer u then 0 else l.w u

lemma om0 (u) : 0 ≤ l.om u := by unfold om; /-> ⊢ 0 ≤ if u = 0 then 1 else if Outer u then 0 else l.w u -/ split_ifs <;> simp [l.w0]

def inn (f : ℕ → ℝ) : ℝ := ∑ u ∈ range (2 * K), l.om (u + 1) * f (u + 1)

def var (u v a b : ℕ) : ℝ := l.om u * l.om v * l.β (rLevel u v) (a, b)

def onVar (F : ℕ → ℕ → ℕ → ℕ → ℝ) (g j : ℕ) : ℝ := F (rVar g j 0) (rVar g j 1) (rVar g j 2) (rVar g j 3)

def ev (F : ℕ → ℕ → ℕ → ℕ → ℝ) : ℝ := ∑ j ∈ range rVars, ∑ g ∈ range 2, rW j * onVar F g j * onVar l.var g j

lemma pair_ite (k) (F : ℕ → ℕ → ℝ) : l.pair k (fun a b => if a < rDim 0 k ∧ b < rDim 1 k then F a b else 0) = l.pair k F :=
  sum_congr rfl (by simp +contextual [box])

lemma pair_single {k i j} (h : (i, j) ∈ box k) : l.pair k (fun a b => if a = i ∧ b = j then 1 else 0) = l.β k (i, j) := by
  rw [pair, sum_eq_single_of_mem _ h] <;> simp; /-> ⊢ ∀ (a b : ℕ), (a, b) ∈ box k → (a = i → ¬b = j) → a = i → b = j → l.β k (a, b) = 0 -/ grind

lemma sum_om (f P : ℕ → ℝ) : ∑ u ∈ range (2 * K + 1), l.om u * f u * P (min u 1) = f 0 * P 0 + l.inn f * P 1 := by
  simp [sum_range_succ', inn, sum_mul, om.eq_1 l 0, add_comm (f 0 * _)]

lemma pair_smul (k c) (F : ℕ → ℕ → ℝ) : l.pair k (fun a b => c * F a b) = c * l.pair k F := by simp [pair, mul_sum, mul_assoc]

lemma pair_sum (k s) (F : ℕ → ℕ → ℕ → ℝ) : l.pair k (fun a b => ∑ i ∈ s, F i a b) = ∑ i ∈ s, l.pair k (F i) := by
  simp only [pair, sum_mul]; /-> ⊢ ∑ x ∈ box k, ∑ i ∈ s, F i x.1 x.2 * l.β k x = ∑ i ∈ s, ∑ a ∈ box k, F i a.1 a.2 * l.β k a -/ exact sum_comm

variable [Checked] [Solved]

lemma ev_eq (F) : l.ev F = ∑ u ∈ range (2 * K + 1), ∑ v ∈ range (2 * K + 1), ∑ a ∈ box (rLevel u v),
    rCount u v a.1 a.2 * F u v a.1 a.2 * l.var u v a.1 a.2 := by
  simp only [rCount, sum_mul, sum_comm (s := box _), sum_comm (s := range (2 * K + 1)) (t := range rVars),
    sum_comm (s := range (2 * K + 1)) (t := range 2)]
  --> ⊢ l.ev F = ∑ x ∈ range rVars, ∑ y ∈ range 2, ∑ x_1 ∈ range (2 * K + 1), ∑ x_2 ∈ range (2 * K + 1), ∑ x_3 ∈ box (rLevel x_1 x_2), (if rVar y x 0 = x_1 ∧ rVar y x 1 = x_2 ∧ rVar y x 2 = x_3.1 ∧ rVar y x 3 = x_3.2 then rW x else 0) * F x_1 x_2 x_3.1 x_3.2 * l.var x_1 x_2 x_3.1 x_3.2
  refine sum_congr rfl fun j hj => sum_congr rfl fun g hg => ?_
  --> j : ℕ;  hj : j ∈ range rVars;  g : ℕ;  hg : g ∈ range 2
  --> ⊢ rW j * onVar F g j * onVar l.var g j = ∑ x ∈ range (2 * K + 1), ∑ x_1 ∈ range (2 * K + 1), ∑ x_2 ∈ box (rLevel x x_1), (if rVar g j 0 = x ∧ rVar g j 1 = x_1 ∧ rVar g j 2 = x_2.1 ∧ rVar g j 3 = x_2.2 then rW j else 0) * F x x_1 x_2.1 x_2.2 * l.var x x_1 x_2.1 x_2.2
  simp [-Order.lt_add_one_iff, box, sum_product, ite_and, onVar, var_ok g (mem_range.1 hg) j (mem_range.1 hj)]

lemma ev_sym (f g : ℕ → ℝ) (H : ℕ → ℕ → ℕ → ℝ) : l.ev (fun u v a b => (f u * g v + f v * g u) / 2 * H (rLevel u v) a b) =
    f 0 * (g 0 * l.pair 0 (H 0) + l.inn g * l.pair 1 (H 1)) + l.inn f * (g 0 * l.pair 1 (H 1) + l.inn g * l.pair 2 (H 2)) := by
  have sym {s : Finset ℕ} {D E : ℕ → ℕ → ℝ} (h : ∀ u ∈ s, ∀ v ∈ s, D u v + D v u = E u v + E v u) :
      ∑ u ∈ s, ∑ v ∈ s, D u v = ∑ u ∈ s, ∑ v ∈ s, E u v := by
    have := sum_congr rfl fun u hu => sum_congr rfl (h u hu)
    --> this : ∑ u ∈ s, ∑ x ∈ s, (D u x + D x u) = ∑ u ∈ s, ∑ x ∈ s, (E u x + E x u)
    simp only [sum_add_distrib] at this
    --> this : ∑ x ∈ s, ∑ x_1 ∈ s, D x x_1 + ∑ x ∈ s, ∑ x_1 ∈ s, D x_1 x = ∑ x ∈ s, ∑ x_1 ∈ s, E x x_1 + ∑ x ∈ s, ∑ x_1 ∈ s, E x_1 x
    linarith [sum_comm (s := s) (t := s) (f := D), sum_comm (s := s) (t := s) (f := E)]
  refine .trans ?_ (l.sum_om f fun s => g 0 * l.pair (s + 0) (H (s + 0)) + l.inn g * l.pair (s + 1) (H (s + 1)))
  --> ⊢ … = ∑ u ∈ range (2 * K + 1), l.om u * f u * (g 0 * l.pair (min u 1 + 0) (H (min u 1 + 0)) + l.inn g * l.pair (min u 1 + 1) (H (min u 1 + 1)))
  have e (s) := l.sum_om g fun t => l.pair (s + t) (H (s + t))
  --> e : ∀ (s : ℕ), ∑ u ∈ range (2 * K + 1), l.om u * g u * l.pair (s + min u 1) (H (s + min u 1)) = g 0 * l.pair (s + 0) (H (s + 0)) + l.inn g * l.pair (s + 1) (H (s + 1))
  simp only [← e, mul_sum, ev_eq, ← rLevel.eq_1]
  --> ⊢ ∑ u ∈ range (2 * K + 1), ∑ v ∈ range (2 * K + 1), ∑ a ∈ box (rLevel u v), rCount u v a.1 a.2 * ((f u * g v + f v * g u) / 2 * H (rLevel u v) a.1 a.2) * l.var u v a.1 a.2 = ∑ x ∈ range (2 * K + 1), ∑ i ∈ range (2 * K + 1), l.om x * f x * (l.om i * g i * l.pair (rLevel x i) (H (rLevel x i)))
  refine sym fun u hu v hv => ?_
  --> u : ℕ;  hu : u ∈ range (2 * K + 1);  v : ℕ;  hv : v ∈ range (2 * K + 1)
  --> ⊢ … + ∑ a ∈ box (rLevel v u), rCount v u a.1 a.2 * ((f v * g u + f u * g v) / 2 * H (rLevel v u) a.1 a.2) * l.var v u a.1 a.2 = l.om u * f u * (l.om v * g v * l.pair (rLevel u v) (H (rLevel u v))) + l.om v * f v * (l.om u * g u * l.pair (rLevel v u) (H (rLevel v u)))
  simp only [show rLevel v u = rLevel u v from add_comm .., pair, var, mul_sum, ← sum_add_distrib]
  refine sum_congr rfl fun a ha => ?_
  --> a : ℕ × ℕ;  ha : a ∈ box (rLevel u v)
  --> ⊢ … * (l.om u * l.om v * l.β (rLevel u v) (a.1, a.2)) + rCount v u a.1 a.2 * ((f v * g u + f u * g v) / 2 * H (rLevel u v) a.1 a.2) * (l.om v * l.om u * l.β (rLevel u v) (a.1, a.2)) = l.om u * f u * (l.om v * g v * (H (rLevel u v) a.1 a.2 * l.β (rLevel u v) a)) + l.om v * f v * (l.om u * g u * (H (rLevel u v) a.1 a.2 * l.β (rLevel u v) a))
  simp only [box, mem_product, mem_range] at hu hv ha
  --> hu : u < 2 * K + 1;  hv : v < 2 * K + 1;  ha : a.1 < rDim 0 (rLevel u v) ∧ a.2 < rDim 1 (rLevel u v)
  have : l.om K = 0 ∧ l.om (2 * K) = 0 := by simp [om, Outer, basic.1.ne']
  obtain h | h | h | h | h := var_once u hu v hv _ ha.1 _ ha.2 <;> simp only [h, this] <;> ring

lemma inn_eq (f) : l.inn f = av l.w fun u => if Outer u then 0 else f u := by simp [inn, av, sum_range_succ', om, Outer]

lemma inn_av {f g : ℕ → ℝ} (h : ∀ u < 2 * K + 1, f u = g u) (h' : ∀ u, Outer u → g u = 0) : l.inn f = av l.w g := by
  rw [inn_eq, av, av]; congr! 2; /-> x✝ : ℕ;  a✝ : x✝ ∈ range (2 * K + 1)  ⊢ (if Outer x✝ then 0 else f x✝) = g x✝ -/ grind

lemma inn_GG {f : ℕ → ℝ} (h : ∀ u < 2 * K + 1, f u = av p.w (rB u)) : l.inn (fun u => if u = 0 then 1 else f u) = GG l.w p.w :=
  l.inn_av (f := f) h fun u o => sum_eq_zero fun v hv => by simp [rB_zero o.zero (mem_range.1 hv)]

lemma c0 : 0 ≤ av l.w (rPiece 1) := l.nonneg fun _ => piece0 1

lemma abs_x : |av l.w rX| ≤ 1 - av l.w (rPiece 1) := by
  rw [← l.const 1, ← av_sub]
  --> ⊢ |av l.w rX| ≤ av l.w fun u => 1 - rPiece 1 u
  exact norm_sum_le_of_le (E := ℝ) _ (by simp [rPiece, abs_of_nonneg, l.w0])

lemma abs_jj : |jj l.w p.w| ≤ rTau := by
  have t0 := tau0
  --> t0 : 0 < rTau
  have h : rGamma ≤ rTau := div_le_self t0.le (by linarith)
  have h1 := l.c0; have h2 := p.c0
  --> h1 : 0 ≤ av l.w (rPiece 1);  h2 : 0 ≤ av p.w (rPiece 1)
  have : |av p.w rX| ≤ 1 ∧ av p.w (rPiece 1) ≤ 1 := by constructor <;> linarith [p.abs_x, abs_nonneg (av p.w rX)]
  grw [jj, abs_sub]
  --> ⊢ |rTau * av p.w rX * av l.w rX| + |rGamma * av p.w (rPiece 1) * av l.w (rPiece 1)| ≤ rTau
  simp only [abs_mul, abs_of_nonneg, h1, h2, t0.le, gamma0.le]
  --> ⊢ rTau * |av p.w rX| * |av l.w rX| + rGamma * av p.w (rPiece 1) * av l.w (rPiece 1) ≤ rTau
  grw [h, this.1, this.2, l.abs_x]; /-> ⊢ rTau * 1 * (1 - av l.w (rPiece 1)) + rTau * 1 * av l.w (rPiece 1) ≤ rTau -/ linarith

lemma jj_pos : 0 < 1 + jj l.w p.w := by linarith [abs_le.1 (l.abs_jj p), tau1]

lemma series {k : ℕ} (hk : k < 3) {s : ℝ} (hs : |s| = 1) : ∃ δ : ℕ → ℝ, (∀ d, |δ d| ≤ if d = 0 then rEps k else 0) ∧
    s * (1 + jj l.w p.w) ^ (m - k) = ∑ d ∈ range rTerms, ∑ i ∈ range (d + 1), (s * rCoef 0 k d i + δ d) *
      (av l.w rX ^ i * av l.w (rPiece 1) ^ (d - i) * (av p.w rX ^ i * av p.w (rPiece 1) ^ (d - i))) := by
  have h := (binom_near (rSizes 0) (by have := m0; have := m1; interval_cases k <;> grind) (l.abs_jj p) tau1).trans (eps_ok k hk)
  --> h : |(1 + jj l.w p.w) ^ (m - ↑k) - ∑ d ∈ range (rSizes 0 + 1), rBinom (m - ↑k) d * jj l.w p.w ^ d| ≤ rEps k
  generalize e : (1 + jj l.w p.w) ^ (m - k) - (_ : ℝ) = δ at h
  --> δ : ℝ
  --> e : (1 + jj l.w p.w) ^ (m - ↑k) - ∑ d ∈ range (rSizes 0 + 1), rBinom (m - ↑k) d * jj l.w p.w ^ d = δ
  --> h : |δ| ≤ rEps k
  refine ⟨(if · = 0 then s * δ else 0), by rintro (_ | d) <;> simp [hs, h], ?_⟩
  --> ⊢ s * (1 + jj l.w p.w) ^ (m - ↑k) = ∑ d ∈ range rTerms, ∑ i ∈ range (d + 1), (s * rCoef 0 k d i + (fun x => if x = 0 then s * δ else 0) d) * …
  simp [add_mul, sum_add_distrib, rTerms, eq_add_of_sub_eq' e, mul_add]
  --> ⊢ s * ∑ d ∈ range (rSizes 0 + 1), rBinom (m - ↑k) d * jj l.w p.w ^ d = ∑ x ∈ range (rSizes 0 + 1), ∑ x_1 ∈ range (x + 1), s * rCoef 0 k x x_1 * (av l.w rX ^ x_1 * av l.w (rPiece 1) ^ (x - x_1) * (av p.w rX ^ x_1 * av p.w (rPiece 1) ^ (x - x_1)))
  simp only [jj, sub_eq_add_neg (_ * _), neg_mul_eq_neg_mul, add_pow, mul_sum, rCoef, if_true, mul_pow]
  --> ⊢ ∑ x ∈ range (rSizes 0 + 1), ∑ i ∈ range (x + 1), s * (rBinom (m - ↑k) x * (rTau ^ i * av p.w rX ^ i * av l.w rX ^ i * ((-rGamma) ^ (x - i) * av p.w (rPiece 1) ^ (x - i) * av l.w (rPiece 1) ^ (x - i)) * ↑(x.choose i))) = ∑ x ∈ range (rSizes 0 + 1), ∑ x_1 ∈ range (x + 1), s * (rBinom (m - ↑k) x * (rTau ^ x_1 * (-rGamma) ^ (x - x_1) * ↑(x.choose x_1))) * …
  ac_rfl

lemma block {k : ℕ} (hk : k < 3) :
    (if k = 0 then 1 else -1) * (1 + jj l.w p.w) ^ (m - k) ≤ l.pair k fun a b => p.pair k (rBlock k a b) := by
  unfold rBlock
  --> ⊢ … ≤ l.pair k fun a b => p.pair k fun a2 b2 => if a2 < rDim 0 k ∧ b2 < rDim 1 k then ∑ d ∈ range rTerms, ∑ i ∈ range (d + 1), rUpper ((if k = 0 then 1 else -1) * rCoef 0 k d i * (rMono k a b d i 0 * rMono k a2 b2 d i 0)) (rCoef 1 k d i * (rMono k a b d i 1 * rMono k a2 b2 d i 1)) else 0
  have hs : |if k = 0 then 1 else -1| = (1 : ℝ) := by split_ifs <;> simp
  generalize (if k = 0 then 1 else -1 : ℝ) = s at *
  --> s : ℝ;  hs : |s| = 1
  --> ⊢ s * (1 + jj l.w p.w) ^ (m - ↑k) ≤ l.pair k fun a b => p.pair k fun a2 b2 => if a2 < rDim 0 k ∧ b2 < rDim 1 k then ∑ d ∈ range rTerms, ∑ i ∈ range (d + 1), rUpper (s * rCoef 0 k d i * …) … else 0
  obtain ⟨δ, hδ, e⟩ := l.series p hk hs
  --> δ : ℕ → ℝ;  hδ : ∀ (d : ℕ), |δ d| ≤ if d = 0 then rEps k else 0
  --> e : s * (1 + jj l.w p.w) ^ (m - ↑k) = ∑ d ∈ range rTerms, ∑ i ∈ range (d + 1), (s * rCoef 0 k d i + δ d) * (av l.w rX ^ i * av l.w (rPiece 1) ^ (d - i) * (av p.w rX ^ i * av p.w (rPiece 1) ^ (d - i)))
  simp only [e, pair_ite, pair_sum]
  --> ⊢ ∑ d ∈ range rTerms, ∑ i ∈ range (d + 1), (s * rCoef 0 k d i + δ d) * (av l.w rX ^ i * av l.w (rPiece 1) ^ (d - i) * (av p.w rX ^ i * av p.w (rPiece 1) ^ (d - i))) ≤ ∑ x ∈ range rTerms, ∑ i ∈ range (x + 1), l.pair k fun a b => p.pair k fun a_1 b_1 => rUpper (s * rCoef 0 k x i * (rMono k a b x i 0 * rMono k a_1 b_1 x i 0)) (rCoef 1 k x i * (rMono k a b x i 1 * rMono k a_1 b_1 x i 1))
  gcongr 2 with d hd i hi
  --> d : ℕ;  hd : d ∈ range rTerms;  i : ℕ;  hi : i ∈ range (d + 1)
  --> ⊢ … ≤ l.pair k fun a b => p.pair k fun a_1 b_1 => rUpper (s * rCoef 0 k d i * (rMono k a b d i 0 * rMono k a_1 b_1 d i 0)) (rCoef 1 k d i * (rMono k a b d i 1 * rMono k a_1 b_1 d i 1))
  simpa [hs, rCoef, pair, sum_product, sum_mul, mul_assoc, mul_comm (l.β _ _)] using
    ((l.enc k hk d hd i hi).mul (p.enc k hk d hd i hi) (l.β0 k hk) (p.β0 k hk)).upper
      (fun a ha => mul_nonneg (l.β0 k hk _ (mem_product.1 ha).1) (p.β0 k hk _ (mem_product.1 ha).2)) (a := s * rCoef 0 k d i) (hδ d)

lemma line {g t k : ℕ} (hp : p.w = fun u => rWeight g t u / rMass g t) (hk : k < 3) :
    (if k = 0 then -1 else 1) * (1 + jj l.w p.w) ^ (m - k) ≤ l.pair k (rLine g t k) := by
  unfold rLine rProbe
  --> ⊢ … ≤ l.pair k fun a b => if a < rDim 0 k ∧ b < rDim 1 k then ∑ d ∈ range rTerms, ∑ i ∈ range (d + 1), rUpper ((have x := (if k = 0 then -1 else 1) * (rMean g t 0 ^ i * rMean g t 1 ^ (d - i)); (if 0 = 0 then x else |x|) * rCoef 0 k d i) * rMono k a b d i 0) ((have x := (if k = 0 then -1 else 1) * (rMean g t 0 ^ i * rMean g t 1 ^ (d - i)); (if 1 = 0 then x else |x|) * rCoef 1 k d i) * rMono k a b d i 1) else 0
  have hs : |if k = 0 then -1 else 1| = (1 : ℝ) := by split_ifs <;> simp
  generalize (if k = 0 then -1 else 1 : ℝ) = s at *
  --> s : ℝ;  hs : |s| = 1
  --> ⊢ s * (1 + jj l.w p.w) ^ (m - ↑k) ≤ l.pair k fun a b => if a < rDim 0 k ∧ b < rDim 1 k then ∑ d ∈ range rTerms, ∑ i ∈ range (d + 1), rUpper ((have x := s * …; …) * rMono k a b d i 0) ((have x := s * …; …) * rMono k a b d i 1) else 0
  obtain ⟨δ, hδ, e⟩ := l.series p hk hs
  --> δ : ℕ → ℝ;  hδ : ∀ (d : ℕ), |δ d| ≤ if d = 0 then rEps k else 0
  --> e : s * (1 + jj l.w p.w) ^ (m - ↑k) = ∑ d ∈ range rTerms, ∑ i ∈ range (d + 1), (s * rCoef 0 k d i + δ d) * (av l.w rX ^ i * av l.w (rPiece 1) ^ (d - i) * (av p.w rX ^ i * av p.w (rPiece 1) ^ (d - i)))
  have : av p.w rX = rMean g t 0 ∧ av p.w (rPiece 1) = rMean g t 1 := hp ▸ ⟨rfl, rfl⟩
  simp only [e, pair_ite, pair_sum, this]
  gcongr 2 with d hd i hi
  --> d : ℕ;  hd : d ∈ range rTerms;  i : ℕ;  hi : i ∈ range (d + 1)
  --> ⊢ (s * rCoef 0 k d i + δ d) * (av l.w rX ^ i * av l.w (rPiece 1) ^ (d - i) * …) ≤ l.pair k fun a b => rUpper ((if True then … else |s * (rMean g t 0 ^ i * rMean g t 1 ^ (d - i))|) * rCoef 0 k d i * rMono k a b d i 0) ((if 1 = 0 then s * (rMean g t 0 ^ i * rMean g t 1 ^ (d - i)) else |s * (rMean g t 0 ^ i * rMean g t 1 ^ (d - i))|) * rCoef 1 k d i * rMono k a b d i 1)
  generalize rMean g t 0 ^ i * _ = x
  --> x : ℝ
  --> ⊢ (s * rCoef 0 k d i + δ d) * (… * x) ≤ l.pair k fun a b => rUpper ((if True then s * x else |s * x|) * rCoef 0 k d i * rMono k a b d i 0) ((if 1 = 0 then s * x else |s * x|) * rCoef 1 k d i * rMono k a b d i 1)
  refine le_of_eq_of_le (by ring) (((l.enc k hk d hd i hi).upper (l.β0 k hk) (a := s * x * rCoef 0 k d i)
    (norm_mul_le_of_le (le_refl ‖x‖) (hδ d))).trans_eq ?_)
  --> ⊢ ∑ i_1 ∈ box k, rUpper (s * x * rCoef 0 k d i * rMono k i_1.1 i_1.2 d i 0) ((|s * x * rCoef 0 k d i| + ‖x‖ * if d = 0 then rEps k else 0) * rMono k i_1.1 i_1.2 d i 1) * l.β k i_1 = …
  · simp [pair, rCoef, hs, mul_add]

lemma bound (x) {s q i j} (hs : s < 2) (hq : q < 3) (h : (i, j) ∈ box (s + 1)) :
    x * (av l.w (rPiece q) * l.β (s + 1) (i, j)) ≤ l.pair s (rBound x s q i j) := by
  simpa [pair, rBound] using (l.tie s hs q hq _ h).upper (l.β0 s hs.step) (a := x) abs_zero.le

lemma le_over {s q i j} (hs : s < 2) (hq : q < 3) (h : (i, j) ∈ box (s + 1)) :
    av l.w (rPiece q) * l.β (s + 1) (i, j) ≤ l.pair s (rOver s q i j) :=
  ((one_mul _).ge.trans (l.bound 1 hs hq h)).trans
    (sum_le_sum fun a ha => mul_le_mul_of_nonneg_right (le_abs_self _) (l.β0 s hs.step a ha))

lemma twice (q i j) {t} (ht : t < 3) : av l.w (rPiece t) * l.pair 1 (rOver 1 q i j) ≤ l.pair 0 (rTwice q t i j 0) := by
  unfold rTwice
  --> ⊢ … ≤ l.pair 0 fun a b => if 0 = 0 then ∑ c ∈ range (rDim 0 1), ∑ d ∈ range (rDim 1 1), rOver 1 q i j c d * rOver 0 t c d a b else -1 * rBound (-1) 1 t i j a b
  simp only [if_true, pair_sum, pair_smul]
  --> ⊢ … ≤ ∑ x ∈ range (rDim 0 1), ∑ x_1 ∈ range (rDim 1 1), rOver 1 q i j x x_1 * l.pair 0 (rOver 0 t x x_1)
  rw [← sum_product', pair, mul_sum]
  --> ⊢ ∑ i_1 ∈ box 1, av l.w (rPiece t) * (rOver 1 q i j i_1.1 i_1.2 * l.β 1 i_1) ≤ ∑ x ∈ range (rDim 0 1) ×ˢ range (rDim 1 1), rOver 1 q i j x.1 x.2 * l.pair 0 (rOver 0 t x.1 x.2)
  exact sum_le_sum fun a ha => (mul_left_comm ..).trans_le (mul_le_mul_of_nonneg_left (l.le_over two_pos ht ha) (abs_nonneg _))

lemma inn_piece (q) : 0 ≤ l.inn (rPiece q) ∧ 0 ≤ av l.w (rPiece q) - l.inn (rPiece q) := by
  rw [inn_eq, ← av_sub]
  --> ⊢ (0 ≤ av l.w fun u => if Outer u then 0 else rPiece q u) ∧ 0 ≤ av l.w fun u => rPiece q u - if Outer u then 0 else rPiece q u
  constructor <;> exact l.nonneg fun u hu => by split_ifs <;> simp [piece0 q hu]

lemma ev_row (g r) :
    l.ev (rRow g r) = l.ev (rPart g r) + if r < n then 0 else if 2 * K < rTie g (r - n) 3 then l.ev (rCorner g r) else 0 := by
  unfold rRow; /-> ⊢ (l.ev fun u v a b => rPart g r u v a b + if r < n then 0 else if 2 * K < rTie g (r - n) 3 then rCorner g r u v a b else 0) = … -/ split_ifs <;> simp only [add_zero, ev, onVar, mul_add, add_mul, sum_add_distrib]

lemma tie_nonneg {g r} (hg : g < 2) (h0 : ¬r < n) (h1 : r < n + rTies) : 0 ≤ l.ev (rRow g r) := by
  obtain ⟨hq, hi, hj, hw⟩ := tie_ok g hg (r - n) (by omega)
  --> hq : rTie g (r - n) 0 < 3;  hi : rTie g (r - n) 1 < rDim 0 (min (rTie g (r - n) 3) 1 + 1)
  --> hj : rTie g (r - n) 2 < rDim 1 (min (rTie g (r - n) 3) 1 + 1);  hw : rTie g (r - n) 3 < 2 * K + 4
  rw [ev_row, show l.ev (rPart g r) = _ from l.ev_sym (rLeft g r) (rRight g r) (rShape g r),
    show l.ev (rCorner g r) = _ from l.ev_sym (rLink 0) (rRight g r) (rTwice _ _ _ _)]
  have e (c q) : l.inn (fun u => if u = 0 then c else -rPiece q u) = -l.inn (rPiece q) := by simp [inn]
  unfold rLeft rRight rShape rTimes
  generalize rTie g (r - n) 0 = q, rTie g (r - n) 1 = i, rTie g (r - n) 2 = j, rTie g (r - n) 3 = w at *
  --> q i j w : ℕ;  hq : q < 3;  hi : i < rDim 0 (min w 1 + 1);  hj : j < rDim 1 (min w 1 + 1)
  --> hw : w < 2 * K + 4  ⊢ (long)
  have hb : (i, j) ∈ box (min w 1 + 1) := by simp [box, hi, hj]
  have h : l.inn (rPiece q) * l.β (min w 1 + 1) (i, j) ≤ l.pair (min w 1) (rOver (min w 1) q i j) := by
    linarith [l.le_over (by omega) hq hb, mul_nonneg (l.inn_piece q).2 (l.β0 _ (by omega) _ hb)]
  obtain rfl | w0 := eq_or_ne 0 w
  --> hi : i < rDim 0 (min 0 1 + 1);  hj : j < rDim 1 (min 0 1 + 1);  hw : 0 < 2 * K + 4
  --> hb : (i, j) ∈ box (min 0 1 + 1)
  --> h : l.inn (rPiece q) * l.β (min 0 1 + 1) (i, j) ≤ l.pair (min 0 1) (rOver (min 0 1) q i j)  ⊢ (long)
  · simpa [h0, e, l.pair_single (k := 1) hb, inn.eq_1 l fun u => if u = 0 then 1 else 0] using h
  --> w0 : 0 ≠ w  ⊢ (long)
  have w1 : min w 1 = 1 := by omega
  simp only [w1, Nat.reduceAdd] at h hb ⊢
  --> h : l.inn (rPiece q) * l.β 2 (i, j) ≤ l.pair 1 (rOver 1 q i j);  hb : (i, j) ∈ box 2  ⊢ (long)
  by_cases c : 2 * K < w <;> simp [h0, c, e, w0, l.pair_single hb]
  --> c : 2 * K < w
  --> ⊢ l.inn (rPiece (w - (2 * K + 1))) * ((l.pair 1 fun a b => rOver 1 q i j a b) + -(l.inn (rPiece q) * l.β 2 (i, j))) ≤ rLink 0 0 * (l.pair 0 (rTwice q (w - (2 * K + 1)) i j 0) + -(l.inn (rPiece q) * l.pair 1 (rTwice q (w - (2 * K + 1)) i j 1))) + l.inn (rLink 0) * (l.pair 1 (rTwice q (w - (2 * K + 1)) i j 1) + -(l.inn (rPiece q) * l.pair 2 (rTwice q (w - (2 * K + 1)) i j 2)))
  · have ht : w - (2 * K + 1) < 3 := by omega
    generalize w - (2 * K + 1) = t at *
    --> t : ℕ;  ht : t < 3
    --> ⊢ l.inn (rPiece t) * … ≤ rLink 0 0 * (l.pair 0 (rTwice q t i j 0) + -(l.inn (rPiece q) * l.pair 1 (rTwice q t i j 1))) + l.inn (rLink 0) * (l.pair 1 (rTwice q t i j 1) + -(l.inn (rPiece q) * l.pair 2 (rTwice q t i j 2)))
    have := (l.inn_piece q).1; have := (l.inn_piece t).2
    --> this✝ : 0 ≤ l.inn (rPiece q);  this : 0 ≤ av l.w (rPiece t) - l.inn (rPiece t)
    rw [show l.inn (rLink 0) = 0 by simp [inn, rLink], show rLink 0 0 = 1 by simp [rLink],
      show l.pair 1 (rTwice q t i j 1) = -l.pair 1 (rBound (-1) 1 t i j) by simp [pair, rTwice]]
    --> ⊢ … ≤ 1 * (l.pair 0 (rTwice q t i j 0) + -(l.inn (rPiece q) * -l.pair 1 (rBound (-1) 1 t i j))) + 0 * (-l.pair 1 (rBound (-1) 1 t i j) + …)
    linear_combination (av l.w (rPiece t) - l.inn (rPiece t)) * h + l.twice q i j ht + l.inn (rPiece q) * l.bound (-1) one_lt_two ht hb
  --> c : ¬2 * K < w
  --> ⊢ 0 ≤ (l.inn fun u => if u = w then 1 else 0) * ((l.pair 1 fun a b => rOver 1 q i j a b) + -(l.inn (rPiece q) * l.β 2 (i, j)))
  · exact mul_nonneg (sum_nonneg fun u _ => mul_nonneg (l.om0 _) (by positivity)) (by linarith)

lemma av_av : av l.w (fun u => av p.w fun v => 1 + (rTau * rX v * rX u - rGamma * rPiece 1 v * rPiece 1 u) - rB u v)
    = 1 + jj l.w p.w - GG l.w p.w := by simp only [av_add, av_sub, av_smul, av_mul, Pt.const, jj, GG]

lemma pos {f : ℕ → ℝ} (h : ∀ u, 0 < f u) : 0 < av l.w f :=
  (convex_Ioi (0 : ℝ)).sum_mem (fun u _ => l.w0 u) (by simpa [av] using l.const 1) fun u _ => h u

lemma GG_le : 0 < 1 + jj l.w p.w - GG l.w p.w :=
  l.av_av p ▸ l.pos fun u => p.pos fun v => pos_of_mul_pos_right (exp_abs_eq u v ▸ exp_pos _)
    (by have := tau0; unfold rCosh; /-> this : 0 < rTau  ⊢ 0 ≤ (rexp (rField u) + rexp (-rField u)) / 2 * ((rexp (rField v) + rexp (-rField v)) / 2) * (1 + rTau) -/ positivity)

lemma G0 : 0 ≤ GG l.w p.w := l.nonneg fun _ hu => p.nonneg fun _ => rB_nonneg hu

lemma J_eq {a b s t} (ha : Rep a s l.w) (hb : Rep b t p.w) (s0 : 0 ≤ s) (t0 : 0 ≤ t) :
    J K y a b ^ m = s ^ m * (t ^ m * (rTop * (1 + jj l.w p.w - GG l.w p.w) ^ m)) := by
  have := l.GG_le p; have := tau0
  --> this✝ : 0 < 1 + jj l.w p.w - GG l.w p.w;  this : 0 < rTau
  simp (disch := positivity) only [rTop, ← rpow_def_of_pos, ← mul_rpow]
  --> ⊢ J K y a b ^ m = (s * (t * ((1 + rTau) * (1 + jj l.w p.w - GG l.w p.w)))) ^ m
  simp only [← av_av, av, mul_sum, J]
  --> ⊢ (∑ u ∈ range (2 * K + 1), ∑ v ∈ range (2 * K + 1), a u * b v * rexp |field K y u + field K y v|) ^ m = (∑ x ∈ range (2 * K + 1), ∑ i ∈ range (2 * K + 1), s * (t * ((1 + rTau) * (l.w x * (p.w i * (1 + (rTau * rX i * rX x - rGamma * rPiece 1 i * rPiece 1 x) - rB x i)))))) ^ m
  congr! 3 with u hu v hv
  --> u : ℕ;  hu : u ∈ range (2 * K + 1);  v : ℕ;  hv : v ∈ range (2 * K + 1)
  --> ⊢ … = s * (t * ((1 + rTau) * (l.w u * (p.w v * (1 + (rTau * rX v * rX u - rGamma * rPiece 1 v * rPiece 1 u) - rB u v)))))
  rw [show exp |field K y u + field K y v| = _ from exp_abs_eq u v]
  --> ⊢ a u * b v * (rCosh (rField u) * rCosh (rField v) * (1 + rTau) * …) = s * (t * ((1 + rTau) * (l.w u * (p.w v * (1 + (rTau * rX v * rX u - rGamma * rPiece 1 v * rPiece 1 u) - rB u v)))))
  have := ha u (mem_range.1 hu); have := hb v (mem_range.1 hv)
  --> this✝ : a u * rCosh (rField u) = s * l.w u;  this : b v * rCosh (rField v) = t * p.w v
  grobner

lemma kernel : rTop * (1 + jj l.w p.w - GG l.w p.w) ^ m ≤ l.ev fun u v a b => p.ev (rKernel u v a b) := by
  let f (u) := if u = 0 then 1 else p.inn (rB u)
  have e (u v a b) : p.ev (rKernel u v a b) =
      (f u * f v + f v * f u) / 2 * (rTop * rTerm (rLevel u v) * p.pair (rLevel u v) (rBlock (rLevel u v) a b)) := by
    refine (p.ev_sym (rLink u) (rLink v) fun k c d => rTop * rTerm k * rBlock k a b c d).trans ?_
    --> ⊢ rLink u 0 * ((rLink v 0 * p.pair 0 fun c d => rTop * rTerm 0 * rBlock 0 a b c d) + p.inn (rLink v) * p.pair 1 fun c d => rTop * rTerm 1 * rBlock 1 a b c d) + p.inn (rLink u) * ((rLink v 0 * p.pair 1 fun c d => rTop * rTerm 1 * rBlock 1 a b c d) + p.inn (rLink v) * p.pair 2 fun c d => rTop * rTerm 2 * rBlock 2 a b c d) = …
    simp only [pair_smul]
    --> ⊢ rLink u 0 * (rLink v 0 * (rTop * rTerm 0 * p.pair 0 (rBlock 0 a b)) + p.inn (rLink v) * (rTop * rTerm 1 * p.pair 1 (rBlock 1 a b))) + p.inn (rLink u) * (rLink v 0 * (rTop * rTerm 1 * p.pair 1 (rBlock 1 a b)) + p.inn (rLink v) * (rTop * rTerm 2 * p.pair 2 (rBlock 2 a b))) = …
    cases u <;> cases v <;> simp [-mul_eq_mul_right_iff, f, inn, rLink, rLevel]; /-> ⊢ (∑ x ∈ range (2 * K), p.om (x + 1) * rB (n✝¹ + 1) (x + 1)) * ((∑ x ∈ range (2 * K), p.om (x + 1) * rB (n✝ + 1) (x + 1)) * …) = ((∑ x ∈ range (2 * K), p.om (x + 1) * rB (n✝¹ + 1) (x + 1)) * ∑ x ∈ range (2 * K), p.om (x + 1) * rB (n✝ + 1) (x + 1) + (∑ x ∈ range (2 * K), p.om (x + 1) * rB (n✝ + 1) (x + 1)) * ∑ x ∈ range (2 * K), p.om (x + 1) * rB (n✝¹ + 1) (x + 1)) / 2 * (rTop * rTerm 2 * p.pair 2 (rBlock 2 a b)) -/ ring
  have hf : l.inn f = _ := l.inn_GG p fun u hu => p.inn_av (fun _ _ => rfl) fun v o => rB_comm.trans (rB_zero o.zero hu)
  --> hf : l.inn f = GG l.w p.w
  simp only [e, l.ev_sym f f fun k a b => rTop * rTerm k * p.pair k (rBlock k a b), pair_smul, hf]
  --> ⊢ … ≤ f 0 * (f 0 * (rTop * rTerm 0 * l.pair 0 fun a b => p.pair 0 (rBlock 0 a b)) + GG l.w p.w * (rTop * rTerm 1 * l.pair 1 fun a b => p.pair 1 (rBlock 1 a b))) + GG l.w p.w * (f 0 * (rTop * rTerm 1 * l.pair 1 fun a b => p.pair 1 (rBlock 1 a b)) + GG l.w p.w * (rTop * rTerm 2 * l.pair 2 fun a b => p.pair 2 (rBlock 2 a b)))
  have h0 := l.block p three_pos; have h1 := l.block p (k := 1) (by simp); have h2 := l.block p (k := 2) (by simp)
  --> h0 : (if 0 = 0 then 1 else -1) * (1 + jj l.w p.w) ^ (m - ↑0) ≤ l.pair 0 fun a b => p.pair 0 (rBlock 0 a b)
  --> h1 : (if 1 = 0 then 1 else -1) * (1 + jj l.w p.w) ^ (m - ↑1) ≤ l.pair 1 fun a b => p.pair 1 (rBlock 1 a b)
  --> h2 : (if 2 = 0 then 1 else -1) * (1 + jj l.w p.w) ^ (m - ↑2) ≤ l.pair 2 fun a b => p.pair 2 (rBlock 2 a b)
  have := m0; have := sub_pos.2 m1; have : 0 < rTop := exp_pos _; have := l.G0 p
  --> this : 0 ≤ GG l.w p.w
  simp [f, rTerm] at h0 h1 h2 ⊢
  --> h0 : (1 + jj l.w p.w) ^ m ≤ l.pair 0 fun a b => p.pair 0 (rBlock 0 a b)
  --> h1 : -(1 + jj l.w p.w) ^ (m - 1) ≤ l.pair 1 fun a b => p.pair 1 (rBlock 1 a b)
  --> h2 : -(1 + jj l.w p.w) ^ (m - 2) ≤ l.pair 2 fun a b => p.pair 2 (rBlock 2 a b)
  --> ⊢ … ≤ (rTop * …) + GG l.w p.w * (rTop * (m / 2) * …) + GG l.w p.w * ((rTop * (m / 2) * …) + GG l.w p.w * (rTop * (m * (1 - m) / 2) * …))
  linear_combination rTop * (rpow_upper this (l.GG_le p) + h0 + m * GG l.w p.w * h1 + m * (1 - m) / 2 * GG l.w p.w ^ 2 * h2)

lemma row {g t} (hg : g < 2) (ht : t < n) (hp : p.w = fun u => rWeight g t u / rMass g t) :
    -(rScale g t * (1 + jj l.w p.w - GG l.w p.w) ^ m) ≤ l.ev (rRow g t) := by
  obtain ⟨-, r1, hr⟩ := ratio_ok g hg t ht
  --> r1 : rRatio t < 1
  --> hr : ∀ u < 2 * K + 1, rG g t u ≤ rRatio t * (1 + (rTau * rMean g t 0 * rX u - rGamma * rMean g t 1 * rPiece 1 u))
  have e : av p.w rX = rMean g t 0 ∧ av p.w (rPiece 1) = rMean g t 1 ∧ ∀ u, av p.w (rB u) = rG g t u := hp ▸ ⟨rfl, rfl, fun _ => rfl⟩
  replace hr : GG l.w p.w ≤ rRatio t * (1 + jj l.w p.w) := by simpa only [GG, jj, e, av_smul, av_add, av_sub, l.const] using l.mono hr
  have G0 := l.G0 p
  --> G0 : 0 ≤ GG l.w p.w
  have a0 := l.jj_pos p
  --> a0 : 0 < 1 + jj l.w p.w
  have r0 := nonneg_of_mul_nonneg_left (G0.trans hr) a0
  --> r0 : 0 ≤ rRatio t
  rw [← sub_pos] at r1
  --> r1 : 0 < 1 - rRatio t
  have h := rpow_lower a0 G0 hr r1
  --> h : -(1 + jj l.w p.w - GG l.w p.w) ^ m ≤ -(1 + jj l.w p.w) ^ m + m * GG l.w p.w * (1 + jj l.w p.w) ^ (m - 1) + m * (1 - m) / 2 * (1 + (2 - m) / 3 * (rRatio t / (1 - rRatio t))) * GG l.w p.w ^ 2 * (1 + jj l.w p.w) ^ (m - 2)
  have := m0; have := sub_pos.2 m1; have : 0 < 2 - m := by linarith
  have : 0 < rScale g t := by unfold rScale rTop; /-> ⊢ 0 < rexp (log (rMass g t) * m) * rexp (log (1 + rTau) * m) -/ positivity
  rw [ev_row, if_pos ht, add_zero]
  --> ⊢ -(rScale g t * (1 + jj l.w p.w - GG l.w p.w) ^ m) ≤ l.ev (rPart g t)
  refine le_of_le_of_eq ?_ (l.ev_sym (rLeft g t) (rRight g t) (rShape g t)).symm
  --> ⊢ … ≤ rLeft g t 0 * (rRight g t 0 * l.pair 0 (rShape g t 0) + l.inn (rRight g t) * l.pair 1 (rShape g t 1)) + l.inn (rLeft g t) * (rRight g t 0 * l.pair 1 (rShape g t 1) + l.inn (rRight g t) * l.pair 2 (rShape g t 2))
  have h0 := l.line p hp three_pos; have h1 := l.line p hp (k := 1) (by simp); have h2 := l.line p hp (k := 2) (by simp)
  --> h0 : (if 0 = 0 then -1 else 1) * (1 + jj l.w p.w) ^ (m - ↑0) ≤ l.pair 0 (rLine g t 0)
  --> h1 : (if 1 = 0 then -1 else 1) * (1 + jj l.w p.w) ^ (m - ↑1) ≤ l.pair 1 (rLine g t 1)
  --> h2 : (if 2 = 0 then -1 else 1) * (1 + jj l.w p.w) ^ (m - ↑2) ≤ l.pair 2 (rLine g t 2)
  unfold rLeft rRight rShape
  simp only [ht, if_true, pair_smul, l.inn_GG p fun u _ => (e.2.2 u).symm]
  simp [rTerm] at h0 h1 h2 ⊢
  --> h0 : -(1 + jj l.w p.w) ^ m ≤ l.pair 0 (rLine g t 0)
  --> h1 : (1 + jj l.w p.w) ^ (m - 1) ≤ l.pair 1 (rLine g t 1)
  --> h2 : (1 + jj l.w p.w) ^ (m - 2) ≤ l.pair 2 (rLine g t 2)
  --> ⊢ … ≤ rScale g t * l.pair 0 (rLine g t 0) + GG l.w p.w * (rScale g t * (m / 2) * l.pair 1 (rLine g t 1)) + GG l.w p.w * (rScale g t * (m / 2) * l.pair 1 (rLine g t 1) + GG l.w p.w * (rScale g t * (m * (1 - m) / 2) * (1 + (2 - m) / 3 * (rRatio t / (1 - rRatio t))) * l.pair 2 (rLine g t 2)))
  linear_combination rScale g t * (h + h0 + m * GG l.w p.w * h1
    + m * (1 - m) / 2 * (1 + (2 - m) / 3 * (rRatio t / (1 - rRatio t))) * GG l.w p.w ^ 2 * h2)

end Pt

variable [Checked] [Solved]

lemma exists_pt {w : ℕ → ℝ} (w0 : ∀ u, 0 ≤ w u) (w1 : ∑ u ∈ range (2 * K + 1), w u = 1) : ∃ l : Pt, l.w = w := by
  have hc (c) : av w (fun _ => c) = c := by rw [av, ← sum_mul, w1, one_mul]
  --> hc : ∀ (c : ℝ), (av w fun x => c) = c
  have h0 (q) : 0 ≤ av w (rPiece q) := sum_nonneg fun u hu => mul_nonneg (w0 u) (piece0 q (mem_range.1 hu))
  have h1 : av w (rPiece 0) = 1 - av w (rPiece 1) - av w (rPiece 2) ∧ av w rX = av w (rPiece 0) - av w (rPiece 2) := by
    rw [← hc 1]; simp only [← av_sub]; /-> ⊢ (av w (rPiece 0) = av w fun u => 1 - rPiece 1 u - rPiece 2 u) ∧ av w rX = av w fun u => rPiece 0 u - rPiece 2 u -/ constructor <;> congr 1 <;> grind [rPiece]
  obtain ⟨q, p, q0, p0, pq, e⟩ := Icc_subset_segment (y := 1 - av w (rPiece 1)) ⟨h0 2, by linarith [h0 0]⟩
  --> q p : ℝ;  q0 : 0 ≤ q;  p0 : 0 ≤ p;  pq : q + p = 1
  --> e : q • 0 + p • (1 - av w (rPiece 1)) = av w (rPiece 2)
  obtain ⟨α, a0, a1, a2⟩ := exists_splines 0 two_pos p0 (by linarith)
  --> α : ℕ → ℕ → ℝ;  a0 : ∀ s < 3, ∀ a ∈ range (rDim 0 s), 0 ≤ α s a
  --> a1 : ∀ s < 3, ∀ i < rTerms, ∀ j < 0 * (rTerms - i) + 1, Enc (range (rDim 0 s)) (α s) (fun a e => rEnc 0 s e i j a) (((↑0 - 2) * p + 1) ^ i * p ^ j)
  --> a2 : ∀ s < 2, ∀ q < 3, ∀ b ∈ range (rDim 0 (s + 1)), Enc (range (rDim 0 s)) (α s) (fun a e => rAbove 0 s e q b a) (rFactor 0 q 1 p * α (s + 1) b)
  obtain ⟨β, b0, b1, b2⟩ := exists_splines 1 one_lt_two (h0 1) (by linarith [h0 0, h0 2])
  --> β : ℕ → ℕ → ℝ;  b0 : ∀ s < 3, ∀ a ∈ range (rDim 1 s), 0 ≤ β s a
  --> b1 : ∀ s < 3, ∀ i < rTerms, ∀ j < 1 * (rTerms - i) + 1, Enc (range (rDim 1 s)) (β s) (fun a e => rEnc 1 s e i j a) (((↑1 - 2) * av w (rPiece 1) + 1) ^ i * av w (rPiece 1) ^ j)
  --> b2 : ∀ s < 2, ∀ q < 3, ∀ b ∈ range (rDim 1 (s + 1)), Enc (range (rDim 1 s)) (β s) (fun a e => rAbove 1 s e q b a) (rFactor 1 q 1 (av w (rPiece 1)) * β (s + 1) b)
  refine ⟨⟨w, w0, hc, fun s a => α s a.1 * β s a.2,
    fun k hk a ha => mul_nonneg (a0 _ (by omega) _ (mem_product.1 ha).1) (b0 _ (by omega) _ (mem_product.1 ha).2),
    fun k hk d hd i hi => ?_, fun s hs q hq b hb => ?_⟩, rfl⟩
  --> k : ℕ;  hk : k < 3;  d : ℕ;  hd : d ∈ range rTerms;  i : ℕ;  hi : i ∈ range (d + 1)
  --> ⊢ Enc (box k) (fun a => α k a.1 * β k a.2) (fun a => rMono k a.1 a.2 d i) (av w rX ^ i * av w (rPiece 1) ^ (d - i))
  · rw [mem_range] at hd hi
    --> hd : d < rTerms;  hi : i < d + 1
    refine cast (congrArg (Enc _ _ _) ?_) ((a1 _ hk i (by omega) 0 (by simp)).mul
      (b1 _ hk i (by omega) (d - i) (by omega)) (a0 _ hk) (b0 _ hk))
    --> ⊢ ((↑0 - 2) * p + 1) ^ i * p ^ 0 * (((↑1 - 2) * av w (rPiece 1) + 1) ^ i * av w (rPiece 1) ^ (d - i)) = av w rX ^ i * av w (rPiece 1) ^ (d - i)
    simp only [h1, ← e, pow_zero, mul_one, ← mul_assoc, ← mul_pow]
    --> ⊢ (((↑0 - 2) * p + 1) * ((↑1 - 2) * av w (rPiece 1) + 1)) ^ i * av w (rPiece 1) ^ (d - i) = (1 - av w (rPiece 1) - (q • 0 + p • (1 - av w (rPiece 1))) - (q • 0 + p • (1 - av w (rPiece 1)))) ^ i * av w (rPiece 1) ^ (d - i)
    congr 2; simp; /-> ⊢ (-(2 * p) + 1) * ((1 - 2) * av w (rPiece 1) + 1) = 1 - av w (rPiece 1) - p * (1 - av w (rPiece 1)) - p * (1 - av w (rPiece 1)) -/ ring
  --> q0 : 0 ≤ q✝;  pq : q✝ + p = 1;  e : q✝ • 0 + p • (1 - av w (rPiece 1)) = av w (rPiece 2);  s : ℕ
  --> hs : s < 2;  q : ℕ;  hq : q < 3;  b : ℕ × ℕ;  hb : b ∈ box (s + 1)
  --> ⊢ Enc (box s) (fun a => α s a.1 * β s a.2) (fun a e => rAbove 0 s e q b.1 a.1 * rAbove 1 s e q b.2 a.2) (av w (rPiece q) * (α (s + 1) b.1 * β (s + 1) b.2))
  rw [box, mem_product] at hb
  --> hb : b.1 ∈ range (rDim 0 (s + 1)) ∧ b.2 ∈ range (rDim 1 (s + 1))
  refine cast (congrArg (Enc _ _ _) ?_) ((a2 s hs q hq _ hb.1).mul (b2 s hs q hq _ hb.2) (a0 _ hs.step) (b0 _ hs.step))
  --> ⊢ rFactor 0 q 1 p * α (s + 1) b.1 * (rFactor 1 q 1 (av w (rPiece 1)) * β (s + 1) b.2) = av w (rPiece q) * (α (s + 1) b.1 * β (s + 1) b.2)
  interval_cases q <;> simp [rFactor, h1, ← e] <;> ring

lemma exists_rep {a} (a0 : 0 ≤ a) : ∃ s ≥ 0, ∃ l : Pt, Rep a s l.w := by
  have h0 (u) := mul_nonneg (a0 u) (rCosh_pos (rField u)).le
  --> h0 : ∀ (u : ℕ), 0 ≤ a u * rCosh (rField u)
  obtain h | h := (sum_nonneg fun u (_ : u ∈ range (2 * K + 1)) => h0 u).eq_or_lt'
  --> h : ∑ i ∈ range (2 * K + 1), a i * rCosh (rField i) = 0
  · obtain ⟨l, -⟩ := exists_pt (w := (if · = 0 then 1 else 0)) (fun _ => by positivity) (by simp)
    --> l : Pt
    exact ⟨0, le_rfl, l, by simpa [Rep] using (sum_eq_zero_iff_of_nonneg fun u _ => h0 u).1 h⟩
  --> h : 0 < ∑ i ∈ range (2 * K + 1), a i * rCosh (rField i)
  obtain ⟨l, e⟩ := exists_pt (fun u => div_nonneg (h0 u) h.le) (by rw [← sum_div, div_self h.ne'])
  --> l : Pt;  e : l.w = fun u => a u * rCosh (rField u) / ∑ i ∈ range (2 * K + 1), a i * rCosh (rField i)
  exact ⟨_, h.le, l, fun u _ => by rw [e, mul_div_cancel₀ _ h.ne']⟩

theorem exists_moments {ι : Type} [Fintype ι] {ξ : ι → ℕ → ℝ} (ξ0 : 0 ≤ ξ) : ∃ w : ℕ → ℕ → ℝ,
    (∀ g < 2, ∀ j < rVars, 0 ≤ w g j) ∧
    (∀ g < 2, ∀ r < n + rTies, -(if r < n then ∑ i, J K y (ξ i) (fun u => lam r (if g = 0 then u else 2 * K - u)) ^ m else 0)
      ≤ ∑ j ∈ range rVars, ∑ h ∈ range 2, rRowAt g r h j * w h j) ∧
    ∑ i, ∑ j, J K y (ξ i) (ξ j) ^ m ≤
      ∑ i ∈ range rVars, ∑ g ∈ range 2, (∑ j ∈ range rVars, ∑ h ∈ range 2, rKernelAt g i h j * w h j) * w g i := by
  choose s s0 l hl using fun i => exists_rep (ξ0 i)
  --> s : ι → ℝ;  s0 : ∀ (i : ι), s i ≥ 0;  l : ι → Pt;  hl : ∀ (i : ι), Rep (ξ i) (s i) (l i).w
  have s1 (i) := rpow_nonneg (s0 i) m
  --> s1 : ∀ (i : ι), 0 ≤ s i ^ m
  obtain ⟨w, w0, hw⟩ : ∃ w : ℕ → ℕ → ℝ, (∀ g < 2, ∀ j < rVars, 0 ≤ w g j) ∧ ∀ F,
      ∑ j ∈ range rVars, ∑ g ∈ range 2, rW j * Pt.onVar F g j * w g j = ∑ i, s i ^ m * (l i).ev F := by
    refine ⟨fun g j => ∑ i, s i ^ m * Pt.onVar (l i).var g j, fun g hg j hj => sum_nonneg fun i _ =>
      mul_nonneg (s1 i) (mul_nonneg (mul_nonneg (Pt.om0 ..) (Pt.om0 ..))
        ((l i).β0 _ (by unfold rLevel; omega) _ (by simp [box, var_ok g hg j hj]))), fun F => ?_⟩
    --> F : ℕ → ℕ → ℕ → ℕ → ℝ
    --> ⊢ ∑ j ∈ range rVars, ∑ g ∈ range 2, rW j * Pt.onVar F g j * (fun g j => ∑ i, s i ^ m * Pt.onVar (l i).var g j) g j = ∑ i, s i ^ m * (l i).ev F
    simp only [Pt.ev, mul_sum, mul_left_comm (s _ ^ m)]; /-> ⊢ ∑ x ∈ range rVars, ∑ x_1 ∈ range 2, ∑ i, rW x * Pt.onVar F x_1 x * (s i ^ m * Pt.onVar (l i).var x_1 x) = ∑ i, ∑ x ∈ range rVars, ∑ x_1 ∈ range 2, rW x * Pt.onVar F x_1 x * (s i ^ m * Pt.onVar (l i).var x_1 x) -/ exact sum_comm_cycle
  unfold Pt.onVar at hw
  --> hw : ∀ (F : ℕ → ℕ → ℕ → ℕ → ℝ), ∑ j ∈ range rVars, ∑ g ∈ range 2, rW j * F (rVar g j 0) (rVar g j 1) (rVar g j 2) (rVar g j 3) * w g j = ∑ i, s i ^ m * (l i).ev F
  refine ⟨w, w0, fun g hg r hr => ?_, ?_⟩
  --> g : ℕ;  hg : g < 2;  r : ℕ;  hr : r < n + rTies
  --> ⊢ (-if r < n then ∑ i, (J K y (ξ i) fun u => lam r (if g = 0 then u else 2 * K - u)) ^ m else 0) ≤ ∑ j ∈ range rVars, ∑ h ∈ range 2, rRowAt g r h j * w h j
  · simp only [rRowAt, hw]
    --> ⊢ … ≤ ∑ i, s i ^ m * (l i).ev (rRow g r)
    by_cases h : r < n <;> simp only [h, if_true, if_false]
    --> h : r < n
    --> ⊢ -∑ i, (J K y (ξ i) fun u => lam r (if g = 0 then u else 2 * K - u)) ^ m ≤ ∑ i, s i ^ m * (l i).ev (rRow g r)
    · have M0 := (ratio_ok g hg r h).1
      --> M0 : 0 < rMass g r
      obtain ⟨p, hp⟩ := exists_pt (w := fun u => rWeight g r u / rMass g r) (fun u => by unfold rWeight lam rCosh; /-> u : ℕ  ⊢ 0 ≤ ↑(weight r (if g = 0 then u else 2 * K - u)) / 1048576 * ((rexp (rField u) + rexp (-rField u)) / 2) / rMass g r -/ positivity)
        (by rw [← sum_div]; /-> ⊢ (∑ i ∈ range (2 * K + 1), rWeight g r i) / rMass g r = 1 -/ exact div_self M0.ne')
      --> p : Pt;  hp : p.w = fun u => rWeight g r u / rMass g r
      rw [← sum_neg_distrib]
      --> ⊢ ∑ x, -(J K y (ξ x) fun u => lam r (if g = 0 then u else 2 * K - u)) ^ m ≤ ∑ i, s i ^ m * (l i).ev (rRow g r)
      refine sum_le_sum fun i _ => le_of_eq_of_le ?_ (mul_le_mul_of_nonneg_left ((l i).row p hg h hp) (s1 i))
      --> i : ι;  x✝ : i ∈ univ
      --> ⊢ -(J K y (ξ i) …) ^ m = s i ^ m * -(rScale g r * (1 + jj (l i).w p.w - GG (l i).w p.w) ^ m)
      rw [(l i).J_eq p (hl i) (fun u _ => by rw [hp, mul_div_cancel₀ _ M0.ne']; rfl) (s0 i) M0.le, rScale, rpow_def_of_pos M0]; /-> ⊢ -(s i ^ m * (rexp (log (rMass g r) * m) * (rTop * …))) = s i ^ m * -(rexp (log (rMass g r) * m) * rTop * (1 + jj (l i).w p.w - GG (l i).w p.w) ^ m) -/ ring
    --> h : ¬r < n  ⊢ -0 ≤ ∑ i, s i ^ m * (l i).ev (rRow g r)
    · simpa using sum_nonneg fun i _ => mul_nonneg (s1 i) ((l i).tie_nonneg hg h hr)
  --> ⊢ ∑ i, ∑ j, J K y (ξ i) (ξ j) ^ m ≤ ∑ i ∈ range rVars, ∑ g ∈ range 2, (∑ j ∈ range rVars, ∑ h ∈ range 2, rKernelAt g i h j * w h j) * w g i
  simp only [rKernelAt, mul_assoc (rW _) (_ * _), ← mul_sum, hw]
  --> ⊢ ∑ i, ∑ j, J K y (ξ i) (ξ j) ^ m ≤ ∑ x ∈ range rVars, ∑ x_1 ∈ range 2, (rW x * ∑ i, s i ^ m * (l i).ev (rKernel (rVar x_1 x 0) (rVar x_1 x 1) (rVar x_1 x 2) (rVar x_1 x 3))) * w x_1 x
  simp only [mul_sum, sum_mul, mul_left_comm (rW _), mul_assoc (s _ ^ m)]
  --> ⊢ ∑ i, ∑ j, J K y (ξ i) (ξ j) ^ m ≤ ∑ x ∈ range rVars, ∑ x_1 ∈ range 2, ∑ x_2, s x_2 ^ m * (rW x * (l x_2).ev … * w x_1 x)
  rw [sum_comm_cycle, sum_comm]
  --> ⊢ ∑ y, ∑ x, J K Numerics.y (ξ x) (ξ y) ^ m ≤ ∑ z, ∑ x ∈ range rVars, ∑ y ∈ range 2, s z ^ m * (rW x * (l z).ev (rKernel (rVar y x 0) (rVar y x 1) (rVar y x 2) (rVar y x 3)) * w y x)
  gcongr 1 with j
  --> j : ι;  a✝ : j ∈ univ
  --> ⊢ ∑ x, J K y (ξ x) (ξ j) ^ m ≤ ∑ x ∈ range rVars, ∑ y ∈ range 2, s j ^ m * (rW x * (l j).ev … * w y x)
  simp only [← mul_sum, hw fun u v a b => (l j).ev (rKernel u v a b)]
  --> ⊢ ∑ x, J K y (ξ x) (ξ j) ^ m ≤ s j ^ m * ∑ i, s i ^ m * (l i).ev fun u v a b => (l j).ev (rKernel u v a b)
  rw [mul_sum]
  --> ⊢ ∑ x, J K y (ξ x) (ξ j) ^ m ≤ ∑ i, s j ^ m * (s i ^ m * (l i).ev fun u v a b => (l j).ev (rKernel u v a b))
  gcongr 1 with i
  --> i : ι;  a✝ : i ∈ univ
  --> ⊢ J K y (ξ i) (ξ j) ^ m ≤ s j ^ m * (s i ^ m * (l i).ev fun u v a b => (l j).ev (rKernel u v a b))
  have := s1 i; have := s1 j
  --> this✝ : 0 ≤ s i ^ m;  this : 0 ≤ s j ^ m
  grw [(l i).J_eq _ (hl i) (hl j) (s0 i) (s0 j), Pt.kernel, mul_left_comm]

end
end Site

end

section -- R.Dual


/-! The semidefinite certificate, and `Response`. -/

namespace Site
open Finset Numerics Checked Solved
noncomputable section
set_option maxHeartbeats 300000

lemma quad_def (N M x) : quad N M x = ∑ i ∈ range N, x i * ∑ j ∈ range N, x j * M i j := by simp only [quad, mul_sum]; /-> ⊢ ∑ t ∈ range N, ∑ s ∈ range N, x t * M t s * x s = ∑ x_1 ∈ range N, ∑ i ∈ range N, x x_1 * (x i * M x_1 i) -/ ac_rfl

lemma sum_assoc (s t : Finset ℕ) (x z : ℕ → ℝ) (M : ℕ → ℕ → ℝ) :
    ∑ i ∈ s, x i * ∑ j ∈ t, z j * M i j = ∑ j ∈ t, z j * ∑ i ∈ s, x i * M i j := by
  simp only [mul_sum, mul_left_comm (x _)]; exact sum_comm

lemma quad_le {N M M'} (h : psd N fun i j => M i j - M' i j) (x) : quad N M' x ≤ quad N M x := by
  simpa [quad, mul_sub, sub_mul] using h x

lemma fold_le {a b c d x z : ℝ} (x0 : 0 ≤ x) (z0 : 0 ≤ z) :
    a * x + b * z ≤ (x + z) * rFold 0 a b c d + (x - z) * rFold 1 a b c d ∧
    c * x + d * z ≤ (x + z) * rFold 0 a b c d - (x - z) * rFold 1 a b c d := by
  unfold rFold; constructor
  --> ⊢ a * x + b * z ≤ (x + z) * ((max a d + (-1) ^ 0 * max b c) / 2) + (x - z) * ((max a d + (-1) ^ 1 * max b c) / 2)
  · linear_combination x * le_max_left a d + z * le_max_left b c
  --> ⊢ c * x + d * z ≤ (x + z) * ((max a d + (-1) ^ 0 * max b c) / 2) - (x - z) * ((max a d + (-1) ^ 1 * max b c) / 2)
  · linear_combination z * le_max_right a d + x * le_max_right b c

variable [Solved]

lemma copositive {e o : ℕ → ℝ} (h : ∀ j < rPairs, |o j| ≤ e j) : 0 ≤ quad rPairs (rForm 0) e + quad rPairs (rForm 1) o := by
  set z := fun i => rSplit i 0 * e (rBase i) + rSplit i 1 * |o (rBase i)|
  have z0 (i) (hi : i < rLifted) : 0 ≤ z i := by
    obtain ⟨h0, h1, h2, -⟩ := split_ok i hi
    --> h0 : rBase i < rPairs;  h1 : 0 ≤ rSplit i 0;  h2 : 0 ≤ rSplit i 0 + rSplit i 1
    linear_combination rSplit i 0 * h _ h0 + |o (rBase i)| * h2
  have hz (F : ℕ → ℝ) : ∑ i ∈ range rLifted, z i * F (rBase i) = ∑ j ∈ range rPairs, e j * F j := by
    have this (k F) := (sum_spread (M := ℝ) (fun i hi => (split_ok i hi).1) (rSplit · k) F).symm
    --> this : ∀ (k : ℕ) (F : ℕ → ℝ), ∑ a ∈ range rLifted, rSplit a k • F (rBase a) = ∑ u ∈ range rPairs, (∑ a ∈ range rLifted, if rBase a = u then rSplit a k else 0) • F u
    simpa +contextual [z, add_mul, sum_add_distrib, mul_assoc, sum_range (n := rPairs), split_sum] using
      congr($(this 0 fun j => e j * F j) + $(this 1 fun j => |o j| * F j))
  have : quad rPairs (rForm 0) e = quad rLifted (fun i j => rForm 0 (rBase i) (rBase j)) z := by
    simp only [quad_def, hz]; /-> ⊢ ∑ i ∈ range rPairs, e i * ∑ j ∈ range rPairs, e j * rForm 0 i j = ∑ x ∈ range rLifted, z x * ∑ j ∈ range rPairs, e j * rForm 0 (rBase x) j -/ exact (hz _).symm
  have le (F : ℕ → ℝ) (h : ∀ i < rLifted, rUp (rBase i) ≠ i → 0 ≤ F i) : ∑ j ∈ range rPairs, F (rUp j) ≤ ∑ i ∈ range rLifted, F i := by
    rw [← sum_image (Set.LeftInvOn.injOn fun j hj => (up_ok j (mem_range.1 hj)).2.1)]
    --> ⊢ ∑ x ∈ image rUp (range rPairs), F x ≤ ∑ i ∈ range rLifted, F i
    exact sum_le_sum_of_subset_of_nonneg (by simp +contextual [image_subset_iff, up_ok])
      fun i hi e => h i (mem_range.1 hi) fun e' => e (mem_image.2 ⟨_, mem_range.2 (split_ok i (mem_range.1 hi)).1, e'⟩)
  have N0 (i hi j hj e) := mul_nonneg (mul_nonneg (z0 i hi) (((split_ok i hi).2.2.2 j hj).resolve_right e)) (z0 j hj)
  --> N0 : ∀ i < rLifted, ∀ j < rLifted, ¬(i = j ∧ rUp (rBase i) = i) → 0 ≤ z i * rNe i j * z j
  grw [this, ← quad_le even_ok, ← quad_le odd_ok, quad, quad, ← le _ fun i hi e => sum_nonneg fun j hj => N0 i hi j (mem_range.1 hj) (e ·.2), ← sum_add_distrib]
  --> ⊢ 0 ≤ ∑ x ∈ range rPairs, (∑ i ∈ range rLifted, z (rUp x) * rNe (rUp x) i * z i + ∑ s ∈ range rPairs, o x * rNo x s * o s)
  refine sum_nonneg fun i hi => ?_
  --> i : ℕ;  hi : i ∈ range rPairs
  --> ⊢ 0 ≤ ∑ i_1 ∈ range rLifted, z (rUp i) * rNe (rUp i) i_1 * z i_1 + ∑ s ∈ range rPairs, o i * rNo i s * o s
  grw [← le _ fun j hj e => N0 _ (up_ok i (mem_range.1 hi)).1 j hj fun h => e (h.1 ▸ h.2), ← sum_add_distrib]
  --> ⊢ 0 ≤ ∑ x ∈ range rPairs, (z (rUp i) * rNe (rUp i) (rUp x) * z (rUp x) + o i * rNo i x * o x)
  refine sum_nonneg fun j hj => ?_
  --> j : ℕ;  hj : j ∈ range rPairs
  --> ⊢ 0 ≤ z (rUp i) * rNe (rUp i) (rUp j) * z (rUp j) + o i * rNo i j * o j
  rw [mem_range] at hi hj
  --> hi : i < rPairs;  hj : j < rPairs
  have up (i) (hi : i < rPairs) : |o i| ≤ z (rUp i) := by
    obtain ⟨h0, h1, h2, -⟩ := up_ok i hi
    --> h0 : rUp i < rLifted;  h1 : rBase (rUp i) = i;  h2 : rSplit (rUp i) 1 = 1 - rSplit (rUp i) 0
    have := (split_ok _ h0).2.1
    --> this : 0 ≤ rSplit (rUp i) 0
    simp only [z, h1, h2]; /-> ⊢ |o i| ≤ rSplit (rUp i) 0 * e i + (1 - rSplit (rUp i) 0) * |o i| -/ linear_combination rSplit (rUp i) 0 * h i hi
  obtain ⟨-, h1, h2, h3⟩ := up_ok i hi
  --> h1 : rBase (rUp i) = i;  h2 : rSplit (rUp i) 1 = 1 - rSplit (rUp i) 0
  --> h3 : ∀ j < rPairs, -rNo i j ≤ rNe (rUp i) (rUp j) ∧ (i = j ∧ rSplit (rUp i) 0 = 0 ∨ rNo i j ≤ rNe (rUp i) (rUp j))
  obtain ⟨h3, ⟨rfl, h4⟩ | h4⟩ := h3 j hj
  --> h4 : rSplit (rUp i) 0 = 0;  hj : i < rPairs;  h3 : -rNo i i ≤ rNe (rUp i) (rUp i)
  --> ⊢ 0 ≤ z (rUp i) * rNe (rUp i) (rUp i) * z (rUp i) + o i * rNo i i * o i
  · simp only [z, h1, h2, h4]; /-> ⊢ 0 ≤ (0 * e i + (1 - 0) * |o i|) * rNe (rUp i) (rUp i) * (0 * e i + (1 - 0) * |o i|) + o i * rNo i i * o i -/ linear_combination o i ^ 2 * h3 - rNe (rUp i) (rUp i) * sq_abs (o i)
  --> h3 : -rNo i j ≤ rNe (rUp i) (rUp j);  h4 : rNo i j ≤ rNe (rUp i) (rUp j)
  · linarith [dominate (a := 0) (b := 0) (norm_mul_le_of_le (α := ℝ) (up i hi) (up j hj)) (by simpa using abs_le'.2 ⟨h4, h3⟩)]

lemma root_le {p} (hp : p < 2) {M : ℕ → ℕ → ℝ} (hM : ∀ r s, M r s = if p = 0 then Qe r s else Qo r s) (M0 : psd n M) (e : ℕ → ℝ) :
    ∑ r ∈ range n, dot (rV p r) (fun s => dot (M s) e) ^ 2 ≤ quad n M e := by
  obtain ⟨u, hu⟩ : ∃ u : ℕ → ℝ, ∀ r, dot (rV p r) (fun s => dot (M s) e) = u r := ⟨_, fun _ => rfl⟩
  set x := fun s => dot u (rV p · s)
  have c (a b) : dot a b = dot b a := by simp [dot, mul_comm]
  have hx (f) : dot x f = dot u fun r => dot (rV p r) f := by simp only [c _ f]; /-> ⊢ dot f x = dot u fun r => dot f (rV p r) -/ exact sum_assoc ..
  have h1 : quad n M x ≤ dot u u := by
    refine le_of_eq_of_le ?_ ((quad_le (V_ok p hp) u).trans_eq (by simp +contextual [quad, dot]))
    --> ⊢ quad n M x = quad n (fun i j => ∑ r ∈ range n, rVQ p i r * rV p j r) u
    simp only [quad_eq, hx, rVQ, ← hM, mul_comm (∑ _ ∈ _, _)]
    --> ⊢ (dot u fun r => dot (rV p r) fun t => dot u fun r => dot (rV p r) (M t)) = dot u fun t => dot u fun j => ∑ x ∈ range n, rV p j x * ∑ x_1 ∈ range n, rV p t x_1 * M x_1 x
    congr! 2; rw [dot]; simp only [dot.eq_1 u]; rw [sum_assoc]; congr! 2; /-> a✝ : x✝ ∈ range n  ⊢ ∑ i ∈ range n, rV p x✝¹ i * dot (rV p x✝) (M i) = ∑ x ∈ range n, rV p x✝ x * ∑ x_1 ∈ range n, rV p x✝¹ x_1 * M x_1 x -/ exact sum_assoc ..
  have h2 := hx fun s => dot (M s) e
  --> h2 : (dot x fun s => dot (M s) e) = dot u fun r => dot (rV p r) fun s => dot (M s) e
  have h3 : dot e (fun s => dot x (M s)) = dot x fun s => dot e (M s) := (sum_assoc ..).trans (by simp only [dot, hM, Qe, Qo, max_comm, min_comm])
  have h4 : 0 ≤ quad .. := M0 (e - x)
  simp only [hu, sq] at h2 ⊢
  --> h2 : (dot x fun s => dot (M s) e) = dot u fun r => u r  ⊢ ∑ x ∈ range n, u x * u x ≤ quad n M e
  simp only [c _ e] at h2
  --> h2 : (dot x fun s => dot e (M s)) = dot u fun r => u r
  simp only [quad_eq, dot, Pi.sub_apply, sub_mul, mul_sub, sum_sub_distrib] at h1 h2 h3 h4 ⊢
  --> h3 : ∑ t ∈ range n, e t * ∑ t_1 ∈ range n, x t_1 * M t t_1 = ∑ t ∈ range n, x t * ∑ t_1 ∈ range n, e t_1 * M t t_1
  --> h1 : ∑ t ∈ range n, x t * ∑ t_1 ∈ range n, x t_1 * M t t_1 ≤ ∑ t ∈ range n, u t * u t
  --> h2 : ∑ t ∈ range n, x t * ∑ t_1 ∈ range n, e t_1 * M t t_1 = ∑ x ∈ range n, u x * u x
  --> h4 : 0 ≤ ∑ x ∈ range n, e x * ∑ x_1 ∈ range n, e x_1 * M x x_1 - ∑ x_1 ∈ range n, x x_1 * ∑ x ∈ range n, e x * M x_1 x - (∑ x_1 ∈ range n, e x_1 * ∑ x_2 ∈ range n, x x_2 * M x_1 x_2 - ∑ x_1 ∈ range n, x x_1 * ∑ x_2 ∈ range n, x x_2 * M x_1 x_2)
  --> ⊢ ∑ x ∈ range n, u x * u x ≤ ∑ t ∈ range n, e t * ∑ t_1 ∈ range n, e t_1 * M t t_1
  linarith

def stack (M c : ℕ → ℕ → ℝ) (p : ℕ) (e v w : ℕ → ℝ) (j : ℕ) : ℝ :=
  if j < n + rTies then (if j < n then grad n S M c e v j else 0) + ∑ i ∈ range rVars, w i * rL p j i
  else if j < n + rTies + S then v (j - (n + rTies)) else w (j - (n + rTies + S))

lemma form_le {p} (hp : p < 2) {M c : ℕ → ℕ → ℝ} (hM : ∀ r s, M r s = if p = 0 then Qe r s else Qo r s) (M0 : psd n M)
    (hc : ∀ r s, c r s = if p = 0 then ce r s else co r s) (e v w) : quad rPairs (rForm p) (stack M c p e v w)
      ≤ quad n M e + (if p = 0 then ∑ k ∈ range S, v k else 0) ^ 2 - kappa ^ 2 * quad rVars (rK p) w := by
  set x := stack M c p e v w
  --> ⊢ quad rPairs (rForm p) x ≤ …
  have lt (i) : ¬n + rTies + S + i < n + rTies := by omega
  have hA (r) (hr : r < n + rTies) : ∑ j ∈ range rPairs, x j * rA p j r = if r < n then dot (M r) e else 0 := by
    rw [rPairs, sum_range_add, sum_range_add, sum_eq_single_of_mem r (by simpa) (by simp +contextual [rA, eq_comm])]
    --> ⊢ x r * rA p r r + ∑ x_1 ∈ range S, x (n + rTies + x_1) * rA p (n + rTies + x_1) r + ∑ x_1 ∈ range rVars, x (n + rTies + S + x_1) * rA p (n + rTies + S + x_1) r = if r < n then dot (M r) e else 0
    split_ifs with h <;> simp [x, stack, rA, hr, h, lt, grad, dot, ← hc, sum_range]; /-> h : r < n  ⊢ ∑ i, M r ↑i * e ↑i + ∑ i, v ↑i * c (↑i) r + ∑ i, w ↑i * rL p r ↑i + -∑ x, v ↑x * c (↑x) r + -∑ i, w ↑i * rL p r ↑i = ∑ i, M r ↑i * e ↑i -/ ring
  have : quad rPairs (rForm p) x = ∑ r ∈ range (n + rTies + 1), (∑ j ∈ range rPairs, x j * rRoot p j r) ^ 2
      - kappa ^ 2 * quad rVars (rK p) w := by
    simp only [quad, rForm, mul_sub, sub_mul, sum_sub_distrib]
    --> ⊢ ∑ x_1 ∈ range rPairs, ∑ x_2 ∈ range rPairs, x x_1 * rGram p (max x_1 x_2) (min x_1 x_2) * x x_2 - ∑ x_1 ∈ range rPairs, ∑ x_2 ∈ range rPairs, (x x_1 * if x_1 < n + rTies + S ∨ x_2 < n + rTies + S then 0 else kappa ^ 2 * rK p (x_1 - (n + rTies + S)) (x_2 - (n + rTies + S))) * x x_2 = … - kappa ^ 2 * ∑ t ∈ range rVars, ∑ s ∈ range rVars, w t * rK p t s * w s
    congr 1
    --> ⊢ ∑ x_1 ∈ range rPairs, ∑ x_2 ∈ range rPairs, x x_1 * rGram p (max x_1 x_2) (min x_1 x_2) * x x_2 = ∑ r ∈ range (n + rTies + 1), (∑ j ∈ range rPairs, x j * rRoot p j r) ^ 2
    · simp only [rGram, min_le_max, if_true, sq, sum_mul, mul_sum]
      --> ⊢ ∑ x_1 ∈ range rPairs, ∑ x_2 ∈ range rPairs, ∑ i ∈ range (n + rTies + 1), (x x_1 * if rZero (max x_1 x_2) i = 0 then rRoot p (max x_1 x_2) i * rRoot p (min x_1 x_2) i else 0) * x x_2 = ∑ x_1 ∈ range (n + rTies + 1), ∑ x_2 ∈ range rPairs, ∑ i ∈ range rPairs, x i * rRoot p i x_1 * (x x_2 * rRoot p x_2 x_1)
      rw [sum_comm_cycle]; congr! 3 with r hr i hi j hj
      --> r : ℕ;  hr : r ∈ range (n + rTies + 1);  i : ℕ;  hi : i ∈ range rPairs;  j : ℕ;  hj : j ∈ range rPairs
      --> ⊢ (x i * if rZero (max i j) r = 0 then rRoot p (max i j) r * rRoot p (min i j) r else 0) * x j = x j * rRoot p j r * (x i * rRoot p i r)
      rw [mem_range] at hr hi hj
      --> hr : r < n + rTies + 1;  hi : i < rPairs;  hj : j < rPairs
      rw [ite_eq_left_iff.2 fun h => by simp [(zero_ok p hp _ (max_lt hi hj) r hr).resolve_left h]]
      --> ⊢ x i * (rRoot p (max i j) r * rRoot p (min i j) r) * x j = x j * rRoot p j r * (x i * rRoot p i r)
      obtain h | h := le_total i j <;> simp [h] <;> ring
    --> ⊢ ∑ x_1 ∈ range rPairs, ∑ x_2 ∈ range rPairs, (x x_1 * if x_1 < n + rTies + S ∨ x_2 < n + rTies + S then 0 else kappa ^ 2 * rK p (x_1 - (n + rTies + S)) (x_2 - (n + rTies + S))) * x x_2 = kappa ^ 2 * ∑ t ∈ range rVars, ∑ s ∈ range rVars, w t * rK p t s * w s
    · rw [rPairs, sum_range_add, sum_eq_zero (by simp +contextual), zero_add, mul_sum]
      --> ⊢ ∑ x_1 ∈ range rVars, ∑ x_2 ∈ range (n + rTies + S + rVars), (x (n + rTies + S + x_1) * if n + rTies + S + x_1 < n + rTies + S ∨ x_2 < n + rTies + S then 0 else kappa ^ 2 * rK p (n + rTies + S + x_1 - (n + rTies + S)) (x_2 - (n + rTies + S))) * x x_2 = ∑ i ∈ range rVars, kappa ^ 2 * ∑ s ∈ range rVars, w i * rK p i s * w s
      congr! 1
      --> a✝ : x✝ ∈ range rVars
      --> ⊢ ∑ x_1 ∈ range (n + rTies + S + rVars), (x (n + rTies + S + x✝) * if n + rTies + S + x✝ < n + rTies + S ∨ x_1 < n + rTies + S then 0 else kappa ^ 2 * rK p (n + rTies + S + x✝ - (n + rTies + S)) (x_1 - (n + rTies + S))) * x x_1 = kappa ^ 2 * ∑ s ∈ range rVars, w x✝ * rK p x✝ s * w s
      rw [sum_range_add, sum_eq_zero (by simp +contextual), zero_add, mul_sum]
      --> ⊢ ∑ x_1 ∈ range rVars, (x (n + rTies + S + x✝) * if n + rTies + S + x✝ < n + rTies + S ∨ n + rTies + S + x_1 < n + rTies + S then 0 else kappa ^ 2 * rK p … (n + rTies + S + x_1 - (n + rTies + S))) * x (n + rTies + S + x_1) = ∑ i ∈ range rVars, kappa ^ 2 * (w x✝ * rK p x✝ i * w i)
      congr! 1; simp [x, stack, lt]; /-> a✝¹ : x✝¹ ∈ range rVars  ⊢ w x✝¹ * (kappa ^ 2 * rK p x✝¹ x✝) * w x✝ = kappa ^ 2 * (w x✝¹ * rK p x✝¹ x✝ * w x✝) -/ ring
  grw [this, ← root_le hp hM M0, sum_range_succ, sum_range_add]
  --> ⊢ ∑ x_1 ∈ range n, (∑ j ∈ range rPairs, x j * rRoot p j x_1) ^ 2 + ∑ x_1 ∈ range rTies, (∑ j ∈ range rPairs, x j * rRoot p j (n + x_1)) ^ 2 + (∑ j ∈ range rPairs, x j * rRoot p j (n + rTies)) ^ 2 - kappa ^ 2 * quad rVars (rK p) w ≤ ∑ r ∈ range n, (dot (rV p r) fun s => dot (M s) e) ^ 2 + … - kappa ^ 2 * quad rVars (rK p) w
  apply le_of_eq; congr 2
  --> ⊢ ∑ x_1 ∈ range n, (∑ j ∈ range rPairs, x j * rRoot p j x_1) ^ 2 + ∑ x_1 ∈ range rTies, (∑ j ∈ range rPairs, x j * rRoot p j (n + x_1)) ^ 2 = ∑ r ∈ range n, (dot (rV p r) fun s => dot (M s) e) ^ 2
  · simp [sum_range (n := rTies), rRoot, mul_left_comm (x _), ← mul_sum, hA]
    --> ⊢ (∑ x_1 ∈ range n, if x_1 < n then (∑ x_2 ∈ range rPairs, x x_2 * ∑ s ∈ range n, rV p x_1 s * rA p x_2 s) ^ 2 else if x_1 < n + rTies then (16777216 * ∑ i ∈ range rPairs, x i * rA p i x_1) ^ 2 else (∑ x_2 ∈ range rPairs, if p = 0 ∧ n + rTies ≤ x_2 ∧ x_2 < n + rTies + S then x x_2 else 0) ^ 2) = …
    simp [sum_range (fun _ => _ ^ 2), sum_assoc _ _ x]
    --> ⊢ (∑ x_1 ∈ range n, if x_1 < n then (∑ j ∈ range n, rV p x_1 j * ∑ i ∈ range rPairs, x i * rA p i j) ^ 2 else …) = ∑ i, (dot (rV p ↑i) fun s => dot (M s) e) ^ 2
    simp [sum_range (n := n), dot, hA, Nat.lt_add_right]
  --> ⊢ (∑ j ∈ range rPairs, x j * rRoot p j (n + rTies)) ^ 2 = (if p = 0 then ∑ k ∈ range S, v k else 0) ^ 2
  · rw [rPairs, sum_range_add, sum_range_add]
    --> ⊢ (∑ x_1 ∈ range (n + rTies), x x_1 * rRoot p x_1 (n + rTies) + ∑ x_1 ∈ range S, x (n + rTies + x_1) * rRoot p (n + rTies + x_1) (n + rTies) + ∑ x_1 ∈ range rVars, x (n + rTies + S + x_1) * rRoot p (n + rTies + S + x_1) (n + rTies)) ^ 2 = …
    by_cases h : p = 0 <;> simp [rRoot, h, sum_range, x, stack, (Fin.is_lt _).not_ge]

theorem response [Checked] : Response K n S y m kappa lam Qe Qo ce co := by
  intro ι _ ξ e o ve vo ξ0 hv h0 h1
  --> ι : Type;  ξ : ι → ℕ → ℝ;  e o ve vo : ℕ → ℝ;  ξ0 : 0 ≤ ξ;  hv : ∀ (k : ℕ), |vo k| ≤ ve k
  --> h0 : ∀ t < n, ∑ i, J K y (ξ i) (lam t) ^ m ≤ kappa * (grad n S Qe ce e ve t + grad n S Qo co o vo t)
  --> h1 : ∀ t < n, ∑ i, (J K y (ξ i) fun u => lam t (2 * K - u)) ^ m ≤ kappa * (grad n S Qe ce e ve t - grad n S Qo co o vo t)
  --> ⊢ ∑ i, ∑ j, J K y (ξ i) (ξ j) ^ m ≤ (∑ k ∈ range S, ve k) ^ 2 + quad n Qe e + quad n Qo o
  obtain ⟨w, w0, hL, hK⟩ := exists_moments ξ0
  --> w : ℕ → ℕ → ℝ;  w0 : ∀ g < 2, ∀ j < rVars, 0 ≤ w g j
  --> hL : ∀ g < 2, ∀ r < n + rTies, (-if r < n then ∑ i, (J K y (ξ i) fun u => lam r (if g = 0 then u else 2 * K - u)) ^ m else 0) ≤ ∑ j ∈ range rVars, ∑ h ∈ range 2, rRowAt g r h j * w h j
  --> hK : ∑ i, ∑ j, J K y (ξ i) (ξ j) ^ m ≤ ∑ i ∈ range rVars, ∑ g ∈ range 2, (∑ j ∈ range rVars, ∑ h ∈ range 2, rKernelAt g i h j * w h j) * w g i
  have k0 := signs.1
  --> k0 : 0 < kappa
  obtain ⟨w, rfl⟩ := MulAction.surjective₀ k0.ne' w
  --> w0 : ∀ g < 2, ∀ j < rVars, 0 ≤ (fun x => kappa • x) w g j
  --> hL : ∀ g < 2, ∀ r < n + rTies, … ≤ ∑ j ∈ range rVars, ∑ h ∈ range 2, rRowAt g r h j * (fun x => kappa • x) w h j
  --> hK : ∑ i, ∑ j, J K y (ξ i) (ξ j) ^ m ≤ ∑ i ∈ range rVars, ∑ g ∈ range 2, (∑ j ∈ range rVars, ∑ h ∈ range 2, rKernelAt g i h j * (fun x => kappa • x) w h j) * (fun x => kappa • x) w g i
  have W (j) (hj : j ∈ range rVars) : 0 ≤ w 0 j ∧ 0 ≤ w 1 j := by constructor <;> simpa [k0] using w0 _ (by simp) j (mem_range.1 hj)
  simp only [Pi.smul_apply, smul_eq_mul, mul_left_comm _ kappa, ← mul_sum, mul_assoc] at hL hK
  --> hL : ∀ g < 2, ∀ r < n + rTies, … ≤ kappa * ∑ i ∈ range rVars, ∑ i_1 ∈ range 2, rRowAt g r i_1 i * w i_1 i
  --> hK : ∑ i, ∑ j, J K y (ξ i) (ξ j) ^ m ≤ kappa * (kappa * ∑ i ∈ range rVars, ∑ i_1 ∈ range 2, (∑ i_2 ∈ range rVars, ∑ i_3 ∈ range 2, rKernelAt i_1 i i_3 i_2 * w i_3 i_2) * w i_1 i)
  simp only [sum_range_succ, sum_range_zero, zero_add] at hL hK
  --> hL : ∀ g < 2, ∀ r < n + rTies, … ≤ kappa * ∑ x ∈ range rVars, (rRowAt g r 0 x * w 0 x + rRowAt g r 1 x * w 1 x)
  --> hK : ∑ i, ∑ j, J K y (ξ i) (ξ j) ^ m ≤ kappa * (kappa * ∑ x ∈ range rVars, ((∑ x_1 ∈ range rVars, (rKernelAt 0 x 0 x_1 * w 0 x_1 + rKernelAt 0 x 1 x_1 * w 1 x_1)) * w 0 x + (∑ x_1 ∈ range rVars, (rKernelAt 1 x 0 x_1 * w 0 x_1 + rKernelAt 1 x 1 x_1 * w 1 x_1)) * w 1 x))
  have := copositive (e := stack Qe ce 0 e ve (w 0 + w 1)) (o := stack Qo co 1 o vo (w 0 - w 1)) fun r hr => by
    --> r : ℕ;  hr : r < rPairs  ⊢ |stack Qo co 1 o vo (w 0 - w 1) r| ≤ stack Qe ce 0 e ve (w 0 + w 1) r
    unfold stack
    --> ⊢ |if r < n + rTies then (if r < n then grad n S Qo co o vo r else 0) + ∑ i ∈ range rVars, (w 0 - w 1) i * rL 1 r i else if r < n + rTies + S then vo (r - (n + rTies)) else (w 0 - w 1) (r - (n + rTies + S))| ≤ if r < n + rTies then (if r < n then grad n S Qe ce e ve r else 0) + ∑ i ∈ range rVars, (w 0 + w 1) i * rL 0 r i else if r < n + rTies + S then ve (r - (n + rTies)) else (w 0 + w 1) (r - (n + rTies + S))
    by_cases h : r < n + rTies
    --> h : r < n + rTies
    · have a := hL 0 two_pos r h; have b := hL 1 one_lt_two r h
      --> a : (-if r < n then ∑ i, (J K y (ξ i) fun u => lam r (if 0 = 0 then u else 2 * K - u)) ^ m else 0) ≤ kappa * ∑ x ∈ range rVars, (rRowAt 0 r 0 x * w 0 x + rRowAt 0 r 1 x * w 1 x)
      --> b : (-if r < n then ∑ i, (J K y (ξ i) fun u => lam r (if 1 = 0 then u else 2 * K - u)) ^ m else 0) ≤ kappa * ∑ x ∈ range rVars, (rRowAt 1 r 0 x * w 0 x + rRowAt 1 r 1 x * w 1 x)
      grw [sum_le_sum fun j hj => (fold_le (c := rRowAt 1 r 0 j) (d := rRowAt 1 r 1 j) (W j hj).1 (W j hj).2).1] at a
      --> a : … ≤ kappa * ∑ i ∈ range rVars, ((w 0 i + w 1 i) * rFold 0 (rRowAt 0 r 0 i) (rRowAt 0 r 1 i) (rRowAt 1 r 0 i) (rRowAt 1 r 1 i) + (w 0 i - w 1 i) * rFold 1 (rRowAt 0 r 0 i) (rRowAt 0 r 1 i) (rRowAt 1 r 0 i) (rRowAt 1 r 1 i))
      grw [sum_le_sum fun j hj => (fold_le (a := rRowAt 0 r 0 j) (b := rRowAt 0 r 1 j) (W j hj).1 (W j hj).2).2] at b
      --> b : … ≤ kappa * ∑ i ∈ range rVars, ((w 0 i + w 1 i) * rFold 0 (rRowAt 0 r 0 i) (rRowAt 0 r 1 i) (rRowAt 1 r 0 i) (rRowAt 1 r 1 i) - (w 0 i - w 1 i) * rFold 1 (rRowAt 0 r 0 i) (rRowAt 0 r 1 i) (rRowAt 1 r 0 i) (rRowAt 1 r 1 i))
      by_cases c : r < n <;> simp [h, c, sum_add_distrib, rL, abs_le, -neg_add_rev] at a b ⊢ <;> constructor <;>
        apply le_of_mul_le_mul_left _ k0 <;> first | linarith [h0 r c, h1 r c] | linarith
    --> h : ¬r < n + rTies
    rw [if_neg h, if_neg h]
    --> ⊢ |if r < n + rTies + S then vo (r - (n + rTies)) else (w 0 - w 1) (r - (n + rTies + S))| ≤ if r < n + rTies + S then ve (r - (n + rTies)) else (w 0 + w 1) (r - (n + rTies + S))
    split_ifs
    --> h✝ : r < n + rTies + S  ⊢ |vo (r - (n + rTies))| ≤ ve (r - (n + rTies))
    · exact hv _
    --> h✝ : ¬r < n + rTies + S  ⊢ |(w 0 - w 1) (r - (n + rTies + S))| ≤ (w 0 + w 1) (r - (n + rTies + S))
    have := W (r - (n + rTies + S)) (by grind [rPairs])
    --> this : 0 ≤ w 0 (r - (n + rTies + S)) ∧ 0 ≤ w 1 (r - (n + rTies + S))
    simp [abs_le]; /-> ⊢ -w 1 (r - (n + rTies + S)) ≤ w 0 (r - (n + rTies + S)) - w 1 (r - (n + rTies + S)) + w 0 (r - (n + rTies + S)) ∧ w 0 (r - (n + rTies + S)) ≤ w 0 (r - (n + rTies + S)) + w 1 (r - (n + rTies + S)) + w 1 (r - (n + rTies + S)) -/ constructor <;> linarith
  --> this : 0 ≤ quad rPairs (rForm 0) (stack Qe ce 0 e ve (w 0 + w 1)) + quad rPairs (rForm 1) (stack Qo co 1 o vo (w 0 - w 1))
  grw [form_le (M := Qe) two_pos (fun _ _ => rfl) Q_psd.1 (c := ce) (fun _ _ => rfl),
    form_le (M := Qo) one_lt_two (fun _ _ => rfl) Q_psd.2 (c := co) fun _ _ => rfl] at this
  --> this : 0 ≤ quad n Qe e + (if 0 = 0 then ∑ k ∈ range S, ve k else 0) ^ 2 - kappa ^ 2 * quad rVars (rK 0) (w 0 + w 1) + (quad n Qo o + (if 1 = 0 then ∑ k ∈ range S, vo k else 0) ^ 2 - kappa ^ 2 * quad rVars (rK 1) (w 0 - w 1))
  refine hK.trans (le_trans (b := kappa * (kappa * (quad rVars (rK 0) (w 0 + w 1) + quad rVars (rK 1) (w 0 - w 1)))) ?_
    (by simp at this; /-> this : 0 ≤ quad n Qe e + (∑ k ∈ range S, ve k) ^ 2 - … + (quad n Qo o - …)  ⊢ kappa * (kappa * (quad rVars (rK 0) (w 0 + w 1) + quad rVars (rK 1) (w 0 - w 1))) ≤ … -/ linarith))
  --> ⊢ kappa * (kappa * ∑ x ∈ range rVars, ((∑ x_1 ∈ range rVars, (rKernelAt 0 x 0 x_1 * w 0 x_1 + rKernelAt 0 x 1 x_1 * w 1 x_1)) * w 0 x + (∑ x_1 ∈ range rVars, (rKernelAt 1 x 0 x_1 * w 0 x_1 + rKernelAt 1 x 1 x_1 * w 1 x_1)) * w 1 x)) ≤ kappa * (kappa * (quad rVars (rK 0) (w 0 + w 1) + quad rVars (rK 1) (w 0 - w 1)))
  simp only [quad, sum_mul, ← sum_add_distrib]
  --> ⊢ kappa * (kappa * ∑ x ∈ range rVars, ∑ x_1 ∈ range rVars, (… * w 0 x + … * w 1 x)) ≤ kappa * (kappa * ∑ x ∈ range rVars, ∑ x_1 ∈ range rVars, ((w 0 + w 1) x * rK 0 x x_1 * (w 0 + w 1) x_1 + (w 0 - w 1) x * rK 1 x x_1 * (w 0 - w 1) x_1))
  gcongr 4 with i hi j hj
  --> i : ℕ;  hi : i ∈ range rVars;  j : ℕ;  hj : j ∈ range rVars
  --> ⊢ (rKernelAt 0 i 0 j * w 0 j + rKernelAt 0 i 1 j * w 1 j) * w 0 i + (rKernelAt 1 i 0 j * w 0 j + rKernelAt 1 i 1 j * w 1 j) * w 1 i ≤ (w 0 + w 1) i * rK 0 i j * (w 0 + w 1) j + (w 0 - w 1) i * rK 1 i j * (w 0 - w 1) j
  obtain ⟨a, b⟩ := @fold_le (rKernelAt 0 i 0 j) (rKernelAt 0 i 1 j) (rKernelAt 1 i 0 j) (rKernelAt 1 i 1 j) _ _ (W j hj).1 (W j hj).2
  --> a : rKernelAt 0 i 0 j * w 0 j + rKernelAt 0 i 1 j * w 1 j ≤ (w 0 j + w 1 j) * rFold 0 (rKernelAt 0 i 0 j) (rKernelAt 0 i 1 j) (rKernelAt 1 i 0 j) (rKernelAt 1 i 1 j) + (w 0 j - w 1 j) * rFold 1 (rKernelAt 0 i 0 j) (rKernelAt 0 i 1 j) (rKernelAt 1 i 0 j) (rKernelAt 1 i 1 j)
  --> b : rKernelAt 1 i 0 j * w 0 j + rKernelAt 1 i 1 j * w 1 j ≤ (w 0 j + w 1 j) * rFold 0 (rKernelAt 0 i 0 j) (rKernelAt 0 i 1 j) (rKernelAt 1 i 0 j) (rKernelAt 1 i 1 j) - (w 0 j - w 1 j) * rFold 1 (rKernelAt 0 i 0 j) (rKernelAt 0 i 1 j) (rKernelAt 1 i 0 j) (rKernelAt 1 i 1 j)
  obtain ⟨_, _⟩ := W i hi
  --> left✝ : 0 ≤ w 0 i;  right✝ : 0 ≤ w 1 i
  dsimp [rK]; /-> ⊢ … ≤ (w 0 i + w 1 i) * rFold 0 (rKernelAt 0 i 0 j) (rKernelAt 0 i 1 j) (rKernelAt 1 i 0 j) (rKernelAt 1 i 1 j) * (w 0 j + w 1 j) + (w 0 i - w 1 i) * rFold 1 (rKernelAt 0 i 0 j) (rKernelAt 0 i 1 j) (rKernelAt 1 i 0 j) (rKernelAt 1 i 1 j) * (w 0 j - w 1 j) -/ linear_combination w 0 i * a + w 1 i * b

end
end Site

end

section -- R.Main



theorem Site.lower_proved (F : Facts) : Lower Numerics.proved := lower F (@response (solved F) (checked F))

end

theorem main : Facts → Lower (0.43608959) :=
  fun F => le_trans F.2.2.2.2.2.2.2.2.2.2.2.2.2.2.2.2.2.2.2.2.2.2.2.2.2.2.2.2.2.2.2.2.2.2.2.2.1 (Site.lower_proved F)
```

## Numerical facts for the upper bound

The proof assumes some finite numerical facts, as the proposition `Facts`, with their definitions in the namespace `Numerics`. They were checked in ball arithmetic by a generated program, which isn't shown.

Some assertions are random. `Passes d` says that those hold for a draw `d` of independent uniform numbers, whose law is `Chance.law`. Of them, `Facts` says only that they hold with probability above 10⁻⁹.

## Proof for the upper bound

What is the same as in the lower bound's proof, or nearly so, is left out.

```lean
-- Put this at the top of a bundle. It only shortens instance searches.
set_option genSizeOf false
attribute [-instance] Quantale.instMulRightMono Quantale.instMulLeftMono AddQuantale.instAddRightMono AddQuantale.instAddLeftMono
  IdemSemiring.toMulRightMono IdemSemiring.toMulLeftMono CanonicallyOrderedMul.toMulLeftMono IsOrderedMonoid.toIsOrderedCancelMonoid
  CommMonTypeEquivalenceCommMon.commMonCommMonoid MonTypeEquivalenceMon.monMonoid CommGrpTypeEquivalenceCommGrp.commGrpCommGroup GrpTypeEquivalenceGrp.grpGroup
  instCommGroupOfIsSimpleGroupOfIsNilpotent Algebra.WeaklyEtale.flat Module.Flat.isTorsionFree AddTorsor.nonempty
instance : AddLeftMono ℝ := inferInstance
instance : AddRightMono ℝ := inferInstance
instance : AddLeftStrictMono ℝ := inferInstance
instance : AddRightStrictMono ℝ := inferInstance
instance : PosMulMono ℝ := inferInstance
instance : MulPosMono ℝ := inferInstance
instance : PosMulStrictMono ℝ := inferInstance
instance : PosMulReflectLT ℝ := inferInstance
instance : MulPosReflectLT ℝ := inferInstance
instance : OrderedSub ℝ := inferInstance
instance : CharZero ℝ := inferInstance
instance : ZeroLEOneClass ℝ := inferInstance
instance : NoZeroDivisors ℝ := inferInstance
instance : IsStrictOrderedModule ℝ ℝ := IsStrictOrderedRing.toIsStrictOrderedModule
instance : PosSMulMono ℝ ℝ := inferInstance
instance : Nonempty ℝ := inferInstance
instance : Nonempty ℕ := inferInstance
attribute [instance 2000] Semiring.toModule instNonemptyOfInhabited
section -- MC.Hoist

/-! Opens a long chain of `let`s so that the kernel has no chance to evaluate them. -/
namespace MC
open Lean Meta Elab Tactic

partial def hoist (keep : Array Name) (qs : Array Expr) (k : Expr → MetaM Expr) : Expr → MetaM (Expr × MVarId)
  | .mdata _ e => hoist keep qs k e
  | .letE n t v b _ =>
    if !keep.contains n && n.toString.startsWith "q" || (v.find? qs.contains).isSome then hoist keep qs k (b.instantiate1 v)
    else withLocalDeclD n t fun x => do
      let rest (xs vs) := do
        let (p, g) ← hoist keep qs k (b.instantiate1 x)
        return (mkAppN (← mkLambdaFVars xs p) vs, g)
      if !keep.contains n then rest #[x] #[v]
      else withLocalDeclD (n.appendAfter "_eq") (mkApp3 (.const ``Eq [1]) t x v) fun h => rest #[x, h] #[v, mkApp2 (.const ``Eq.refl [1]) t v]
  | e => do let g ← k e; return (mkApp2 (.const ``id [0]) (← inferType g) g, g.mvarId!)

/-- For a goal `P fun qs => let ..`. Substitutes what depends on `qs` or starts with q. The rest are generalised, with equations for those listed. -/
elab "hoist_lets" keep:(colGt ident)* : tactic => liftMetaTactic fun g => do
  let .app P f := (← instantiateMVars (← g.getType)).consumeMData | failure
  lambdaTelescope f.headBeta fun qs e => do
    let (p, g') ← hoist (keep.map (·.getId)) qs (fun e => do
      mkFreshExprMVarAt (qs.foldl (·.erase ·.fvarId!) (← getLCtx)) #[] (.app P (← mkLambdaFVars qs e)) .syntheticOpaque) e
    g.assign p
    return [g']

end MC

end

section -- F.Defs


/-! Interfaces of the upper bound with the ferro gain. See docs/plan.md and docs/ferro.md. -/

namespace F
open Finset
open scoped BigOperators
noncomputable section

variable {C V : Type} (σ : C → V → ZMod 2)

def gs (H : C → ℕ) : ℝ := (⨅ c, H c : ℕ)

/-- Whether a term is violated; the spin `1` is minus. Types 0 and 1 are the ferro and anti edges. The others may be changed freely. -/
def viol (s : Fin 4 → ZMod 2) : ℕ → ZMod 2
  | 0 => s 0 + s 1
  | 1 => s 0 + s 1 + 1
  | 2 => s 0 * s 1
  | 3 => s 0 * s 1 * s 2
  | 4 => s 0 * s 1 * s 2 * s 3
  | 5 => s 0
  | 6 => s 0 + s 1 + s 2
  | _ => s 0 + s 1 + s 2 + 1

def term (t : ℕ) (v : Fin 4 → V) (c : C) : ℕ := (viol (fun j => σ c (v j)) t).val

def ferro (u v : V) (c : C) : ℕ := (σ c u + σ c v).val

/-- Step 4: for some approximation `Φ` of the minimum, a global ferro edge costs at most `g0` plus `g t` in-block terms of each type. -/
def Gadget (g0 : ℝ) (g : ℕ → ℝ) : Prop :=
  ∀ ε > 0, ∃ K : ℝ, ∀ (C B X : Type) [Fintype C] [Fintype B] [Fintype X] [Nonempty C] [Nonempty B] [Nonempty X]
    (σ : C → B × X → ZMod 2), K ≤ Fintype.card B → ∃ Φ : (C → ℕ) → ℝ, ∀ H,
      |Φ H - gs H| ≤ K + ε * Real.log (Fintype.card C) ∧
      𝔼 u, 𝔼 v, (Φ (H + ferro σ u v) - Φ H) ≤
        g0 + ε + ∑ t ∈ range 8, g t * 𝔼 b, 𝔼 x : Fin 4 → X, (Φ (H + term σ t fun j => (b, x j)) - Φ H)

abbrev Conf (n : ℕ) := Fin n → ZMod 2

def spin (n : ℕ) (S : Conf n) (i : ℕ) : ZMod 2 := if h : i < n then S ⟨i, h⟩ else 0

def minus {n : ℕ} (S : Conf n) : ℕ := ∑ i, (S i).val

lemma minus_le {n : ℕ} (S : Conf n) : minus S ≤ n := (sum_le_card_nsmul _ _ 1 fun i _ => Nat.le_of_lt_succ (S i).val_lt).trans (by simp)

/-- The minimum, with a Lagrange multiplier for the balance. -/
def tilted {n : ℕ} (l : ℝ) (H : Conf n → ℕ) : ℝ := ⨅ S, H S - l * (minus S - (n / 2 : ℕ))

/-- A block of `n` slots with Poisson(`rate`) terms. All random numbers are uniform below `Q`. -/
structure Model where
  (n Q : ℕ) (rate : ℝ) (kind type kid : ℕ → ℕ) (leg parent : ℕ → ℕ → ℕ → ℕ)

namespace Model
variable (M : Model) (σ : C → ℕ → ZMod 2)

abbrev Ω := Fin 5 → Fin M.Q

def rand (ω : M.Ω) : C → ℕ := term σ (M.type (M.kind (ω 0))) fun j => M.leg (M.kind (ω 0)) j (ω j.succ)

def tree (i : ℕ) (ω : M.Ω) : C → ℕ := if M.kid i = 0 then 0 else ferro σ (M.parent i (ω 0) (ω 1)) i

def mean (l : ℝ) (m : ℕ) : ℝ := 𝔼 G : Fin m → M.Ω, 𝔼 p : Fin M.n → M.Ω,
  tilted l (∑ e, M.rand (spin M.n) (G e) + ∑ i : Fin M.n, M.tree (spin M.n) i (p i))

/-- What the Monte Carlo test proves. Poisson numbers are binomial with many trials throughout. -/
def Bound (u : ℝ) : Prop := ∀ l, ∀ᶠ T : ℕ in Filter.atTop,
  ∑ m ∈ range (T + 1), T.choose m * (M.rate / T) ^ m * (1 - M.rate / T) ^ (T - m) * M.mean l m ≤ u

end Model
end
end F

end

section -- MC.Op

/-! The operator that adds a random term. -/
namespace MC
open Finset
open scoped BigOperators
noncomputable section

variable {A C E E' : Type} [AddCommMonoid A] [Fintype E] [Fintype E']

def op (t : E → A) : Module.End ℝ (A → ℝ) where
  toFun Φ H := 𝔼 e, Φ (H + t e)
  map_add' _ _ := by ext; /-> x✝ : A  ⊢ 𝔼 e, (x✝² + x✝¹) (x✝ + t e) = ((fun H => 𝔼 e, x✝² (H + t e)) + fun H => 𝔼 e, x✝¹ (H + t e)) x✝ -/ simp [expect_add_distrib]
  map_smul' _ _ := by ext; /-> x✝ : A  ⊢ 𝔼 e, (x✝² • x✝¹) (x✝ + t e) = ((RingHom.id ℝ) x✝² • fun H => 𝔼 e, x✝¹ (H + t e)) x✝ -/ simp [mul_expect]

lemma op_apply (t : E → A) (Φ : A → ℝ) (H : A) : op t Φ H = 𝔼 e, Φ (H + t e) := rfl

def lazy (t : E → A) (ε : ℝ) : Module.End ℝ (A → ℝ) := ε • op t + (1 - ε) • 1

lemma lazy_apply (t : E → A) (ε : ℝ) (Φ : A → ℝ) (H : A) :
    lazy t ε Φ H = ε * (𝔼 e, Φ (H + t e)) + (1 - ε) * Φ H := rfl

lemma pow_app {X : Type} (P : Module.End ℝ (X → ℝ)) (m : ℕ) (Φ : X → ℝ) :
    (P ^ (m + 1)) Φ = P ((P ^ m) Φ) := by rw [pow_succ']; /-> ⊢ (P * P ^ m) Φ = P ((P ^ m) Φ) -/ rfl

structure Markov {X : Type} (P : Module.End ℝ (X → ℝ)) : Prop where
  mono : ∀ {Φ Ψ : X → ℝ}, (∀ H, Φ H ≤ Ψ H) → ∀ H, P Φ H ≤ P Ψ H
  one : P 1 = 1

lemma Markov.pow {X : Type} {P : Module.End ℝ (X → ℝ)} (h : Markov P) (m : ℕ) : Markov (P ^ m) := by
  induction m with
  --> ⊢ Markov (P ^ 0)
  | zero => exact ⟨id, rfl⟩
  --> ih : Markov (P ^ m)  ⊢ Markov (P ^ (m + 1))
  | succ m ih => exact ⟨fun k => by simpa only [pow_app] using h.mono (ih.mono k), by rw [pow_app, ih.one, h.one]⟩

lemma Markov.le_add {X : Type} {P : Module.End ℝ (X → ℝ)} (h : Markov P) {Φ Ψ : X → ℝ} {η : ℝ}
    (k : ∀ H, Φ H ≤ Ψ H + η) (H : X) : P Φ H ≤ P Ψ H + η := by
  simpa [h.one] using h.mono (Φ := Φ) (Ψ := Ψ + η • 1) (by simpa using k) H

lemma markov_op [Nonempty E] (t : E → A) : Markov (op t) :=
  ⟨fun h _ => expect_le_expect fun _ _ => h _, by ext; /-> x✝ : A  ⊢ (op t) 1 x✝ = 1 x✝ -/ simp [op_apply]⟩

lemma markov_lazy [Nonempty E] (t : E → A) {ε : ℝ} (h0 : 0 ≤ ε) (h1 : ε ≤ 1) : Markov (lazy t ε) := by
  refine ⟨fun h H => ?_, by ext; /-> x✝ : A  ⊢ (lazy t ε) 1 x✝ = 1 x✝ -/ simp [lazy_apply]⟩
  --> Φ✝ Ψ✝ : A → ℝ;  h : ∀ (H : A), Φ✝ H ≤ Ψ✝ H;  H : A  ⊢ (lazy t ε) Φ✝ H ≤ (lazy t ε) Ψ✝ H
  have : 0 ≤ 1 - ε := by linarith
  simp only [lazy_apply]
  --> ⊢ ε * 𝔼 e, Φ✝ (H + t e) + (1 - ε) * Φ✝ H ≤ ε * 𝔼 e, Ψ✝ (H + t e) + (1 - ε) * Ψ✝ H
  gcongr <;> apply h

lemma expect_cons (m : ℕ) (f : (Fin (m + 1) → E) → ℝ) :
    𝔼 G, f G = 𝔼 e, 𝔼 G : Fin m → E, f (Fin.cons e G) := by
  rw [← expect_product']
  --> ⊢ 𝔼 G, f G = 𝔼 i ∈ univ ×ˢ univ, f (Fin.cons i.1 i.2)
  exact (Fintype.expect_equiv (Fin.consEquiv fun _ => E) _ _ fun _ => rfl).symm

lemma op_pow (t : E → A) (Φ : A → ℝ) (m : ℕ) (H : A) :
    (op t ^ m) Φ H = 𝔼 G : Fin m → E, Φ (H + ∑ i, t (G i)) := by
  induction m generalizing H with
  --> ⊢ (op t ^ 0) Φ H = 𝔼 G, Φ (H + ∑ i, t (G i))
  | zero => simp
  --> ih : ∀ (H : A), (op t ^ m) Φ H = 𝔼 G, Φ (H + ∑ i, t (G i))
  --> ⊢ (op t ^ (m + 1)) Φ H = 𝔼 G, Φ (H + ∑ i, t (G i))
  | succ m ih => simp [pow_app, op_apply, ih, expect_cons, Fin.sum_univ_succ, add_assoc]

lemma lazy_pow (t : E → A) (ε : ℝ) (Φ : A → ℝ) (L : ℕ) (H : A) : (lazy t ε ^ L) Φ H =
    ∑ m ∈ range (L + 1), L.choose m * ε ^ m * (1 - ε) ^ (L - m) * (op t ^ m) Φ H := by
  rw [lazy, (((Commute.one_right (op t)).smul_left ε).smul_right (1 - ε)).add_pow]
  --> ⊢ (∑ m ∈ range (L + 1), (ε • op t) ^ m * ((1 - ε) • 1) ^ (L - m) * ↑(L.choose m)) Φ H = …
  simp only [LinearMap.sum_apply, Finset.sum_apply]
  --> ⊢ ∑ c ∈ range (L + 1), ((ε • op t) ^ c * ((1 - ε) • 1) ^ (L - c) * ↑(L.choose c)) Φ H = …
  refine sum_congr rfl fun m _ => ?_
  --> m : ℕ;  x✝ : m ∈ range (L + 1)  ⊢ ((ε • op t) ^ m * ((1 - ε) • 1) ^ (L - m) * ↑(L.choose m)) Φ H = …
  simp only [smul_pow, one_pow, Module.End.mul_apply, Module.End.natCast_apply, LinearMap.smul_apply,
    Module.End.one_apply, map_smul, ← Nat.cast_smul_eq_nsmul ℝ, Pi.smul_apply, smul_eq_mul]
  --> ⊢ ↑(L.choose m) * ((1 - ε) ^ (L - m) * (ε ^ m * (op t ^ m) Φ H)) = …
  ring

end
end MC

end

section -- MC.Draws


/-! Finite samples from a draw, and betting. -/
namespace MC
open Finset Real MeasureTheory ProbabilityTheory Chance
open scoped BigOperators
noncomputable section

structure Mean (f : Draw → ℝ) (x : ℝ) : Prop where
  meas : Measurable f
  int : Integrable f law
  eq : ∫ d, f d ∂law = x

lemma Mean.sum {f : ℕ → Draw → ℝ} {x : ℕ → ℝ} (h : ∀ t, Mean (f t) (x t)) (s : Finset ℕ) : Mean (∑ t ∈ s, f t ·) (∑ t ∈ s, x t) :=
  ⟨s.measurable_sum fun t _ => (h t).meas, integrable_finsetSum _ fun t _ => (h t).int,
    (integral_finsetSum _ fun t _ => (h t).int).trans (sum_congr rfl fun t _ => (h t).eq)⟩

variable (Q : ℕ) [NeZero Q]

def int (d : Draw) (i : ℕ) : Fin Q := ⟨randint d i Q, randint_lt d i (NeZero.pos Q)⟩

lemma int_law {I : Type} [Fintype I] [DecidableEq I] (ι : I → ℕ) (h : ι.Injective) (f : (I → Fin Q) → ℝ) :
    Mean (fun d => f fun i => int Q d (ι i)) (𝔼 G, f G) := by
  let φ d i := int Q d (ι i)
  have m : Measurable φ := measurable_pi_lambda _ fun i => measurable_to_countable' fun k => by
    --> i : I;  k : Fin Q  ⊢ MeasurableSet ((fun c => φ c i) ⁻¹' {k})
    simpa [Set.preimage, φ, int, Fin.ext_iff] using measurable_randint (ι i) Q (measurableSet_singleton k.val)
  have ind : iIndepFun (fun i d => randint d (ι i) Q) law :=
    (indep_uniform.comp (fun _ (u : ℝ) => ⌊Q * u⌋₊ % Q) fun _ =>
      (measurable_from_nat (f := … (left out)
  have this (G) : (law.map φ).real {G} = (1 / Q : ℝ) ^ Fintype.card I := by
    have e : φ ⁻¹' {G} = ⋂ i, {d | randint d (ι i) Q = G i} := by ext; /-> x✝ : Draw  ⊢ x✝ ∈ φ ⁻¹' {G} ↔ x✝ ∈ ⋂ i, {d | randint d (ι i) Q = ↑(G i)} -/ simp [funext_iff, φ, int, Fin.ext_iff]
    rw [map_measureReal_apply m (measurableSet_singleton G), e, Measure.real,
      ind.meas_iInter (s := fun i => {d | randint d (ι i) Q = G i}) fun i => ⟨{(G i).val}, trivial, rfl⟩, ENNReal.toReal_prod]
    --> ⊢ ∏ i, (law {d | randint d (ι i) Q = ↑(G i)}).toReal = (1 / ↑Q) ^ Fintype.card I
    simp [← measureReal_def, law_randint]
  refine ⟨(measurable_of_finite f).comp m, Integrable.comp_measurable (g := f) .of_finite m, ?_⟩
  --> ⊢ ∫ (d : Draw), f fun i => int Q d (ι i) ∂law = 𝔼 G, f G
  rw [← integral_map m.aemeasurable (measurable_of_finite f).aestronglyMeasurable, integral_fintype .of_finite]
  --> ⊢ ∑ x, (Measure.map φ law).real {x} • f x = 𝔼 G, f G
  simp [this, expect_eq_sum_div_card, ← mul_sum, div_eq_inv_mul]

/-- Sample 0 has the terms, sample 1 the parents, and sample 2 the terms on which solutions are tested. -/
def data (d : Draw) (t m : ℕ) (e : Fin m) (j : Fin 5) : Fin Q := int Q d (15 * e + 5 * t + j + 1)

lemma data_law {m n R : ℕ} (f : _ → _ → _ → _ → ℝ) :
    Mean (fun d => f (int Q d 0) (data Q d 0 m) (data Q d 1 n) (data Q d 2 R)) (𝔼 a, 𝔼 G, 𝔼 p, 𝔼 s, f a G p s) := by
  let e : (Option ((Fin m ⊕ Fin n ⊕ Fin R) × Fin 5) → Fin Q) ≃ _ := Equiv.piOptionEquivProd.trans <| .prodCongr (.refl _) <|
    (Equiv.curry ..).trans <| (Equiv.sumArrowEquivProdArrow ..).trans <| .prodCongr (.refl _) (.sumArrowEquivProdArrow ..)
  let g (x : _ × _ × _ × _) := f x.1 x.2.1 x.2.2.1 x.2.2.2
  have h := int_law Q (I := Option ((Fin m ⊕ Fin n ⊕ Fin R) × Fin 5)) (fun i => i.elim 0 fun (a, j) =>
      a.elim (fun e => 15 * e.1 + 5 * 0) (Sum.elim (fun e => 15 * e.1 + 5 * 1) fun e => 15 * e.1 + 5 * 2) + j + 1) (by
    --> ⊢ Function.Injective fun i => i.elim 0 fun x => match x with | (a, j) => Sum.elim (fun e => 15 * ↑e + 5 * 0) (Sum.elim (fun e => 15 * ↑e + 5 * 1) fun e => 15 * ↑e + 5 * 2) a + ↑j + 1
    rintro (_ | ⟨a | a | a, i⟩) (_ | ⟨b | b | b, j⟩) <;> simp <;> omega) fun G => g (e G)
  --> h : Mean (fun d => g (e fun i => int Q d (i.elim 0 fun x => match x with | (a, j) => Sum.elim (fun e => 15 * ↑e + 5 * 0) (Sum.elim (fun e => 15 * ↑e + 5 * 1) fun e => 15 * ↑e + 5 * 2) a + ↑j + 1))) (𝔼 G, g (e G))
  rw [Fintype.expect_equiv e _ g fun _ => rfl] at h
  --> h : Mean … (𝔼 i, g i)
  simp only [← univ_product_univ, expect_product] at h
  --> h : Mean (fun d => g (e fun i => int Q d (i.elim 0 fun x => Sum.elim (fun e => 15 * ↑e + 5 * 0) … x.1 + ↑x.2 + 1))) (𝔼 i, 𝔼 i_1, 𝔼 i_2, 𝔼 j, g (i, i_1, i_2, j))
  exact h

lemma chernoff {E : Type} [Fintype E] [Nonempty E] (f : E → ℕ) (f1 : ∀ e, f e < 2) {θ q : ℝ} (t0 : 0 < θ) (t1 : θ ≤ 1)
    (h : q ≤ 𝔼 e, (f e : ℝ)) (R k : ℕ) :
    𝔼 s : Fin R → E, (if ∑ i, f (s i) ≤ k then 1 else 0) ≤ (1 - (1 - θ) * q) ^ R / θ ^ k := by
  have a : 𝔼 e, θ ^ f e ≤ 1 - (1 - θ) * q := by
    have this (e) : θ ^ f e = 1 - (1 - θ) * f e := by have := f1 e; /-> this : f e < 2 -/ interval_cases f e <;> simp
    simp only [this, expect_sub_distrib, Fintype.expect_const, ← mul_expect]
    --> ⊢ 1 - (1 - θ) * 𝔼 i, ↑(f i) ≤ 1 - (1 - θ) * q
    nlinarith
  rw [le_div_iff₀ (by positivity), expect_mul]
  --> ⊢ 𝔼 i, (if ∑ i_1, f (i i_1) ≤ k then 1 else 0) * θ ^ k ≤ (1 - (1 - θ) * q) ^ R
  refine le_trans ?_ (pow_le_pow_left₀ (expect_nonneg fun _ _ => by positivity) a R)
  --> ⊢ 𝔼 i, (if ∑ i_1, f (i i_1) ≤ k then 1 else 0) * θ ^ k ≤ (𝔼 e, θ ^ f e) ^ R
  rw [expect_pow]
  --> ⊢ 𝔼 i, (if ∑ i_1, f (i i_1) ≤ k then 1 else 0) * θ ^ k ≤ 𝔼 p ∈ Fintype.piFinset fun x => univ, ∏ i, θ ^ f (p i)
  refine expect_le_expect fun s _ => ?_
  --> s : Fin R → E;  x✝ : s ∈ univ  ⊢ (if ∑ i, f (s i) ≤ k then 1 else 0) * θ ^ k ≤ ∏ i, θ ^ f (s i)
  rw [prod_pow_eq_pow_sum, boole_mul]
  --> ⊢ (if ∑ i, f (s i) ≤ k then θ ^ k else 0) ≤ θ ^ ∑ i, f (s i)
  split_ifs with h
  --> h : ∑ i, f (s i) ≤ k  ⊢ θ ^ k ≤ θ ^ ∑ i, f (s i)
  exacts [pow_le_pow_of_le_one t0.le t1 h, by positivity]

/-- The bets of a batch may differ: only their average has to be fair. -/
lemma batch_le {f : ℕ → Draw → ℝ} {x : ℕ → ℝ} (f0 : ∀ k d, 0 ≤ f k d) (h : ∀ k, Mean (f k) (x k)) {n : ℕ} (a : ∑ k ∈ range n, x k ≤ n) :
    ∫⁻ d, .ofReal (∏ k ∈ range n, f k (part d k)) ∂law ≤ 1 := by
  have fm (k) := (h k).meas
  --> fm : ∀ (k : ℕ), Measurable (f k)
  have i0 (k) : 0 ≤ ∫ d, f k d ∂law := integral_nonneg (f0 k)
  rw [lintegral_congr fun d => ENNReal.ofReal_prod_of_nonneg fun k _ => f0 k (part d k),
    lintegral_prod_eq_prod_lintegral_of_indepFun _ (fun k d => .ofReal (f k (part d k)))
      (indep_part.comp _ fun k => (fm k).ennreal_ofReal) (by fun_prop),
    prod_congr rfl fun k hk => ((law_part k).lintegral_comp (fm k).ennreal_ofReal).trans
      (ofReal_integral_eq_lintegral_ofReal (h k).int (.of_forall (f0 k))).symm,
    ← ENNReal.ofReal_prod_of_nonneg fun k _ => i0 k, ENNReal.ofReal_le_one]
  --> ⊢ ∏ i ∈ range n, ∫ (d : Draw), f i d ∂law ≤ 1
  refine (prod_le_prod (fun k _ => i0 k) fun k _ => (sub_add_cancel _ 1).ge.trans (add_one_le_exp _)).trans ?_
  --> ⊢ ∏ i ∈ range n, rexp (∫ (d : Draw), f i d ∂law - 1) ≤ 1
  rw [← exp_sum, exp_le_one_iff]
  --> ⊢ ∑ x ∈ range n, (∫ (d : Draw), f x d ∂law - 1) ≤ 0
  simpa [(h _).eq] using a

def least (f : ℕ → ℝ) : ℕ → ℝ
  | 0 => f 0
  | i + 1 => min (f (i + 1)) (least f i)

lemma le_least {f L x} : x ≤ least f L ↔ ∀ i ≤ L, x ≤ f i := by
  induction L <;> simp [least, Nat.le_add_one_iff, or_imp, forall_and, and_comm, *]

lemma measurable_least {X : Type} [MeasurableSpace X] {f : ℕ → X → ℝ} (h : ∀ i, Measurable (f i)) (L) : Measurable fun d => least (f · d) L := by
  induction L
  --> ⊢ Measurable fun d => least (fun x => f x d) 0
  exacts [h 0, (h _).min ‹_›]

/-- Ville's inequality, for several fortunes of which one is fair. -/
lemma ville {B : ℕ → Draw → ℕ → ℝ} {kind : (ℕ → ℝ) → ℕ} {run : Draw → ℕ → (ℕ → ℝ) → ℝ} {i L} (iL : i ≤ L) (Bm : ∀ i b, Measurable (B i · b))
    (B0 : ∀ d b, 0 ≤ B i d b) (km : Measurable kind) (B1 : ∀ w, ∫⁻ d, .ofReal (B i d (kind w)) ∂law ≤ 1)
    (hrun : ∀ d j w, run d j w =
      if j = 0 ∨ 1000000000 ≤ least w L then least w L else run (part d 0) (j - 1) fun i => w i * B i (part d 1) (kind w))
    (j : ℕ) : law.real {d | 1000000000 ≤ run d j fun _ => 1} ≤ 1 / 10 ^ 9 := by
  have lm : Measurable fun p : Draw × _ => least p.2 L := (measurable_least measurable_pi_apply L).comp measurable_snd
  --> lm : Measurable fun p => least p.2 L
  have le (w) := ENNReal.ofReal_le_ofReal ((le_least (f := w)).1 le_rfl i iL)
  --> le : ∀ (w : ℕ → ℝ), ENNReal.ofReal (least w L) ≤ ENNReal.ofReal (w i)
  have rm (j) : Measurable fun p : Draw × _ => run p.1 j p.2 := by
    induction j with
    --> ⊢ Measurable fun p => run p.1 0 p.2
    | zero => simpa [hrun _ 0]
    | succ j ih =>
      --> ih : Measurable fun p => run p.1 j p.2  ⊢ Measurable fun p => run p.1 (j + 1) p.2
      simp only [hrun _ (j + 1), j.add_one_ne_zero, false_or]
      --> ⊢ Measurable fun p => if 1000000000 ≤ least p.2 L then least p.2 L else run (part p.1 0) (j + 1 - 1) fun i => p.2 i * B i (part p.1 1) (kind p.2)
      have this (i) := (measurable_from_prod_countable_left (f := (B i).uncurry) (Bm i)).comp ((measurable_part 1).prodMap km)
      --> this : ∀ (i : ℕ), Measurable (Function.uncurry (B i) ∘ Prod.map (fun x => part x 1) kind)
      exact .ite (measurableSet_le measurable_const lm) lm
        (ih.comp (((measurable_part 0).comp measurable_fst).prodMk (measurable_pi_lambda _ fun i => measurable_snd.eval.mul (this i))))
  --> rm : ∀ (j : ℕ), Measurable fun p => run p.1 j p.2
  have split : MeasurePreserving (fun d => (part d 1, part d 0)) law (law.prod law) := ⟨by fun_prop, by
    --> ⊢ Measure.map (fun d => (part d 1, part d 0)) law = law.prod law
    rw [(indepFun_iff_map_prod_eq_prod_map_map (by fun_prop) (by fun_prop)).1 (indep_part.indepFun one_ne_zero),
      (law_part 1).map_eq, (law_part 0).map_eq]⟩
  have a (w) : ∫⁻ d, .ofReal (run d j w) ∂law ≤ .ofReal (w i) := by
    induction j generalizing w with
    --> ⊢ ∫⁻ (d : Draw), ENNReal.ofReal (run d 0 w) ∂law ≤ ENNReal.ofReal (w i)
    | zero => simpa [hrun _ 0] using le w
    | succ j ih =>
      --> ih : ∀ (w : ℕ → ℝ), ∫⁻ (d : Draw), ENNReal.ofReal (run d j w) ∂law ≤ ENNReal.ofReal (w i)
      --> ⊢ ∫⁻ (d : Draw), ENNReal.ofReal (run d (j + 1) w) ∂law ≤ ENNReal.ofReal (w i)
      simp only [hrun _ (j + 1), j.add_one_ne_zero, false_or]
      --> ⊢ ∫⁻ (d : Draw), ENNReal.ofReal (if 1000000000 ≤ least w L then least w L else run (part d 0) (j + 1 - 1) fun i => w i * B i (part d 1) (kind w)) ∂law ≤ ENNReal.ofReal (w i)
      split_ifs
      --> h✝ : 1000000000 ≤ least w L  ⊢ ∫⁻ (d : Draw), ENNReal.ofReal (least w L) ∂law ≤ ENNReal.ofReal (w i)
      · simpa using le w
      --> h✝ : ¬1000000000 ≤ least w L
      --> ⊢ ∫⁻ (d : Draw), ENNReal.ofReal (run (part d 0) (j + 1 - 1) …) ∂law ≤ ENNReal.ofReal (w i)
      have m : Measurable fun p : Draw × Draw => ENNReal.ofReal (run p.2 j (fun i => w i * B i p.1 (kind w))) :=
        ((rm j).comp (measurable_snd.prodMk (measurable_pi_lambda _ fun i => ((Bm i _).comp measurable_fst).const_mul _))).ennreal_ofReal
      refine ((split.lintegral_comp m).trans (lintegral_prod _ m.aemeasurable)).trans_le
        ((lintegral_mono fun d => (ih (fun i => w i * B i d (kind w))).trans_eq (ENNReal.ofReal_mul' (B0 _ _))).trans ?_)
      --> ⊢ ∫⁻ (a : Draw), ENNReal.ofReal (w i) * ENNReal.ofReal (B i a (kind w)) ∂law ≤ ENNReal.ofReal (w i)
      grw [lintegral_const_mul _ (Bm _ _).ennreal_ofReal, B1, mul_one]
  refine ENNReal.toReal_le_of_le_ofReal (by positivity) ?_
  --> ⊢ law {d | 1000000000 ≤ run d j fun x => 1} ≤ ENNReal.ofReal (1 / 10 ^ 9)
  rw [one_div, ENNReal.ofReal_inv_of_pos (by positivity), ENNReal.le_inv_iff_mul_le, mul_comm, ← ENNReal.ofReal_one]
  --> ⊢ ENNReal.ofReal (10 ^ 9) * law {d | 1000000000 ≤ run d j fun x => 1} ≤ ENNReal.ofReal 1
  refine le_trans ?_ ((mul_meas_ge_le_lintegral ((rm j).comp measurable_prodMk_right).ennreal_ofReal
    (.ofReal (10 ^ 9))).trans (a 1))
  --> ⊢ … ≤ ENNReal.ofReal (10 ^ 9) * law {x | ENNReal.ofReal (10 ^ 9) ≤ ENNReal.ofReal (((fun p => run p.1 j p.2) ∘ fun x => (x, 1)) x)}
  exact mul_le_mul' le_rfl (measure_mono fun d hd => ENNReal.ofReal_le_ofReal (le_trans (by norm_num) hd))

end
end MC

end

section -- MC.Prof

/-! A nearly Gaussian distribution function `R` with exponential tails, and its mixtures. -/
namespace MC
open Set Real
open scoped BigOperators
noncomputable section

def poly (t : ℝ) : ℝ := 6435 * t ^ 8 - 40040 * t ^ 9 + 108108 * t ^ 10 - 163800 * t ^ 11 + 150150 * t ^ 12
  - 83160 * t ^ 13 + 25740 * t ^ 14 - 3432 * t ^ 15

def sig (x : ℝ) : ℝ := 1 / (1 + exp (-(x / 2)))

def R (x : ℝ) : ℝ := poly (sig x)

def dens (x : ℝ) : ℝ := 25740 * (sig x * (1 - sig x)) ^ 8

def drift (x : ℝ) : ℝ := 8 * sig x - 4

lemma sig_eq (x : ℝ) : sig x = sigmoid (x / 2) := one_div _

lemma sig_mem (x : ℝ) : 0 < sig x ∧ 0 < 1 - sig x := by simp [sig_eq, sigmoid_pos, sigmoid_lt_one]

lemma sig_deriv (x : ℝ) : HasDerivAt sig (sig x * (1 - sig x) * (1 / 2)) x := by
  simp only [funext sig_eq]
  --> ⊢ HasDerivAt (fun x => (x / 2).sigmoid) ((x / 2).sigmoid * (1 - (x / 2).sigmoid) * (1 / 2)) x
  exact (hasDerivAt_sigmoid _).comp x ((hasDerivAt_id' x).div_const 2)

lemma R_deriv (x : ℝ) : HasDerivAt R (dens x) x := by
  have h (c : ℝ) (k : ℕ) := ((sig_deriv x).fun_pow k).const_mul c
  --> h : ∀ (c : ℝ) (k : ℕ), HasDerivAt (fun y => c * sig y ^ k) (c * (↑k * sig x ^ (k - 1) * (sig x * (1 - sig x) * (1 / 2)))) x
  refine ((((((((h 6435 8).sub (h 40040 9)).add (h 108108 10)).sub (h 163800 11)).add (h 150150 12)).sub
    (h 83160 13)).add (h 25740 14)).sub (h 3432 15)).congr_deriv ?_
  norm_num [dens]
  ring

lemma dens_deriv (x : ℝ) : HasDerivAt dens (-drift x * dens x) x := by
  refine ((((sig_deriv x).fun_mul ((sig_deriv x).const_sub 1)).fun_pow 8).const_mul 25740).congr_deriv ?_
  --> ⊢ 25740 * (↑8 * (sig x * (1 - sig x)) ^ (8 - 1) * (sig x * (1 - sig x) * (1 / 2) * (1 - sig x) + sig x * -(sig x * (1 - sig x) * (1 / 2)))) = -drift x * dens x
  norm_num [dens, drift]
  --> ⊢ 25740 * (8 * (sig x * (1 - sig x)) ^ 7 * (… + -(sig x * (sig x * (1 - sig x) * (1 / 2))))) = (4 - 8 * sig x) * (25740 * (sig x * (1 - sig x)) ^ 8)
  ring

lemma dens_pos (x : ℝ) : 0 < dens x := by
  obtain ⟨a, b⟩ := sig_mem x
  --> a : 0 < sig x;  b : 0 < 1 - sig x
  unfold dens; /-> ⊢ 0 < 25740 * (sig x * (1 - sig x)) ^ 8 -/ positivity

lemma R_strict : StrictMono R := strictMono_of_hasDerivAt_pos R_deriv dens_pos

lemma R_mono {x y : ℝ} (h : x ≤ y) : R x ≤ R y := R_strict.monotone h

lemma R_cont : Continuous R := continuous_iff_continuousAt.2 fun x => (R_deriv x).continuousAt

lemma mvt {f f' : ℝ → ℝ} (h : ∀ x, HasDerivAt f (f' x) x) {x y : ℝ} (hxy : x ≤ y) :
    ∃ c, x ≤ c ∧ c ≤ y ∧ f y - f x = f' c * (y - x) := by
  rcases hxy.eq_or_lt with rfl | k
  --> hxy : x ≤ x  ⊢ ∃ c, x ≤ c ∧ c ≤ x ∧ f x - f x = f' c * (x - x)
  · exact ⟨x, by simp⟩
  --> k : x < y
  obtain ⟨c, hc, e⟩ := exists_hasDerivAt_eq_slope f f' k (HasDerivAt.continuousOn fun x _ => h x) fun x _ => h x
  --> c : ℝ;  hc : c ∈ Ioo x y;  e : f' c = (f y - f x) / (y - x)
  exact ⟨c, hc.1.le, hc.2.le, by rw [e, div_mul_cancel₀ _ (sub_pos.2 k).ne']⟩

lemma drift_lip {x y : ℝ} (h : x ≤ y) : drift y - drift x ≤ y - x := by
  obtain ⟨c, -, -, e⟩ := mvt sig_deriv h
  --> c : ℝ;  e : sig y - sig x = sig c * (1 - sig c) * (1 / 2) * (y - x)
  unfold drift
  --> ⊢ 8 * sig y - 4 - (8 * sig x - 4) ≤ y - x
  nlinarith [mul_nonneg (sq_nonneg (2 * sig c - 1)) (sub_nonneg.2 h)]

lemma poly_bounds {t : ℝ} (h0 : 0 < t) (h1 : 0 < 1 - t) : 0 < poly t ∧ poly t ≤ 6435 * t ^ 8 := by
  generalize e : 1 - t = s at h1
  --> s : ℝ;  e : 1 - t = s;  h1 : 0 < s
  have a : poly t = t ^ 8 * (t ^ 7 + 15 * t ^ 6 * s + 105 * t ^ 5 * s ^ 2 + 455 * t ^ 4 * s ^ 3
    + 1365 * t ^ 3 * s ^ 4 + 3003 * t ^ 2 * s ^ 5 + 5005 * t * s ^ 6 + 6435 * s ^ 7) := by
    rw [← e, poly]; /-> ⊢ 6435 * t ^ 8 - 40040 * t ^ 9 + 108108 * t ^ 10 - 163800 * t ^ 11 + 150150 * t ^ 12 - 83160 * t ^ 13 + 25740 * t ^ 14 - 3432 * t ^ 15 = t ^ 8 * (t ^ 7 + 15 * t ^ 6 * (1 - t) + 105 * t ^ 5 * (1 - t) ^ 2 + 455 * t ^ 4 * (1 - t) ^ 3 + 1365 * t ^ 3 * (1 - t) ^ 4 + 3003 * t ^ 2 * (1 - t) ^ 5 + 5005 * t * (1 - t) ^ 6 + 6435 * (1 - t) ^ 7) -/ ring
  have b : 6435 * t ^ 8 = 6435 * t ^ 8 * (t + s) ^ 7 := by simp [← e]
  rw [a, b, ← sub_nonneg]
  --> ⊢ 0 < t ^ 8 * (t ^ 7 + 15 * t ^ 6 * s + 105 * t ^ 5 * s ^ 2 + 455 * t ^ 4 * s ^ 3 + 1365 * t ^ 3 * s ^ 4 + 3003 * t ^ 2 * s ^ 5 + 5005 * t * s ^ 6 + 6435 * s ^ 7) ∧ 0 ≤ 6435 * t ^ 8 * (t + s) ^ 7 - t ^ 8 * (t ^ 7 + 15 * t ^ 6 * s + 105 * t ^ 5 * s ^ 2 + 455 * t ^ 4 * s ^ 3 + 1365 * t ^ 3 * s ^ 4 + 3003 * t ^ 2 * s ^ 5 + 5005 * t * s ^ 6 + 6435 * s ^ 7)
  exact ⟨by positivity, by ring_nf; /-> ⊢ 0 ≤ t ^ 9 * s ^ 6 * 40040 + t ^ 10 * s ^ 5 * 132132 + t ^ 11 * s ^ 4 * 223860 + t ^ 12 * s ^ 3 * 224770 + t ^ 13 * s ^ 2 * 135030 + t ^ 14 * s * 45030 + t ^ 15 * 6434 -/ positivity⟩

lemma R_pos (x : ℝ) : 0 < R x := (poly_bounds (sig_mem x).1 (sig_mem x).2).1

lemma R_tail (x : ℝ) : R x < 1 ∧ 1 - R x ≤ 6435 * exp (-4 * x) := by
  obtain ⟨a, b⟩ := sig_mem x
  --> a : 0 < sig x;  b : 0 < 1 - sig x
  obtain ⟨c, d⟩ := poly_bounds b (by linarith)
  --> c : 0 < poly (1 - sig x);  d : poly (1 - sig x) ≤ 6435 * (1 - sig x) ^ 8
  have e : poly (1 - sig x) = 1 - R x := by simp only [R, poly]; /-> ⊢ 6435 * (1 - sig x) ^ 8 - 40040 * (1 - sig x) ^ 9 + 108108 * (1 - sig x) ^ 10 - 163800 * (1 - sig x) ^ 11 + 150150 * (1 - sig x) ^ 12 - 83160 * (1 - sig x) ^ 13 + 25740 * (1 - sig x) ^ 14 - 3432 * (1 - sig x) ^ 15 = 1 - (6435 * sig x ^ 8 - 40040 * sig x ^ 9 + 108108 * sig x ^ 10 - 163800 * sig x ^ 11 + 150150 * sig x ^ 12 - 83160 * sig x ^ 13 + 25740 * sig x ^ 14 - 3432 * sig x ^ 15) -/ ring
  have f : 1 - sig x ≤ exp (-(x / 2)) := by
    rw [sig_eq, ← sigmoid_neg, ← sigmoid_mul_rexp_neg]
    --> ⊢ (x / 2).sigmoid * rexp (-(x / 2)) ≤ rexp (-(x / 2))
    exact mul_le_of_le_one_left (exp_pos _).le (sigmoid_le_one _)
  have g : exp (-4 * x) = exp (-(x / 2)) ^ 8 := by rw [← exp_nat_mul]; congr 1; /-> ⊢ -4 * x = ↑8 * -(x / 2) -/ ring
  have := pow_le_pow_left₀ b.le f 8
  --> this : (1 - sig x) ^ 8 ≤ rexp (-(x / 2)) ^ 8
  constructor <;> linarith

lemma R_surj {a : ℝ} (h0 : 0 < a) (h1 : a < 1) : ∃ x, R x = a := by
  obtain ⟨t, ht, e⟩ := intermediate_value_Ioo zero_le_one (f := poly) (by unfold poly; /-> ⊢ ContinuousOn (fun t => 6435 * t ^ 8 - 40040 * t ^ 9 + 108108 * t ^ 10 - 163800 * t ^ 11 + 150150 * t ^ 12 - 83160 * t ^ 13 + 25740 * t ^ 14 - 3432 * t ^ 15) (Icc 0 1) -/ fun_prop)
    (show a ∈ _ by norm_num [poly, h0, h1])
  --> t : ℝ;  ht : t ∈ Ioo 0 1;  e : poly t = a
  rw [← range_sigmoid] at ht
  --> ht : t ∈ range sigmoid
  obtain ⟨x, rfl⟩ := ht
  --> x : ℝ;  e : poly x.sigmoid = a
  exact ⟨2 * x, by simpa [R, sig_eq] using e⟩

lemma window {a b : ℝ} (h : a ≤ b) : ∃ m, 0 < m ∧ ∀ x, a ≤ x → x ≤ b → m ≤ dens x ∧ dens x ≤ exp (4 * (b - a)) * m := by
  obtain ⟨y, ⟨y1, y2⟩, hy⟩ := isCompact_Icc.exists_isMinOn (nonempty_Icc.2 h)
    (HasDerivAt.continuousOn fun x _ => dens_deriv x)
  --> y : ℝ;  hy : IsMinOn dens (Icc a b) y;  y1 : a ≤ y;  y2 : y ≤ b
  refine ⟨_, dens_pos y, fun x x1 x2 => ⟨hy ⟨x1, x2⟩, ?_⟩⟩
  --> x : ℝ;  x1 : a ≤ x;  x2 : x ≤ b  ⊢ dens x ≤ rexp (4 * (b - a)) * dens y
  have d (x) := ((dens_deriv x).log (dens_pos x).ne').congr_deriv (mul_div_cancel_right₀ _ (dens_pos x).ne')
  --> d : ∀ (x : ℝ), HasDerivAt (fun y => log (dens y)) (-drift x) x
  rw [← exp_log (dens_pos x), ← exp_log (dens_pos y), ← exp_add, exp_le_exp]
  --> ⊢ log (dens x) ≤ 4 * (b - a) + log (dens y)
  unfold drift at d
  --> d : ∀ (x : ℝ), HasDerivAt (fun y => log (dens y)) (-(8 * sig x - 4)) x
  rcases le_total x y with k | k <;> obtain ⟨c, -, -, e⟩ := mvt d k <;> obtain ⟨s0, s1⟩ := sig_mem c <;> nlinarith

lemma tangent {a b u : ℝ} (ha : a ≤ u) (hb : u ≤ b) (z : ℝ) : ∃ c, ∀ x, a ≤ x → x ≤ b →
    dens z ≤ dens x + c * (R x - R z) + exp (4 * (b - a)) ^ 2 * dens z / 2 * (x - u) ^ 2 := by
  have pz := dens_pos z
  --> pz : 0 < dens z
  obtain ⟨m, m0, hm⟩ := window (ha.trans hb)
  --> m : ℝ;  m0 : 0 < m;  hm : ∀ (x : ℝ), a ≤ x → x ≤ b → m ≤ dens x ∧ dens x ≤ rexp (4 * (b - a)) * m
  generalize exp (4 * (b - a)) = κ at hm
  --> κ : ℝ;  hm : ∀ (x : ℝ), a ≤ x → x ≤ b → m ≤ dens x ∧ dens x ≤ κ * m
  --> ⊢ ∃ c, ∀ (x : ℝ), a ≤ x → x ≤ b → dens z ≤ dens x + c * (R x - R z) + κ ^ 2 * dens z / 2 * (x - u) ^ 2
  have easy (x t : ℝ) (h : 1 ≤ (R x - R z) / t) :
      dens z ≤ dens x + dens z / t * (R x - R z) + κ ^ 2 * dens z / 2 * (x - u) ^ 2 := by
    have := dens_pos x
    --> this : 0 < dens x
    have : 0 ≤ κ ^ 2 * dens z / 2 * (x - u) ^ 2 := by positivity
    rw [div_mul_comm]
    --> ⊢ dens z ≤ dens x + (R x - R z) / t * dens z + κ ^ 2 * dens z / 2 * (x - u) ^ 2
    nlinarith
  rcases lt_or_ge z a with za | za
  --> za : z < a
  · exact ⟨_, fun x x1 _ => easy x (R a - R z) ((one_le_div (sub_pos.2 (R_strict za))).2 (by linarith [R_mono x1]))⟩
  --> za : a ≤ z
  rcases lt_or_ge b z with zb | zb
  --> zb : b < z
  · exact ⟨_, fun x _ x2 => easy x (R b - R z) ((one_le_div_of_neg (sub_neg.2 (R_strict zb))).2 (by linarith [R_mono x2]))⟩
  --> zb : z ≤ b
  refine ⟨drift z - (R z - R u) / m, fun x x1 x2 => ?_⟩
  --> x : ℝ;  x1 : a ≤ x;  x2 : x ≤ b
  --> ⊢ dens z ≤ dens x + (drift z - (R z - R u) / m) * (R x - R z) + κ ^ 2 * dens z / 2 * (x - u) ^ 2
  have d (x) : HasDerivAt (fun x => m * (dens x + drift z * (R x - R z)) + (R x - R z) ^ 2 / 2)
      (dens x * (m * (drift z - drift x) + (R x - R z))) x := by
    have r := (R_deriv x).sub_const (R z)
    --> r : HasDerivAt (fun x => R x - R z) (dens x) x
    refine ((((dens_deriv x).add (r.const_mul (drift z))).const_mul m).add ((r.fun_pow 2).div_const 2)).congr_deriv ?_
    --> ⊢ m * (-drift x * dens x + drift z * dens x) + ↑2 * (R x - R z) ^ (2 - 1) * dens x / 2 = dens x * …
    norm_num
    --> ⊢ m * (-(drift x * dens x) + drift z * dens x) + 2 * (R x - R z) * dens x / 2 = …
    ring
  have lo {x y} (x1 : a ≤ x) (h : x ≤ y) (y2 : y ≤ b) : m * (drift y - drift x) ≤ R y - R x ∧
      (R y - R x) ^ 2 ≤ (κ * m) ^ 2 * (y - x) ^ 2 := by
    obtain ⟨c, c1, c2, e⟩ := mvt R_deriv h
    --> c : ℝ;  c1 : x ≤ c;  c2 : c ≤ y;  e : R y - R x = dens c * (y - x)
    obtain ⟨h1, h2⟩ := hm c (by linarith) (by linarith)
    --> h1 : m ≤ dens c;  h2 : dens c ≤ κ * m
    have := dens_pos c
    --> this : 0 < dens c
    rw [e, mul_pow]
    --> ⊢ m * (drift y - drift x) ≤ dens c * (y - x) ∧ dens c ^ 2 * (y - x) ^ 2 ≤ (κ * m) ^ 2 * (y - x) ^ 2
    exact ⟨by nlinarith [drift_lip h], by gcongr⟩
  have h1 : m * dens z ≤ m * (dens x + drift z * (R x - R z)) + (R x - R z) ^ 2 / 2 := by
    rcases le_total x z with k | k <;> obtain ⟨c, c1, c2, e⟩ := mvt d k
    --> k : x ≤ z;  c : ℝ;  c1 : x ≤ c;  c2 : c ≤ z
    --> e : m * (dens z + drift z * (R z - R z)) + (R z - R z) ^ 2 / 2 - (m * (dens x + drift z * (R x - R z)) + (R x - R z) ^ 2 / 2) = dens c * (m * (drift z - drift c) + (R c - R z)) * (z - x)
    · linarith [mul_nonneg (mul_nonneg (dens_pos c).le (sub_nonneg.2 (lo (x1.trans c1) c2 zb).1)) (sub_nonneg.2 k)]
    --> k : z ≤ x;  c : ℝ;  c1 : z ≤ c;  c2 : c ≤ x
    --> e : m * (dens x + drift z * (R x - R z)) + (R x - R z) ^ 2 / 2 - (m * (dens z + drift z * (R z - R z)) + (R z - R z) ^ 2 / 2) = dens c * (m * (drift z - drift c) + (R c - R z)) * (x - z)
    · linarith [mul_nonneg (mul_nonneg (dens_pos c).le (sub_nonneg.2 (lo za c1 (c2.trans x2)).1)) (sub_nonneg.2 k)]
  have h2 : (R x - R u) ^ 2 ≤ (κ * m) ^ 2 * (x - u) ^ 2 := by
    rcases le_total x u with k | k
    --> k : x ≤ u
    · linarith [(lo x1 k hb).2]
    --> k : u ≤ x
    · exact (lo ha k x2).2
  have h3 : 0 ≤ κ ^ 2 * m * (x - u) ^ 2 * (dens z - m) :=
    mul_nonneg (by positivity) (sub_nonneg.2 (hm z za zb).1)
  field_simp
  --> ⊢ dens z * m * 2 ≤ (dens x * m + (drift z * m - (R z - R u)) * (R x - R z)) * 2 + dens z * m * κ ^ 2 * (x - u) ^ 2
  linarith [sq_nonneg (R z - R u)]

variable {E : Type} [Fintype E] [Nonempty E]

lemma mixture {ε β γ u z ρ l : ℝ} (α : E → ℝ) (e0 : 0 ≤ ε) (e1 : ε ≤ 1) (l0 : l ≤ 0) (l1 : 0 ≤ l + 4 * β) (r0 : 0 ≤ ρ)
    (hα : ∀ e, l ≤ α e ∧ α e ≤ l + 4 * β) (hγ : γ < 1 - exp (16 * β) ^ 2 / 2 * ε * 𝔼 e, α e ^ 2)
    (h : R z ≤ ε * (𝔼 e, R (u + α e)) + (1 - ε) * R u) :
    R (z + γ * ρ) ≤ ε * (𝔼 e, R (u + α e + ρ)) + (1 - ε) * R (u + ρ) := by
  have d1 (t) : HasDerivAt (fun t => R (z + γ * t)) (dens (z + γ * t) * (γ * 1)) t :=
    (R_deriv _).comp t (((hasDerivAt_id' t).const_mul γ).const_add z)
  have d2 (t) : HasDerivAt (fun t => ε * (𝔼 e, R (u + α e + t)) + (1 - ε) * R (u + t))
      (ε * (𝔼 e, dens (u + α e + t)) + (1 - ε) * dens (u + t)) t := by
    have k (v) := (R_deriv (v + t)).comp_const_add v t
    --> k : ∀ (v : ℝ), HasDerivAt (fun x => R (v + x)) (dens (v + t)) t
    simp only [Finset.expect_eq_sum_div_card]
    --> ⊢ HasDerivAt (fun t => ε * ((∑ e, R (u + α e + t)) / ↑Finset.univ.card) + (1 - ε) * R (u + t)) (ε * ((∑ e, dens (u + α e + t)) / ↑Finset.univ.card) + (1 - ε) * dens (u + t)) t
    exact (((HasDerivAt.fun_sum fun _ _ => k _).div_const _).const_mul _).add ((k _).const_mul _)
  refine image_le_of_deriv_right_lt_deriv_boundary (a := 0) (HasDerivAt.continuousOn fun t _ => d1 t)
    (fun t _ => (d1 t).hasDerivWithinAt) (by simpa using h) d2 (fun t _ ht => ?_) ⟨r0, le_rfl⟩
  --> t : ℝ;  x✝ : t ∈ Ico 0 ρ;  ht : R (z + γ * t) = ε * 𝔼 e, R (u + α e + t) + (1 - ε) * R (u + t)
  --> ⊢ dens (z + γ * t) * (γ * 1) < ε * 𝔼 e, dens (u + α e + t) + (1 - ε) * dens (u + t)
  generalize z + γ * t = y at ht
  --> y : ℝ;  ht : R y = ε * 𝔼 e, R (u + α e + t) + (1 - ε) * R (u + t)
  --> ⊢ dens y * (γ * 1) < ε * 𝔼 e, dens (u + α e + t) + (1 - ε) * dens (u + t)
  obtain ⟨c, hc⟩ := tangent (a := u + t + l) (b := u + t + l + 4 * β) (u := u + t) (by linarith) (by linarith) y
  --> c : ℝ
  --> hc : ∀ (x : ℝ), u + t + l ≤ x → x ≤ u + t + l + 4 * β → dens y ≤ dens x + c * (R x - R y) + rexp (4 * (u + t + l + 4 * β - (u + t + l))) ^ 2 * dens y / 2 * (x - (u + t)) ^ 2
  rw [show 4 * (u + t + l + 4 * β - (u + t + l)) = 16 * β by ring] at hc
  --> hc : ∀ (x : ℝ), u + t + l ≤ x → x ≤ u + t + l + 4 * β → dens y ≤ dens x + c * (R x - R y) + rexp (16 * β) ^ 2 * dens y / 2 * (x - (u + t)) ^ 2
  have h1 := hc (u + t) (by linarith) (by linarith)
  --> h1 : dens y ≤ dens (u + t) + c * (R (u + t) - R y) + rexp (16 * β) ^ 2 * dens y / 2 * (u + t - (u + t)) ^ 2
  have h2 := Finset.le_expect Finset.univ_nonempty fun e _ =>
    hc (u + α e + t) (by linarith [(hα e).1]) (by linarith [(hα e).2])
  --> h2 : dens y ≤ 𝔼 i, (dens (u + α i + t) + c * (R (u + α i + t) - R y) + rexp (16 * β) ^ 2 * dens y / 2 * (u + α i + t - (u + t)) ^ 2)
  simp only [add_sub_add_right_eq_sub, add_sub_cancel_left, Finset.expect_add_distrib, ← Finset.mul_expect,
    Finset.expect_sub_distrib, Fintype.expect_const] at h2
  --> h2 : dens y ≤ 𝔼 i, dens (u + α i + t) + c * (𝔼 i, R (u + α i + t) - R y) + rexp (16 * β) ^ 2 * dens y / 2 * 𝔼 i, α i ^ 2
  have := dens_pos y
  --> this : 0 < dens y
  have := sub_nonneg.2 e1
  --> this : 0 ≤ 1 - ε
  linear_combination ε * h2 + (1 - ε) * h1 - c * ht + dens y * hγ

/-- `F` is a distribution function that rises at least as fast as `R (β * x)`. -/
structure Iso (F : ℤ → ℝ) (β : ℝ) : Prop where
  mono : Monotone F
  nonneg : ∀ x, 0 ≤ F x
  le_one : ∀ x, F x ≤ 1
  far : ∀ (x y : ℤ) z, x + 3 < y → R z ≤ F x → R (z + β * (y - x - 3)) ≤ F y

lemma Iso.rise {F : ℤ → ℝ} {β z z' : ℝ} (h : Iso F β) (b0 : 0 ≤ β) {x y : ℤ} (hz : R z ≤ F x) (hxy : x ≤ y)
    (hz' : z' ≤ z + β * (y - x - 3)) : R z' ≤ F y := by
  refine (R_mono hz').trans ?_
  --> ⊢ R (z + β * (↑y - ↑x - 3)) ≤ F y
  rcases lt_or_ge (x + 3) y with k | k
  --> k : x + 3 < y
  · exact h.far x y z k hz
  --> k : y ≤ x + 3
  · have : (y : ℝ) ≤ x + 3 := by exact_mod_cast k
    exact (R_mono (by nlinarith)).trans (hz.trans (h.mono hxy))

lemma Iso.weaken {F : ℤ → ℝ} {β γ : ℝ} (h : Iso F β) (k : γ ≤ β) : Iso F γ :=
  { h with
    far := fun x y z a b => by
      --> ⊢ R (z + γ * (↑y - ↑x - 3)) ≤ F y
      have : (x : ℝ) + 3 < y := by exact_mod_cast a
      exact (R_mono (by nlinarith)).trans (h.far x y z a b) }

lemma shifts {w β lo hi q : ℝ} (b : E → ℝ) (b0 : 0 ≤ β) (q0 : 0 ≤ q) (hl : R (w - 3 * β) ≤ lo) (hh : R w ≤ hi)
    (hb : ∀ e, 0 ≤ b e ∧ b e ≤ hi - lo) (hav : 𝔼 e, b e ≤ q * (hi - lo)) :
    ∃ s : E → ℝ, (∀ e, 0 ≤ s e ∧ s e ≤ 3 * β ∧ R (w - s e) ≤ hi - b e) ∧ 𝔼 e, s e ≤ 3 * β * exp (16 * β) * q := by
  obtain ⟨θ, h1, h2⟩ : ∃ θ : E → ℝ, (∀ e, 0 ≤ θ e ∧ θ e ≤ 1 ∧ b e ≤ θ e * (hi - lo)) ∧ 𝔼 e, θ e ≤ q := by
    rcases le_or_gt (hi - lo) 0 with k | k
    --> k : hi - lo ≤ 0
    · exact ⟨fun _ => 0, fun e => ⟨le_rfl, zero_le_one, by linarith [(hb e).2]⟩, by rwa [Fintype.expect_const]⟩
    --> k : 0 < hi - lo
    refine ⟨fun e => b e / (hi - lo), fun e => ⟨div_nonneg (hb e).1 k.le, (div_le_one k).2 (hb e).2, by simp [k.ne']⟩, ?_⟩
    --> ⊢ 𝔼 e, (fun e => b e / (hi - lo)) e ≤ q
    rwa [← Finset.expect_div, div_le_iff₀ k]
  obtain ⟨m, m0, hm⟩ := window (show w - 4 * β ≤ w by linarith)
  --> m : ℝ;  m0 : 0 < m
  --> hm : ∀ (x : ℝ), w - 4 * β ≤ x → x ≤ w → m ≤ dens x ∧ dens x ≤ rexp (4 * (w - (w - 4 * β))) * m
  rw [show 4 * (w - (w - 4 * β)) = 16 * β by ring] at hm
  --> hm : ∀ (x : ℝ), w - 4 * β ≤ x → x ≤ w → m ≤ dens x ∧ dens x ≤ rexp (16 * β) * m
  refine ⟨fun e => min (3 * β) (3 * β * exp (16 * β) * θ e), fun e => ?_,
    (Finset.expect_le_expect fun _ _ => min_le_right _ _).trans (by rw [← Finset.mul_expect]; /-> ⊢ 3 * β * rexp (16 * β) * 𝔼 i, θ i ≤ 3 * β * rexp (16 * β) * q -/ gcongr)⟩
  --> e : E
  --> ⊢ 0 ≤ (fun e => min (3 * β) (3 * β * rexp (16 * β) * θ e)) e ∧ (fun e => min (3 * β) (3 * β * rexp (16 * β) * θ e)) e ≤ 3 * β ∧ R (w - (fun e => min (3 * β) (3 * β * rexp (16 * β) * θ e)) e) ≤ hi - b e
  obtain ⟨t0, t1, ht⟩ := h1 e
  --> t0 : 0 ≤ θ e;  t1 : θ e ≤ 1;  ht : b e ≤ θ e * (hi - lo)
  have s0 : 0 ≤ 3 * β * exp (16 * β) * θ e := by positivity
  refine ⟨by positivity, min_le_left _ _, ?_⟩
  --> ⊢ R (w - (fun e => min (3 * β) (3 * β * rexp (16 * β) * θ e)) e) ≤ hi - b e
  rcases min_cases (3 * β) (3 * β * exp (16 * β) * θ e) with ⟨k, _⟩ | ⟨k, l⟩ <;> simp only [k]
  --> k : min (3 * β) (3 * β * rexp (16 * β) * θ e) = 3 * β;  right✝ : 3 * β ≤ 3 * β * rexp (16 * β) * θ e
  --> ⊢ R (w - 3 * β) ≤ hi - b e
  · linarith [(hb e).2]
  --> k : min (3 * β) (3 * β * rexp (16 * β) * θ e) = 3 * β * rexp (16 * β) * θ e
  --> l : 3 * β * rexp (16 * β) * θ e < 3 * β  ⊢ R (w - 3 * β * rexp (16 * β) * θ e) ≤ hi - b e
  obtain ⟨c, c1, c2, ec⟩ := mvt R_deriv (show w - 3 * β ≤ w by linarith)
  --> c : ℝ;  c1 : w - 3 * β ≤ c;  c2 : c ≤ w;  ec : R w - R (w - 3 * β) = dens c * (w - (w - 3 * β))
  obtain ⟨d, d1, d2, ed⟩ := mvt R_deriv (sub_le_self w s0)
  --> d : ℝ;  d1 : w - 3 * β * rexp (16 * β) * θ e ≤ d;  d2 : d ≤ w
  --> ed : R w - R (w - 3 * β * rexp (16 * β) * θ e) = dens d * (w - (w - 3 * β * rexp (16 * β) * θ e))
  have := sub_nonneg.2 t1
  --> this : 0 ≤ 1 - θ e
  have hd := (hm d (by linarith) d2).1
  --> hd : m ≤ dens d
  have hc := (hm c (by linarith) c2).2
  --> hc : dens c ≤ rexp (16 * β) * m
  linear_combination ht + θ e * hl + (1 - θ e) * hh + θ e * ec - ed + 3 * β * θ e * hc + 3 * β * exp (16 * β) * θ e * hd

/-- Term `e` adds `-a e`, or `3 - a e` if it is violated. `q g` bounds the chance of a violated term with `a e = g`. -/
lemma iso_step {F : ℤ → ℝ} {G : E → ℤ → ℝ} {ε β γ V : ℝ} {a : E → ℕ} {q : ℕ → ℝ} (e0 : 0 ≤ ε) (e1 : ε ≤ 1) (b0 : 0 ≤ β)
    (ha : ∀ e, a e < 2) (q0 : ∀ g < 2, 0 ≤ q g) (hF : Iso F β) (hG : ∀ e, Iso (G e) β)
    (hb : ∀ x e, F (x + a e - 3) ≤ G e x ∧ G e x ≤ F (x + a e))
    (hav : ∀ g < 2, ∀ x, 𝔼 e, (if a e = g then 1 else 0) * (F (x + g) - G e x) ≤ q g * (F (x + g) - F (x + g - 3)))
    (hV : 𝔼 e, (a e : ℝ) + 9 * q 0 + 3 * q 1 = V ∨ ε = 1 ∧ a = 0 ∧ V = 9 / 4)
    (hγ : γ < 1 - V / 2 * exp (16 * β) ^ 3 * ε * β ^ 2) :
    Iso (fun x => ε * (𝔼 e, G e x) + (1 - ε) * F x) (γ * β) := by
  have e2 := sub_nonneg.2 e1
  --> e2 : 0 ≤ 1 - ε
  have mix {f g : E → ℝ} {a b : ℝ} (h : ∀ e, f e ≤ g e) (k : a ≤ b) :
      ε * (𝔼 e, f e) + (1 - ε) * a ≤ ε * (𝔼 e, g e) + (1 - ε) * b := by gcongr; /-> ha : ∀ (e : E), a✝¹ e < 2;  hb : ∀ (x : ℤ) (e : E), F (x + ↑(a✝¹ e) - 3) ≤ G e x ∧ G e x ≤ F (x + ↑(a✝¹ e));  hav : ∀ g < 2, ∀ (x : ℤ), 𝔼 e, (if a✝¹ e = g then 1 else 0) * (F (x + ↑g) - G e x) ≤ q g * (F (x + ↑g) - F (x + ↑g - 3));  hV : 𝔼 e, ↑(a✝¹ e) + 9 * q 0 + 3 * q 1 = V ∨ ε = 1 ∧ a✝¹ = 0 ∧ V = 9 / 4;  e : E;  a✝ : e ∈ Finset.univ  ⊢ f e ≤ g e -/ apply h
  have const (a : ℝ) : ε * (𝔼 _ : E, a) + (1 - ε) * a = a := by rw [Fintype.expect_const]; /-> ⊢ ε * a + (1 - ε) * a = a -/ ring
  --> const : ∀ (a : ℝ), ε * 𝔼 x, a + (1 - ε) * a = a
  have lo (x) := mix (fun e => (hF.mono (show x - 3 ≤ _ by omega)).trans (hb x e).1) (hF.mono (show x - 3 ≤ x by omega))
  --> lo : ∀ (x : ℤ), ε * 𝔼 e, F (x - 3) + (1 - ε) * F (x - 3) ≤ ε * 𝔼 e, G e x + (1 - ε) * F x
  have hi (x) := mix (fun e => (hb x e).2.trans (hF.mono (show _ ≤ x + 1 by have := ha e; omega))) (hF.mono (show x ≤ x + 1 by omega))
  --> hi : ∀ (x : ℤ), ε * 𝔼 e, G e x + (1 - ε) * F x ≤ ε * 𝔼 e, F (x + 1) + (1 - ε) * F (x + 1)
  simp only [const] at lo hi
  --> lo : ∀ (x : ℤ), F (x - 3) ≤ ε * 𝔼 e, G e x + (1 - ε) * F x
  --> hi : ∀ (x : ℤ), ε * 𝔼 e, G e x + (1 - ε) * F x ≤ F (x + 1)
  refine ⟨fun x y h => mix (fun e => (hG e).mono h) (hF.mono h), fun x => (hF.nonneg _).trans (lo x),
    fun x => (hi x).trans (hF.le_one _), fun x y z hxy hz => ?_⟩
  --> x y : ℤ;  z : ℝ;  hxy : x + 3 < y;  hz : R z ≤ ε * 𝔼 e, G e x + (1 - ε) * F x
  --> ⊢ R (z + γ * β * (↑y - ↑x - 3)) ≤ ε * 𝔼 e, G e y + (1 - ε) * F y
  rcases le_or_gt 1 (F (x + 1)) with k | k
  --> k : 1 ≤ F (x + 1)
  · exact (R_tail _).1.le.trans (k.trans ((hF.mono (by omega)).trans (lo y)))
  --> k : F (x + 1) < 1
  obtain ⟨u, u0, u1, hu⟩ : ∃ u, F x ≤ R u ∧ F (x + 1) ≤ R (u + β) ∧
      ∀ (y : ℤ) z, x < y → z ≤ u + β * (y - x - 3) → R z ≤ F y := by
    obtain ⟨v, hv⟩ := R_surj ((R_pos z).trans_le (hz.trans (hi x))) k
    --> v : ℝ;  hv : R v = F (x + 1)
    rcases le_or_gt (F x) (R (v - β)) with l | l
    --> l : F x ≤ R (v - β)
    · exact ⟨_, l, by simp [hv], fun y z a b => hF.rise b0 hv.le a (by push_cast; linarith)⟩
    --> l : R (v - β) < F x
    obtain ⟨u, hu⟩ := R_surj ((R_pos _).trans l) ((hF.mono (by omega)).trans_lt k)
    --> u : ℝ;  hu : R u = F x
    rw [← hu, R_strict.lt_iff_lt] at l
    --> l : v - β < u
    exact ⟨u, hu.ge, hv ▸ R_mono (by linarith), fun y z a b => hF.rise b0 hu.le a.le b⟩
  have r0 : (x : ℝ) + 3 < y := by exact_mod_cast hxy
  have this (g : ℕ) (hg : g < 2) := shifts (w := u + β * (y + g - x - 3)) _ b0 (q0 g hg)
    (hu _ _ (by omega) (by push_cast; linarith)) (hu _ _ (by omega) (by push_cast; linarith)) (fun e => by
      --> g : ℕ;  hg : g < 2;  e : E
      --> ⊢ 0 ≤ (if a e = g then 1 else 0) * (F (y + ↑g) - G e y) ∧ (if a e = g then 1 else 0) * (F (y + ↑g) - G e y) ≤ F (y + ↑g) - F (y + ↑g - 3)
      split_ifs with h
      --> h : a e = g  ⊢ 0 ≤ 1 * (F (y + ↑g) - G e y) ∧ 1 * (F (y + ↑g) - G e y) ≤ F (y + ↑g) - F (y + ↑g - 3)
      · have := hb y e
        --> this : F (y + ↑(a e) - 3) ≤ G e y ∧ G e y ≤ F (y + ↑(a e))
        rw [h] at this
        --> this : F (y + ↑g - 3) ≤ G e y ∧ G e y ≤ F (y + ↑g)
        constructor <;> linarith
      --> h : ¬a e = g  ⊢ 0 ≤ 0 * (F (y + ↑g) - G e y) ∧ 0 * (F (y + ↑g) - G e y) ≤ F (y + ↑g) - F (y + ↑g - 3)
      · simpa using hF.mono (by omega)) (hav g hg y)
  --> this : ∀ g < 2, ∃ s, (∀ (e : E), 0 ≤ s e ∧ s e ≤ 3 * β ∧ R (u + β * (↑y + ↑g - ↑x - 3) - s e) ≤ F (y + ↑g) - (if a e = g then 1 else 0) * (F (y + ↑g) - G e y)) ∧ 𝔼 e, s e ≤ 3 * β * rexp (16 * β) * q g
  choose! s hs sav using this
  --> s : ℕ → E → ℝ
  --> hs : ∀ g < 2, ∀ (e : E), 0 ≤ s g e ∧ s g e ≤ 3 * β ∧ R (u + β * (↑y + ↑g - ↑x - 3) - s g e) ≤ F (y + ↑g) - (if a e = g then 1 else 0) * (F (y + ↑g) - G e y)
  --> sav : ∀ g < 2, 𝔼 e, s g e ≤ 3 * β * rexp (16 * β) * q g
  have this (e) : ∃ t, a e * β - s (a e) e ≤ t ∧ t ≤ a e * β ∧ G e x ≤ R (u + t) ∧ R (u + t + β * (y - x - 3)) ≤ G e y := by
    obtain ⟨s0, -, s2⟩ := hs _ (ha e) e
    --> s0 : 0 ≤ s (a e) e
    --> s2 : R (u + β * (↑y + ↑(a e) - ↑x - 3) - s (a e) e) ≤ F (y + ↑(a e)) - (if a e = a e then 1 else 0) * (F (y + ↑(a e)) - G e y)
    rw [if_pos rfl, one_mul, sub_sub_cancel] at s2
    --> s2 : R (u + β * (↑y + ↑(a e) - ↑x - 3) - s (a e) e) ≤ G e y
    rcases le_total (G e x) (R (u + (a e * β - s (a e) e))) with l | l
    --> l : G e x ≤ R (u + (↑(a e) * β - s (a e) e))
    · exact ⟨_, le_rfl, by linarith, l, (R_mono (by linarith)).trans s2⟩
    --> l : R (u + (↑(a e) * β - s (a e) e)) ≤ G e x
    have u2 : F (x + a e) ≤ R (u + a e * β) := by have := ha e; /-> this : a e < 2 -/ interval_cases a e <;> simpa
    obtain ⟨v, ⟨v1, v2⟩, hv⟩ := intermediate_value_Icc (by linarith) R_cont.continuousOn ⟨l, (hb x e).2.trans u2⟩
    --> v : ℝ;  hv : R v = G e x;  v1 : u + (↑(a e) * β - s (a e) e) ≤ v;  v2 : v ≤ u + ↑(a e) * β
    exact ⟨v - u, by linarith, by linarith, by simp [hv], (hG e).rise b0 hv.le (by omega) (by linarith)⟩
  choose α a1 a2 a3 a4 using this
  --> α : E → ℝ;  a1 : ∀ (e : E), ↑(a e) * β - s (a e) e ≤ α e;  a2 : ∀ (e : E), α e ≤ ↑(a e) * β
  --> a3 : ∀ (e : E), G e x ≤ R (u + α e);  a4 : ∀ (e : E), R (u + α e + β * (↑y - ↑x - 3)) ≤ G e y
  have a0 (e) : -3 * β ≤ α e ∧ α e ≤ β ∧ α e ^ 2 ≤ β ^ 2 * a e + β * (3 * s 0 e + s 1 e) := by
    have h1 := a1 e
    --> h1 : ↑(a e) * β - s (a e) e ≤ α e
    have h2 := sub_nonneg.2 (a2 e)
    --> h2 : 0 ≤ ↑(a e) * β - α e
    have h3 : 0 ≤ α e + 3 * β - a e * β := by linarith [(hs _ (ha e) e).2.1]
    have := mul_nonneg h2 h3
    --> this : 0 ≤ (↑(a e) * β - α e) * (α e + 3 * β - ↑(a e) * β)
    have := mul_le_mul_of_nonneg_left h1 b0
    --> this : β * (↑(a e) * β - s (a e) e) ≤ β * α e
    have := mul_nonneg b0 (hs 0 two_pos e).1
    --> this : 0 ≤ β * s 0 e
    have := mul_nonneg b0 (hs 1 one_lt_two e).1
    --> this : 0 ≤ β * s 1 e
    have := ha e
    --> this : a e < 2
    interval_cases a e <;> simp only [Nat.cast_zero, Nat.cast_one] at * <;> and_intros <;> linarith
  obtain ⟨κ, k0, k1, k2, v⟩ : ∃ κ, 0 ≤ κ ∧ κ ≤ 3 * β ∧ (ε = 1 ∨ κ = 0) ∧ 𝔼 e, (α e + κ) ^ 2 ≤ V * exp (16 * β) * β ^ 2 := by
    have k1 : 1 ≤ exp (16 * β) := one_le_exp (by positivity)
    rcases hV with rfl | ⟨rfl, rfl, rfl⟩
    --> hγ : γ < 1 - (𝔼 e, ↑(a e) + 9 * q 0 + 3 * q 1) / 2 * rexp (16 * β) ^ 3 * ε * β ^ 2
    --> ⊢ ∃ κ, 0 ≤ κ ∧ κ ≤ 3 * β ∧ (ε = 1 ∨ κ = 0) ∧ 𝔼 e, (α e + κ) ^ 2 ≤ (𝔼 e, ↑(a e) + 9 * q 0 + 3 * q 1) * rexp (16 * β) * β ^ 2
    · refine ⟨0, le_rfl, by linarith, .inr rfl, ?_⟩
      --> ⊢ 𝔼 e, (α e + 0) ^ 2 ≤ (𝔼 e, ↑(a e) + 9 * q 0 + 3 * q 1) * rexp (16 * β) * β ^ 2
      have v := Finset.expect_le_expect fun e (_ : e ∈ Finset.univ) => (a0 e).2.2
      --> v : 𝔼 i, α i ^ 2 ≤ 𝔼 i, (β ^ 2 * ↑(a i) + β * (3 * s 0 i + s 1 i))
      simp only [Finset.expect_add_distrib, ← Finset.mul_expect, add_zero] at v ⊢
      --> v : 𝔼 i, α i ^ 2 ≤ β ^ 2 * 𝔼 i, ↑(a i) + β * (3 * 𝔼 i, s 0 i + 𝔼 i, s 1 i)
      --> ⊢ 𝔼 i, α i ^ 2 ≤ (𝔼 e, ↑(a e) + 9 * q 0 + 3 * q 1) * rexp (16 * β) * β ^ 2
      have : 0 ≤ 𝔼 e, (a e : ℝ) := Finset.expect_nonneg fun _ _ => by positivity
      linear_combination v + 3 * β * sav 0 two_pos + β * sav 1 one_lt_two + β ^ 2 * (𝔼 e, (a e : ℝ)) * k1
    --> e0 : 0 ≤ 1;  e1 : 1 ≤ 1;  e2 : 0 ≤ 1 - 1
    --> mix : ∀ {f g : E → ℝ} {a b : ℝ}, (∀ (e : E), f e ≤ g e) → a ≤ b → 1 * 𝔼 e, f e + (1 - 1) * a ≤ 1 * 𝔼 e, g e + (1 - 1) * b
    --> const : ∀ (a : ℝ), 1 * 𝔼 x, a + (1 - 1) * a = a
    --> lo : ∀ (x : ℤ), F (x - 3) ≤ 1 * 𝔼 e, G e x + (1 - 1) * F x
    --> hi : ∀ (x : ℤ), 1 * 𝔼 e, G e x + (1 - 1) * F x ≤ F (x + 1);  hz : R z ≤ 1 * 𝔼 e, G e x + (1 - 1) * F x
    --> ha : ∀ (e : E), 0 e < 2;  hb : ∀ (x : ℤ) (e : E), F (x + ↑(0 e) - 3) ≤ G e x ∧ G e x ≤ F (x + ↑(0 e))
    --> hav : ∀ g < 2, ∀ (x : ℤ), 𝔼 e, (if 0 e = g then 1 else 0) * (F (x + ↑g) - G e x) ≤ q g * (F (x + ↑g) - F (x + ↑g - 3))
    --> hs : ∀ g < 2, ∀ (e : E), 0 ≤ s g e ∧ s g e ≤ 3 * β ∧ … ≤ F (y + ↑g) - (if 0 e = g then 1 else 0) * (F (y + ↑g) - G e y)
    --> a1 : ∀ (e : E), ↑(0 e) * β - s (0 e) e ≤ α e;  a2 : ∀ (e : E), α e ≤ ↑(0 e) * β
    --> a0 : ∀ (e : E), -3 * β ≤ α e ∧ α e ≤ β ∧ α e ^ 2 ≤ β ^ 2 * ↑(0 e) + β * (3 * s 0 e + s 1 e)
    --> hγ : γ < 1 - 9 / 4 / 2 * rexp (16 * β) ^ 3 * 1 * β ^ 2
    --> ⊢ ∃ κ, 0 ≤ κ ∧ κ ≤ 3 * β ∧ (1 = 1 ∨ κ = 0) ∧ 𝔼 e, (α e + κ) ^ 2 ≤ 9 / 4 * rexp (16 * β) * β ^ 2
    · refine ⟨3 / 2 * β, by linarith, by linarith, .inl rfl, Finset.expect_le Finset.univ_nonempty fun e _ => ?_⟩
      --> e : E;  x✝ : e ∈ Finset.univ  ⊢ (α e + 3 / 2 * β) ^ 2 ≤ 9 / 4 * rexp (16 * β) * β ^ 2
      have : α e ≤ 0 := by simpa using a2 e
      linear_combination mul_le_mul_of_nonpos_left (a0 e).1 this + 9 / 4 * β ^ 2 * k1
  have m := mixture (u := u - κ) (z := z) (γ := γ) (β := β) (l := κ - 3 * β) (ρ := β * (y - x - 3)) (α · + κ) e0 e1 (by linarith)
    (by linarith) (mul_nonneg b0 (by linarith)) (fun e => by constructor <;> linarith [a0 e])
    (by linear_combination hγ + exp (16 * β) ^ 2 / 2 * ε * v)
  --> m : R z ≤ ε * 𝔼 e, R (u - κ + (α e + κ)) + (1 - ε) * R (u - κ) → R (z + γ * (β * (↑y - ↑x - 3))) ≤ ε * 𝔼 e, R (u - κ + (α e + κ) + β * (↑y - ↑x - 3)) + (1 - ε) * R (u - κ + β * (↑y - ↑x - 3))
  have h1 := hz.trans (mix a3 u0)
  --> h1 : R z ≤ ε * 𝔼 e, R (u + α e) + (1 - ε) * R u
  refine le_trans ?_ (mix a4 (hu _ _ (by omega) le_rfl))
  --> ⊢ R (z + γ * β * (↑y - ↑x - 3)) ≤ ε * 𝔼 e, R (u + α e + β * (↑y - ↑x - 3)) + (1 - ε) * R (u + β * (↑y - ↑x - 3))
  rw [mul_assoc]
  --> ⊢ R (z + γ * (β * (↑y - ↑x - 3))) ≤ …
  rcases k2 with rfl | rfl <;> simpa using m (by simpa using h1)

end
end MC

end

section -- MC.Conc


/-! The isoperimetric inequality for the statistic. -/
namespace MC
open Finset Real
open scoped BigOperators
noncomputable section

variable {C E : Type} [Fintype E] {P : C → Prop × ℤ}

/-- An energy function, and the credit of its terms, which is a control variate. -/
abbrev St (C : Type) := (C → ℕ) × ℕ

open Classical in
/-- `P` says which configurations count, and their penalties. -/
def below (P : C → Prop × ℤ) (x : ℤ) (H : St C) : ℝ := if ∃ c, (P c).1 ∧ 3 * H.1 c - H.2 + (P c).2 ≤ x then 1 else 0

lemma below_mem (x : ℤ) (H : St C) : 0 ≤ below P x H ∧ below P x H ≤ 1 := by unfold below; /-> ⊢ (0 ≤ if ∃ c, (P c).1 ∧ 3 * ↑(H.1 c) - ↑H.2 + (P c).2 ≤ x then 1 else 0) ∧ (if ∃ c, (P c).1 ∧ 3 * ↑(H.1 c) - ↑H.2 + (P c).2 ≤ x then 1 else 0) ≤ 1 -/ split_ifs <;> simp

lemma below_le {x y : ℤ} {H G : St C} (h : ∀ c, 3 * H.1 c - H.2 + (P c).2 ≤ x → 3 * G.1 c - G.2 + (P c).2 ≤ y) : below P x H ≤ below P y G := by
  rw [below]
  --> ⊢ (if ∃ c, (P c).1 ∧ 3 * ↑(H.1 c) - ↑H.2 + (P c).2 ≤ x then 1 else 0) ≤ below P y G
  split_ifs with k
  --> k : ∃ c, (P c).1 ∧ 3 * ↑(H.1 c) - ↑H.2 + (P c).2 ≤ x  ⊢ 1 ≤ below P y G
  exacts [(if_pos (k.imp fun c => .imp_right (h c))).ge, (below_mem y G).1]

lemma below_add (x : ℤ) (H : St C) {t : St C} (h : ∀ c, t.1 c < 2) :
    below P (x + t.2 - 3) H ≤ below P x (H + t) ∧ below P x (H + t) ≤ below P (x + t.2) H := by
  constructor <;> refine below_le fun c => ?_ <;> have := h c <;> simp only [Prod.fst_add, Prod.snd_add, Pi.add_apply] <;> omega

/-- The chance that a term has credit `g` and is violated. -/
def risk (t : E → St C) (g : ℕ) (c : C) : ℝ := 𝔼 e, ((if (t e).2 = g then (t e).1 c else 0 : ℕ) : ℝ)

lemma below_avg {t : E → St C} {q : ℝ} {g : ℕ} (h : ∀ e c, (t e).1 c < 2) (q0 : 0 ≤ q) (hq : ∀ c, (P c).1 → risk t g c ≤ q) (x : ℤ) (H : St C) :
    𝔼 e, (if (t e).2 = g then 1 else 0) * (below P (x + g) H - below P x (H + t e)) ≤
      q * (below P (x + g) H - below P (x + g - 3) H) := by
  have m : below P (x + g - 3) H ≤ below P (x + g) H := below_le (by omega)
  rcases m.eq_or_lt with k | k
  --> k : below P (x + ↑g - 3) H = below P (x + ↑g) H
  · rw [k, sub_self, mul_zero]
    --> ⊢ 𝔼 e, (if (t e).2 = g then 1 else 0) * (below P (x + ↑g) H - below P x (H + t e)) ≤ 0
    refine (expect_le_expect fun e _ => ?_).trans (expect_const_zero _).le
    --> e : E;  x✝ : e ∈ univ
    have := (below_add (P := P) x H (h e)).1
    --> this : below P (x + ↑(t e).2 - 3) H ≤ below P x (H + t e)
    split_ifs with a
    --> a : (t e).2 = g  ⊢ 1 * (below P (x + ↑g) H - below P x (H + t e)) ≤ 0
    exacts [by rw [a] at this; linarith, (zero_mul _).le]
  --> k : below P (x + ↑g - 3) H < below P (x + ↑g) H
  obtain ⟨⟨c, pc, hc⟩, k1, k0⟩ : (∃ c, (P c).1 ∧ 3 * H.1 c - H.2 + (P c).2 ≤ x + g) ∧ below P (x + g) H = 1 ∧ below P (x + g - 3) H = 0 := by
    unfold below at k ⊢
    --> k : (if ∃ c, (P c).1 ∧ 3 * ↑(H.1 c) - ↑H.2 + (P c).2 ≤ x + ↑g - 3 then 1 else 0) < if ∃ c, (P c).1 ∧ 3 * ↑(H.1 c) - ↑H.2 + (P c).2 ≤ x + ↑g then 1 else 0
    --> ⊢ … ∧ (if ∃ c, (P c).1 ∧ 3 * ↑(H.1 c) - ↑H.2 + (P c).2 ≤ x + ↑g then 1 else 0) = 1 ∧ (if ∃ c, (P c).1 ∧ 3 * ↑(H.1 c) - ↑H.2 + (P c).2 ≤ x + ↑g - 3 then 1 else 0) = 0
    split_ifs at k ⊢ <;> first | linarith | trivial
  rw [k1, k0, sub_zero, mul_one]
  --> ⊢ 𝔼 e, (if (t e).2 = g then 1 else 0) * (1 - below P x (H + t e)) ≤ q
  refine (expect_le_expect fun e _ => ?_).trans (hq c pc)
  --> e : E;  x✝ : e ∈ univ
  --> ⊢ (if (t e).2 = g then 1 else 0) * (1 - below P x (H + t e)) ≤ ↑(if (t e).2 = g then (t e).1 c else 0)
  split_ifs with a
  on_goal 2 => simp
  --> a : (t e).2 = g  ⊢ 1 * (1 - below P x (H + t e)) ≤ ↑((t e).1 c)
  obtain b | b : (t e).1 c = 0 ∨ (t e).1 c = 1 := by have := h e c; /-> this : (t e).1 c < 2 -/ omega
  · rw [below, if_pos ⟨c, pc, by simp only [Prod.fst_add, Prod.snd_add, Pi.add_apply]; /-> ⊢ 3 * ↑(H.1 c + (t e).1 c) - ↑(H.2 + (t e).2) + (P c).2 ≤ x -/ omega⟩]
    --> ⊢ 1 * (1 - 1) ≤ ↑((t e).1 c)
    simp
  · simp [b, below_mem]

lemma scale_step {v s t : ℝ} (e0 : 0 < v) (e1 : v ≤ 5) (s2 : 2 ≤ s) (t0 : 0 ≤ t) (h : t ^ 2 = s ^ 2 + v) :
    (50 + s) / (50 + t) < 1 - v / 2 * exp (16 * (1 / (50 + s))) ^ 3 * (1 / (50 + s)) ^ 2 := by
  have st : s < t := by nlinarith
  have ts : t ≤ s + 1 := by nlinarith
  have k : exp (16 * (1 / (50 + s))) ^ 3 ≤ (50 + s) / (2 + s) := by
    rw [← exp_nat_mul, ← inv_le_inv₀ (by positivity) (by positivity), ← exp_neg]
    --> ⊢ ((50 + s) / (2 + s))⁻¹ ≤ rexp (-(↑3 * (16 * (1 / (50 + s)))))
    exact le_trans (le_of_eq (by field_simp; ring)) (add_one_le_exp _)
  grw [k]
  --> ⊢ (50 + s) / (50 + t) < 1 - v / 2 * ((50 + s) / (2 + s)) * (1 / (50 + s)) ^ 2
  field_simp
  --> ⊢ (50 + s) ^ 2 * 2 * (2 + s) < (50 + t) * ((50 + s) * 2 * (2 + s) - v)
  have : 0 < 2 * (2 + s) * (50 + s) - (t + s) * (50 + t) := by nlinarith
  linear_combination mul_pos (sub_pos.2 st) this - (50 + t) * h

lemma end_expect {A : Type} (Q : Module.End ℝ (A → ℝ)) (Φ : E → A → ℝ) (H : A) : Q (fun H => 𝔼 e, Φ e H) H = 𝔼 e, Q (Φ e) H := by
  rw [show (fun H => 𝔼 e, Φ e H) = (Fintype.card E : ℝ)⁻¹ • ∑ e, Φ e by ext; /-> ⊢ 𝔼 e, Φ e x✝ = ((↑(Fintype.card E))⁻¹ • ∑ e, Φ e) x✝ -/ simp [expect_eq_sum_div_card, div_eq_inv_mul]]
  --> ⊢ Q ((↑(Fintype.card E))⁻¹ • ∑ e, Φ e) H = 𝔼 e, Q (Φ e) H
  simp [expect_eq_sum_div_card, div_eq_inv_mul]

/-- `Q` adds independent terms, with total variance at most `v`. -/
structure Good (P : C → Prop × ℤ) (Q : Module.End ℝ (St C → ℝ)) (v : ℝ) : Prop extends Markov Q where
  pos : 0 ≤ v
  shift : ∀ Φ H a, Q Φ (H + a) = Q (fun H => Φ (H + a)) H
  iso : ∀ H, Iso (fun x => Q (below P x) H) (1 / (50 + √(v + 4)))

lemma good_one : Good P 1 0 := by
  refine ⟨⟨id, rfl⟩, le_rfl, fun _ _ _ => rfl, fun H => ⟨fun _ _ h => below_le (by omega), fun _ => (below_mem _ _).1,
    fun _ => (below_mem _ _).2, fun x y z h hz => ?_⟩⟩
  --> H : St C;  x y : ℤ;  z : ℝ;  h : x + 3 < y;  hz : R z ≤ 1 (below P x) H
  --> ⊢ R (z + 1 / (50 + √(0 + 4)) * (↑y - ↑x - 3)) ≤ 1 (below P y) H
  refine (R_tail _).1.le.trans (le_trans ?_ (below_le (x := x) (H := H) (by omega)))
  --> ⊢ 1 ≤ below P x H
  simp only [Module.End.one_apply, below] at hz ⊢
  --> hz : R z ≤ if ∃ c, (P c).1 ∧ 3 * ↑(H.1 c) - ↑H.2 + (P c).2 ≤ x then 1 else 0
  --> ⊢ 1 ≤ if ∃ c, (P c).1 ∧ 3 * ↑(H.1 c) - ↑H.2 + (P c).2 ≤ x then 1 else 0
  split_ifs at hz ⊢
  --> h✝ : ∃ c, (P c).1 ∧ 3 * ↑(H.1 c) - ↑H.2 + (P c).2 ≤ x;  hz : R z ≤ 1  ⊢ 1 ≤ 1
  exacts [le_rfl, absurd hz (R_pos z).not_ge]

variable [Nonempty E] {Q : Module.End ℝ (St C → ℝ)} {v V ε : ℝ} {t : E → St C} {q : ℕ → ℝ}

lemma Good.step (h : Good P Q v) (e0 : 0 < ε) (e1 : ε ≤ 1) (V0 : 0 < V) (V1 : V * ε ≤ 5) (t1 : ∀ e c, (t e).1 c < 2) (t2 : ∀ e, (t e).2 < 2)
    (q0 : ∀ g < 2, 0 ≤ q g) (hq : ∀ c, (P c).1 → ∀ g < 2, risk t g c ≤ q g)
    (hV : 𝔼 e, ((t e).2 : ℝ) + 9 * q 0 + 3 * q 1 = V ∨ ε = 1 ∧ (fun e => (t e).2) = 0 ∧ V = 9 / 4) :
    Good P (lazy t ε * Q) (v + V * ε) := by
  have M := markov_lazy t e0.le e1
  --> M : Markov (lazy t ε)
  have := h.pos
  --> this : 0 ≤ v
  refine ⟨⟨fun k => M.mono (h.mono k), by simp [h.one, M.one]⟩, by positivity, fun Φ H a => ?_, fun H => ?_⟩
  --> Φ : St C → ℝ;  H a : St C  ⊢ (lazy t ε * Q) Φ (H + a) = (lazy t ε * Q) (fun H => Φ (H + a)) H
  · simp only [Module.End.mul_apply, lazy_apply, ← h.shift, add_right_comm]
  --> H : St C  ⊢ Iso (fun x => (lazy t ε * Q) (below P x) H) (1 / (50 + √(v + V * ε + 4)))
  have hγ := scale_step (s := √(v + 4)) (t := √(v + V * ε + 4)) (mul_pos V0 e0) V1 (le_sqrt_of_sq_le (by linarith)) (sqrt_nonneg _)
    (by rw [sq_sqrt (by positivity), sq_sqrt (by positivity)]; /-> ⊢ v + V * ε + 4 = v + 4 + V * ε -/ ring)
  --> hγ : (50 + √(v + 4)) / (50 + √(v + V * ε + 4)) < 1 - V * ε / 2 * rexp (16 * (1 / (50 + √(v + 4)))) ^ 3 * (1 / (50 + √(v + 4))) ^ 2
  refine (iso_step e0.le e1 (by positivity) t2 q0 (h.iso H) (fun e => h.iso (H + t e)) (fun x e => ?_)
    (fun g hg x => ?_) hV (hγ.trans_eq (by ring))).weaken (le_of_eq (by field_simp))
  --> x : ℤ;  e : E
  --> ⊢ Q (below P (x + ↑(t e).2 - 3)) H ≤ Q (below P x) (H + t e) ∧ Q (below P x) (H + t e) ≤ Q (below P (x + ↑(t e).2)) H
  · rw [h.shift]
    --> ⊢ Q (below P (x + ↑(t e).2 - 3)) H ≤ Q (fun H => below P x (H + t e)) H ∧ Q (fun H => below P x (H + t e)) H ≤ Q (below P (x + ↑(t e).2)) H
    exact ⟨h.mono (fun H => (below_add x H (t1 e)).1) H, h.mono (fun H => (below_add x H (t1 e)).2) H⟩
  --> g : ℕ;  hg : g < 2;  x : ℤ
  --> ⊢ 𝔼 e, (if (t e).2 = g then 1 else 0) * (Q (below P (x + ↑g)) H - Q (below P x) (H + t e)) ≤ q g * (Q (below P (x + ↑g)) H - Q (below P (x + ↑g - 3)) H)
  · have := (end_expect Q (fun e => (if (t e).2 = g then 1 else 0 : ℝ) • (below P (x + g) - fun H => below P x (H + t e))) H).ge.trans
      (h.mono (Ψ := q g • (below P (x + g) - below P (x + g - 3))) (below_avg t1 (q0 g hg) (hq · · g hg) x) H)
    --> this : 𝔼 e, Q ((if (t e).2 = g then 1 else 0) • (below P (x + ↑g) - fun H => below P x (H + t e))) H ≤ Q (q g • (below P (x + ↑g) - below P (x + ↑g - 3))) H
    simpa only [map_smul, map_sub, Pi.smul_apply, Pi.sub_apply, smul_eq_mul, h.shift] using this

lemma good_forest {n : ℕ} (f : Fin n → E → C → ℕ) (kid : Fin n → ℕ) (f1 : ∀ i e c, f i e c < 2) (f0 : ∀ i e, kid i = 0 → f i e = 0) :
    Good P (op fun p : Fin n → E => (∑ i, f i (p i), 0)) (∑ i, if kid i = 0 then 0 else 9 / 4) := by
  induction n with
  --> f : Fin 0 → E → C → ℕ;  kid : Fin 0 → ℕ;  f1 : ∀ (i : Fin 0) (e : E) (c : C), f i e c < 2
  --> f0 : ∀ (i : Fin 0) (e : E), kid i = 0 → f i e = 0
  | zero => rw [Fin.sum_univ_zero]; convert good_one; ext; /-> x✝¹ : St C → ℝ;  x✝ : St C  ⊢ (op fun p => (∑ i, f i (p i), 0)) x✝¹ x✝ = 1 x✝¹ x✝ -/ simp [op_apply, Prod.mk_zero_zero]
  | succ n ih =>
    --> ih : ∀ (f : Fin n → E → C → ℕ) (kid : Fin n → ℕ), (∀ (i : Fin n) (e : E) (c : C), f i e c < 2) → (∀ (i : Fin n) (e : E), kid i = 0 → f i e = 0) → Good P (op fun p => (∑ i, f i (p i), 0)) (∑ i, if kid i = 0 then 0 else 9 / 4)
    --> f : Fin (n + 1) → E → C → ℕ;  kid : Fin (n + 1) → ℕ
    --> f1 : ∀ (i : Fin (n + 1)) (e : E) (c : C), f i e c < 2
    --> f0 : ∀ (i : Fin (n + 1)) (e : E), kid i = 0 → f i e = 0
    replace ih := ih (f ·.succ) (kid ·.succ) (f1 ·.succ) (f0 ·.succ)
    --> ih : Good P (op fun p => (∑ i, f i.succ (p i), 0)) (∑ i, if kid i.succ = 0 then 0 else 9 / 4)
    have e : (op fun p : Fin (n + 1) → E => (∑ i, f i (p i), 0)) =
        lazy (fun e => (f 0 e, 0)) 1 * op fun p : Fin n → E => (∑ i, f i.succ (p i), 0) := by
      ext; /-> x✝¹ : (C → ℕ) × ℕ → ℝ;  x✝ : (C → ℕ) × ℕ  ⊢ (op fun p => (∑ i, f i (p i), 0)) x✝¹ x✝ = (lazy (fun e => (f 0 e, 0)) 1 * …) x✝¹ x✝ -/ simp [op_apply, lazy_apply, expect_cons, Fin.sum_univ_succ, add_assoc]
    rw [e, Fin.sum_univ_succ, add_comm (ite ..)]
    --> ⊢ Good P (lazy (fun e => (f 0 e, 0)) 1 * op fun p => (∑ i, f i.succ (p i), 0)) ((∑ i, if kid i.succ = 0 then 0 else 9 / 4) + if kid 0 = 0 then 0 else 9 / 4)
    split_ifs with k
    --> k : kid 0 = 0  ⊢ Good P … (… + 0)
    · rwa [add_zero, show lazy (fun e => (f 0 e, 0)) 1 = 1 by ext; /-> x✝¹ : (C → ℕ) × ℕ → ℝ;  x✝ : (C → ℕ) × ℕ  ⊢ (lazy (fun e => (f 0 e, 0)) 1) x✝¹ x✝ = 1 x✝¹ x✝ -/ simp [lazy_apply, f0 _ _ k, Prod.mk_zero_zero]]
    --> k : ¬kid 0 = 0  ⊢ Good P … (… + 9 / 4)
    rw [← mul_one (9 / 4 : ℝ)] at ih ⊢
    --> ih : Good P (op fun p => (∑ i, f i.succ (p i), 0)) (∑ i, if kid i.succ = 0 then 0 else 9 / 4 * 1)
    --> ⊢ Good P … ((∑ i, if kid i.succ = 0 then 0 else 9 / 4 * 1) + 9 / 4 * 1)
    refine ih.step (q := 1) one_pos le_rfl (by norm_num) (by norm_num) (f1 0) (fun _ => two_pos) (fun _ _ => zero_le_one)
      (fun c _ g _ => expect_le univ_nonempty fun e _ => Nat.cast_le_one.2 ?_) (.inr ⟨rfl, rfl, rfl⟩)
    --> c : C;  x✝² : (P c).1;  g : ℕ;  x✝¹ : g < 2;  e : E;  x✝ : e ∈ univ
    --> ⊢ (if ((fun e => (f 0 e, 0)) e).2 = g then ((fun e => (f 0 e, 0)) e).1 c else 0) ≤ 1
    grind

lemma lazy_count (k : ℕ) (H : St C) : (lazy t ε ^ k) (fun H => H.2) H = H.2 + k * ε * 𝔼 e, ((t e).2 : ℝ) := by
  induction k generalizing H with
  --> ⊢ (lazy t ε ^ 0) (fun H => ↑H.2) H = ↑H.2 + ↑0 * ε * 𝔼 e, ↑(t e).2
  | zero => simp
  --> ih : ∀ (H : St C), (lazy t ε ^ k) (fun H => ↑H.2) H = ↑H.2 + ↑k * ε * 𝔼 e, ↑(t e).2
  --> ⊢ (lazy t ε ^ (k + 1)) (fun H => ↑H.2) H = ↑H.2 + ↑(k + 1) * ε * 𝔼 e, ↑(t e).2
  | succ k ih => simp only [pow_app, lazy_apply, ih]; simp [expect_add_distrib]; /-> ⊢ ε * (↑H.2 + 𝔼 i, ↑(t i).2 + ↑k * ε * 𝔼 e, ↑(t e).2) + (1 - ε) * (↑H.2 + ↑k * ε * 𝔼 e, ↑(t e).2) = ↑H.2 + (↑k + 1) * ε * 𝔼 e, ↑(t e).2 -/ ring

lemma mean_le {μ : ℝ} (M : Markov Q) (c : Continuous fun Φ => Q Φ 0) (off J : ℕ) {Φ : (C → ℕ) → ℝ}
    (hΦ : ∀ H c, 3 * Φ H ≤ 3 * H c + (P c).2)
    (h : ∀ r, ∑ j ∈ range (J + r), (1 - Q (below P (j - off)) 0) ≤ μ) :
    3 * Q (fun H => Φ H.1) 0 + off ≤ μ + Q (fun H => H.2) 0 := by
  let y (H : St C) : ℕ := ⌈3 * Φ H.1 + off - H.2⌉₊
  have s (r) (H : St C) : (min r (y H) : ℕ) ≤ (∑ j ∈ range r, (1 - below P (j - off))) H := by
    induction r with
    --> ⊢ ↑(min 0 (y H)) ≤ (∑ j ∈ range 0, (1 - below P (↑j - ↑off))) H
    | zero => simp
    | succ r ih =>
      --> ih : ↑(min r (y H)) ≤ (∑ j ∈ range r, (1 - below P (↑j - ↑off))) H
      --> ⊢ ↑(min (r + 1) (y H)) ≤ (∑ j ∈ range (r + 1), (1 - below P (↑j - ↑off))) H
      rw [sum_range_succ, Pi.add_apply, Pi.sub_apply, below]
      --> ⊢ ↑(min (r + 1) (y H)) ≤ (∑ x ∈ range r, (1 - below P (↑x - ↑off))) H + (1 H - if ∃ c, (P c).1 ∧ 3 * ↑(H.1 c) - ↑H.2 + (P c).2 ≤ ↑r - ↑off then 1 else 0)
      grw [← ih]
      --> ⊢ ↑(min (r + 1) (y H)) ≤ ↑(min r (y H)) + …
      split_ifs with k <;> simp only [Pi.one_apply, sub_self, sub_zero] <;> norm_cast
      --> k : ∃ c, (P c).1 ∧ 3 * ↑(H.1 c) - ↑H.2 + (P c).2 ≤ ↑r - ↑off  ⊢ min (r + 1) (y H) ≤ min r (y H) + 0
      · obtain ⟨c, -, k⟩ := k
        --> c : C;  k : 3 * ↑(H.1 c) - ↑H.2 + (P c).2 ≤ ↑r - ↑off
        have : y H ≤ r := Nat.ceil_le.2 (by rify at k; /-> k : 3 * ↑(H.1 c) - ↑H.2 + ↑(P c).2 ≤ ↑r - ↑off  ⊢ 3 * Φ H.1 + ↑off - ↑H.2 ≤ ↑r -/ linarith [hΦ H.1 c])
        omega
      --> k : ¬∃ c, (P c).1 ∧ 3 * ↑(H.1 c) - ↑H.2 + (P c).2 ≤ ↑r - ↑off  ⊢ min (r + 1) (y H) ≤ min r (y H) + 1
      · omega
  have t : Filter.Tendsto (fun r H => ((min (J + r) (y H) : ℕ) : ℝ)) .atTop (nhds fun H => y H) :=
    tendsto_pi_nhds.2 fun H => tendsto_atTop_of_eventually_const (i₀ := y H) fun r hr => by rw [min_eq_right (by omega)]
  have h1 := le_of_tendsto' ((c.tendsto _).comp t) (b := μ) fun r => (M.mono (s _) 0).trans (by
    --> r : ℕ  ⊢ Q (∑ j ∈ range (J + r), (1 - below P (↑j - ↑off))) 0 ≤ μ
    simpa only [map_sum, map_sub, M.one, Finset.sum_apply, Pi.sub_apply, Pi.one_apply] using h r)
  --> h1 : Q (fun H => ↑(y H)) 0 ≤ μ
  have h2 := M.le_add (Φ := (3 : ℝ) • fun H : St C => Φ H.1) (Ψ := (fun H => (y H : ℝ)) + fun H => (H.2 : ℝ)) (η := -off) (fun H => by
    --> H : St C  ⊢ (3 • fun H => Φ H.1) H ≤ ((fun H => ↑(y H)) + fun H => ↑H.2) H + -↑off
    simp only [Pi.smul_apply, smul_eq_mul, Pi.add_apply, le_add_neg_iff_add_le]
    --> ⊢ 3 * Φ H.1 + ↑off ≤ ↑(y H) + ↑H.2
    exact sub_le_iff_le_add.1 (Nat.le_ceil _)) 0
  --> h2 : Q (3 • fun H => Φ H.1) 0 ≤ Q ((fun H => ↑(y H)) + fun H => ↑H.2) 0 + -↑off
  simp only [map_smul, map_add, Pi.smul_apply, Pi.add_apply, smul_eq_mul] at h2
  --> h2 : 3 * Q (fun H => Φ H.1) 0 ≤ Q (fun H => ↑(y H)) 0 + Q (fun H => ↑H.2) 0 + -↑off
  linarith

/-- Weak duality for the linear program that bounds the test's mean. -/
theorem dichotomy {F : ℤ → ℝ} {β z μ A : ℝ} (hF : Iso F β) (b0 : 0 < β) (off J c Z : ℕ) (w lam : ℕ → ℝ)
    (lo hi : ℕ → ℕ → ℝ) (hlo : ∀ i j, lo i j = if j < c then 0 else R (z + β * (4 * i + j : ℕ)))
    (hhi : ∀ i j, hi i j = if j < c ∧ i < Z then R (z + β * (4 * i + j + 7 : ℕ)) else 1)
    (hc : c ≤ J) (hw : ∀ j < J, 0 ≤ w j) (h0 : ∑ j ∈ range J, w j * hi 0 j ≤ A)
    (h1 : ∀ i < Z + 1, 0 ≤ lam i ∧ ∑ j ∈ range J, (w j - lam i) * (if w j < lam i then lo i j else hi i j) +
      lam i * (J + 6435 * exp (-4 * (z + β * J)) / (1 - exp (-4 * β)) - μ) ≤ A)
    (big : A < ∑ j ∈ range J, w j * F (j - off)) (r : ℕ) : ∑ j ∈ range (J + r), (1 - F (j - off)) ≤ μ := by
  let P (i : ℕ) := ∀ j : ℕ, c ≤ j → R (z + β * (4 * i + j : ℕ)) ≤ F (j - off)
  have up {i k : ℕ} (hk : k ≤ i + 1) (h : i < Z → ¬ P k) (j : ℕ) : F (j - off) ≤ hi i j := by
    rw [hhi]
    --> ⊢ F (↑j - ↑off) ≤ if j < c ∧ i < Z then R (z + β * ↑(4 * i + j + 7)) else 1
    split_ifs with a
    --> a : j < c ∧ i < Z  ⊢ F (↑j - ↑off) ≤ R (z + β * ↑(4 * i + j + 7))
    · refine le_of_not_ge fun b => h a.2 fun j' hj => hF.rise b0.le b (by omega) ?_
      --> b : R (z + β * ↑(4 * i + j + 7)) ≤ F (↑j - ↑off);  j' : ℕ;  hj : c ≤ j'
      --> ⊢ z + β * ↑(4 * k + j') ≤ z + β * ↑(4 * i + j + 7) + β * (↑(↑j' - ↑off) - ↑(↑j - ↑off) - 3)
      have : (k : ℝ) ≤ i + 1 := by exact_mod_cast hk
      push_cast
      --> ⊢ z + β * (4 * ↑k + ↑j') ≤ z + β * (4 * ↑i + ↑j + 7) + β * (↑j' - ↑off - (↑j - ↑off) - 3)
      nlinarith
    --> a : ¬(j < c ∧ i < Z)  ⊢ F (↑j - ↑off) ≤ 1
    · exact hF.le_one _
  have P0 : P 0 := by
    by_contra h
    --> h : ¬P 0  ⊢ False
    exact big.not_ge (le_trans (sum_le_sum fun j hj =>
      mul_le_mul_of_nonneg_left (up (Nat.zero_le _) (fun _ => h) j) (hw j (mem_range.1 hj))) h0)
  obtain ⟨i, iZ, Pi, Qi⟩ : ∃ i ≤ Z, P i ∧ (i < Z → ¬ P (i + 1)) := by
    classical
    exact ⟨_, Nat.findGreatest_le Z, Nat.findGreatest_spec Z.zero_le P0, Nat.findGreatest_is_greatest (Nat.lt_succ_self _)⟩
  obtain ⟨l0, hl⟩ := h1 i (by omega)
  --> l0 : 0 ≤ lam i
  --> hl : (∑ j ∈ range J, (w j - lam i) * if w j < lam i then lo i j else hi i j) + lam i * (↑J + 6435 * rexp (-4 * (z + β * ↑J)) / (1 - rexp (-4 * β)) - μ) ≤ A
  have a : ∑ j ∈ range J, (w j - lam i) * F (j - off) ≤
      ∑ j ∈ range J, (w j - lam i) * (if w j < lam i then lo i j else hi i j) := by
    refine sum_le_sum fun j _ => ?_
    --> j : ℕ;  x✝ : j ∈ range J
    --> ⊢ (w j - lam i) * F (↑j - ↑off) ≤ (w j - lam i) * if w j < lam i then lo i j else hi i j
    have := up le_rfl Qi j
    --> this : F (↑j - ↑off) ≤ hi i j
    have : lo i j ≤ F (j - off) := by rw [hlo]; split_ifs; /-> h✝ : j < c  ⊢ 0 ≤ F (↑j - ↑off) -/ exacts [hF.nonneg _, Pi j (by omega)]
    split_ifs <;> nlinarith
  have b : ∑ j ∈ range r, (1 - F ((J + j : ℕ) - off)) ≤ 6435 * exp (-4 * (z + β * J)) / (1 - exp (-4 * β)) := by
    have g := (hasSum_geometric_of_lt_one (exp_pos (-4 * β)).le (exp_lt_one_iff.2 (by linarith))).mul_left
      (6435 * exp (-4 * (z + β * J)))
    --> g : HasSum (fun i => 6435 * rexp (-4 * (z + β * ↑J)) * rexp (-4 * β) ^ i) (6435 * rexp (-4 * (z + β * ↑J)) * (1 - rexp (-4 * β))⁻¹)
    refine le_trans (sum_le_sum fun j _ => ?_) (sum_le_hasSum (range r) (fun _ _ => by positivity) g)
    --> j : ℕ;  x✝ : j ∈ range r
    --> ⊢ 1 - F (↑(J + j) - ↑off) ≤ 6435 * rexp (-4 * (z + β * ↑J)) * rexp (-4 * β) ^ j
    grw [← Pi (J + j) (by omega), (R_tail _).2]
    --> ⊢ 6435 * rexp (-4 * (z + β * ↑(4 * i + (J + j)))) ≤ 6435 * rexp (-4 * (z + β * ↑J)) * rexp (-4 * β) ^ j
    rw [← exp_nat_mul, mul_assoc, ← exp_add]
    --> ⊢ 6435 * rexp (-4 * (z + β * ↑(4 * i + (J + j)))) ≤ 6435 * rexp (-4 * (z + β * ↑J) + ↑j * (-4 * β))
    gcongr 6435 * exp ?_
    --> ⊢ -4 * (z + β * ↑(4 * i + (J + j))) ≤ -4 * (z + β * ↑J) + ↑j * (-4 * β)
    push_cast
    --> ⊢ -4 * (z + β * (4 * ↑i + (↑J + ↑j))) ≤ -4 * (z + β * ↑J) + ↑j * (-4 * β)
    linarith [mul_nonneg b0.le i.cast_nonneg]
  grw [← a] at hl
  --> hl : ∑ j ∈ range J, (w j - lam i) * F (↑j - ↑off) + … ≤ A
  simp only [sub_mul, sum_sub_distrib, ← mul_sum] at hl
  --> hl : ∑ x ∈ range J, w x * F (↑x - ↑off) - lam i * ∑ i ∈ range J, F (↑i - ↑off) + … ≤ A
  grw [sum_range_add, b]
  --> ⊢ ∑ x ∈ range J, (1 - F (↑x - ↑off)) + 6435 * rexp (-4 * (z + β * ↑J)) / (1 - rexp (-4 * β)) ≤ μ
  simp only [sum_sub_distrib, sum_const, card_range, nsmul_eq_mul]
  --> ⊢ ↑J * 1 - ∑ x ∈ range J, F (↑x - ↑off) + 6435 * rexp (-4 * (z + β * ↑J)) / (1 - rexp (-4 * β)) ≤ μ
  by_contra! h
  --> h : μ < ↑J * 1 - ∑ x ∈ range J, F (↑x - ↑off) + 6435 * rexp (-4 * (z + β * ↑J)) / (1 - rexp (-4 * β))
  --> ⊢ False
  linarith [mul_nonneg l0 (sub_pos.2 h).le]

end
end MC

end

section -- MC.Test


/-! What the solver finds is rarely better than the statistic. -/
namespace MC
open Finset Real MeasureTheory ProbabilityTheory Chance Filter Topology
open scoped BigOperators
noncomputable section

/-- `cr` is the credit of a type. Only assignments whose risks are at most `q` count; `R` fresh terms test this, with error `δ`.
The multiplier lies in one of `L + 1` intervals, whose ends are `(slope i - 10000) / 3000`. -/
structure Test extends F.Model where
  (R off J void L : ℕ) (cr thr slope lag : ℕ → ℕ) (q : ℕ → ℝ) (δ : ℝ)

def vio (t a b c e : ℕ) : ℕ := (if t < 2 then a + b + t else if t = 2 then a * b else if t = 3 then a * b * c
  else if t = 4 then a * b * c * e else if t = 5 then a else a + b + c + if t = 6 then 0 else 1) % 2

lemma vio_eq (t : ℕ) (s : Fin 4 → ℕ) : (F.viol (fun j => s j) t).val = vio t (s 0) (s 1) (s 2) (s 3) := by
  rw [vio, ← ZMod.val_natCast]
  --> ⊢ (F.viol (fun j => ↑(s j)) t).val = (↑(if t < 2 then s 0 + s 1 + t else if t = 2 then s 0 * s 1 else if t = 3 then s 0 * s 1 * s 2 else if t = 4 then s 0 * s 1 * s 2 * s 3 else if t = 5 then s 0 else s 0 + s 1 + s 2 + if t = 6 then 0 else 1)).val
  congr 1
  --> ⊢ F.viol (fun j => ↑(s j)) t = ↑…
  rcases t with _ | _ | _ | _ | _ | _ | _ | t <;> simp [F.viol]

def poi (r : ℝ) (m : ℕ) : ℝ := exp (-r) * r ^ m / m.factorial

namespace Test
variable (T : Test)

def rnd (d : Draw) (t m e j : ℕ) : ℕ := if e < m ∧ j < 5 then randint d (15 * e + 5 * t + j + 1) T.Q else 0

def credit (x : ℕ) : ℕ := T.cr (T.type (T.kind x)) % 2

def bit (σ : ℕ → ℕ) (v : ℕ) : ℕ := if v < T.n then σ v % 2 else 0

def hit (σ x : ℕ → ℕ) : ℕ := let k := T.kind (x 0)
  vio (T.type k) (σ (T.leg k 0 (x 1))) (σ (T.leg k 1 (x 2))) (σ (T.leg k 2 (x 3))) (σ (T.leg k 3 (x 4)))

def tally (σ : ℕ → ℕ) (d : Draw) (g : ℕ) : ℕ :=
  ∑ e ∈ range T.R, if T.credit (T.rnd d 2 T.R e 0) = g then T.hit σ (T.rnd d 2 T.R e) else 0

def stat (σ : ℕ → ℕ) (d : Draw) (m : ℕ) : ℕ := 3 * (∑ e ∈ range m, T.hit σ (T.rnd d 0 m e) +
  ∑ i ∈ range T.n, if T.kid i = 0 then 0 else 
    (σ (if T.kid i = 0 then 0 else T.parent i (T.rnd d 1 T.n i 0) (T.rnd d 1 T.n i 1)) + σ i) % 2) + T.off -
  ∑ e ∈ range m, T.credit (T.rnd d 0 m e 0)

def pack (y k : ℕ) : ℕ := k + (T.n + 1) * (y + T.lag k)

/-- The worst value of a solution for a multiplier in interval `i`. -/
def val (i Y : ℕ) : ℕ := let k := Y % (T.n + 1); let s := T.slope (if k ≤ T.n / 2 then i else i - 1)
  if Y = T.void ∨ i = (if k ≤ T.n / 2 then T.L else 0) then T.J
  else (1000 * (Y / (T.n + 1) - T.lag k) + s * (T.n / 2) + 10000 * k + 999 - (s * k + 10000 * (T.n / 2))) / 1000

def Covers (pen : ℕ → ℤ) (i : ℕ) : Prop := ∀ y k : ℕ, k ≤ T.n → T.J ≤ T.val i (T.pack y k) ∨ y + pen k ≤ T.val i (T.pack y k)

def penalty (l : ℝ) (k : ℕ) : ℤ := ⌈3 * l * ((T.n / 2 : ℕ) - k)⌉

lemma covers (l : ℝ) : ∃ i ≤ T.L, T.Covers (T.penalty l) i := by
  have (L : ℕ) : ∃ i ≤ L, (i ≠ L → 3000 * l + 10000 ≤ T.slope i) ∧ (i ≠ 0 → T.slope (i - 1) ≤ 3000 * l + 10000) := by
    induction L with
    --> ⊢ ∃ i ≤ 0, (i ≠ 0 → 3000 * l + 10000 ≤ ↑(T.slope i)) ∧ (i ≠ 0 → ↑(T.slope (i - 1)) ≤ 3000 * l + 10000)
    | zero => simp
    | succ L ih =>
      --> ih : ∃ i ≤ L, (i ≠ L → 3000 * l + 10000 ≤ ↑(T.slope i)) ∧ (i ≠ 0 → ↑(T.slope (i - 1)) ≤ 3000 * l + 10000)
      --> ⊢ ∃ i ≤ L + 1, (i ≠ L + 1 → 3000 * l + 10000 ≤ ↑(T.slope i)) ∧ (i ≠ 0 → ↑(T.slope (i - 1)) ≤ 3000 * l + 10000)
      obtain ⟨i, h, a, b⟩ := ih
      --> i : ℕ;  h : i ≤ L;  a : i ≠ L → 3000 * l + 10000 ≤ ↑(T.slope i)
      --> b : i ≠ 0 → ↑(T.slope (i - 1)) ≤ 3000 * l + 10000
      by_cases c : 3000 * l + 10000 ≤ T.slope i
      --> c : 3000 * l + 10000 ≤ ↑(T.slope i)
      exacts [⟨i, by omega, fun _ => c, b⟩, ⟨L + 1, le_rfl, by simp, fun _ => not_not.1 (mt a c) ▸ le_of_not_ge c⟩]
  obtain ⟨i, h, a, b⟩ := this T.L
  --> i : ℕ;  h : i ≤ T.L;  a : i ≠ T.L → 3000 * l + 10000 ≤ ↑(T.slope i)
  --> b : i ≠ 0 → ↑(T.slope (i - 1)) ≤ 3000 * l + 10000
  refine ⟨i, h, fun y k hk => ?_⟩
  --> y k : ℕ;  hk : k ≤ T.n  ⊢ T.J ≤ T.val i (T.pack y k) ∨ ↑y + T.penalty l k ≤ ↑(T.val i (T.pack y k))
  rw [← Nat.lt_add_one_iff] at hk
  --> hk : k < T.n + 1
  simp only [val, pack, Nat.add_mul_mod_self_left, Nat.mod_eq_of_lt hk, Nat.add_mul_div_left _ _ T.n.add_one_pos, Nat.div_eq_of_lt hk, penalty]
  generalize T.n / 2 = h
  --> h : ℕ  ⊢ (long)
  by_cases c : i = if k ≤ h then T.L else 0
  --> c : i = if k ≤ h then T.L else 0  ⊢ (long)
  · exact .inl (if_pos (.inr c)).ge
  --> c : ¬i = if k ≤ h then T.L else 0  ⊢ (long)
  generalize e : T.slope (if k ≤ h then i else i - 1) = s
  --> s : ℕ;  e : T.slope (if k ≤ h then i else i - 1) = s
  --> ⊢ (T.J ≤ if k + (T.n + 1) * (y + T.lag k) = T.void ∨ i = if k ≤ h then T.L else 0 then T.J else (1000 * (0 + (y + T.lag k) - T.lag k) + s * h + 10000 * k + 999 - (s * k + 10000 * h)) / 1000) ∨ ↑y + ⌈3 * l * (↑h - ↑k)⌉ ≤ ↑(if k + (T.n + 1) * (y + T.lag k) = T.void ∨ i = if k ≤ h then T.L else 0 then T.J else (1000 * (0 + (y + T.lag k) - T.lag k) + s * h + 10000 * k + 999 - (s * k + 10000 * h)) / 1000)
  have : 1000 * ⌈3 * l * (h - k)⌉ + s * k + 10000 * h < s * h + 10000 * k + 1000 := by
    have : 0 ≤ (s - (3000 * l + 10000)) * (h - k) := by
      split_ifs at c e with d <;> subst e <;> rify at d
      --> c : ¬i = T.L;  d : ↑k ≤ ↑h  ⊢ 0 ≤ (↑(T.slope i) - (3000 * l + 10000)) * (↑h - ↑k)
      exacts [by nlinarith only [a c, d], by nlinarith only [b c, d]]
    rify
    --> ⊢ 1000 * ↑⌈3 * l * (↑h - ↑k)⌉ + ↑s * ↑k + 10000 * ↑h < ↑s * ↑h + 10000 * ↑k + 1000
    linarith [Int.ceil_lt_add_one (3 * l * (h - k))]
  simp only [c, or_false]
  --> ⊢ (T.J ≤ if … then T.J else …) ∨ ↑y + ⌈3 * l * (↑h - ↑k)⌉ ≤ ↑(if … then T.J else …)
  split_ifs <;> omega

def score (σ : ℕ → ℕ) (d : Draw) (m : ℕ) (d' : Draw) : ℕ :=
  if T.tally σ d' 0 ≤ T.thr 0 ∧ T.tally σ d' 1 ≤ T.thr 1 then T.pack (T.stat σ d m) (∑ v ∈ range T.n, σ v) else T.void

def IsScore (d : Draw) (m : ℕ) (X : Draw → ℕ) : Prop := ∃ σ, X = T.score (T.bit σ) d m

/-- The best of `r` attempts, some of which are skipped. -/
inductive Reach (d : Draw) (m : ℕ) : ℕ → (Draw → ℕ) → Prop
  | start : Reach d m 0 fun _ => T.void
  | retry {r X Y} (f : ℕ → Draw → ℕ) (s : ℕ → ℕ) : (∀ y d', f y d' = if s y < y then min y (X d') else y) → T.IsScore d m X →
      Reach d m r Y → Reach d m (r + 1) fun d' => f (Y d') d'

def term (ω : T.Ω) : St (F.Conf T.n) := (T.rand (F.spin T.n) ω, T.credit (ω 0))

def forest (p : Fin T.n → T.Ω) : St (F.Conf T.n) := (∑ i : Fin T.n, T.tree (F.spin T.n) i (p i), 0)

def state {m : ℕ} (G : Fin m → T.Ω) (p : Fin T.n → T.Ω) : St (F.Conf T.n) := ∑ e, T.term (G e) + T.forest p

def Calm (S : F.Conf T.n) : Prop := ∀ g < 2, risk T.term g S ≤ T.q g

variable (pen : ℕ → ℤ)

def ok (c : F.Conf T.n) : Prop × ℤ := (T.Calm c, pen (F.minus c))

def best (H : St (F.Conf T.n)) : ℕ := sInf (insert T.J ((fun c => (3 * H.1 c + T.off - H.2 + pen (F.minus c)).toNat) '' {c | T.Calm c}))

lemma best_le (H) : T.best pen H ≤ T.J := Nat.sInf_le (.inl rfl)

lemma best_calm (H) {c} (h : T.Calm c) : T.best pen H ≤ (3 * H.1 c + T.off - H.2 + pen (F.minus c)).toNat := Nat.sInf_le (.inr ⟨c, h, rfl⟩)

lemma below_best (H) {j} (hj : j < T.J) : below (T.ok pen) (j - T.off) H = if T.best pen H ≤ j then 1 else 0 := by
  unfold below ok
  --> ⊢ (if ∃ c, (T.Calm c, pen (F.minus c)).1 ∧ 3 * ↑(H.1 c) - ↑H.2 + (T.Calm c, pen (F.minus c)).2 ≤ ↑j - ↑T.off then 1 else 0) = if T.best pen H ≤ j then 1 else 0
  congr 1
  --> ⊢ (∃ c, …) = (T.best pen H ≤ j)
  refine propext ⟨fun ⟨c, p, h⟩ => (T.best_calm pen H p).trans (by omega), fun h => ?_⟩
  --> h : T.best pen H ≤ j
  --> ⊢ ∃ c, (T.Calm c, pen (F.minus c)).1 ∧ 3 * ↑(H.1 c) - ↑H.2 + (T.Calm c, pen (F.minus c)).2 ≤ ↑j - ↑T.off
  obtain e | ⟨c, p, e⟩ : T.best pen H = T.J ∨ ∃ c, T.Calm c ∧ (3 * H.1 c + T.off - H.2 + pen (F.minus c)).toNat = T.best pen H :=
    Nat.sInf_mem (Set.insert_nonempty ..)
  exacts [by omega, ⟨c, p, by omega⟩]

lemma term_lt (ω : T.Ω) (c) : (T.term ω).1 c < 2 := ZMod.val_lt (n := 2) _

lemma op_state (Φ) (m : ℕ) : (op T.term ^ m) (op T.forest Φ) 0 = 𝔼 G : Fin m → T.Ω, 𝔼 p, Φ (T.state G p) := by
  simp only [op_pow, op_apply, zero_add, state]

variable [NeZero T.Q]

lemma rnd_congr {d d' : Draw} {t m : ℕ} (h : data T.Q d t m = data T.Q d' t m) : T.rnd d t m = T.rnd d' t m :=
  funext₂ fun e j => if_ctx_congr .rfl (fun k => congrArg Fin.val (congrFun₂ h ⟨e, k.1⟩ ⟨j, k.2⟩)) fun _ => rfl

/-- `Y` is a function of the test sample, and is rarely below `b`. -/
def Safe (i b : ℕ) (η : ℝ) (Y : Draw → ℕ) : Prop :=
  ∃ y : _ → ℕ, (∀ d, Y d = y (data T.Q d 2 T.R)) ∧ 𝔼 s, (if T.val i (y s) < b then 1 else 0) ≤ η

def Sharp (θ : ℕ → ℝ) : Prop :=
  ∀ g < 2, 0 ≤ T.δ ∧ 0 < T.q g ∧ 0 < θ g ∧ θ g ≤ 1 ∧ (1 - (1 - θ g) * T.q g) ^ T.R / θ g ^ T.thr g ≤ T.δ

variable {T pen} {θ : ℕ → ℝ} {d : Draw} {m i : ℕ} {X : Draw → ℕ}

lemma IsScore.safe (h : T.IsScore d m X) (hθ : T.Sharp θ) (hi : T.Covers pen i) :
    T.Safe i (T.best pen (T.state (data T.Q d 0 m) (data T.Q d 1 T.n))) T.δ X := by
  obtain ⟨σ, rfl⟩ := h
  --> σ : ℕ → ℕ
  --> ⊢ T.Safe i (T.best pen (T.state (data T.Q d 0 m) (data T.Q d 1 T.n))) T.δ (T.score (T.bit σ) d m)
  have d0 := (hθ 0 two_pos).1
  --> d0 : 0 ≤ T.δ
  let S : F.Conf T.n := (σ ·)
  have hS (v) : F.spin T.n S v = T.bit σ v := by simp [F.spin, bit, S]
  have bal : ∑ v ∈ range T.n, T.bit σ v = F.minus S := by simp [sum_range, bit, F.minus, S]
  let f (g ω) := if (T.term ω).2 = g then (T.term ω).1 S else 0
  have hr (d t m) (e : Fin m) : (T.term (data T.Q d t m e)).1 S = T.hit (T.bit σ) (T.rnd d t m e) := by
    simp only [term, F.Model.rand, F.term, hS, vio_eq, hit, rnd, e.2, Nat.reduceLT, and_self, if_true]
    rfl
  have ht (d g) : T.tally (T.bit σ) d g = ∑ e, f g (data T.Q d 2 T.R e) := by
    simp only [tally, sum_range, f, hr, rnd, Fin.is_lt, Nat.reduceLT, and_self, if_true]
    --> ⊢ (∑ x, if T.credit (randint d (15 * ↑x + 5 * 2 + 0 + 1) T.Q) = g then T.hit (T.bit σ) (T.rnd d 2 T.R ↑x) else 0) = ∑ x, if (T.term (data T.Q d 2 T.R x)).2 = g then T.hit (T.bit σ) (T.rnd d 2 T.R ↑x) else 0
    rfl
  generalize e : T.state (data T.Q d 0 m) (data T.Q d 1 T.n) = H
  --> H : St (F.Conf T.n);  e : T.state (data T.Q d 0 m) (data T.Q d 1 T.n) = H
  --> ⊢ T.Safe i (T.best pen H) T.δ (T.score (T.bit σ) d m)
  have hs : T.stat (T.bit σ) d m = 3 * H.1 S + T.off - H.2 := by
    simp +contextual only [← e, if_false, state, stat, sum_range, Prod.fst_add, Prod.snd_add, Prod.fst_sum, Prod.snd_sum, Pi.add_apply, Finset.sum_apply, hr,
      forest, F.Model.tree, ite_apply, F.ferro, hS, ← Nat.cast_add, ZMod.val_natCast, rnd, Fin.is_lt, Nat.reduceLT, and_self, if_true]
    rfl
  refine ⟨fun s => if ∀ g < 2, ∑ e, f g (s e) ≤ T.thr g then T.pack (3 * H.1 S + T.off - H.2) (F.minus S) else T.void, fun d' => ?_, ?_⟩
  --> d' : Draw
  --> ⊢ T.score (T.bit σ) d m d' = (fun s => if ∀ g < 2, ∑ e, f g (s e) ≤ T.thr g then T.pack (3 * H.1 S + T.off - H.2) (F.minus S) else T.void) (data T.Q d' 2 T.R)
  · exact if_congr (by simp [ht, Nat.le_one_iff_eq_zero_or_eq_one]) (by rw [hs, bal]) rfl
  --> ⊢ (𝔼 s, if T.val i ((fun s => if ∀ g < 2, ∑ e, f g (s e) ≤ T.thr g then T.pack (3 * H.1 S + T.off - H.2) (F.minus S) else T.void) s) < T.best pen H then 1 else 0) ≤ T.δ
  have := T.best_le pen H
  --> this : T.best pen H ≤ T.J
  have v : T.val i T.void = T.J := if_pos (.inl rfl)
  by_cases p : T.Calm S
  --> p : T.Calm S
  · have := T.best_calm pen H p
    --> this : T.best pen H ≤ (3 * ↑(H.1 S) + ↑T.off - ↑H.2 + pen (F.minus S)).toNat
    have := hi (3 * H.1 S + T.off - H.2) _ (F.minus_le S)
    --> this : T.J ≤ T.val i (T.pack (3 * H.1 S + T.off - H.2) (F.minus S)) ∨ ↑(3 * H.1 S + T.off - H.2) + pen (F.minus S) ≤ ↑(T.val i (T.pack (3 * H.1 S + T.off - H.2) (F.minus S)))
    exact expect_le univ_nonempty fun s _ => by rwa [if_neg (by dsimp only; /-> s : Fin T.R → Fin 5 → Fin T.Q;  x✝ : s ∈ univ  ⊢ ¬T.val i (if ∀ g < 2, ∑ e, f g (s e) ≤ T.thr g then … else T.void) < T.best pen H -/ split_ifs <;> omega)]
  --> p : ¬T.Calm S
  obtain ⟨g, hg, p⟩ := not_forall₂.1 p
  --> g : ℕ;  hg : g < 2;  p : ¬risk T.term g S ≤ T.q g
  obtain ⟨-, -, t0, t1, k⟩ := hθ g hg
  --> t0 : 0 < θ g;  t1 : θ g ≤ 1;  k : (1 - (1 - θ g) * T.q g) ^ T.R / θ g ^ T.thr g ≤ T.δ
  refine (expect_le_expect fun s _ => ?_).trans ((chernoff (f g) (fun ω => ?_) t0 t1 (le_of_not_ge p) _ _).trans k)
  --> s : Fin T.R → Fin 5 → Fin T.Q;  x✝ : s ∈ univ
  --> ⊢ (if … then 1 else 0) ≤ if ∑ i, f g (s i) ≤ T.thr g then 1 else 0
  · by_cases a : ∑ e, f g (s e) ≤ T.thr g
    --> a : ∑ e, f g (s e) ≤ T.thr g
    · rw [if_pos a]; /-> ⊢ (if T.val i ((fun s => if ∀ g < 2, ∑ e, f g (s e) ≤ T.thr g then T.pack (3 * H.1 S + T.off - H.2) (F.minus S) else T.void) s) < T.best pen H then 1 else 0) ≤ 1 -/ exact ite_le_one le_rfl zero_le_one
    --> a : ¬∑ e, f g (s e) ≤ T.thr g
    · simp only [if_neg a, if_neg (show ¬ ∀ g < 2, ∑ e, f g (s e) ≤ T.thr g from fun b => a (b g hg)), v, if_neg this.not_gt, le_rfl]
  --> ω : T.Ω  ⊢ f g ω < 2
  · have := T.term_lt ω S
    --> this : (T.term ω).1 S < 2
    dsimp only [f]
    --> ⊢ (if (T.term ω).2 = g then (T.term ω).1 S else 0) < 2
    split_ifs <;> omega

lemma Reach.safe {r : ℕ} (h : T.Reach d m r X) (hθ : T.Sharp θ) (hi : T.Covers pen i) :
    T.Safe i (T.best pen (T.state (data T.Q d 0 m) (data T.Q d 1 T.n))) (r * T.δ) X := by
  induction h with
  --> ⊢ T.Safe i (T.best pen (T.state (data T.Q d 0 m) (data T.Q d 1 T.n))) (↑0 * T.δ) fun x => T.void
  | start => exact ⟨fun _ => T.void, fun _ => rfl, by simp [val, (T.best_le _ _).not_gt]⟩
  | retry f t hf hX _ ih =>
    --> f : ℕ → Draw → ℕ;  t : ℕ → ℕ
    --> hf : ∀ (y : ℕ) (d' : Draw), f y d' = if t y < y then min y (X✝ d') else y;  hX : T.IsScore d m X✝
    --> a✝ : T.Reach d m r✝ Y✝
    --> ih : T.Safe i (T.best pen (T.state (data T.Q d 0 m) (data T.Q d 1 T.n))) (↑r✝ * T.δ) Y✝
    --> ⊢ T.Safe i (T.best pen (T.state (data T.Q d 0 m) (data T.Q d 1 T.n))) (↑(r✝ + 1) * T.δ) fun d' => f (Y✝ d') d'
    obtain ⟨x, ex, hx⟩ := hX.safe hθ hi
    --> x : (Fin T.R → Fin 5 → Fin T.Q) → ℕ;  ex : ∀ (d : Draw), X✝ d = x (data T.Q d 2 T.R)
    --> hx : (𝔼 s, if T.val i (x s) < T.best pen (T.state (data T.Q d 0 m) (data T.Q d 1 T.n)) then 1 else 0) ≤ T.δ
    obtain ⟨y, ey, hy⟩ := ih
    --> y : (Fin T.R → Fin 5 → Fin T.Q) → ℕ;  ey : ∀ (d : Draw), Y✝ d = y (data T.Q d 2 T.R)
    --> hy : (𝔼 s, if T.val i (y s) < T.best pen (T.state (data T.Q d 0 m) (data T.Q d 1 T.n)) then 1 else 0) ≤ ↑r✝ * T.δ
    refine ⟨fun s => if t (y s) < y s then min (y s) (x s) else y s, fun _ => by simp only [hf, ex, ey], ?_⟩
    --> ⊢ (𝔼 s, if T.val i ((fun s => if t (y s) < y s then min (y s) (x s) else y s) s) < T.best pen … then 1 else 0) ≤ ↑(r✝ + 1) * T.δ
    rw [Nat.cast_succ, add_one_mul]
    --> ⊢ … ≤ ↑r✝ * T.δ + T.δ
    refine (expect_le_expect fun s _ => ?_).trans ((expect_add_distrib ..).trans_le (add_le_add hy hx))
    --> s : Fin T.R → Fin 5 → Fin T.Q;  x✝ : s ∈ univ
    --> ⊢ (if … then 1 else 0) ≤ (if T.val i (y s) < T.best pen (T.state (data T.Q d 0 m) (data T.Q d 1 T.n)) then 1 else 0) + if T.val i (x s) < T.best pen (T.state (data T.Q d 0 m) (data T.Q d 1 T.n)) then 1 else 0
    simp only [min_def]
    --> ⊢ (if T.val i (if t (y s) < y s then if y s ≤ x s then y s else x s else y s) < … then 1 else 0) ≤ …
    split_ifs <;> first | omega | norm_num

lemma good {p v : ℝ} (hθ : T.Sharp θ) (r0 : 0 < T.rate) (hp : 𝔼 ω : T.Ω, (T.credit (ω 0) : ℝ) = p) (V1 : p + 9 * T.q 0 + 3 * T.q 1 ≤ 5)
    (hv : ∑ i ∈ range T.n, (if T.kid i = 0 then 0 else 9 / 4) = v) {L : ℕ} (hL : T.rate ≤ L) (k : ℕ) :
    Good (T.ok pen) (lazy T.term (T.rate / L) ^ k * op T.forest) (v + (p + 9 * T.q 0 + 3 * T.q 1) * (k * (T.rate / L))) := by
  induction k with
  | zero =>
    --> ⊢ Good (T.ok pen) (lazy T.term (T.rate / ↑L) ^ 0 * op T.forest) (v + (p + 9 * T.q 0 + 3 * T.q 1) * (↑0 * (T.rate / ↑L)))
    rw [pow_zero, one_mul, Nat.cast_zero, zero_mul, mul_zero, add_zero, ← hv, sum_range]
    --> ⊢ Good (T.ok pen) (op T.forest) (∑ i, if T.kid ↑i = 0 then 0 else 9 / 4)
    refine good_forest (fun i => T.tree _ i) _ (fun i e c => ?_) fun i e h => if_pos h
    --> i : Fin T.n;  e : T.Ω;  c : F.Conf T.n  ⊢ T.tree (F.spin T.n) (↑i) e c < 2
    rw [F.Model.tree]
    --> ⊢ (if T.kid ↑i = 0 then 0 else F.ferro (F.spin T.n) (T.parent ↑i ↑(e 0) ↑(e 1)) ↑i) c < 2
    split_ifs
    --> h✝ : T.kid ↑i = 0  ⊢ 0 c < 2
    exacts [two_pos, ZMod.val_lt (n := 2) _]
  | succ k ih =>
    --> ih : Good (T.ok pen) (lazy T.term (T.rate / ↑L) ^ k * op T.forest) (v + (p + 9 * T.q 0 + 3 * T.q 1) * (↑k * (T.rate / ↑L)))
    --> ⊢ Good (T.ok pen) (lazy T.term (T.rate / ↑L) ^ (k + 1) * op T.forest) (v + (p + 9 * T.q 0 + 3 * T.q 1) * (↑(k + 1) * (T.rate / ↑L)))
    have q0 (g hg) := (hθ g hg).2.1
    --> q0 : ∀ g < 2, 0 < T.q g
    have p0 : 0 ≤ p := hp ▸ expect_nonneg fun _ _ => Nat.cast_nonneg _
    have V0 : 0 < p + 9 * T.q 0 + 3 * T.q 1 := by linarith [q0 0 two_pos, q0 1 one_lt_two]
    have L0 := r0.trans_le hL
    --> L0 : 0 < ↑L
    have e1 := (div_le_one L0).2 hL
    --> e1 : T.rate / ↑L ≤ 1
    rw [pow_succ', mul_assoc, Nat.cast_succ, add_one_mul, mul_add, ← add_assoc]
    --> ⊢ Good (T.ok pen) (lazy T.term (T.rate / ↑L) * (lazy T.term (T.rate / ↑L) ^ k * op T.forest)) (v + (p + 9 * T.q 0 + 3 * T.q 1) * (↑k * (T.rate / ↑L)) + (p + 9 * T.q 0 + 3 * T.q 1) * (T.rate / ↑L))
    exact ih.step (div_pos r0 L0) e1 V0 ((mul_le_of_le_one_right V0.le e1).trans V1) T.term_lt (fun _ => Nat.mod_lt _ two_pos)
      (fun g hg => (q0 g hg).le) (fun _ => id) (.inl (hp ▸ rfl))

end Test
end
end MC

end

section -- MC.Bet

/-! The Monte Carlo test. For each interval of multipliers, the runs of a batch share out a mixture of fair bets. -/
namespace MC
open Finset Real MeasureTheory ProbabilityTheory Chance Filter Topology
open scoped BigOperators
noncomputable section

/-- Fair bet `t` is a sum of ramps, on `width t` values of the statistic from `base t` on. `v i k b g` is run `k`'s share of ramp `g`
in the intervals of row `i`, and bin `b`. -/
structure Bet extends Test where
  (tries bins G m0 W : ℕ) (cls top len base width cum pick row : ℕ → ℕ) (height : ℕ → ℝ) (v : ℕ → ℕ → ℕ → ℕ → ℕ)

/-- The first batch that is expected to reach the goal in all intervals. -/
def kind (n L : ℕ) (hope : ℕ → ℕ → ℝ) (x : ℕ → ℝ) : ℕ :=
  ∑ b ∈ range n, ∏ a ∈ range (b + 1), if least (fun i => x i * hope a i) L < 1000000000 then 1 else 0

lemma telescope (f : ℕ → ℝ) (y J) : f (min y J) = ∑ j ∈ range J, (f j - f (j + 1)) * (if y ≤ j then 1 else 0) + f J := by
  induction J with
  --> ⊢ f (min y 0) = (∑ j ∈ range 0, (f j - f (j + 1)) * if y ≤ j then 1 else 0) + f 0
  | zero => simp
  --> ih : f (min y J) = (∑ j ∈ range J, (f j - f (j + 1)) * if y ≤ j then 1 else 0) + f J
  --> ⊢ f (min y (J + 1)) = (∑ j ∈ range (J + 1), (f j - f (j + 1)) * if y ≤ j then 1 else 0) + f (J + 1)
  | succ J ih => rw [sum_range_succ]; /-> ⊢ f (min y (J + 1)) = ((∑ x ∈ range J, (f x - f (x + 1)) * if y ≤ x then 1 else 0) + (f J - f (J + 1)) * if y ≤ J then 1 else 0) + f (J + 1) -/ grind

namespace Bet
open Test
variable (T : Bet)

def ramp (g j : ℕ) : ℝ := |T.height g| * (min (T.top g - j) (T.len g) : ℕ)

def loc (t y : ℕ) : ℕ := min (y - T.base t) (T.width t)

def psi (t j : ℕ) : ℝ := ∑ g ∈ range T.G, if T.cls g = t then T.ramp g j else 0

def bet (i k b y : ℕ) : ℝ := ∑ g ∈ range T.G, T.v i k b g * T.ramp g (T.loc (T.cls g) y)

def join (b Y : ℕ) : ℕ := b + T.bins * Y + 1

def pay (i k x : ℕ) : ℝ := if x = 0 then 0 else T.bet (T.row i) k ((x - 1) % T.bins) (T.val i ((x - 1) / T.bins))

/-- The bin depends only on the instance, but the effort may depend on the run `k`. -/
def Pays (d : Draw) (m : ℕ) (f : ℕ → Draw → ℕ) : Prop :=
  ∃ b < T.bins, ∀ k, ∃ Y : Draw → ℕ, (f k = fun d' => T.join b (Y d')) ∧ T.Reach d m T.tries Y

def outcome (trial : Draw → ℕ → ℕ → Draw → ℕ) (d : Draw) (k : ℕ) : ℕ := let r := randint d 0 T.Q
  ∑ t ∈ range T.W, if T.pick r = t ∧ T.cum t ≤ r ∧ r < T.cum (t + 1) then trial d (T.m0 + t) k d else 0

def fair (pen t H) := T.psi t (T.loc t (T.best pen H)) + T.tries * T.δ * T.psi t 0

def price (Ψ) := ∑ t ∈ range T.W, poi T.rate (T.m0 + t) * (op T.term ^ (T.m0 + t)) (op T.forest Ψ) 0

lemma bet_nonneg (i k b y) : 0 ≤ T.bet i k b y := by unfold bet ramp; /-> ⊢ 0 ≤ ∑ g ∈ range T.G, ↑(T.v i k b g) * (|T.height g| * ↑(min (T.top g - T.loc (T.cls g) y) (T.len g))) -/ positivity

lemma bet_anti (i k b) {x y} (h : x ≤ y) : T.bet i k b y ≤ T.bet i k b x := by unfold bet ramp loc; /-> ⊢ ∑ g ∈ range T.G, ↑(T.v i k b g) * (|T.height g| * ↑(min (T.top g - min (y - T.base (T.cls g)) (T.width (T.cls g))) (T.len g))) ≤ ∑ g ∈ range T.G, ↑(T.v i k b g) * (|T.height g| * ↑(min (T.top g - min (x - T.base (T.cls g)) (T.width (T.cls g))) (T.len g))) -/ gcongr

lemma bet_sum {i b n} {s} {k mix : ℕ → ℕ} (h : ∀ g < T.G, T.cls g < n ∧ ∑ a ∈ s, T.v i (k a) b g ≤ mix (T.cls g)) (y) :
    ∑ a ∈ s, T.bet i (k a) b y ≤ ∑ t ∈ range n, mix t * T.psi t (T.loc t y) := by
  simp only [bet, psi, mul_sum, sum_comm (t := range T.G)]
  --> ⊢ ∑ y_1 ∈ range T.G, ∑ x ∈ s, ↑(T.v i (k x) b y_1) * T.ramp y_1 (T.loc (T.cls y_1) y) ≤ ∑ y_1 ∈ range T.G, ∑ x ∈ range n, ↑(mix x) * if T.cls y_1 = x then T.ramp y_1 (T.loc x y) else 0
  refine sum_le_sum fun g hg => ?_
  --> g : ℕ;  hg : g ∈ range T.G
  --> ⊢ ∑ x ∈ s, ↑(T.v i (k x) b g) * T.ramp g (T.loc (T.cls g) y) ≤ ∑ x ∈ range n, ↑(mix x) * if T.cls g = x then T.ramp g (T.loc x y) else 0
  obtain ⟨a, b⟩ := h g (mem_range.1 hg)
  --> h : ∀ g < T.G, T.cls g < n ∧ ∑ a ∈ s, T.v i (k a) b✝ g ≤ mix (T.cls g);  a : T.cls g < n
  --> b : ∑ a ∈ s, T.v i (k a) b✝ g ≤ mix (T.cls g)
  --> ⊢ ∑ x ∈ s, ↑(T.v i (k x) b✝ g) * T.ramp g (T.loc (T.cls g) y) ≤ …
  simp only [mul_ite, mul_zero, sum_ite_eq, mem_range, a, if_true, ← sum_mul, ← Nat.cast_sum, ramp]
  --> ⊢ ↑(∑ x ∈ s, T.v i (k x) b✝ g) * (|T.height g| * ↑(min (T.top g - T.loc (T.cls g) y) (T.len g))) ≤ ↑(mix (T.cls g)) * (|T.height g| * ↑(min (T.top g - T.loc (T.cls g) y) (T.len g)))
  gcongr

variable {θ : ℕ → ℝ} {n kinds rows rounds : ℕ} {start size : ℕ → ℕ} {hope : ℕ → ℕ → ℝ} {s unit : ℝ} {mix : ℕ → ℕ → ℕ → ℕ}
  {trial : Draw → ℕ → ℕ → Draw → ℕ} {run : Draw → ℕ → (ℕ → ℝ) → ℝ}

theorem win (ht : ∀ d m, T.Pays d m (trial d m))
    (ht' : ∀ m d d', T.rnd d 0 m = T.rnd d' 0 m → T.rnd d 1 T.n = T.rnd d' 1 T.n → trial d m = trial d' m)
    (hrun : ∀ d j x, run d j x = let b := kind kinds T.L hope x; if j = 0 ∨ 1000000000 ≤ least x T.L then least x T.L else
      run (part d 0) (j - 1) fun i => x i * ∏ k ∈ range (size b), T.pay i (start b + k) (T.outcome trial (part (part d 1) k) (start b + k)) / unit)
    (hp : 0 < T.Q ∧ 0 < T.rate ∧ 0 < s ∧ 0 < unit ∧ ∀ i < T.L + 1, T.row i < rows) (hθ : T.Sharp θ)
    (hcum : ∀ t < T.W, ((T.cum (t + 1) - T.cum t : ℕ) : ℝ) / T.Q ≤ s * poi T.rate (T.m0 + t))
    (hv : ∀ i < rows, ∀ b < kinds + 1, s * (∑ t ∈ range n, mix i b t : ℕ) / unit ≤ size b ∧
      ∀ a < T.bins, ∀ g < T.G, T.cls g < n ∧ ∑ k ∈ range (size b), T.v i (start b + k) a g ≤ mix i b (T.cls g))
    (pass : (1 : ℝ) / 10 ^ 9 < law.real {d | 1000000000 ≤ run d rounds (fun _ => 1) ∧ True}) (l) : ∃ t < n, 1 < T.price (T.fair (T.penalty l) t) := by
  obtain ⟨Q0, r0, s0, u0, hr⟩ := hp
  --> Q0 : 0 < T.Q;  r0 : 0 < T.rate;  s0 : 0 < s;  u0 : 0 < unit;  hr : ∀ i < T.L + 1, T.row i < rows
  have : NeZero T.Q := ⟨Q0.ne'⟩
  obtain ⟨i, iL, hi⟩ := T.covers l
  --> i : ℕ;  iL : i ≤ T.L;  hi : T.Covers (T.penalty l) i
  generalize T.penalty l = pen at hi
  --> pen : ℕ → ℤ;  hi : T.Covers pen i  ⊢ ∃ t < n, 1 < T.price (T.fair pen t)
  let Ψ (b) := ∑ t ∈ range n, (mix (T.row i) b t : ℝ) • T.fair pen t
  have this (m G p) : ∃ g : ℕ → _ → ℕ, (∀ d k, data T.Q d 0 m = G → data T.Q d 1 T.n = p → trial d m k d = g k (data T.Q d 2 T.R)) ∧
      ∀ b < kinds + 1, ∑ k ∈ range (size b), 𝔼 x, T.pay i (start b + k) (g (start b + k) x) ≤ Ψ b (T.state G p) := by
    have := (hθ 0 two_pos).1
    --> this : 0 ≤ T.δ
    simp only [Ψ, Finset.sum_apply, Pi.smul_apply, smul_eq_mul, fair]
    --> ⊢ ∃ g, … ∧ ∀ b < kinds + 1, … ≤ ∑ c ∈ range n, ↑(mix (T.row i) b c) * (T.psi c (T.loc c (T.best pen (T.state G p))) + ↑T.tries * T.δ * T.psi c 0)
    by_cases h : ∃ d, data T.Q d 0 m = G ∧ data T.Q d 1 T.n = p
    on_goal 2 => exact ⟨fun _ _ => 0, fun d _ a b => (h ⟨d, a, b⟩).elim, fun _ _ => by simp only [pay, if_true, expect_const_zero, sum_const_zero, psi, ramp]; /-> h : ¬∃ d, data T.Q d 0 m = G ∧ data T.Q d 1 T.n = p;  x✝ : x✝¹ < kinds + 1  ⊢ 0 ≤ ∑ c ∈ range n, ↑(mix (T.row i) x✝¹ c) * ((∑ g ∈ range T.G, if T.cls g = c then |T.height g| * ↑(min (T.top g - T.loc c (T.best pen (T.state G p))) (T.len g)) else 0) + ↑T.tries * T.δ * ∑ g ∈ range T.G, if T.cls g = c then |T.height g| * ↑(min (T.top g - 0) (T.len g)) else 0) -/ positivity⟩
    --> h : ∃ d, data T.Q d 0 m = G ∧ data T.Q d 1 T.n = p
    obtain ⟨d, rfl, rfl⟩ := h
    --> d : Draw
    --> ⊢ ∃ g, (∀ (d_1 : Draw) (k : ℕ), data T.Q d_1 0 m = data T.Q d 0 m → data T.Q d_1 1 T.n = data T.Q d 1 T.n → trial d_1 m k d_1 = g k (data T.Q d_1 2 T.R)) ∧ ∀ b < kinds + 1, … ≤ ∑ c ∈ range n, ↑(mix (T.row i) b c) * (T.psi c (T.loc c (T.best pen (T.state (data T.Q d 0 m) (data T.Q d 1 T.n)))) + ↑T.tries * T.δ * T.psi c 0)
    obtain ⟨a, ab, h⟩ := ht d m
    --> a : ℕ;  ab : a < T.bins
    --> h : ∀ (k : ℕ), ∃ Y, (trial d m k = fun d' => T.join a (Y d')) ∧ T.Reach d m T.tries Y
    choose Y eY hY using h
    --> Y : ℕ → Draw → ℕ;  eY : ∀ (k : ℕ), trial d m k = fun d' => T.join a (Y k d')
    --> hY : ∀ (k : ℕ), T.Reach d m T.tries (Y k)
    choose y ey hy using fun k => (hY k).safe hθ hi
    --> y : ℕ → (Fin T.R → Fin 5 → Fin T.Q) → ℕ;  ey : ∀ (k : ℕ) (d : Draw), Y k d = y k (data T.Q d 2 T.R)
    --> hy : ∀ (k : ℕ), (𝔼 s, if T.val i (y k s) < T.best pen (T.state (data T.Q d 0 m) (data T.Q d 1 T.n)) then 1 else 0) ≤ ↑T.tries * T.δ
    refine ⟨fun k x => T.join a (y k x), fun d' k a b => by simp only [ht' m d' d (T.rnd_congr a) (T.rnd_congr b), eY, ey], fun b hb => ?_⟩
    --> b : ℕ;  hb : b < kinds + 1
    --> ⊢ ∑ k ∈ range (size b), 𝔼 x, T.pay i (start b + k) ((fun k x => T.join a (y k x)) (start b + k) x) ≤ …
    generalize T.best _ _ = β at hy ⊢
    --> β : ℕ;  hy : ∀ (k : ℕ), (𝔼 s, if T.val i (y k s) < β then 1 else 0) ≤ ↑T.tries * T.δ
    --> ⊢ … ≤ ∑ c ∈ range n, ↑(mix (T.row i) b c) * (T.psi c (T.loc c β) + ↑T.tries * T.δ * T.psi c 0)
    have S := T.bet_sum ((hv _ (hr i (by omega)) b hb).2 a ab)
    --> S : ∀ (y : ℕ), ∑ a_1 ∈ range (size b), T.bet (T.row i) (start b + a_1) a y ≤ ∑ t ∈ range n, ↑(mix (T.row i) b t) * T.psi t (T.loc t y)
    have S0 := S 0
    --> S0 : ∑ a_1 ∈ range (size b), T.bet (T.row i) (start b + a_1) a 0 ≤ ∑ t ∈ range n, ↑(mix (T.row i) b t) * T.psi t (T.loc t 0)
    simp only [loc, zero_tsub, Nat.zero_min] at S0
    --> S0 : ∑ a_1 ∈ range (size b), T.bet (T.row i) (start b + a_1) a 0 ≤ ∑ x ∈ range n, ↑(mix (T.row i) b x) * T.psi x 0
    simp only [pay, join, Nat.add_one_ne_zero, if_false, Nat.add_sub_cancel, Nat.add_mul_mod_self_left, Nat.mod_eq_of_lt ab,
      Nat.add_mul_div_left _ _ ab.pos, Nat.div_eq_of_lt ab, zero_add, mul_add, sum_add_distrib, mul_left_comm _ (_ * T.δ), ← mul_sum]
    --> ⊢ ∑ x ∈ range (size b), 𝔼 x_1, T.bet (T.row i) (start b + x) a (T.val i (y (start b + x) x_1)) ≤ ∑ x ∈ range n, ↑(mix (T.row i) b x) * T.psi x (T.loc x β) + ↑T.tries * T.δ * ∑ i_1 ∈ range n, ↑(mix (T.row i) b i_1) * T.psi i_1 0
    grw [← S, ← S0, mul_sum, ← sum_add_distrib]
    --> ⊢ … ≤ ∑ x ∈ range (size b), (T.bet (T.row i) (start b + x) a β + ↑T.tries * T.δ * T.bet (T.row i) (start b + x) a 0)
    refine sum_le_sum fun k _ => ?_
    --> k : ℕ;  x✝ : k ∈ range (size b)
    --> ⊢ 𝔼 x, T.bet (T.row i) (start b + k) a (T.val i (y (start b + k) x)) ≤ T.bet (T.row i) (start b + k) a β + ↑T.tries * T.δ * T.bet (T.row i) (start b + k) a 0
    generalize start b + k = k
    --> x✝ : k✝ ∈ range (size b)
    --> ⊢ 𝔼 x, T.bet (T.row i) k a (T.val i (y k x)) ≤ T.bet (T.row i) k a β + ↑T.tries * T.δ * T.bet (T.row i) k a 0
    have nn := T.bet_nonneg (T.row i) k a
    --> nn : ∀ (y : ℕ), 0 ≤ T.bet (T.row i) k a y
    have := nn 0
    --> this : 0 ≤ T.bet (T.row i) k a 0
    grw [← hy k, expect_mul, ← Fintype.expect_const (ι := Fin T.R → T.Ω) (T.bet (T.row i) k a β), ← expect_add_distrib]
    --> ⊢ … ≤ 𝔼 i_1, (T.bet (T.row i) k a β + (if T.val i (y k i_1) < β then 1 else 0) * T.bet (T.row i) k a 0)
    refine expect_le_expect fun x _ => ?_
    --> x : Fin T.R → Fin 5 → Fin T.Q;  x✝ : x ∈ univ
    --> ⊢ … ≤ T.bet (T.row i) k a β + (if T.val i (y k x) < β then 1 else 0) * T.bet (T.row i) k a 0
    split_ifs with c
    --> c : T.val i (y k x) < β
    --> ⊢ T.bet (T.row i) k a (T.val i (y k x)) ≤ T.bet (T.row i) k a β + 1 * T.bet (T.row i) k a 0
    · linarith [nn β, T.bet_anti (T.row i) k a (T.val i (y k x)).zero_le]
    --> c : ¬T.val i (y k x) < β
    --> ⊢ T.bet (T.row i) k a (T.val i (y k x)) ≤ T.bet (T.row i) k a β + 0 * T.bet (T.row i) k a 0
    · linarith [T.bet_anti (T.row i) k a (not_lt.1 c)]
  --> this : ∀ (m : ℕ) (G : Fin m → Fin 5 → Fin T.Q) (p : Fin T.n → Fin 5 → Fin T.Q), ∃ g, (∀ (d : Draw) (k : ℕ), data T.Q d 0 m = G → data T.Q d 1 T.n = p → trial d m k d = g k (data T.Q d 2 T.R)) ∧ ∀ b < kinds + 1, ∑ k ∈ range (size b), 𝔼 x, T.pay i (start b + k) (g (start b + k) x) ≤ Ψ b (T.state G p)
  choose g eg hg using this
  --> this : NeZero T.Q
  --> g : (m : ℕ) → (Fin m → Fin 5 → Fin T.Q) → (Fin T.n → Fin 5 → Fin T.Q) → ℕ → (Fin T.R → Fin 5 → Fin T.Q) → ℕ
  --> eg : ∀ (m : ℕ) (G : Fin m → Fin 5 → Fin T.Q) (p : Fin T.n → Fin 5 → Fin T.Q) (d : Draw) (k : ℕ), data T.Q d 0 m = G → data T.Q d 1 T.n = p → trial d m k d = g m G p k (data T.Q d 2 T.R)
  --> hg : ∀ (m : ℕ) (G : Fin m → Fin 5 → Fin T.Q) (p : Fin T.n → Fin 5 → Fin T.Q), ∀ b < kinds + 1, ∑ k ∈ range (size b), 𝔼 x, T.pay i (start b + k) (g m G p (start b + k) x) ≤ Ψ b (T.state G p)
  simp only [and_true] at pass
  --> pass : 1 / 10 ^ 9 < law.real {d | 1000000000 ≤ run d rounds fun x => 1}
  contrapose! pass
  --> pass : ∀ t < n, T.price (T.fair pen t) ≤ 1
  --> ⊢ law.real {d | 1000000000 ≤ run d rounds fun x => 1} ≤ 1 / 10 ^ 9
  have p0 (i k x) : 0 ≤ T.pay i k x / unit := div_nonneg (ite_nonneg le_rfl (T.bet_nonneg ..)) u0.le
  let sel (t) (a : Fin T.Q) : ℝ := if T.pick a = t ∧ a.1 ∈ Ico (T.cum t) (T.cum (t + 1)) then 1 else 0
  have wm (i k) : Mean (fun d => T.pay i k (T.outcome trial d k) / unit)
      (∑ t ∈ range T.W, 𝔼 a, 𝔼 G, 𝔼 p, 𝔼 x, sel t a * (T.pay i k (g (T.m0 + t) G p k x) / unit)) := by
    convert Mean.sum (fun t => data_law T.Q fun a G p x => sel t a * (T.pay i k (g (T.m0 + t) G p k x) / unit)) (range T.W) using 2 with d
    --> d : Draw
    --> ⊢ … = ∑ t ∈ range T.W, sel t (int T.Q d 0) * (T.pay i k (g (T.m0 + t) (data T.Q d 0 (T.m0 + t)) (data T.Q d 1 T.n) k (data T.Q d 2 T.R)) / unit)
    simp only [outcome, ← eg _ _ _ d k rfl rfl, sel, boole_mul, mem_Ico, int]
    --> ⊢ T.pay i k (∑ t ∈ range T.W, if T.pick (randint d 0 T.Q) = t ∧ T.cum t ≤ randint d 0 T.Q ∧ randint d 0 T.Q < T.cum (t + 1) then trial d (T.m0 + t) k d else 0) / unit = ∑ x ∈ range T.W, if T.pick (randint d 0 T.Q) = x ∧ T.cum x ≤ randint d 0 T.Q ∧ randint d 0 T.Q < T.cum (x + 1) then T.pay i k (trial d (T.m0 + x) k d) / unit else 0
    simp only [ite_and, sum_ite_eq, apply_ite (T.pay i k), show T.pay i k 0 = 0 from rfl, ite_div, zero_div]
  refine ville (B := fun i d b => ∏ k ∈ range (size b), T.pay i (start b + k) (T.outcome trial (part d k) (start b + k)) / unit)
    (kind := kind kinds T.L hope) iL (fun i b => Finset.measurable_prod _ fun k _ => (wm i _).meas.comp (measurable_part k))
    (fun _ _ => prod_nonneg fun _ _ => p0 ..) (Finset.measurable_sum _ fun _ _ => Finset.measurable_prod _ fun _ _ =>
      .ite (measurableSet_lt (measurable_least (by fun_prop) _) measurable_const) measurable_const measurable_const) (fun x => ?_) hrun _
  --> x : ℕ → ℝ
  --> ⊢ ∫⁻ (d : Draw), ENNReal.ofReal (∏ k ∈ range (size (kind kinds T.L hope x)), T.pay i (start (kind kinds T.L hope x) + k) (T.outcome trial (part d k) (start (kind kinds T.L hope x) + k)) / unit) ∂law ≤ 1
  have tot (b) : T.price (Ψ b) ≤ (∑ t ∈ range n, mix (T.row i) b t : ℕ) := by
    simp only [price, Ψ, map_sum, map_smul, Finset.sum_apply, Pi.smul_apply, mul_sum, mul_smul_comm, Nat.cast_sum]
    --> ⊢ ∑ x ∈ range T.W, ∑ x_1 ∈ range n, ↑(mix (T.row i) b x_1) • (poi T.rate (T.m0 + x) * (op T.term ^ (T.m0 + x)) ((op T.forest) (T.fair pen x_1)) 0) ≤ ∑ x ∈ range n, ↑(mix (T.row i) b x)
    rw [sum_comm]
    --> ⊢ ∑ y ∈ range n, ∑ x ∈ range T.W, ↑(mix (T.row i) b y) • (poi T.rate (T.m0 + x) * (op T.term ^ (T.m0 + x)) ((op T.forest) (T.fair pen y)) 0) ≤ ∑ x ∈ range n, ↑(mix (T.row i) b x)
    exact sum_le_sum fun t ht => smul_sum.ge.trans (mul_le_of_le_one_right (Nat.cast_nonneg _) (pass t (mem_range.1 ht)))
  have hb : MC.kind kinds T.L hope x < kinds + 1 := 
    (sum_le_card_nsmul _ _ 1 fun _ _ => prod_le_one' fun _ _ => ite_le_one le_rfl zero_le_one).trans_lt (by simp)
  generalize MC.kind kinds T.L hope x = b at hb
  --> b : ℕ;  hb : b < kinds + 1
  --> ⊢ ∫⁻ (d : Draw), ENNReal.ofReal (∏ k ∈ range (size b), T.pay i (start b + k) (T.outcome trial (part d k) (start b + k)) / unit) ∂law ≤ 1
  refine batch_le (fun _ _ => p0 ..) (fun k => wm i (start b + k)) (le_trans ?_ (hv _ (hr i (by omega)) b hb).1)
  --> ⊢ ∑ k ∈ range (size b), ∑ t ∈ range T.W, 𝔼 a, 𝔼 G, 𝔼 p, 𝔼 x, sel t a * (T.pay i (start b + k) (g (T.m0 + t) G p (start b + k) x) / unit) ≤ s * ↑(∑ t ∈ range n, mix (T.row i) b t) / unit
  grw [← tot, sum_comm, price, mul_sum, sum_div]
  --> ⊢ ∑ y ∈ range T.W, ∑ x ∈ range (size b), 𝔼 a, 𝔼 G, 𝔼 p, 𝔼 x_1, sel y a * (T.pay i (start b + x) (g (T.m0 + y) G p (start b + x) x_1) / unit) ≤ ∑ i ∈ range T.W, s * (poi T.rate (T.m0 + i) * (op T.term ^ (T.m0 + i)) ((op T.forest) (Ψ b)) 0) / unit
  refine sum_le_sum fun t ht => ?_
  --> t : ℕ;  ht : t ∈ range T.W
  --> ⊢ ∑ x ∈ range (size b), 𝔼 a, 𝔼 G, 𝔼 p, 𝔼 x_1, sel t a * (T.pay i (start b + x) (g (T.m0 + t) G p (start b + x) x_1) / unit) ≤ s * (poi T.rate (T.m0 + t) * (op T.term ^ (T.m0 + t)) ((op T.forest) (Ψ b)) 0) / unit
  simp only [← mul_expect, ← expect_mul, ← mul_sum]
  --> ⊢ (𝔼 i, sel t i) * ∑ i_1 ∈ range (size b), 𝔼 i_2, 𝔼 i_3, 𝔼 i_4, T.pay i (start b + i_1) (g (T.m0 + t) i_2 i_3 (start b + i_1) i_4) / unit ≤ …
  have a : 𝔼 a, sel t a ≤ s * poi T.rate (T.m0 + t) := by
    refine le_trans ?_ (hcum t (mem_range.1 ht))
    --> ⊢ 𝔼 a, sel t a ≤ ↑(T.cum (t + 1) - T.cum t) / ↑T.Q
    rw [Fintype.expect_eq_sum_div_card, Fintype.card_fin, sum_boole, ← Nat.card_Ico]
    --> ⊢ ↑(#{x | T.pick ↑x = t ∧ ↑x ∈ Ico (T.cum t) (T.cum (t + 1))}) / ↑T.Q ≤ ↑(#(Ico (T.cum t) (T.cum (t + 1)))) / ↑T.Q
    gcongr
    --> ⊢ #{x | T.pick ↑x = t ∧ ↑x ∈ Ico (T.cum t) (T.cum (t + 1))} ≤ #(Ico (T.cum t) (T.cum (t + 1)))
    exact card_le_card_of_injOn Fin.val (fun x hx => (mem_filter.1 hx).2.2) Fin.val_injective.injOn
  have e := expect_le_expect fun G (_ : G ∈ univ) => expect_le_expect fun p (_ : p ∈ univ) => hg (T.m0 + t) G p b hb
  --> e : 𝔼 i_1, 𝔼 i_2, ∑ k ∈ range (size b), 𝔼 x, T.pay i (start b + k) (g (T.m0 + t) i_1 i_2 (start b + k) x) ≤ 𝔼 i, 𝔼 i_1, Ψ b (T.state i i_1)
  simp only [expect_sum_comm, ← op_state] at e
  --> e : ∑ j ∈ range (size b), 𝔼 i_1, 𝔼 i_2, 𝔼 x, T.pay i (start b + j) (g (T.m0 + t) i_1 i_2 (start b + j) x) ≤ (op T.term ^ (T.m0 + t)) ((op T.forest) (Ψ b)) 0
  have a0 : 0 ≤ 𝔼 a, sel t a := expect_nonneg fun _ _ => by positivity
  grw [a]
  --> ⊢ s * poi T.rate (T.m0 + t) * … ≤ …
  · have := a0.trans a
    --> this : 0 ≤ s * poi T.rate (T.m0 + t)
    simp only [← expect_div, ← sum_div]
    --> ⊢ s * poi T.rate (T.m0 + t) * ((∑ i_1 ∈ range (size b), 𝔼 i_2, 𝔼 i_3, 𝔼 i_4, …) / unit) ≤ …
    grw [e, ← mul_assoc, mul_div_assoc]
  --> ⊢ 0 ≤ ∑ i_1 ∈ range (size b), 𝔼 i_2, 𝔼 i_3, 𝔼 i_4, T.pay i (start b + i_1) (g (T.m0 + t) i_2 i_3 (start b + i_1) i_4) / unit
  exact sum_nonneg fun _ _ => expect_nonneg fun _ _ => expect_nonneg fun _ _ => expect_nonneg fun _ _ => p0 ..

def w (t j : ℕ) : ℝ := T.psi t j - T.psi t (j + 1)

def room (t : ℕ) : ℝ := 1 - (T.psi t (T.width t) + T.tries * T.δ * T.psi t 0)

theorem bound {c Z : ℕ → ℕ} {z : ℕ → ℝ} {lam : ℕ → ℕ → ℝ} {β μ p u : ℝ} {lo hi : ℕ → ℕ → ℕ → ℝ}
    (hcr : 𝔼 ω : T.Ω, (T.credit (ω 0) : ℝ) = p) (big : ∀ l, ∃ t < n, 1 < T.price (T.fair (T.penalty l) t))
    (hlo : ∀ t i j, lo t i j = if j < c t then 0 else MC.R (z t + β * (4 * i + j : ℕ)))
    (hhi : ∀ t i j, hi t i j = if j < c t ∧ i < Z t then MC.R (z t + β * (4 * i + j + 7 : ℕ)) else 1)
    (Q0 : 0 < T.Q) (r0 : 0 < T.rate) (hθ : T.Sharp θ) (hp : 0 < β ∧ p + 9 * T.q 0 + 3 * T.q 1 ≤ 5 ∧
      β ≤ 1 / (50 + √(∑ i ∈ range T.n, (if T.kid i = 0 then 0 else 9 / 4) + (p + 9 * T.q 0 + 3 * T.q 1) * T.rate + 4)) ∧
      μ + T.rate * p ≤ 3 * u + T.off ∧ T.J ≤ T.off)
    (h0 : ∀ t < n, c t ≤ T.width t ∧ T.base t + T.width t ≤ T.J ∧ ∑ j ∈ range (T.width t), T.w t j * hi t 0 j ≤ T.room t)
    (h1 : ∀ i < T.J / 16 + 1, ∀ t < n, Z t ≤ T.J / 16 ∧ (Z t < i ∨ 0 ≤ lam t i ∧
      ∑ j ∈ range (T.width t), (T.w t j - lam t i) * (if T.w t j < lam t i then lo t i j else hi t i j) +
      lam t i * (T.width t + 6435 * exp (-4 * (z t + β * T.width t)) / (1 - exp (-4 * β)) - (μ - T.base t)) ≤ T.room t)) : T.Bound u := by
  intro l
  --> l : ℝ
  --> ⊢ ∀ᶠ (T_1 : ℕ) in atTop, ∑ m ∈ range (T_1 + 1), ↑(T_1.choose m) * (T.rate / ↑T_1) ^ m * (1 - T.rate / ↑T_1) ^ (T_1 - m) * T.mean l m ≤ u
  obtain ⟨t, ht, big⟩ := big l
  --> t : ℕ;  ht : t < n;  big : 1 < T.price (T.fair (T.penalty l) t)
  obtain ⟨b0, V1, b1, hU, hJ⟩ := hp
  --> b0 : 0 < β;  V1 : p + 9 * T.q 0 + 3 * T.q 1 ≤ 5
  --> b1 : β ≤ 1 / (50 + √((∑ i ∈ range T.n, if T.kid i = 0 then 0 else 9 / 4) + (p + 9 * T.q 0 + 3 * T.q 1) * T.rate + 4))
  --> hU : μ + T.rate * p ≤ 3 * u + ↑T.off;  hJ : T.J ≤ T.off
  obtain ⟨hc, hb, h0⟩ := h0 t ht
  --> hc : c t ≤ T.width t;  hb : T.base t + T.width t ≤ T.J
  --> h0 : ∑ j ∈ range (T.width t), T.w t j * hi t 0 j ≤ T.room t
  have : NeZero T.Q := ⟨Q0.ne'⟩
  set Ψ := T.fair (T.penalty l) t
  have p0 (m : ℕ) : 0 ≤ (op T.term ^ m) (op T.forest Ψ) 0 := T.op_state .. ▸ expect_nonneg fun _ _ => expect_nonneg fun _ _ => by
    --> m : ℕ;  x✝³ : Fin m → T.Ω;  x✝² : x✝³ ∈ univ;  x✝¹ : Fin T.n → T.Ω;  x✝ : x✝¹ ∈ univ
    --> ⊢ 0 ≤ Ψ (T.state x✝³ x✝¹)
    have := (hθ 0 two_pos).1
    --> this : 0 ≤ T.δ
    unfold Ψ fair psi ramp; /-> ⊢ 0 ≤ (∑ g ∈ range T.G, if T.cls g = t then |T.height g| * ↑(min (T.top g - T.loc t (T.best (T.penalty l) (T.state x✝³ x✝¹))) (T.len g)) else 0) + ↑T.tries * T.δ * ∑ g ∈ range T.G, if T.cls g = t then |T.height g| * ↑(min (T.top g - 0) (T.len g)) else 0 -/ positivity
  have hΨ : Ψ = ∑ j ∈ range (T.width t), T.w t j • below (T.ok (T.penalty l)) (j - (T.off - T.base t : ℕ)) + (1 - T.room t) • 1 := by
    ext H
    --> H : St (F.Conf T.n)  ⊢ Ψ H = (… + (1 - T.room t) • 1) H
    simp only [Ψ, fair, loc, telescope (T.psi t), room, sub_sub_cancel, add_assoc, Pi.add_apply, Pi.smul_apply, Finset.sum_apply, smul_eq_mul, Pi.one_apply, mul_one, w]
    --> ⊢ (∑ j ∈ range (T.width t), (T.psi t j - T.psi t (j + 1)) * if T.best (T.penalty l) H - T.base t ≤ j then 1 else 0) + (T.psi t (T.width t) + ↑T.tries * T.δ * T.psi t 0) = ∑ x ∈ range (T.width t), (T.psi t x - T.psi t (x + 1)) * below (T.ok (T.penalty l)) (↑x - ↑(T.off - T.base t)) H + (T.psi t (T.width t) + ↑T.tries * T.δ * T.psi t 0)
    congr! 3 with j hj
    --> j : ℕ;  hj : j ∈ range (T.width t)
    --> ⊢ (if … then 1 else 0) = below (T.ok (T.penalty l)) (↑j - ↑(T.off - T.base t)) H
    rw [mem_range] at hj
    --> hj : j < T.width t
    rw [show (j - (T.off - T.base t : ℕ) : ℤ) = (j + T.base t : ℕ) - T.off by omega, below_best _ _ _ (by omega)]
    --> ⊢ … = if T.best (T.penalty l) H ≤ j + T.base t then 1 else 0
    simp
  have hw (j) (_ : j < T.width t) : 0 ≤ T.w t j := sub_nonneg.2 (sum_le_sum fun g _ => by unfold ramp; split_ifs <;> gcongr; /-> j : ℕ;  x✝¹ : j < T.width t;  g : ℕ;  x✝ : g ∈ range T.G;  h✝ : T.cls g = t  ⊢ j ≤ j + 1 -/ omega)
  have rate : ∀ᶠ L : ℕ in atTop, T.rate = L * (T.rate / L) := (eventually_gt_atTop 0).mono fun L h => by field_simp
  have ev := (tendsto_finsetSum (range T.W) fun t _ => (tendsto_choose_mul_pow_of_tendsto_mul_atTop (T.m0 + t)
    (tendsto_const_nhds.congr' rate)).mul_const _).eventually_const_lt big
  --> ev : ∀ᶠ (a : ℕ) in atTop, 1 < ∑ c ∈ range T.W, ↑(a.choose (T.m0 + c)) * (T.rate / ↑a) ^ (T.m0 + c) * (1 - T.rate / ↑a) ^ (a - (T.m0 + c)) * (op T.term ^ (T.m0 + c)) ((op T.forest) Ψ) 0
  filter_upwards [ev, rate, eventually_gt_atTop (T.m0 + T.W), tendsto_natCast_atTop_atTop.eventually_ge_atTop T.rate] with L big rate mL rL
  --> L : ℕ
  --> big : 1 < ∑ c ∈ range T.W, ↑(L.choose (T.m0 + c)) * (T.rate / ↑L) ^ (T.m0 + c) * (1 - T.rate / ↑L) ^ (L - (T.m0 + c)) * (op T.term ^ (T.m0 + c)) ((op T.forest) Ψ) 0
  --> rate : T.rate = ↑L * (T.rate / ↑L);  mL : T.m0 + T.W < L;  rL : T.rate ≤ ↑L
  --> ⊢ ∑ m ∈ range (L + 1), ↑(L.choose m) * (T.rate / ↑L) ^ m * (1 - T.rate / ↑L) ^ (L - m) * T.mean l m ≤ u
  have G := good (pen := T.penalty l) hθ r0 hcr V1 rfl rL L
  --> G : Good (T.ok (T.penalty l)) (lazy T.term (T.rate / ↑L) ^ L * op T.forest) ((∑ i ∈ range T.n, if T.kid i = 0 then 0 else 9 / 4) + (p + 9 * T.q 0 + 3 * T.q 1) * (↑L * (T.rate / ↑L)))
  have e1 := sub_nonneg.2 (div_le_one_of_le₀ rL L.cast_nonneg)
  --> e1 : 0 ≤ 1 - T.rate / ↑L
  replace big : 1 < (lazy T.term (T.rate / L) ^ L * op T.forest) Ψ 0 := by
    have nn (m) : 0 ≤ L.choose m * (T.rate / L) ^ m * (1 - T.rate / L) ^ (L - m) * (op T.term ^ m) (op T.forest Ψ) 0 :=
      mul_nonneg (by positivity) (p0 m)
    rw [Module.End.mul_apply, lazy_pow]
    --> ⊢ 1 < ∑ m ∈ range (L + 1), ↑(L.choose m) * (T.rate / ↑L) ^ m * (1 - T.rate / ↑L) ^ (L - m) * (op T.term ^ m) ((op T.forest) Ψ) 0
    refine big.trans_le (le_trans ?_ (sum_le_sum_of_subset_of_nonneg (range_mono (show T.m0 + T.W ≤ _ by omega)) fun _ _ _ => nn _))
    --> ⊢ ∑ c ∈ range T.W, ↑(L.choose (T.m0 + c)) * (T.rate / ↑L) ^ (T.m0 + c) * (1 - T.rate / ↑L) ^ (L - (T.m0 + c)) * (op T.term ^ (T.m0 + c)) ((op T.forest) Ψ) 0 ≤ ∑ i ∈ range (T.m0 + T.W), ↑(L.choose i) * (T.rate / ↑L) ^ i * (1 - T.rate / ↑L) ^ (L - i) * (op T.term ^ i) ((op T.forest) Ψ) 0
    rw [sum_range_add]
    --> ⊢ … ≤ ∑ x ∈ range T.m0, ↑(L.choose x) * (T.rate / ↑L) ^ x * (1 - T.rate / ↑L) ^ (L - x) * (op T.term ^ x) ((op T.forest) Ψ) 0 + ∑ x ∈ range T.W, ↑(L.choose (T.m0 + x)) * (T.rate / ↑L) ^ (T.m0 + x) * (1 - T.rate / ↑L) ^ (L - (T.m0 + x)) * (op T.term ^ (T.m0 + x)) ((op T.forest) Ψ) 0
    exact le_add_of_nonneg_left (sum_nonneg fun _ _ => nn _)
  simp only [hΨ, map_add, map_smul, map_sum, G.one, Pi.add_apply, Pi.smul_apply, Finset.sum_apply, smul_eq_mul, Pi.one_apply] at big
  --> big : 1 < ∑ x ∈ range (T.width t), T.w t x * … (below (T.ok (T.penalty l)) (↑x - ↑(T.off - T.base t))) 0 + (1 - T.room t) * 1
  have h := mean_le G.toMarkov (by simp only [Module.End.mul_apply, lazy_pow, op_state, expect_eq_sum_div_card]; fun_prop) _ _ (Φ := F.tilted l)
    (fun H c => by dsimp only [ok, penalty]; grw [← Int.le_ceil, F.tilted, Finite.ciInf_le _ c]; linarith)
    (dichotomy ((G.iso 0).weaken (by rwa [← rate])) b0 (T.off - T.base t) _ _ _ _ _ _ _ (hlo t) (hhi t) hc hw h0
      (fun i hi => (h1 i (by linarith [(h1 0 (by omega) t ht).1]) t ht).2.resolve_left (by omega)) (by linarith))
  --> h : 3 * (lazy T.term (T.rate / ↑L) ^ L * op T.forest) (fun H => F.tilted l H.1) 0 + ↑(T.off - T.base t) ≤ μ - ↑(T.base t) + (lazy T.term (T.rate / ↑L) ^ L * op T.forest) (fun H => ↑H.2) 0
  rw [Nat.cast_sub (by omega)] at h
  --> h : … + (↑T.off - ↑(T.base t)) ≤ …
  have e : op T.forest (fun H => H.2) = fun H => (H.2 : ℝ) := by ext; /-> x✝ : St (F.Conf T.n)  ⊢ (op T.forest) (fun H => ↑H.2) x✝ = ↑x✝.2 -/ simp [op_apply, forest]
  simp only [Module.End.mul_apply, e, lazy_count, ← rate, show 𝔼 ω, ((T.term ω).2 : ℝ) = p from hcr, Prod.snd_zero, Nat.cast_zero] at h
  --> h : 3 * (lazy T.term (T.rate / ↑L) ^ L) ((op T.forest) fun H => F.tilted l H.1) 0 + (↑T.off - ↑(T.base t)) ≤ μ - ↑(T.base t) + (0 + T.rate * p)
  refine le_trans (le_of_eq ?_) (show (lazy T.term (T.rate / L) ^ L) (op T.forest fun H => F.tilted l H.1) 0 ≤ u by linarith)
  --> ⊢ … = (lazy T.term (T.rate / ↑L) ^ L) ((op T.forest) fun H => F.tilted l H.1) 0
  simp only [lazy_pow, op_state, state, Prod.fst_add, Prod.fst_sum]
  --> ⊢ … = ∑ x ∈ range (L + 1), ↑(L.choose x) * (T.rate / ↑L) ^ x * (1 - T.rate / ↑L) ^ (L - x) * 𝔼 i, 𝔼 i_1, F.tilted l (∑ c, (T.term (i c)).1 + (T.forest i_1).1)
  rfl

end Bet
end
end MC

end

section -- F.Facts


/-- Made by work/block/facts.py. -/
class F.Ok : Prop where
  basic : (((0 : ℕ) < Numerics.fQ) ∧ (((0 : ℕ) < Numerics.fn) ∧ (((0 : ℕ) < Numerics.fK) ∧ ((Numerics.fa ≤ Numerics.fn) ∧ (∀ t : ℕ, t < (8 : ℕ) → ((0 : ℝ) ≤ (Numerics.fg t)))))))
  cdf : (∀ l : ℕ, l < (((4 : ℕ) * Numerics.fK) + (1 : ℕ)) → (((Numerics.fcdf l (0 : ℕ)) = (0 : ℕ)) ∧ (((Numerics.fcdf l (Numerics.fsize l)) = Numerics.fQ) ∧ (∀ j : ℕ, j < (Numerics.fsize l) → ((Numerics.fcdf l j) ≤ (Numerics.fcdf l (j + (1 : ℕ))))))))
  ker : (((0 : ℝ) < Numerics.fpi) ∧ ((Numerics.fpi < (1 : ℝ)) ∧ (((0 : ℝ) < Numerics.fcor) ∧ (∀ c : ℕ, c < (2 : ℕ) → (∀ b : ℕ, b < (2 : ℕ) → (((0 : ℝ) < (Numerics.fplant c b)) ∧ ((Numerics.fplant c b) ≤ (4 : ℝ))))))))
  grid : (((Numerics.fmesh (0 : ℕ)) ≤ (0 : ℝ)) ∧ (((1 : ℝ) ≤ (Numerics.fmesh (Numerics.fsizes (6 : ℕ)))) ∧ (∀ i : ℕ, i < (Numerics.fsizes (6 : ℕ)) → ((Numerics.fcell (Numerics.fmesh i) (Numerics.fmesh (i + (1 : ℕ)))) = (0 : ℕ)))))
  tree : ((∀ j : ℕ, j < (8 : ℕ) → (((Numerics.fbox (Numerics.fsizes (7 : ℕ)) (0 : ℕ) j) ≤ (0 : ℝ)) ∧ ((5 : ℝ) ≤ (Numerics.fbox (Numerics.fsizes (7 : ℕ)) (1 : ℕ) j)))) ∧ (∀ t : ℕ, t < ((Numerics.fsizes (7 : ℕ)) + (1 : ℕ)) → (if ((Numerics.faxis t) < (8 : ℕ)) then (((Numerics.fbox (Numerics.fnext t (1 : ℕ)) (0 : ℕ) (Numerics.faxis t)) ≤ (Numerics.fbox (Numerics.fnext t (0 : ℕ)) (1 : ℕ) (Numerics.faxis t))) ∧ (∀ b : ℕ, b < (2 : ℕ) → (((Numerics.fnext t b) < t) ∧ (∀ j : ℕ, j < (8 : ℕ) → (∀ s : ℕ, s < (2 : ℕ) → (((j = (Numerics.faxis t)) ∧ (s ≠ b)) ∨ ((Numerics.fbox (Numerics.fnext t b) s j) = (Numerics.fbox t s j)))))))) else (((1 : ℕ) ≤ (∑ r ∈ Finset.range Numerics.fJ, (Numerics.fmix t r))) ∧ ((∀ j : ℕ, j < (8 : ℕ) → ((Numerics.fmult t (0 : ℕ) j) ≤ (1 : ℝ))) ∧ ((∑ j ∈ Finset.range (8 : ℕ), (Numerics.fpeak (Numerics.fmult t (0 : ℕ) j) (Numerics.fmult t (1 : ℕ) j) (Numerics.fbox t (0 : ℕ) j) (Numerics.fbox t (1 : ℕ) j))) ≤ (0 : ℝ)))))))
  cls : (∀ j : ℕ, j < Numerics.fn → (((Numerics.fcls j) < Numerics.fK) ∧ (((Numerics.fcol (Numerics.fstart (Numerics.fcls j))) = (Numerics.fcol j)) ∧ (((Numerics.fcol (Numerics.fmid (Numerics.fcls j))) = (Numerics.fcol j)) ∧ ((Numerics.fmid (Numerics.fcls j)) < Numerics.fn)))))
  start : (∀ j : ℕ, j < Numerics.fn → (∀ k : ℕ, k < Numerics.fK → (if (((Numerics.fstart k) ≤ j) ∧ (j < (Numerics.fstart (k + (1 : ℕ))))) then ((Numerics.fcls j) = k) else ((Numerics.fcls j) ≠ k))))
  sparse : (∀ j : ℕ, j < Numerics.fn → (∀ l : ℕ, l < ((4 : ℕ) * Numerics.fK) → (((l / (4 : ℕ)) = (Numerics.fcls j)) ∨ (((2 : ℕ) ≤ (l % (4 : ℕ))) ∨ ((Numerics.fgap l j) = (0 : ℕ))))))
  legs : (∀ k : ℕ, k < Numerics.fK → (∀ l : ℕ, l < Numerics.fM → (((l < ((4 : ℕ) * Numerics.fK)) ∧ ((l % (4 : ℕ)) < (2 : ℕ))) ∨ ((Numerics.fgap (((4 : ℕ) * k) + (2 : ℕ)) l) = (0 : ℕ)))))
  bounds : (∀ j : ℕ, j < Numerics.fn → (∀ k : ℕ, k < Numerics.fK → (((Numerics.fp k j) ≤ (Numerics.fpmax k (Numerics.fcls j))) ∧ (((Numerics.fU k j) ≤ (Numerics.fUmax k (Numerics.fcls j))) ∧ (((Numerics.fpmax (Numerics.fcls j) k) ≤ ((Numerics.fjump k) * (Nat.cast ((Numerics.ftop j) - j) : ℝ))) ∧ ((j < (Numerics.fstart k)) ∨ ((Numerics.fpmax k (Numerics.fcls j)) ≤ (0 : ℝ))))))))
  tau : (∀ c : ℕ, c < Numerics.fK → (∀ b : ℕ, b < Numerics.fK → (((0 : ℝ) < (Numerics.ftau c b)) ∧ ((Numerics.fjump c) < (Numerics.ftau c b)))))
  kinds : (((8 : ℕ) ≤ Numerics.fkinds) ∧ ((∀ t : ℕ, t < (8 : ℕ) → ((Numerics.ftype t) = t)) ∧ (∀ k : ℕ, k < Numerics.fkinds → ((((Numerics.ftype k) < (2 : ℕ)) ∨ ((0 : ℝ) ≤ (Numerics.fr k))) ∧ (∀ j : ℕ, j < (2 : ℕ) → (((Numerics.flaw k j) ≤ ((4 : ℕ) * Numerics.fK)) ∧ (((Numerics.flaw k j) % (4 : ℕ)) < (2 : ℕ))))))))
  forms : (∀ e : ℕ, e < (2 : ℕ) → ((∀ k : ℕ, k < Numerics.fK → ((0 : ℝ) ≤ (Numerics.fR e k k))) ∧ ((Numerics.psd (Numerics.fM + Numerics.fK) fun i j : ℕ => (Numerics.fnoise e i j)) ∧ (Numerics.psd Numerics.fM fun i j : ℕ => (Numerics.fmain e i j)))))
  signs : (((Numerics.fn % (2 : ℕ)) = (0 : ℕ)) ∧ (((0 : ℝ) ≤ Numerics.frate) ∧ (((0 : ℝ) ≤ Numerics.fcuts) ∧ (((0 : ℝ) < Numerics.ftheta) ∧ (∀ k : ℕ, k < Numerics.fK → ((0 : ℕ) < (Numerics.fcount k)))))))

theorem F.ok (h : Facts) : F.Ok := by
  constructor
  --> ⊢ 0 < Numerics.fQ ∧ 0 < Numerics.fn ∧ 0 < Numerics.fK ∧ Numerics.fa ≤ Numerics.fn ∧ ∀ t < 8, 0 ≤ Numerics.fg t
  all_goals repeat first | with_reducible assumption | obtain ⟨_, h⟩ := h

end

section -- F.Op


/-! Random energies are elements of a commutative algebra, in which the product is the independent sum. -/

namespace F
open Finset Filter Topology
open scoped BigOperators
noncomputable section
set_option maxHeartbeats 400000

variable {R R' E I C : Type} [CommRing R] [CommRing R']

section
variable [Module ℚ≥0 R] [Module ℚ≥0 R'] [Fintype E] [Fintype I]

lemma map_ex {F : Type} [FunLike F R R'] [AddMonoidHomClass F R R'] (g : F) (f : E → R) :
    g (𝔼 e, f e) = 𝔼 e, g (f e) := by
  simp only [expect, map_nnrat_smul, map_sum]

lemma expect_pair (f : I × E → R) : 𝔼 z, f z = 𝔼 x, 𝔼 y, f (x, y) := expect_product univ univ f

lemma expect_cons (m : ℕ) (f : (Fin (m + 1) → E) → R) : 𝔼 G, f G = 𝔼 e, 𝔼 G : Fin m → E, f (Fin.cons e G) := by
  rw [← expect_product']
  --> ⊢ 𝔼 G, f G = 𝔼 i ∈ univ ×ˢ univ, f (Fin.cons i.1 i.2)
  exact (Fintype.expect_equiv (Fin.consEquiv fun _ => E) _ _ fun _ => rfl).symm

lemma expect_mono {f g : E → ℝ} (h : ∀ e, f e ≤ g e) : 𝔼 e, f e ≤ 𝔼 e, g e := expect_le_expect fun e _ => h e

variable [DecidableEq I]

lemma prod_expect (f : I → E → R) : ∏ i, 𝔼 e, f i e = 𝔼 G : I → E, ∏ i, f i (G i) := by
  simp [expect, prod_smul, Fintype.prod_sum]

lemma expect_update [Nonempty E] (i : I) (f : (I → E) → R) : 𝔼 G, f G = 𝔼 e, 𝔼 G, f (Function.update G i e) := by
  have h : Function.Involutive fun z : E × (I → E) => (z.2 i, Function.update z.2 i z.1) := fun z => by simp
  simpa [expect_pair] using (Fintype.expect_bijective _ h.bijective _ (fun z => f z.2) fun _ => rfl).symm

lemma expect_eval [Nonempty E] (i : I) (f : E → R) : 𝔼 G : I → E, f (G i) = 𝔼 e, f e := by
  rw [expect_update i]; /-> ⊢ 𝔼 e, 𝔼 G, f (Function.update G i e i) = 𝔼 e, f e -/ simp

lemma covar {w f : E → ℝ} (w1 : 𝔼 e, w e = 1) (f0 : 𝔼 e, w e * f e = 0) (i j : I) :
    𝔼 G : I → E, (∏ k, w (G k)) * (f (G i) * f (G j)) = if i = j then 𝔼 e, w e * (f e * f e) else 0 := by
  have := prod_expect fun k e => w e * ((if k = i then f e else 1) * if k = j then f e else 1)
  --> this : ∏ i_1, 𝔼 e, w e * ((if i_1 = i then f e else 1) * if i_1 = j then f e else 1) = 𝔼 G, ∏ i_1, w (G i_1) * ((if i_1 = i then f (G i_1) else 1) * if i_1 = j then f (G i_1) else 1)
  simp only [prod_mul_distrib, Fintype.prod_ite_eq'] at this
  --> this : … = 𝔼 i_1, (∏ x, w (i_1 x)) * (f (i_1 i) * f (i_1 j))
  rw [← this]
  --> ⊢ ∏ i_1, 𝔼 e, w e * ((if i_1 = i then f e else 1) * if i_1 = j then f e else 1) = …
  split_ifs with h
  --> h : i = j
  --> ⊢ ∏ i_1, 𝔼 e, w e * ((if i_1 = i then f e else 1) * if i_1 = j then f e else 1) = 𝔼 e, w e * (f e * f e)
  · rw [Fintype.prod_eq_single j] <;> simp +contextual [h, w1]
  --> h : ¬i = j  ⊢ ∏ i_1, 𝔼 e, w e * ((if i_1 = i then f e else 1) * if i_1 = j then f e else 1) = 0
  · exact prod_eq_zero (mem_univ i) (by simp [h, f0])

lemma lln {w f : E → ℝ} (w0 : ∀ e, 0 ≤ w e) (w1 : 𝔼 e, w e = 1) (f0 : 𝔼 e, w e * f e = 0) (m : ℕ) :
    𝔼 G : Fin m → E, (∏ i, w (G i)) * |𝔼 i, f (G i)| ≤ √((𝔼 e, w e * (f e * f e)) / m) := by
  apply Real.le_sqrt_of_sq_le
  --> ⊢ (𝔼 G, (∏ i, w (G i)) * |𝔼 i, f (G i)|) ^ 2 ≤ (𝔼 e, w e * (f e * f e)) / ↑m
  generalize ha : 𝔼 G : Fin m → E, (∏ i, w (G i)) * |𝔼 i, f (G i)| = a
  --> a : ℝ;  ha : 𝔼 G, (∏ i, w (G i)) * |𝔼 i, f (G i)| = a  ⊢ a ^ 2 ≤ (𝔼 e, w e * (f e * f e)) / ↑m
  have h : 𝔼 G : Fin m → E, (2 * a * ((∏ i, w (G i)) * |𝔼 i, f (G i)|) - a ^ 2 * ∏ i, w (G i)) ≤
      𝔼 G : Fin m → E, 𝔼 z : Fin m × Fin m, (∏ i, w (G i)) * (f (G z.1) * f (G z.2)) := expect_mono fun G => by
    --> G : Fin m → E
    --> ⊢ 2 * a * ((∏ i, w (G i)) * |𝔼 i, f (G i)|) - a ^ 2 * ∏ i, w (G i) ≤ 𝔼 z, (∏ i, w (G i)) * (f (G z.1) * f (G z.2))
    simp only [expect_pair, ← mul_expect, ← expect_mul]
    --> ⊢ … ≤ (∏ i, w (G i)) * ((𝔼 i, f (G i)) * 𝔼 i, f (G i))
    rw [← abs_mul_abs_self]
    --> ⊢ … ≤ (∏ i, w (G i)) * (|𝔼 i, f (G i)| * |𝔼 i, f (G i)|)
    linarith [mul_nonneg (prod_nonneg (s := univ) fun i _ => w0 (G i)) (sq_nonneg (|𝔼 i, f (G i)| - a))]
  rw [expect_comm, expect_sub_distrib, ← mul_expect, ← mul_expect, ha, ← prod_expect fun _ => w] at h
  --> h : 2 * a * a - a ^ 2 * ∏ i, 𝔼 e, w e ≤ 𝔼 j, 𝔼 i, (∏ i_1, w (i i_1)) * (f (i j.1) * f (i j.2))
  simp only [covar w1 f0, w1, expect_pair, prod_const_one] at h
  --> h : 2 * a * a - a ^ 2 * 1 ≤ 𝔼 i, 𝔼 i_1, if i = i_1 then 𝔼 e, w e * (f e * f e) else 0
  refine le_trans (by linarith) (h.trans ?_)
  --> ⊢ (𝔼 i, 𝔼 i_1, if i = i_1 then 𝔼 e, w e * (f e * f e) else 0) ≤ (𝔼 e, w e * (f e * f e)) / ↑m
  cases m <;> simp [NNRat.smul_def, div_eq_inv_mul]

lemma sqrt_lim (v : ℝ) : Tendsto (fun m : ℕ => √(v / m)) atTop (𝓝 0) :=
  Real.sqrt_zero ▸ (tendsto_const_div_atTop_nhds_zero_nat v).sqrt

end

section
variable [Algebra ℝ R] {S : Submonoid R} {x y : R} {f : E → R} {s : Finset E} {k : E → ℝ} {a η η' : ℝ}

def Hull (S : Submonoid R) (x : R) : Prop := ∀ (ψ : R →ₗ[ℝ] ℝ) c, (∀ a ∈ S, ψ a ≤ c) → ψ x ≤ c

lemma Hull.mem (h : x ∈ S) : Hull S x := fun _ _ k => k x h

lemma Hull.one : Hull S 1 := .mem S.one_mem

lemma Hull.mul (hx : Hull S x) (hy : Hull S y) : Hull S (x * y) := fun ψ c h =>
  hx (ψ ∘ₗ .mulRight ℝ y) c fun a ha => hy (ψ ∘ₗ .mulLeft ℝ a) c fun _ hb => h _ (S.mul_mem ha hb)

lemma Hull.prod (h : ∀ e ∈ s, Hull S (f e)) : Hull S (∏ e ∈ s, f e) := prod_induction _ _ (fun _ _ => .mul) .one h

lemma Hull.pow (h : Hull S x) (m : ℕ) : Hull S (x ^ m) := by simpa using Hull.prod (s := range m) fun _ _ => h

lemma Hull.step (h : ∀ e, Hull S (f e)) (k0 : ∀ e ∈ s, 0 ≤ k e) (k1 : ∑ e ∈ s, k e ≤ 1) :
    Hull S (1 + ∑ e ∈ s, k e • (f e - 1)) := fun ψ c hc => by
  --> ⊢ ψ (1 + ∑ e ∈ s, k e • (f e - 1)) ≤ c
  simp only [map_add, map_sum, map_smul, map_sub, smul_eq_mul]
  --> ⊢ ψ 1 + ∑ x ∈ s, k x * (ψ (f x) - ψ 1) ≤ c
  grw [sum_le_sum fun e he => mul_le_mul_of_nonneg_left (sub_le_sub_right (h e ψ c hc) _) (k0 e he), ← sum_mul]
  --> ⊢ ψ 1 + (∑ i ∈ s, k i) * (c - ψ 1) ≤ c
  nlinarith [hc 1 S.one_mem]

lemma Hull.sum (h : ∀ e, Hull S (f e)) (k0 : ∀ e, 0 ≤ k e) (k1 : ∑ e ∈ s, k e = 1) : Hull S (∑ e ∈ s, k e • f e) := by
  simpa [smul_sub, ← sum_smul, k1] using Hull.step h (fun e _ => k0 e) k1.le

lemma Hull.lazy (h : Hull S x) (a0 : 0 ≤ a) (a1 : a ≤ 1) : Hull S (1 + a • (x - 1)) := by
  simpa using Hull.step (s := range 1) (fun _ => h) (fun _ _ => a0) (by simpa)

lemma Hull.expect [Module ℚ≥0 R] [Fintype E] [Nonempty E] (h : ∀ e, Hull S (f e)) : Hull S (𝔼 e, f e) := fun ψ c hc =>
  (map_ex ψ f).trans_le (expect_le univ_nonempty fun e _ => h e ψ c hc)

lemma Hull.avg [Module ℚ≥0 R] [Fintype E] (h : ∀ e, Hull S (f e)) (k0 : ∀ e, 0 ≤ k e) (k1 : 𝔼 e, k e = 1) :
    Hull S (𝔼 e, k e • f e) := fun ψ c hc => by
  --> ⊢ ψ (𝔼 e, k e • f e) ≤ c
  simpa [map_ex, ← expect_mul, k1] using expect_mono fun e => mul_le_mul_of_nonneg_left (h e ψ c hc) (k0 e)

lemma Hull.map [Algebra ℝ R'] {S' : Submonoid R'} (h : Hull S x) (g : R →ₗ[ℝ] R') (k : ∀ a ∈ S, g a ∈ S') : Hull S' (g x) :=
  fun ψ c hc => h (ψ ∘ₗ g) c fun a ha => hc _ (k a ha)

def bin (a : ℝ) (j : ℕ) (x : R) : R := (1 + a • (x - 1)) ^ j

/-- A Poisson sum with generator `x`, made of `T` trials. -/
def poi (T : ℕ) (x : R) : R := (1 + (T : ℝ)⁻¹ • x) ^ T

lemma Hull.poi {T : ℕ} (h : Hull S x) (a0 : 0 ≤ a) (a1 : a ≤ T) : Hull S (poi T (a • (x - 1))) := by
  rw [F.poi, smul_smul]
  --> ⊢ Hull S ((1 + ((↑T)⁻¹ * a) • (x - 1)) ^ T)
  exact (h.lazy (by positivity) (inv_mul_le_one_of_le₀ a1 T.cast_nonneg)).pow T

end

abbrev Alg (C : Type) := AddMonoidAlgebra ℝ (C → ℕ)

scoped notation:max "ℝ⟦" M "⟧" => AddMonoidAlgebra ℝ M

variable {M : Type} [AddCommMonoid M]

def δ (H : M) : ℝ⟦M⟧ := .single H 1

@[simp] lemma δ_zero : δ (0 : M) = 1 := rfl

lemma δ_mul (H K : M) : δ H * δ K = δ (H + K) := by simp [δ]

lemma δ_prod (s : Finset E) (H : E → M) : ∏ e ∈ s, δ (H e) = δ (∑ e ∈ s, H e) := by
  simp [δ, AddMonoidAlgebra.prod_single]

section
variable [Algebra ℝ R] [Algebra ℝ R']

def ev (Φ : M → R) : ℝ⟦M⟧ →ₗ[ℝ] R := Finsupp.linearCombination ℝ Φ ∘ₗ (AddMonoidAlgebra.coeffLinearEquiv ℝ).1

omit [AddCommMonoid M] in
@[simp] lemma ev_δ (Φ : M → R) (H) : ev Φ (δ H) = Φ H := by simp [ev, δ]

lemma lin_eq (ψ χ : ℝ⟦M⟧ →ₗ[ℝ] R) (h : ∀ H, ψ (δ H) = χ (δ H)) (x) : ψ x = χ x := by
  induction x using AddMonoidAlgebra.induction_on with
  --> H : M
  --> ⊢ ψ ((AddMonoidAlgebra.of ℝ M) (Multiplicative.ofAdd H)) = χ ((AddMonoidAlgebra.of ℝ M) (Multiplicative.ofAdd H))
  | of H => exact h H
  | _ => simp [*]

lemma ev_shift (Φ : M → R) (H x) : ev Φ (δ H * x) = ev (fun K => Φ (H + K)) x :=
  lin_eq (ev Φ ∘ₗ .mulLeft ℝ (δ H)) _ (by simp [δ_mul]) x

lemma ev_hom (Φ : M → R) (h0 : Φ 0 = 1) (h : ∀ H K, Φ (H + K) = Φ H * Φ K) : ∃ g : ℝ⟦M⟧ →ₐ[ℝ] R, ∀ x, ev Φ x = g x :=
  ⟨AddMonoidAlgebra.lift ℝ R M ⟨⟨Φ, h0⟩, h⟩, fun _ => (AddMonoidAlgebra.lift_apply ⟨⟨Φ, h0⟩, h⟩ _).symm⟩

end

scoped notation "φ" => ev gs

def sure (M : Type) [AddCommMonoid M] : Submonoid ℝ⟦M⟧ where
  carrier := Set.range δ
  one_mem' := ⟨0, rfl⟩
  mul_mem' := by rintro _ _ ⟨H, rfl⟩ ⟨K, rfl⟩; /-> H K : M  ⊢ δ H * δ K ∈ Set.range δ -/ simp [δ_mul]

abbrev Prob (x : ℝ⟦M⟧) : Prop := Hull (sure M) x

lemma prob_δ (H : M) : Prob (δ H) := .mem ⟨H, rfl⟩

variable {ψ χ : ℝ⟦M⟧ →ₗ[ℝ] ℝ} {x y x' y' z μ : ℝ⟦M⟧} {a η η' : ℝ} {s : Finset E}

lemma Hull.le (hx : Prob x) (h : ∀ H, ψ (δ H) ≤ χ (δ H) + η) : ψ x ≤ χ x + η :=
  sub_le_iff_le_add'.1 (hx (ψ - χ) η (Set.forall_mem_range.2 fun H => sub_le_iff_le_add'.2 (h H)))

/-- Adding `x` to any energy costs at most `η` more than adding `y`. -/
def Le (ψ : ℝ⟦M⟧ →ₗ[ℝ] ℝ) (x y : ℝ⟦M⟧) (η : ℝ) : Prop := ∀ μ, Prob μ → ψ (μ * x) ≤ ψ (μ * y) + η

namespace Le

lemma of (h : ∀ H, ψ (δ H * x) ≤ ψ (δ H * y) + η) : Le ψ x y η := fun _ k =>
  k.le (ψ := ψ ∘ₗ .mulRight ℝ x) (χ := ψ ∘ₗ .mulRight ℝ y) h

lemma le (h : Le ψ x y η) : ψ x ≤ ψ y + η := by simpa using h 1 .one

lemma refl (x) : Le ψ x x 0 := by simp [Le]

lemma weak (h : Le ψ x y η) (k : η ≤ η') : Le ψ x y η' := fun μ p => by linarith [h μ p]

lemma congr (h : Le ψ x y η) (e : x' - y' = x - y) (k : η ≤ η') : Le ψ x' y' η' := fun μ p => by
  --> ⊢ ψ (μ * x') ≤ ψ (μ * y') + η'
  have := congr(ψ (μ * $e))
  --> this : ψ (μ * (x' - y')) = ψ (μ * (x - y))
  simp only [mul_sub, map_sub] at this
  --> this : ψ (μ * x') - ψ (μ * y') = ψ (μ * x) - ψ (μ * y)
  linarith [h μ p]

lemma trans (h : Le ψ x y η) (k : Le ψ y z η') : Le ψ x z (η + η') := fun μ p => by linarith [h μ p, k μ p]

lemma mul (h : Le ψ x y η) (hz : Prob z) : Le ψ (z * x) (z * y) η := fun μ p => by
  --> ⊢ ψ (μ * (z * x)) ≤ ψ (μ * (z * y)) + η
  simpa only [mul_assoc] using h _ (p.mul hz)

lemma mul_mul (h : Le ψ x y η) (k : Le ψ x' y' η') (hx : Prob x') (hy : Prob y) : Le ψ (x * x') (y * y') (η + η') :=
  .trans ((h.mul hx).congr (by ring) le_rfl) (k.mul hy)

lemma add (h : Le ψ x y η) (k : Le ψ x' y' η') : Le ψ (x + x') (y + y') (η + η') := fun μ p => by
  --> ⊢ ψ (μ * (x + x')) ≤ ψ (μ * (y + y')) + (η + η')
  simp only [mul_add, map_add]; /-> ⊢ ψ (μ * x) + ψ (μ * x') ≤ ψ (μ * y) + ψ (μ * y') + (η + η') -/ linarith [h μ p, k μ p]

lemma smul (h : Le ψ x y η) (a0 : 0 ≤ a) : Le ψ (a • x) (a • y) (a * η) := fun μ p => by
  --> ⊢ ψ (μ * a • x) ≤ ψ (μ * a • y) + a * η
  simpa [mul_add] using mul_le_mul_of_nonneg_left (h μ p) a0

lemma sum {x y : E → ℝ⟦M⟧} {η : E → ℝ} (h : ∀ e ∈ s, Le ψ (x e) (y e) (η e)) :
    Le ψ (∑ e ∈ s, x e) (∑ e ∈ s, y e) (∑ e ∈ s, η e) := fun μ p => by
  --> ⊢ ψ (μ * ∑ e ∈ s, x e) ≤ ψ (μ * ∑ e ∈ s, y e) + ∑ e ∈ s, η e
  simpa only [mul_sum, map_sum, sum_add_distrib] using sum_le_sum fun e he => h e he μ p

lemma expect [Fintype E] [Nonempty E] {x : E → ℝ⟦M⟧} (h : ∀ e, Le ψ (x e) y η) : Le ψ (𝔼 e, x e) y η := fun μ p => by
  --> ⊢ ψ (μ * 𝔼 e, x e) ≤ ψ (μ * y) + η
  simpa only [mul_expect, map_ex] using expect_le univ_nonempty fun e _ => h e μ p

lemma ex [Fintype E] {x y : E → ℝ⟦M⟧} {η : E → ℝ} (h : ∀ e, Le ψ (x e) (y e) (η e)) :
    Le ψ (𝔼 e, x e) (𝔼 e, y e) (𝔼 e, η e) := fun μ p => by
  --> ⊢ ψ (μ * 𝔼 e, x e) ≤ ψ (μ * 𝔼 e, y e) + 𝔼 e, η e
  simpa only [mul_expect, map_ex, expect_add_distrib] using expect_mono fun e => h e μ p

lemma step (h : Le ψ x y η) (a0 : 0 ≤ a) : Le ψ (1 + a • (x - 1)) (1 + a • (y - 1)) (a * η) :=
  (h.smul a0).congr (by module) le_rfl

lemma pow (h : Le ψ (z * x) (z * y) η) (hx : Prob x) (hy : Prob y) (m : ℕ) : Le ψ (z * x ^ m) (z * y ^ m) (m * η) := by
  induction m with
  --> ⊢ Le ψ (z * x ^ 0) (z * y ^ 0) (↑0 * η)
  | zero => simpa using refl _
  --> ih : Le ψ (z * x ^ m) (z * y ^ m) (↑m * η)  ⊢ Le ψ (z * x ^ (m + 1)) (z * y ^ (m + 1)) (↑(m + 1) * η)
  | succ m ih => exact ((ih.mul hx).add (h.mul (hy.pow m))).congr (by ring) (by push_cast; /-> ⊢ ↑m * η + η ≤ (↑m + 1) * η -/ linarith)

lemma pow' (h : Le ψ x y η) (hx : Prob x) (hy : Prob y) (m : ℕ) : Le ψ (x ^ m) (y ^ m) (m * η) := by
  simpa using pow (z := 1) (by simpa) hx hy m

lemma poi {T : ℕ} (h : Le ψ (z * x) (z * y) η) (T0 : 0 < T) (hx : Prob (1 + (T : ℝ)⁻¹ • x)) (hy : Prob (1 + (T : ℝ)⁻¹ • y)) :
    Le ψ (z * poi T x) (z * poi T y) η :=
  (pow ((h.smul (inv_nonneg.2 T.cast_nonneg)).congr (by simp [mul_add]) le_rfl) hx hy T).weak (by simp [T0.ne'])

end Le

/-- Edges between vertices whose names do not affect the energy. -/
structure Edges {V : Type} (f : V → V → Alg C) : Prop where
  prob : ∀ u v, Prob (f u v)
  lip : ∀ u v, Le φ (f u v) 1 1
  comm : ∀ u v, f u v = f v u
  sym : ∀ π : Equiv.Perm V, ∃ h : Alg C →ₐ[ℝ] Alg C, (∀ x, φ (h x) = φ x) ∧ ∀ u v, h (f u v) = f (π u) (π v)

lemma gs_le (H : C → ℕ) (c : C) : gs H ≤ H c := Nat.cast_le.2 (ciInf_le' _ c)

variable [Nonempty C] {x y : Alg C}

lemma gs_eq (H : C → ℕ) : ∃ c, gs H = H c := (ciInf_mem H).imp fun _ h => congrArg Nat.cast h.symm

lemma Hull.mono (h : Prob x) : Le φ 1 x 0 := .of fun H => by
  --> ⊢ φ (δ H * 1) ≤ φ (δ H * x) + 0
  simpa using h.le (ψ := 0) (χ := φ ∘ₗ .mulLeft ℝ (δ H)) (η := -gs H) fun K => by
    --> K : C → ℕ  ⊢ 0 (δ K) ≤ (φ ∘ₗ LinearMap.mulLeft ℝ (δ H)) (δ K) + -gs H
    obtain ⟨c, hc⟩ := gs_eq (H + K)
    --> c : C;  hc : gs (H + K) = ↑((H + K) c)
    simpa [δ_mul, hc] using (gs_le H c).trans (le_add_of_nonneg_right (K c).cast_nonneg)

lemma lip {h : C → ℕ} (h1 : ∀ c, h c ≤ 1) : Le φ (δ h) 1 1 := .of fun H => by
  --> ⊢ φ (δ H * δ h) ≤ φ (δ H * 1) + 1
  obtain ⟨c, hc⟩ := gs_eq H
  --> c : C;  hc : gs H = ↑(H c)
  grw [mul_one, δ_mul, ev_δ, ev_δ, hc, gs_le _ c]
  --> ⊢ ↑((H + h) c) ≤ ↑(H c) + 1
  simp [h1]

lemma lip_val (f : C → ZMod 2) : Le φ (δ fun c => (f c).val) 1 1 := lip fun c => Nat.le_of_lt_succ (f c).val_lt

/-- A fixed number of terms against a Poisson number. -/
lemma pow_le_poi (hx : Prob x) (h : Le φ x 1 1) (a0 : 0 < a) {m T : ℕ} (hT : m < T) :
    Le φ (x ^ m) (poi T ((m : ℝ) • (x - 1))) (a⁻¹ + a * m) := by
  have key (p : ℝ) (p0 : 0 ≤ p) (p1 : p ≤ 1) (T m : ℕ) :
      Le φ (x ^ m) ((1 + p • (x - 1)) ^ T) (a⁻¹ + a * ((m - T * p) ^ 2 + T * p)) := by
    induction T generalizing m with
    --> hT : m✝ < T  ⊢ Le φ (x ^ m) ((1 + p • (x - 1)) ^ 0) (a⁻¹ + a * ((↑m - ↑0 * p) ^ 2 + ↑0 * p))
    | zero => exact (h.pow' hx .one m).congr (by simp) (by push_cast; field_simp; /-> ⊢ ↑m * a ≤ 1 + a ^ 2 * ((↑m - 0 * p) ^ 2 + 0 * p) -/ nlinarith [sq_nonneg (m * a - 1)])
    | succ T ih =>
      --> ih : ∀ (m : ℕ), Le φ (x ^ m) ((1 + p • (x - 1)) ^ T) (a⁻¹ + a * ((↑m - ↑T * p) ^ 2 + ↑T * p))
      --> ⊢ Le φ (x ^ m) ((1 + p • (x - 1)) ^ (T + 1)) (a⁻¹ + a * ((↑m - ↑(T + 1) * p) ^ 2 + ↑(T + 1) * p))
      obtain _ | m := m
      --> hT : m < T✝
      --> ⊢ Le φ (x ^ 0) ((1 + p • (x - 1)) ^ (T + 1)) (a⁻¹ + a * ((↑0 - ↑(T + 1) * p) ^ 2 + ↑(T + 1) * p))
      · exact ((hx.lazy p0 p1).pow _).mono.weak (by positivity)
      --> ⊢ Le φ (x ^ (m + 1)) ((1 + p • (x - 1)) ^ (T + 1)) (a⁻¹ + a * ((↑(m + 1) - ↑(T + 1) * p) ^ 2 + ↑(T + 1) * p))
      refine ((((ih m).mul hx).smul p0).add ((ih (m + 1)).smul (sub_nonneg.2 p1))).congr ?_ ?_
      --> ⊢ x ^ (m + 1) - (1 + p • (x - 1)) ^ (T + 1) = p • (x * x ^ m) + (1 - p) • x ^ (m + 1) - (p • (x * (1 + p • (x - 1)) ^ T) + (1 - p) • (1 + p • (x - 1)) ^ T)
      · rw [pow_succ _ T]; generalize (1 + p • (x - 1)) ^ T = y; /-> y : Alg C  ⊢ x ^ (m + 1) - y * (1 + p • (x - 1)) = p • (x * x ^ m) + (1 - p) • x ^ (m + 1) - (p • (x * y) + (1 - p) • y) -/ algebra
      --> ⊢ p * (a⁻¹ + a * ((↑m - ↑T * p) ^ 2 + ↑T * p)) + (1 - p) * (a⁻¹ + a * ((↑(m + 1) - ↑T * p) ^ 2 + ↑T * p)) ≤ a⁻¹ + …
      · push_cast; /-> ⊢ … + (1 - p) * (a⁻¹ + a * ((↑m + 1 - ↑T * p) ^ 2 + ↑T * p)) ≤ a⁻¹ + a * ((↑m + 1 - (↑T + 1) * p) ^ 2 + (↑T + 1) * p) -/ nlinarith [sq_nonneg p]
  have T0 : T ≠ 0 := by omega
  rw [poi, smul_smul]
  --> ⊢ Le φ (x ^ m) ((1 + ((↑T)⁻¹ * ↑m) • (x - 1)) ^ T) (a⁻¹ + a * ↑m)
  exact (key _ (by positivity) (inv_mul_le_one_of_le₀ (mod_cast hT.le) T.cast_nonneg) T m).weak (by simp [T0])

omit [Nonempty C] in
/-- An inequality for `r` steps is an inequality for one step, after a perturbation. -/
lemma smooth (hx : Prob x) (hy : Prob y) (x1 : Le φ x 1 1) (y1 : Le φ y 1 1) {r : ℕ} (r0 : r ≠ 0)
    (h : Le φ (x ^ r) (y ^ r) (r * η)) : ∃ ν, Prob ν ∧ Le φ ν 1 r ∧ Le φ (ν * x) (ν * y) η := by
  have i0 : (0 : ℝ) ≤ (r : ℝ)⁻¹ := by positivity
  refine ⟨∑ i ∈ range r, (r : ℝ)⁻¹ • (x ^ i * y ^ (r - 1 - i)),
    .sum (fun i => (hx.pow _).mul (hy.pow _)) (fun _ => i0) (by simp [r0]), ?_, (h.smul i0).congr ?_ (by simp [r0])⟩
  --> ⊢ Le φ (∑ i ∈ range r, (↑r)⁻¹ • (x ^ i * y ^ (r - 1 - i))) 1 ↑r
  · exact (Le.sum (s := range r) fun i hi => (((x1.pow' hx .one i).mul_mul (y1.pow' hy .one (r - 1 - i)) (hy.pow _)
      (Hull.one.pow _)).weak (η' := r) (by rw [mem_range] at hi; norm_cast; omega)).smul i0).congr
      (by simp [← Nat.cast_smul_eq_nsmul ℝ, r0, -nsmul_eq_mul]) (by simp [r0])
  --> ⊢ (∑ i ∈ range r, (↑r)⁻¹ • (x ^ i * y ^ (r - 1 - i))) * x - (∑ i ∈ range r, (↑r)⁻¹ • (x ^ i * y ^ (r - 1 - i))) * y = (↑r)⁻¹ • x ^ r - (↑r)⁻¹ • y ^ r
  · rw [← mul_sub, ← smul_sum, smul_mul_assoc, geom_sum₂_mul, smul_sub]

end
end F

end

section -- F.Tree


/-! A vertex of known colour will be replaced by a tree, whose leaves have known colours. -/

namespace F
open Finset Filter
open Real hiding pi
open scoped BigOperators
noncomputable section
set_option maxHeartbeats 400000

structure Kernel (X : Type) [Fintype X] where
  (col : X → Bool) (w : Bool → Bool → ℝ)
  pos : ∀ c d, 0 < w c d
  le : ∀ c d, w c d ≤ 4
  symm : ∀ c d, w c d = w d c
  row : ∀ c, 𝔼 x, w c (col x) = 1

/-- An edge of kind 0 is ordinary, one of kind 1 is being priced, and a loop of kind 2 removes its vertex from the ambient graph. -/
abbrev Graph (V : Type) := Multiset (ℕ × Sym2 V)

def link {V : Type} (t : ℕ) (u v : V) : ℝ⟦Graph V⟧ := δ {(t, s(u, v))}

namespace Kernel
variable {X B : Type} [Fintype X] [Fintype B] (K : Kernel X) (a : ℝ) (j : ℕ)

def noise (l : Bool → ℝ) (c : Bool) : ℝ := log (𝔼 x, K.w c (K.col x) * exp (l (K.col x)))

/-- The law of the log-likelihoods that a branch of depth `r` gives to the two colours of its parent. -/
def chan : ℕ → ℝ⟦Bool → ℝ⟧
  | 0 => 𝔼 x, δ fun c => log (K.w c (K.col x))
  | r + 1 => ev (fun l => δ (K.noise l)) (bin a j (chan r))

def Quiet : Prop := ∀ ε > 0, ∃ R, ∀ᶠ T : ℕ in atTop, ∃ r ≤ R,
  ev (fun l => |exp (l true) - exp (l false)|) (K.chan (5 / T) T r) ≤ ε

def tree : ℕ → Bool → ℕ → X × B → ℝ⟦Graph (X × B)⟧
  | 0, c, t, u => 𝔼 v, K.w c (K.col (Prod.fst v)) • link t u v
  | r + 1, c, t, u => 𝔼 x, K.w c (K.col x) • 𝔼 v, link t u v * link 2 v v * bin a j (tree r (K.col x) 0 v)

variable {a j} [Nonempty X] [Nonempty B]

lemma exp_noise (l c) : exp (K.noise l c) = 𝔼 x, K.w c (K.col x) * exp (l (K.col x)) :=
  exp_log (expect_pos (fun _ _ => mul_pos (K.pos ..) (exp_pos _)) univ_nonempty)

omit [Nonempty X] in
lemma ev_chan (Φ : _ → ℝ) (r) : ev Φ (K.chan a j (r + 1)) = ev (fun l => Φ (K.noise l)) (bin a j (K.chan a j r)) :=
  lin_eq (ev Φ ∘ₗ ev _) _ (by simp) _

lemma ev_bin (f : (Bool → ℝ) → ℝ) (hf : ∀ l k, f (l + k) = f l + f k) (x) :
    ev (fun l => exp (f l)) (bin a j x) = bin a j (ev (fun l => exp (f l)) x) := by
  obtain ⟨g, h⟩ := ev_hom (fun l => exp (f l)) (by simpa using hf 0 0) (by simp [hf, exp_add])
  --> g : ℝ⟦Bool → ℝ⟧ →ₐ[ℝ] ℝ;  h : ∀ (x : ℝ⟦Bool → ℝ⟧), (ev fun l => rexp (f l)) x = g x
  simp [h, bin]

lemma mass (r c) : ev (fun l => exp (l c)) (K.chan a j r) = 1 := by
  induction r generalizing c with
  --> ⊢ (ev fun l => rexp (l c)) (K.chan a j 0) = 1
  | zero => simp [chan, map_ex, exp_log, K.pos, K.row]
  | succ r ih =>
    --> ih : ∀ (c : Bool), (ev fun l => rexp (l c)) (K.chan a j r) = 1
    --> ⊢ (ev fun l => rexp (l c)) (K.chan a j (r + 1)) = 1
    rw [ev_chan, lin_eq _ (𝔼 x, K.w c (K.col x) • ev fun l : _ → ℝ => exp (l (K.col x)))]
    --> ⊢ (𝔼 x, K.w c (K.col x) • ev fun l => rexp (l (K.col x))) (bin a j (K.chan a j r)) = 1
    · simpa [expect, ev_bin, ih, bin.eq_1 a j (1 : ℝ)] using K.row c
    --> ⊢ ∀ (H : Bool → ℝ), (ev fun l => rexp (K.noise l c)) (δ H) = (𝔼 x, K.w c (K.col x) • ev fun l => rexp (l (K.col x))) (δ H)
    · simp [exp_noise, expect]

variable (a0 : 0 ≤ a) (a1 : a ≤ 1)
include a0 a1

lemma prob_chan : ∀ r, Prob (K.chan a j r)
  | 0 => .expect fun _ => prob_δ _
  | r + 1 => (((prob_chan r).lazy a0 a1).pow j).map _ (Set.forall_mem_range.2 fun _ => ⟨_, (ev_δ (δ ∘ _) _).symm⟩)

lemma prob_tree : ∀ r {c t} {u : X × B}, Prob (K.tree a j r c t u)
  | 0, c, _, _ => .avg (fun _ => prob_δ _) (fun _ => (K.pos ..).le) (by simp [expect_pair, K.row])
  | r + 1, c, _, _ => .avg (fun _ => .expect fun _ => ((prob_δ _).mul (prob_δ _)).mul (((prob_tree r).lazy a0 a1).pow j))
    (fun _ => (K.pos ..).le) (K.row c)

lemma unfold_tree {ψ η} (η0 : 0 ≤ η) (hj : j * a ≤ 5) (h : ∀ c t (u : X × B), Le ψ (K.tree a j 0 c t u) (K.tree a j 1 c t u) η)
    (r c t u) : Le ψ (K.tree a j 0 c t u) (K.tree a j r c t u) (6 ^ r * η) := by
  induction r generalizing c t u with
  --> ⊢ Le ψ (K.tree a j 0 c t u) (K.tree a j 0 c t u) (6 ^ 0 * η)
  | zero => exact (Le.refl _).weak (by simpa)
  | succ r ih =>
    --> ih : ∀ (c : Bool) (t : ℕ) (u : X × B), Le ψ (K.tree a j 0 c t u) (K.tree a j r c t u) (6 ^ r * η)
    --> ⊢ Le ψ (K.tree a j 0 c t u) (K.tree a j (r + 1) c t u) (6 ^ (r + 1) * η)
    refine ((h c t u).trans (.ex fun x => .smul (.ex fun v => .mul (((ih _ _ _).step a0).pow' ((K.prob_tree a0 a1 0).lazy a0 a1)
      ((K.prob_tree a0 a1 r).lazy a0 a1) j) ((prob_δ _).mul (prob_δ _))) (K.pos ..).le)).weak ?_
    --> ⊢ η + 𝔼 e, K.w c (K.col e) * 𝔼 e, ↑j * (a * (6 ^ r * η)) ≤ 6 ^ (r + 1) * η
    grw [← expect_mul, K.row, Fintype.expect_const, ← mul_assoc (j : ℝ), hj]
    --> ⊢ η + 1 * (5 * (6 ^ r * η)) ≤ 6 ^ (r + 1) * η
    linear_combination η * one_le_pow₀ (n := r) (show (1 : ℝ) ≤ 6 by simp)

/-- The tree can be simulated from the channel. -/
lemma simulate {T} (hj : j ≤ T) {F : Graph (X × B) → ℝ} (hF : ∀ H, |F H| ≤ 1) (r c d t u) :
    Le (ev F) (K.tree a j r c t u) (K.tree a j r d t u) (ev (fun l => |exp (l true) - exp (l false)|) (K.chan a T r)) := by
  let G := ℝ⟦Graph (X × B)⟧
  let S : Submonoid (ℝ⟦Bool → ℝ⟧ × (Bool → G)) := {
    carrier := {x | ∃ l H, x = (δ l, fun c => exp (l c) • δ H)}
    one_mem' := ⟨0, 0, by simp; /-> ⊢ 1 = (1, fun c => 1) -/ rfl⟩
    mul_mem' := by
      --> ⊢ ∀ {a b : ℝ⟦Bool → ℝ⟧ × (Bool → G)}, a ∈ {x | ∃ l H, x = (δ l, fun c => rexp (l c) • δ H)} → b ∈ {x | ∃ l H, x = (δ l, fun c => rexp (l c) • δ H)} → a * b ∈ {x | ∃ l H, x = (δ l, fun c => rexp (l c) • δ H)}
      rintro _ _ ⟨l, H, rfl⟩ ⟨l', H', rfl⟩
      --> l : Bool → ℝ;  H : Graph (X × B);  l' : Bool → ℝ;  H' : Graph (X × B)
      --> ⊢ (δ l, fun c => rexp (l c) • δ H) * (δ l', fun c => rexp (l' c) • δ H') ∈ …
      exact ⟨l' + l, H + H', by simp [δ_mul, funext_iff, exp_add, mul_smul, add_comm l]⟩ }
  have mem (H) : Hull S (1, fun _ => δ H) := .mem ⟨0, H, by simp⟩
  --> mem : ∀ (H : Graph (X × B)), Hull S (1, fun x => δ H)
  have key (t u) : Hull S (K.chan a T r, (K.tree a j r · t u)) := by
    have ex {E : Type} [Fintype E] (f : E → ℝ⟦Bool → ℝ⟧) (g : E → Bool → G) : 𝔼 e, (f e, g e) = (𝔼 e, f e, fun c => 𝔼 e, g e c) := by
      simp [expect, Prod.ext_iff, Prod.fst_sum, Prod.snd_sum, funext_iff]
    induction r generalizing t u with
    | zero =>
      --> ⊢ Hull S (K.chan a T 0, fun x => K.tree a j 0 x t u)
      simpa [ex, chan, tree, link, exp_log, K.pos, expect_pair] using
        Hull.expect (S := S) fun v : X × B => .mem ⟨fun c => log (K.w c (K.col v.1)), {(t, s(u, v))}, rfl⟩
    | succ r ih =>
      --> ih : ∀ (t : ℕ) (u : X × B), Hull S (K.chan a T r, fun x => K.tree a j r x t u)
      --> ⊢ Hull S (K.chan a T (r + 1), fun x => K.tree a j (r + 1) x t u)
      have one := (K.prob_chan (j := T) a0 a1 r).map (S' := S) (.prod .id (.pi fun c => (ev fun l => exp (l c)).smulRight 1))
        (Set.forall_mem_range.2 fun l => ⟨l, 0, by simp [funext_iff]⟩)
      --> one : Hull S ((LinearMap.id.prod (LinearMap.pi fun c => (ev fun l => rexp (l c)).smulRight 1)) (K.chan a T r))
      have all (v) : Hull S (bin a T (K.chan a T r), fun c => link t u v * link 2 v v * bin a j (K.tree a j r c 0 v)) := by
        convert (((mem {(t, s(u, v))}).mul (mem {(2, s(v, v))})).mul (((ih 0 v).lazy a0 a1).pow j)).mul
          ((one.lazy a0 a1).pow (T - j)) using 1
        --> ⊢ … = (1, fun x => δ {(t, s(u, v))}) * (1, fun x => δ {(2, s(v, v))}) * (1 + a • ((K.chan a T r, fun x => K.tree a j r x 0 v) - 1)) ^ j * (1 + a • ((LinearMap.id.prod (LinearMap.pi fun c => (ev fun l => rexp (l c)).smulRight 1)) (K.chan a T r) - 1)) ^ (T - j)
        simp [Prod.ext_iff, funext_iff, bin, ← pow_add, hj, link, mass]
      convert (Hull.expect all).map (S' := S) (.prodMap (ev fun l => δ (K.noise l))
        (.pi fun c => 𝔼 x, K.w c (K.col x) • .proj (K.col x))) ?_ using 1
      --> ⊢ … = ((ev fun l => δ (K.noise l)).prodMap (LinearMap.pi fun c => 𝔼 x, K.w c (K.col x) • LinearMap.proj (K.col x))) (𝔼 e, (bin a T (K.chan a T r), fun c => link t u e * link 2 e e * bin a j (K.tree a j r c 0 e)))
      · rw [ex]; /-> ⊢ … = … (𝔼 e, bin a T (K.chan a T r), fun c => 𝔼 e, …) -/ simp [chan, tree, funext_iff, expect.eq_1 (ι := X)]
      --> ⊢ ∀ a ∈ S, ((ev fun l => δ (K.noise l)).prodMap (LinearMap.pi fun c => 𝔼 x, K.w c (K.col x) • LinearMap.proj (K.col x))) a ∈ S
      rintro _ ⟨l, H, rfl⟩
      --> l : Bool → ℝ;  H : Graph (X × B)  ⊢ … (δ l, fun c => rexp (l c) • δ H) ∈ S
      exact ⟨K.noise l, H, by simp [funext_iff, exp_noise, expect, sum_smul, mul_smul]⟩
  refine .of fun H => ?_
  --> H : Graph (X × B)
  --> ⊢ (ev F) (δ H * K.tree a j r c t u) ≤ (ev F) (δ H * K.tree a j r d t u) + … (K.chan a T r)
  have := key t u (ev F ∘ₗ .mulLeft ℝ (δ H) ∘ₗ (.proj c - .proj d) ∘ₗ .snd ℝ _ (Bool → G) -
    ev (fun l : _ → ℝ => |exp (l true) - exp (l false)|) ∘ₗ .fst ℝ _ _) 0 (by
      --> ⊢ ∀ a ∈ S, (ev F ∘ₗ LinearMap.mulLeft ℝ (δ H) ∘ₗ (LinearMap.proj c - LinearMap.proj d) ∘ₗ LinearMap.snd ℝ ℝ⟦Bool → ℝ⟧ (Bool → G) - … ∘ₗ LinearMap.fst ℝ ℝ⟦Bool → ℝ⟧ (Bool → G)) a ≤ 0
      rintro _ ⟨l, H', rfl⟩
      --> l : Bool → ℝ;  H' : Graph (X × B)  ⊢ … (δ l, fun c => rexp (l c) • δ H') ≤ 0
      suffices (exp (l c) - exp (l d)) * F (H + H') ≤ |exp (l true) - exp (l false)| by simpa [δ_mul, ← sub_smul]
      grw [le_abs_self (_ * _), abs_mul, hF]
      --> ⊢ |rexp (l c) - rexp (l d)| * 1 ≤ |rexp (l true) - rexp (l false)|
      cases c <;> cases d <;> simp [abs_sub_comm])
  --> this : (ev F ∘ₗ LinearMap.mulLeft ℝ (δ H) ∘ₗ (LinearMap.proj c - LinearMap.proj d) ∘ₗ LinearMap.snd ℝ ℝ⟦Bool → ℝ⟧ (Bool → G) - (ev fun l => |rexp (l true) - rexp (l false)|) ∘ₗ LinearMap.fst ℝ ℝ⟦Bool → ℝ⟧ (Bool → G)) (K.chan a T r, fun x => K.tree a j r x t u) ≤ 0
  simpa [mul_sub, add_comm] using this

end Kernel
end
end F

end

section -- F.Chan


/-! Non-reconstruction. The Hellinger integrals of the channel increase, and a certificate shows that they cannot stall. -/

namespace F.Kernel
open Finset Filter
open Real hiding pi
open scoped BigOperators
noncomputable section

def hel (j : ℕ) (l : Bool → ℝ) : ℝ := exp (j / 8 * l true + (1 - j / 8) * l false)

def info (j : ℕ) (l : Bool → ℝ) : ℝ := j / 8 * exp (l true) + (1 - j / 8) * exp (l false) - hel j l

def Cave (Φ : (Bool → ℝ) → ℝ) : Prop := ∀ l, ∃ p : (Bool → ℝ) →ₗ[ℝ] ℝ, Φ l = p (exp ∘ l) ∧ ∀ k, Φ k ≤ p (exp ∘ k)

lemma cave_hel {j} (hj : j < 8) : Cave (hel j) ∧ ∀ l, 0 ≤ info j l := by
  have h (l) : hel j l ≤ j / 8 * exp (l true) + (1 - j / 8) * exp (l false) :=
    convexOn_exp.2 trivial trivial (by positivity) (by rify at hj; linarith) (add_sub_cancel ..)
  refine ⟨fun l => ⟨hel j l • ((j / 8 / exp (l true)) • .proj true + ((1 - j / 8) / exp (l false)) • .proj false),
    by simp; ring, fun k => ?_⟩, fun l => sub_nonneg.2 (h l)⟩
  --> l k : Bool → ℝ
  --> ⊢ hel j k ≤ (hel j l • ((↑j / 8 / rexp (l true)) • LinearMap.proj true + ((1 - ↑j / 8) / rexp (l false)) • LinearMap.proj false)) (rexp ∘ k)
  refine le_of_eq_of_le ?_ ((mul_le_mul_of_nonneg_left (h (k - l)) (show 0 ≤ hel j l from exp_nonneg _)).trans_eq ?_)
  --> ⊢ hel j k = hel j l * hel j (k - l)
  · simp [hel, ← exp_add]; /-> ⊢ ↑j / 8 * k true + (1 - ↑j / 8) * k false = ↑j / 8 * l true + (1 - ↑j / 8) * l false + (↑j / 8 * (k true - l true) + (1 - ↑j / 8) * (k false - l false)) -/ ring
  --> ⊢ hel j l * (↑j / 8 * rexp ((k - l) true) + (1 - ↑j / 8) * rexp ((k - l) false)) = …
  · simp [exp_sub]; /-> ⊢ hel j l * (↑j / 8 * (rexp (k true) / rexp (l true)) + (1 - ↑j / 8) * (rexp (k false) / rexp (l false))) = hel j l * (↑j / 8 / rexp (l true) * rexp (k true)) + hel j l * ((1 - ↑j / 8) / rexp (l false) * rexp (k false)) -/ ring

variable {X : Type} [Fintype X] [Nonempty X] (K : Kernel X) {a : ℝ} {T : ℕ}

lemma degrade (a0 : 0 ≤ a) (a1 : a ≤ 1) (r) {Φ} (h : Cave Φ) : ev Φ (bin a T (K.chan a T r)) ≤ ev Φ (bin a T (K.chan a T (r + 1))) := by
  have key {Φ} (h : Cave Φ) : ev Φ (K.chan a T r) ≤ ev Φ (K.chan a T (r + 1)) := by
    let n : (Bool → ℝ) →ₗ[ℝ] Bool → ℝ := 𝔼 x, .smulRight (.proj (K.col x) : (Bool → ℝ) →ₗ[ℝ] ℝ) (K.w · (K.col x))
    have e (l) : exp ∘ K.noise l = n (exp ∘ l) := by ext; /-> x✝ : Bool  ⊢ (rexp ∘ K.noise l) x✝ = n (rexp ∘ l) x✝ -/ simp [n, exp_noise, expect, mul_comm]
    rw [ev_chan]
    --> ⊢ (ev Φ) (K.chan a T r) ≤ (ev fun l => Φ (K.noise l)) (bin a T (K.chan a T r))
    match r with
    | r + 1 =>
      --> ⊢ (ev Φ) (K.chan a T (r + 1)) ≤ (ev fun l => Φ (K.noise l)) (bin a T (K.chan a T (r + 1)))
      rw [ev_chan]
      --> ⊢ (ev fun l => Φ (K.noise l)) (bin a T (K.chan a T r)) ≤ …
      exact degrade a0 a1 r fun l => (h (K.noise l)).elim fun p a => ⟨p ∘ₗ n, by simp [← e, a]⟩
    | 0 =>
      --> ⊢ (ev Φ) (K.chan a T 0) ≤ (ev fun l => Φ (K.noise l)) (bin a T (K.chan a T 0))
      refine le_of_eq_of_le ?_ (((((K.prob_chan a0 a1 0).lazy a0 a1).pow T).le
        (ψ := 𝔼 x, Φ (fun c => log (K.w c (K.col x))) • ev fun l : _ → ℝ => exp (l (K.col x))) fun l => ?_).trans_eq (add_zero _))
      --> ⊢ (ev Φ) (K.chan a T 0) = (𝔼 x, (Φ fun c => log (K.w c (K.col x))) • ev fun l => rexp (l (K.col x))) ((1 + a • (K.chan a T 0 - 1)) ^ T)
      · rw [← bin]; simp [expect, ev_bin, mass, bin.eq_1 a T (1 : ℝ)]; /-> ⊢ (ev Φ) (K.chan a T 0) = (↑(Fintype.card X))⁻¹ • ∑ x, Φ fun c => log (K.w c (K.col x)) -/ simp [chan, expect, map_nnrat_smul]
      --> l : Bool → ℝ
      --> ⊢ (𝔼 x, (Φ fun c => log (K.w c (K.col x))) • ev fun l => rexp (l (K.col x))) (δ l) ≤ (ev fun l => Φ (K.noise l)) (δ l) + 0
      obtain ⟨p, a, b⟩ := h (K.noise l)
      --> a0 : 0 ≤ a✝;  a1 : a✝ ≤ 1;  p : (Bool → ℝ) →ₗ[ℝ] ℝ;  a : Φ (K.noise l) = p (rexp ∘ K.noise l)
      --> b : ∀ (k : Bool → ℝ), Φ k ≤ p (rexp ∘ k)
      simpa [a, e, n, expect, map_nnrat_smul, Function.comp_def, exp_log, K.pos, mul_comm, -Function.comp_apply] using
        expect_mono fun x => mul_le_mul_of_nonneg_right (b fun c => log (K.w c (K.col x))) (exp_nonneg (l (K.col x)))
  have le : Le (ev Φ) (K.chan a T r) (K.chan a T (r + 1)) 0 := .of fun H => by
    --> H : Bool → ℝ  ⊢ (ev Φ) (δ H * K.chan a T r) ≤ (ev Φ) (δ H * K.chan a T (r + 1)) + 0
    have e (l) : exp ∘ H * exp ∘ l = exp ∘ (H + l) := funext fun _ => (exp_add ..).symm
    simpa only [ev_shift, add_zero] using key fun l => (h (H + l)).elim fun p a => ⟨p ∘ₗ .mulLeft ℝ (exp ∘ H), by simpa [e] using a.1,
      by simp [e, a]⟩
  simpa [bin] using ((le.step a0).pow' ((K.prob_chan a0 a1 _).lazy a0 a1) ((K.prob_chan a0 a1 _).lazy a0 a1) T).le

lemma bin_exp {x : ℝ} (x0 : 0 ≤ x) (x1 : x ≤ 5) (hT : (5 : ℝ) ≤ T) : exp (-x) - (1 - x / T) ^ T ≤ 25 / T := by
  have a : x / T ≤ 1 := div_le_one_of_le₀ (x1.trans hT) (by simp)
  have b : 0 ≤ x / T := by positivity
  grw [show -x = T * -(x / T) by field, exp_nat_mul, le_abs_self (_ - _), abs_pow_sub_pow_le, sub_eq_add_neg 1, ← sub_sub,
    abs_exp_sub_one_sub_id_le (by rwa [abs_neg, abs_of_nonneg b]), max_le (c := 1) (by simpa) (abs_le.2 ⟨by linarith, by linarith⟩), neg_sq, x1]
  --> ⊢ (5 / ↑T) ^ 2 * ↑T * 1 ^ (T - 1) ≤ 25 / ↑T
  apply le_of_eq; /-> ⊢ (5 / ↑T) ^ 2 * ↑T * 1 ^ (T - 1) = 25 / ↑T -/ field

theorem quiet_of {θ : ℝ} (θ0 : 0 < θ) (h : ∀ Λ : ℕ → ℝ, (∀ j < 8, 0 ≤ Λ j ∧ Λ j ≤ 5) → ∃ c d : ℕ → ℝ, (∀ j < 8, c j ≤ 1) ∧
    ∑ j ∈ range 8, (c j * (1 - exp (-Λ j)) + d j * Λ j) ≤ 0 ∧ ∀ l, ∀ ε > 0,
      θ * ε * (|exp (K.noise l true) - exp (K.noise l false)| - ε * (exp (l true) + exp (l false))) ≤
        ∑ j ∈ range 8, (c j * info j l + d j * (5 * info j (K.noise l)))) : K.Quiet := by
  intro ε ε0
  --> ε : ℝ;  ε0 : ε > 0
  --> ⊢ ∃ R, ∀ᶠ (T : ℕ) in atTop, ∃ r ≤ R, (ev fun l => |rexp (l true) - rexp (l false)|) (K.chan (5 / ↑T) T r) ≤ ε
  have d0 : 0 < θ * ε ^ 2 / 16 := by positivity
  obtain ⟨R, hR⟩ := exists_lt_nsmul d0 8
  --> R : ℕ;  hR : 8 < R • (θ * ε ^ 2 / 16)
  use R
  --> ⊢ ∀ᶠ (T : ℕ) in atTop, ∃ r ≤ R, (ev fun l => |rexp (l true) - rexp (l false)|) (K.chan (5 / ↑T) T r) ≤ ε
  filter_upwards [tendsto_natCast_atTop_atTop.eventually_ge_atTop (5 : ℝ), (tendsto_const_div_atTop_nhds_zero_nat 200).eventually_le_const d0]
    with T T1 T2
  --> T : ℕ;  T1 : 5 ≤ ↑T;  T2 : 200 / ↑T ≤ θ * ε ^ 2 / 16
  have a0 : (0 : ℝ) ≤ 5 / T := by positivity
  have a1 := div_le_one_of_le₀ T1 T.cast_nonneg
  --> a1 : 5 / ↑T ≤ 1
  by_contra! big
  --> big : ∀ r ≤ R, ε < (ev fun l => |rexp (l true) - rexp (l false)|) (K.chan (5 / ↑T) T r)  ⊢ False
  let W (r) := bin (5 / T) T (K.chan (5 / T) T r)
  have m (r c) : ev (fun l => exp (l c)) (W r) = 1 := by simp [W, ev_bin, mass, bin.eq_1 _ T (1 : ℝ)]
  have I {x} (p : Prob x) (m : ∀ c, ev (fun l : _ → ℝ => exp (l c)) x = 1) {j} (hj : j < 8) :
      ev (hel j) x = 1 - ev (info j) x ∧ 0 ≤ ev (info j) x ∧ 0 ≤ ev (hel j) x := by
    have pos {Φ : _ → ℝ} (h : ∀ l, 0 ≤ Φ l) : 0 ≤ ev Φ x := by simpa using p.le (ψ := 0) (χ := ev Φ) (η := 0) (by simpa)
    refine ⟨?_, pos (cave_hel hj).2, pos fun _ => exp_nonneg _⟩
    --> ⊢ (ev (hel j)) x = 1 - (ev (info j)) x
    rw [lin_eq (ev (info j)) ((j / 8 : ℝ) • ev (fun l : _ → ℝ => exp (l true)) + (1 - j / 8 : ℝ) • ev (fun l : _ → ℝ => exp (l false)) - ev (hel j))]
      <;> simp [m, info]
  have I₁ (r) {j} := I (j := j) (K.prob_chan (j := T) a0 a1 r) (K.mass r)
  --> I₁ : ∀ (r : ℕ) {j : ℕ}, j < 8 → (ev (hel j)) (K.chan (5 / ↑T) T r) = 1 - (ev (info j)) (K.chan (5 / ↑T) T r) ∧ 0 ≤ (ev (info j)) (K.chan (5 / ↑T) T r) ∧ 0 ≤ (ev (hel j)) (K.chan (5 / ↑T) T r)
  have I₂ (r) {j} := I (j := j) (x := W r) (((K.prob_chan a0 a1 r).lazy a0 a1).pow T) (m r)
  --> I₂ : ∀ (r : ℕ) {j : ℕ}, j < 8 → (ev (hel j)) (W r) = 1 - (ev (info j)) (W r) ∧ 0 ≤ (ev (info j)) (W r) ∧ 0 ≤ (ev (hel j)) (W r)
  have main (r) (hr : r ≤ R) : r • (θ * ε ^ 2 / 16) ≤ ∑ j ∈ range 8, ev (hel j) (W r) := by
    induction r with
    --> hr : 0 ≤ R  ⊢ 0 • (θ * ε ^ 2 / 16) ≤ ∑ j ∈ range 8, (ev (hel j)) (W 0)
    | zero => simpa using sum_nonneg fun j h => (I₂ 0 (mem_range.1 h)).2.2
    | succ r ih =>
    --> ih : r ≤ R → r • (θ * ε ^ 2 / 16) ≤ ∑ j ∈ range 8, (ev (hel j)) (W r);  hr : r + 1 ≤ R
    --> ⊢ (r + 1) • (θ * ε ^ 2 / 16) ≤ ∑ j ∈ range 8, (ev (hel j)) (W (r + 1))
    let Λ (j) := 5 * ev (info j) (K.chan (5 / T) T (r + 1))
    have hΛ (j) (hj : j < 8) : 0 ≤ Λ j ∧ Λ j ≤ 5 := by obtain ⟨_, _, _⟩ := I₁ (r + 1) hj; /-> left✝¹ : (ev (hel j)) (K.chan (5 / ↑T) T (r + 1)) = 1 - (ev (info j)) (K.chan (5 / ↑T) T (r + 1));  left✝ : 0 ≤ (ev (info j)) (K.chan (5 / ↑T) T (r + 1));  right✝ : 0 ≤ (ev (hel j)) (K.chan (5 / ↑T) T (r + 1)) -/ constructor <;> simp only [Λ] <;> linarith
    obtain ⟨c, d, c1, h1, h2⟩ := h Λ hΛ
    --> c d : ℕ → ℝ;  c1 : ∀ j < 8, c j ≤ 1;  h1 : ∑ j ∈ range 8, (c j * (1 - rexp (-Λ j)) + d j * Λ j) ≤ 0
    --> h2 : ∀ (l : Bool → ℝ), ∀ ε > 0, θ * ε * (|rexp (K.noise l true) - rexp (K.noise l false)| - ε * (rexp (l true) + rexp (l false))) ≤ ∑ j ∈ range 8, (c j * info j l + d j * (5 * info j (K.noise l)))
    have h3 := Hull.le (x := W r) (((K.prob_chan a0 a1 r).lazy a0 a1).pow T) (η := 0)
      (ψ := (θ * (ε / 4)) • (ev (fun l => |exp (K.noise l true) - exp (K.noise l false)|) - (ε / 4) • ∑ c, ev fun l : Bool → ℝ => exp (l c)))
      (χ := ∑ j ∈ range 8, (c j • ev (info j) + d j • (5 : ℝ) • ev fun l => info j (K.noise l)))
      fun l => by simpa [-smul_add] using h2 l (ε / 4) (by positivity)
    --> h3 : ((θ * (ε / 4)) • ((ev fun l => |rexp (K.noise l true) - rexp (K.noise l false)|) - (ε / 4) • ∑ c, ev fun l => rexp (l c))) (W r) ≤ (∑ j ∈ range 8, (c j • ev (info j) + d j • 5 • ev fun l => info j (K.noise l))) (W r) + 0
    have h4 : ∑ j ∈ range 8, (c j * ev (info j) (W r) + d j * Λ j) ≤
        ∑ j ∈ range 8, (c j * (1 - exp (-Λ j)) + d j * Λ j + (ev (hel j) (W (r + 1)) - ev (hel j) (W r) + 25 / T)) := sum_le_sum fun j hj => by
      --> j : ℕ;  hj : j ∈ range 8
      --> ⊢ c j * (ev (info j)) (W r) + d j * Λ j ≤ c j * (1 - rexp (-Λ j)) + d j * Λ j + ((ev (hel j)) (W (r + 1)) - (ev (hel j)) (W r) + 25 / ↑T)
      rw [mem_range] at hj
      --> hj : j < 8
      have e : ev (hel j) (W (r + 1)) = (1 - Λ j / T) ^ T :=
        (ev_bin _ (fun _ _ => by simp; ring) _).trans ((congrArg _ (I₁ _ hj).1).trans (congrArg (· ^ T) (by ring)))
      have a := (K.degrade a0 a1 r (cave_hel hj).1).trans (e.trans_le (one_sub_div_pow_le_exp_neg ((hΛ j hj).2.trans T1)))
      --> a : (ev (hel j)) (bin (5 / ↑T) T (K.chan (5 / ↑T) T r)) ≤ rexp (-Λ j)
      linear_combination mul_le_of_le_one_left (sub_nonneg.2 a) (c1 j hj) + bin_exp (hΛ j hj).1 (hΛ j hj).2 T1 - e + c j * (I₂ r hj).1
    simp [show ∀ j, 5 * ev (fun l => info j (K.noise l)) (W r) = Λ j from fun _ => by rw [← ev_chan], m, -smul_add] at h3
    --> h3 : θ * (ε / 4) * (… (W r) - ε / 4 * (1 + 1)) ≤ ∑ x ∈ range 8, (c x * (ev (info x)) (W r) + d x * Λ x)
    have h5 := big _ hr
    --> h5 : ε < (ev fun l => |rexp (l true) - rexp (l false)|) (K.chan (5 / ↑T) T (r + 1))
    rw [ev_chan] at h5
    --> h5 : ε < (ev fun l => |rexp (K.noise l true) - rexp (K.noise l false)|) (bin (5 / ↑T) T (K.chan (5 / ↑T) T r))
    conv_rhs at h4 => rw [sum_add_distrib]; right; simp [sum_add_distrib]
    --> h4 : … ≤ ∑ x ∈ range 8, (c x * (1 - rexp (-Λ x)) + d x * Λ x) + (∑ x ∈ range 8, (ev (hel x)) (W (r + 1)) - ∑ x ∈ range 8, (ev (hel x)) (W r) + 8 * (25 / ↑T))
    linear_combination h1 + h3 + h4 + θ * (ε / 4) * h5 + ih (by omega) + T2
  refine hR.not_ge ((main R le_rfl).trans ((sum_le_card_nsmul _ _ 1 fun j h => ?_).trans (by simp)))
  --> j : ℕ;  h : j ∈ range 8  ⊢ (ev (hel j)) (W R) ≤ 1
  simp [I₂ R (mem_range.1 h)]

end
end F.Kernel

end

section -- F.Quiet



/-! The samplers have the right laws, and the planted kernel is quiet. -/

namespace F
open Finset Numerics
open Real hiding pi
open scoped BigOperators
noncomputable section
set_option maxHeartbeats 400000

abbrev model : Model := ⟨fn, fQ, frate, fkind, ftype, fkid, fleg, fparent⟩

lemma col_lt (j) : fcol j < 2 := by unfold fcol; /-> ⊢ (if j < fa then 1 else 0) < 2 -/ split_ifs <;> simp

lemma exists_cell {g : ℕ → ℝ} {x : ℝ} {J : ℕ} (h0 : g 0 ≤ x) (h : x < g J) : ∃ i < J, g i ≤ x ∧ x < g (i + 1) := by
  induction J with
  --> h : x < g 0  ⊢ ∃ i < 0, g i ≤ x ∧ x < g (i + 1)
  | zero => linarith
  | succ J ih =>
    --> ih : x < g J → ∃ i < J, g i ≤ x ∧ x < g (i + 1);  h : x < g (J + 1)
    --> ⊢ ∃ i < J + 1, g i ≤ x ∧ x < g (i + 1)
    obtain k | k := le_or_gt (g J) x
    --> k : g J ≤ x
    exacts [⟨J, by omega, k, h⟩, (ih k).imp fun _ a => ⟨by omega, a.2⟩]

lemma col_eq (j) : (decide (j < fa)).toNat = fcol j := by unfold fcol; /-> ⊢ (decide (j < fa)).toNat = if j < fa then 1 else 0 -/ grind

lemma le_peak {x y z : ℝ} (c d) (h : x ≤ z ∧ z ≤ y) : c * (1 - exp (-z)) + d * z ≤ fpeak c d x y := by
  obtain ⟨t, t0, rfl⟩ := exists_nonneg_add_of_le h.1
  --> t : ℝ;  t0 : 0 ≤ t;  h : x ≤ x + t ∧ x + t ≤ y
  --> ⊢ c * (1 - rexp (-(x + t))) + d * (x + t) ≤ fpeak c d x y
  have a := add_one_le_exp (-t)
  --> a : -t + 1 ≤ rexp (-t)
  have b := mul_le_mul_of_nonneg_left (add_one_le_exp t) (exp_nonneg (-t))
  --> b : rexp (-t) * (t + 1) ≤ rexp (-t) * rexp t
  rw [← exp_add, neg_add_cancel, exp_zero] at b
  --> b : rexp (-t) * (t + 1) ≤ 1
  have k : c * (1 - t - exp (-t)) ≤ |c| * (t * t) := by grw [le_abs_self (c * _), abs_mul]; gcongr; /-> ⊢ |1 - t - rexp (-t)| ≤ t * t -/ exact abs_le.2 ⟨by nlinarith, by nlinarith⟩
  grw [fpeak, ← le_sub_iff_add_le'.2 h.2, ← le_max_right, neg_add, exp_add]
  --> ⊢ c * (1 - rexp (-x) * rexp (-t)) + d * (x + t) ≤ c * (1 - rexp (-x)) + d * x + t * (rexp (-x) * (c + |c| * (y - x)) + d)
  linear_combination exp (-x) * k + exp (-x) * |c| * t * h.2

def fval (k p q) := fcentre k (fX p - fY p) (fY q) (fS (fX q) (fY p))

def frad (k p q) := fhull k (fX p - fY p) (fX q - fY q) (fY p) (fS (fX p) (fY q)) - |fval k p q|

variable [Ok]

instance : NeZero fn := .of_pos Ok.basic.2.1

instance : NeZero fQ := .of_pos Ok.basic.1

lemma pick_law {l} (hl : l ≤ 4 * fK) (F : ℕ → ℝ) : 𝔼 r : Fin fQ, F (fpick l r) = ∑ j ∈ range (fsize l), fw l j * F j := by
  obtain ⟨h0, h1, h⟩ := Ok.cdf l (by omega)
  --> h0 : fcdf l 0 = 0;  h1 : fcdf l (fsize l) = fQ;  h : ∀ j < fsize l, fcdf l j ≤ fcdf l (j + 1)
  have mono (i j) (k : i ≤ j) : j ≤ fsize l → fcdf l i ≤ fcdf l j := by
    induction k with
    --> ⊢ i ≤ fsize l → fcdf l i ≤ fcdf l i
    | refl => simp
    --> a✝ : i.le m✝;  ih : m✝ ≤ fsize l → fcdf l i ≤ fcdf l m✝
    --> ⊢ m✝.succ ≤ fsize l → fcdf l i ≤ fcdf l m✝.succ
    | step _ ih => exact fun a => (ih (by omega)).trans (h _ a)
  have pick {j r} (hj : j < fsize l) (hr : fcdf l j ≤ r ∧ r < fcdf l (j + 1)) : fpick l r = j := by
    have u (i) (a : i < fsize l ∧ fcdf l i ≤ r ∧ r < fcdf l (i + 1)) : i = j := by
      have := mono (i + 1) j
      --> this : i + 1 ≤ j → j ≤ fsize l → fcdf l (i + 1) ≤ fcdf l j
      have := mono (j + 1) i
      --> this : j + 1 ≤ i → i ≤ fsize l → fcdf l (j + 1) ≤ fcdf l i
      omega
    refine ite_eq_iff'.2 ⟨u _, fun _ => ?_⟩
    --> ⊢ fexact l r = j
    refine ite_eq_iff'.2 ⟨u _, fun _ => (sum_eq_single_of_mem j (mem_range.2 hj) fun i hi k => ?_).trans (if_pos hr)⟩
    --> x✝ : ¬(fguess l r < fsize l ∧ fcdf l (fguess l r) ≤ r ∧ r < fcdf l (fguess l r + 1));  i : ℕ
    --> hi : i ∈ range (fsize l);  k : i ≠ j  ⊢ (if fcdf l i ≤ r ∧ r < fcdf l (i + 1) then i else 0) = 0
    exact if_neg fun a => k (u i ⟨mem_range.1 hi, a⟩)
  have key (m) (hm : m ≤ fsize l) : ∑ r ∈ range (fcdf l m), F (fpick l r) = ∑ j ∈ range m, fgap l j * F j := by
    induction m with
    --> hm : 0 ≤ fsize l  ⊢ ∑ r ∈ range (fcdf l 0), F (fpick l r) = ∑ j ∈ range 0, ↑(fgap l j) * F j
    | zero => simp [h0]
    | succ m ih =>
      --> ih : m ≤ fsize l → ∑ r ∈ range (fcdf l m), F (fpick l r) = ∑ j ∈ range m, ↑(fgap l j) * F j
      --> hm : m + 1 ≤ fsize l
      --> ⊢ ∑ r ∈ range (fcdf l (m + 1)), F (fpick l r) = ∑ j ∈ range (m + 1), ↑(fgap l j) * F j
      rw [sum_range_succ, ← ih (by omega), ← sum_range_add_sum_Ico _ (h m hm),
        sum_eq_card_nsmul fun r hr => congrArg F (pick hm (mem_Ico.1 hr))]
      --> ⊢ ∑ k ∈ range (fcdf l m), F (fpick l k) + #(Ico (fcdf l m) (fcdf l (m + 1))) • F m = ∑ r ∈ range (fcdf l m), F (fpick l r) + ↑(fgap l m) * F m
      simp [fgap]
  rw [Fintype.expect_eq_sum_div_card, ← sum_range fun r => F (fpick l r), ← h1, key _ le_rfl]
  --> ⊢ (∑ j ∈ range (fsize l), ↑(fgap l j) * F j) / ↑(Fintype.card (Fin (fcdf l (fsize l)))) = ∑ j ∈ range (fsize l), fw l j * F j
  simp [h1, fw, sum_div, div_mul_eq_mul_div]

lemma kind_law (F : ℕ → ℝ) : 𝔼 r : Fin fQ, F (fkind r) = ∑ k ∈ range fkinds, fprob k * F k :=
  pick_law (l := 3) (by have := Ok.basic.2.2.1; omega) F

theorem type_law (F : ℕ → ℝ) : 𝔼 ω : model.Ω, F (model.type (model.kind (ω 0))) = ∑ k ∈ range fkinds, fprob k * F (ftype k) := by
  simp [← kind_law, expect_cons 4]

lemma colours (F : ℕ → ℝ) : fpi * F 1 + (1 - fpi) * F 0 = 𝔼 j : Fin fn, F (fcol j) := by
  have a := Ok.basic.2.2.2.1
  --> a : fa ≤ fn
  have := NeZero.pos fn
  --> this : 0 < fn
  rw [Fintype.expect_eq_sum_div_card, ← sum_range fun j => F (fcol j), ← sum_range_add_sum_Ico _ a]
  --> ⊢ fpi * F 1 + (1 - fpi) * F 0 = (∑ k ∈ range fa, F (fcol k) + ∑ k ∈ Ico fa fn, F (fcol k)) / ↑(Fintype.card (Fin fn))
  unfold fcol
  --> ⊢ fpi * F 1 + (1 - fpi) * F 0 = (∑ k ∈ range fa, F (if k < fa then 1 else 0) + ∑ k ∈ Ico fa fn, F (if k < fa then 1 else 0)) / ↑(Fintype.card (Fin fn))
  rw [sum_eq_card_nsmul fun j h => congrArg F (if_pos (mem_range.1 h)),
    sum_eq_card_nsmul fun j h => congrArg F (if_neg (mem_Ico.1 h).1.not_gt)]
  --> ⊢ fpi * F 1 + (1 - fpi) * F 0 = (#(range fa) • F 1 + #(Ico fa fn) • F 0) / ↑(Fintype.card (Fin fn))
  simp [fpi, a]
  --> ⊢ ↑fa / ↑fn * F 1 + (1 - ↑fa / ↑fn) * F 0 = (↑fa * F 1 + (↑fn - ↑fa) * F 0) / ↑fn
  field

lemma phi_mean : 𝔼 j : Fin fn, fphi (fcol j) = 0 := by
  rw [← colours]; simp [fphi]; /-> ⊢ fpi * (1 - fpi) + -((1 - fpi) * fpi) = 0 -/ ring

def kernel : Kernel (Fin fn) where
  col i := i < fa
  w c d := fplant c.toNat d.toNat
  pos c d := (Ok.ker.2.2.2 _ c.toNat_lt _ d.toNat_lt).1
  le c d := (Ok.ker.2.2.2 _ c.toNat_lt _ d.toNat_lt).2
  symm c d := by unfold fplant; /-> ⊢ 1 + flam * (fphi c.toNat * fphi d.toNat) = 1 + flam * (fphi d.toNat * fphi c.toNat) -/ ring
  row c := by simp [col_eq, fplant, expect_add_distrib, ← mul_expect, phi_mean]

lemma enclose {p q x : ℝ} (k) (hp : p ≤ x) (hq : x ≤ q) (h : 0 < fS (fX p) (fY q)) : |fval k p q - fval k x x| ≤ frad k p q := by
  have := Ok.ker.1
  --> this : 0 < fpi
  have := sub_pos.2 Ok.ker.2.1
  --> this : 0 < 1 - fpi
  have pos : 0 < fS (fX x) (fY x) := h.trans_le (by unfold fS fX fY; /-> ⊢ ((√√√(p / fpi) + √√√((1 - q) / (1 - fpi))) * (√√√(p / fpi) ^ 2 + √√√((1 - q) / (1 - fpi)) ^ 2) * (√√√(p / fpi) ^ 4 + √√√((1 - q) / (1 - fpi)) ^ 4)) ^ 2 ≤ ((√√√(x / fpi) + √√√((1 - x) / (1 - fpi))) * (√√√(x / fpi) ^ 2 + √√√((1 - x) / (1 - fpi)) ^ 2) * (√√√(x / fpi) ^ 4 + √√√((1 - x) / (1 - fpi)) ^ 4)) ^ 2 -/ gcongr)
  let D (p) := fX p - fY p
  let Q (p q) := fY p ^ (6 - k) / fS (fX p) (fY q)
  obtain ⟨a, b, c, d⟩ : D p ≤ D x ∧ D x ≤ D q ∧ Q q p ≤ Q x x ∧ Q x x ≤ Q p q := by
    simp only [D, Q, fS, fX, fY] at *
    --> h : 0 < ((√√√(p / fpi) + √√√((1 - q) / (1 - fpi))) * (√√√(p / fpi) ^ 2 + √√√((1 - q) / (1 - fpi)) ^ 2) * (√√√(p / fpi) ^ 4 + √√√((1 - q) / (1 - fpi)) ^ 4)) ^ 2
    --> pos : 0 < ((√√√(x / fpi) + √√√((1 - x) / (1 - fpi))) * (√√√(x / fpi) ^ 2 + √√√((1 - x) / (1 - fpi)) ^ 2) * (√√√(x / fpi) ^ 4 + √√√((1 - x) / (1 - fpi)) ^ 4)) ^ 2
    --> ⊢ (long)
    and_intros <;> gcongr
  have Q0 (p q) : 0 ≤ Q p q := by simp only [Q, fS, fY]; /-> ⊢ 0 ≤ √√√((1 - p) / (1 - fpi)) ^ (6 - k) / ((fX p + √√√((1 - q) / (1 - fpi))) * (fX p ^ 2 + √√√((1 - q) / (1 - fpi)) ^ 2) * (fX p ^ 4 + √√√((1 - q) / (1 - fpi)) ^ 4)) ^ 2 -/ positivity
  change |D p ^ k * Q q p - D x ^ k * Q x x| ≤ ((D q - D p) * k * (|D p| + (D q - D p)) ^ (k - 1) + |D p| ^ k) * Q p q - |D p ^ k * Q q p|
  have e : |D x - D p| ≤ D q - D p := abs_le.2 ⟨by linarith, by linarith⟩
  have := sub_nonneg.2 (a.trans b)
  --> this : 0 ≤ D q - D p
  grw [abs_sub_comm, abs_sub_le _ (D p ^ k * Q x x), ← sub_mul, ← mul_sub, abs_mul, abs_mul, abs_mul, abs_pow_sub_pow_le, e,
    max_le (c := |D p| + (D q - D p)) (by linarith [abs_sub_abs_le_abs_sub (D x) (D p)]) (by linarith),
    abs_of_nonneg (Q0 ..), abs_of_nonneg (Q0 ..), abs_of_nonneg (sub_nonneg.2 c), d, abs_pow]
  --> ⊢ … * Q p q + |D p| ^ k * (Q p q - Q q p) ≤ ((D q - D p) * ↑k * (|D p| + (D q - D p)) ^ (k - 1) + |D p| ^ k) * Q p q - |D p| ^ k * Q q p
  linarith

def total (l : Bool → ℝ) : ℝ := fpi * exp (l true) + (1 - fpi) * exp (l false)

def post (l : Bool → ℝ) : ℝ := fpi * exp (l true) / total l

lemma total_pos (l) : 0 < fpi * exp (l true) ∧ fpi * exp (l true) < total l := by simp [total, exp_pos, Ok.ker]

lemma noise_eq (l c) : exp (kernel.noise l c) = fcor * exp (l c) + (1 - fcor) * total l := by
  refine (kernel.exp_noise ..).trans (.trans (by simp [kernel, col_eq, fcol]) ((colours fun d => fplant c.toNat d * exp (l (d = 1))).symm.trans ?_))
  --> ⊢ fpi * (fplant c.toNat 1 * rexp (l (decide (1 = 1)))) + (1 - fpi) * (fplant c.toNat 0 * rexp (l (decide (0 = 1)))) = …
  cases c <;> simp [fplant, fphi, fcor, total] <;> ring

lemma info_eq {j} (hj : j ∈ range 8) (l) : Kernel.info j l = (exp (l true) - exp (l false)) ^ 2 / total l *
    ∑ k ∈ range 7, (j / 8 * (8 : ℕ).choose (k + 2) - j.choose (k + 2)) * fval k (post l) (post l) := by
  have := Ok.ker.1
  --> this : 0 < fpi
  have := sub_pos.2 Ok.ker.2.1
  --> this : 0 < 1 - fpi
  have m0 := (total_pos l).elim lt_trans
  --> m0 : 0 < total l
  obtain ⟨x, x0, e, h⟩ : ∃ x : Bool → ℝ, (∀ c, 0 < x c) ∧ (∀ c, exp (l c) = total l * x c ^ 8) ∧ Kernel.hel j l = total l * x true ^ j * x false ^ (8 - j) := by
    refine ⟨fun c => exp ((l c - log (total l)) / 8), fun _ => exp_pos _, fun _ => ?_, ?_⟩ <;> nth_rw 1 [← exp_log m0] <;>
      simp [Kernel.hel, ← exp_nat_mul, ← exp_add, (mem_range.1 hj).le] <;> ring
  have root (c) {p} (h : p = exp (l c) / total l) : √√√p = x c := by
    rw [h, e, mul_div_cancel_left₀ _ m0.ne', pow_mul _ 4 2, pow_mul _ 2 2, sqrt_sq (sq_nonneg _), sqrt_sq (sq_nonneg _), sqrt_sq (x0 c).le]
  have hX : fX (post l) = _ := root true (by unfold post; /-> ⊢ fpi * rexp (l true) / total l / fpi = rexp (l true) / total l -/ field)
  --> hX : fX (post l) = x true
  have hY : fY (post l) = _ := root false (by unfold post; field_simp; /-> ⊢ total l - fpi * rexp (l true) = (1 - fpi) * rexp (l false) -/ simp [total])
  --> hY : fY (post l) = x false
  have := x0 true
  --> this : 0 < x true
  have := x0 false
  --> this : 0 < x false
  simp only [Kernel.info, fval, fcentre, fS, hX, hY, e, h, sum_range_succ]
  fin_cases hj <;> norm_num [Nat.choose] <;> field

lemma row_le {r} (hr : r < fJ) (l) : (exp (l true) - exp (l false)) ^ 2 / total l * ftheta ≤
    ∑ j ∈ range 8, (frow r 0 j * Kernel.info j l + frow r 1 j * (5 * Kernel.info j (kernel.noise l))) := by
  obtain ⟨a, b⟩ := total_pos l
  --> a : 0 < fpi * rexp (l true);  b : fpi * rexp (l true) < total l
  have m0 := a.trans b
  --> m0 : 0 < total l
  have := Ok.ker.2.2.1
  --> this : 0 < fcor
  obtain ⟨i, hi, lo, up⟩ := exists_cell (x := post l) (Ok.grid.1.trans (div_pos a m0).le) (((div_lt_one m0).2 b).trans_le Ok.grid.2.1)
  --> i : ℕ;  hi : i < fsizes 6;  lo : fmesh i ≤ post l;  up : post l < fmesh (i + 1)
  obtain ⟨pos, h⟩ := zero_ne_one.ite_eq_left_iff.1 (Ok.grid.2.2 i hi)
  --> pos : ∀ s < 2, 0 < (fun s e => fS ((fun s e => if e = 0 then fX (fup s (fmesh i)) else if e = 1 then fX (fup s (fmesh (i + 1))) else if e = 2 then fY (fup s (fmesh i)) else fY (fup s (fmesh (i + 1)))) s e) ((fun s e => if e = 0 then fX (fup s (fmesh i)) else if e = 1 then fX (fup s (fmesh (i + 1))) else if e = 2 then fY (fup s (fmesh i)) else fY (fup s (fmesh (i + 1)))) s (3 - e))) s 0
  have mono (s) {p q} (h : p ≤ q) : fup s p ≤ fup s q := by unfold fup; /-> ⊢ (if s = 0 then p else fpi + fcor * (p - fpi)) ≤ if s = 0 then q else fpi + fcor * (q - fpi) -/ split_ifs <;> gcongr
  grw [h r hr, sum_le_sum fun s hs => sum_le_sum (g := fun k => fpoly r s k * fval k (fup s (post l)) (fup s (post l))) fun k _ =>
    sub_le_comm.1 (by grw [← mul_sub, le_abs_self (_ * _), abs_mul]; gcongr 1; /-> s : ℕ;  hs : s ∈ range 2;  k : ℕ;  x✝ : k ∈ range 7  ⊢ (long) -/ exact enclose k (mono s lo) (mono s up.le) (pos s (mem_range.1 hs)))]
  --> ⊢ … * ∑ i ∈ range 2, ∑ i_1 ∈ range 7, fpoly r i i_1 * fval i_1 (fup i (post l)) (fup i (post l)) ≤ …
  have e1 : total (kernel.noise l) = total l := by simp only [total, noise_eq]; /-> ⊢ fpi * (fcor * rexp (l true) + (1 - fcor) * (fpi * rexp (l true) + (1 - fpi) * rexp (l false))) + (1 - fpi) * (fcor * rexp (l false) + (1 - fcor) * (fpi * rexp (l true) + (1 - fpi) * rexp (l false))) = fpi * rexp (l true) + (1 - fpi) * rexp (l false) -/ ring
  have e2 : post (kernel.noise l) = fpi + fcor * (post l - fpi) := by simp only [post, e1, noise_eq]; /-> ⊢ fpi * (fcor * rexp (l true) + (1 - fcor) * total l) / total l = fpi + fcor * (fpi * rexp (l true) / total l - fpi) -/ field
  simp +contextual only [info_eq, e1, e2, noise_eq, fpoly, mul_sum, sum_mul, sum_range_succ _ 1, sum_range_one, ← sum_add_distrib]
  refine (sum_comm.trans ?_).le
  congr! 2
  --> a✝¹ : x✝¹ ∈ range 8;  a✝ : x✝ ∈ range 7  ⊢ (long)
  simp [fup]; ring

lemma exists_leaf {Λ : ℕ → ℝ} (t) (ht : t < fsizes 7 + 1) (h : ∀ j < 8, fbox t 0 j ≤ Λ j ∧ Λ j ≤ fbox t 1 j) :
    ∃ t, 1 ≤ ∑ r ∈ range fJ, fmix t r ∧ (∀ j < 8, fmult t 0 j ≤ 1) ∧ ∑ j ∈ range 8, (fmult t 0 j * (1 - exp (-Λ j)) + fmult t 1 j * Λ j) ≤ 0 := by
  have k := Ok.tree.2 t ht
  --> k : if faxis t < 8 then fbox (fnext t 1) 0 (faxis t) ≤ fbox (fnext t 0) 1 (faxis t) ∧ ∀ b < 2, fnext t b < t ∧ ∀ j < 8, ∀ s < 2, j = faxis t ∧ s ≠ b ∨ fbox (fnext t b) s j = fbox t s j else 1 ≤ ∑ r ∈ range fJ, fmix t r ∧ (∀ j < 8, fmult t 0 j ≤ 1) ∧ ∑ j ∈ range 8, fpeak (fmult t 0 j) (fmult t 1 j) (fbox t 0 j) (fbox t 1 j) ≤ 0
  split_ifs at k
  on_goal 2 => exact ⟨t, k.1, k.2.1, (sum_le_sum fun j hj => le_peak _ _ (h j (mem_range.1 hj))).trans k.2.2⟩
  --> h✝ : faxis t < 8
  --> k : fbox (fnext t 1) 0 (faxis t) ≤ fbox (fnext t 0) 1 (faxis t) ∧ ∀ b < 2, fnext t b < t ∧ ∀ j < 8, ∀ s < 2, j = faxis t ∧ s ≠ b ∨ fbox (fnext t b) s j = fbox t s j
  obtain ⟨a, b⟩ := k.2 (if Λ (faxis t) ≤ fbox (fnext t 0) 1 (faxis t) then 0 else 1) (by split_ifs <;> simp)
  --> a : fnext t (if Λ (faxis t) ≤ fbox (fnext t 0) 1 (faxis t) then 0 else 1) < t
  --> b : ∀ j < 8, ∀ s < 2, (j = faxis t ∧ s ≠ if Λ (faxis t) ≤ fbox (fnext t 0) 1 (faxis t) then 0 else 1) ∨ fbox (fnext t (if Λ (faxis t) ≤ fbox (fnext t 0) 1 (faxis t) then 0 else 1)) s j = fbox t s j
  exact exists_leaf _ (a.trans ht) fun j hj => by
    --> j : ℕ;  hj : j < 8
    --> ⊢ fbox (fnext t (if Λ (faxis t) ≤ fbox (fnext t 0) 1 (faxis t) then 0 else 1)) 0 j ≤ Λ j ∧ Λ j ≤ fbox (fnext t (if Λ (faxis t) ≤ fbox (fnext t 0) 1 (faxis t) then 0 else 1)) 1 j
    have := And.intro k.1 (And.intro (h j hj) (And.intro (b j hj 0 two_pos) (b j hj 1 one_lt_two)))
    clear * - this; grind

theorem quiet : kernel.Quiet := by
  have θ0 := Ok.signs.2.2.2.1
  --> θ0 : 0 < ftheta
  obtain ⟨a0, a1, c0, -⟩ := Ok.ker
  --> a0 : 0 < fpi;  a1 : fpi < 1;  c0 : 0 < fcor
  refine kernel.quiet_of (θ := ftheta / fcor ^ 2) (by positivity) fun Λ h => ?_
  --> Λ : ℕ → ℝ;  h : ∀ j < 8, 0 ≤ Λ j ∧ Λ j ≤ 5
  --> ⊢ ∃ c d, (∀ j < 8, c j ≤ 1) ∧ ∑ j ∈ range 8, (c j * (1 - rexp (-Λ j)) + d j * Λ j) ≤ 0 ∧ ∀ (l : Bool → ℝ), ∀ ε > 0, ftheta / fcor ^ 2 * ε * (|rexp (kernel.noise l true) - rexp (kernel.noise l false)| - ε * (rexp (l true) + rexp (l false))) ≤ ∑ j ∈ range 8, (c j * Kernel.info j l + d j * (5 * Kernel.info j (kernel.noise l)))
  obtain ⟨t, a, b, c⟩ := exists_leaf _ (lt_add_one _) fun j hj => (h j hj).imp (Ok.tree.1 j hj).1.trans (Ok.tree.1 j hj).2.trans'
  --> t : ℕ;  a : 1 ≤ ∑ r ∈ range fJ, fmix t r;  b : ∀ j < 8, fmult t 0 j ≤ 1
  --> c : ∑ j ∈ range 8, (fmult t 0 j * (1 - rexp (-Λ j)) + fmult t 1 j * Λ j) ≤ 0
  refine ⟨_, _, b, c, fun l ε ε0 => ?_⟩
  --> l : Bool → ℝ;  ε : ℝ;  ε0 : ε > 0
  --> ⊢ … ≤ ∑ j ∈ range 8, (fmult t 0 j * Kernel.info j l + fmult t 1 j * …)
  have m0 := (total_pos l).elim lt_trans
  --> m0 : 0 < total l
  simp only [fmult, sum_mul, ← sum_add_distrib, mul_assoc, ← mul_add]
  --> ⊢ ftheta / fcor ^ 2 * (ε * …) ≤ ∑ x ∈ range 8, ∑ x_1 ∈ range fJ, ↑(fmix t x_1) * (frow x_1 0 x * Kernel.info x l + frow x_1 1 x * (5 * Kernel.info x (kernel.noise l)))
  rw [sum_comm]
  --> ⊢ … ≤ ∑ y ∈ range fJ, ∑ x ∈ range 8, ↑(fmix t y) * (frow y 0 x * Kernel.info x l + frow y 1 x * …)
  simp only [← mul_sum, noise_eq, add_sub_add_right_eq_sub, ← mul_sub, abs_mul, abs_of_pos c0]
  --> ⊢ ftheta / fcor ^ 2 * (ε * (fcor * |rexp (l true) - rexp (l false)| - …)) ≤ ∑ x ∈ range fJ, ↑(fmix t x) * ∑ i ∈ range 8, (frow x 0 i * Kernel.info i l + frow x 1 i * (5 * Kernel.info i (kernel.noise l)))
  grw [← sum_le_sum fun r hr => mul_le_mul_of_nonneg_left (row_le (mem_range.1 hr) l) (fmix t r).cast_nonneg, ← sum_mul, ← Nat.cast_sum,
    ← a, ← show total l ≤ exp (l true) + exp (l false) by unfold total; nlinarith [exp_pos (l true), exp_pos (l false)], ← sq_abs (_ - _), Nat.cast_one]
  --> ⊢ ftheta / fcor ^ 2 * (ε * (… - ε * total l)) ≤ 1 * (|rexp (l true) - rexp (l false)| ^ 2 / total l * ftheta)
  field_simp
  --> ⊢ ε * total l * … ≤ fcor ^ 2 * …
  nlinarith [sq_nonneg (fcor * |exp (l true) - exp (l false)| - ε * total l / 2), sq_nonneg (ε * total l)]

end
end F

end

section -- F.Star


/-! A test that ignores the names of the vertices cannot guess a colour. -/

namespace F
open Finset Filter Topology Equiv
open scoped BigOperators
noncomputable section
set_option maxHeartbeats 400000

variable {V X B R M : Type} [CommRing R] [Algebra ℝ R] [Module ℚ≥0 R] [AddCommMonoid M] {a b γ η : ℝ} {j t : ℕ}

lemma Hull.abs {F : M → ℝ} {x} (hx : Prob x) (hF : ∀ H, |F H| ≤ 1) : |ev F x| ≤ 1 := by
  refine abs_le'.2 ⟨hx (ev F) 1 ?_, hx (-ev F) 1 ?_⟩ <;> rintro _ ⟨H, rfl⟩ <;> simp [abs_le'.1 (hF H)]

lemma far {F : M → ℝ} (hF : ∀ H, |F H| ≤ 1) {x y} (hx : Prob x) (hy : Prob y) (h : |a| ≤ b) : Le (ev F) (a • (x - y)) 0 (b * 2) := by
  intro μ p
  --> μ : ℝ⟦M⟧;  p : Prob μ  ⊢ (ev F) (μ * a • (x - y)) ≤ (ev F) (μ * 0) + b * 2
  grw [mul_smul_comm, map_smul, smul_eq_mul, le_abs_self (a * _), abs_mul, mul_sub, map_sub, abs_sub, (p.mul hx).abs hF, (p.mul hy).abs hF, h]
  --> ⊢ b * (1 + 1) ≤ (ev F) (μ * 0) + b * 2
  norm_num

/-- A random number of copies of each `z x` hides one more. -/
lemma hide {S : Submonoid ℝ⟦M⟧} {z : X → ℝ⟦M⟧} {ψ} (hS : ∀ x, Hull S x → Prob x) (hz : ∀ x, Hull S (z x)) (z1 : ∀ x, Le ψ (z x) 1 1)
    {k : ℕ} (k0 : k ≠ 0) (s : Finset X) : ∃ ν, Hull S ν ∧ Le ψ ν 1 (#s * k) ∧ ∀ x ∈ s, ∀ F : M → ℝ, (∀ H, |F H| ≤ 1) →
      Le (ev F) ν (ν * z x) (2 / k) ∧ Le (ev F) (ν * z x) ν (2 / k) := by
  induction s using cons_induction with
  --> ⊢ ∃ ν, Hull S ν ∧ Le ψ ν 1 (↑(#∅) * ↑k) ∧ ∀ x ∈ ∅, …
  | empty => exact ⟨1, .one, by simp [Le.refl]⟩
  | cons x s _ ih =>
    --> x : X;  h✝ : x ∉ s
    --> ih : ∃ ν, Hull S ν ∧ Le ψ ν 1 (↑(#s) * ↑k) ∧ ∀ x ∈ s, ∀ (F : M → ℝ), (∀ (H : M), |F H| ≤ 1) → Le (ev F) ν (ν * z x) (2 / ↑k) ∧ Le (ev F) (ν * z x) ν (2 / ↑k)
    --> ⊢ ∃ ν, Hull S ν ∧ Le ψ ν 1 (↑(#(cons x s h✝)) * ↑k) ∧ ∀ x_1 ∈ cons x s h✝, ∀ (F : M → ℝ), (∀ (H : M), |F H| ≤ 1) → Le (ev F) ν (ν * z x_1) (2 / ↑k) ∧ Le (ev F) (ν * z x_1) ν (2 / ↑k)
    obtain ⟨ν, hν, ν1, h⟩ := ih
    --> ν : ℝ⟦M⟧;  hν : Hull S ν;  ν1 : Le ψ ν 1 (↑(#s) * ↑k)
    --> h : ∀ x ∈ s, ∀ (F : M → ℝ), (∀ (H : M), |F H| ≤ 1) → Le (ev F) ν (ν * z x) (2 / ↑k) ∧ Le (ev F) (ν * z x) ν (2 / ↑k)
    have i0 : (0 : ℝ) ≤ (k : ℝ)⁻¹ := by positivity
    have g := Hull.sum (s := range k) (hz x).pow (fun _ => i0) (by simp [k0])
    --> g : Hull S (∑ e ∈ range k, (↑k)⁻¹ • z x ^ e)
    have p := hS _ (hz x)
    --> p : Prob (z x)
    refine ⟨_, g.mul hν, ((ν1.mul (hS _ g)).add (.sum (s := range k) fun i hi => ((z1 x).pow' p .one i |>.weak (η' := k)
      (by simpa using (mem_range.1 hi).le)).smul i0)).congr (by simp [← Nat.cast_smul_eq_nsmul ℝ, k0, -nsmul_eq_mul]; /-> ⊢ (∑ e ∈ range k, (↑k)⁻¹ • z x ^ e) * ν - 1 = (∑ e ∈ range k, (↑k)⁻¹ • z x ^ e) * ν + ∑ e ∈ range k, (↑k)⁻¹ • z x ^ e - (∑ e ∈ range k, (↑k)⁻¹ • z x ^ e + 1) -/ ring)
      (by simp [k0, add_mul]), (forall_mem_cons ..).2 ⟨fun F hF => ?_, fun y hy F hF => ?_⟩⟩
    --> F : M → ℝ;  hF : ∀ (H : M), |F H| ≤ 1
    --> ⊢ Le (ev F) ((∑ e ∈ range k, (↑k)⁻¹ • z x ^ e) * ν) ((∑ e ∈ range k, (↑k)⁻¹ • z x ^ e) * ν * z x) (2 / ↑k) ∧ Le (ev F) ((∑ e ∈ range k, (↑k)⁻¹ • z x ^ e) * ν * z x) ((∑ e ∈ range k, (↑k)⁻¹ • z x ^ e) * ν) (2 / ↑k)
    · have q := hS _ (hν.mul ((hz x).pow k))
      --> q : Prob (ν * z x ^ k)
      refine ⟨(far hF (hS _ hν) q (abs_of_nonneg i0).le).congr ?_ (inv_mul_eq_div ..).le,
        (far hF q (hS _ hν) (abs_of_nonneg i0).le).congr ?_ (inv_mul_eq_div ..).le⟩ <;>
        rw [← smul_sum, ← eq_sub_iff_add_eq.1 (geom_sum_mul (z x) k)] <;> algebra
    --> y : X;  hy : y ∈ s;  F : M → ℝ;  hF : ∀ (H : M), |F H| ≤ 1
    --> ⊢ Le (ev F) ((∑ e ∈ range k, (↑k)⁻¹ • z x ^ e) * ν) ((∑ e ∈ range k, (↑k)⁻¹ • z x ^ e) * ν * z y) (2 / ↑k) ∧ Le (ev F) ((∑ e ∈ range k, (↑k)⁻¹ • z x ^ e) * ν * z y) ((∑ e ∈ range k, (↑k)⁻¹ • z x ^ e) * ν) (2 / ↑k)
    · rw [mul_assoc]; /-> ⊢ Le (ev F) … ((∑ e ∈ range k, (↑k)⁻¹ • z x ^ e) * (ν * z y)) (2 / ↑k) ∧ Le (ev F) ((∑ e ∈ range k, (↑k)⁻¹ • z x ^ e) * (ν * z y)) … (2 / ↑k) -/ exact (h y hy F hF).imp (·.mul (hS _ g)) (·.mul (hS _ g))

def only (V : Type) (t : ℕ) : Submonoid ℝ⟦Graph V⟧ where
  carrier := δ '' {H | ∀ e ∈ H, e.1 = t}
  one_mem' := ⟨0, by simp⟩
  mul_mem' := by rintro _ _ ⟨H, h, rfl⟩ ⟨K, k, rfl⟩; /-> H : Graph V;  h : H ∈ {H | ∀ e ∈ H, e.1 = t};  K : Graph V;  k : K ∈ {H | ∀ e ∈ H, e.1 = t}  ⊢ δ H * δ K ∈ δ '' {H | ∀ e ∈ H, e.1 = t} -/ exact ⟨_, fun e a => (Multiset.mem_add.1 a).elim (h e) (k e), (δ_mul ..).symm⟩

lemma only_link (u v : V) : Hull (only V t) (link t u v) := .mem ⟨_, by simp, rfl⟩

lemma Hull.prob {x} (h : Hull (only V t) x) : Prob x := h.map .id fun _ => .imp fun _ => And.right

abbrev size : ℝ⟦Graph V⟧ →ₗ[ℝ] ℝ := ev fun H => H.card

lemma size_link (u v : V) : Le size (link t u v) 1 1 := .of fun H => by simp [link, δ_mul]

def Test (F : Graph V → ℝ) : Prop := (∀ H, |F H| ≤ 1) ∧ ∀ (p : Perm V) (H : Graph V), F (H.map (.map id (.map p))) = F H ∧ ∀ e, F (H + {(2, e)}) = F H

def draw [Fintype V] (f : V → V → R) (k : V × V → ℝ) : R := 1 + 𝔼 e, k e • (f e.1 e.2 - 1)

lemma support [DecidableEq V] (H : Graph V) : ∃ S : Finset V, (∀ t u v, (t, s(u, v)) ∈ H → u ∈ S ∧ v ∈ S) ∧ #S ≤ H.card * 2 :=
  ⟨H.toFinset.biUnion (·.2.toFinset), fun _ _ _ h => by constructor <;> exact mem_biUnion.2 ⟨_, H.mem_toFinset.2 h, by simp⟩,
    (card_biUnion_le_card_mul _ _ 2 fun e _ => by grind [Sym2.card_toFinset]).trans (by grw [H.toFinset_card_le])⟩

namespace Kernel
variable [Fintype X] [Fintype B] [Nonempty X] [Nonempty B] [DecidableEq X] [DecidableEq B] (K : Kernel X) {F : Graph (X × B) → ℝ}

def off (H : Graph (X × B)) (e : (X × B) × X × B) : ℝ :=
  if (2, s(e.1, e.1)) ∈ H ∨ (2, s(e.2, e.2)) ∈ H then 0 else K.w (K.col e.1.1) (K.col e.2.1)

lemma hull_draw {S} {f : X × B → X × B → R} (hf : ∀ u v, Hull S (f u v)) (H) : Hull S (draw f (K.off H)) := fun ψ c h => by
  --> ⊢ ψ (draw f (K.off H)) ≤ c
  have k e : 0 ≤ K.off H e ∧ K.off H e ≤ K.w (K.col e.1.1) (K.col e.2.1) := by unfold off; /-> ⊢ (0 ≤ if (2, s(e.1, e.1)) ∈ H ∨ (2, s(e.2, e.2)) ∈ H then 0 else K.w (K.col e.1.1) (K.col e.2.1)) ∧ (if (2, s(e.1, e.1)) ∈ H ∨ (2, s(e.2, e.2)) ∈ H then 0 else K.w (K.col e.1.1) (K.col e.2.1)) ≤ K.w (K.col e.1.1) (K.col e.2.1) -/ split_ifs <;> simp [(K.pos ..).le]
  have := sub_nonneg.2 (h 1 S.one_mem)
  --> this : 0 ≤ c - ψ 1
  simp only [draw, map_add, map_ex, map_smul, map_sub, smul_eq_mul]
  --> ⊢ ψ 1 + 𝔼 i, K.off H i * (ψ (f i.1 i.2) - ψ 1) ≤ c
  grw [expect_mono fun e => mul_le_mul_of_nonneg (k e).2 (sub_le_sub_right (hf _ _ ψ c h) _) (k e).1 this]
  --> ⊢ ψ 1 + 𝔼 e, K.w (K.col e.1.1) (K.col e.2.1) * (c - ψ 1) ≤ c
  simp [← expect_mul, expect_pair, K.row]

/-- The test, after adding the ambient graph. -/
def fill (b : ℝ) (j : ℕ) (F : Graph (X × B) → ℝ) (H : Graph (X × B)) : ℝ := ev F (δ H * bin b j (draw (link 0) (K.off H)))

structure Rates (N : ℕ) (a b γ : ℝ) (j : ℕ) : Prop where
  (a0 : 0 ≤ a) (a1 : a ≤ 1) (b0 : 0 ≤ b) (b1 : b ≤ 1) (deg : j * a ≤ 5) (eq : b = a * N / 2)
  (pos : 0 < γ) (small : 20 * b ≤ γ) (big : 100 ≤ N * γ ^ 2)

variable (r : Rates (Fintype.card (X × B)) a b γ j) (hF : Test F)
include r hF

omit hF in
lemma ambient (H : Graph (X × B)) : Hull (only _ 0) (bin b j (draw (link 0) (K.off H))) := ((K.hull_draw only_link H).lazy r.b0 r.b1).pow j

lemma fill_le (H) : |K.fill b j F H| ≤ 1 := ((prob_δ H).mul (K.ambient r H).prob).abs hF.1

/-- Swap `u` with the removed vertex `v`, and split off its star. -/
lemma star {H : Graph (X × B)} {S : Finset _} {o u v} (hS : ∀ t u v, (t, s(u, v)) ∈ H → u ∈ S ∧ v ∈ S) (ho : o ∈ S) (hu : u ∉ S)
    (hv : v ∉ S) {H'} (e : H' = H + {(2, s(u, u))} + {(t, s(o, v))} + {(2, s(v, v))})
    (ne : u ≠ v) : K.fill b j F (H + {(t, s(o, u))} + {(2, s(v, v))}) ≤
      ev F (δ H' * (bin b j (draw (link 0) (K.off H')) * bin a j (K.tree a j 0 (K.col u.1) 0 v))) +
        (40 * ((#S + 2) / Fintype.card (X × B)) + γ) := by
  let p := swap u v
  obtain ⟨g, hg⟩ := ev_hom (fun H : Graph _ => δ (H.map (Prod.map id (Sym2.map p)))) rfl (by simp [δ_mul])
  --> g : ℝ⟦Graph (X × B)⟧ →ₐ[ℝ] ℝ⟦Multiset (ℕ × Sym2 (X × B))⟧
  --> hg : ∀ (x : ℝ⟦Graph (X × B)⟧), (ev fun H => δ (Multiset.map (Prod.map id (Sym2.map ⇑p)) H)) x = g x
  have gδ (H) := (hg (δ H)).symm.trans (ev_δ ..)
  --> gδ : ∀ (H : Graph (X × B)), g (δ H) = δ (Multiset.map (Prod.map id (Sym2.map ⇑p)) H)
  set H₀ := H + {(t, s(o, u))} + {(2, s(v, v))}
  --> ⊢ K.fill b j F H₀ ≤ …
  have P (H : Graph (X × B)) := (K.hull_draw (only_link (t := 0)) H).prob
  --> P : ∀ (H : Graph (X × B)), Prob (draw (link 0) (K.off H))
  have Q : Prob (K.tree a j 0 (K.col u.1) 0 v) := K.prob_tree r.a0 r.a1 0
  let s (x y : X × B) := if x = v then K.w (K.col u.1) (K.col y.1) else 0
  let bad (x y : X × B) : ℝ := if x = v then if y ∈ insert u (insert v S) then 4 else 0 else 0
  have pt (e : _ × _) : |K.off H₀ (p e.1, p e.2) - K.off H' e - s e.1 e.2 - s e.2 e.1| ≤ bad e.1 e.2 + bad e.2 e.1 := by
    obtain ⟨x, y⟩ := e
    --> e : H' = H + {(2, s(u, u))} + {(t, s(o, v))} + {(2, s(v, v))};  x y : X × B
    --> ⊢ |K.off H₀ (p (x, y).1, p (x, y).2) - K.off H' (x, y) - s (x, y).1 (x, y).2 - s (x, y).2 (x, y).1| ≤ bad (x, y).1 (x, y).2 + bad (x, y).2 (x, y).1
    have h1 (x) : (2, s(p x, p x)) ∈ H₀ ↔ (2, s(x, x)) ∈ H ∨ x = u := by
      clear * - hS ho hu hv; simp [H₀, p]; /-> ⊢ ((2, s((swap u v) x, (swap u v) x)) ∈ H ∨ 2 = t ∧ ((swap u v) x = o ∧ (swap u v) x = u ∨ (swap u v) x = u ∧ (swap u v) x = o)) ∨ (swap u v) x = v ↔ (2, s(x, x)) ∈ H ∨ x = u -/ grind
    have h2 (x) : (2, s(x, x)) ∈ H' ↔ (2, s(x, x)) ∈ H ∨ x = u ∨ x = v := by
      subst e; clear * - ho hv; simp; /-> ⊢ (((2, s(x, x)) ∈ H ∨ x = u) ∨ 2 = t ∧ (x = o ∧ x = v ∨ x = v ∧ x = o)) ∨ x = v ↔ (2, s(x, x)) ∈ H ∨ x = u ∨ x = v -/ grind
    simp only [off, h1, h2, s, bad, abs_le, mem_insert]
    have k (c d) := And.intro (K.pos c d) (K.le c d)
    --> k : ∀ (c d : Bool), 0 < K.w c d ∧ K.w c d ≤ 4  ⊢ (long)
    have k1 := k (K.col u.1) (K.col x.1)
    --> k1 : 0 < K.w (K.col u.1) (K.col x.1) ∧ K.w (K.col u.1) (K.col x.1) ≤ 4  ⊢ (long)
    have k2 := k (K.col u.1) (K.col y.1)
    --> k2 : 0 < K.w (K.col u.1) (K.col y.1) ∧ K.w (K.col u.1) (K.col y.1) ≤ 4  ⊢ (long)
    have k3 := hS 2 x x
    --> k3 : (2, s(x, x)) ∈ H → x ∈ S ∧ x ∈ S  ⊢ (long)
    have k4 := hS 2 y y
    --> k4 : (2, s(y, y)) ∈ H → y ∈ S ∧ y ∈ S  ⊢ (long)
    generalize s(x, x) = A, s(y, y) = A' at k3 k4 ⊢
    --> A A' : Sym2 (X × B);  k3 : (2, A) ∈ H → x ∈ S ∧ x ∈ S;  k4 : (2, A') ∈ H → y ∈ S ∧ y ∈ S  ⊢ (long)
    have k6 := k (K.col u.1) (K.col u.1)
    --> k6 : 0 < K.w (K.col u.1) (K.col u.1) ∧ K.w (K.col u.1) (K.col u.1) ≤ 4  ⊢ (long)
    have k5 := K.symm (K.col u.1) (K.col x.1)
    --> k5 : K.w (K.col u.1) (K.col x.1) = K.w (K.col x.1) (K.col u.1)  ⊢ (long)
    simp only [p, swap_apply_def]
    clear * - k1 k2 k3 k4 k5 k6 hu hv ne
    grind (splits := 30)
  have key := (((Le.ex fun e => far hF.1 (only_link (t := 0) e.1 e.2).prob .one (pt e)).add
    (((far hF.1 (P H') ((P H').mul Q) abs_one.le).add (far hF.1 Q .one abs_one.le)).smul r.a0)).smul r.b0).congr
    (x' := 1 + b • (g (draw (link 0) (K.off H₀)) - 1))
    (y' := (1 + b • (draw (link 0) (K.off H') - 1)) * (1 + a • (K.tree a j 0 (K.col u.1) 0 v - 1))) ?_ le_rfl
  --> key : Le (ev F) (1 + b • (g (draw (link 0) (K.off H₀)) - 1)) ((1 + b • (draw (link 0) (K.off H') - 1)) * (1 + a • (K.tree a j 0 (K.col u.1) 0 v - 1))) (b * (𝔼 e, (bad e.1 e.2 + bad e.2 e.1) * 2 + a * (1 * 2 + 1 * 2)))
  · refine le_trans (le_of_eq ?_) ((key.pow' (((P H₀).map (S' := sure _) g.toLinearMap (Set.forall_mem_range.2 fun H => Set.mem_range.2 ⟨_, (gδ H).symm⟩)).lazy r.b0 r.b1)
      (((P H').lazy r.b0 r.b1).mul (Q.lazy r.a0 r.a1)) j _ (prob_δ H')).trans (add_le_add (by rw [mul_pow]; rfl) ?_))
    --> ⊢ K.fill b j F H₀ = (ev F) (δ H' * (1 + b • (g (draw (link 0) (K.off H₀)) - 1)) ^ j)
    · have fix {x} (h : x ∈ S) : p x = x := swap_apply_of_ne_of_ne (ne_of_mem_of_not_mem h hu) (ne_of_mem_of_not_mem h hv)
      have : H.map (.map id (.map p)) = H.map id := Multiset.map_congr rfl fun ⟨t, e⟩ h => by cases e; /-> e : H' = H + {(2, s(u, u))} + {(t✝, s(o, v))} + {(2, s(v, v))};  x✝¹ : ℕ × Sym2 (X × B);  h : (t, s(x✝, y✝)) ∈ H  ⊢ Prod.map id (Sym2.map ⇑p) (t, s(x✝, y✝)) = id (t, s(x✝, y✝)) -/ simp [fix, hS t _ _ h]
      rw [fill, lin_eq (ev F) (ev F ∘ₗ g.toLinearMap) (by simp [gδ, hF.2])]
      --> ⊢ (ev F ∘ₗ g.toLinearMap) (δ H₀ * bin b j (draw (link 0) (K.off H₀))) = …
      simp only [LinearMap.comp_apply, AlgHom.toLinearMap_apply, bin, map_mul, map_pow, map_add, map_smul, map_sub, map_one, gδ,
        ev_shift, e, H₀, Multiset.map_add, this, Multiset.map_id, Multiset.map_singleton, Prod.map_apply, Sym2.map_mk, fix ho]
      --> ⊢ (ev fun K => F (H + {(id t, s(o, p u))} + {(id 2, s(p v, p v))} + K)) ((1 + b • (g (draw (link 0) (K.off (H + {(t, s(o, u))} + {(2, s(v, v))}))) - 1)) ^ j) = (ev fun K => F (H + {(2, s(u, u))} + {(t, s(o, v))} + {(2, s(v, v))} + K)) ((1 + b • (g (draw (link 0) (K.off (H + {(t, s(o, u))} + {(2, s(v, v))}))) - 1)) ^ j)
      refine congrArg (ev · _) (funext fun G => ((hF.2 p _).2 s(v, v)).symm.trans (congrArg F ?_))
      --> G : Graph (X × B)  ⊢ … + G + {(2, s(v, v))} = … + G
      rw [swap_apply_left, swap_apply_right, id, id]; /-> ⊢ H + {(t, s(o, v))} + {(2, s(u, u))} + G + {(2, s(v, v))} = … -/ abel
    --> ⊢ ↑j * (b * (𝔼 e, (bad e.1 e.2 + bad e.2 e.1) * 2 + a * (1 * 2 + 1 * 2))) ≤ … + γ
    have : 𝔼 e : _ × _, bad e.1 e.2 ≤ 4 * (#S + 1 + 1 : ℕ) / Fintype.card (X × B) / Fintype.card (X × B) := by
      grw [expect_pair, ← card_insert_le v, ← card_insert_le u]
      --> ⊢ 𝔼 x, 𝔼 y, bad (x, y).1 (x, y).2 ≤ 4 * ↑(#(insert u (insert v S))) / ↑(Fintype.card (X × B)) / ↑(Fintype.card (X × B))
      simp [bad, expect_eq_sum_div_card, ← sum_div, -mem_insert, mul_comm]
    --> this : 𝔼 e, bad e.1 e.2 ≤ 4 * ↑(#S + 1 + 1) / ↑(Fintype.card (X × B)) / ↑(Fintype.card (X × B))
    have := r.b0
    --> this : 0 ≤ b
    rw [← expect_mul, expect_add_distrib, Fintype.expect_equiv (prodComm _ _) (fun e => bad e.2 e.1) (fun e => bad e.1 e.2) fun _ => rfl]
    --> ⊢ ↑j * (b * ((𝔼 i, bad i.1 i.2 + 𝔼 i, bad i.1 i.2) * 2 + a * (1 * 2 + 1 * 2))) ≤ …
    grw [‹𝔼 x, _ ≤ _›, ← r.small, r.eq]
    --> ⊢ ↑j * (a * ↑(Fintype.card (X × B)) / 2 * ((4 * ↑(#S + 1 + 1) / ↑(Fintype.card (X × B)) / ↑(Fintype.card (X × B)) + 4 * ↑(#S + 1 + 1) / ↑(Fintype.card (X × B)) / ↑(Fintype.card (X × B))) * 2 + a * (1 * 2 + 1 * 2))) ≤ … + 20 * (a * ↑(Fintype.card (X × B)) / 2)
    have := mul_le_mul_of_nonneg_right r.deg (show 0 ≤ 8 * (#S + 2) / Fintype.card (X × B) + 4 * b by positivity)
    --> this : ↑j * a * (8 * (↑(#S) + 2) / ↑(Fintype.card (X × B)) + 4 * b) ≤ 5 * (8 * (↑(#S) + 2) / ↑(Fintype.card (X × B)) + 4 * b)
    convert this using 1 <;> push_cast [r.eq] <;> field
  --> ⊢ 1 + b • (g (draw (link 0) (K.off H₀)) - 1) - (1 + b • (draw (link 0) (K.off H') - 1)) * (1 + a • (K.tree a j 0 (K.col u.1) 0 v - 1)) = b • (𝔼 e, (K.off H₀ (p e.1, p e.2) - K.off H' e - s e.1 e.2 - s e.2 e.1) • (link 0 e.1 e.2 - 1) + a • (1 • (draw (link 0) (K.off H') - draw (link 0) (K.off H') * K.tree a j 0 (K.col u.1) 0 v) + 1 • (K.tree a j 0 (K.col u.1) 0 v - 1))) - b • (𝔼 e, 0 + a • (0 + 0))
  have h1 : g (draw (link 0) (K.off H₀)) = draw (link 0) fun e => K.off H₀ (p e.1, p e.2) := by
    simp only [draw, map_add, map_ex, map_smul, map_sub, map_one, link, gδ]
    --> ⊢ 1 + 𝔼 i, K.off H₀ i • (δ (Multiset.map (Prod.map id (Sym2.map ⇑p)) {(0, s(i.1, i.2))}) - 1) = 1 + 𝔼 e, K.off H₀ (p e.1, p e.2) • (δ {(0, s(e.1, e.2))} - 1)
    exact congrArg _ (Fintype.expect_equiv (p.prodCongr p) _ _ (by simp [p]))
  have h2 : b • 𝔼 e : _ × _, s e.1 e.2 • (link 0 e.1 e.2 - 1) = (a / 2) • (K.tree a j 0 (K.col u.1) 0 v - 1) := by
    rw [r.eq, mul_div_right_comm, mul_smul, Nat.cast_smul_eq_nsmul, expect_pair, Fintype.card_smul_expect, Fintype.sum_eq_single v]
    --> ⊢ (a / 2) • 𝔼 y, s (v, y).1 (v, y).2 • (link 0 (v, y).1 (v, y).2 - 1) = …
    · simp [s, tree, smul_sub, expect_sub_distrib, ← Algebra.algebraMap_eq_smul_one, ← map_ex, expect_pair, K.row, -AddMonoidAlgebra.coe_algebraMap]
    --> ⊢ ∀ (x : X × B), x ≠ v → 𝔼 y, s (x, y).1 (x, y).2 • (link 0 (x, y).1 (x, y).2 - 1) = 0
    · simp +contextual [s]
  --> h2 : b • 𝔼 e, s e.1 e.2 • (link 0 e.1 e.2 - 1) = (a / 2) • (K.tree a j 0 (K.col u.1) 0 v - 1)
  simp only [sub_smul, expect_sub_distrib, expect_const_zero]
  --> ⊢ … = b • (𝔼 i, K.off H₀ (p i.1, p i.2) • (link 0 i.1 i.2 - 1) - 𝔼 i, K.off H' i • (link 0 i.1 i.2 - 1) - 𝔼 i, s i.1 i.2 • (link 0 i.1 i.2 - 1) - 𝔼 i, s i.2 i.1 • (link 0 i.1 i.2 - 1) + …) - b • (0 + a • (0 + 0))
  rw [Fintype.expect_equiv (prodComm _ _) (fun e => s e.2 e.1 • (link 0 e.1 e.2 - 1)) (fun e => s e.1 e.2 • (link 0 e.1 e.2 - 1))
    (by simp [link, Sym2.eq_swap]), h1, draw, draw]
  --> ⊢ 1 + b • (1 + 𝔼 e, K.off H₀ (p e.1, p e.2) • (link 0 e.1 e.2 - 1) - 1) - (1 + b • (1 + 𝔼 e, K.off H' e • (link 0 e.1 e.2 - 1) - 1)) * … = b • (… - 𝔼 i, s i.1 i.2 • (link 0 i.1 i.2 - 1) + a • (1 • (1 + 𝔼 e, K.off H' e • (link 0 e.1 e.2 - 1) - (1 + 𝔼 e, K.off H' e • (link 0 e.1 e.2 - 1)) * K.tree a j 0 (K.col u.1) 0 v) + …)) - b • (0 + a • (0 + 0))
  linear_combination (norm := algebra) (2 : ℝ) • h2

end Kernel
end
end F

end

section -- F.Plant


/-! Step 1: the uniform edges are replaced by planted ones, one at a time. -/

namespace F.Kernel
open Finset Filter Topology
open scoped BigOperators
noncomputable section
set_option maxHeartbeats 400000

variable {X B : Type} [Fintype X] [Fintype B] [Nonempty X] [Nonempty B] [DecidableEq X] [DecidableEq B] (K : Kernel X)
  {F : Graph (X × B) → ℝ} {a b γ ε : ℝ} {j : ℕ}

/-- Large graphs are discounted, so that collisions are uniformly rare. -/
def damp (γ : ℝ) (F : Graph (X × B) → ℝ) (H : Graph (X × B)) : ℝ := (1 + γ * H.card)⁻¹ * F H

lemma damp_le (γ0 : 0 < γ) {x : ℝ} (h : |x| ≤ 1) (s k : ℕ) : |(1 + γ * s)⁻¹ * x - (1 + γ * (s + k))⁻¹ * x| ≤ γ * k := by
  grw [← sub_mul, abs_mul, h, mul_one, inv_sub_inv (by positivity) (by positivity), show 1 + γ * (s + k) - (1 + γ * s) = γ * k by ring,
    abs_of_nonneg (by positivity)]
  --> ⊢ γ * ↑k / ((1 + γ * ↑s) * (1 + γ * (↑s + ↑k))) ≤ γ * ↑k
  exact div_le_self (by positivity) (one_le_mul_of_one_le_of_one_le (by simp; positivity) (by simp; /-> ⊢ 0 ≤ γ * (↑s + ↑k) -/ positivity))

omit [Fintype X] [Fintype B] [Nonempty X] [Nonempty B] [DecidableEq X] [DecidableEq B] in
lemma damp_abs (γ0 : 0 < γ) (h : ∀ H, |F H| ≤ 1) (H) : |damp γ F H| ≤ 1 := by
  grw [damp, abs_mul, h, abs_of_pos (by positivity), ← γ0]; /-> ⊢ (1 + 0 * ↑(Multiset.card H))⁻¹ * 1 ≤ 1 -/ simp

omit [Nonempty X] [DecidableEq X] [DecidableEq B] in
lemma size_tree (c t) (u : X × B) : Le size (K.tree a j 0 c t u) 1 1 := .of fun H => by
  --> ⊢ size (δ H * K.tree a j 0 c t u) ≤ size (δ H * 1) + 1
  simp only [tree, mul_expect, map_ex]
  --> ⊢ 𝔼 e, size (δ H * K.w c (K.col e.1) • link t u e) ≤ size (δ H * 1) + 1
  simp [link, δ_mul, expect_pair, ← expect_mul, K.row]

lemma step (r : Rates (Fintype.card (X × B)) a b γ j) (hF : Test F) (c t o) :
    Le (ev (damp γ (K.fill b j F))) (𝔼 u : X × B, K.w c (K.col u.1) • 𝔼 v, link t o u * link 2 v v)
      (𝔼 u : X × B, K.w c (K.col u.1) • 𝔼 v, link 2 u u * (link t o v * link 2 v v * bin a j (K.tree a j 0 (K.col u.1) 0 v))) (32 * γ) := by
  refine .of fun H => ?_
  --> H : Graph (X × B)
  --> ⊢ (ev (damp γ (K.fill b j F))) (δ H * 𝔼 u, …) ≤ (ev (damp γ (K.fill b j F))) (δ H * 𝔼 u, …) + 32 * γ
  obtain ⟨S, hS, hc⟩ := support H
  --> S : Finset (X × B);  hS : ∀ (t : ℕ) (u v : X × B), (t, s(u, v)) ∈ H → u ∈ S ∧ v ∈ S
  --> hc : #S ≤ Multiset.card H * 2
  have γ0 := r.pos
  --> γ0 : 0 < γ
  let q := (1 + γ * (H.card + 2 : ℕ))⁻¹
  let N := Fintype.card (X × B)
  let i (u) : ℝ := if u ∈ insert o S then 2 else 0
  have key (u v) : ev (damp γ (K.fill b j F)) (δ H * (link t o u * link 2 v v)) ≤
      ev (damp γ (K.fill b j F)) (δ H * (link 2 u u * (link t o v * link 2 v v * bin a j (K.tree a j 0 (K.col u.1) 0 v)))) +
        (6 * γ + q * (40 * ((#(insert o S) + 2) / N) + γ + (i u + i v + if u = v then 2 else 0))) := by
    simp only [link, ← mul_assoc, δ_mul, ev_δ, ← add_assoc (G := Graph _)]
    --> ⊢ damp γ (K.fill b j F) (H + {(t, s(o, u))} + {(2, s(v, v))}) ≤ (ev (damp γ (K.fill b j F))) (δ (H + {(2, s(u, u))} + {(t, s(o, v))} + {(2, s(v, v))}) * …) + …
    generalize e : H + {(2, s(u, u))} + {(t, s(o, v))} + {(2, s(v, v))} = H'
    --> H' : Graph (X × B);  e : H + {(2, s(u, u))} + {(t, s(o, v))} + {(2, s(v, v))} = H'
    --> ⊢ … ≤ (ev (damp γ (K.fill b j F))) (δ H' * …) + …
    have h0 : Hull (only _ 0) (K.tree a j 0 (K.col u.1) 0 v) := .avg (only_link v) (fun _ => (K.pos ..).le) (by simp [expect_pair, K.row])
    --> h0 : Hull (only (X × B) 0) (K.tree a j 0 (K.col u.1) 0 v)
    have h1 := (h0.lazy r.a0 r.a1).pow j
    --> h1 : Hull (only (X × B) 0) ((1 + a • (K.tree a j 0 (K.col u.1) 0 v - 1)) ^ j)
    have h2 := (((K.size_tree (a := a) (j := j) (K.col u.1) 0 v).step r.a0).pow' (h0.prob.lazy r.a0 r.a1) (Hull.one.lazy r.a0 r.a1) j).le
    --> h2 : size ((1 + a • (K.tree a j 0 (K.col u.1) 0 v - 1)) ^ j) ≤ size ((1 + a • (1 - 1)) ^ j) + ↑j * (a * 1)
    have h3 := h1 (q • ev F ∘ₗ .mulLeft ℝ (δ H' * bin b j (draw (link 0) (K.off H'))) - ev (damp γ (K.fill b j F)) ∘ₗ .mulLeft ℝ (δ H') - γ • size) γ ?_
    --> h3 : (q • ev F ∘ₗ LinearMap.mulLeft ℝ (δ H' * bin b j (draw (link 0) (K.off H'))) - ev (damp γ (K.fill b j F)) ∘ₗ LinearMap.mulLeft ℝ (δ H') - γ • size) ((1 + a • (K.tree a j 0 (K.col u.1) 0 v - 1)) ^ j) ≤ γ
    · have h4 : K.fill b j F (H + {(t, s(o, u))} + {(2, s(v, v))}) ≤ ev F (δ H' * (bin b j (draw (link 0) (K.off H')) *
          bin a j (K.tree a j 0 (K.col u.1) 0 v))) + (40 * ((#(insert o S) + 2) / N) + γ + (i u + i v + if u = v then 2 else 0)) := by
        by_cases! h : u ∈ insert o S ∨ v ∈ insert o S ∨ u = v
        --> h : u ∈ insert o S ∨ v ∈ insert o S ∨ u = v
        · grw [le_of_abs_le (K.fill_le r hF _), bin.eq_1 a, ← neg_le_of_abs_le (((prob_δ H').mul ((K.ambient r H').mul h1).prob).abs hF.1),
            ← show 2 ≤ i u + i v + (if u = v then 2 else 0) by simp only [i]; clear * - h; /-> ⊢ 2 ≤ ((if u ∈ insert o S then 2 else 0) + if v ∈ insert o S then 2 else 0) + if u = v then 2 else 0 -/ grind]
          --> ⊢ 1 ≤ -1 + (40 * ((↑(#(insert o S)) + 2) / ↑N) + γ + 2)
          linarith [show (0 : ℝ) ≤ (#(insert o S) + 2) / N by positivity]
        --> h : u ∉ insert o S ∧ v ∉ insert o S ∧ u ≠ v
        · simpa only [i, h, if_false, add_zero] using K.star r hF (fun _ _ _ h => by simp [hS _ _ _ h]) (by simp) h.1 h.2.1 e.symm h.2.2
      grw [show damp γ (K.fill b j F) (H + {_} + {_}) = q * _ from congrArg (· * _) (by simp [q, add_assoc]), h4]
      --> ⊢ q * ((ev F) (δ H' * (bin b j (draw (link 0) (K.off H')) * …)) + …) ≤ (ev (damp γ (K.fill b j F))) (δ H' * bin a j (K.tree a j 0 (K.col u.1) 0 v)) + (6 * γ + q * (40 * ((↑(#(insert o S)) + 2) / ↑N) + γ + (i u + i v + if u = v then 2 else 0)))
      simp at h2 h3
      --> h2 : size ((1 + a • (K.tree a j 0 (K.col u.1) 0 v - 1)) ^ j) ≤ size 1 + ↑j * a
      --> h3 : q * (ev F) (δ H' * (bin b j (draw (link 0) (K.off H')) * … ^ j)) ≤ γ + γ * size ((1 + a • (K.tree a j 0 (K.col u.1) 0 v - 1)) ^ j) + (ev (damp γ (K.fill b j F))) (δ H' * (1 + a • (K.tree a j 0 (K.col u.1) 0 v - 1)) ^ j)
      conv_rhs at h2 => rw [← δ_zero]
      --> h2 : size ((1 + a • (K.tree a j 0 (K.col u.1) 0 v - 1)) ^ j) ≤ size (δ 0) + ↑j * a
      rw [bin.eq_1 a]
      --> ⊢ q * ((ev F) (δ H' * (bin b j (draw (link 0) (K.off H')) * (1 + a • (K.tree a j 0 (K.col u.1) 0 v - 1)) ^ j)) + …) ≤ (ev (damp γ (K.fill b j F))) (δ H' * (1 + a • (K.tree a j 0 (K.col u.1) 0 v - 1)) ^ j) + …
      linear_combination h3 + γ * (h2 + r.deg + (ev_δ (fun H : Graph (X × B) => (H.card : ℝ)) 0).trans Nat.cast_zero)
    --> ⊢ ∀ a ∈ only (X × B) 0, (q • ev F ∘ₗ LinearMap.mulLeft ℝ (δ H' * bin b j (draw (link 0) (K.off H'))) - ev (damp γ (K.fill b j F)) ∘ₗ LinearMap.mulLeft ℝ (δ H') - γ • size) a ≤ γ
    rintro _ ⟨G, hG, rfl⟩
    --> G : Graph (X × B);  hG : G ∈ {H | ∀ e ∈ H, e.1 = 0}
    --> ⊢ (q • ev F ∘ₗ LinearMap.mulLeft ℝ (δ H' * bin b j (draw (link 0) (K.off H'))) - ev (damp γ (K.fill b j F)) ∘ₗ LinearMap.mulLeft ℝ (δ H') - γ • size) (δ G) ≤ γ
    have k (e) : (2, e) ∉ G := fun h => by simpa using hG _ h
    have : δ H' * bin b j (draw (link 0) (K.off H')) * δ G = δ (H' + G) * bin b j (draw (link 0) (K.off (H' + G))) := by
      unfold off; /-> ⊢ δ H' * bin b j (draw (link 0) fun e => if (2, s(e.1, e.1)) ∈ H' ∨ (2, s(e.2, e.2)) ∈ H' then 0 else K.w (K.col e.1.1) (K.col e.2.1)) * δ G = δ (H' + G) * bin b j (draw (link 0) fun e => if (2, s(e.1, e.1)) ∈ H' + G ∨ (2, s(e.2, e.2)) ∈ H' + G then 0 else K.w (K.col e.1.1) (K.col e.2.1)) -/ simp [mul_right_comm, δ_mul, k]
    have l := le_of_abs_le (damp_le γ0 (K.fill_le r hF (H' + G)) (H.card + 2) (G.card + 1))
    --> l : (1 + γ * ↑(Multiset.card H + 2))⁻¹ * K.fill b j F (H' + G) - (1 + γ * (↑(Multiset.card H + 2) + ↑(Multiset.card G + 1)))⁻¹ * K.fill b j F (H' + G) ≤ γ * ↑(Multiset.card G + 1)
    simp only [LinearMap.sub_apply, LinearMap.smul_apply, LinearMap.comp_apply, LinearMap.mulLeft_apply, this, δ_mul, ev_δ, damp,
      smul_eq_mul, show (H' + G).card = H.card + 2 + (G.card + 1) by simp [← e]; /-> ⊢ Multiset.card H + 1 + 1 + 1 + Multiset.card G = Multiset.card H + 2 + (Multiset.card G + 1) -/ omega]
    --> ⊢ q * (ev F) (δ (H' + G) * bin b j (draw (link 0) (K.off (H' + G)))) - (1 + γ * ↑(Multiset.card H + 2 + (Multiset.card G + 1)))⁻¹ * K.fill b j F (H' + G) - γ * ↑(Multiset.card G) ≤ γ
    push_cast [q, fill] at l ⊢
    --> l : (1 + γ * (↑(Multiset.card H) + 2))⁻¹ * (ev F) (δ (H' + G) * bin b j (draw (link 0) (K.off (H' + G)))) - (1 + γ * (↑(Multiset.card H) + 2 + (↑(Multiset.card G) + 1)))⁻¹ * (ev F) (δ (H' + G) * bin b j (draw (link 0) (K.off (H' + G)))) ≤ γ * (↑(Multiset.card G) + 1)
    --> ⊢ (1 + γ * (↑(Multiset.card H) + 2))⁻¹ * … - (1 + γ * (↑(Multiset.card H) + 2 + (↑(Multiset.card G) + 1)))⁻¹ * (ev F) (δ (H' + G) * bin b j (draw (link 0) (K.off (H' + G)))) - γ * ↑(Multiset.card G) ≤ γ
    linarith
  simp only [mul_expect, mul_smul_comm, map_ex, map_smul]
  --> ⊢ 𝔼 i, K.w c (K.col i.1) • 𝔼 e, (ev (damp γ (K.fill b j F))) (δ H * (link t o i * link 2 e e)) ≤ 𝔼 i, K.w c (K.col i.1) • 𝔼 e, (ev (damp γ (K.fill b j F))) (δ H * (link 2 i i * (link t o e * link 2 e e * bin a j (K.tree a j 0 (K.col i.1) 0 e)))) + 32 * γ
  refine (expect_mono fun u => smul_le_smul_of_nonneg_left (expect_mono (key u)) (K.pos ..).le).trans ?_
  --> ⊢ 𝔼 e, K.w c (K.col e.1) • 𝔼 e_1, ((ev (damp γ (K.fill b j F))) (δ H * (link 2 e e * (link t o e_1 * link 2 e_1 e_1 * bin a j (K.tree a j 0 (K.col e.1) 0 e_1)))) + (6 * γ + q * (40 * ((↑(#(insert o S)) + 2) / ↑N) + γ + (i e + i e_1 + if e = e_1 then 2 else 0)))) ≤ …
  simp only [expect_add_distrib _ fun _ => ev _ _, smul_add]
  --> ⊢ 𝔼 i_1, (K.w c (K.col i_1.1) • 𝔼 i, (ev (damp γ (K.fill b j F))) (δ H * (link 2 i_1 i_1 * (link t o i * link 2 i i * bin a j (K.tree a j 0 (K.col i_1.1) 0 i)))) + K.w c (K.col i_1.1) • 𝔼 i_2, (6 * γ + q * (… + (i i_1 + i i_2 + if i_1 = i_2 then 2 else 0)))) ≤ …
  rw [expect_add_distrib, add_le_add_iff_left]
  --> ⊢ 𝔼 i_1, … ≤ 32 * γ
  refine (expect_mono fun u => smul_le_smul_of_nonneg_right (K.le ..) (by positivity)).trans ?_
  --> ⊢ 𝔼 e, 4 • 𝔼 i_1, (6 * γ + q * (… + (i e + i i_1 + if e = i_1 then 2 else 0))) ≤ 32 * γ
  have : 𝔼 u, i u = #(insert o S) * 2 / N := by simp [i, N, expect_eq_sum_div_card, -mem_insert]
  have e (u : X × B) : 𝔼 v, (if u = v then 2 else 0 : ℝ) = 2 / N := by rw [Fintype.expect_eq_sum_div_card, Fintype.sum_ite_eq]
  simp only [smul_eq_mul, ← mul_expect, expect_add_distrib, e, Fintype.expect_const, this, q, N]
  --> ⊢ 4 * (6 * γ + (1 + γ * ↑(Multiset.card H + 2))⁻¹ * (40 * ((↑(#(insert o S)) + 2) / ↑(Fintype.card (X × B))) + γ + (↑(#(insert o S)) * 2 / ↑(Fintype.card (X × B)) + ↑(#(insert o S)) * 2 / ↑(Fintype.card (X × B)) + 2 / ↑(Fintype.card (X × B))))) ≤ 32 * γ
  grw [card_insert_le, hc, ← (div_le_iff₀ (by positivity)).2 r.big]
  --> ⊢ 4 * (6 * γ + (1 + γ * ↑(Multiset.card H + 2))⁻¹ * (40 * ((↑(Multiset.card H * 2 + 1) + 2) / (100 / γ ^ 2)) + γ + (↑(Multiset.card H * 2 + 1) * 2 / (100 / γ ^ 2) + ↑(Multiset.card H * 2 + 1) * 2 / (100 / γ ^ 2) + 2 / (100 / γ ^ 2)))) ≤ 32 * γ
  push_cast
  --> ⊢ 4 * (6 * γ + (1 + γ * (↑(Multiset.card H) + 2))⁻¹ * (40 * ((↑(Multiset.card H) * 2 + 1 + 2) / (100 / γ ^ 2)) + γ + ((↑(Multiset.card H) * 2 + 1) * 2 / (100 / γ ^ 2) + (↑(Multiset.card H) * 2 + 1) * 2 / (100 / γ ^ 2) + 2 / (100 / γ ^ 2)))) ≤ 32 * γ
  field_simp
  --> ⊢ 4 * (6 * (1 + γ * (↑(Multiset.card H) + 2)) * 100 + (γ * 40 * (↑(Multiset.card H) * 2 + 1 + 2) + 100 + γ * 2 * ((↑(Multiset.card H) * 2 + 1) * (1 + 1) + 1))) ≤ (1 + γ * (↑(Multiset.card H) + 2)) * 100 * 32
  nlinarith [mul_nonneg γ0.le H.card.cast_nonneg]

/-- A uniform edge minus a planted one. -/
def gap {R : Type} [CommRing R] [Algebra ℝ R] [Module ℚ≥0 R] (f : X × B → X × B → R) : R :=
  𝔼 u : X × B, 𝔼 v : X × B, (1 - K.w (K.col u.1) (K.col v.1)) • f u v

theorem blind (hq : K.Quiet) (ε0 : 0 < ε) : ∃ L, ∀ᶠ B : ℕ in atTop, ∃ ν, Hull (only (X × Fin B) 2) ν ∧ size ν ≤ L ∧
    ∀ᶠ T : ℕ in atTop, ∀ j ≤ T, ∀ F, Test F → ev (K.fill (5 / T * Fintype.card (X × Fin B) / 2) j F) (ν * K.gap (link 1)) ≤ 9 * ε := by
  obtain ⟨R, hR⟩ := hq ε ε0
  --> R : ℕ
  --> hR : ∀ᶠ (T : ℕ) in atTop, ∃ r ≤ R, (ev fun l => |Real.exp (l true) - Real.exp (l false)|) (K.chan (5 / ↑T) T r) ≤ ε
  have η0 : 0 < ε / 6 ^ R := by positivity
  have lim := tendsto_const_div_atTop_nhds_zero_nat (𝕜 := ℝ)
  --> lim : ∀ (C : ℝ), Tendsto (fun n => C / ↑n) atTop (𝓝 0)
  obtain ⟨k, k0, hk⟩ := ((eventually_ne_atTop 0).and ((lim 2).eventually_le_const η0)).exists
  --> k : ℕ;  k0 : k ≠ 0;  hk : 2 / ↑k ≤ ε / 6 ^ R
  obtain ⟨γ, γ0, γ1, γ2⟩ : ∃ γ > 0, 32 * γ < ε / 6 ^ R ∧ γ * (Fintype.card X * k + 1) < ε :=
    (Eventually.and (ContinuousAt.eventually_lt (by fun_prop) (by fun_prop) (by simpa))
      (ContinuousAt.eventually_lt (by fun_prop) (by fun_prop) (by simpa))).exists_gt
  use Fintype.card X * k
  --> ⊢ ∀ᶠ (B : ℕ) in atTop, ∃ ν, Hull (only (X × Fin B) 2) ν ∧ size ν ≤ ↑(Fintype.card X) * ↑k ∧ …
  filter_upwards [eventually_ne_atTop 0, (tendsto_natCast_atTop_atTop.atTop_mul_const (pow_pos γ0 2)).eventually_ge_atTop 100] with B B0 B1
  --> B : ℕ;  B0 : B ≠ 0;  B1 : 100 ≤ ↑B * γ ^ 2
  have : NeZero B := ⟨B0⟩
  obtain ⟨ν, hν, ν1, ν2⟩ := hide (z := fun x : X => 𝔼 b : Fin B, link 2 (x, b) (x, b)) (fun _ => Hull.prob)
    (fun _ => .expect fun _ => only_link _ _) (fun _ => .expect fun _ => size_link _ _) k0 univ
  --> ν : ℝ⟦Graph (X × Fin B)⟧;  hν : Hull (only (X × Fin B) 2) ν;  ν1 : Le size ν 1 (↑(#univ) * ↑k)
  --> ν2 : ∀ x ∈ univ, ∀ (F : Graph (X × Fin B) → ℝ), (∀ (H : Graph (X × Fin B)), |F H| ≤ 1) → Le (ev F) ν (ν * 𝔼 b, link 2 (x, b) (x, b)) (2 / ↑k) ∧ Le (ev F) (ν * 𝔼 b, link 2 (x, b) (x, b)) ν (2 / ↑k)
  refine ⟨ν, hν, by simpa [← δ_zero] using ν1.le, ?_⟩
  --> ⊢ ∀ᶠ (T : ℕ) in atTop, ∀ j ≤ T, ∀ (F : Graph (X × Fin B) → ℝ), Test F → (ev (K.fill (5 / ↑T * ↑(Fintype.card (X × Fin B)) / 2) j F)) (ν * K.gap (link 1)) ≤ 9 * ε
  have l := (((lim 5).mul_const (Fintype.card (X × Fin B) : ℝ)).div_const 2)
  --> l : Tendsto (fun a => 5 / ↑a * ↑(Fintype.card (X × Fin B)) / 2) atTop (𝓝 (0 * ↑(Fintype.card (X × Fin B)) / 2))
  filter_upwards [hR, (lim 5).eventually_le_const one_pos, l.eventually_le_const (u := 1) (by simp),
    (l.const_mul 20).eventually_le_const (u := γ) (by simpa), eventually_ne_atTop 0] with T ⟨n, hn, tv⟩ a1 b1 b2 T0 j hj F hF
  --> T n : ℕ;  hn : n ≤ R
  --> tv : (ev fun l => |Real.exp (l true) - Real.exp (l false)|) (K.chan (5 / ↑T) T n) ≤ ε
  --> a1 : 5 / ↑T ≤ 1;  b1 : 5 / ↑T * ↑(Fintype.card (X × Fin B)) / 2 ≤ 1
  --> b2 : 20 * (5 / ↑T * ↑(Fintype.card (X × Fin B)) / 2) ≤ γ;  T0 : T ≠ 0;  j : ℕ;  hj : j ≤ T
  --> F : Graph (X × Fin B) → ℝ;  hF : Test F
  have r : Rates (Fintype.card (X × Fin B)) (5 / T) _ γ j := ⟨by positivity, a1, by positivity, b1, by grw [hj]; field_simp; rfl, rfl, γ0, b2,
    by grw [B1, Fintype.card_prod, ← Fintype.card_pos (α := X).nat_succ_le]; /-> ⊢ ↑B * γ ^ 2 ≤ ↑(Nat.succ 0 * Fintype.card (Fin B)) * γ ^ 2 -/ simp⟩
  --> r : Rates (Fintype.card (X × Fin B)) (5 / ↑T) (5 / ↑T * ↑(Fintype.card (X × Fin B)) / 2) γ j
  generalize (5 / T : ℝ) = a at *
  --> a : ℝ;  tv : (ev fun l => |Real.exp (l true) - Real.exp (l false)|) (K.chan a T n) ≤ ε;  a1 : a ≤ 1
  --> b1 : a * ↑(Fintype.card (X × Fin B)) / 2 ≤ 1;  b2 : 20 * (a * ↑(Fintype.card (X × Fin B)) / 2) ≤ γ
  --> r : Rates (Fintype.card (X × Fin B)) a (a * ↑(Fintype.card (X × Fin B)) / 2) γ j
  --> ⊢ (ev (K.fill (a * ↑(Fintype.card (X × Fin B)) / 2) j F)) (ν * K.gap (link 1)) ≤ 9 * ε
  generalize a * _ / 2 = b at *
  --> b : ℝ;  b1 : b ≤ 1;  b2 : 20 * b ≤ γ;  r : Rates (Fintype.card (X × Fin B)) a b γ j
  --> ⊢ (ev (K.fill b j F)) (ν * K.gap (link 1)) ≤ 9 * ε
  have key {F} (hF : Test F) (c o) := (K.unfold_tree (ψ := ev (damp γ (K.fill b j F)) ∘ₗ .mulLeft ℝ ν) (η := 3 * (ε / 6 ^ R)) r.a0 a1
    (by positivity) r.deg (fun c t o μ p => by
      --> hF✝ : Test F✝;  c✝ : Bool;  o✝ : X × Fin B;  c : Bool;  t : ℕ;  o : X × Fin B
      --> μ : ℝ⟦Graph (X × Fin B)⟧;  p : Prob μ
      --> ⊢ (ev (damp γ (K.fill b j F)) ∘ₗ LinearMap.mulLeft ℝ ν) (μ * K.tree a j 0 c t o) ≤ (ev (damp γ (K.fill b j F)) ∘ₗ LinearMap.mulLeft ℝ ν) (μ * K.tree a j 1 c t o) + 3 * (ε / 6 ^ R)
      have h := ((((Le.ex fun x => (ν2 x (mem_univ x) _ (damp_abs γ0 (K.fill_le r hF))).1).mul (K.prob_tree (j := j) (c := c) (t := t) (u := o) r.a0 a1 0)).add
        ((K.step r hF c t o).mul hν.prob)).add (.ex fun x => ((ν2 x (mem_univ x) _ (damp_abs γ0 (K.fill_le r hF))).2.mul
          (z := 𝔼 v, link t o v * link 2 v v * bin a j (K.tree a j 0 (K.col x) 0 v))
          (.expect fun _ => ((prob_δ _).mul (prob_δ _)).mul (((K.prob_tree r.a0 a1 0).lazy r.a0 a1).pow j))).smul (K.pos c (K.col x)).le))
      simp only [LinearMap.comp_apply, LinearMap.mulLeft_apply, mul_left_comm ν]
      --> ⊢ (ev (damp γ (K.fill b j F))) (μ * (ν * K.tree a j 0 c t o)) ≤ (ev (damp γ (K.fill b j F))) (μ * (ν * K.tree a j 1 c t o)) + 3 * (ε / 6 ^ R)
      refine h.congr ?_ (by simp [← expect_mul, K.row]; linarith) μ p
      rw [tree.eq_2, expect_pair fun u : X × Fin B => K.w c (K.col u.1) • 𝔼 v, link 2 u u * _]
      simp only [tree.eq_1 K a j c, Algebra.smul_def, ← mul_expect, ← expect_mul]
      simp only [mul_left_comm _ ν, ← mul_expect, mul_comm (𝔼 _ : Fin B, _)]
      simp only [← mul_assoc, ← expect_mul, expect_pair, Fintype.expect_const]
      ring) n c 1 o).le
  --> key : ∀ {F : Graph (X × Fin B) → ℝ}, Test F → ∀ (c : Bool) (o : X × Fin B), (ev (damp γ (K.fill b j F)) ∘ₗ LinearMap.mulLeft ℝ ν) (K.tree a j 0 c 1 o) ≤ (ev (damp γ (K.fill b j F)) ∘ₗ LinearMap.mulLeft ℝ ν) (K.tree a j n c 1 o) + 6 ^ n * (3 * (ε / 6 ^ R))
  have neg : ev (damp γ (K.fill b j (-F))) = -ev (damp γ (K.fill b j F)) :=
    LinearMap.ext (lin_eq _ _ (by simp [damp, fill, lin_eq (ev (-F)) (-ev F) (by simp)]))
  have close (c o) : |(ev (K.fill b j F) - ev (damp γ (K.fill b j F))) (ν * K.tree a j 0 c 1 o)| ≤ ε := by
    have p : Prob (K.tree a j 0 c 1 o) := K.prob_tree r.a0 a1 0
    have h (H) := abs_le'.1 (damp_le γ0 (K.fill_le r hF H) 0 H.card)
    --> h : ∀ (H : Graph (X × Fin B)), (1 + γ * ↑0)⁻¹ * K.fill b j F H - (1 + γ * (↑0 + ↑(Multiset.card H)))⁻¹ * K.fill b j F H ≤ γ * ↑(Multiset.card H) ∧ -((1 + γ * ↑0)⁻¹ * K.fill b j F H - (1 + γ * (↑0 + ↑(Multiset.card H)))⁻¹ * K.fill b j F H) ≤ γ * ↑(Multiset.card H)
    refine le_trans (b := (γ • size) _ + 0) (abs_le'.2 ⟨(hν.prob.mul p).le fun H => by simpa [damp] using (h H).1,
      (hν.prob.mul p).le (ψ := -(_ - _)) fun H => by simpa [damp] using (h H).2⟩) ?_
    --> ⊢ (γ • size) (ν * K.tree a j 0 c 1 o) + 0 ≤ ε
    grw [← γ2, LinearMap.smul_apply, (ν1.mul_mul (K.size_tree c 1 o) p .one).le, mul_one]
    --> ⊢ γ • (size 1 + (↑(#univ) * ↑k + 1)) + 0 ≤ γ * (↑(Fintype.card X) * ↑k + 1)
    simp [← δ_zero]
  have main (c d o) : ev (K.fill b j F) (ν * (K.tree a j 0 c 1 o - K.tree a j 0 d 1 o)) ≤ 9 * ε := by
    have h := add_le_add (key hF c o) (key (F := -F) (by simpa [Test] using hF) d o)
    --> h : (ev (damp γ (K.fill b j F)) ∘ₗ LinearMap.mulLeft ℝ ν) (K.tree a j 0 c 1 o) + (ev (damp γ (K.fill b j (-F))) ∘ₗ LinearMap.mulLeft ℝ ν) (K.tree a j 0 d 1 o) ≤ (ev (damp γ (K.fill b j F)) ∘ₗ LinearMap.mulLeft ℝ ν) (K.tree a j n c 1 o) + 6 ^ n * (3 * (ε / 6 ^ R)) + ((ev (damp γ (K.fill b j (-F))) ∘ₗ LinearMap.mulLeft ℝ ν) (K.tree a j n d 1 o) + 6 ^ n * (3 * (ε / 6 ^ R)))
    have s := K.simulate r.a0 a1 hj (damp_abs γ0 (K.fill_le r hF)) n c d 1 o ν hν.prob
    --> s : (ev (damp γ (K.fill b j F))) (ν * K.tree a j n c 1 o) ≤ (ev (damp γ (K.fill b j F))) (ν * K.tree a j n d 1 o) + (ev fun l => |Real.exp (l true) - Real.exp (l false)|) (K.chan a T n)
    have k := add_le_add (abs_le.1 (close c o)).2 (abs_le.1 (close d o)).1
    --> k0 : k✝ ≠ 0;  hk : 2 / ↑k✝ ≤ ε / 6 ^ R;  γ2 : γ * (↑(Fintype.card X) * ↑k✝ + 1) < ε
    --> ν1 : Le size ν 1 (↑(#univ) * ↑k✝)
    --> ν2 : ∀ x ∈ univ, ∀ (F : Graph (X × Fin B) → ℝ), … → Le (ev F) ν (ν * 𝔼 b, link 2 (x, b) (x, b)) (2 / ↑k✝) ∧ Le (ev F) (ν * 𝔼 b, link 2 (x, b) (x, b)) ν (2 / ↑k✝)
    --> k : (ev (K.fill b j F) - ev (damp γ (K.fill b j F))) (ν * K.tree a j 0 c 1 o) + -ε ≤ ε + (ev (K.fill b j F) - ev (damp γ (K.fill b j F))) (ν * K.tree a j 0 d 1 o)
    grw [pow_le_pow_right₀ (by simp) hn, mul_left_comm _ (3 : ℝ), mul_div_cancel₀ _ (by simp)] at h
    --> h : … ≤ … + 3 * ε + (… + 3 * ε)
    simp [neg, mul_sub] at h k ⊢
    --> h : (ev (damp γ (K.fill b j F))) (ν * K.tree a j 0 c 1 o) ≤ (ev (damp γ (K.fill b j F))) (ν * K.tree a j n c 1 o) + 3 * ε + (-(ev (damp γ (K.fill b j F))) (ν * K.tree a j n d 1 o) + 3 * ε) + (ev (damp γ (K.fill b j F))) (ν * K.tree a j 0 d 1 o)
    --> k : (ev (K.fill b j F)) (ν * K.tree a j 0 c 1 o) ≤ ε + ((ev (K.fill b j F)) (ν * K.tree a j 0 d 1 o) - (ev (damp γ (K.fill b j F))) (ν * K.tree a j 0 d 1 o)) + ε + (ev (damp γ (K.fill b j F))) (ν * K.tree a j 0 c 1 o)
    --> ⊢ (ev (K.fill b j F)) (ν * K.tree a j 0 c 1 o) ≤ 9 * ε + (ev (K.fill b j F)) (ν * K.tree a j 0 d 1 o)
    linarith
  refine le_trans (le_of_eq ?_) (expect_le univ_nonempty fun o _ => expect_le univ_nonempty fun x _ => main (K.col x) (K.col (Prod.fst o)) o)
  --> ⊢ … = 𝔼 i, 𝔼 i_1, (ev (K.fill b j F)) (ν * (K.tree a j 0 (K.col i_1) 1 i - K.tree a j 0 (K.col i.1) 1 i))
  simp only [← map_ex, ← mul_expect, gap, tree, ← expect_sub_distrib, ← sub_smul]
  --> ⊢ (ev (K.fill b j F)) (ν * 𝔼 u, 𝔼 v, (1 - K.w (K.col u.1) (K.col v.1)) • link 1 u v) = (ev (K.fill b j F)) (ν * 𝔼 i, 𝔼 i_1, 𝔼 i_2, (K.w (K.col i_1) (K.col i_2.1) - K.w (K.col i.1) (K.col i_2.1)) • link 1 i i_2)
  congr! 3
  --> i✝ : X × Fin B;  a✝ : i✝ ∈ univ
  --> ⊢ 𝔼 v, (1 - K.w (K.col i✝.1) (K.col v.1)) • link 1 i✝ v = 𝔼 i, 𝔼 i_1, (K.w (K.col i) (K.col i_1.1) - K.w (K.col i✝.1) (K.col i_1.1)) • link 1 i✝ i_1
  rw [expect_comm]
  --> ⊢ … = 𝔼 j, 𝔼 i, (K.w (K.col i) (K.col j.1) - K.w (K.col i✝.1) (K.col j.1)) • link 1 i✝ j
  simp only [Algebra.smul_def, ← expect_mul, ← map_ex, expect_sub_distrib, Fintype.expect_const]
  --> ⊢ 𝔼 i, (algebraMap ℝ ℝ⟦Graph (X × Fin B)⟧) (1 - K.w (K.col i✝.1) (K.col i.1)) * link 1 i✝ i = 𝔼 i, (algebraMap ℝ ℝ⟦Graph (X × Fin B)⟧) (𝔼 i_1, K.w (K.col i_1) (K.col i.1) - K.w (K.col i✝.1) (K.col i.1)) * link 1 i✝ i
  congr! 4 with v
  --> v : X × Fin B;  a✝ : v ∈ univ  ⊢ 1 = 𝔼 i, K.w (K.col i) (K.col v.1)
  simp [K.symm _ (K.col v.1), K.row]

lemma price {C : Type} [Nonempty C] {f : X × B → X × B → Alg C} (hf : Edges f) (b0 : 0 ≤ b) (b1 : b ≤ 1) (i j) :
    ∃ F, Test F ∧ ∀ H : Graph _, (∀ e ∈ H, e.1 = 2) → ∀ u v, ev (K.fill b j F) (δ H * link 1 u v) =
      φ (bin b i (𝔼 u, 𝔼 v, f u v) * bin b j (draw f (K.off H)) * (f u v - 1)) := by
  set μ := bin b i (𝔼 u, 𝔼 v, f u v)
  --> ⊢ ∃ F, Test F ∧ ∀ (H : Graph (X × B)), (∀ e ∈ H, e.1 = 2) → ∀ (u v : X × B), … = φ (μ * bin b j (draw f (K.off H)) * (f u v - 1))
  let P (t) (H : Graph (X × B)) := (H.map fun e => if e.1 ≤ t then Sym2.lift ⟨f, hf.comm⟩ e.2 else 1).prod
  let F (H) := max (min (φ (μ * P 1 H) - φ (μ * P 0 H)) 1) 0
  have add (t H G) : P t (H + G) = P t H * P t G := by simp [P]
  refine ⟨F, ⟨by simp [F, abs_of_nonneg], fun p H => ⟨?_, by simp [F, P]⟩⟩, fun H hH u v => ?_⟩
  --> p : Equiv.Perm (X × B);  H : Graph (X × B)  ⊢ F (Multiset.map (Prod.map id (Sym2.map ⇑p)) H) = F H
  · obtain ⟨g, g1, g2⟩ := hf.sym p
    --> g : Alg C →ₐ[ℝ] Alg C;  g1 : ∀ (x : Alg C), φ (g x) = φ x
    --> g2 : ∀ (u v : X × B), g (f u v) = f (p u) (p v)
    have h (t) : φ (μ * P t (H.map (.map id (.map p)))) = φ (μ * P t H) := by
      rw [← g1 (μ * P t H)]
      --> ⊢ φ (μ * P t (Multiset.map (Prod.map id (Sym2.map ⇑p)) H)) = φ (g (μ * P t H))
      simp only [μ, P, bin, map_mul, map_pow, map_add, map_smul, map_sub, map_one, map_ex, g2, map_multiset_prod, Multiset.map_map]
      --> ⊢ φ ((1 + b • (𝔼 u, 𝔼 v, f u v - 1)) ^ i * (Multiset.map ((fun e => if e.1 ≤ t then Sym2.lift ⟨f, ⋯⟩ e.2 else 1) ∘ Prod.map id (Sym2.map ⇑p)) H).prod) = φ ((1 + b • (𝔼 i, 𝔼 i_1, f (p i) (p i_1) - 1)) ^ i * (Multiset.map (⇑g ∘ fun e => if e.1 ≤ t then Sym2.lift ⟨f, ⋯⟩ e.2 else 1) H).prod)
      rw [Fintype.expect_equiv p (fun u => 𝔼 v, f (p u) (p v)) (fun u => 𝔼 v, f u v) fun _ => Fintype.expect_equiv p _ _ fun _ => rfl]
      --> ⊢ … = φ ((1 + b • (𝔼 i, 𝔼 v, f i v - 1)) ^ i * …)
      congr! 4 with ⟨s, e⟩
      --> s : ℕ;  e : Sym2 (X × B);  a✝ : (s, e) ∈ H  ⊢ … (s, e) = … (s, e)
      cases e; /-> x✝ y✝ : X × B;  a✝ : (s, s(x✝, y✝)) ∈ H  ⊢ … (s, s(x✝, y✝)) = … (s, s(x✝, y✝)) -/ simp [apply_ite g, g2]
    simp only [F, h]
  --> H : Graph (X × B);  hH : ∀ e ∈ H, e.1 = 2;  u v : X × B
  obtain ⟨g, hg⟩ := ev_hom (P 0) rfl (add 0)
  --> g : ℝ⟦Graph (X × B)⟧ →ₐ[ℝ] Alg C;  hg : ∀ (x : ℝ⟦Graph (X × B)⟧), (ev (P 0)) x = g x
  have gδ (H) := (hg (δ H)).symm.trans (ev_δ ..)
  --> gδ : ∀ (H : Graph (X × B)), g (δ H) = P 0 H
  let ψ := ev F ∘ₗ .mulLeft ℝ (δ (H + {(1, s(u, v))})) - φ ∘ₗ .mulLeft ℝ (μ * (f u v - 1)) ∘ₗ g.toLinearMap
  have key : ∀ x ∈ only _ 0, ψ x = 0 := by
    rintro _ ⟨G, hG, rfl⟩
    --> G : Graph (X × B);  hG : G ∈ {H | ∀ e ∈ H, e.1 = 0}  ⊢ ψ (δ G) = 0
    have h1 (t) (ht : t < 2) : P t H = 1 := Multiset.prod_eq_one (Multiset.forall_mem_map_iff.2 fun e h => if_neg (hH e h ▸ ht.not_ge))
    have h2 : P 1 G = P 0 G := congrArg _ (Multiset.map_congr rfl fun e h => by simp [hG e h])
    have p : Prob (μ * P 0 G) := (((Hull.expect fun u => .expect (hf.prob u)).lazy b0 b1).pow i).mul
      (Multiset.prod_induction _ _ (fun _ _ => .mul) .one (Multiset.forall_mem_map_iff.2 fun ⟨_, e⟩ _ => by
        --> x✝¹ : ℕ × Sym2 (X × B);  e : Sym2 (X × B);  x✝ : (fst✝, e) ∈ G
        --> ⊢ Hull (sure (C → ℕ)) (if (fst✝, e).1 ≤ 0 then Sym2.lift ⟨f, ⋯⟩ (fst✝, e).2 else 1)
        cases e; split_ifs; /-> x✝ : (fst✝, s(x✝¹, y✝)) ∈ G;  h✝ : (fst✝, s(x✝¹, y✝)).1 ≤ 0  ⊢ Hull (sure (C → ℕ)) (Sym2.lift ⟨f, ⋯⟩ (fst✝, s(x✝¹, y✝)).2) -/ exacts [hf.prob _ _, .one]))
    have a := hf.lip u v _ p
    --> a : φ (μ * P 0 G * f u v) ≤ φ (μ * P 0 G * 1) + 1
    have b := (hf.prob u v).mono _ p
    --> b0 : 0 ≤ b✝;  b1 : b✝ ≤ 1;  b : φ (μ * P 0 G * 1) ≤ φ (μ * P 0 G * f u v) + 0
    have h3 (t) : P t {(1, s(u, v))} = if 1 ≤ t then f u v else 1 := by simp [P]
    rw [mul_one, add_comm, mul_right_comm, mul_assoc] at a b
    --> a : φ (μ * (f u v * P 0 G)) ≤ 1 + φ (μ * P 0 G);  b : φ (μ * P 0 G) ≤ 0 + φ (μ * (f u v * P 0 G))
    rw [zero_add] at b
    --> b : φ (μ * P 0 G) ≤ φ (μ * (f u v * P 0 G))
    simp [ψ, δ_mul, F, add, h1, h2, h3, gδ, a, b, mul_sub, sub_mul, mul_assoc]
  --> key : ∀ x ∈ only (X × B) 0, ψ x = 0
  have p := ((K.hull_draw (only_link (t := 0)) H).lazy b0 b1).pow j
  --> p : Hull (only (X × B) 0) ((1 + b • (draw (link 0) (K.off H) - 1)) ^ j)
  have := (p ψ 0 fun x h => (key x h).le).antisymm (neg_nonpos.1 (p (-ψ) 0 fun x h => by simp [key x h]))
  --> this : ψ ((1 + b • (draw (link 0) (K.off H) - 1)) ^ j) = 0
  simp only [ψ, LinearMap.sub_apply, LinearMap.comp_apply, LinearMap.mulLeft_apply, sub_eq_zero] at this
  --> this : (ev F) (δ (H + {(1, s(u, v))}) * … ^ j) = φ (μ * (f u v - 1) * g.toLinearMap ((1 + b • (draw (link 0) (K.off H) - 1)) ^ j))
  rw [link, δ_mul, ev_δ, mul_right_comm, fill, bin, show K.off (H + {(1, s(u, v))}) = K.off H by ext; simp [off], this]
  --> ⊢ φ (μ * (f u v - 1) * g.toLinearMap ((1 + b • (draw (link 0) (K.off H) - 1)) ^ j)) = φ (μ * (f u v - 1) * bin b j (draw f (K.off H)))
  congr 2
  --> ⊢ g.toLinearMap ((1 + b • (draw (link 0) (K.off H) - 1)) ^ j) = bin b j (draw f (K.off H))
  simp [bin, draw, map_ex, link, gδ, P]

theorem plant (hq : K.Quiet) (ε0 : 0 < ε) : ∀ᶠ B in atTop, ∀ᶠ T : ℕ in atTop, ∀ b : ℝ, 5 / T * Fintype.card (X × Fin B) / 2 = b →
    ∀ (C : Type) [Nonempty C] (f : X × Fin B → X × Fin B → Alg C), Edges f →
      φ (bin b T (𝔼 u, 𝔼 v, f u v)) ≤ φ (bin b T (draw f (K.off 0))) + T * b * (10 * ε) := by
  obtain ⟨L, h⟩ := K.blind hq ε0
  --> L : ℝ
  --> h : ∀ᶠ (B : ℕ) in atTop, ∃ ν, Hull (only (X × Fin B) 2) ν ∧ size ν ≤ L ∧ ∀ᶠ (T : ℕ) in atTop, ∀ j ≤ T, ∀ (F : Graph (X × Fin B) → ℝ), Test F → (ev (K.fill (5 / ↑T * ↑(Fintype.card (X × Fin B)) / 2) j F)) (ν * K.gap (link 1)) ≤ 9 * ε
  have lim := tendsto_const_div_atTop_nhds_zero_nat (𝕜 := ℝ)
  --> lim : ∀ (C : ℝ), Tendsto (fun n => C / ↑n) atTop (𝓝 0)
  filter_upwards [h, eventually_ne_atTop 0, (lim (16 * L / Fintype.card X)).eventually_le_const ε0] with B ⟨ν, hν, ν1, h⟩ B0 B1
  --> B : ℕ;  ν : ℝ⟦Graph (X × Fin B)⟧;  hν : Hull (only (X × Fin B) 2) ν;  ν1 : size ν ≤ L
  --> h : ∀ᶠ (T : ℕ) in atTop, ∀ j ≤ T, ∀ (F : Graph (X × Fin B) → ℝ), Test F → (ev (K.fill (5 / ↑T * ↑(Fintype.card (X × Fin B)) / 2) j F)) (ν * K.gap (link 1)) ≤ 9 * ε
  --> B0 : B ≠ 0;  B1 : 16 * L / ↑(Fintype.card X) / ↑B ≤ ε  ⊢ ∀ᶠ (T : ℕ) in atTop, …
  have : NeZero B := ⟨B0⟩
  let N : ℝ := Fintype.card (X × Fin B)
  replace B1 : 16 / N * size ν ≤ ε := by grw [ν1, ← B1]; simp [N]; field_simp; /-> ⊢ L ≤ L -/ rfl
  filter_upwards [h, (((lim 5).mul_const N).div_const 2).eventually_le_const (u := 1) (by simp)] with T h b1 b e C _ f hf
  --> T : ℕ
  --> h : ∀ j ≤ T, ∀ (F : Graph (X × Fin B) → ℝ), Test F → (ev (K.fill (5 / ↑T * ↑(Fintype.card (X × Fin B)) / 2) j F)) (ν * K.gap (link 1)) ≤ 9 * ε
  --> b1 : 5 / ↑T * N / 2 ≤ 1;  b : ℝ;  e : 5 / ↑T * ↑(Fintype.card (X × Fin B)) / 2 = b;  C : Type
  --> f : X × Fin B → X × Fin B → Alg C;  hf : Edges f
  have b0 : 0 ≤ b := e ▸ by positivity
  rw [e] at h b1
  --> b1 : b ≤ 1
  --> h : ∀ j ≤ T, ∀ (F : Graph (X × Fin B) → ℝ), Test F → (ev (K.fill b j F)) (ν * K.gap (link 1)) ≤ 9 * ε
  let U := 𝔼 u, 𝔼 v, f u v
  have hD (H) := (K.hull_draw hf.prob H).lazy b0 b1
  --> hD : ∀ (H : Graph (X × Fin B)), Hull (sure (C → ℕ)) (1 + b • (draw f (K.off H) - 1))
  have main (j i) (e : i + j = T) : φ (bin b T U) ≤ ev (fun H => φ (bin b i U * bin b j (draw f (K.off H)))) ν + j * b * (10 * ε) := by
    induction j generalizing i with
    --> e : i + 0 = T
    --> ⊢ φ (bin b T U) ≤ (ev fun H => φ (bin b i U * bin b 0 (draw f (K.off H)))) ν + ↑0 * b * (10 * ε)
    | zero => simpa [bin, ← e] using hν.prob.le (ψ := 0) (χ := ev fun _ => φ (bin b T U)) (η := -φ (bin b T U)) (by simp)
    | succ j ih =>
    --> ih : ∀ (i : ℕ), i + j = T → φ (bin b T U) ≤ (ev fun H => φ (bin b i U * bin b j (draw f (K.off H)))) ν + ↑j * b * (10 * ε)
    --> e : i + (j + 1) = T
    --> ⊢ φ (bin b T U) ≤ (ev fun H => φ (bin b i U * bin b (j + 1) (draw f (K.off H)))) ν + ↑(j + 1) * b * (10 * ε)
    obtain ⟨F, hF, eq⟩ := K.price hf b0 b1 i j
    --> F : Graph (X × Fin B) → ℝ;  hF : Test F
    --> eq : ∀ (H : Graph (X × Fin B)), (∀ e ∈ H, e.1 = 2) → ∀ (u v : X × Fin B), (ev (K.fill b j F)) (δ H * link 1 u v) = φ (bin b i (𝔼 u, 𝔼 v, f u v) * bin b j (draw f (K.off H)) * (f u v - 1))
    have := hν (ev (fun H => φ (bin b (i + 1) U * bin b j (draw f (K.off H)))) - ev (fun H => φ (bin b i U * bin b (j + 1) (draw f (K.off H)))) -
      b • (ev (K.fill b j F) ∘ₗ .mulRight ℝ (K.gap (link 1)) + (16 / N) • size)) 0 ?_
    --> this : (((ev fun H => φ (bin b (i + 1) U * bin b j (draw f (K.off H)))) - ev fun H => φ (bin b i U * bin b (j + 1) (draw f (K.off H)))) - b • (ev (K.fill b j F) ∘ₗ LinearMap.mulRight ℝ (K.gap (link 1)) + (16 / N) • size)) ν ≤ 0
    · simp at this
      --> this : … ν ≤ b * (ev (K.fill b j F)) (ν * K.gap (link 1)) + b * (16 / N * size ν) + (ev …) ν
      push_cast
      --> ⊢ φ (bin b T U) ≤ (ev fun H => φ (bin b i U * bin b (j + 1) (draw f (K.off H)))) ν + (↑j + 1) * b * (10 * ε)
      linear_combination this + ih (i + 1) (by omega) + b * (h j (by omega) F hF + B1)
    --> ⊢ ∀ a ∈ only (X × Fin B) 2, (((ev fun H => φ (bin b (i + 1) U * bin b j (draw f (K.off H)))) - ev …) - b • (ev (K.fill b j F) ∘ₗ LinearMap.mulRight ℝ (K.gap (link 1)) + (16 / N) • size)) a ≤ 0
    rintro _ ⟨H, hH, rfl⟩
    --> H : Graph (X × Fin B);  hH : H ∈ {H | ∀ e ∈ H, e.1 = 2}
    --> ⊢ (((ev fun H => φ (bin b (i + 1) U * bin b j (draw f (K.off H)))) - ev fun H => φ (bin b i U * bin b (j + 1) (draw f (K.off H)))) - b • (ev (K.fill b j F) ∘ₗ LinearMap.mulRight ℝ (K.gap (link 1)) + (16 / N) • size)) (δ H) ≤ 0
    obtain ⟨S, hS, hc⟩ := support H
    --> S : Finset (X × Fin B);  hS : ∀ (t : ℕ) (u v : X × Fin B), (t, s(u, v)) ∈ H → u ∈ S ∧ v ∈ S
    --> hc : #S ≤ Multiset.card H * 2
    have le : Le φ (draw f (K.off 0)) (draw f (K.off H)) (16 / N * H.card) := by
      have k (e) : 0 ≤ K.off 0 e - K.off H e ∧ (K.off 0 e - K.off H e) * 1 ≤ (if e.1 ∈ S then 4 else 0) + if e.2 ∈ S then 4 else 0 := by
        unfold off; clear * - hS
        --> ⊢ (0 ≤ (if (2, s(e.1, e.1)) ∈ 0 ∨ (2, s(e.2, e.2)) ∈ 0 then 0 else K.w (K.col e.1.1) (K.col e.2.1)) - if (2, s(e.1, e.1)) ∈ H ∨ (2, s(e.2, e.2)) ∈ H then 0 else K.w (K.col e.1.1) (K.col e.2.1)) ∧ ((if (2, s(e.1, e.1)) ∈ 0 ∨ (2, s(e.2, e.2)) ∈ 0 then 0 else K.w (K.col e.1.1) (K.col e.2.1)) - if (2, s(e.1, e.1)) ∈ H ∨ (2, s(e.2, e.2)) ∈ H then 0 else K.w (K.col e.1.1) (K.col e.2.1)) * 1 ≤ …
        grind [K.pos (K.col e.1.1) (K.col e.2.1), K.le (K.col e.1.1) (K.col e.2.1)]
      refine (Le.ex fun e : _ × _ => ((hf.lip e.1 e.2).smul (k e).1).weak (k e).2).congr ?_ ?_
      --> ⊢ draw f (K.off 0) - draw f (K.off H) = 𝔼 e, (K.off 0 e - K.off H e) • f e.1 e.2 - 𝔼 e, (K.off 0 e - K.off H e) • 1
      · simp only [draw, add_sub_add_left_eq_sub, ← expect_sub_distrib, ← sub_smul, ← smul_sub]
      --> ⊢ 𝔼 e, ((if e.1 ∈ S then 4 else 0) + if e.2 ∈ S then 4 else 0) ≤ 16 / N * ↑(Multiset.card H)
      let i (u) : ℝ := if u ∈ S then 4 else 0
      refine le_of_eq_of_le (show 𝔼 e : _ × _, (i e.1 + i e.2) = 2 * 𝔼 u, i u by rw [expect_pair]; simp [expect_add_distrib, two_mul]) ?_
      --> ⊢ 2 * 𝔼 u, i u ≤ 16 / N * ↑(Multiset.card H)
      grw [Fintype.expect_eq_sum_div_card, Fintype.sum_ite_mem, sum_const, nsmul_eq_mul, hc]
      --> ⊢ 2 * (↑(Multiset.card H * 2) * 4 / ↑(Fintype.card (X × Fin B))) ≤ 16 / N * ↑(Multiset.card H)
      apply le_of_eq; push_cast; /-> ⊢ 2 * (↑(Multiset.card H) * 2 * 4 / ↑(Fintype.card (X × Fin B))) = 16 / N * ↑(Multiset.card H) -/ ring
    have := le _ ((((Hull.expect fun u => .expect (hf.prob u)).lazy b0 b1).pow i).mul ((hD H).pow j))
    --> this : φ ((1 + b • (𝔼 e, 𝔼 e_1, f e e_1 - 1)) ^ i * (1 + b • (draw f (K.off H) - 1)) ^ j * draw f (K.off 0)) ≤ φ ((1 + b • (𝔼 e, 𝔼 e_1, f e e_1 - 1)) ^ i * (1 + b • (draw f (K.off H) - 1)) ^ j * draw f (K.off H)) + 16 / N * ↑(Multiset.card H)
    have g : K.gap (f · · - 1) = U - draw f (K.off 0) := by
      rw [draw, expect_pair]; /-> ⊢ (K.gap fun x1 x2 => f x1 x2 - 1) = U - (1 + 𝔼 x, 𝔼 y, K.off 0 (x, y) • (f (x, y).1 (x, y).2 - 1)) -/ simp [gap, sub_smul, expect_sub_distrib, U, sub_sub, expect_add_distrib, off]
    replace eq : ev (K.fill b j F) (δ H * K.gap (link 1)) = φ (bin b i U * bin b j (draw f (K.off H)) * K.gap (f · · - 1)) := by
      simp only [gap, mul_expect, mul_smul_comm, map_ex, map_smul, eq H hH, U]
    have s (x y : Alg C) : bin b (i + 1) x * bin b j y = bin b i x * bin b (j + 1) y + b • (bin b i x * bin b j y * (x - y)) := by
      simp only [bin, Algebra.smul_def]; /-> ⊢ (1 + (algebraMap ℝ (Alg C)) b * (x - 1)) ^ (i + 1) * (1 + (algebraMap ℝ (Alg C)) b * (y - 1)) ^ j = (1 + (algebraMap ℝ (Alg C)) b * (x - 1)) ^ i * (1 + (algebraMap ℝ (Alg C)) b * (y - 1)) ^ (j + 1) + (algebraMap ℝ (Alg C)) b * ((1 + (algebraMap ℝ (Alg C)) b * (x - 1)) ^ i * (1 + (algebraMap ℝ (Alg C)) b * (y - 1)) ^ j * (x - y)) -/ ring
    rw [← bin, ← bin] at this
    --> this : φ (bin b i (𝔼 e, 𝔼 e_1, f e e_1) * bin b j (draw f (K.off H)) * draw f (K.off 0)) ≤ φ (bin b i (𝔼 e, 𝔼 e_1, f e e_1) * bin b j (draw f (K.off H)) * draw f (K.off H)) + 16 / N * ↑(Multiset.card H)
    simp [eq, g, s, mul_sub]
    --> ⊢ b * φ (bin b i U * bin b j (draw f (K.off H)) * U) ≤ b * φ (bin b i U * bin b j (draw f (K.off H)) * U) - b * φ (bin b i U * bin b j (draw f (K.off H)) * draw f (K.off 0)) + b * (16 / N * ↑(Multiset.card H)) + b * φ (bin b i U * bin b j (draw f (K.off H)) * draw f (K.off H))
    linear_combination b * this
  grw [main T 0 (zero_add _), hν.prob (ev _) _ (Set.forall_mem_range.2 fun H => show _ ≤ φ (bin b T (draw f (K.off 0))) from ?_)]
  --> H : Graph (X × Fin B)
  --> ⊢ (ev fun H => φ (bin b 0 U * bin b T (draw f (K.off H)))) (δ H) ≤ φ (bin b T (draw f (K.off 0)))
  have le : Le φ (draw f (K.off H)) (draw f (K.off 0)) 0 := (Le.ex fun e : _ × _ => (hf.prob e.1 e.2).mono.smul
    (a := K.off 0 e - K.off H e) (by simp [off]; split_ifs <;> simp [(K.pos ..).le])).congr
    (by simp only [draw, sub_smul, smul_sub, expect_sub_distrib]; ring) (by simp)
  simpa [bin] using ((le.step b0).pow' (hD H) (hD 0) T).le

end
end F.Kernel

end

section -- F.Forest


/-! Step 2: each child scans the Poisson edges until it finds a parent. -/

namespace F
open Finset Filter Topology Equiv
open Real hiding pi
open scoped BigOperators
noncomputable section
set_option maxHeartbeats 400000

variable {O E V C : Type} [Fintype O] [Fintype E] [Fintype V] {ε : ℝ} {s : O → ℝ} {T : ℕ}

/-- A finite substitute for the exponential law. -/
structure Noise (ε : ℝ) (s : O → ℝ) : Prop where
  nonneg : ∀ o, 0 ≤ s o
  mean : 𝔼 o, s o = 1
  sq : 𝔼 o, s o ^ 2 ≤ 2
  mgf : ∀ θ < 1, 𝔼 o, exp (s o * θ) ≤ (1 - θ)⁻¹
  arrival : ∀ f g : ℝ → ℝ, (∀ x ≥ 0, ∀ d ≥ 0, d ≤ 1 → f x ≤ f (x + d) + d * (g (x + d) - f (x + d)) + d * (d + ε)) →
    f 0 ≤ 𝔼 o, g (s o) + 2 * ε

lemma exists_noise (ε0 : 0 < ε) : ∃ (Q : ℕ) (s : Fin (Q + 1) → ℝ), Noise ε s := by
  have key (Q : ℕ) : ∃ s : Fin Q → ℝ, (∀ o, 0 ≤ s o) ∧ ∑ o, s o = Q ∧ ∑ o, s o ^ 2 ≤ 2 * Q ∧
      (∀ θ < 1, ∑ o, exp (s o * θ) ≤ (1 - θ)⁻¹ * Q) ∧ ∀ f g : ℝ → ℝ,
      (∀ x ≥ 0, ∀ d ≥ 0, d ≤ 1 → f x ≤ f (x + d) + d * (g (x + d) - f (x + d)) + d * (d + ε)) →
      Q * f 0 ≤ ∑ o, g (s o) + Q * ε + ∑ i ∈ range Q, 1 / (i + 1 : ℝ) := by
    induction Q with
    --> ⊢ ∃ s, (∀ (o : Fin 0), 0 ≤ s o) ∧ ∑ o, s o = ↑0 ∧ ∑ o, s o ^ 2 ≤ 2 * ↑0 ∧ (∀ θ < 1, ∑ o, rexp (s o * θ) ≤ (1 - θ)⁻¹ * ↑0) ∧ ∀ (f g : ℝ → ℝ), … → ↑0 * f 0 ≤ ∑ o, g (s o) + ↑0 * ε + ∑ i ∈ range 0, 1 / (↑i + 1)
    | zero => simp
    | succ Q ih =>
      --> ih : ∃ s, (∀ (o : Fin Q), 0 ≤ s o) ∧ ∑ o, s o = ↑Q ∧ ∑ o, s o ^ 2 ≤ 2 * ↑Q ∧ (∀ θ < 1, ∑ o, rexp (s o * θ) ≤ (1 - θ)⁻¹ * ↑Q) ∧ ∀ (f g : ℝ → ℝ), (∀ x ≥ 0, ∀ d ≥ 0, d ≤ 1 → f x ≤ f (x + d) + d * (g (x + d) - f (x + d)) + d * (d + ε)) → ↑Q * f 0 ≤ ∑ o, g (s o) + ↑Q * ε + ∑ i ∈ range Q, 1 / (↑i + 1)
      --> ⊢ ∃ s, (∀ (o : Fin (Q + 1)), 0 ≤ s o) ∧ ∑ o, s o = ↑(Q + 1) ∧ ∑ o, s o ^ 2 ≤ 2 * ↑(Q + 1) ∧ (∀ θ < 1, ∑ o, rexp (s o * θ) ≤ (1 - θ)⁻¹ * ↑(Q + 1)) ∧ ∀ (f g : ℝ → ℝ), … → ↑(Q + 1) * f 0 ≤ ∑ o, g (s o) + ↑(Q + 1) * ε + ∑ i ∈ range (Q + 1), 1 / (↑i + 1)
      obtain ⟨s, s0, s1, s2, s3, s4⟩ := ih
      --> s : Fin Q → ℝ;  s0 : ∀ (o : Fin Q), 0 ≤ s o;  s1 : ∑ o, s o = ↑Q;  s2 : ∑ o, s o ^ 2 ≤ 2 * ↑Q
      --> s3 : ∀ θ < 1, ∑ o, rexp (s o * θ) ≤ (1 - θ)⁻¹ * ↑Q
      --> s4 : ∀ (f g : ℝ → ℝ), (∀ x ≥ 0, ∀ d ≥ 0, d ≤ 1 → f x ≤ f (x + d) + d * (g (x + d) - f (x + d)) + d * (d + ε)) → ↑Q * f 0 ≤ ∑ o, g (s o) + ↑Q * ε + ∑ i ∈ range Q, 1 / (↑i + 1)
      obtain ⟨d, e, d0, d1⟩ : ∃ d : ℝ, 1 / (Q + 1) = d ∧ 0 < d ∧ d * (Q + 1) = 1 := ⟨_, rfl, by positivity, by field_simp⟩
      have d2 : d ≤ 1 := by nlinarith [Q.cast_nonneg (α := ℝ)]
      refine ⟨Fin.cons d (s · + d), Fin.cases d0.le fun o => add_nonneg (s0 o) d0.le, ?_⟩
      --> ⊢ ∑ o, Fin.cons d (fun x => s x + d) o = ↑(Q + 1) ∧ ∑ o, Fin.cons d (fun x => s x + d) o ^ 2 ≤ 2 * ↑(Q + 1) ∧ (∀ θ < 1, ∑ o, rexp (Fin.cons d (fun x => s x + d) o * θ) ≤ (1 - θ)⁻¹ * ↑(Q + 1)) ∧ ∀ (f g : ℝ → ℝ), … → ↑(Q + 1) * f 0 ≤ ∑ o, g (Fin.cons d (fun x => s x + d) o) + ↑(Q + 1) * ε + ∑ i ∈ range (Q + 1), 1 / (↑i + 1)
      simp only [Fin.sum_univ_succ, Fin.cons_zero, Fin.cons_succ, sum_range_succ, e, add_sq, add_mul _ d, exp_add,
        sum_add_distrib, ← sum_mul, ← mul_sum, s1, Fin.sum_const, nsmul_eq_mul, Nat.cast_succ]
      --> ⊢ d + (↑Q + ↑Q * d) = ↑Q + 1 ∧ d ^ 2 + (∑ x, s x ^ 2 + 2 * ↑Q * d + ↑Q * d ^ 2) ≤ 2 * (↑Q + 1) ∧ (∀ θ < 1, rexp (d * θ) + (∑ i, rexp (s i * θ)) * rexp (d * θ) ≤ (1 - θ)⁻¹ * (↑Q + 1)) ∧ ∀ (f g : ℝ → ℝ), … → (↑Q + 1) * f 0 ≤ g d + ∑ x, g (s x + d) + (↑Q + 1) * ε + (∑ i ∈ range Q, 1 / (↑i + 1) + d)
      refine ⟨by linarith, by nlinarith, fun θ h => ?_, fun f g h => ?_⟩
      --> θ : ℝ;  h : θ < 1  ⊢ rexp (d * θ) + (∑ i, rexp (s i * θ)) * rexp (d * θ) ≤ (1 - θ)⁻¹ * (↑Q + 1)
      · have := sub_pos.2 h
        --> this : 0 < 1 - θ
        grw [s3 θ h]
        --> ⊢ rexp (d * θ) + (1 - θ)⁻¹ * ↑Q * rexp (d * θ) ≤ (1 - θ)⁻¹ * (↑Q + 1)
        have k := add_one_le_exp (-(d * θ))
        --> k : -(d * θ) + 1 ≤ rexp (-(d * θ))
        rw [exp_neg] at k
        --> k : -(d * θ) + 1 ≤ (rexp (d * θ))⁻¹
        field_simp at k ⊢
        --> k : (-(d * θ) + 1) * rexp (d * θ) ≤ 1  ⊢ rexp (d * θ) * (1 - θ + ↑Q) ≤ ↑Q + 1
        linear_combination (Q + 1) * k + θ * exp (d * θ) * d1
      --> f g : ℝ → ℝ
      --> h : ∀ x ≥ 0, ∀ d ≥ 0, d ≤ 1 → f x ≤ f (x + d) + d * (g (x + d) - f (x + d)) + d * (d + ε)
      · have a := s4 (fun x => f (x + d)) (fun x => g (x + d)) fun x x0 c => by
          --> x : ℝ;  x0 : x ≥ 0;  c : ℝ
          --> ⊢ c ≥ 0 → c ≤ 1 → f (x + d) ≤ f (x + c + d) + c * (g (x + c + d) - f (x + c + d)) + c * (c + ε)
          simpa only [add_right_comm x c] using h (x + d) (by positivity) c
        --> a : ↑Q * f (0 + d) ≤ ∑ o, g (s o + d) + ↑Q * ε + ∑ i ∈ range Q, 1 / (↑i + 1)
        have b := h 0 le_rfl d d0.le d2
        --> b : f 0 ≤ f (0 + d) + d * (g (0 + d) - f (0 + d)) + d * (d + ε)
        simp only [zero_add] at a b
        --> a : ↑Q * f d ≤ ∑ o, g (s o + d) + ↑Q * ε + ∑ i ∈ range Q, 1 / (↑i + 1)
        --> b : f 0 ≤ f d + d * (g d - f d) + d * (d + ε)
        linear_combination a + (Q + 1) * b + (g d - f d + d + ε) * d1
  obtain ⟨Q, h⟩ := ((tendsto_one_div_add_atTop_nhds_zero_nat.cesaro.comp (tendsto_add_atTop_nat 1)).eventually_le_const ε0).exists
  --> Q : ℕ;  h : ((fun n => (↑n)⁻¹ * ∑ i ∈ range n, 1 / (↑i + 1)) ∘ fun a => a + 1) Q ≤ ε
  obtain ⟨s, s0, s1, s2, s3, s4⟩ := key (Q + 1)
  --> s : Fin (Q + 1) → ℝ;  s0 : ∀ (o : Fin (Q + 1)), 0 ≤ s o;  s1 : ∑ o, s o = ↑(Q + 1)
  --> s2 : ∑ o, s o ^ 2 ≤ 2 * ↑(Q + 1);  s3 : ∀ θ < 1, ∑ o, rexp (s o * θ) ≤ (1 - θ)⁻¹ * ↑(Q + 1)
  --> s4 : ∀ (f g : ℝ → ℝ), (∀ x ≥ 0, ∀ d ≥ 0, d ≤ 1 → f x ≤ f (x + d) + d * (g (x + d) - f (x + d)) + d * (d + ε)) → ↑(Q + 1) * f 0 ≤ ∑ o, g (s o) + ↑(Q + 1) * ε + ∑ i ∈ range (Q + 1), 1 / (↑i + 1)
  have Q0 : (0 : ℝ) < (Q + 1 : ℕ) := by positivity
  refine ⟨Q, s, s0, ?_, ?_, ?_, fun f g k => ?_⟩ <;>
    simp only [Fintype.expect_eq_sum_div_card, Fintype.card_fin, div_le_iff₀ Q0, s1, div_self Q0.ne', s2]
  --> ⊢ ∀ θ < 1, ∑ o, rexp (s o * θ) ≤ (1 - θ)⁻¹ * ↑(Q + 1)
  · exact s3
  --> f g : ℝ → ℝ
  --> k : ∀ x ≥ 0, ∀ d ≥ 0, d ≤ 1 → f x ≤ f (x + d) + d * (g (x + d) - f (x + d)) + d * (d + ε)
  --> ⊢ f 0 ≤ (∑ o, g (s o)) / ↑(Q + 1) + 2 * ε
  have := (inv_mul_le_iff₀ Q0).1 h
  --> this : ∑ i ∈ range ((fun a => a + 1) Q), 1 / (↑i + 1) ≤ ↑(Q + 1) * ε
  field_simp
  --> ⊢ f 0 * ↑(Q + 1) ≤ ∑ o, g (s o) + ↑(Q + 1) * 2 * ε
  linarith [s4 f g k]

lemma Noise.tail [DecidableEq E] (hs : Noise ε s) {x : E → ℝ} {y m t : ℝ} (x0 : ∀ i, 0 ≤ x i) (hy : ∀ i, x i ≤ y)
    (hm : ∑ i, x i ≤ m) (t0 : 0 < t) (ht : y < t) (c : ℝ) :
    𝔼 ω : E → O, max (∑ i, s (ω i) * x i - c) 0 ≤ t * exp (m / (t - y) - c / t - 1) := by
  have ty := sub_pos.2 ht
  --> ty : 0 < t - y
  have h (i) : 𝔼 o, exp (s o * (x i / t)) ≤ exp (x i / (t - y)) := by
    have := x0 i
    --> this : 0 ≤ x i
    have : 0 < t - x i := by linarith [hy i]
    grw [hs.mgf _ ((div_lt_one t0).2 (by linarith)), ← add_one_le_exp, ← hy i]
    --> ⊢ (1 - x i / t)⁻¹ ≤ x i / (t - x i) + 1
    apply le_of_eq; /-> ⊢ (1 - x i / t)⁻¹ = x i / (t - x i) + 1 -/ field
  calc _ ≤ 𝔼 ω : E → O, t * exp (-c / t - 1) * ∏ i, exp (s (ω i) * (x i / t)) :=
        expect_mono fun ω => max_le ?_ (by positivity)
    _ ≤ _ := by
      grw [← mul_expect, ← prod_expect fun i o => exp (s o * (x i / t)), prod_le_prod (fun _ _ => by positivity) fun i _ => h i,
        ← exp_sum, ← sum_div, hm, mul_assoc, ← exp_add]
      --> ⊢ t * rexp (-c / t - 1 + m / (t - y)) ≤ t * rexp (m / (t - y) - c / t - 1)
      apply le_of_eq; /-> ⊢ t * rexp (-c / t - 1 + m / (t - y)) = t * rexp (m / (t - y) - c / t - 1) -/ ring_nf
  --> ω : E → O  ⊢ ∑ i, s (ω i) * x i - c ≤ t * rexp (-c / t - 1) * ∏ i, rexp (s (ω i) * (x i / t))
  grw [← exp_sum, mul_assoc, ← exp_add, ← add_one_le_exp]
  --> ⊢ ∑ i, s (ω i) * x i - c ≤ t * (-c / t - 1 + ∑ x_1, s (ω x_1) * (x x_1 / t) + 1)
  simp only [← mul_div_assoc, ← sum_div]
  --> ⊢ ∑ i, s (ω i) * x i - c ≤ t * (-c / t - 1 + (∑ i, s (ω i) * x i) / t + 1)
  apply le_of_eq; /-> ⊢ ∑ i, s (ω i) * x i - c = t * (-c / t - 1 + (∑ i, s (ω i) * x i) / t + 1) -/ field

def pos (k : E → ℝ) (e : E) : ℝ := max (k e) 0

omit [Fintype E] in
lemma pos_nonneg (k : E → ℝ) (e) : 0 ≤ pos k e := le_max_right ..

def gen (f : E → Alg C) (k : E → ℝ) : Alg C := ∑ e, k e • (f e - 1)

lemma prob_gen {f : E → Alg C} {k : E → ℝ} (hf : ∀ e, Prob (f e)) (hk : ∑ e, pos k e ≤ T) : Prob (1 + (T : ℝ)⁻¹ • gen f (pos k)) := by
  simp only [gen, smul_sum, smul_smul]
  --> ⊢ Prob (1 + ∑ x, ((↑T)⁻¹ * pos k x) • (f x - 1))
  exact .step hf (fun e _ => mul_nonneg (by positivity) (pos_nonneg k e))
    ((mul_sum ..).ge.trans (inv_mul_le_one_of_le₀ hk T.cast_nonneg))

lemma sum_symm {g : V → V → Alg C} (h : ∀ u v, g u v = g v u) (k : V → V → ℝ) :
    ∑ e : V × V, ((k e.1 e.2 + k e.2 e.1) / 2) • g e.1 e.2 = ∑ e : V × V, k e.1 e.2 • g e.1 e.2 := by
  simp only [add_div, add_smul, sum_add_distrib]
  --> ⊢ ∑ x, (k x.1 x.2 / 2) • g x.1 x.2 + ∑ x, (k x.2 x.1 / 2) • g x.1 x.2 = ∑ e, k e.1 e.2 • g e.1 e.2
  rw [← (prodComm V V).sum_comp fun e => (k e.2 e.1 / 2) • g e.1 e.2, ← sum_add_distrib]
  --> ⊢ ∑ x, ((k x.1 x.2 / 2) • g x.1 x.2 + (k ((prodComm V V) x).2 ((prodComm V V) x).1 / 2) • g ((prodComm V V) x).1 ((prodComm V V) x).2) = ∑ e, k e.1 e.2 • g e.1 e.2
  exact sum_congr rfl fun e _ => by simp [h e.2, ← add_smul]

variable [Nonempty C]

lemma gen_le {f : E → Alg C} {k k' r : E → ℝ} (hf : ∀ e, Prob (f e)) (f1 : ∀ e, Le φ (f e) 1 1) (r0 : ∀ e, 0 ≤ r e)
    (h : ∀ e, k e ≤ k' e + r e) : Le φ (gen f k) (gen f k') (∑ e, r e) :=
  .sum fun e _ => (((hf e).mono.smul (sub_nonneg.2 (h e))).add ((f1 e).smul (r0 e))).congr (by module) (by simp)

lemma Le.lazy {x : Alg C} {a : ℝ} (h : Le φ x 1 1) (a0 : 0 ≤ a) : Le φ (1 + a • (x - 1)) 1 a :=
  ((h.smul a0).add Hull.one.mono).congr (by module) (by simp)

lemma peel {x y z : Alg C} {a : ℝ} (hx : Prob x) (hy : Prob y) (hz : Prob z) (z1 : Le φ z 1 1) (y1 : Le φ y 1 ε)
    (a0 : 0 ≤ a) (h : Le φ x (y + a • (z - 1)) 0) (hT : T * a ≤ 1) :
    Le φ (x ^ T) ((1 + (T * a) • (z - 1)) * y ^ T) (T * a * (T * a + ε)) := by
  induction T with
  --> hT : ↑0 * a ≤ 1  ⊢ Le φ (x ^ 0) ((1 + (↑0 * a) • (z - 1)) * y ^ 0) (↑0 * a * (↑0 * a + ε))
  | zero => simpa using Le.refl _
  | succ T ih =>
    --> ih : ↑T * a ≤ 1 → Le φ (x ^ T) ((1 + (↑T * a) • (z - 1)) * y ^ T) (↑T * a * (↑T * a + ε))
    --> hT : ↑(T + 1) * a ≤ 1
    --> ⊢ Le φ (x ^ (T + 1)) ((1 + (↑(T + 1) * a) • (z - 1)) * y ^ (T + 1)) (↑(T + 1) * a * (↑(T + 1) * a + ε))
    push_cast at hT ⊢
    --> hT : (↑T + 1) * a ≤ 1
    --> ⊢ Le φ (x ^ (T + 1)) ((1 + ((↑T + 1) * a) • (z - 1)) * y ^ (T + 1)) ((↑T + 1) * a * ((↑T + 1) * a + ε))
    have t0 : 0 ≤ T * a := by positivity
    have Z := hz.lazy t0 (by linarith)
    --> Z : Hull (sure (C → ℕ)) (1 + (↑T * a) • (z - 1))
    refine ((((ih (by linarith)).mul hx).add (h.mul (Z.mul (hy.pow T)))).add
      ((((((z1.lazy t0).trans hy.mono).mul hz).add (y1.trans Z.mono)).mul (hy.pow T)).smul a0)).congr ?_ ?_
    --> ⊢ x ^ (T + 1) - (1 + ((↑T + 1) * a) • (z - 1)) * y ^ (T + 1) = x * x ^ T + (1 + (↑T * a) • (z - 1)) * y ^ T * x + a • (y ^ T * (z * (1 + (↑T * a) • (z - 1)) + y)) - (x * ((1 + (↑T * a) • (z - 1)) * y ^ T) + (1 + (↑T * a) • (z - 1)) * y ^ T * (y + a • (z - 1)) + a • (y ^ T * (z * y + (1 + (↑T * a) • (z - 1)))))
    · simp only [Algebra.smul_def, map_add, map_mul, map_one]; ring
    --> ⊢ ↑T * a * (↑T * a + ε) + 0 + a * (↑T * a + 0 + (ε + 0)) ≤ (↑T + 1) * a * ((↑T + 1) * a + ε)
    · nlinarith [mul_nonneg t0 a0]

lemma scan {f : E → Alg C} {k w : E → ℝ} {μ : Alg C} (hs : Noise ε s) (ε1 : ε ≤ 1) (T0 : 0 < T) (hf : ∀ e, Prob (f e))
    (f1 : ∀ e, Le φ (f e) 1 1) (w0 : 0 ≤ w) (w1 : ∑ e, w e = 1) (hk : ∀ k' ≤ k, ∑ e, pos k' e ≤ T * ε) (hμ : Prob μ) :
    φ (μ * poi T (gen f (pos k))) ≤ 𝔼 o, φ (μ * ((∑ e, w e • f e) * poi T (gen f (pos (k - s o • w))))) + 2 * ε := by
  refine le_trans (by simp) (hs.arrival (fun x => φ (μ * poi T (gen f (pos (k - x • w)))))
    (fun x => φ (μ * ((∑ e, w e • f e) * poi T (gen f (pos (k - x • w)))))) fun x x0 d d0 d1 => ?_)
  --> x : ℝ;  x0 : x ≥ 0;  d : ℝ;  d0 : d ≥ 0;  d1 : d ≤ 1
  --> ⊢ φ (μ * poi T (gen f (pos (k - x • w)))) ≤ φ (μ * poi T (gen f (pos (k - (x + d) • w)))) + d * (φ (μ * ((∑ e, w e • f e) * poi T (gen f (pos (k - (x + d) • w))))) - φ (μ * poi T (gen f (pos (k - (x + d) • w))))) + d * (d + ε)
  have i0 : (0 : ℝ) ≤ (T : ℝ)⁻¹ := by positivity
  replace hk {x : ℝ} (x0 : 0 ≤ x) := hk _ (sub_le_self k (smul_nonneg x0 w0))
  --> hk : ∀ {x : ℝ}, 0 ≤ x → ∑ e, pos (k - x • w) e ≤ ↑T * ε
  have P {x : ℝ} (x0 : 0 ≤ x) := prob_gen hf ((hk x0).trans (mul_le_of_le_one_right T.cast_nonneg ε1))
  --> P : ∀ {x : ℝ}, 0 ≤ x → Prob (1 + (↑T)⁻¹ • gen f (pos (k - x • w)))
  have e : ∑ e, w e • f e - 1 = gen f w := by simp [gen, smul_sub, ← sum_smul, w1]
  have := peel (T := T) (ε := ε) (P x0) (P (add_nonneg x0 d0)) (.sum hf w0 w1) ?_ ?_ (mul_nonneg i0 d0) ?_ (by simpa [T0.ne']) μ hμ
  --> this : φ (μ * (1 + (↑T)⁻¹ • gen f (pos (k - x • w))) ^ T) ≤ φ (μ * ((1 + (↑T * ((↑T)⁻¹ * d)) • (∑ e, w e • f e - 1)) * (1 + (↑T)⁻¹ • gen f (pos (k - (x + d) • w))) ^ T)) + ↑T * ((↑T)⁻¹ * d) * (↑T * ((↑T)⁻¹ * d) + ε)
  · rw [← poi, ← poi, mul_inv_cancel_left₀ (by positivity)] at this
    --> this : φ (μ * poi T (gen f (pos (k - x • w)))) ≤ φ (μ * ((1 + d • (∑ e, w e • f e - 1)) * poi T (gen f (pos (k - (x + d) • w))))) + d * (d + ε)
    simpa only [add_mul, sub_mul, one_mul, smul_mul_assoc, mul_add μ, mul_sub μ, mul_smul_comm, map_add, map_sub, map_smul,
      smul_eq_mul] using this
  --> ⊢ Le φ (∑ e, w e • f e) 1 1
  · exact (gen_le (k := w) (k' := 0) hf f1 w0 (by simp)).congr (by simp [e, gen]) w1.le
  --> ⊢ Le φ (1 + (↑T)⁻¹ • gen f (pos (k - (x + d) • w))) 1 ε
  · exact ((gen_le (k' := 0) hf f1 (pos_nonneg (k - (x + d) • w)) fun _ => (zero_add _).ge).smul i0).congr (by simp [gen])
      ((inv_mul_le_iff₀ (by positivity)).2 (hk (add_nonneg x0 d0)))
  --> ⊢ Le φ (1 + (↑T)⁻¹ • gen f (pos (k - x • w))) (1 + (↑T)⁻¹ • gen f (pos (k - (x + d) • w)) + ((↑T)⁻¹ * d) • (∑ e, w e • f e - 1)) 0
  · refine ((gen_le (k := pos (k - x • w)) (k' := pos (k - (x + d) • w) + d • w) (r := 0) hf f1 (by simp) fun e => ?_).smul i0).congr
      ?_ (by simp)
    --> e : E  ⊢ pos (k - x • w) e ≤ (pos (k - (x + d) • w) + d • w) e + 0 e
    · have : 0 ≤ d * w e := mul_nonneg d0 (w0 e)
      simp only [pos, Pi.sub_apply, Pi.add_apply, Pi.smul_apply, smul_eq_mul, Pi.zero_apply, max_add]
      --> ⊢ max (k e - x * w e) 0 ≤ max (k e - (x + d) * w e + d * w e + 0) (0 + d * w e + 0)
      exact max_le_max (by linarith) (by linarith)
    --> ⊢ 1 + (↑T)⁻¹ • gen f (pos (k - x • w)) - … = (↑T)⁻¹ • gen f (pos (k - x • w)) - (↑T)⁻¹ • gen f (pos (k - (x + d) • w) + d • w)
    · generalize pos (k - (x + d) • w) = k'
      --> k' : E → ℝ
      --> ⊢ … - (1 + (↑T)⁻¹ • gen f k' + ((↑T)⁻¹ * d) • (∑ e, w e • f e - 1)) = (↑T)⁻¹ • gen f (pos (k - x • w)) - (↑T)⁻¹ • gen f (k' + d • w)
      simp [e, gen, add_smul, mul_smul, sum_add_distrib, ← smul_sum, add_assoc]

variable [Nonempty O]

theorem forest [DecidableEq V] {f : V → V → Alg C} {p q : V → V → ℝ} {k : V × V → ℝ} (hs : Noise ε s) (ε1 : ε ≤ 1) (T0 : 0 < T)
    (hf : Edges f) (p0 : ∀ t u, 0 ≤ p t u) (q0 : ∀ t u, 0 ≤ q t u) (q1 : ∀ t, ∑ u, q t u = 1) (S : Finset V)
    (p1 : ∀ t ∈ S, ∑ u, p t u = 1) {L : Type} [LinearOrder L] (rk : V → L)
    (ord : ∀ t u v, rk t ≤ rk u → q u v ≠ 0 → p t u = p t v ∧ q t u = q t v ∧ (t = v → t = u))
    (hk : ∀ k' ≤ k, ∑ e, pos k' e ≤ T * ε) (inv : ∀ t v, q t v ≠ 0 → ∀ e, k (swap t v • e) = k e) :
    φ (poi T (gen (fun e => f e.1 e.2) (pos k))) ≤ 𝔼 ω : V → O, φ ((∏ t ∈ S, ∑ u, p t u • f u t) * poi T (gen (fun e => f e.1 e.2)
      (pos (k - ∑ t ∈ S, s (ω t) • fun e => (p t e.1 * q t e.2 + p t e.2 * q t e.1) / 2)))) + #S * (2 * ε) := by
  choose h h1 h2 using hf.sym
  --> h : Perm V → Alg C →ₐ[ℝ] Alg C;  h1 : ∀ («π» : Perm V) (x : Alg C), φ ((h «π») x) = φ x
  --> h2 : ∀ («π» : Perm V) (u v : V), (h «π») (f u v) = f («π» u) («π» v)
  let w (t) (e : V × V) := (p t e.1 * q t e.2 + p t e.2 * q t e.1) / 2
  let P (k : V × V → ℝ) := poi T (gen (fun e => f e.1 e.2) (pos k))
  let F (t v) := ∑ u, p t u • f u v
  have w0 (t) : 0 ≤ w t := fun e => by simp only [w, Pi.zero_apply]; /-> t : V;  e : V × V  ⊢ 0 ≤ (p t e.1 * q t e.2 + p t e.2 * q t e.1) / 2 -/ bound [p0 t e.1, p0 t e.2, q0 t e.1, q0 t e.2]
  have hP {k g} (hg : ∀ e, k (g • e) = k e) : h g (P k) = P k := by
    simp only [P, poi, gen, map_pow, map_add, map_one, map_smul, map_sum, map_sub, h2]
    --> ⊢ (1 + (↑T)⁻¹ • ∑ x, pos k x • (f (g x.1) (g x.2) - 1)) ^ T = (1 + (↑T)⁻¹ • ∑ x, pos k x • (f x.1 x.2 - 1)) ^ T
    congr 3
    --> ⊢ ∑ x, pos k x • (f (g x.1) (g x.2) - 1) = ∑ x, pos k x • (f x.1 x.2 - 1)
    exact Fintype.sum_equiv (MulAction.toPerm g) _ _ (by simp [pos, hg, -Prod.forall])
  have hF {t u v} (e : p t u = p t v) (x) : h (swap u v) (F t x) = F t (swap u v x) := by
    simp only [F, map_sum, map_smul, h2]
    --> ⊢ ∑ x_1, p t x_1 • f ((swap u v) x_1) ((swap u v) x) = ∑ u_1, p t u_1 • f u_1 ((swap u v) x)
    exact Fintype.sum_equiv (swap u v) _ _ (by simp [apply_swap_eq_self e])
  suffices ∀ μ, Prob μ → (∀ t ∈ S, ∀ v, q t v ≠ 0 → (∀ e, k (swap t v • e) = k e) ∧ h (swap t v) μ = μ) →
      φ (μ * P k) ≤ 𝔼 ω : V → O, φ (μ * (∏ t ∈ S, F t t) * P (k - ∑ t ∈ S, s (ω t) • w t)) + #S * (2 * ε) by
    --> this : ∀ (μ : ℝ⟦C → ℕ⟧), Prob μ → (∀ t ∈ S, ∀ (v : V), q t v ≠ 0 → (∀ (e : V × V), k (swap t v • e) = k e) ∧ (h (swap t v)) μ = μ) → φ (μ * P k) ≤ 𝔼 ω, φ ((μ * ∏ t ∈ S, F t t) * P (k - ∑ t ∈ S, s (ω t) • w t)) + ↑(#S) * (2 * ε)
    simpa only [one_mul] using this 1 .one fun t _ v a => ⟨inv t v a, map_one _⟩
  clear inv
  induction S using induction_on_min_value rk generalizing k with
  --> p1 : ∀ t ∈ ∅, ∑ u, p t u = 1
  --> ⊢ ∀ (μ : ℝ⟦C → ℕ⟧), Prob μ → (∀ t ∈ ∅, …) → φ (μ * P k) ≤ 𝔼 ω, φ ((μ * ∏ t ∈ ∅, F t t) * P (k - ∑ t ∈ ∅, s (ω t) • w t)) + ↑(#∅) * (2 * ε)
  | empty => simp
  | insert t S tS least ih =>
  --> t : V;  tS : t ∉ S;  least : ∀ x ∈ S, rk t ≤ rk x
  --> ih : ∀ {k : V × V → ℝ}, (∀ t ∈ S, ∑ u, p t u = 1) → (∀ k' ≤ k, ∑ e, pos k' e ≤ ↑T * ε) → ∀ (μ : ℝ⟦C → ℕ⟧), Prob μ → (∀ t ∈ S, ∀ (v : V), q t v ≠ 0 → (∀ (e : V × V), k (swap t v • e) = k e) ∧ (h (swap t v)) μ = μ) → φ (μ * P k) ≤ 𝔼 ω, φ ((μ * ∏ t ∈ S, F t t) * P (k - ∑ t ∈ S, s (ω t) • w t)) + ↑(#S) * (2 * ε)
  --> p1 : ∀ t_1 ∈ insert t S, ∑ u, p t_1 u = 1
  --> ⊢ ∀ (μ : ℝ⟦C → ℕ⟧), Prob μ → (∀ t_1 ∈ insert t S, ∀ (v : V), q t_1 v ≠ 0 → (∀ (e : V × V), k (swap t_1 v • e) = k e) ∧ (h (swap t_1 v)) μ = μ) → φ (μ * P k) ≤ 𝔼 ω, φ ((μ * ∏ t ∈ insert t S, F t t) * P (k - ∑ t ∈ insert t S, s (ω t) • w t)) + ↑(#(insert t S)) * (2 * ε)
  intro μ hμ inv
  --> μ : ℝ⟦C → ℕ⟧;  hμ : Prob μ
  --> inv : ∀ t_1 ∈ insert t S, ∀ (v : V), q t_1 v ≠ 0 → (∀ (e : V × V), k (swap t_1 v • e) = k e) ∧ (h (swap t_1 v)) μ = μ
  rw [forall_mem_insert] at p1
  --> p1 : ∑ u, p t u = 1 ∧ ∀ x ∈ S, ∑ u, p x u = 1
  have inv' (o) {u v} (hu : u ∈ insert t S) (hv : q u v ≠ 0) (e) : (k - s o • w t) (swap u v • e) = (k - s o • w t) e := by
    obtain ⟨a, b, -⟩ := ord t u v ((mem_insert.1 hu).elim (· ▸ le_rfl) (least u)) hv
    --> a : p t u = p t v;  b : q t u = q t v
    simp [(inv u hu v hv).1, w, apply_swap_eq_self a, apply_swap_eq_self b]
  have tt := mem_insert_self t S
  --> tt : t ∈ insert t S
  refine (scan hs ε1 T0 (fun _ => hf.prob _ _) (fun _ => hf.lip _ _) (w0 t)
    (by simp [w, ← sum_div, sum_add_distrib, Fintype.sum_prod_type, ← mul_sum, ← sum_mul, p1.1, q1]) hk hμ).trans ?_
  --> ⊢ 𝔼 o, φ (μ * ((∑ e, w t e • f e.1 e.2) * poi T (gen (fun x => f x.1 x.2) (pos (k - s o • w t))))) + 2 * ε ≤ …
  rw [expect_update t, card_insert_of_notMem tS, Nat.cast_succ, add_one_mul, ← add_assoc, add_le_add_iff_right,
    ← Fintype.expect_const (ι := O) (#S * (2 * ε)), ← expect_add_distrib]
  --> ⊢ … ≤ 𝔼 i, (𝔼 G, φ ((μ * ∏ t ∈ insert t S, F t t) * P (k - ∑ t_1 ∈ insert t S, s (Function.update G t i t_1) • w t_1)) + ↑(#S) * (2 * ε))
  refine expect_mono fun o => le_trans (le_of_eq ?_) ((ih (k := k - s o • w t) p1.2
    (fun _ a => hk _ (a.trans (sub_le_self _ (smul_nonneg (hs.nonneg o) (w0 t))))) (μ * F t t)
    (hμ.mul (.sum (hf.prob · t) (p0 t) p1.1)) fun u hu v hv => ⟨inv' o (mem_insert_of_mem hu) hv, ?_⟩).trans_eq ?_)
  --> o : O  ⊢ … = φ (μ * F t t * P (k - s o • w t))
  · rw [sum_symm hf.comm fun u v => p t u * q t v, Fintype.sum_prod_type_right, sum_mul, mul_sum, map_sum,
      ← one_mul (φ _), ← q1 t, sum_mul]
    --> ⊢ ∑ x, φ (μ * ((∑ x_1, (p t (x_1, x).1 * q t (x_1, x).2) • f (x_1, x).1 (x_1, x).2) * …)) = ∑ i, q t i * φ (μ * F t t * P (k - s o • w t))
    refine sum_congr rfl fun v _ => ?_
    --> v : V;  x✝ : v ∈ univ
    --> ⊢ φ (μ * ((∑ x, (p t (x, v).1 * q t (x, v).2) • f (x, v).1 (x, v).2) * …)) = q t v * φ (μ * F t t * P (k - s o • w t))
    simp only [mul_comm _ (q t v), mul_smul, ← smul_sum, smul_mul_assoc, mul_smul_comm, map_smul, smul_eq_mul]
    --> ⊢ q t v * φ (μ * ((∑ x, p t x • f x v) * …)) = …
    refine mul_eq_mul_left_iff.2 (or_iff_not_imp_right.2 fun hv => ?_)
    --> hv : ¬q t v = 0  ⊢ … = φ (μ * F t t * P (k - s o • w t))
    rw [← h1 (swap t v) (μ * F t t * _), map_mul (h _), map_mul (h _), hP (inv' o tt hv), hF (ord t t v le_rfl hv).1,
      (inv t tt v hv).2, swap_apply_left, mul_assoc]
  --> o : O;  u : V;  hu : u ∈ S;  v : V;  hv : q u v ≠ 0  ⊢ (h (swap u v)) (μ * F t t) = μ * F t t
  · obtain ⟨a, -, b⟩ := ord t u v (least u hu) hv
    --> a : p t u = p t v;  b : t = v → t = u
    have ne : t ≠ u := fun e => tS (e ▸ hu)
    rw [map_mul, hF a, (inv u (mem_insert_of_mem hu) v hv).2, swap_apply_of_ne_of_ne ne (mt b ne)]
  --> o : O
  --> ⊢ 𝔼 ω, φ ((μ * F t t * ∏ t ∈ S, F t t) * P (k - s o • w t - ∑ t ∈ S, s (ω t) • w t)) + ↑(#S) * (2 * ε) = 𝔼 G, φ ((μ * ∏ t ∈ insert t S, F t t) * P (k - ∑ t_1 ∈ insert t S, s (Function.update G t o t_1) • w t_1)) + ↑(#S) * (2 * ε)
  · have (ω : V → O) : ∑ u ∈ S, s (Function.update ω t o u) • w u = ∑ u ∈ S, s (ω u) • w u :=
      sum_congr rfl fun u hu => by rw [Function.update_of_ne (ne_of_mem_of_not_mem hu tS)]
    simp only [prod_insert tS, sum_insert tS, Function.update_self, this, sub_sub, mul_assoc]

/-- The end of the colour of slot `i`. -/
def top (a n i : ℕ) : ℕ := if i < a then a else n

def ramp (a n i j : ℕ) : ℝ := if i < j ∧ j < top a n i then 1 / (top a n i - i : ℕ) else 0

lemma ramp_nonneg (a n i j) : 0 ≤ ramp a n i j := by unfold ramp; /-> ⊢ 0 ≤ if i < j ∧ j < top a n i then 1 / ↑(top a n i - i) else 0 -/ positivity

/-- The rates that a block has scanned. -/
def used {n : ℕ} (a : ℕ) (p : Fin n → Fin n → ℝ) (s : O → ℝ) (ω : Fin n → O) (j l : Fin n) : ℝ :=
  ∑ i, s (ω i) * (p i j * ramp a n i l)

theorem grow {n B : ℕ} (a : ℕ) {f : Fin n × Fin B → Fin n × Fin B → Alg C} {p κ : Fin n → Fin n → ℝ} (hs : Noise ε s)
    (ε0 : 0 < ε) (ε1 : ε ≤ 1) (hf : Edges f) (S : Finset (Fin n)) (p0 : ∀ i j, 0 ≤ p i j) (p1 : ∀ i ∈ S, ∑ j, p i j = 1)
    (early : ∀ i j, p i j ≠ 0 → j < i ∧ i ∈ S) (κ0 : ∀ i j, 0 ≤ κ i j) (symm : ∀ i j, κ i j = κ j i)
    (inv : ∀ i j : Fin n, (i < a ↔ j < a) → κ i = κ j) :
    ∃ k : (Fin B → Fin n → O) → (Fin n × Fin B) × Fin n × Fin B → ℝ, (∀ ω, Le φ (gen (fun e => f e.1 e.2) (pos (k ω)))
      (∑ u : Fin n × Fin B, ∑ v : Fin n × Fin B, ((κ u.1 v.1 - used a p s (ω u.2) u.1 v.1) / B) • (f u v - 1))
      (∑ u : Fin n × Fin B, ∑ v : Fin n × Fin B, max (used a p s (ω u.2) u.1 v.1 - 2 * κ u.1 v.1) 0 / B)) ∧
    ∀ᶠ T : ℕ in atTop, φ (poi T (∑ u : Fin n × Fin B, ∑ v : Fin n × Fin B, (κ u.1 v.1 / B) • (f u v - 1))) ≤
      𝔼 ω, φ ((∏ i ∈ S, ∏ b, ∑ j, p i j • f (j, b) (i, b)) * poi T (gen (fun e => f e.1 e.2) (pos (k ω)))) + n * B * (2 * ε) := by
  let V := Fin n × Fin B
  let pool (t : V) : Finset V := {v : V | toLex t ≤ toLex v ∧ v.1 < top a n t.1}
  have mem (t v : V) : v ∈ pool t ↔ toLex t ≤ toLex v ∧ (t.1 < a ↔ v.1 < a) := by
    simp only [pool, mem_filter_univ, top, V, Prod.Lex.toLex_le_toLex]; /-> ⊢ ((t.1 < v.1 ∨ t.1 = v.1 ∧ t.2 ≤ v.2) ∧ ↑v.1 < if ↑t.1 < a then a else n) ↔ (t.1 < v.1 ∨ t.1 = v.1 ∧ t.2 ≤ v.2) ∧ (↑t.1 < a ↔ ↑v.1 < a) -/ grind
  have full (t) : 0 < #(pool t) := card_pos.2 ⟨t, by simp [mem]⟩
  let P (t u : V) := if t.2 = u.2 then p t.1 u.1 else 0
  let q (t v : V) : ℝ := if v ∈ pool t then 1 / #(pool t) else 0
  let k (e : V × V) := κ e.1.1 e.2.1 / B
  have hq (t v : V) : ramp a n t.1 v.1 / B ≤ q t v := by
    unfold ramp
    --> ⊢ (if ↑t.1 < ↑v.1 ∧ ↑v.1 < top a n ↑t.1 then 1 / ↑(top a n ↑t.1 - ↑t.1) else 0) / ↑B ≤ q t v
    split_ifs with h
    on_goal 2 => simp only [q, zero_div]; /-> h : ¬(↑t.1 < ↑v.1 ∧ ↑v.1 < top a n ↑t.1)  ⊢ 0 ≤ if v ∈ pool t then 1 / ↑(#(pool t)) else 0 -/ positivity
    --> h : ↑t.1 < ↑v.1 ∧ ↑v.1 < top a n ↑t.1  ⊢ 1 / ↑(top a n ↑t.1 - ↑t.1) / ↑B ≤ q t v
    have : #(pool t) ≤ #(Ico t.1.1 (top a n t.1) ×ˢ (univ : Finset (Fin B))) :=
      card_le_card_of_injOn (Prod.map Fin.val id) (fun v => by simp [pool, V, Prod.Lex.toLex_le_toLex]; /-> h : ↑t.1 < ↑v✝.1 ∧ ↑v✝.1 < top a n ↑t.1  ⊢ t.1 < v.1 ∨ t.1 = v.1 ∧ t.2 ≤ v.2 → ↑v.1 < top a n ↑t.1 → t.1 ≤ v.1 ∧ ↑v.1 < top a n ↑t.1 -/ omega)
        (Fin.val_injective.prodMap Function.injective_id).injOn
    refine le_trans ?_ (if_pos (mem_filter.2 ⟨mem_univ _, .left _ _ h.1, h.2⟩)).ge
    --> ⊢ 1 / ↑(top a n ↑t.1 - ↑t.1) / ↑B ≤ 1 / ↑(#(pool t))
    rw [div_div]
    --> ⊢ 1 / (↑(top a n ↑t.1 - ↑t.1) * ↑B) ≤ 1 / ↑(#(pool t))
    exact one_div_le_one_div_of_le (mod_cast full t) (by norm_cast; /-> ⊢ #(pool t) ≤ (top a n ↑t.1 - ↑t.1) * B -/ simpa using this)
  refine ⟨fun ω => k - ∑ t ∈ S ×ˢ univ, s (ω t.2 t.1) • fun e => (P t e.1 * q t e.2 + P t e.2 * q t e.1) / 2, fun ω => ?_, ?_⟩
  --> ω : Fin B → Fin n → O
  --> ⊢ Le φ (gen (fun e => f e.1 e.2) (pos ((fun ω => k - ∑ t ∈ S ×ˢ univ, s (ω t.2 t.1) • fun e => (P t e.1 * q t e.2 + P t e.2 * q t e.1) / 2) ω))) … …
  · let D (u v : V) := used a p s (ω u.2) u.1 v.1
    let K (u v : V) := (κ u.1 v.1 - D u v) / B + max (D u v - 2 * κ u.1 v.1) 0 / B
    have hD (u v : V) : D u v / B ≤ ∑ t ∈ S ×ˢ univ, s (ω t.2 t.1) * (P t u * q t v) := by
      simp only [D, used, sum_product, P, ite_mul, zero_mul, mul_ite, mul_zero, Fintype.sum_ite_eq', sum_div, mul_div_assoc]
      --> ⊢ ∑ x, s (ω u.2 x) * (p x u.1 * (ramp a n ↑x ↑v.1 / ↑B)) ≤ ∑ x ∈ S, s (ω u.2 x) * (p x u.1 * q (x, u.2) v)
      rw [sum_subset (subset_univ S) fun i _ hi => by simp [not_imp_comm.1 (early i u.1) (by simp [hi])]]
      --> ⊢ ∑ x, s (ω u.2 x) * (p x u.1 * (ramp a n ↑x ↑v.1 / ↑B)) ≤ ∑ x, s (ω u.2 x) * (p x u.1 * q (x, u.2) v)
      exact sum_le_sum fun i _ => mul_le_mul_of_nonneg_left (mul_le_mul_of_nonneg_left (hq (i, u.2) v) (p0 _ _)) (hs.nonneg _)
    have D0 {u v : V} (h : v.1 ≤ u.1) : D u v = 0 := sum_eq_zero fun i _ => by
      --> u v : V;  h : v.1 ≤ u.1;  i : Fin n;  x✝ : i ∈ univ  ⊢ s (ω u.2 i) * (p i u.1 * ramp a n ↑i ↑v.1) = 0
      have := early i u.1
      --> this : p i u.1 ≠ 0 → u.1 < i ∧ i ∈ S
      unfold ramp; /-> ⊢ s (ω u.2 i) * (p i u.1 * if ↑i < ↑v.1 ∧ ↑v.1 < top a n ↑i then 1 / ↑(top a n ↑i - ↑i) else 0) = 0 -/ grind
    have G {k k' r} := gen_le (f := fun e : V × V => f e.1 e.2) (k := k) (k' := k') (r := r)
      (fun _ => hf.prob _ _) fun _ => hf.lip _ _
    --> G : ∀ {k k' r : V × V → ℝ}, (∀ (e : V × V), 0 ≤ r e) → (∀ (e : V × V), k e ≤ k' e + r e) → Le φ (gen (fun e => f e.1 e.2) k) (gen (fun e => f e.1 e.2) k') (∑ e, r e)
    rw [← Fintype.sum_prod_type', ← Fintype.sum_prod_type']
    --> ⊢ Le φ … (∑ x, ((κ x.1.1 x.2.1 - used a p s (ω x.1.2) x.1.1 x.2.1) / ↑B) • (f x.1 x.2 - 1)) (∑ x, max (used a p s (ω x.1.2) x.1.1 x.2.1 - 2 * κ x.1.1 x.2.1) 0 / ↑B)
    refine Le.weak (Le.trans (y := gen _ fun e : V × V => (K e.1 e.2 + K e.2 e.1) / 2)
      ((G (r := 0) (by simp) fun ⟨u, v⟩ => ?_).weak (by simp)) ?_) (zero_add _).le
    --> x✝ : V × V;  u v : V  ⊢ pos … (u, v) ≤ (K (u, v).1 (u, v).2 + K (u, v).2 (u, v).1) / 2 + 0 (u, v)
    · have h1 := hD u v
      --> h1 : D u v / ↑B ≤ ∑ t ∈ S ×ˢ univ, s (ω t.2 t.1) * (P t u * q t v)
      have h2 := hD v u
      --> h2 : D v u / ↑B ≤ ∑ t ∈ S ×ˢ univ, s (ω t.2 t.1) * (P t v * q t u)
      have h3 : max (2 * κ u.1 v.1 - D u v - D v u) 0 ≤
          κ u.1 v.1 - D u v + max (D u v - 2 * κ u.1 v.1) 0 + (κ v.1 u.1 - D v u + max (D v u - 2 * κ v.1 u.1) 0) := by
        rw [symm v.1]
        --> ⊢ … ≤ … + (κ u.1 v.1 - D v u + max (D v u - 2 * κ u.1 v.1) 0)
        obtain h | h := le_total u.1 v.1 <;> rw [D0 h] <;> clear * - <;> grind
      simp only [K, ← add_div, Pi.zero_apply, add_zero]
      --> ⊢ pos (k - …) (u, v) ≤ (κ u.1 v.1 - D u v + max (D u v - 2 * κ u.1 v.1) 0 + (κ v.1 u.1 - D v u + max (D v u - 2 * κ v.1 u.1) 0)) / ↑B / 2
      grw [← h3]
      --> ⊢ … ≤ max (2 * κ u.1 v.1 - D u v - D v u) 0 / ↑B / 2
      refine max_le ?_ (show 0 ≤ _ by positivity)
      --> ⊢ (k - ∑ t ∈ S ×ˢ univ, s (ω t.2 t.1) • fun e => (P t e.1 * q t e.2 + P t e.2 * q t e.1) / 2) (u, v) ≤ max (2 * κ u.1 v.1 - D u v - D v u) 0 / ↑B / 2
      grw [← le_max_left]
      --> ⊢ … ≤ (2 * κ u.1 v.1 - D u v - D v u) / ↑B / 2
      simp only [k, Pi.sub_apply, Finset.sum_apply, Pi.smul_apply, smul_eq_mul, ← mul_div_assoc, ← sum_div, mul_add, sum_add_distrib]
      --> ⊢ κ u.1 v.1 / ↑B - (∑ x ∈ S ×ˢ univ, s (ω x.2 x.1) * (P x u * q x v) + ∑ x ∈ S ×ˢ univ, s (ω x.2 x.1) * (P x v * q x u)) / 2 ≤ …
      linear_combination (h1 + h2) / 2
    --> ⊢ Le φ (gen (fun e => f e.1 e.2) fun e => (K e.1 e.2 + K e.2 e.1) / 2) … …
    · rw [gen, sum_symm (g := fun u v => f u v - 1) (fun u v => by rw [hf.comm]) K]
      --> ⊢ Le φ (∑ e, K e.1 e.2 • (f e.1 e.2 - 1)) … …
      exact G (fun _ => by positivity) fun _ => le_rfl
  --> ⊢ ∀ᶠ (T : ℕ) in atTop, … ≤ 𝔼 ω, φ (… * poi T (gen (fun e => f e.1 e.2) (pos ((fun ω => k - ∑ t ∈ S ×ˢ univ, s (ω t.2 t.1) • fun e => (P t e.1 * q t e.2 + P t e.2 * q t e.1) / 2) ω)))) + ↑n * ↑B * (2 * ε)
  filter_upwards [eventually_gt_atTop 0, (tendsto_natCast_atTop_atTop.atTop_mul_const ε0).eventually_ge_atTop (∑ e, pos k e)]
    with T T0 hT
  --> T : ℕ;  T0 : 0 < T;  hT : ∑ e, pos k e ≤ ↑T * ε
  --> ⊢ … ≤ 𝔼 ω, φ (… * poi T (gen (fun e => f e.1 e.2) (pos (k - …)))) + ↑n * ↑B * (2 * ε)
  have supp {t v} (h : q t v ≠ 0) := (mem t v).1 (ite_ne_right_iff.1 h).1
  --> supp : ∀ {t v : V}, q t v ≠ 0 → toLex t ≤ toLex v ∧ (↑t.1 < a ↔ ↑v.1 < a)
  have := forest (p := P) (q := q) (k := k) hs ε1 T0 hf (fun _ _ => ite_nonneg (p0 _ _) le_rfl) (fun _ _ => ite_nonneg (by simp) le_rfl)
    (fun t => by simp [q, (full t).ne']) (S ×ˢ univ) (by simp +contextual [P, Fintype.sum_prod_type, p1, V]) toLex
    (fun t u v tu uv => ?_) (fun k' h => (sum_le_sum fun e _ => max_le_max (h e) le_rfl).trans hT) fun t v h e => ?_
  --> this : φ (poi T (gen (fun e => f e.1 e.2) (pos k))) ≤ 𝔼 ω, φ ((∏ t ∈ S ×ˢ univ, ∑ u, P t u • f u t) * poi T (gen (fun e => f e.1 e.2) (pos (k - ∑ t ∈ S ×ˢ univ, s (ω t) • fun e => (P t e.1 * q t e.2 + P t e.2 * q t e.1) / 2)))) + ↑(#(S ×ˢ univ)) * (2 * ε)
  · rw [show pos k = k from funext fun _ => max_eq_left (div_nonneg (κ0 _ _) B.cast_nonneg), gen, Fintype.sum_prod_type] at this
    --> this : φ (poi T (∑ x, ∑ y, k (x, y) • (f (x, y).1 (x, y).2 - 1))) ≤ …
    refine this.trans (add_le_add (Fintype.expect_equiv ((curry _ _ O).trans (piComm _)) _ _ fun ω => ?_).le ?_)
    --> ω : Fin n × Fin B → O
    --> ⊢ φ ((∏ t ∈ S ×ˢ univ, ∑ u, P t u • f u t) * poi T (gen (fun e => f e.1 e.2) (pos (k - ∑ t ∈ S ×ˢ univ, s (ω t) • …)))) = φ ((∏ i ∈ S, ∏ b, ∑ j, p i j • f (j, b) (i, b)) * poi T (gen (fun e => f e.1 e.2) (pos (k - ∑ t ∈ S ×ˢ univ, s (((Equiv.curry (Fin n) (Fin B) O).trans (piComm fun a a_1 => O)) ω t.2 t.1) • fun e => (P t e.1 * q t e.2 + P t e.2 * q t e.1) / 2))))
    · exact congr(φ ($(by simp [prod_product, P, V, Fintype.sum_prod_type]) * _))
    --> ⊢ ↑(#(S ×ˢ univ)) * (2 * ε) ≤ ↑n * ↑B * (2 * ε)
    · grw [card_le_univ]; /-> ⊢ ↑(Fintype.card V) * (2 * ε) ≤ ↑n * ↑B * (2 * ε) -/ simp [V]
  --> t u v : V;  tu : toLex t ≤ toLex u;  uv : q u v ≠ 0
  --> ⊢ P t u = P t v ∧ q t u = q t v ∧ (t = v → t = u)
  · obtain ⟨uv, col⟩ := supp uv
    --> uv : toLex u ≤ toLex v;  col : ↑u.1 < a ↔ ↑v.1 < a
    have P0 {u : V} (h : toLex t ≤ toLex u) : P t u = 0 :=
      ite_eq_right_iff.2 fun _ => by_contra fun k => (early _ _ k).1.not_ge (Prod.Lex.monotone_fst _ _ h)
    exact ⟨by rw [P0 tu, P0 (tu.trans uv)], by simp only [q, mem, tu, tu.trans uv, col], fun e => tu.antisymm (e ▸ uv)⟩
  --> t v : V;  h : q t v ≠ 0;  e : V × V  ⊢ k (swap t v • e) = k e
  · have := apply_swap_eq_self (v := fun u : V => κ u.1) (inv _ _ (supp h).2)
    --> this : ∀ (k : V), κ ((swap t v) k).1 = κ k.1
    simp only [k, Prod.smul_fst, Prod.smul_snd, Perm.smul_def, this, symm e.1.1]

end
end F

end

section -- F.Block


/-! Step 4 as a perturbation. -/

namespace F
open Finset Filter Topology
open scoped BigOperators
noncomputable section
set_option maxHeartbeats 400000

variable {C B X : Type} [Fintype B] [Fintype X] {g0 ε : ℝ} {g : ℕ → ℝ}

def cuts (σ : C → B × X → ZMod 2) : Alg C := 𝔼 u, 𝔼 v, (δ (ferro σ u v) - 1)

def gadgets (g : ℕ → ℝ) (σ : C → B × X → ZMod 2) : Alg C :=
  ∑ t ∈ range 8, g t • 𝔼 b, 𝔼 x : Fin 4 → X, (δ (term σ t fun j => (b, x j)) - 1)

def Trade (g0 : ℝ) (g : ℕ → ℝ) : Prop := ∀ ε > 0, ∀ L : ℝ, ∀ᶠ B : ℕ in atTop,
  ∀ (C X : Type) [Fintype C] [Fintype X] [Nonempty C] [Nonempty X] (σ : C → Fin B × X → ZMod 2),
    Real.log (Fintype.card C) ≤ B * L → ∃ ν, Prob ν ∧ Le φ ν 1 (B * ε) ∧ Le φ (ν * cuts σ) (ν * gadgets g σ) (g0 + ε)

lemma Gadget.trade (h : Gadget g0 g) (hg : ∀ t ∈ range 8, 0 ≤ g t) : Trade g0 g := by
  intro ε ε0 L
  --> ε : ℝ;  ε0 : ε > 0;  L : ℝ
  --> ⊢ ∀ᶠ (B : ℕ) in atTop, ∀ (C X : Type) [inst : Fintype C] [inst_1 : Fintype X] [Nonempty C] [Nonempty X] (σ : C → Fin B × X → ZMod 2), Real.log ↑(Fintype.card C) ≤ ↑B * L → ∃ ν, Prob ν ∧ Le φ ν 1 (↑B * ε) ∧ Le φ (ν * cuts σ) (ν * gadgets g σ) (g0 + ε)
  have s0 := sum_nonneg hg
  --> s0 : 0 ≤ ∑ i ∈ range 8, g i
  obtain ⟨d, d0, d1⟩ := exists_pos_mul_lt one_pos (1 + ∑ t ∈ range 8, g t)
  --> d : ℝ;  d0 : 0 < d;  d1 : (1 + ∑ t ∈ range 8, g t) * d < 1
  obtain ⟨a, a0, a1, a2⟩ : ∃ a > 0, a < ε ∧ 0 < ε * d * (ε - a) - 2 * a * L :=
    ((eventually_lt_nhds ε0).and (continuousAt_const.eventually_lt (by fun_prop) (by simp [*]))).exists_gt
  obtain ⟨K, h⟩ := h a a0
  --> K : ℝ
  --> h : ∀ (C B X : Type) [inst : Fintype C] [inst_1 : Fintype B] [inst_2 : Fintype X] [Nonempty C] [Nonempty B] [Nonempty X] (σ : C → B × X → ZMod 2), K ≤ ↑(Fintype.card B) → ∃ Φ, ∀ (H : C → ℕ), |Φ H - gs H| ≤ K + a * Real.log ↑(Fintype.card C) ∧ 𝔼 u, 𝔼 v, (Φ (H + ferro σ u v) - Φ H) ≤ g0 + a + ∑ t ∈ range 8, g t * 𝔼 b, 𝔼 x, (Φ (H + term σ t fun j => (b, x j)) - Φ H)
  have t := tendsto_natCast_atTop_atTop (R := ℝ)
  --> t : Tendsto Nat.cast atTop atTop
  filter_upwards [eventually_ne_atTop 0, t.eventually_ge_atTop K, (t.atTop_mul_const ε0).eventually_ge_atTop 1,
    (t.atTop_mul_const a2).eventually_ge_atTop (2 * K + d * (ε - a))] with B B0 B1 B2 B3 C X _ _ _ _ σ hC
  --> B : ℕ;  B0 : B ≠ 0;  B1 : K ≤ ↑B;  B2 : 1 ≤ ↑B * ε
  --> B3 : 2 * K + d * (ε - a) ≤ ↑B * (ε * d * (ε - a) - 2 * a * L);  C X : Type
  --> σ : C → Fin B × X → ZMod 2;  hC : Real.log ↑(Fintype.card C) ≤ ↑B * L
  have : NeZero B := ⟨B0⟩
  obtain ⟨Φ, hΦ⟩ := h C _ X σ (by simpa)
  --> Φ : (C → ℕ) → ℝ
  --> hΦ : ∀ (H : C → ℕ), |Φ H - gs H| ≤ K + a * Real.log ↑(Fintype.card C) ∧ 𝔼 u, 𝔼 v, (Φ (H + ferro σ u v) - Φ H) ≤ g0 + a + ∑ t ∈ range 8, g t * 𝔼 b, 𝔼 x, (Φ (H + term σ t fun j => (b, x j)) - Φ H)
  have step {f : ℕ → Alg C} {k : ℕ → ℝ} {s} (hf : ∀ t, Prob (f t)) (f1 : ∀ t, Le φ (f t) 1 1) (k0 : ∀ t ∈ s, 0 ≤ k t)
      (k1 : d * ∑ t ∈ s, k t ≤ 1) {x} (e : x = ∑ t ∈ s, k t • (f t - 1)) : Prob (1 + d • x) ∧ Le φ (1 + d • x) 1 1 := by
    refine ⟨?_, ((Le.sum fun t ht => (f1 t).smul (k0 t ht)).smul d0.le).congr (by simp [e, smul_sub]) (by simpa)⟩
    --> ⊢ Prob (1 + d • x)
    simp only [e, smul_sum, smul_smul]
    --> ⊢ Prob (1 + ∑ x ∈ s, (d * k x) • (f x - 1))
    exact .step hf (fun t ht => mul_nonneg d0.le (k0 t ht)) (by rwa [← mul_sum])
  obtain ⟨hx, x1⟩ := step (x := cuts σ) (f := fun _ => 𝔼 u, 𝔼 v, δ (ferro σ u v)) (k := 1) (s := {0})
    (fun _ => .expect fun _ => .expect fun _ => prob_δ _) (fun _ => .expect fun _ => .expect fun _ => lip_val _)
    (by simp) (by simp; linarith [mul_nonneg d0.le s0]) (by simp [cuts, expect_sub_distrib])
  --> hx : Prob (1 + d • cuts σ);  x1 : Le φ (1 + d • cuts σ) 1 1
  obtain ⟨hy, y1⟩ := step (x := gadgets g σ) (f := fun t => 𝔼 b, 𝔼 x : Fin 4 → X, δ (term σ t fun j => (b, x j)))
    (fun _ => .expect fun _ => .expect fun _ => prob_δ _) (fun _ => .expect fun _ => .expect fun _ => lip_val _)
    hg (by linarith) (by simp [gadgets, expect_sub_distrib])
  --> hy : Prob (1 + d • gadgets g σ);  y1 : Le φ (1 + d • gadgets g σ) 1 1
  have one : Le (ev Φ) (cuts σ) (gadgets g σ) (g0 + a) := .of fun H => by
    --> H : C → ℕ  ⊢ (ev Φ) (δ H * cuts σ) ≤ (ev Φ) (δ H * gadgets g σ) + (g0 + a)
    simpa [cuts, gadgets, mul_sum, mul_expect, map_ex, mul_sub (δ H), δ_mul, add_comm (g0 + a)] using (hΦ H).2
  have all := Le.pow' ((one.smul d0.le).congr (by simp) le_rfl) hx hy ⌊B * ε⌋₊
  --> all : Le (ev Φ) ((1 + d • cuts σ) ^ ⌊↑B * ε⌋₊) ((1 + d • gadgets g σ) ^ ⌊↑B * ε⌋₊) (↑⌊↑B * ε⌋₊ * (d * (g0 + a)))
  refine (smooth (η := d * (g0 + ε)) hx hy x1 y1 (Nat.floor_pos.2 B2).ne' fun μ hμ => ?_).imp fun ν ⟨h1, h2, h3⟩ =>
    ⟨h1, h2.weak (Nat.floor_le (by linarith)), (h3.smul (inv_pos.2 d0).le).congr (by simp [mul_add, d0.ne']) (by simp [d0.ne'])⟩
  --> μ : ℝ⟦C → ℕ⟧;  hμ : Prob μ
  --> ⊢ φ (μ * (1 + d • cuts σ) ^ ⌊↑B * ε⌋₊) ≤ φ (μ * (1 + d • gadgets g σ) ^ ⌊↑B * ε⌋₊) + ↑⌊↑B * ε⌋₊ * (d * (g0 + ε))
  have h1 := (hμ.mul (hx.pow ⌊B * ε⌋₊)).le (ψ := φ) (χ := ev Φ) fun H => sub_le_iff_le_add'.1 (by
    --> H : C → ℕ  ⊢ φ (δ H) - (ev Φ) (δ H) ≤ ?m.1017
    rw [ev_δ, ev_δ]; /-> ⊢ gs H - Φ H ≤ ?m.1017 -/ exact (abs_sub_le_iff.1 (hΦ H).1).2)
  --> h1 : φ (μ * (1 + d • cuts σ) ^ ⌊↑B * ε⌋₊) ≤ (ev Φ) (μ * (1 + d • cuts σ) ^ ⌊↑B * ε⌋₊) + (K + a * Real.log ↑(Fintype.card C))
  have h2 := (hμ.mul (hy.pow ⌊B * ε⌋₊)).le (ψ := ev Φ) (χ := φ) fun H => sub_le_iff_le_add'.1 (by
    --> H : C → ℕ  ⊢ (ev Φ) (δ H) - φ (δ H) ≤ ?m.1093
    rw [ev_δ, ev_δ]; /-> ⊢ Φ H - gs H ≤ ?m.1093 -/ exact (abs_sub_le_iff.1 (hΦ H).1).1)
  --> h2 : (ev Φ) (μ * (1 + d • gadgets g σ) ^ ⌊↑B * ε⌋₊) ≤ φ (μ * (1 + d • gadgets g σ) ^ ⌊↑B * ε⌋₊) + (K + a * Real.log ↑(Fintype.card C))
  have := sub_pos.2 a1
  --> this : 0 < ε - a
  linear_combination h1 + h2 + all μ hμ + B3 + 2 * a * hC + d * (ε - a) * Nat.lt_floor_add_one (B * ε)

end
end F

end

section -- F.Dom



/-! Step 3: pair terms are compared through their quadratic forms. -/

namespace F
open Finset Filter Topology
open scoped BigOperators
noncomputable section
set_option maxHeartbeats 400000

variable {C O : Type} [Fintype O] [Nonempty O] {ε e η : ℝ} {s : O → ℝ} {n : ℕ}

def Cube (x : ℕ → ℝ) : Prop := ∀ j, |x j| ≤ 1

def dot (n : ℕ) (v x : ℕ → ℝ) : ℝ := ∑ j ∈ range n, v j * x j

lemma dot_expect {B : ℕ} (v) (x : Fin B → ℕ → ℝ) : dot n v (𝔼 b, x b) = 𝔼 b, dot n v (x b) := by
  simp [dot, mul_expect, expect_sum_comm]

lemma dot_comm (v x) : dot n v x = dot n x v := by simp [dot, mul_comm]

lemma dot_sub (v x y) : dot n v (x - y) = dot n v x - dot n v y := by simp [dot, mul_sub]

lemma uniform_lln (F : (ℕ → ℝ) → O → ℝ) (hF : Continuous F) (ε0 : 0 < ε) : ∀ᶠ B in atTop, ∃ Ψ : (Fin B → O) → ℝ,
    𝔼 ω, Ψ ω ≤ ε ∧ ∀ ω x, Cube x → 𝔼 b, F x (ω b) ≤ (𝔼 o, F x o) + Ψ ω := by
  classical
  obtain ⟨K, hK⟩ := (isCompact_pi_infinite fun _ : ℕ => isCompact_Icc (a := (-1 : ℝ)) (b := 1)).exists_bound_of_continuousOn
    hF.continuousOn
  --> K : ℝ;  hK : ∀ x ∈ {x | ∀ (i : ℕ), x i ∈ Set.Icc (-1) 1}, ‖F x‖ ≤ K
  let f (o a : O) : ℝ := (if o = a then 1 else 0) - 𝔼 a, if o = a then 1 else 0
  filter_upwards [((tendsto_finsetSum univ fun o _ => sqrt_lim (𝔼 a, f o a * f o a)).const_mul |K|).eventually_le_const
    (u := ε) (by simpa), eventually_ne_atTop 0] with B hB B0
  --> B : ℕ;  hB : |K| * ∑ c, √((𝔼 a, f c a * f c a) / ↑B) ≤ ε;  B0 : B ≠ 0
  have : NeZero B := ⟨B0⟩
  refine ⟨fun ω => |K| * ∑ o, |𝔼 b, f o (ω b)|, le_trans ?_ hB, fun ω x hx => sub_le_iff_le_add'.1 ?_⟩
  --> ⊢ 𝔼 ω, (fun ω => |K| * ∑ o, |𝔼 b, f o (ω b)|) ω ≤ |K| * ∑ c, √((𝔼 a, f c a * f c a) / ↑B)
  · rw [← mul_expect, expect_sum_comm]
    --> ⊢ |K| * ∑ j, 𝔼 i, |𝔼 b, f j (i b)| ≤ |K| * ∑ c, √((𝔼 a, f c a * f c a) / ↑B)
    gcongr with o
    --> o : O;  a✝ : o ∈ univ  ⊢ 𝔼 i, |𝔼 b, f o (i b)| ≤ √((𝔼 a, f o a * f o a) / ↑B)
    simpa using lln (w := 1) (f := f o) (by simp) (by simp) (by simp [f, expect_sub_distrib]) B
  --> ω : Fin B → O;  x : ℕ → ℝ;  hx : Cube x
  --> ⊢ 𝔼 b, F x (ω b) - 𝔼 o, F x o ≤ (fun ω => |K| * ∑ o, |𝔼 b, f o (ω b)|) ω
  calc _ = ∑ o, F x o * 𝔼 b, f o (ω b) := by
        simp only [f, expect_sub_distrib, mul_sub, sum_sub_distrib, mul_expect, ← expect_sum_comm, mul_boole,
          Fintype.sum_ite_eq', Fintype.expect_const]
    _ ≤ _ := (sum_le_sum fun o _ => (le_abs_self _).trans ((abs_mul ..).trans_le (mul_le_mul_of_nonneg_right
      ((norm_le_pi_norm (F x) o).trans ((hK x fun j => abs_le.1 (hx j)).trans (le_abs_self K))) (abs_nonneg _)))).trans (mul_sum ..).ge

/-- Conditions (i) and (ii) of the plan. -/
def Dom (n : ℕ) (p u : ℕ → ℕ → ℝ) (src tgt : (ℕ → ℝ) → ℝ) (e η : ℝ) : Prop :=
  ∃ (W : (ℕ → ℝ) → ℝ) (R : Fin n → Fin n → ℝ) (η' : ℝ), (∀ i, 0 ≤ R i i) ∧
    (∀ (B : ℕ) [NeZero B] (x : Fin B → ℕ → ℝ), 𝔼 b, W (x b - 𝔼 a, x a) = (𝔼 b, W (x b)) - W (𝔼 a, x a)) ∧
    (∀ d (z : Fin n → ℝ), 0 ≤ W d + ∑ i, z i * dot n (p i) d + ∑ i, ∑ j, z i * R i j * z j) ∧
    ∀ x, Cube x → W x ≤ tgt x + η' ∧
      e * (src x - ∑ i : Fin n, dot n (u i) x * dot n (p i) x) + ∑ i, R i i * dot n (u i) x ^ 2 + η' ≤ W x + η

lemma Dom.blocks {p u src tgt} (h : Dom n p u src tgt e η) (he : e ^ 2 = 1) (hs : Noise ε s) (ε0 : 0 < ε) :
    ∀ᶠ B in atTop, ∃ Ψ : (Fin B → Fin n → O) → ℝ, 𝔼 ω, Ψ ω ≤ η + ε ∧ ∀ ω (x : Fin B → ℕ → ℝ), (∀ b, Cube (x b)) →
      e * (src (𝔼 b, x b) - 𝔼 b, ∑ i : Fin n, s (ω b i) * (dot n (u i) (𝔼 a, x a) * dot n (p i) (x b))) ≤ (𝔼 b, tgt (x b)) + Ψ ω := by
  obtain ⟨W, R, η', R0, hW, h1, h2⟩ := h
  --> W : (ℕ → ℝ) → ℝ;  R : Fin n → Fin n → ℝ;  η' : ℝ;  R0 : ∀ (i : Fin n), 0 ≤ R i i
  --> hW : ∀ (B : ℕ) [NeZero B] (x : Fin B → ℕ → ℝ), 𝔼 b, W (x b - 𝔼 a, x a) = 𝔼 b, W (x b) - W (𝔼 a, x a)
  --> h1 : ∀ (d : ℕ → ℝ) (z : Fin n → ℝ), 0 ≤ W d + ∑ i, z i * dot n (p ↑i) d + ∑ i, ∑ j, z i * R i j * z j
  --> h2 : ∀ (x : ℕ → ℝ), Cube x → W x ≤ tgt x + η' ∧ e * (src x - ∑ i, dot n (u ↑i) x * dot n (p ↑i) x) + ∑ i, R i i * dot n (u ↑i) x ^ 2 + η' ≤ W x + η
  let z (X) (o : Fin n → O) (i) := e * ((s (o i) - 1) * dot n (u i) X)
  filter_upwards [uniform_lln (fun X o => ∑ i, ∑ j, z X o i * R i j * z X o j - ∑ i, z X o i * dot n (p i) X)
    (by simp only [z, dot]; fun_prop) ε0, eventually_ne_atTop 0] with B ⟨Ψ, h3, h4⟩ B0
  --> B : ℕ;  Ψ : (Fin B → Fin n → O) → ℝ;  h3 : 𝔼 ω, Ψ ω ≤ ε
  --> h4 : ∀ (ω : Fin B → Fin n → O) (x : ℕ → ℝ), Cube x → 𝔼 b, (∑ i, ∑ j, z x (ω b) i * R i j * z x (ω b) j - ∑ i, z x (ω b) i * dot n (p ↑i) x) ≤ 𝔼 o, (∑ i, ∑ j, z x o i * R i j * z x o j - ∑ i, z x o i * dot n (p ↑i) x) + Ψ ω
  --> B0 : B ≠ 0
  have : NeZero B := ⟨B0⟩
  refine ⟨(η + Ψ ·), by simpa [expect_add_distrib], fun ω x hx => ?_⟩
  --> ω : Fin B → Fin n → O;  x : Fin B → ℕ → ℝ;  hx : ∀ (b : Fin B), Cube (x b)
  --> ⊢ … ≤ 𝔼 b, tgt (x b) + (fun x => η + Ψ x) ω
  have hX : Cube (𝔼 b, x b) := fun j => by
    --> j : ℕ  ⊢ |(𝔼 b, x b) j| ≤ 1
    rw [expect_apply]; /-> ⊢ |𝔼 i, x i j| ≤ 1 -/ exact (abs_expect_le ..).trans (expect_le univ_nonempty fun b _ => hx b j)
  replace hW := hW B x
  --> hW : 𝔼 b, W (x b - 𝔼 a, x a) = 𝔼 b, W (x b) - W (𝔼 a, x a)
  have av (v) := (dot_expect (n := n) v x).symm
  --> av : ∀ (v : ℕ → ℝ), 𝔼 b, dot n v (x b) = dot n v (𝔼 b, x b)
  generalize 𝔼 b, x b = X at *
  --> X : ℕ → ℝ;  hX : Cube X;  hW : 𝔼 b, W (x b - X) = 𝔼 b, W (x b) - W X
  --> av : ∀ (v : ℕ → ℝ), 𝔼 b, dot n v (x b) = dot n v X
  --> ⊢ e * (src X - 𝔼 b, ∑ i, s (ω b i) * (dot n (u ↑i) X * dot n (p ↑i) (x b))) ≤ …
  have s0 : 𝔼 o, (s o - 1) = 0 := by simp [expect_sub_distrib, hs.mean]
  have s1 : 𝔼 o, (s o - 1) * (s o - 1) ≤ 1 := by
    simp only [← sq, sub_sq, expect_add_distrib, expect_sub_distrib, mul_one, ← mul_expect, Fintype.expect_const]
    --> ⊢ 𝔼 i, s i ^ 2 - 2 * 𝔼 i, s i + 1 ^ 2 ≤ 1
    linarith [hs.sq, hs.mean]
  have z1 (i) : 𝔼 o, z X o i = 0 := by rw [← mul_expect, ← expect_mul, expect_eval i (s · - 1), s0]; /-> ⊢ e * (0 * dot n (u ↑i) X) = 0 -/ simp
  have z2 (i) : ∑ j, 𝔼 o, z X o i * R i j * z X o j ≤ e ^ 2 * (R i i * dot n (u i) X ^ 2) := by
    have a := covar (w := 1) (f := (s · - 1)) (by simp) (by simpa) i
    --> a : ∀ (j : Fin n), 𝔼 G, (∏ k, 1 (G k)) * ((s (G i) - 1) * (s (G j) - 1)) = if i = j then 𝔼 e, 1 e * ((s e - 1) * (s e - 1)) else 0
    have b (o j) : z X o i * R i j * z X o j = e ^ 2 * (R i j * (dot n (u i) X * dot n (u j) X)) *
      ((s (o i) - 1) * (s (o j) - 1)) := by ring
    simp only [Pi.one_apply, prod_const_one, one_mul] at a
    --> a : ∀ (j : Fin n), 𝔼 i_1, (s (i_1 i) - 1) * (s (i_1 j) - 1) = if i = j then 𝔼 i, (s i - 1) * (s i - 1) else 0
    simp only [b, ← mul_expect, a, mul_ite, mul_zero, Fintype.sum_ite_eq]
    --> ⊢ e ^ 2 * (R i i * (dot n (u ↑i) X * dot n (u ↑i) X)) * 𝔼 i, (s i - 1) * (s i - 1) ≤ …
    have := R0 i
    --> this : 0 ≤ R i i
    grw [← sq, s1, mul_one]
  replace h4 := h4 ω X hX
  --> h4 : 𝔼 b, (∑ i, ∑ j, z X (ω b) i * R i j * z X (ω b) j - ∑ i, z X (ω b) i * dot n (p ↑i) X) ≤ 𝔼 o, (∑ i, ∑ j, z X o i * R i j * z X o j - ∑ i, z X o i * dot n (p ↑i) X) + Ψ ω
  replace h1 := le_expect univ_nonempty fun b _ => h1 (x b - X) (z X (ω b))
  --> h1 : 0 ≤ 𝔼 i, (W (x i - X) + ∑ i_1, z X (ω i) i_1 * dot n (p ↑i_1) (x i - X) + ∑ i_1, ∑ j, z X (ω i) i_1 * R i_1 j * z X (ω i) j)
  have h5 := expect_mono fun b => (h2 _ (hx b)).1
  --> h5 : 𝔼 e, W (x e) ≤ 𝔼 e, (tgt (x e) + η')
  simp only [expect_sub_distrib, expect_add_distrib, dot_sub, mul_sub (z ..), sum_sub_distrib, hW, Fintype.expect_const] at h1 h4 h5
  --> h1 : 0 ≤ 𝔼 b, W (x b) - W X + (𝔼 i, ∑ x_1, z X (ω i) x_1 * dot n (p ↑x_1) (x i) - 𝔼 i, ∑ x, z X (ω i) x * dot n (p ↑x) X) + 𝔼 i, …
  --> h4 : 𝔼 i, ∑ i_1, ∑ j, z X (ω i) i_1 * R i_1 j * z X (ω i) j - 𝔼 i, ∑ i_1, z X (ω i) i_1 * dot n (p ↑i_1) X ≤ 𝔼 i, ∑ i_1, ∑ j, z X i i_1 * R i_1 j * z X i j - 𝔼 i, ∑ i_1, z X i i_1 * dot n (p ↑i_1) X + Ψ ω
  --> h5 : 𝔼 e, W (x e) ≤ 𝔼 i, tgt (x i) + η'
  conv_rhs at h4 => simp only [expect_sum_comm, ← expect_mul, z1, zero_mul, sum_const_zero]
  --> h4 : … ≤ ∑ x, ∑ j, 𝔼 i, z X i x * R x j * z X i j - 0 + Ψ ω
  grw [sum_le_sum fun i _ => z2 i, he] at h4
  --> h4 : … ≤ ∑ i, 1 * (R i i * dot n (u ↑i) X ^ 2) - 0 + Ψ ω
  have h6 : 𝔼 b, ∑ i, z X (ω b) i * dot n (p i) (x b) = e * ((𝔼 b, ∑ i, s (ω b i) * (dot n (u i) X * dot n (p i) (x b))) -
      ∑ i : Fin n, dot n (u i) X * dot n (p i) X) := by
    simp only [z, mul_assoc, ← mul_sum, ← mul_expect, sub_mul, one_mul, sum_sub_distrib, expect_sub_distrib, expect_sum_comm, av]
  simp only [one_mul] at h4
  --> h4 : … ≤ ∑ x, R x x * dot n (u ↑x) X ^ 2 - 0 + Ψ ω
  linarith [(h2 X hX).2]

/-- Random products of ground states. -/
lemma characters [Fintype C] [DecidableEq C] [Nonempty C] (H : C → ℕ) : ∃ χ : (C → Bool) → (C → ZMod 2) → ℝ,
    (∀ S f, |χ S f| = 1) ∧ (∀ S f g, χ S (fun c => f c + g c) = χ S f * χ S g) ∧ 𝔼 S, χ S 1 = 0 ∧
      ∀ f : C → ZMod 2, gs (H + fun c => (f c).val) - gs H = 𝔼 S, χ S 1 * χ S f := by
  have two : ∀ x : ZMod 2, x = 0 ∨ x = 1 := by decide
  let k (c) (S : Bool) (x : ZMod 2) : ℝ := if gs H = H c ∧ S ∧ x = 1 then -1 else 1
  have key (f : C → ZMod 2) : gs (H + fun c => (f c).val) - gs H = 𝔼 S : C → Bool, (∏ c, k c (S c) 1) * ∏ c, k c (S c) (f c) := by
    have a (c) : 𝔼 S, k c S 1 * k c S (f c) = if gs H = H c → f c = 1 then 1 else 0 := by
      by_cases gs H = H c <;> by_cases f c = 1 <;> simp [k, expect_eq_sum_div_card, *]
    simp only [← prod_mul_distrib, ← prod_expect fun c S => k c S 1 * k c S (f c), a, Fintype.prod_boole]
    --> ⊢ gs (H + fun c => (f c).val) - gs H = if ∀ (i : C), gs H = ↑(H i) → f i = 1 then 1 else 0
    have v (c) : (f c).val = if f c = 1 then 1 else 0 := by obtain h | h := two (f c) <;> rw [h] <;> rfl
    obtain ⟨a, ha⟩ := gs_eq H
    --> a : C;  ha : gs H = ↑(H a)
    obtain ⟨b, hb⟩ := gs_eq (H + fun c => (f c).val)
    --> b : C;  hb : gs (H + fun c => (f c).val) = ↑((H + fun c => (f c).val) b)
    have h1 := gs_le H b
    --> h1 : gs H ≤ ↑(H b)
    have h2 := gs_le (H + fun c => (f c).val)
    --> h2 : ∀ (c : C), gs (H + fun c => (f c).val) ≤ ↑((H + fun c => (f c).val) c)
    simp only [gs, Pi.add_apply, v, sub_eq_iff_eq_add] at ha hb h1 h2 ⊢
    --> ha : ↑(⨅ c, H c) = ↑(H a);  h1 : ↑(⨅ c, H c) ≤ ↑(H b)
    --> hb : ↑(⨅ c, H c + if f c = 1 then 1 else 0) = ↑(H b + if f b = 1 then 1 else 0)
    --> h2 : ∀ (c : C), ↑(⨅ c, H c + if f c = 1 then 1 else 0) ≤ ↑(H c + if f c = 1 then 1 else 0)
    --> ⊢ ↑(⨅ c, H c + if f c = 1 then 1 else 0) = (if ∀ (i : C), ↑(⨅ c, H c) = ↑(H i) → f i = 1 then 1 else 0) + ↑(⨅ c, H c)
    norm_cast at ha hb h1 h2 ⊢
    --> ha : ⨅ c, H c = H a;  hb : (⨅ c, H c + if f c = 1 then 1 else 0) = H b + if f b = 1 then 1 else 0
    --> h1 : ⨅ c, H c ≤ H b
    --> h2 : ∀ (c : C), (⨅ c, H c + if f c = 1 then 1 else 0) ≤ H c + if f c = 1 then 1 else 0
    --> ⊢ (⨅ c, H c + if f c = 1 then 1 else 0) = (if ∀ (i : C), ⨅ c, H c = H i → f i = 1 then 1 else 0) + ⨅ c, H c
    clear * - ha hb h1 h2
    split_ifs with h
    --> h : ∀ (i : C), ⨅ c, H c = H i → f i = 1  ⊢ (⨅ c, H c + if f c = 1 then 1 else 0) = 1 + ⨅ c, H c
    · have := h2 a
      --> this : (⨅ c, H c + if f c = 1 then 1 else 0) ≤ H a + if f a = 1 then 1 else 0
      have := h b
      --> this : ⨅ c, H c = H b → f b = 1
      grind
    --> h : ¬∀ (i : C), ⨅ c, H c = H i → f i = 1  ⊢ (⨅ c, H c + if f c = 1 then 1 else 0) = 0 + ⨅ c, H c
    · push Not at h
      --> h : ∃ i, ⨅ c, H c = H i ∧ f i ≠ 1
      obtain ⟨c, hc, hf⟩ := h
      --> c : C;  hc : ⨅ c, H c = H c;  hf : f c ≠ 1
      have := h2 c
      --> this : (⨅ c, H c + if f c = 1 then 1 else 0) ≤ H c + if f c = 1 then 1 else 0
      grind
  refine ⟨fun S f => ∏ c, k c (S c) (f c), by simp [k, abs_prod, apply_ite abs], fun S f g => ?_, ?_, key⟩
  --> S : C → Bool;  f g : C → ZMod 2
  --> ⊢ ((fun S f => ∏ c, k c (S c) (f c)) S fun c => f c + g c) = (fun S f => ∏ c, k c (S c) (f c)) S f * (fun S f => ∏ c, k c (S c) (f c)) S g
  · refine (prod_congr rfl fun c _ => ?_).trans prod_mul_distrib
    --> c : C;  x✝ : c ∈ univ  ⊢ k c (S c) ((fun c => f c + g c) c) = k c (S c) (f c) * k c (S c) (g c)
    obtain a | a := two (f c) <;> obtain b | b := two (g c) <;> simp +decide +contextual [k, a, b]
  --> ⊢ 𝔼 S, (fun S f => ∏ c, k c (S c) (f c)) S 1 = 0
  · simpa [k, Pi.add_def] using (key 0).symm

def sgn (e : ℝ) (t : ℕ) : ℝ := if t = 0 then e else if t = 1 then 1 else 0

/-- The first 8 kinds have their legs in the pool. Apart from `c` gadgets, kind `k` has the rate `r k`. -/
structure Kinds (M : Model) (N : ℕ) (c : ℝ) (g r : ℕ → ℝ) (pool : ℕ → ℕ) : Prop where
  law : ∀ F, M.rate * 𝔼 x : Fin M.Q, F (M.kind x) = dot N r F + c * dot 8 g F
  gadget : ∀ t < 8, M.type t = t ∧ M.leg t = fun _ => pool
  nonneg : ∀ k < N, M.type k < 2 ∨ 0 ≤ r k

def pairs (M : Model) (N : ℕ) (r : ℕ → ℝ) (e : ℝ) (x : ℕ → ℝ) : ℝ :=
  dot N r fun k => sgn e (M.type k) * ((𝔼 i : Fin M.Q, x (M.leg k 0 i)) * 𝔼 i : Fin M.Q, x (M.leg k 1 i))

variable {M : Model} [NeZero M.Q] {N B : ℕ} {c : ℝ} {g r : ℕ → ℝ} {pool : ℕ → ℕ}

def edge (n : ℕ) (σ : Fin B → C → ℕ → ZMod 2) (u v : Fin n × Fin B) : Alg C := δ fun c => (σ u.2 c u.1 + σ v.2 c v.1).val

def pooled (Q : ℕ) (pool : ℕ → ℕ) (σ : Fin B → C → ℕ → ZMod 2) (c : C) (u : Fin B × Fin Q) : ZMod 2 := σ u.1 c (pool u.2)

theorem dominate {a : ℕ} {p κ : ℕ → ℕ → ℝ} {η' : ℝ} (hk : Kinds M N c g r pool) (hs : Noise ε s) (ε0 : 0 < ε)
    (h : ∀ e, |e| = 1 → Dom n p (ramp a n) (fun x => dot n x (fun i => dot n (κ i) x) - c * (𝔼 i : Fin M.Q, x (pool i)) ^ 2)
      (pairs M N r e) e (η + e * η')) :
    ∀ᶠ B in atTop, ∃ Ψ : (Fin B → Fin n → O) → ℝ, 𝔼 ω, Ψ ω ≤ η + ε ∧
      ∀ (C : Type) [Fintype C] [Nonempty C] (σ : Fin B → C → ℕ → ZMod 2) ω,
      Le φ (∑ u : Fin n × Fin B, ∑ v : Fin n × Fin B, ((κ u.1 v.1 - used a (p · ·) s (ω u.2) u.1 v.1) / B) • (edge n σ u v - 1))
        ((B : ℝ) • (M.rate • (𝔼 b, 𝔼 x, (δ (M.rand (σ b) x) - 1)) +
          c • (cuts (pooled M.Q pool σ) - gadgets g (pooled M.Q pool σ)))) (B * Ψ ω) := by
  filter_upwards [(h 1 abs_one).blocks (by simp) hs ε0, (h (-1) (by simp)).blocks (by simp) hs ε0, eventually_ne_atTop 0]
    with B ⟨Ψ, a1, a2⟩ ⟨Ψ', b1, b2⟩ B0
  --> B : ℕ;  Ψ : (Fin B → Fin n → O) → ℝ;  a1 : 𝔼 ω, Ψ ω ≤ η + 1 * η' + ε
  --> a2 : ∀ (ω : Fin B → Fin n → O) (x : Fin B → ℕ → ℝ), (∀ (b : Fin B), Cube (x b)) → 1 * ((dot n (𝔼 b, x b) fun i => dot n (κ i) (𝔼 b, x b)) - c * (𝔼 i, (𝔼 b, x b) (pool ↑i)) ^ 2 - 𝔼 b, ∑ i, s (ω b i) * (dot n (ramp a n ↑i) (𝔼 a, x a) * dot n (p ↑i) (x b))) ≤ 𝔼 b, pairs M N r 1 (x b) + Ψ ω
  --> Ψ' : (Fin B → Fin n → O) → ℝ;  b1 : 𝔼 ω, Ψ' ω ≤ η + -1 * η' + ε
  --> b2 : ∀ (ω : Fin B → Fin n → O) (x : Fin B → ℕ → ℝ), (∀ (b : Fin B), Cube (x b)) → -1 * ((dot n (𝔼 b, x b) fun i => dot n (κ i) (𝔼 b, x b)) - c * (𝔼 i, (𝔼 b, x b) (pool ↑i)) ^ 2 - 𝔼 b, ∑ i, s (ω b i) * (dot n (ramp a n ↑i) (𝔼 a, x a) * dot n (p ↑i) (x b))) ≤ 𝔼 b, pairs M N r (-1) (x b) + Ψ' ω
  --> B0 : B ≠ 0
  have : NeZero B := ⟨B0⟩
  refine ⟨fun ω => (Ψ ω + Ψ' ω) / 2, by rw [← expect_div, expect_add_distrib]; linarith, fun C _ _ σ ω => .of fun H => ?_⟩
  --> C : Type;  x✝¹ : Fintype C;  x✝ : Nonempty C;  σ : Fin B → C → ℕ → ZMod 2;  ω : Fin B → Fin n → O
  --> H : C → ℕ  ⊢ φ (δ H * ∑ u, …) ≤ φ (δ H * ↑B • …) + ↑B * (fun ω => (Ψ ω + Ψ' ω) / 2) ω
  classical
  obtain ⟨χ, χ1, χ2, χ3, χ4⟩ := characters H
  --> χ : (C → Bool) → (C → ZMod 2) → ℝ;  χ1 : ∀ (S : C → Bool) (f : C → ZMod 2), |χ S f| = 1
  --> χ2 : ∀ (S : C → Bool) (f g : C → ZMod 2), (χ S fun c => f c + g c) = χ S f * χ S g
  --> χ3 : 𝔼 S, χ S 1 = 0;  χ4 : ∀ (f : C → ZMod 2), gs (H + fun c => (f c).val) - gs H = 𝔼 S, χ S 1 * χ S f
  let x (S b j) := χ S (σ b · j)
  have hx (S b) : Cube (x S b) := fun _ => (χ1 _ _).le
  have main (S) : χ S 1 * (dot n (𝔼 b, x S b) (fun i => dot n (κ i) (𝔼 b, x S b)) -
      𝔼 b, ∑ i, s (ω b i) * (dot n (ramp a n i) (𝔼 a, x S a) * dot n (p i) (x S b))) ≤
      (𝔼 b, pairs M N r (χ S 1) (x S b)) + c * (χ S 1 * (𝔼 i : Fin M.Q, (𝔼 b, x S b) (pool i)) ^ 2) +
        (Ψ ω + Ψ' ω) / 2 + (Ψ ω - Ψ' ω) / 2 * χ S 1 := by
    obtain e | e := eq_or_eq_neg_of_abs_eq (χ1 S 1) <;> rw [e]
    --> e : χ S 1 = 1
    --> ⊢ 1 * … ≤ 𝔼 b, pairs M N r 1 (x S b) + c * (1 * (𝔼 i, (𝔼 b, x S b) (pool ↑i)) ^ 2) + (Ψ ω + Ψ' ω) / 2 + (Ψ ω - Ψ' ω) / 2 * 1
    exacts [by linarith [a2 ω _ (hx S)], by linarith [b2 ω _ (hx S)]]
  replace main := expect_mono main
  --> main : 𝔼 e, χ e 1 * ((dot n (𝔼 b, x e b) fun i => dot n (κ i) (𝔼 b, x e b)) - 𝔼 b, ∑ i, s (ω b i) * (dot n (ramp a n ↑i) (𝔼 a, x e a) * dot n (p ↑i) (x e b))) ≤ 𝔼 e, (𝔼 b, pairs M N r (χ e 1) (x e b) + c * (χ e 1 * (𝔼 i, (𝔼 b, x e b) (pool ↑i)) ^ 2) + (Ψ ω + Ψ' ω) / 2 + (Ψ ω - Ψ' ω) / 2 * χ e 1)
  simp only [expect_add_distrib, ← mul_expect, χ3, Fintype.expect_const] at main
  --> main : 𝔼 e, χ e 1 * (… - 𝔼 b, ∑ i, s (ω b i) * (dot n (ramp a n ↑i) (𝔼 b, x e b) * dot n (p ↑i) (x e b))) ≤ 𝔼 i, 𝔼 b, pairs M N r (χ i 1) (x i b) + c * 𝔼 i, χ i 1 * (𝔼 i_1, (𝔼 b, x i b) (pool ↑i_1)) ^ 2 + (Ψ ω + Ψ' ω) / 2 + (Ψ ω - Ψ' ω) / 2 * 0
  let Δ (h) := φ (δ H * (δ h - 1))
  have hΔ (f : C → ZMod 2) : Δ (fun c => (f c).val) = 𝔼 S, χ S 1 * χ S f := by simp [Δ, mul_sub, δ_mul, χ4]
  have src : φ (δ H * ∑ u : Fin n × Fin B, ∑ v : Fin n × Fin B, ((κ u.1 v.1 - used a (p · ·) s (ω u.2) u.1 v.1) / B) • (edge n σ u v - 1)) =
      B * 𝔼 S, χ S 1 * (dot n (𝔼 b, x S b) (fun i => dot n (κ i) (𝔼 b, x S b)) -
      𝔼 b, ∑ i, s (ω b i) * (dot n (ramp a n i) (𝔼 a, x S a) * dot n (p i) (x S b))) := by
    have e (u v) : φ (δ H * (edge n σ u v - 1)) = 𝔼 S, χ S 1 * (x S u.2 u.1 * x S v.2 v.1) := (hΔ _).trans (by simp only [χ2, x])
    have k (X y) (o : Fin n → O) : dot n y (fun i => dot n (κ i) X) - ∑ i, s (o i) * (dot n (ramp a n i) X * dot n (p i) y) =
        ∑ i : Fin n, ∑ j : Fin n, (κ i j - used a (p · ·) s o i j) * (y i * X j) := by
      simp only [dot, used, sum_range, sub_mul, sum_sub_distrib, mul_sum, sum_mul]
      --> ⊢ ∑ i, ∑ i_1, y ↑i * (κ ↑i ↑i_1 * X ↑i_1) - ∑ x, ∑ x_1, ∑ i, s (o x) * (ramp a n ↑x ↑i * X ↑i * (p ↑x ↑x_1 * y ↑x_1)) = ∑ x, ∑ x_1, κ ↑x ↑x_1 * (y ↑x * X ↑x_1) - ∑ x, ∑ x_1, ∑ i, s (o i) * (p ↑i ↑x * ramp a n ↑i ↑x_1) * (y ↑x * X ↑x_1)
      rw [sum_comm_cycle (f := fun i j k => s (o k) * _ * _)]
      --> ⊢ … = … - ∑ z, ∑ x, ∑ y_1, s (o z) * (p ↑z ↑x * ramp a n ↑z ↑y_1) * (y ↑x * X ↑y_1)
      congr! 3 <;> [ring; exact sum_congr rfl fun _ _ => by ring]
    simp only [mul_sum _ _ (δ H), map_sum, mul_smul_comm, map_smul, e, smul_expect, ← expect_sum_comm, mul_expect _ _ (B : ℝ)]
    --> ⊢ 𝔼 i, ∑ j, ∑ j_1, ((κ ↑j.1 ↑j_1.1 - used a (fun x1 x2 => p ↑x1 ↑x2) s (ω j.2) j.1 j_1.1) / ↑B) • (χ i 1 * (x i j.2 ↑j.1 * x i j_1.2 ↑j_1.1)) = 𝔼 i, ↑B * (χ i 1 * ((dot n (𝔼 b, x i b) fun i_1 => dot n (κ i_1) (𝔼 b, x i b)) - 𝔼 b, ∑ i_1, s (ω b i_1) * (dot n (ramp a n ↑i_1) (𝔼 b, x i b) * dot n (p ↑i_1) (x i b))))
    refine expect_congr rfl fun S _ => ?_
    --> S : C → Bool;  x✝ : S ∈ univ
    --> ⊢ ∑ j, ∑ j_1, … • (χ S 1 * (x S j.2 ↑j.1 * x S j_1.2 ↑j_1.1)) = ↑B * (χ S 1 * ((dot n (𝔼 b, x S b) fun i => dot n (κ i) (𝔼 b, x S b)) - 𝔼 b, ∑ i, s (ω b i) * (dot n (ramp a n ↑i) (𝔼 b, x S b) * dot n (p ↑i) (x S b))))
    rw [dot_comm, dot_expect, ← expect_sub_distrib]
    --> ⊢ … = ↑B * (χ S 1 * 𝔼 i, (dot n (fun i => dot n (κ i) (𝔼 b, x S b)) (x S i) - ∑ i_1, s (ω i i_1) * (dot n (ramp a n ↑i_1) (𝔼 b, x S b) * dot n (p ↑i_1) (x S i))))
    simp only [dot_comm (fun i => dot n (κ i) _), k, Fintype.sum_prod_type, expect_apply, expect_sum_comm]
    --> ⊢ ∑ x_1, ∑ x_2, ∑ x_3, ∑ x_4, ((κ ↑x_1 ↑x_3 - used a (fun x1 x2 => p ↑x1 ↑x2) s (ω x_2) x_1 x_3) / ↑B) • (χ S 1 * (x S x_2 ↑x_1 * x S x_4 ↑x_3)) = ↑B * (χ S 1 * ∑ x_1, ∑ j, 𝔼 i, (κ ↑x_1 ↑j - used a (fun x1 x2 => p ↑x1 ↑x2) s (ω i) x_1 j) * (x S i ↑x_1 * 𝔼 i, x S i ↑j))
    simp only [Fintype.expect_eq_sum_div_card, Fintype.card_fin, mul_sum, sum_div, smul_eq_mul]
    --> ⊢ ∑ x_1, ∑ x_2, ∑ x_3, ∑ x_4, … / ↑B * … = ∑ x_1, ∑ x_2, ∑ x_3, ∑ i, ↑B * (χ S 1 * ((κ ↑x_1 ↑x_2 - used a (fun x1 x2 => p ↑x1 ↑x2) s (ω x_3) x_1 x_2) * (x S x_3 ↑x_1 * (x S i ↑x_2 / ↑B)) / ↑B))
    refine sum_congr rfl fun i _ => sum_comm.trans ?_
    --> i : Fin n;  x✝ : i ∈ univ
    --> ⊢ ∑ y, ∑ x_1, ∑ x_2, (κ ↑i ↑y - used a (fun x1 x2 => p ↑x1 ↑x2) s (ω x_1) i y) / ↑B * (χ S 1 * (x S x_1 ↑i * x S x_2 ↑y)) = ∑ x_1, ∑ x_2, ∑ i_1, ↑B * (χ S 1 * ((κ ↑i ↑x_1 - used a (fun x1 x2 => p ↑x1 ↑x2) s (ω x_2) i x_1) * (x S x_2 ↑i * (x S i_1 ↑x_1 / ↑B)) / ↑B))
    congr! 3
    --> a✝² : x✝² ∈ univ;  x✝¹ : Fin B;  a✝¹ : x✝¹ ∈ univ;  x✝ : Fin B;  a✝ : x✝ ∈ univ
    --> ⊢ (κ ↑i ↑x✝² - used a (fun x1 x2 => p ↑x1 ↑x2) s (ω x✝¹) i x✝²) / ↑B * (χ S 1 * (x S x✝¹ ↑i * x S x✝ ↑x✝²)) = ↑B * (χ S 1 * ((κ ↑i ↑x✝² - used a (fun x1 x2 => p ↑x1 ↑x2) s (ω x✝¹) i x✝²) * (x S x✝¹ ↑i * (x S x✝ ↑x✝² / ↑B)) / ↑B))
    field
  have cut : φ (δ H * cuts (pooled M.Q pool σ)) = 𝔼 S, χ S 1 * (𝔼 i : Fin M.Q, (𝔼 b, x S b) (pool i)) ^ 2 := by
    have e (S) : 𝔼 i : Fin M.Q, (𝔼 b, x S b) (pool i) = 𝔼 u, χ S (pooled M.Q pool σ · u) := by
      simp only [expect_apply, expect_pair]; /-> ⊢ 𝔼 i, 𝔼 i_1, x S i_1 (pool ↑i) = 𝔼 x, 𝔼 y, χ S fun x_1 => pooled M.Q pool σ x_1 (x, y) -/ exact expect_comm ..
    simp only [e, sq, expect_mul_expect, cuts]
    --> ⊢ φ (δ H * 𝔼 u, 𝔼 v, (δ (ferro (pooled M.Q pool σ) u v) - 1)) = 𝔼 i, χ i 1 * 𝔼 i_1, 𝔼 j, (χ i fun x => pooled M.Q pool σ x i_1) * χ i fun x => pooled M.Q pool σ x j
    simp only [← expect_product' (ι := _ × _), univ_product_univ, mul_expect, map_ex]
    --> ⊢ 𝔼 e, φ (δ H * (δ (ferro (pooled M.Q pool σ) e.1 e.2) - 1)) = 𝔼 i, 𝔼 i_1, χ i 1 * ((χ i fun x => pooled M.Q pool σ x i_1.1) * χ i fun x => pooled M.Q pool σ x i_1.2)
    rw [expect_comm]
    --> ⊢ … = 𝔼 j, 𝔼 i, χ i 1 * ((χ i fun x => pooled M.Q pool σ x j.1) * χ i fun x => pooled M.Q pool σ x j.2)
    exact expect_congr rfl fun e _ => (hΔ _).trans (by simp only [χ2])
  have tgt (b) : (𝔼 S, pairs M N r (χ S 1) (x S b)) +
      c * ∑ t ∈ range 8, g t * 𝔼 y : Fin 4 → Fin M.Q, Δ (term (pooled M.Q pool σ) t fun j => (b, y j)) ≤
        M.rate * 𝔼 y, Δ (M.rand (σ b) y) := by
    rw [expect_cons 4]
    --> ⊢ … ≤ M.rate * 𝔼 e, 𝔼 G, Δ (M.rand (σ b) (Fin.cons e G))
    refine le_trans (add_le_add ?_ (le_of_eq ?_))
      (hk.law fun k => 𝔼 y : Fin 4 → Fin M.Q, Δ (term (σ b) (M.type k) fun j => M.leg k j (y j))).ge
    --> ⊢ 𝔼 S, pairs M N r (χ S 1) (x S b) ≤ dot N r fun k => 𝔼 y, Δ (term (σ b) (M.type k) fun j => M.leg k ↑j ↑(y j))
    · simp only [pairs, dot, expect_sum_comm]
      --> ⊢ ∑ j ∈ range N, 𝔼 i, r j * (sgn (χ i 1) (M.type j) * ((𝔼 i_1, x i b (M.leg j 0 ↑i_1)) * 𝔼 i_1, x i b (M.leg j 1 ↑i_1))) ≤ ∑ x ∈ range N, r x * 𝔼 y, Δ (term (σ b) (M.type x) fun j => M.leg x ↑j ↑(y j))
      refine sum_le_sum fun k kN => ?_
      --> k : ℕ;  kN : k ∈ range N
      --> ⊢ 𝔼 i, r k * (sgn (χ i 1) (M.type k) * ((𝔼 i_1, x i b (M.leg k 0 ↑i_1)) * 𝔼 i_1, x i b (M.leg k 1 ↑i_1))) ≤ r k * 𝔼 y, Δ (term (σ b) (M.type k) fun j => M.leg k ↑j ↑(y j))
      obtain t | t := lt_or_ge (M.type k) 2
      --> t : M.type k < 2
      · rw [← mul_expect]
        --> ⊢ r k * 𝔼 i, sgn (χ i 1) (M.type k) * … ≤ …
        refine le_of_eq (congrArg _ (((expect_congr rfl fun y _ => hΔ _).trans ((expect_comm ..).trans ?_)).symm))
        --> ⊢ (𝔼 j, 𝔼 i, χ j 1 * χ j fun c => viol (fun j => σ b c ((fun j => M.leg k ↑j ↑(i j)) j)) (M.type k)) = …
        refine expect_congr rfl fun S _ => ?_
        --> S : C → Bool;  x✝ : S ∈ univ
        --> ⊢ (𝔼 i, χ S 1 * χ S …) = sgn (χ S 1) (M.type k) * ((𝔼 i, x S b (M.leg k 0 ↑i)) * 𝔼 i, x S b (M.leg k 1 ↑i))
        beta_reduce
        --> ⊢ (𝔼 i, χ S 1 * χ S fun c => viol (fun j => σ b c (M.leg k ↑j ↑(i j))) (M.type k)) = …
        interval_cases M.type k <;> simp [viol, χ2, sgn, expect_cons 3, expect_cons 2, ← mul_expect, ← expect_mul, x]
        --> t : 1 < 2
        --> ⊢ χ S 1 * (((𝔼 i, χ S fun c => σ b c (M.leg k 0 ↑i)) * 𝔼 i, χ S fun c => σ b c (M.leg k 1 ↑i)) * χ S fun c => 1) = (𝔼 i, χ S fun c => σ b c (M.leg k 0 ↑i)) * 𝔼 i, χ S fun c => σ b c (M.leg k 1 ↑i)
        rw [mul_comm, mul_assoc, ← Pi.one_def, ← abs_mul_abs_self, χ1]; /-> ⊢ ((𝔼 i, χ S fun c => σ b c (M.leg k 0 ↑i)) * 𝔼 i, χ S fun c => σ b c (M.leg k 1 ↑i)) * (1 * 1) = (𝔼 i, χ S fun c => σ b c (M.leg k 0 ↑i)) * 𝔼 i, χ S fun c => σ b c (M.leg k 1 ↑i) -/ simp
      --> t : 2 ≤ M.type k
      simp only [sgn, show M.type k ≠ 0 by omega, show M.type k ≠ 1 by omega, if_false, zero_mul, mul_zero, expect_const_zero]
      --> ⊢ 0 ≤ r k * 𝔼 y, Δ (term (σ b) (M.type k) fun j => M.leg k ↑j ↑(y j))
      exact mul_nonneg ((hk.nonneg k (mem_range.1 kN)).resolve_left t.not_gt) (expect_nonneg fun y _ => by
        --> y : Fin 4 → Fin M.Q;  x✝ : y ∈ univ  ⊢ 0 ≤ Δ (term (σ b) (M.type k) fun j => M.leg k ↑j ↑(y j))
        simpa [Δ, mul_sub] using (prob_δ _).mono _ (prob_δ H))
    --> ⊢ … = c * dot 8 g fun k => 𝔼 y, Δ (term (σ b) (M.type k) fun j => M.leg k ↑j ↑(y j))
    · refine congrArg _ (sum_congr rfl fun t ht => ?_)
      --> t : ℕ;  ht : t ∈ range 8  ⊢ … = g t * (fun k => …) t
      simp only [hk.gadget t (mem_range.1 ht)]
      --> ⊢ g t * 𝔼 y, Δ (term (pooled M.Q pool σ) t fun j => (b, y j)) = g t * 𝔼 i, Δ (term (σ b) t fun j => pool ↑(i j))
      rfl
  replace tgt := expect_mono tgt
  --> tgt : 𝔼 e, (𝔼 S, pairs M N r (χ S 1) (x S e) + c * ∑ t ∈ range 8, g t * 𝔼 y, Δ (term (pooled M.Q pool σ) t fun j => (e, y j))) ≤ 𝔼 e, M.rate * 𝔼 y, Δ (M.rand (σ e) y)
  rw [expect_add_distrib, expect_comm, ← mul_expect, expect_sum_comm] at tgt
  --> tgt : 𝔼 j, 𝔼 i, pairs M N r (χ j 1) (x j i) + c * ∑ j ∈ range 8, 𝔼 i, g j * 𝔼 y, Δ (term (pooled M.Q pool σ) j fun j => (i, y j)) ≤ …
  rw [src, mul_smul_comm, map_smul]
  --> ⊢ ↑B * 𝔼 S, χ S 1 * ((dot n (𝔼 b, x S b) fun i => dot n (κ i) (𝔼 b, x S b)) - 𝔼 b, ∑ i, s (ω b i) * (dot n (ramp a n ↑i) (𝔼 a, x S a) * dot n (p ↑i) (x S b))) ≤ ↑B • φ (δ H * …) + ↑B * (fun ω => (Ψ ω + Ψ' ω) / 2) ω
  refine (mul_le_mul_of_nonneg_left (main.trans ?_) B.cast_nonneg).trans_eq (mul_add ..)
  --> ⊢ 𝔼 i, 𝔼 b, pairs M N r (χ i 1) (x i b) + c * 𝔼 i, χ i 1 * (𝔼 i_1, (𝔼 b, x i b) (pool ↑i_1)) ^ 2 + (Ψ ω + Ψ' ω) / 2 + (Ψ ω - Ψ' ω) / 2 * 0 ≤ … + (fun ω => (Ψ ω + Ψ' ω) / 2) ω
  simp only [mul_add, mul_smul_comm, mul_sub _ (cuts _), gadgets, mul_sum _ _ (δ H), mul_expect _ _ (δ H), map_add, map_smul,
    map_sub, map_sum, map_ex, cut, smul_eq_mul]
  --> ⊢ … ≤ M.rate * 𝔼 i, 𝔼 e, φ (δ H * (δ (M.rand (σ i) e) - 1)) + c * (𝔼 i, χ i 1 * (𝔼 i_1, (𝔼 b, x i b) (pool ↑i_1)) ^ 2 - ∑ x ∈ range 8, g x * 𝔼 i, 𝔼 e, φ (δ H * (δ (term (pooled M.Q pool σ) x fun j => (i, e j)) - 1))) + (Ψ ω + Ψ' ω) / 2
  simp only [← mul_expect, Δ] at tgt
  --> tgt : … + c * ∑ x ∈ range 8, g x * 𝔼 i, 𝔼 i_1, φ (δ H * (δ (term (pooled M.Q pool σ) x fun j => (i, i_1 j)) - 1)) ≤ M.rate * 𝔼 i, 𝔼 i_1, φ (δ H * (δ (M.rand (σ i) i_1) - 1))
  linarith

end
end F

end

section -- F.Steer


/-! Step 5. The blocks are solved one by one, with a multiplier proportional to the imbalance so far. -/

namespace F
open Finset Filter
open scoped BigOperators
noncomputable section
set_option maxHeartbeats 400000

variable {C D : Type} {n B : ℕ}

def pull (f : C → D) : Alg D →ₐ[ℝ] Alg C := AddMonoidAlgebra.mapDomainAlgHom ℝ ℝ (LinearMap.funLeft ℕ ℕ f)

lemma pull_δ (f : C → D) (H) : pull f (δ H) = δ (H ∘ f) := AddMonoidAlgebra.mapDomain_single

def Onto (τ : Fin B → C → Conf n) : Prop := ∀ c : Fin B → Conf n, ∑ b, minus (c b) = B * (n / 2) → ∃ S, ∀ b, τ b S = c b

/-- `V r k` bounds the cost of `r` blocks with `k` minus spins. -/
def Steers (z : Alg (Conf n)) (V : ℕ → ℕ → ℝ) (r k : ℕ) : Prop :=
  ∃ Φ a, ev Φ z + a ≤ V (r + 1) k ∧ ∀ K, ∃ c, minus c ≤ k ∧ k ≤ r * n + minus c ∧ K c + V r (k - minus c) ≤ Φ K + a

lemma steer (τ : Fin B → C → Conf n) {z V} (hz : Prob z) (V0 : 0 ≤ V 0 0) (hV : ∀ r < B, ∀ k ≤ r * n + n, Steers z V r k) (s H k) (e : ℝ)
    (hk : k ≤ #s * n) (h : ∀ c : Fin B → Conf n, ∑ b ∈ s, minus (c b) = k → ∃ S, (∀ b ∈ s, τ b S = c b) ∧ (H S : ℕ) ≤ e) :
    φ (δ H * ∏ b ∈ s, pull (τ b) z) ≤ e + V #s k := by
  induction s using cons_induction generalizing H k e with
  | empty =>
    --> hk : k ≤ #∅ * n
    --> h : ∀ (c : Fin B → Conf n), ∑ b ∈ ∅, minus (c b) = k → ∃ S, (∀ b ∈ ∅, τ b S = c b) ∧ ↑(H S) ≤ e
    --> ⊢ φ (δ H * ∏ b ∈ ∅, (pull (τ b)) z) ≤ e + V (#∅) k
    obtain rfl : k = 0 := by simpa using hk
    --> ⊢ φ (δ H * ∏ b ∈ ∅, (pull (τ b)) z) ≤ e + V (#∅) 0
    obtain ⟨S, -, h⟩ := h 0 rfl
    --> S : C;  h : ↑(H S) ≤ e
    simpa using add_le_add ((gs_le H S).trans h) V0
  | cons a s ha ih =>
    --> a : Fin B;  ha : a ∉ s
    --> ih : ∀ (H : C → ℕ) (k : ℕ) (e : ℝ), k ≤ #s * n → (∀ (c : Fin B → Conf n), ∑ b ∈ s, minus (c b) = k → ∃ S, (∀ b ∈ s, τ b S = c b) ∧ ↑(H S) ≤ e) → φ (δ H * ∏ b ∈ s, (pull (τ b)) z) ≤ e + V (#s) k
    --> hk : k ≤ #(cons a s ha) * n
    --> h : ∀ (c : Fin B → Conf n), ∑ b ∈ cons a s ha, minus (c b) = k → ∃ S, (∀ b ∈ cons a s ha, τ b S = c b) ∧ ↑(H S) ≤ e
    --> ⊢ φ (δ H * ∏ b ∈ cons a s ha, (pull (τ b)) z) ≤ e + V (#(cons a s ha)) k
    rw [card_cons] at hk ⊢
    --> hk : k ≤ (#s + 1) * n  ⊢ φ (δ H * ∏ b ∈ cons a s ha, (pull (τ b)) z) ≤ e + V (#s + 1) k
    obtain ⟨Φ, v, h1, h2⟩ := hV #s (by simpa using card_lt_univ_of_notMem ha) k (by rwa [add_one_mul] at hk)
    --> Φ : (Conf n → ℕ) → ℝ;  v : ℝ;  h1 : (ev Φ) z + v ≤ V (#s + 1) k
    --> h2 : ∀ (K : Conf n → ℕ), ∃ c, minus c ≤ k ∧ k ≤ #s * n + minus c ∧ ↑(K c) + V (#s) (k - minus c) ≤ Φ K + v
    rw [prod_cons, mul_left_comm]
    --> ⊢ φ ((pull (τ a)) z * (δ H * ∏ x ∈ s, (pull (τ x)) z)) ≤ e + V (#s + 1) k
    refine (hz.le (ψ := φ ∘ₗ .mulRight ℝ _ ∘ₗ (pull (τ a)).toLinearMap) (χ := ev Φ) (η := e + v) fun K => ?_).trans (by linarith)
    --> K : Conf n → ℕ
    --> ⊢ (φ ∘ₗ LinearMap.mulRight ℝ (δ H * ∏ x ∈ s, (pull (τ x)) z) ∘ₗ (pull (τ a)).toLinearMap) (δ K) ≤ (ev Φ) (δ K) + (e + v)
    obtain ⟨c, c1, c2, c3⟩ := h2 K
    --> c : Conf n;  c1 : minus c ≤ k;  c2 : k ≤ #s * n + minus c
    --> c3 : ↑(K c) + V (#s) (k - minus c) ≤ Φ K + v
    change φ (pull _ _ * _) ≤ _
    --> ⊢ φ ((pull (τ a)) (δ K) * (δ H * ∏ x ∈ s, (pull (τ x)) z)) ≤ (ev Φ) (δ K) + (e + v)
    rw [pull_δ, ← mul_assoc, δ_mul, ev_δ]
    --> ⊢ φ (δ (K ∘ τ a + H) * ∏ x ∈ s, (pull (τ x)) z) ≤ Φ K + (e + v)
    refine (ih _ (k - minus c) (K c + e) (by omega) fun d hd => ?_).trans (by linarith)
    --> d : Fin B → Conf n;  hd : ∑ b ∈ s, minus (d b) = k - minus c
    --> ⊢ ∃ S, (∀ b ∈ s, τ b S = d b) ∧ ↑((K ∘ τ a + H) S) ≤ ↑(K c) + e
    have e (b) (hb : b ∈ s) : Function.update d a c b = d b := Function.update_of_ne (ne_of_mem_of_not_mem hb ha) ..
    --> ⊢ ∃ S, (∀ b ∈ s, τ b S = d b) ∧ ↑((K ∘ τ a + H) S) ≤ ↑(K c) + e✝
    obtain ⟨S, s1, s2⟩ := h (Function.update d a c) (by simp +contextual only [sum_cons, e, hd, Function.update_self]; /-> ⊢ minus c + (k - minus c) = k -/ omega)
    --> S : C;  s1 : ∀ b ∈ cons a s ha, τ b S = Function.update d a c b;  s2 : ↑(H S) ≤ e✝
    exact ⟨S, fun b hb => (s1 b (mem_cons_of_mem hb)).trans (e b hb), by simpa [s1]⟩

lemma steers {z : Alg (Conf n)} {K u ε A : ℝ} {h : ℕ} (hn : n = 2 * h) (h0 : 0 < h) (K0 : 0 ≤ K) (ε0 : 0 ≤ ε)
    (hA : ∀ x, (K + |u|) * (|x| + 2) ≤ ε * x ^ 2 + A) (hK : ∀ c, ev (fun H => ((H c : ℕ) : ℝ)) z ≤ K) (r k : ℕ) (hk : k ≤ r * n + n)
    (hu : ev (tilted (2 * ε * (k - (r + 1) * h))) z ≤ u) :
    Steers z (fun r k => min (r * K) (r * (u + ε * h ^ 2) + ε * (k - r * h) ^ 2 + A)) r k := by
  by_cases c : n ≤ k ∧ k ≤ r * n ∧ (r + 1) * (u + ε * h ^ 2) + ε * (k - (r + 1) * h) ^ 2 + A ≤ (r + 1) * K
  --> c : n ≤ k ∧ k ≤ r * n ∧ (↑r + 1) * (u + ε * ↑h ^ 2) + ε * (↑k - (↑r + 1) * ↑h) ^ 2 + A ≤ (↑r + 1) * K
  · refine ⟨_, r * u + (r + 1) * ε * h ^ 2 + ε * (k - (r + 1) * h) ^ 2 + A, (add_le_add hu le_rfl).trans
      (le_min ?_ ?_), fun H => (exists_eq_ciInf_of_finite : ∃ _, _ = tilted (2 * ε * (k - (r + 1) * h)) H).imp fun S hS => ?_⟩
    --> ⊢ u + (↑r * u + (↑r + 1) * ε * ↑h ^ 2 + ε * (↑k - (↑r + 1) * ↑h) ^ 2 + A) ≤ ↑(r + 1) * K
    iterate 2 push_cast; linarith [c.2.2]
    --> H : Conf n → ℕ;  S : Conf n
    --> hS : ↑(H S) - 2 * ε * (↑k - (↑r + 1) * ↑h) * (↑(minus S) - ↑(n / 2)) = ⨅ i, ↑(H i) - 2 * ε * (↑k - (↑r + 1) * ↑h) * (↑(minus i) - ↑(n / 2))
    --> ⊢ minus S ≤ k ∧ k ≤ r * n + minus S ∧ ↑(H S) + … r (k - minus S) ≤ tilted (2 * ε * (↑k - (↑r + 1) * ↑h)) H + (↑r * u + (↑r + 1) * ε * ↑h ^ 2 + ε * (↑k - (↑r + 1) * ↑h) ^ 2 + A)
    have m := minus_le S
    --> m : minus S ≤ n
    refine ⟨by omega, by omega, ?_⟩
    --> ⊢ ↑(H S) + (fun r k => min (↑r * K) (↑r * (u + ε * ↑h ^ 2) + ε * (↑k - ↑r * ↑h) ^ 2 + A)) r (k - minus S) ≤ tilted (2 * ε * (↑k - (↑r + 1) * ↑h)) H + (↑r * u + (↑r + 1) * ε * ↑h ^ 2 + ε * (↑k - (↑r + 1) * ↑h) ^ 2 + A)
    dsimp only [tilted]
    --> ⊢ ↑(H S) + min (↑r * K) (↑r * (u + ε * ↑h ^ 2) + ε * (↑(k - minus S) - ↑r * ↑h) ^ 2 + A) ≤ (⨅ S, ↑(H S) - 2 * ε * (↑k - (↑r + 1) * ↑h) * (↑(minus S) - ↑(n / 2))) + …
    grw [← hS, min_le_right, Nat.cast_sub (by omega), show n / 2 = h by omega]
    --> ⊢ ↑(H S) + (↑r * (u + ε * ↑h ^ 2) + ε * (↑k - ↑(minus S) - ↑r * ↑h) ^ 2 + A) ≤ ↑(H S) - 2 * ε * (↑k - (↑r + 1) * ↑h) * (↑(minus S) - ↑h) + …
    rify at m hn
    --> m : ↑(minus S) ≤ ↑n;  hn : ↑n = 2 * ↑h
    linear_combination ε * minus S * (m + hn)
  --> c : ¬(n ≤ k ∧ k ≤ r * n ∧ (↑r + 1) * (u + ε * ↑h ^ 2) + ε * (↑k - (↑r + 1) * ↑h) ^ 2 + A ≤ (↑r + 1) * K)
  obtain ⟨S, hS⟩ : ∃ S : Conf n, minus S = min n k := ⟨fun i => if i < k then 1 else 0, by
    --> ⊢ (minus fun i => if ↑i < k then 1 else 0) = min n k
    simp [minus, apply_ite, ZMod.val_one, Fin.card_filter_val_lt]⟩
  refine ⟨_, r * K, (add_le_add (hK S) le_rfl).trans (le_min ?_ ?_), fun H => ⟨S, by omega, by omega, by simp⟩⟩ <;> push_cast
  --> ⊢ K + ↑r * K ≤ (↑r + 1) * K
  · linarith
  --> ⊢ K + ↑r * K ≤ (↑r + 1) * (u + ε * ↑h ^ 2) + ε * (↑k - (↑r + 1) * ↑h) ^ 2 + A
  by_contra! d
  --> d : (↑r + 1) * (u + ε * ↑h ^ 2) + ε * (↑k - (↑r + 1) * ↑h) ^ 2 + A < K + ↑r * K  ⊢ False
  have : |(k - (r + 1) * h : ℝ)| + 2 < r + 1 := lt_of_mul_lt_mul_left ((hA _).trans_lt (by
    --> ⊢ ε * (↑k - (↑r + 1) * ↑h) ^ 2 + A < (K + |u|) * (↑r + 1)
    linear_combination d + (r + 1 : ℝ) * (neg_abs_le u + ε * sq_nonneg (h : ℝ)))) (by positivity)
  have : |(k - (r + 1) * h : ℤ)| + 2 < r + 1 := by rify; exact this
  rw [← lt_sub_iff_add_lt, abs_lt] at this
  --> this : -(↑r + 1 - 2) < ↑k - (↑r + 1) * ↑h ∧ ↑k - (↑r + 1) * ↑h < ↑r + 1 - 2
  have : 2 * h + r ≤ r * h + 2 := by nlinarith only [h0, show 2 ≤ r by omega]
  subst hn
  --> z : Alg (Conf (2 * h));  hK : ∀ (c : Conf (2 * h)), (ev fun H => ↑(H c)) z ≤ K
  --> hk : k ≤ r * (2 * h) + 2 * h
  --> c : ¬(2 * h ≤ k ∧ k ≤ r * (2 * h) ∧ (↑r + 1) * (u + ε * ↑h ^ 2) + ε * (↑k - (↑r + 1) * ↑h) ^ 2 + A ≤ (↑r + 1) * K)
  --> S : Conf (2 * h);  hS : minus S = min (2 * h) k
  exact c ⟨by linarith, by linarith, by linarith⟩

lemma apart [Nonempty C] {y : D → Alg C} {a : ℝ} (hy : ∀ b, Prob (y b)) (y1 : ∀ b, Le φ (y b) 1 1) (a0 : 0 ≤ a) (a1 : a ≤ 1) (s) :
    Le φ (∏ b ∈ s, (1 + a • (y b - 1))) 1 (#s * a) ∧ Le φ (1 + a • ∑ b ∈ s, (y b - 1)) (∏ b ∈ s, (1 + a • (y b - 1))) ((#s * a) ^ 2) := by
  induction s using cons_induction with
  --> ⊢ Le φ (∏ b ∈ ∅, (1 + a • (y b - 1))) 1 (↑(#∅) * a) ∧ Le φ (1 + a • ∑ b ∈ ∅, (y b - 1)) (∏ b ∈ ∅, (1 + a • (y b - 1))) ((↑(#∅) * a) ^ 2)
  | empty => simpa using .refl _
  | cons b s _ ih =>
    --> b : D;  h✝ : b ∉ s
    --> ih : Le φ (∏ b ∈ s, (1 + a • (y b - 1))) 1 (↑(#s) * a) ∧ Le φ (1 + a • ∑ b ∈ s, (y b - 1)) (∏ b ∈ s, (1 + a • (y b - 1))) ((↑(#s) * a) ^ 2)
    --> ⊢ Le φ (∏ b ∈ cons b s h✝, (1 + a • (y b - 1))) 1 (↑(#(cons b s h✝)) * a) ∧ Le φ (1 + a • ∑ b ∈ cons b s h✝, (y b - 1)) (∏ b ∈ cons b s h✝, (1 + a • (y b - 1))) ((↑(#(cons b s h✝)) * a) ^ 2)
    have p := Hull.prod (s := s) fun b _ => (hy b).lazy a0 a1
    --> p : Hull (sure (C → ℕ)) (∏ e ∈ s, (1 + a • (y e - 1)))
    rw [prod_cons, sum_cons, card_cons, Nat.cast_succ]
    --> ⊢ Le φ ((1 + a • (y b - 1)) * ∏ x ∈ s, (1 + a • (y x - 1))) 1 ((↑(#s) + 1) * a) ∧ Le φ (1 + a • (y b - 1 + ∑ x ∈ s, (y x - 1))) ((1 + a • (y b - 1)) * ∏ x ∈ s, (1 + a • (y x - 1))) (((↑(#s) + 1) * a) ^ 2)
    exact ⟨(ih.1.add (((y1 b).mul p).smul a0)).congr (by simp only [Algebra.smul_def]; ring) (by linarith),
      (ih.2.add ((ih.1.add (p.mono.mul (hy b))).smul a0)).congr (by simp only [Algebra.smul_def]; ring)
        (by linear_combination (#s + 1 : ℝ) * sq_nonneg a)⟩

lemma Model.mean_eq (M : Model) (l : ℝ) (T : ℕ) :
    ev (tilted l) ((∏ i : Fin M.n, 𝔼 e, δ (M.tree (spin M.n) i e)) * poi T (M.rate • ((𝔼 e, δ (M.rand (spin M.n) e)) - 1))) =
      ∑ m ∈ range (T + 1), T.choose m * (M.rate / T) ^ m * (1 - M.rate / T) ^ (T - m) * M.mean l m := by
  have e (x : Alg (Conf M.n)) : poi T (M.rate • (x - 1)) =
      ∑ m ∈ range (T + 1), (T.choose m * (M.rate / T) ^ m * (1 - M.rate / T) ^ (T - m)) • x ^ m := by
    rw [poi, show 1 + (T : ℝ)⁻¹ • M.rate • (x - 1) = (M.rate / T) • x + (1 - M.rate / T) • 1 by module, add_pow]
    --> ⊢ ∑ m ∈ range (T + 1), ((M.rate / ↑T) • x) ^ m * ((1 - M.rate / ↑T) • 1) ^ (T - m) * ↑(T.choose m) = …
    exact sum_congr rfl fun m _ => by simp only [Algebra.smul_def, map_mul, map_pow, map_natCast, mul_pow]; /-> m : ℕ;  x✝ : m ∈ range (T + 1)  ⊢ (algebraMap ℝ (Alg (Conf M.n))) (M.rate / ↑T) ^ m * x ^ m * ((algebraMap ℝ (Alg (Conf M.n))) (1 - M.rate / ↑T) ^ (T - m) * 1 ^ (T - m)) * ↑(T.choose m) = ↑(T.choose m) * (algebraMap ℝ (Alg (Conf M.n))) (M.rate / ↑T) ^ m * (algebraMap ℝ (Alg (Conf M.n))) (1 - M.rate / ↑T) ^ (T - m) * x ^ m -/ ring
  rw [e, mul_comm]
  --> ⊢ (ev (tilted l)) ((∑ m ∈ range (T + 1), (↑(T.choose m) * (M.rate / ↑T) ^ m * (1 - M.rate / ↑T) ^ (T - m)) • (𝔼 e, δ (M.rand (spin M.n) e)) ^ m) * ∏ i, 𝔼 e, δ (M.tree (spin M.n) (↑i) e)) = …
  simp only [sum_mul, smul_mul_assoc, map_sum, map_smul, prod_expect, expect_pow, Fintype.piFinset_univ, expect_mul_expect,
    map_ex, δ_prod, δ_mul, ev_δ, smul_eq_mul, mean]

theorem Model.Bound.blocks {M : Model} {u ε : ℝ} (hb : M.Bound u) [NeZero M.Q] (n0 : 0 < M.n) (n2 : M.n % 2 = 0) (r0 : 0 ≤ M.rate) (ε0 : 0 < ε) :
    ∀ᶠ B : ℕ in atTop, ∀ᶠ T : ℕ in atTop, ∀ (C : Type) [Nonempty C] (τ : Fin B → C → Conf M.n), Onto τ →
      φ ((∏ i : Fin M.n, ∏ b, 𝔼 e, δ (M.tree (spin _ ∘ τ b) i e)) *
        poi T ((M.rate * B) • ((𝔼 b, 𝔼 e, δ (M.rand (spin _ ∘ τ b) e)) - 1))) ≤ B * (u + 2 * ε) := by
  obtain ⟨d, d0, d1⟩ := exists_pos_mul_lt ε0 ((M.n / 2 : ℕ) ^ 2)
  --> d : ℝ;  d0 : 0 < d;  d1 : ↑(M.n / 2) ^ 2 * d < ε
  obtain ⟨A, A0, hA⟩ : ∃ A ≥ 0, ∀ x, (M.n + M.rate + |u|) * (|x| + 2) ≤ d * x ^ 2 + A := by
    have : 0 ≤ M.n + M.rate + |u| := by positivity
    generalize M.n + M.rate + |u| = K at this
    --> K : ℝ;  this : 0 ≤ K  ⊢ ∃ A ≥ 0, ∀ (x : ℝ), K * (|x| + 2) ≤ d * x ^ 2 + A
    exact ⟨2 * K + K ^ 2 / 4 / d, by positivity, fun x => by rw [← sq_abs x]; field_simp; /-> x : ℝ  ⊢ K * (|x| + 2) * d * 4 ≤ |x| ^ 2 * d ^ 2 * 4 + K * (2 * d * 4 + K) -/ linarith [sq_nonneg (2 * d * |x| - K)]⟩
  have t := tendsto_natCast_atTop_atTop (R := ℝ)
  --> t : Tendsto Nat.cast atTop atTop
  filter_upwards [(t.atTop_mul_const ε0).eventually_ge_atTop (A + 1), eventually_ne_atTop 0] with B B1 B0
  --> B : ℕ;  B1 : A + 1 ≤ ↑B * ε;  B0 : B ≠ 0  ⊢ ∀ᶠ (T : ℕ) in atTop, …
  filter_upwards [eventually_gt_atTop 0, t.eventually_ge_atTop M.rate, t.eventually_ge_atTop ((B * M.rate) ^ 2), eventually_all.2
    fun i : Fin B × Fin (B * M.n + 1) => hb (2 * d * (i.2.1 - (i.1.1 + 1) * (M.n / 2 : ℕ)))] with T T0 T1 T2 hu C _ τ hτ
  --> T : ℕ;  T0 : 0 < T;  T1 : M.rate ≤ ↑T;  T2 : (↑B * M.rate) ^ 2 ≤ ↑T
  --> hu : ∀ (i : Fin B × Fin (B * M.n + 1)), ∑ m ∈ range (T + 1), ↑(T.choose m) * (M.rate / ↑T) ^ m * (1 - M.rate / ↑T) ^ (T - m) * M.mean (2 * d * (↑↑i.2 - (↑↑i.1 + 1) * ↑(M.n / 2))) m ≤ u
  --> C : Type;  τ : Fin B → C → Conf M.n;  hτ : Onto τ
  have : NeZero B := ⟨B0⟩
  have a0 : 0 ≤ (T : ℝ)⁻¹ * M.rate := by positivity
  have a1 := inv_mul_le_one_of_le₀ T1 T.cast_nonneg
  --> a1 : (↑T)⁻¹ * M.rate ≤ 1
  simp only [← M.mean_eq, poi, smul_smul] at hu ⊢
  --> hu : ∀ (i : Fin B × Fin (B * M.n + 1)), (ev (tilted …)) ((∏ i, 𝔼 e, δ (M.tree (spin M.n) (↑i) e)) * (1 + ((↑T)⁻¹ * M.rate) • (𝔼 e, δ (M.rand (spin M.n) e) - 1)) ^ T) ≤ u
  --> ⊢ φ (… * (1 + ((↑T)⁻¹ * (M.rate * ↑B)) • …) ^ T) ≤ ↑B * (u + 2 * ε)
  set x := 𝔼 e, δ (M.rand (spin M.n) e)
  let f (i : Fin M.n) := 𝔼 e, δ (M.tree (spin M.n) i e)
  have hx : Prob (1 + ((T : ℝ)⁻¹ * M.rate) • (x - 1)) := .lazy (.expect fun _ => prob_δ _) a0 a1
  have hf (s) : Prob (∏ i ∈ s, f i) := .prod fun _ _ => .expect fun _ => prob_δ _
  have hK (c) : ev (fun H => ((H c : ℕ) : ℝ)) ((∏ i, f i) * (1 + ((T : ℝ)⁻¹ * M.rate) • (x - 1)) ^ T) ≤ M.n + M.rate := by
    set ψ := ev fun H : _ → ℕ => (H c : ℝ)
    --> ⊢ ψ ((∏ i, f i) * (1 + ((↑T)⁻¹ * M.rate) • (x - 1)) ^ T) ≤ ↑M.n + M.rate
    have l {K : M.Ω → _ → ℕ} (h : ∀ e, K e c < 2) : Le ψ (𝔼 e, δ (K e)) 1 1 :=
      .expect fun e => .of fun H => by simp [ψ, δ_mul, Nat.le_of_lt_succ (h e)]
    have a (s) : Le ψ (∏ i ∈ s, f i) 1 #s := by
      induction s using cons_induction with
      --> ⊢ Le ψ (∏ i ∈ ∅, f i) 1 ↑(#∅)
      | empty => simpa using .refl _
      | cons i s _ ih =>
        --> i : Fin M.n;  h✝ : i ∉ s;  ih : Le ψ (∏ i ∈ s, f i) 1 ↑(#s)
        --> ⊢ Le ψ (∏ i ∈ cons i s h✝, f i) 1 ↑(#(cons i s h✝))
        refine ((l (K := M.tree (spin _) i) fun e => ?_).mul_mul ih (hf s) .one).congr (by rw [prod_cons, one_mul]) (by simp [*, add_comm])
        --> e : M.Ω  ⊢ M.tree (spin M.n) (↑i) e c < 2
        rw [tree]
        --> ⊢ (if M.kid ↑i = 0 then 0 else ferro (spin M.n) (M.parent ↑i ↑(e 0) ↑(e 1)) ↑i) c < 2
        split_ifs
        --> h✝ : M.kid ↑i = 0  ⊢ 0 c < 2
        exacts [two_pos, ZMod.val_lt (n := 2) _]
    refine (a univ |>.mul_mul (((l fun _ => ZMod.val_lt (n := 2) _).step a0).pow' hx (Hull.one.lazy a0 a1) T) (hx.pow T) .one).le.trans ?_
    --> ⊢ ψ (1 * (1 + ((↑T)⁻¹ * M.rate) • (1 - 1)) ^ T) + (↑(#univ) + ↑T * ((↑T)⁻¹ * M.rate * 1)) ≤ ↑M.n + M.rate
    simp [T0.ne', show ψ 1 = _ from ev_δ _ 0]
  have h1 := steer τ ((hf univ).mul (hx.pow T)) (by simpa) (fun r hr k hk => steers (h := M.n / 2) (by omega) (by omega) (by positivity) d0.le hA hK r k hk
    (hu (⟨r, hr⟩, ⟨k, by nlinarith only [hr, hk]⟩))) univ 0 (B * (M.n / 2)) 0 (by grw [card_fin, Nat.div_le_self]) (by simpa using! hτ)
  --> h1 : φ (δ 0 * ∏ b, (pull (τ b)) ((∏ i, f i) * (1 + ((↑T)⁻¹ * M.rate) • (x - 1)) ^ T)) ≤ 0 + min (↑(#univ) * (↑M.n + M.rate)) (↑(#univ) * (u + d * ↑(M.n / 2) ^ 2) + d * (↑(B * (M.n / 2)) - ↑(#univ) * ↑(M.n / 2)) ^ 2 + A)
  have e (b) : pull (τ b) x = 𝔼 e, δ (M.rand (spin _ ∘ τ b) e) := by simp only [x, map_ex, pull_δ]; /-> ⊢ 𝔼 i, δ (M.rand (spin M.n) i ∘ τ b) = 𝔼 e, δ (M.rand (spin M.n ∘ τ b) e) -/ rfl
  --> e : ∀ (b : Fin B), (pull (τ b)) x = 𝔼 e, δ (M.rand (spin M.n ∘ τ b) e)
  have e' (b i) : pull (τ b) (f i) = 𝔼 e, δ (M.tree (spin _ ∘ τ b) i e) := by simp only [f, map_ex, pull_δ, tree]; /-> ⊢ 𝔼 i_1, δ ((if M.kid ↑i = 0 then 0 else ferro (spin M.n) (M.parent ↑i ↑(i_1 0) ↑(i_1 1)) ↑i) ∘ τ b) = 𝔼 e, δ (if M.kid ↑i = 0 then 0 else ferro (spin M.n ∘ τ b) (M.parent ↑i ↑(e 0) ↑(e 1)) ↑i) -/ split_ifs <;> rfl
  --> e' : ∀ (b : Fin B) (i : Fin M.n), (pull (τ b)) (f i) = 𝔼 e, δ (M.tree (spin M.n ∘ τ b) (↑i) e)
  have hy (b) : Prob (pull (τ b) x) := e b ▸ .expect fun _ => prob_δ _
  have k : ((T : ℝ)⁻¹ * (M.rate * B)) • (𝔼 b, pull (τ b) x - 1) = ((T : ℝ)⁻¹ * M.rate) • ∑ b, (pull (τ b) x - 1) := by
    rw [← Fintype.card_smul_expect, ← mul_assoc, mul_smul, Nat.cast_smul_eq_nsmul, expect_sub_distrib, Fintype.expect_const, Fintype.card_fin]
  rify at T0
  --> T0 : 0 < ↑T
  have h2 := (((apart hy (fun b => e b ▸ .expect fun _ => lip_val _) a0 a1 univ).2.pow' (k ▸ (Hull.expect hy).lazy (by positivity)
    (inv_mul_le_one_of_le₀ (by nlinarith only [T2, sq_nonneg (B * M.rate - 1), show (1 : ℝ) ≤ T from mod_cast T0]) T0.le))
    (.prod fun b _ => (hy b).lazy a0 a1) T) (∏ i, ∏ b, pull (τ b) (f i)) (.prod fun _ _ => .prod fun _ _ => e' .. ▸ .expect fun _ => prob_δ _))
  --> h2 : φ ((∏ i, ∏ b, (pull (τ b)) (f i)) * (1 + ((↑T)⁻¹ * M.rate) • ∑ b, ((pull (τ b)) x - 1)) ^ T) ≤ φ ((∏ i, ∏ b, (pull (τ b)) (f i)) * (∏ b, (1 + ((↑T)⁻¹ * M.rate) • ((pull (τ b)) x - 1))) ^ T) + ↑T * (↑(#univ) * ((↑T)⁻¹ * M.rate)) ^ 2
  simp only [← e, ← e', k]
  --> ⊢ φ ((∏ x, ∏ x_1, (pull (τ x_1)) (f x)) * (1 + ((↑T)⁻¹ * M.rate) • ∑ b, ((pull (τ b)) x - 1)) ^ T) ≤ ↑B * (u + 2 * ε)
  simp only [δ_zero, one_mul, map_mul, map_prod, map_pow, map_add, map_one, map_smul, map_sub, prod_mul_distrib, prod_pow] at h1
  --> h1 : φ ((∏ x, ∏ x_1, (pull (τ x)) (f x_1)) * (∏ x_1, (1 + ((↑T)⁻¹ * M.rate) • ((pull (τ x_1)) x - 1))) ^ T) ≤ …
  grw [h2, Finset.prod_comm, h1, min_le_right, card_fin, Nat.cast_mul]
  --> ⊢ 0 + (↑B * (u + d * ↑(M.n / 2) ^ 2) + d * (↑B * ↑(M.n / 2) - ↑B * ↑(M.n / 2)) ^ 2 + A) + ↑T * (↑B * ((↑T)⁻¹ * M.rate)) ^ 2 ≤ ↑B * (u + 2 * ε)
  field_simp
  --> ⊢ (0 + (↑B * (u + d * ↑(M.n / 2) ^ 2 + ↑B * d * ↑(M.n / 2) ^ 2 * (1 - 1) ^ 2) + A)) * ↑T + ↑B ^ 2 * M.rate ^ 2 ≤ ↑B * ↑T * (u + 2 * ε)
  linear_combination T2 + (T : ℝ) * (B1 + (B : ℝ) * d1.le)

end
end F

end

section -- F.Limit




/-! The five steps together. -/

namespace F
open Finset Filter Topology
open scoped BigOperators
noncomputable section
set_option maxHeartbeats 400000

lemma leftover {C V W : Type} [Nonempty C] [Fintype V] [Fintype W] [Nonempty V] {x : V ⊕ W → Alg C} (hx : ∀ v, Prob (x v))
    (x1 : ∀ v, Le φ (x v) 1 1) : Le φ (𝔼 v, x v) (𝔼 v, x (.inl v)) (Fintype.card W / Fintype.card (V ⊕ W)) := by
  refine ((Le.sum (s := univ) fun w _ => (x1 (.inr w)).trans (Hull.expect fun v => hx (.inl v)).mono).smul
    (inv_nonneg.2 (Fintype.card (V ⊕ W)).cast_nonneg)).congr ?_ (by simp [div_eq_inv_mul])
  --> ⊢ 𝔼 v, x v - 𝔼 v, x (Sum.inl v) = (↑(Fintype.card (V ⊕ W)))⁻¹ • ∑ e, x (Sum.inr e) - (↑(Fintype.card (V ⊕ W)))⁻¹ • ∑ e, 𝔼 e, x (Sum.inl e)
  rw [← smul_sub, eq_inv_smul_iff₀ (by positivity), Nat.cast_smul_eq_nsmul, smul_sub, Fintype.card_smul_expect]
  --> ⊢ ∑ i, x i - Fintype.card (V ⊕ W) • 𝔼 v, x (Sum.inl v) = ∑ e, x (Sum.inr e) - ∑ e, 𝔼 e, x (Sum.inl e)
  simp [add_smul]

lemma reduce (h B r : ℕ) [NeZero h] [NeZero B] : ∃ (C : Type) (_ : Fintype C) (_ : Nonempty C) (τ : Fin B → C → Conf (2 * h)),
    Onto τ ∧ Edges (edge (2 * h) (spin _ ∘ τ ·)) ∧
      Fintype.card C ≤ 2 ^ (2 * (h * B + r)) ∧
      Problem.meanLeast (h * B + r) ≤ φ ((𝔼 u, 𝔼 v, edge (2 * h) (spin _ ∘ τ ·) u v) ^ (5 * h * B)) + 15 * r := by
  let W := Fin (2 * h) × Fin B ⊕ Fin r × ZMod 2
  let C := {S : W → ZMod 2 // ∑ v, (S v).val = h * B + r}
  have hW : Fintype.card W = 2 * (h * B + r) := by simp [W]; /-> ⊢ 2 * h * B + r * 2 = 2 * (h * B + r) -/ ring
  have val : ∀ x : ZMod 2, x.val = if x = 1 then 1 else 0 := by decide
  have : Nonempty C := by
    obtain ⟨s, -, hs⟩ := exists_subset_card_eq (s := (univ : Finset W)) (n := h * B + r) (by rw [card_univ]; /-> ⊢ h * B + r ≤ Fintype.card W -/ omega)
    --> s : Finset W;  hs : #s = h * B + r
    exact ⟨fun v => if v ∈ s then 1 else 0, by simpa [val]⟩
  let f (u v : W) : Alg C := δ (ferro Subtype.val u v)
  refine ⟨C, inferInstance, this, fun b S i => S.1 (.inl (i, b)), fun c hc => ⟨⟨Sum.elim (fun v => c v.2 v.1) Prod.snd, by
    --> c : Fin B → Conf (2 * h);  hc : ∑ b, minus (c b) = B * (2 * h / 2)
    --> ⊢ ∑ v, (Sum.elim (fun v => c v.2 v.1) Prod.snd v).val = h * B + r
    unfold minus at hc
    --> hc : ∑ b, ∑ i, (c b i).val = B * (2 * h / 2)
    simp only [W, Fintype.sum_sum_type, Fintype.sum_prod_type_right, Sum.elim_inl, hc]; simp [val, mul_comm]⟩, fun _ => rfl⟩, ?_⟩
  --> ⊢ Edges (edge (2 * h) fun x => spin (2 * h) ∘ (fun b S i => ↑S (Sum.inl (i, b))) x) ∧ … ∧ Problem.meanLeast (h * B + r) ≤ φ ((𝔼 u, 𝔼 v, edge (2 * h) (fun x => spin (2 * h) ∘ (fun b S i => ↑S (Sum.inl (i, b))) x) u v) ^ (5 * h * B)) + 15 * ↑r
  rw [show edge (2 * h) _ = fun u v => f (.inl u) (.inl v) from ?_]
  on_goal 2 => funext u v; simp only [edge, Function.comp, spin, Fin.is_lt, dite_true]; /-> u v : Fin (2 * h) × Fin B  ⊢ (δ fun c => (↑c (Sum.inl (⟨↑u.1, ⋯⟩, u.2)) + ↑c (Sum.inl (⟨↑v.1, ⋯⟩, v.2))).val) = f (Sum.inl u) (Sum.inl v) -/ rfl
  --> ⊢ (Edges fun u v => f (Sum.inl u) (Sum.inl v)) ∧ … ∧ Problem.meanLeast (h * B + r) ≤ φ ((𝔼 u, 𝔼 v, (fun u v => f (Sum.inl u) (Sum.inl v)) u v) ^ (5 * h * B)) + 15 * ↑r
  have hf (u v) : Prob (f u v) := prob_δ _
  have f1 (u v) : Le φ (f u v) 1 1 := lip_val _
  refine ⟨⟨fun _ _ => hf _ _, fun _ _ => f1 _ _, fun _ _ => congrArg δ (funext fun _ => congrArg _ (add_comm ..)), fun p => ?_⟩,
    (Fintype.card_subtype_le _).trans (by simp [hW]), ?_⟩
  --> p : Equiv.Perm (Fin (2 * h) × Fin B)
  --> ⊢ ∃ h_1, (∀ (x : Alg C), φ (h_1 x) = φ x) ∧ ∀ (u v : Fin (2 * h) × Fin B), h_1 (f (Sum.inl u) (Sum.inl v)) = f (Sum.inl (p u)) (Sum.inl (p v))
  · let q : W ≃ W := p.sumCongr (.refl _)
    let g : C ≃ C := (q.symm.arrowCongr (.refl _)).subtypeEquiv fun S => by rw [← q.sum_comp]; /-> S : W → ZMod 2  ⊢ ∑ i, (S (q i)).val = h * B + r ↔ ∑ v, ((q.symm.arrowCongr (Equiv.refl (ZMod 2))) S v).val = h * B + r -/ rfl
    refine ⟨AddMonoidAlgebra.mapDomainAlgHom ℝ ℝ (LinearMap.funLeft ℕ ℕ g), fun x => ?_,
      fun u v => AddMonoidAlgebra.mapDomain_single⟩
    --> x : Alg C  ⊢ φ ((AddMonoidAlgebra.mapDomainAlgHom ℝ ℝ ↑(LinearMap.funLeft ℕ ℕ ⇑g)) x) = φ x
    induction x using AddMonoidAlgebra.induction_on with
    --> H : C → ℕ
    --> ⊢ φ (… ((AddMonoidAlgebra.of ℝ (C → ℕ)) (Multiplicative.ofAdd H))) = φ ((AddMonoidAlgebra.of ℝ (C → ℕ)) (Multiplicative.ofAdd H))
    | of H => exact (congrArg φ AddMonoidAlgebra.mapDomain_single).trans ((ev_δ ..).trans
        ((congrArg Nat.cast g.iInf_comp).trans (ev_δ gs H).symm))
    --> x✝ y✝ : ℝ⟦C → ℕ⟧
    --> a : φ ((AddMonoidAlgebra.mapDomainAlgHom ℝ ℝ ↑(LinearMap.funLeft ℕ ℕ ⇑g)) x✝) = φ x✝
    --> b : φ ((AddMonoidAlgebra.mapDomainAlgHom ℝ ℝ ↑(LinearMap.funLeft ℕ ℕ ⇑g)) y✝) = φ y✝
    --> ⊢ φ ((AddMonoidAlgebra.mapDomainAlgHom ℝ ℝ ↑(LinearMap.funLeft ℕ ℕ ⇑g)) (x✝ + y✝)) = φ (x✝ + y✝)
    | add _ _ a b => simp only [map_add, a, b]
    --> r✝ : ℝ;  x✝ : ℝ⟦C → ℕ⟧
    --> a : φ ((AddMonoidAlgebra.mapDomainAlgHom ℝ ℝ ↑(LinearMap.funLeft ℕ ℕ ⇑g)) x✝) = φ x✝
    --> ⊢ φ ((AddMonoidAlgebra.mapDomainAlgHom ℝ ℝ ↑(LinearMap.funLeft ℕ ℕ ⇑g)) (r✝ • x✝)) = φ (r✝ • x✝)
    | smul _ _ a => simp only [map_smul, a]
  --> ⊢ Problem.meanLeast (h * B + r) ≤ φ ((𝔼 u, 𝔼 v, (fun u v => f (Sum.inl u) (Sum.inl v)) u v) ^ (5 * h * B)) + 15 * ↑r
  have a := leftover (fun u => .expect (hf u)) fun u => .expect (f1 u)
  --> a : Le φ (𝔼 v, 𝔼 e, f v e) (𝔼 v, 𝔼 e, f (Sum.inl v) e) (↑(Fintype.card (Fin r × ZMod 2)) / ↑(Fintype.card (Fin (2 * h) × Fin B ⊕ Fin r × ZMod 2)))
  have b := leftover (fun v => .expect fun u => hf (.inl u) v) fun v => .expect fun u => f1 _ v
  --> b : Le φ (𝔼 v, 𝔼 e, f (Sum.inl e) v) (𝔼 v, 𝔼 e, f (Sum.inl e) (Sum.inl v)) (↑(Fintype.card (Fin r × ZMod 2)) / ↑(Fintype.card (Fin (2 * h) × Fin B ⊕ Fin r × ZMod 2)))
  rw [expect_comm, expect_comm _ _ fun v u => f (.inl u) (.inl v)] at b
  --> b : Le φ (𝔼 j, 𝔼 i, f (Sum.inl j) i) (𝔼 j, 𝔼 i, f (Sum.inl j) (Sum.inl i)) …
  have hU : Prob (𝔼 u, 𝔼 v, f (.inl u) (.inl v)) := .expect fun _ => .expect fun _ => hf _ _
  have c := ((Le.pow' (.expect fun _ => .expect fun _ => f1 _ _) hU .one (5 * r)).mul (hU.pow (5 * h * B))).le
  --> c : φ ((𝔼 u, 𝔼 v, f (Sum.inl u) (Sum.inl v)) ^ (5 * h * B) * (𝔼 e, 𝔼 e_1, f (Sum.inl e) (Sum.inl e_1)) ^ (5 * r)) ≤ φ ((𝔼 u, 𝔼 v, f (Sum.inl u) (Sum.inl v)) ^ (5 * h * B) * 1 ^ (5 * r)) + ↑(5 * r) * 1
  have d := ((a.trans b).pow' (.expect fun u => .expect (hf u)) hU (5 * (h * B + r))).le
  --> d : φ ((𝔼 v, 𝔼 e, f v e) ^ (5 * (h * B + r))) ≤ φ ((𝔼 j, 𝔼 i, f (Sum.inl j) (Sum.inl i)) ^ (5 * (h * B + r))) + ↑(5 * (h * B + r)) * (↑(Fintype.card (Fin r × ZMod 2)) / ↑(Fintype.card (Fin (2 * h) × Fin B ⊕ Fin r × ZMod 2)) + ↑(Fintype.card (Fin r × ZMod 2)) / ↑(Fintype.card (Fin (2 * h) × Fin B ⊕ Fin r × ZMod 2)))
  rw [one_pow, mul_one, ← pow_add, show 5 * h * B + 5 * r = 5 * (h * B + r) by ring] at c
  --> c : φ (… ^ (5 * (h * B + r))) ≤ φ (… ^ (5 * h * B)) + ↑(5 * r) * 1
  refine le_trans ?_ (d.trans ?_)
  --> ⊢ Problem.meanLeast (h * B + r) ≤ φ ((𝔼 v, 𝔼 e, f v e) ^ (5 * (h * B + r)))
  · have e := (Fintype.equivFinOfCardEq hW).symm
    --> e : Fin (2 * (h * B + r)) ≃ W
    rw [← expect_pair fun z : W × W => f z.1 z.2, ← Fintype.expect_equiv (e.prodCongr e) _ _ fun _ => rfl, expect_pow,
      Fintype.piFinset_univ, map_ex]
    --> ⊢ Problem.meanLeast (h * B + r) ≤ 𝔼 e_1, φ (∏ i, f ((e.prodCongr e) (e_1 i)).1 ((e.prodCongr e) (e_1 i)).2)
    refine expect_mono fun G => ?_
    --> G : Problem.Edges (h * B + r)
    --> ⊢ ↑(Problem.least G) ≤ φ (∏ i, f ((e.prodCongr e) (G i)).1 ((e.prodCongr e) (G i)).2)
    rw [δ_prod, ev_δ]
    --> ⊢ ↑(Problem.least G) ≤ gs (∑ e_1, ferro Subtype.val ((e.prodCongr e) (G e_1)).1 ((e.prodCongr e) (G e_1)).2)
    refine Nat.cast_le.2 (le_ciInf fun S => Nat.sInf_le ⟨({v | S.1 (e v) = 1} : Finset _), .trans ?_ S.2, ?_⟩)
    --> S : C  ⊢ #{v | ↑S (e v) = 1} = ∑ v, (↑S v).val
    · simp only [card_filter, ← e.sum_comp, val]
    --> S : C  ⊢ Problem.width G {v | ↑S (e v) = 1} = … S
    have : ∀ x y : ZMod 2, (x + y).val = if ¬(x = 1 ↔ y = 1) then 1 else 0 := by decide
    simp only [Problem.width, card_filter, Finset.sum_apply, ferro, this, mem_filter_univ]
    --> ⊢ (∑ i, if ¬(↑S (e (G i).1) = 1 ↔ ↑S (e (G i).2) = 1) then 1 else 0) = ∑ c, if ¬(↑S ((e.prodCongr e) (G c)).1 = 1 ↔ ↑S ((e.prodCongr e) (G c)).2 = 1) then 1 else 0
    rfl
  --> ⊢ φ ((𝔼 j, 𝔼 i, f (Sum.inl j) (Sum.inl i)) ^ (5 * (h * B + r))) + ↑(5 * (h * B + r)) * (↑(Fintype.card (Fin r × ZMod 2)) / ↑(Fintype.card (Fin (2 * h) × Fin B ⊕ Fin r × ZMod 2)) + ↑(Fintype.card (Fin r × ZMod 2)) / ↑(Fintype.card (Fin (2 * h) × Fin B ⊕ Fin r × ZMod 2))) ≤ …
  · have := NeZero.pos h
    --> this : 0 < h
    have := NeZero.pos B
    --> this : 0 < B
    grw [c, hW, Fintype.card_prod, Fintype.card_fin, ZMod.card, add_assoc, add_le_add_iff_left]
    --> ⊢ ↑(5 * r) * 1 + ↑(5 * (h * B + r)) * (↑(r * 2) / ↑(2 * (h * B + r)) + ↑(r * 2) / ↑(2 * (h * B + r))) ≤ 15 * ↑r
    push_cast
    --> ⊢ 5 * ↑r * 1 + 5 * (↑h * ↑B + ↑r) * (↑r * 2 / (2 * (↑h * ↑B + ↑r)) + ↑r * 2 / (2 * (↑h * ↑B + ↑r))) ≤ 15 * ↑r
    apply le_of_eq; /-> ⊢ 5 * ↑r * 1 + 5 * (↑h * ↑B + ↑r) * (↑r * 2 / (2 * (↑h * ↑B + ↑r)) + ↑r * 2 / (2 * (↑h * ↑B + ↑r))) = 15 * ↑r -/ field

/-- `w` is the planted kernel, `p i` the law of the parent of slot `i`, and `η` the sum of the corrections. -/
structure Design (M : Model) (g : ℕ → ℝ) (c η : ℝ) where
  (a N : ℕ) (w p : ℕ → ℕ → ℝ) (r : ℕ → ℝ) (pool : ℕ → ℕ) (θ η₁ η₂ η' : ℝ)
  basic : 0 < M.Q ∧ 0 < M.n ∧ M.n % 2 = 0 ∧ 0 ≤ M.rate ∧ 0 ≤ c ∧ 0 < θ ∧ η₁ + η₂ + 15 * θ * M.n ≤ η
  w0 : ∀ i j, 0 ≤ w i j
  w1 : 𝔼 i : Fin M.n, 𝔼 j : Fin M.n, w i j = 1
  symm : ∀ i j, w i j = w j i
  inv : ∀ i j, (i < a ↔ j < a) → w i = w j
  quiet : ∃ K : Kernel (Fin M.n), K.Quiet ∧ ∀ i j, K.w (K.col i) (K.col j) = w i j
  p0 : ∀ i j, 0 ≤ p i j
  early : ∀ i < M.n, ∀ j < M.n, p i j ≠ 0 → j < i ∧ M.kid i ≠ 0
  parent : ∀ i < M.n, M.kid i ≠ 0 → ∀ F, 𝔼 x : Fin M.Q, 𝔼 y : Fin M.Q, F (M.parent i x y) = dot M.n (p i) F
  lost : ∀ (O : Type) [Fintype O] ε (s : O → ℝ), Noise ε s →
    ∑ i : Fin M.n, ∑ j : Fin M.n, 𝔼 ω, max (used a (p · ·) s ω i j - 2 * (5 / 2 / M.n * w i j)) 0 ≤ η₁
  kinds : Kinds M N c g r pool
  dom : ∀ e, |e| = 1 → Dom M.n p (ramp a M.n) (fun x => dot M.n x (fun i => dot M.n (5 / 2 / M.n * w i ·) x) -
    c * (𝔼 i : Fin M.Q, x (pool i)) ^ 2) (pairs M N r e) e (η₂ + e * η')

variable {M : Model} {g : ℕ → ℝ} {c η g0 u ε : ℝ}

theorem Design.chain (D : Design M g c η) (ht : Trade g0 g) (hb : M.Bound u) (ε0 : 0 < ε) (ε1 : ε ≤ 1) {k : ℕ}
    (hk : 2 * k = 5 * M.n) : ∀ᶠ B in atTop, ∀ (C : Type) [Fintype C] [Nonempty C] (τ : Fin B → C → Conf M.n),
      let σ := (spin _ ∘ τ ·)
      Onto τ → Edges (edge M.n σ) → Fintype.card C ≤ 2 ^ (B * (2 * M.n)) →
      φ ((𝔼 u, 𝔼 v, edge M.n σ u v) ^ (k * B)) ≤ B * (u + c * g0 + η + ε * (2 * M.n + c + 5)) := by
  obtain ⟨Q0, n0, n2, r0, c0, θ0, hη⟩ := D.basic
  --> Q0 : 0 < M.Q;  n0 : 0 < M.n;  n2 : M.n % 2 = 0;  r0 : 0 ≤ M.rate;  c0 : 0 ≤ c;  θ0 : 0 < D.θ
  --> hη : D.η₁ + D.η₂ + 15 * D.θ * ↑M.n ≤ η
  obtain ⟨κ, hq, hκ⟩ := D.quiet
  --> κ : Kernel (Fin M.n);  hq : κ.Quiet;  hκ : ∀ (i j : Fin M.n), κ.w (κ.col i) (κ.col j) = D.w ↑i ↑j
  have := NeZero.of_pos Q0
  --> this : NeZero M.Q
  have := NeZero.of_pos n0
  --> this : NeZero M.n
  obtain ⟨Q, s, hs⟩ := exists_noise ε0
  --> Q : ℕ;  s : Fin (Q + 1) → ℝ;  hs : Noise ε s
  have t := tendsto_natCast_atTop_atTop (R := ℝ)
  --> t : Tendsto Nat.cast atTop atTop
  filter_upwards [κ.plant hq (half_pos θ0), hb.blocks n0 n2 r0 ε0, dominate D.kinds hs ε0 D.dom,
    ht ε ε0 (Real.log (2 ^ (2 * M.n))), eventually_gt_atTop 0, (t.atTop_mul_const ε0).eventually_ge_atTop D.θ⁻¹]
    with B h1 hb ⟨Ψ, hΨ, dom⟩ ht B0 B1 C _ _ τ σ hτ hf hC
  --> B : ℕ
  --> h1 : ∀ᶠ (T : ℕ) in atTop, ∀ (b : ℝ), 5 / ↑T * ↑(Fintype.card (Fin M.n × Fin B)) / 2 = b → ∀ (C : Type) [Nonempty C] (f : Fin M.n × Fin B → Fin M.n × Fin B → Alg C), Edges f → φ (bin b T (𝔼 u, 𝔼 v, f u v)) ≤ φ (bin b T (draw f (κ.off 0))) + ↑T * b * (10 * (D.θ / 2))
  --> hb : ∀ᶠ (T : ℕ) in atTop, ∀ (C : Type) [Nonempty C] (τ : Fin B → C → Conf M.n), Onto τ → φ ((∏ i, ∏ b, 𝔼 e, δ (M.tree (spin M.n ∘ τ b) (↑i) e)) * poi T ((M.rate * ↑B) • (𝔼 b, 𝔼 e, δ (M.rand (spin M.n ∘ τ b) e) - 1))) ≤ ↑B * (u + 2 * ε)
  --> Ψ : (Fin B → Fin M.n → Fin (Q + 1)) → ℝ;  hΨ : 𝔼 ω, Ψ ω ≤ D.η₂ + ε
  --> dom : ∀ (C : Type) [Fintype C] [Nonempty C] (σ : Fin B → C → ℕ → ZMod 2) (ω : Fin B → Fin M.n → Fin (Q + 1)), Le φ (∑ u, ∑ v, ((5 / 2 / ↑M.n * D.w ↑u.1 ↑v.1 - used D.a (fun x1 x2 => D.p ↑x1 ↑x2) s (ω u.2) u.1 v.1) / ↑B) • (edge M.n σ u v - 1)) (↑B • (M.rate • 𝔼 b, 𝔼 x, (δ (M.rand (σ b) x) - 1) + c • (cuts (pooled M.Q D.pool σ) - gadgets g (pooled M.Q D.pool σ)))) (↑B * Ψ ω)
  --> ht : ∀ (C X : Type) [inst : Fintype C] [inst_1 : Fintype X] [Nonempty C] [Nonempty X] (σ : C → Fin B × X → ZMod 2), Real.log ↑(Fintype.card C) ≤ ↑B * Real.log (2 ^ (2 * M.n)) → ∃ ν, Prob ν ∧ Le φ ν 1 (↑B * ε) ∧ Le φ (ν * cuts σ) (ν * gadgets g σ) (g0 + ε)
  --> B0 : 0 < B;  B1 : D.θ⁻¹ ≤ ↑B * ε;  C : Type;  τ : Fin B → C → Conf M.n;  σ : Fin B → C → ℕ → ZMod 2
  --> hτ : Onto τ;  hf : Edges (edge M.n σ);  hC : Fintype.card C ≤ 2 ^ (B * (2 * M.n))
  have := NeZero.of_pos B0
  --> this : NeZero B
  obtain ⟨ν, hν, ν1, ν2⟩ := ht C _ (pooled M.Q D.pool σ) (by grw [hC, pow_mul']; /-> ⊢ Real.log ↑((2 ^ (2 * M.n)) ^ B) ≤ ↑B * Real.log (2 ^ (2 * M.n)) -/ simp)
  --> ν : ℝ⟦C → ℕ⟧;  hν : Prob ν;  ν1 : Le φ ν 1 (↑B * ε)
  --> ν2 : Le φ (ν * cuts (pooled M.Q D.pool σ)) (ν * gadgets g (pooled M.Q D.pool σ)) (g0 + ε)
  obtain ⟨K, hK, grow⟩ := grow D.a (p := (D.p · ·)) (κ := (5 / 2 / M.n * D.w · ·)) hs ε0 ε1 hf {i | M.kid i ≠ 0}
    (fun _ _ => D.p0 _ _) (fun i h => by simpa [dot, sum_range] using (D.parent i i.2 (mem_filter.1 h).2 1).symm)
    (fun i j => by simpa using D.early i i.2 j j.2) (fun _ _ => mul_nonneg (by positivity) (D.w0 _ _))
    (fun _ _ => by rw [D.symm]) fun i j h => by rw [D.inv i j h]
  --> K : (Fin B → Fin M.n → Fin (Q + 1)) → (Fin M.n × Fin B) × Fin M.n × Fin B → ℝ
  --> hK : ∀ (ω : Fin B → Fin M.n → Fin (Q + 1)), Le φ (gen (fun e => edge M.n σ e.1 e.2) (pos (K ω))) (∑ u, ∑ v, ((5 / 2 / ↑M.n * D.w ↑u.1 ↑v.1 - used D.a (fun x1 x2 => D.p ↑x1 ↑x2) s (ω u.2) u.1 v.1) / ↑B) • (edge M.n σ u v - 1)) (∑ u, ∑ v, max (used D.a (fun x1 x2 => D.p ↑x1 ↑x2) s (ω u.2) u.1 v.1 - 2 * (5 / 2 / ↑M.n * D.w ↑u.1 ↑v.1)) 0 / ↑B)
  --> grow : ∀ᶠ (T : ℕ) in atTop, φ (poi T (∑ u, ∑ v, (5 / 2 / ↑M.n * D.w ↑u.1 ↑v.1 / ↑B) • (edge M.n σ u v - 1))) ≤ 𝔼 ω, φ ((∏ i with M.kid ↑i ≠ 0, ∏ b, ∑ j, D.p ↑i ↑j • edge M.n σ (j, b) (i, b)) * poi T (gen (fun e => edge M.n σ e.1 e.2) (pos (K ω)))) + ↑M.n * ↑B * (2 * ε)
  obtain ⟨T, T1, T2, T3, h1, h3, h6⟩ := ((eventually_gt_atTop (k * B)).and <| (t.eventually_ge_atTop (M.rate * B)).and <|
    (eventually_all.2 fun ω => t.eventually_ge_atTop (∑ e, pos (K ω) e)).and <| h1.and <| grow.and hb).exists
  --> T : ℕ;  T1 : k * B < T;  T2 : M.rate * ↑B ≤ ↑T
  --> T3 : ∀ (i : Fin B → Fin M.n → Fin (Q + 1)), ∑ e, pos (K i) e ≤ ↑T
  --> h1 : ∀ (b : ℝ), 5 / ↑T * ↑(Fintype.card (Fin M.n × Fin B)) / 2 = b → ∀ (C : Type) [Nonempty C] (f : Fin M.n × Fin B → Fin M.n × Fin B → Alg C), Edges f → φ (bin b T (𝔼 u, 𝔼 v, f u v)) ≤ φ (bin b T (draw f (κ.off 0))) + ↑T * b * (10 * (D.θ / 2))
  --> h3 : φ (poi T (∑ u, ∑ v, (5 / 2 / ↑M.n * D.w ↑u.1 ↑v.1 / ↑B) • (edge M.n σ u v - 1))) ≤ 𝔼 ω, φ ((∏ i with M.kid ↑i ≠ 0, ∏ b, ∑ j, D.p ↑i ↑j • edge M.n σ (j, b) (i, b)) * poi T (gen (fun e => edge M.n σ e.1 e.2) (pos (K ω)))) + ↑M.n * ↑B * (2 * ε)
  --> h6 : ∀ (C : Type) [Nonempty C] (τ : Fin B → C → Conf M.n), Onto τ → φ ((∏ i, ∏ b, 𝔼 e, δ (M.tree (spin M.n ∘ τ b) (↑i) e)) * poi T ((M.rate * ↑B) • (𝔼 b, 𝔼 e, δ (M.rand (spin M.n ∘ τ b) e) - 1))) ≤ ↑B * (u + 2 * ε)
  replace h1 := h1 _ rfl C _ hf
  --> h1 : φ (bin (… / 2) T (𝔼 u, 𝔼 v, edge M.n σ u v)) ≤ φ (bin (5 / ↑T * ↑(Fintype.card (Fin M.n × Fin B)) / 2) T (draw (edge M.n σ) (κ.off 0))) + ↑T * (5 / ↑T * ↑(Fintype.card (Fin M.n × Fin B)) / 2) * (10 * (D.θ / 2))
  have hp (e : _ × _) := hf.prob e.1 e.2
  --> hp : ∀ (e : (Fin M.n × Fin B) × Fin M.n × Fin B), Prob (edge M.n σ e.1 e.2)
  have h2 := (pow_le_poi (.expect fun u => .expect (hf.prob u)) (.expect fun u => .expect (hf.lip u)) θ0 T1).le
  --> h2 : φ ((𝔼 e, 𝔼 e_1, edge M.n σ e e_1) ^ (k * B)) ≤ φ (poi T (↑(k * B) • (𝔼 e, 𝔼 e_1, edge M.n σ e e_1 - 1))) + (D.θ⁻¹ + D.θ * ↑(k * B))
  have T0 : T ≠ 0 := by omega
  rify at hk
  --> hk : 2 * ↑k = 5 * ↑M.n
  rw [poi, smul_smul, ← bin, show (T : ℝ)⁻¹ * (k * B : ℕ) = 5 / T * Fintype.card (Fin M.n × Fin B) / 2 by
    simp; linear_combination B / T / 2 * hk] at h2
  --> h2 : … ≤ φ (bin (5 / ↑T * ↑(Fintype.card (Fin M.n × Fin B)) / 2) T (𝔼 e, 𝔼 e_1, edge M.n σ e e_1)) + (D.θ⁻¹ + D.θ * ↑(k * B))
  grw [h1, show bin _ T (draw _ (κ.off 0)) =
    poi T (∑ u : Fin M.n × Fin B, ∑ v : Fin M.n × Fin B, (5 / 2 / M.n * D.w u.1 v.1 / B) • (edge _ σ u v - 1)) from ?_, h3,
    ← mul_div_assoc (T : ℝ), ← mul_assoc (T : ℝ), mul_div_cancel₀ _ (by simpa)] at h2
  on_goal 2 =>
    --> h2 : … ≤ φ (bin … T (draw (edge M.n σ) (κ.off 0))) + ↑T * (5 / ↑T * ↑(Fintype.card (Fin M.n × Fin B)) / 2) * (10 * (D.θ / 2)) + (D.θ⁻¹ + D.θ * ↑(k * B))
    --> ⊢ bin (5 / ↑T * ↑(Fintype.card (Fin M.n × Fin B)) / 2) T (draw (edge M.n σ) (κ.off 0)) = poi T (∑ u, ∑ v, (5 / 2 / ↑M.n * D.w ↑u.1 ↑v.1 / ↑B) • (edge M.n σ u v - 1))
    rw [bin, draw, add_sub_cancel_left, poi, ← Fintype.sum_prod_type']
    --> ⊢ (1 + … • 𝔼 e, κ.off 0 e • (edge M.n σ e.1 e.2 - 1)) ^ T = (1 + (↑T)⁻¹ • ∑ x, (5 / 2 / ↑M.n * D.w ↑x.1.1 ↑x.2.1 / ↑B) • (edge M.n σ x.1 x.2 - 1)) ^ T
    simp only [expect, smul_sum, ← NNRat.cast_smul_eq_nnqsmul ℝ, smul_smul]
    --> ⊢ (1 + ∑ x, (… / 2 * (↑(↑(#univ))⁻¹ * κ.off 0 x)) • (edge M.n σ x.1 x.2 - 1)) ^ T = (1 + ∑ x, ((↑T)⁻¹ * …) • (edge M.n σ x.1 x.2 - 1)) ^ T
    congr! 4
    --> x✝ : (Fin M.n × Fin B) × Fin M.n × Fin B;  a✝ : x✝ ∈ univ
    --> ⊢ … * (↑(↑(#univ))⁻¹ * κ.off 0 x✝) = (↑T)⁻¹ * (5 / 2 / ↑M.n * D.w ↑x✝.1.1 ↑x✝.2.1 / ↑B)
    simp [Kernel.off, hκ]; /-> ⊢ 5 / ↑T * (↑M.n * ↑B) / 2 * ((↑B)⁻¹ * (↑M.n)⁻¹ * ((↑B)⁻¹ * (↑M.n)⁻¹) * D.w ↑x✝.1.1 ↑x✝.2.1) = … -/ field
  --> h2 : … ≤ 𝔼 ω, φ ((∏ i with M.kid ↑i ≠ 0, ∏ b, ∑ j, D.p ↑i ↑j • edge M.n σ (j, b) (i, b)) * poi T (gen (fun e => edge M.n σ e.1 e.2) (pos (K ω)))) + ↑M.n * ↑B * (2 * ε) + 5 * ↑(Fintype.card (Fin M.n × Fin B)) / 2 * (10 * (D.θ / 2)) + (D.θ⁻¹ + D.θ * ↑(k * B))
  clear h1 h3 grow
  --> h1 : ∀ᶠ (T : ℕ) in atTop, ∀ (b : ℝ), … / 2 = b → ∀ (C : Type) [Nonempty C] (f : Fin M.n × Fin B → Fin M.n × Fin B → Alg C), Edges f → φ (bin b T (𝔼 u, 𝔼 v, f u v)) ≤ φ (bin b T (draw f (κ.off 0))) + ↑T * b * (10 * (D.θ / 2))
  let F := ∏ i : Fin M.n, ∏ b, 𝔼 e, δ (M.tree (σ b) i e)
  have hF : Prob F := .prod fun _ _ => .prod fun _ _ => .expect fun _ => prob_δ _
  rw [show ∏ i ∈ univ.filter fun i : Fin M.n => M.kid i ≠ 0, ∏ b, ∑ j : Fin M.n, D.p i j • edge _ σ (j, b) (i, b) = F from ?_] at h2
  on_goal 2 =>
    --> ⊢ ∏ i with M.kid ↑i ≠ 0, ∏ b, ∑ j, D.p ↑i ↑j • edge M.n σ (j, b) (i, b) = F
    refine (prod_filter ..).trans (prod_congr rfl fun i _ => ?_)
    --> i : Fin M.n;  x✝ : i ∈ univ  ⊢ (if M.kid ↑i ≠ 0 then … else 1) = ∏ b, 𝔼 e, δ (M.tree (σ b) (↑i) e)
    by_cases h : M.kid i = 0
    --> h : M.kid ↑i = 0
    · simp [Model.tree, h]
    --> h : ¬M.kid ↑i = 0
    refine (if_pos h).trans (prod_congr rfl fun b _ => Module.eval_apply_injective ℝ (LinearMap.ext fun ψ => .symm ?_))
    --> b : Fin B;  x✝ : b ∈ univ;  ψ : Module.Dual ℝ (Alg C)
    --> ⊢ ((Module.Dual.eval ℝ (Alg C)) (𝔼 e, δ (M.tree (σ b) (↑i) e))) ψ = ((Module.Dual.eval ℝ (Alg C)) (∑ j, …)) ψ
    simpa [map_ex, Model.tree, h, expect_cons 4, expect_cons 3, dot, sum_range] using!
      D.parent i i.2 h fun j => ψ (δ (ferro (σ b) j i))
  --> h2 : … ≤ 𝔼 ω, φ (F * …) + ↑M.n * ↑B * (2 * ε) + … + (D.θ⁻¹ + D.θ * ↑(k * B))
  let x := 𝔼 b, 𝔼 e, δ (M.rand (σ b) e)
  have hx : Prob (1 + (T : ℝ)⁻¹ • (M.rate * B) • (x - 1)) := smul_smul _ (M.rate * B) (x - 1) ▸
    (Hull.expect fun _ => .expect fun _ => prob_δ _).lazy (by positivity) (inv_mul_le_one_of_le₀ T2 T.cast_nonneg)
  have h4 (ω) := (((Le.poi (z := ν) (((((hK ω).trans (dom C σ ω)).mul hν).add ((ν2.smul c0).smul B.cast_nonneg)).congr
    (by simp only [expect_sub_distrib, Fintype.expect_const, Algebra.smul_def, map_mul, x]; ring) le_rfl) (by omega)
    (prob_gen hp (T3 ω)) hx).mul hF).le)
  --> h4 : ∀ (ω : Fin B → Fin M.n → Fin (Q + 1)), φ (F * (ν * poi T (gen (fun e => edge M.n σ e.1 e.2) (pos (K ω))))) ≤ φ (F * (ν * poi T ((M.rate * ↑B) • (x - 1)))) + (∑ u, ∑ v, max (used D.a (fun x1 x2 => D.p ↑x1 ↑x2) s (ω u.2) u.1 v.1 - 2 * (5 / 2 / ↑M.n * D.w ↑u.1 ↑v.1)) 0 / ↑B + ↑B * Ψ ω + ↑B * (c * (g0 + ε)))
  have h5 : φ (F * poi T ((M.rate * B) • (x - 1))) ≤ _ := h6 C τ hτ
  --> h5 : φ (F * poi T ((M.rate * ↑B) • (x - 1))) ≤ ↑B * (u + 2 * ε)
  let lost (o) (i j : Fin M.n) := max (used D.a (D.p · ·) s o i j - 2 * (5 / 2 / M.n * D.w i j)) 0
  have h7 (ω) : φ (F * poi T (gen (fun e => edge _ σ e.1 e.2) (pos (K ω)))) ≤
      B * (u + 3 * ε + c * (g0 + ε)) + B * Ψ ω + ∑ u : _ × _, ∑ j, lost (ω u.2) u.1 j := by
    have a := hν.mono _ (hF.mul ((prob_gen hp (T3 ω)).pow T))
    --> a : φ (F * (1 + (↑T)⁻¹ • gen (fun e => edge M.n σ e.1 e.2) (pos (K ω))) ^ T * 1) ≤ φ (F * (1 + (↑T)⁻¹ • gen (fun e => edge M.n σ e.1 e.2) (pos (K ω))) ^ T * ν) + 0
    have b := ν1 _ (hF.mul (hx.pow T))
    --> b : φ (F * (1 + (↑T)⁻¹ • (M.rate * ↑B) • (x - 1)) ^ T * ν) ≤ φ (F * (1 + (↑T)⁻¹ • (M.rate * ↑B) • (x - 1)) ^ T * 1) + ↑B * ε
    have e (o i) : ∑ j, lost o i j = ∑ v : _ × Fin B, lost o i v.1 / B := by simp [Fintype.sum_prod_type, mul_div_cancel₀, B0.ne']
    --> e : ∀ (o : Fin M.n → Fin (Q + 1)) (i : Fin M.n), ∑ j, lost o i j = ∑ v, lost o i v.1 / ↑B
    rw [← poi, mul_one, mul_right_comm, mul_assoc] at a b
    --> a : φ (F * poi T (gen (fun e => edge M.n σ e.1 e.2) (pos (K ω)))) ≤ φ (F * (ν * poi T (gen (fun e => edge M.n σ e.1 e.2) (pos (K ω))))) + 0
    --> b : φ (F * (ν * poi T ((M.rate * ↑B) • (x - 1)))) ≤ φ (F * poi T ((M.rate * ↑B) • (x - 1))) + ↑B * ε
    simp only [e]
    --> ⊢ … ≤ … + ∑ x, ∑ v, lost (ω x.2) x.1 v.1 / ↑B
    linear_combination a + b + h4 ω + h5
  --> h7 : ∀ (ω : Fin B → Fin M.n → Fin (Q + 1)), φ (F * poi T (gen (fun e => edge M.n σ e.1 e.2) (pos (K ω)))) ≤ ↑B * (u + 3 * ε + c * (g0 + ε)) + ↑B * Ψ ω + ∑ u, ∑ j, lost (ω u.2) u.1 j
  have e (b : Fin B) (i j) : 𝔼 ω : Fin B → _, lost (ω b) i j = 𝔼 o, lost o i j := expect_eval b (lost · i j)
  --> e : ∀ (b : Fin B) (i j : Fin M.n), 𝔼 ω, lost (ω b) i j = 𝔼 o, lost o i j
  grw [h2, expect_mono h7]
  --> ⊢ 𝔼 e, (↑B * (u + 3 * ε + c * (g0 + ε)) + ↑B * Ψ e + ∑ u, ∑ j, lost (e u.2) u.1 j) + ↑M.n * ↑B * (2 * ε) + 5 * ↑(Fintype.card (Fin M.n × Fin B)) / 2 * (10 * (D.θ / 2)) + (D.θ⁻¹ + D.θ * ↑(k * B)) ≤ …
  simp only [expect_add_distrib, Fintype.expect_const, ← mul_expect, expect_sum_comm, e,
    Fintype.sum_prod_type_right, Fin.sum_const, nsmul_eq_mul, Nat.cast_mul, Fintype.card_prod, Fintype.card_fin]
  --> ⊢ ↑B * (u + 3 * ε + c * (g0 + ε)) + ↑B * 𝔼 i, Ψ i + ↑B * ∑ x, ∑ x_1, 𝔼 o, lost o x x_1 + ↑M.n * ↑B * (2 * ε) + 5 * (↑M.n * ↑B) / 2 * (10 * (D.θ / 2)) + (D.θ⁻¹ + D.θ * (↑k * ↑B)) ≤ …
  linear_combination (B : ℝ) * (hΨ + D.lost _ _ s hs + hη) + B1 + D.θ * B / 2 * hk

theorem Design.upper (D : Design M g c η) (ht : Trade g0 g) (hb : M.Bound u) {U : ℝ} (U0 : 0 ≤ U)
    (hU : u + (c * g0 + η) ≤ U * M.n) : Upper U := by
  obtain ⟨-, n0, n2, -⟩ := D.basic
  --> n0 : 0 < M.n;  n2 : M.n % 2 = 0
  obtain ⟨h, hn⟩ := Nat.dvd_of_mod_eq_zero n2
  --> h : ℕ;  hn : M.n = 2 * h
  have h0 : NeZero h := ⟨by omega⟩
  refine le_of_forall_pos_le_add fun d d0 => ?_
  --> d : ℝ;  d0 : 0 < d  ⊢ value ≤ U + d
  obtain ⟨ε, ε0, ε1, ε2⟩ : ∃ ε : ℝ, 0 < ε ∧ ε < 1 ∧ ε * (2 * M.n + c + 5) < d * M.n :=
    ((eventually_lt_nhds one_pos).and (ContinuousAt.eventually_lt (by fun_prop) (by fun_prop) (by simp [d0, n0]))).exists_gt
  have key : ∀ᶠ n : ℕ in atTop, Problem.meanLeast n / (2 * n) ≤ U + d + 8 * h / n := by
    filter_upwards [eventually_gt_atTop 0, (Nat.tendsto_div_const_atTop h0.1).eventually
      ((eventually_gt_atTop 0).and (D.chain ht hb ε0 ε1.le (k := 5 * h) (by omega)))] with n n1 ⟨B0, H⟩
    --> n : ℕ;  n1 : 0 < n;  B0 : 0 < n / h
    --> H : ∀ (C : Type) [inst : Fintype C] [Nonempty C] (τ : Fin (n / h) → C → Conf M.n), have σ := fun x => spin M.n ∘ τ x; Onto τ → Edges (edge M.n σ) → Fintype.card C ≤ 2 ^ (n / h * (2 * M.n)) → φ ((𝔼 u, 𝔼 v, edge M.n σ u v) ^ (5 * h * (n / h))) ≤ ↑(n / h) * (u + c * g0 + η + ε * (2 * ↑M.n + c + 5))
    have hr := (n.mod_lt h0.pos).le
    --> hr : n % h ≤ h
    have e := n.div_add_mod h
    --> e : h * (n / h) + n % h = n
    generalize n / h = B, n % h = r at B0 H hr e
    --> B r : ℕ;  B0 : 0 < B
    --> H : ∀ (C : Type) [inst : Fintype C] [Nonempty C] (τ : Fin B → C → Conf M.n), have σ := fun x => spin M.n ∘ τ x; Onto τ → Edges (edge M.n σ) → Fintype.card C ≤ 2 ^ (B * (2 * M.n)) → φ ((𝔼 u, 𝔼 v, edge M.n σ u v) ^ (5 * h * B)) ≤ ↑B * …
    --> hr : r ≤ h;  e : h * B + r = n
    have := NeZero.of_pos B0
    --> this : NeZero B
    obtain ⟨C, _, _, τ, hτ, hf, hC, le⟩ := reduce h B r
    --> C : Type;  w✝¹ : Fintype C;  w✝ : Nonempty C;  τ : Fin B → C → Conf (2 * h);  hτ : Onto τ
    --> hf : Edges (edge (2 * h) fun x => spin (2 * h) ∘ τ x);  hC : Fintype.card C ≤ 2 ^ (2 * (h * B + r))
    --> le : Problem.meanLeast (h * B + r) ≤ φ ((𝔼 u, 𝔼 v, edge (2 * h) (fun x => spin (2 * h) ∘ τ x) u v) ^ (5 * h * B)) + 15 * ↑r
    rw [hn] at H hU ε2
    --> hU : u + (c * g0 + η) ≤ U * ↑(2 * h);  ε2 : ε * (2 * ↑(2 * h) + c + 5) < d * ↑(2 * h)
    --> H : ∀ (C : Type) [inst : Fintype C] [Nonempty C] (τ : Fin B → C → Conf (2 * h)), have σ := fun x => spin (2 * h) ∘ τ x; Onto τ → Edges (edge (2 * h) σ) → Fintype.card C ≤ 2 ^ (B * (2 * (2 * h))) → φ ((𝔼 u, 𝔼 v, edge (2 * h) σ u v) ^ (5 * h * B)) ≤ ↑B * (u + c * g0 + η + ε * (2 * ↑(2 * h) + c + 5))
    replace H := H C τ hτ hf (hC.trans (Nat.pow_le_pow_right two_pos (by nlinarith only [hr, B0])))
    --> H : φ ((𝔼 u, 𝔼 v, edge (2 * h) (fun x => spin (2 * h) ∘ τ x) u v) ^ (5 * h * B)) ≤ …
    field_simp
    --> ⊢ Problem.meanLeast n ≤ 2 * (↑n * (U + d) + 8 * ↑h)
    subst e
    --> n1 : 0 < h * B + r  ⊢ Problem.meanLeast (h * B + r) ≤ 2 * (↑(h * B + r) * (U + d) + 8 * ↑h)
    rify at H hU ε2 hr ⊢
    --> H : … ≤ ↑B * (u + c * g0 + η + ε * (2 * (2 * ↑h) + c + 5));  hU : u + (c * g0 + η) ≤ U * (2 * ↑h)
    --> ε2 : ε * (2 * (2 * ↑h) + c + 5) < d * (2 * ↑h);  hr : ↑r ≤ ↑h
    --> ⊢ Problem.meanLeast (h * B + r) ≤ 2 * ((↑h * ↑B + ↑r) * (U + d) + 8 * ↑h)
    linear_combination le + H + (B : ℝ) * (hU + ε2.le) + 15 * hr + h.cast_nonneg (α := ℝ) + (2 * r : ℝ) * (U0 + d0.le)
  have t := (tendsto_const_div_atTop_nhds_zero_nat (8 * h : ℝ)).const_add (U + d)
  --> t : Tendsto (fun x => U + d + 8 * ↑h / ↑x) atTop (𝓝 (U + d + 0))
  refine (limsup_le_limsup key (isCoboundedUnder_le_of_le _ (x := 0) fun n => ?_) t.isBoundedUnder_le).trans ?_
  --> n : ℕ  ⊢ 0 ≤ Problem.meanLeast n / (2 * ↑n)
  · exact div_nonneg (expect_nonneg fun _ _ => by positivity) (by positivity)
  --> ⊢ limsup (fun x => U + d + 8 * ↑h / ↑x) atTop ≤ U + d
  · rw [t.limsup_eq, add_zero]

end
end F

end

section -- F.Cert



/-! The numerical facts give a design. -/

namespace F
open Finset Numerics
open scoped BigOperators
noncomputable section
set_option maxHeartbeats 400000

variable {m i j k l e : ℕ} {x : ℕ → ℝ}

def form (m : ℕ) (x : ℕ → ℝ) (W : ℕ → ℕ → ℝ) : ℝ := ∑ i ∈ range m, ∑ j ∈ range m, x i * W i j * x j

lemma form_add (V W : ℕ → ℕ → ℝ) : form m x (fun i j => V i j + W i j) = form m x V + form m x W := by
  simp [form, mul_add, add_mul, sum_add_distrib]

lemma form_sum (s : Finset ℕ) (W : ℕ → ℕ → ℕ → ℝ) : form m x (fun i j => ∑ k ∈ s, W k i j) = ∑ k ∈ s, form m x (W k) := by
  simp only [form, mul_sum, sum_mul]; /-> ⊢ ∑ x_1 ∈ range m, ∑ x_2 ∈ range m, ∑ i ∈ s, x x_1 * W i x_1 x_2 * x x_2 = ∑ k ∈ s, ∑ i ∈ range m, ∑ j ∈ range m, x i * W k i j * x j -/ exact sum_comm_cycle

lemma form_unit (hi : i < m) (hj : j < m) (c) : form m x (funit i j · · c) = x i * c * x j := by
  simp [form, funit, ite_and, hi, hj]

lemma form_sq (v : ℕ → ℝ) : form m x (fun i j => v i * v j) = dot m v x ^ 2 := by
  simp only [form, dot, sq, sum_mul_sum]; congr! 2; /-> a✝¹ : x✝¹ ∈ range m;  a✝ : x✝ ∈ range m  ⊢ x x✝¹ * (v x✝¹ * v x✝) * x x✝ = v x✝¹ * x x✝¹ * (v x✝ * x x✝) -/ ring

lemma dot_le (h : Cube x) (v) : |dot m v x| ≤ ∑ j ∈ range m, |v j| :=
  (abs_sum_le_sum_abs ..).trans (sum_le_sum fun j _ => by grw [abs_mul, h j, mul_one])

lemma ramp_close (h : Cube x) (hi : i < fn) (hj : j < fn) (e : ftop j = ftop i) :
    |dot fn (ramp fa fn i) x - dot fn (ramp fa fn j) x| ≤ 2 * |(i - j : ℝ)| / (ftop i - i : ℕ) := by
  have lt {i} (h : i < fn) : i < ftop i := by unfold ftop; /-> ⊢ i < if i < fa then fa else fn -/ grind
  let S (i) := dot fn (fun l => if i < l ∧ l < ftop j then 1 else 0) x
  have lip (a b) : |S a - S b| ≤ |(a - b : ℝ)| := by
    wlog k : a ≤ b generalizing a b
    --> this : ∀ (a b : ℕ), a ≤ b → |S a - S b| ≤ |↑a - ↑b|;  k : ¬a ≤ b
    · simpa only [abs_sub_comm] using this b a (by omega)
    --> k : a ≤ b
    simp only [S, dot_comm _ x, ← dot_sub]
    --> ⊢ |dot fn x ((fun l => if a < l ∧ l < ftop j then 1 else 0) - fun l => if b < l ∧ l < ftop j then 1 else 0)| ≤ |↑a - ↑b|
    grw [dot_comm, dot_le h, abs_sub_comm, ← Nat.cast_sub k, Nat.abs_cast, ← Nat.card_Ioc,
      sum_le_sum (g := fun l => if l ∈ Ioc a b then 1 else 0) fun l _ => by simp only [Pi.sub_apply]; grind, sum_boole]
    --> ⊢ ↑(#({x ∈ range fn | x ∈ Ioc a b})) ≤ ↑(#(Ioc a b))
    exact Nat.cast_le.2 (card_le_card fun _ h => (mem_filter.1 h).2)
  have hS {i} (e : ftop j = ftop i) : dot fn (ramp fa fn i) x = S i / (ftop i - i : ℕ) := by
    simp only [S, dot, sum_div, e, mul_div_right_comm, apply_ite (· / ((ftop i - i : ℕ) : ℝ)), zero_div]
    --> ⊢ ∑ j ∈ range fn, ramp fa fn i j * x j = ∑ x_1 ∈ range fn, (if i < x_1 ∧ x_1 < ftop i then 1 / ↑(ftop i - i) else 0) * x x_1
    rfl
  have a := lip j (ftop j)
  --> a : |S j - S (ftop j)| ≤ |↑j - ↑(ftop j)|
  have i0 : (0 : ℝ) < ftop i - i := by simpa using lt hi
  have j0 : (0 : ℝ) < ftop i - j := by simpa [e] using lt hj
  rw [show S (ftop j) = 0 from sum_eq_zero (by grind), sub_zero, e, abs_sub_comm, ← div_le_one (by positivity), ← abs_div] at a
  --> a : |S j / (↑(ftop i) - ↑j)| ≤ 1
  rw [hS e, hS rfl, Nat.cast_sub (lt hi).le, Nat.cast_sub (lt hj).le, e]
  --> ⊢ |S i / (↑(ftop i) - ↑i) - S j / (↑(ftop i) - ↑j)| ≤ 2 * |↑i - ↑j| / (↑(ftop i) - ↑i)
  grw [show S i / (ftop i - i) - S j / (ftop i - j) = (S i - S j + S j / (ftop i - j) * (i - j)) / (ftop i - i) by field,
    abs_div, abs_of_pos i0, abs_add_le, lip, abs_mul, a, one_mul, two_mul]

lemma top_eq (h : fcol i = fcol j) : ftop i = ftop j := by unfold fcol ftop at *; /-> h : (if i < fa then 1 else 0) = if j < fa then 1 else 0  ⊢ (if i < fa then fa else fn) = if j < fa then fa else fn -/ grind

lemma w_nonneg : 0 ≤ fw l j := by unfold fw; /-> ⊢ 0 ≤ ↑(fgap l j) / ↑fQ -/ positivity

lemma p_nonneg : 0 ≤ fp k j := by unfold fp fP fown fw; /-> ⊢ 0 ≤ (if fhas k = 0 then 0 else ↑(fgap (4 * k + 2) (4 * fcls j)) / ↑fQ) * (↑(fgap (4 * fcls j + 0) j) / ↑fQ) + (if fhas k = 0 then 0 else ↑(fgap (4 * k + 2) (4 * fcls j + 1)) / ↑fQ) * (↑(fgap (4 * fcls j + 1) j) / ↑fQ) -/ positivity

lemma vec_leg (h : l ≤ 4 * fK) (k : l % 4 < 2) : fvec l = fw l := by funext; unfold fvec; /-> ⊢ (if l = 4 * fK + 1 then 1 else if l = 4 * fK + 2 then fphi (fcol x✝) else if l % 4 < 2 then fw l x✝ else if l % 4 = 2 then fp (l / 4) x✝ else fU (l / 4) x✝) = fw l x✝ -/ grind

def Z (x : ℕ → ℝ) (m : ℕ) : ℝ := dot fn (fvec m) x

lemma Z_p : Z x (4 * k + 2) = dot fn (if k = fK then fun j => fphi (fcol j) else fp k) x := by
  refine congrArg (dot fn · x) (funext fun j => ?_)
  --> j : ℕ  ⊢ fvec (4 * k + 2) j = (if k = fK then fun j => fphi (fcol j) else fp k) j
  simp [fvec, Nat.mul_add_div, ite_apply, show 4 * k + 1 ≠ 4 * fK by omega]

lemma Z_U : Z x (4 * k + 3) = dot fn (fU k) x := by
  refine congrArg (dot fn · x) (funext fun j => ?_)
  --> j : ℕ  ⊢ fvec (4 * k + 3) j = fU k j
  rw [fvec, if_neg (by omega), if_neg (by omega)]; /-> ⊢ (if (4 * k + 3) % 4 < 2 then fw (4 * k + 3) j else if (4 * k + 3) % 4 = 2 then fp ((4 * k + 3) / 4) j else fU ((4 * k + 3) / 4) j) = fU k j -/ simp [Nat.mul_add_div]

def cls (k : ℕ) : Finset (Fin fn) := {i | fcls i = k}

lemma card_cls : #(cls k) = fcount k := by rw [cls, card_filter, fcount, sum_range]

variable [Ok]

lemma cls_lt (i : Fin fn) : fcls i < fK := (Ok.cls i i.2).1

lemma sum_cls (f : ℕ → Fin fn → ℝ) : ∑ k ∈ range fK, ∑ i ∈ cls k, f k i = ∑ i : Fin fn, f (fcls i) i := by
  simp only [cls, sum_filter]
  --> ⊢ (∑ k ∈ range fK, ∑ a, if fcls ↑a = k then f k a else 0) = ∑ i, f (fcls ↑i) i
  rw [sum_comm]
  --> ⊢ (∑ y, ∑ x ∈ range fK, if fcls ↑y = x then f x y else 0) = ∑ i, f (fcls ↑i) i
  simp [cls_lt]

lemma sum_count (f : ℕ → ℝ) : ∑ k ∈ range fK, fcount k * f k = ∑ i : Fin fn, f (fcls i) := by
  simpa [card_cls] using sum_cls fun k _ => f k

lemma sum_own (hj : j < fn) (c : ℕ → ℝ) : ∑ l ∈ range fM, (if l < 4 * fK ∧ l % 4 < 2 then c l else 0) * fvec l j =
    c (4 * fcls j) * fown j 0 + c (4 * fcls j + 1) * fown j 1 := by
  have := (Ok.cls j hj).1
  --> this : fcls j < fK
  rw [fM, sum_eq_add_of_mem (4 * fcls j) (4 * fcls j + 1) (mem_range.2 (by omega)) (mem_range.2 (by omega)) (by omega)]
  --> ⊢ (if 4 * fcls j < 4 * fK ∧ 4 * fcls j % 4 < 2 then c (4 * fcls j) else 0) * fvec (4 * fcls j) j + (if 4 * fcls j + 1 < 4 * fK ∧ (4 * fcls j + 1) % 4 < 2 then c (4 * fcls j + 1) else 0) * fvec (4 * fcls j + 1) j = …
  · rw [if_pos, if_pos, vec_leg, vec_leg] <;> first | omega | rfl
  --> ⊢ ∀ c_1 ∈ range (4 * fK + 3), c_1 ≠ 4 * fcls j ∧ c_1 ≠ 4 * fcls j + 1 → (if c_1 < 4 * fK ∧ c_1 % 4 < 2 then c c_1 else 0) * fvec c_1 j = 0
  intro l _ hl
  --> l : ℕ;  a✝ : l ∈ range (4 * fK + 3);  hl : l ≠ 4 * fcls j ∧ l ≠ 4 * fcls j + 1
  --> ⊢ (if l < 4 * fK ∧ l % 4 < 2 then c l else 0) * fvec l j = 0
  split_ifs with h
  --> h : l < 4 * fK ∧ l % 4 < 2  ⊢ c l * fvec l j = 0
  · have := Ok.sparse j hj l h.1
    --> this : l / 4 = fcls j ∨ 2 ≤ l % 4 ∨ fgap l j = 0
    simp [vec_leg h.1.le h.2, fw, show fgap l j = 0 by omega]
  --> h : ¬(l < 4 * fK ∧ l % 4 < 2)  ⊢ 0 * fvec l j = 0
  · simp

lemma parent_law (hi : i < fn) (h : fhas (fcls i) ≠ 0) (F : ℕ → ℝ) :
    𝔼 x : Fin fQ, 𝔼 y : Fin fQ, F (fparent i x y) = dot fn (fp (fcls i)) F := by
  have hk := (Ok.cls i hi).1
  --> hk : fcls i < fK
  unfold fparent
  --> ⊢ 𝔼 x, 𝔼 y, F (fpick (fpick (4 * fcls i + 2) ↑x) ↑y) = dot fn (fp (fcls i)) F
  generalize fcls i = k at h hk
  --> k : ℕ;  h : fhas k ≠ 0;  hk : k < fK
  --> ⊢ 𝔼 x, 𝔼 y, F (fpick (fpick (4 * k + 2) ↑x) ↑y) = dot fn (fp k) F
  rw [pick_law (by omega) fun l => 𝔼 y : Fin fQ, F (fpick l y), show fsize (4 * k + 2) = fM by simp [fsize]]
  --> ⊢ ∑ j ∈ range fM, fw (4 * k + 2) j * 𝔼 y, F (fpick j ↑y) = dot fn (fp k) F
  refine .trans ?_ (sum_congr rfl fun j hj => congrArg (· * F j) (sum_own (mem_range.1 hj) (fP k)))
  --> ⊢ … = ∑ j ∈ range fn, (∑ l ∈ range fM, (if l < 4 * fK ∧ l % 4 < 2 then fP k l else 0) * fvec l j) * F j
  simp only [sum_mul]
  --> ⊢ … = ∑ x ∈ range fn, ∑ i ∈ range fM, (if i < 4 * fK ∧ i % 4 < 2 then fP k i else 0) * fvec i x * F x
  refine (sum_congr rfl fun l hl => ?_).trans sum_comm
  --> l : ℕ;  hl : l ∈ range fM
  --> ⊢ fw (4 * k + 2) l * 𝔼 y, F (fpick l ↑y) = ∑ y ∈ range fn, (if l < 4 * fK ∧ l % 4 < 2 then fP k l else 0) * fvec l y * F y
  by_cases a : l < 4 * fK ∧ l % 4 < 2
  --> a : l < 4 * fK ∧ l % 4 < 2
  · simp only [pick_law a.1.le, a, fsize, vec_leg a.1.le a.2, fP, h, and_self, if_true, if_false, mul_sum, mul_assoc]
  --> a : ¬(l < 4 * fK ∧ l % 4 < 2)
  · simp only [if_neg a]; /-> ⊢ fw (4 * k + 2) l * 𝔼 y, F (fpick l ↑y) = ∑ x ∈ range fn, 0 * fvec l x * F x -/ simp [fw, (Ok.legs k hk l (mem_range.1 hl)).resolve_left a]

lemma sum_ramp (hk : k < fK) (hj : j < fn) : fU k j = ∑ i ∈ cls k, ramp fa fn i j := by
  have H (j) : fH j = ∑ i ∈ range j, (1 / (ftop i - i : ℕ) : ℝ) := by
    induction j <;> rw [fH] <;> simp [sum_range_succ, *]
  have e : {i ∈ range fn | fcls i = k ∧ i < j ∧ j < ftop i} = {i ∈ Ico (fstart k) (min j (fstart (k + 1))) | j < ftop (fstart k)} := by
    ext i
    --> i : ℕ
    --> ⊢ i ∈ {i ∈ range fn | fcls i = k ∧ i < j ∧ j < ftop i} ↔ i ∈ {i ∈ Ico (fstart k) (min j (fstart (k + 1))) | j < ftop (fstart k)}
    simp only [mem_filter, mem_range, mem_Ico]
    --> ⊢ i < fn ∧ fcls i = k ∧ i < j ∧ j < ftop i ↔ (fstart k ≤ i ∧ i < min j (fstart (k + 1))) ∧ j < ftop (fstart k)
    obtain hi | hi := le_or_gt fn i
    --> hi : fn ≤ i
    · omega
    --> hi : i < fn
    have := Ok.start i hi k hk
    --> this : if fstart k ≤ i ∧ i < fstart (k + 1) then fcls i = k else fcls i ≠ k
    have := top_eq (Ok.cls i hi).2.1
    --> this : ftop (fstart (fcls i)) = ftop i
    clear H
    grind
  rw [cls, sum_filter, ← sum_range fun i => if fcls i = k then ramp fa fn i j else 0]
  --> ⊢ fU k j = ∑ i ∈ range fn, if fcls i = k then ramp fa fn i j else 0
  simp only [ramp, ← ite_and, ← sum_filter]
  --> ⊢ fU k j = ∑ a ∈ range fn with fcls a = k ∧ a < j ∧ j < top fa fn a, 1 / ↑(top fa fn a - a)
  refine .trans ?_ (sum_congr e.symm fun _ _ => rfl)
  --> ⊢ fU k j = ∑ x ∈ Ico (fstart k) (min j (fstart (k + 1))) with j < ftop (fstart k), 1 / ↑(top fa fn x - x)
  by_cases a : j < ftop (fstart k) <;> by_cases b : fstart k < min j (fstart (k + 1)) <;> simp only [fU, a, b, H] <;>
    [simp [sum_Ico_eq_sub _ b.le, top, ftop]; simp [Ico_eq_empty b]; simp; simp]

lemma dot_U (hk : k < fK) : dot fn (fU k) x = ∑ i ∈ cls k, dot fn (ramp fa fn i) x :=
  (sum_congr rfl fun j h => by rw [sum_ramp hk (mem_range.1 h), sum_mul]).trans sum_comm

lemma lost_le {O : Type} [Fintype O] {ε} {s : O → ℝ} (hs : Noise ε s) (j l : Fin fn) :
    𝔼 ω, max (used fa (fun i j => fp (fcls i) j) s ω j l - 2 * (5 / 2 / fn * fplant (fcol j) (fcol l))) 0 ≤
      ftail (fcls j) (fcls l) := by
  obtain ⟨t0, t1⟩ := Ok.tau _ (cls_lt j) _ (cls_lt l)
  --> t0 : 0 < ftau (fcls ↑j) (fcls ↑l);  t1 : fjump (fcls ↑j) < ftau (fcls ↑j) (fcls ↑l)
  rw [ftail, (Ok.cls j j.2).2.1, (Ok.cls l l.2).2.1]
  --> ⊢ … ≤ ftau (fcls ↑j) (fcls ↑l) * Real.exp ((∑ k ∈ range fK, fpmax k (fcls ↑j) * fUmax k (fcls ↑l)) / (ftau (fcls ↑j) (fcls ↑l) - fjump (fcls ↑j)) - 2 * (5 / 2 / ↑fn * fplant (fcol ↑j) (fcol ↑l)) / ftau (fcls ↑j) (fcls ↑l) - 1)
  refine hs.tail (x := fun i : Fin fn => fp (fcls i) j * ramp fa fn i l) (fun _ => mul_nonneg p_nonneg (ramp_nonneg ..))
    (fun i => ?_) ?_ t0 t1 _
  --> i : Fin fn  ⊢ fp (fcls ↑i) ↑j * ramp fa fn ↑i ↑l ≤ fjump (fcls ↑j)
  · have a := (Ok.bounds j j.2 _ (cls_lt i)).1.trans (Ok.bounds i i.2 _ (cls_lt j)).2.2.1
    --> a : fp (fcls ↑i) ↑j ≤ fjump (fcls ↑j) * ↑(ftop ↑i - ↑i)
    have b : 0 < ftop i - i := by unfold ftop; /-> ⊢ 0 < (if ↑i < fa then fa else fn) - ↑i -/ grind
    rw [← div_le_iff₀ (Nat.cast_pos.2 b), ← mul_one_div] at a
    --> a : fp (fcls ↑i) ↑j * (1 / ↑(ftop ↑i - ↑i)) ≤ fjump (fcls ↑j)
    exact (mul_le_mul_of_nonneg_left ((ite_le_sup ..).trans (max_le le_rfl (by positivity))) p_nonneg).trans a
  --> ⊢ ∑ i, fp (fcls ↑i) ↑j * ramp fa fn ↑i ↑l ≤ ∑ k ∈ range fK, fpmax k (fcls ↑j) * fUmax k (fcls ↑l)
  · refine (sum_cls fun k i => fp k j * ramp fa fn i l).ge.trans (sum_le_sum fun k hk => ?_)
    --> k : ℕ;  hk : k ∈ range fK
    --> ⊢ ∑ i ∈ cls k, fp k ↑j * ramp fa fn ↑i ↑l ≤ fpmax k (fcls ↑j) * fUmax k (fcls ↑l)
    rw [mem_range] at hk
    --> hk : k < fK
    have a := (Ok.bounds j j.2 k hk).1
    --> a : fp k ↑j ≤ fpmax k (fcls ↑j)
    exact (mul_sum ..).ge.trans (mul_le_mul a (sum_ramp hk l.2 ▸ (Ok.bounds l l.2 k hk).2.1)
      (sum_nonneg fun _ _ => ramp_nonneg ..) (p_nonneg.trans a))

lemma Z_leg (h : l ≤ 4 * fK ∧ l % 4 < 2) : 𝔼 r : Fin fQ, x (fpick l r) = Z x l := by
  rw [pick_law h.1, Z, vec_leg h.1 h.2, fsize, if_pos h.2, dot]

lemma form_le (h : Cube x) : form fM (Z x) (fW e) ≤ pairs model fkinds fr (fsign e) x + fslack := by
  unfold fW
  --> ⊢ (form fM (Z x) fun i j => (∑ k ∈ range fkinds, if i = flaw k 0 ∧ j = flaw k 1 then fr k * if ftype k = 0 then fsign e else if ftype k = 1 then 1 else 0 else 0) + ∑ m ∈ range fM, frel m i * frel m j) ≤ …
  simp only [form_add, form_sum, form_sq]
  --> ⊢ (∑ k ∈ range fkinds, form fM (Z x) fun i j => …) + ∑ x_1 ∈ range fM, dot fM (frel x_1) (Z x) ^ 2 ≤ …
  refine add_le_add (sum_le_sum fun k hk => ?_) (sum_le_sum fun m hm => ?_)
  --> k : ℕ;  hk : k ∈ range fkinds
  --> ⊢ (form fM (Z x) …) ≤ fr k * (fun k => sgn (fsign e) (model.type k) * ((𝔼 i, x (model.leg k 0 ↑i)) * 𝔼 i, x (model.leg k 1 ↑i))) k
  · have a := (Ok.kinds.2.2 k (mem_range.1 hk)).2
    --> a : ∀ j < 2, flaw k j ≤ 4 * fK ∧ flaw k j % 4 < 2
    have b := a 1 one_lt_two
    --> b : flaw k 1 ≤ 4 * fK ∧ flaw k 1 % 4 < 2
    replace a := a 0 two_pos
    --> a : flaw k 0 ≤ 4 * fK ∧ flaw k 0 % 4 < 2
    refine (form_unit (by grind [fM]) (by grind [fM]) _).trans_le (le_of_eq ?_)
    --> ⊢ Z x (flaw k 0) * (fr k * …) * Z x (flaw k 1) = …
    simp only [fleg, Z_leg a, Z_leg b, sgn]
    --> ⊢ … = fr k * ((if ftype k = 0 then fsign e else if ftype k = 1 then 1 else 0) * (Z x (flaw k 0) * Z x (flaw k 1)))
    ring
  --> m : ℕ;  hm : m ∈ range fM
  --> ⊢ dot fM (frel m) (Z x) ^ 2 ≤ (fpen m * ∑ j ∈ range fn, |fvec m j - (fcoef m (4 * fcls j) * fown j 0 + fcoef m (4 * fcls j + 1) * fown j 1)|) ^ 2
  · rw [mul_pow]
    --> ⊢ dot fM (frel m) (Z x) ^ 2 ≤ fpen m ^ 2 * (∑ j ∈ range fn, …) ^ 2
    grw [← dot_le h, sq_abs, ← mul_pow]
    --> ⊢ dot fM (frel m) (Z x) ^ 2 ≤ (fpen m * dot fn (fun j => …) x) ^ 2
    refine le_of_eq congr($(?_) ^ 2)
    --> ⊢ dot fM (frel m) (Z x) = fpen m * …
    simp only [dot, Z, mul_sum]
    --> ⊢ ∑ j ∈ range fM, ∑ i ∈ range fn, frel m j * (fvec j i * x i) = ∑ i ∈ range fn, fpen m * ((fvec m i - (fcoef m (4 * fcls i) * fown i 0 + fcoef m (4 * fcls i + 1) * fown i 1)) * x i)
    refine sum_comm.trans (sum_congr rfl fun j hj => ?_)
    --> j : ℕ;  hj : j ∈ range fn
    --> ⊢ ∑ x_1 ∈ range fM, frel m x_1 * (fvec x_1 j * x j) = fpen m * ((fvec m j - (fcoef m (4 * fcls j) * fown j 0 + fcoef m (4 * fcls j + 1) * fown j 1)) * x j)
    simp only [← sum_own (mem_range.1 hj), frel, mul_assoc, ← mul_sum, sub_mul, sum_sub_distrib, boole_mul, sum_ite_eq', hm,
      if_true, sum_mul]

lemma form_noise (he : e < 2) (z : Fin fn → ℝ) :
    0 ≤ form fM (Z x) (fW e) + ∑ i, z i * dot fn (fp (fcls i)) x + ∑ i, ∑ j : Fin fn, z i * fR e (fcls i) (fcls j) * z j := by
  refine ((Ok.forms e he).2.1 fun m => if m < fM then Z x m else ∑ i ∈ cls (m - fM), z i).trans_eq ?_
  --> ⊢ (∑ i ∈ range (fM + fK), ∑ j ∈ range (fM + fK), (if i < fM then Z x i else ∑ i ∈ cls (i - fM), z i) * (fun i j => fnoise e i j) i j * if j < fM then Z x j else ∑ i ∈ cls (j - fM), z i) = …
  rw [sum_range_add]
  --> ⊢ ((∑ x_1 ∈ range fM, ∑ j ∈ range (fM + fK), (if x_1 < fM then Z x x_1 else ∑ i ∈ cls (x_1 - fM), z i) * (fun i j => fnoise e i j) x_1 j * …) + ∑ x_1 ∈ range fK, ∑ j ∈ range (fM + fK), (if fM + x_1 < fM then Z x (fM + x_1) else ∑ i ∈ cls (fM + x_1 - fM), z i) * (fun i j => fnoise e i j) (fM + x_1) j * if j < fM then Z x j else ∑ i ∈ cls (j - fM), z i) = …
  simp only [sum_range_add, sum_add_distrib, ← add_assoc]
  refine congr($(?_) + $(?_) + $(?_))
  --> ⊢ ((∑ x_1 ∈ range fM, ∑ x_2 ∈ range fM, … * fnoise e x_1 x_2 * if x_2 < fM then Z x x_2 else ∑ i ∈ cls (x_2 - fM), z i) + ∑ x_1 ∈ range fM, ∑ x_2 ∈ range fK, (if x_1 < fM then Z x x_1 else ∑ i ∈ cls (x_1 - fM), z i) * fnoise e x_1 (fM + x_2) * if fM + x_2 < fM then Z x (fM + x_2) else ∑ i ∈ cls (fM + x_2 - fM), z i) = form fM (Z x) (fW e)
  · simp [form, fnoise, sum_range]
  --> ⊢ (∑ x_1 ∈ range fK, ∑ x_2 ∈ range fM, … * fnoise e (fM + x_1) x_2 * if x_2 < fM then Z x x_2 else ∑ i ∈ cls (x_2 - fM), z i) = ∑ i, z i * dot fn (fp (fcls ↑i)) x
  · rw [← sum_cls fun k i => z i * dot fn (fp k) x]
    --> ⊢ … = ∑ k ∈ range fK, ∑ i ∈ cls k, z i * dot fn (fp k) x
    refine sum_congr rfl fun k hk => ?_
    --> k : ℕ;  hk : k ∈ range fK
    --> ⊢ (∑ x_1 ∈ range fM, (if fM + k < fM then Z x (fM + k) else ∑ i ∈ cls (fM + k - fM), z i) * fnoise e (fM + k) x_1 * if x_1 < fM then Z x x_1 else ∑ i ∈ cls (x_1 - fM), z i) = ∑ i ∈ cls k, z i * dot fn (fp k) x
    rw [mem_range] at hk
    --> hk : k < fK
    have a : 4 * k + 2 < fM := by unfold fM; /-> ⊢ 4 * k + 2 < 4 * fK + 3 -/ omega
    rw [sum_eq_single_of_mem _ (mem_range.2 a)] <;> simp +contextual [fnoise, a, Z_p, hk.ne, sum_mul]
  --> ⊢ (∑ x_1 ∈ range fK, ∑ x_2 ∈ range fK, … * fnoise e (fM + x_1) (fM + x_2) * if fM + x_2 < fM then Z x (fM + x_2) else ∑ i ∈ cls (fM + x_2 - fM), z i) = …
  · simp only [fnoise, (Nat.le_add_right _ _).not_gt, if_false, Nat.add_sub_cancel_left, mul_sum, sum_cls]
    --> ⊢ ∑ x ∈ range fK, ∑ i, (∑ x ∈ cls x, z x) * fR e x (fcls ↑i) * z i = …
    rw [sum_comm]
    --> ⊢ ∑ y, ∑ x ∈ range fK, (∑ x ∈ cls x, z x) * fR e x (fcls ↑y) * z y = …
    simp only [sum_mul, sum_cls]
    --> ⊢ ∑ x, ∑ i, z i * fR e (fcls ↑i) (fcls ↑x) * z x = ∑ i, ∑ j, z i * fR e (fcls ↑i) (fcls ↑j) * z j
    exact sum_comm

lemma variance_le (he : e < 2) (h : Cube x) : ∑ i : Fin fn, fR e (fcls i) (fcls i) * dot fn (ramp fa fn i) x ^ 2 + fslack ≤
    ∑ k ∈ range fK, fR e k k * (dot fn (fU k) x ^ 2 / fcount k) + feta e := by
  rw [feta, ← add_assoc, add_le_add_iff_right, sum_range (n := fn), ← sum_cls fun k i => fR e k k * dot fn (ramp fa fn i) x ^ 2,
    ← sum_cls fun k i => fR e k k * (2 * |(i - fmid k : ℝ)| / (ftop i - i : ℕ)) ^ 2, ← sum_add_distrib]
  --> ⊢ ∑ k ∈ range fK, ∑ i ∈ cls k, fR e k k * dot fn (ramp fa fn ↑i) x ^ 2 ≤ ∑ x_1 ∈ range fK, (fR e x_1 x_1 * (dot fn (fU x_1) x ^ 2 / ↑(fcount x_1)) + ∑ i ∈ cls x_1, fR e x_1 x_1 * (2 * |↑↑i - ↑(fmid x_1)| / ↑(ftop ↑i - ↑i)) ^ 2)
  refine sum_le_sum fun k hk => ?_
  --> k : ℕ;  hk : k ∈ range fK
  --> ⊢ … ≤ fR e k k * (dot fn (fU k) x ^ 2 / ↑(fcount k)) + ∑ i ∈ cls k, fR e k k * (2 * |↑↑i - ↑(fmid k)| / ↑(ftop ↑i - ↑i)) ^ 2
  rw [mem_range] at hk
  --> hk : k < fK
  rw [← mul_sum, ← mul_sum, ← mul_add]
  --> ⊢ fR e k k * ∑ i ∈ cls k, dot fn (ramp fa fn ↑i) x ^ 2 ≤ fR e k k * (dot fn (fU k) x ^ 2 / ↑(fcount k) + ∑ i ∈ cls k, …)
  refine mul_le_mul_of_nonneg_left ?_ ((Ok.forms e he).1 k hk)
  --> ⊢ … ≤ dot fn (fU k) x ^ 2 / ↑(fcount k) + …
  grw [← sum_le_sum (f := fun i : Fin fn => (dot fn (ramp fa fn i) x - dot fn (ramp fa fn (fmid k)) x) ^ 2)
    (g := fun i => (2 * |(i - fmid k : ℝ)| / (ftop i - i : ℕ)) ^ 2) fun i hi => ?_]
  --> ⊢ … ≤ dot fn (fU k) x ^ 2 / ↑(fcount k) + ∑ i ∈ cls k, (dot fn (ramp fa fn ↑i) x - dot fn (ramp fa fn (fmid k)) x) ^ 2
  · have := Ok.signs.2.2.2.2 k hk
    --> this : 0 < fcount k
    simp only [sub_sq, sum_add_distrib, sum_sub_distrib, ← sum_mul, ← mul_sum, ← dot_U hk, sum_const, card_cls, nsmul_eq_mul]
    --> ⊢ … ≤ dot fn (fU k) x ^ 2 / ↑(fcount k) + (∑ x_1 ∈ cls k, dot fn (ramp fa fn ↑x_1) x ^ 2 - 2 * dot fn (fU k) x * dot fn (ramp fa fn (fmid k)) x + ↑(fcount k) * dot fn (ramp fa fn (fmid k)) x ^ 2)
    field_simp
    --> ⊢ (∑ x_1 ∈ cls k, dot fn (ramp fa fn ↑x_1) x ^ 2) * ↑(fcount k) ≤ dot fn (fU k) x ^ 2 + ↑(fcount k) * (… - dot fn (fU k) x * 2 * dot fn (ramp fa fn (fmid k)) x + …)
    linarith [sq_nonneg (dot fn (fU k) x - fcount k * dot fn (ramp fa fn (fmid k)) x)]
  --> i : Fin fn;  hi : i ∈ cls k  ⊢ (dot fn (ramp fa fn ↑i) x - dot fn (ramp fa fn (fmid k)) x) ^ 2 ≤ …
  obtain rfl := (mem_filter.1 hi).2
  --> hk : fcls ↑i < fK;  hi : i ∈ cls (fcls ↑i)
  --> ⊢ (dot fn (ramp fa fn ↑i) x - dot fn (ramp fa fn (fmid (fcls ↑i))) x) ^ 2 ≤ (2 * |↑↑i - ↑(fmid (fcls ↑i))| / ↑(ftop ↑i - ↑i)) ^ 2
  obtain ⟨-, -, a, b⟩ := Ok.cls i i.2
  --> a : fcol (fmid (fcls ↑i)) = fcol ↑i;  b : fmid (fcls ↑i) < fn
  exact sq_le_sq.2 ((ramp_close h i.2 b (top_eq a)).trans (le_abs_self _))

lemma form_main (he : e < 2) : fsign e * (dot fn x (fun i => dot fn (fun j => 5 / 2 / fn * fplant (fcol i) (fcol j)) x) -
    fcuts * Z x (4 * fK) ^ 2 - ∑ i : Fin fn, dot fn (ramp fa fn i) x * dot fn (fp (fcls i)) x) +
      ∑ k ∈ range fK, fR e k k * (dot fn (fU k) x ^ 2 / fcount k) ≤ form fM (Z x) (fW e) := by
  have h : 0 ≤ form fM (Z x) _ := (Ok.forms e he).2.2 (Z x)
  --> h : 0 ≤ form fM (Z x) fun i j => fmain e i j
  have a (k) (hk : k ∈ range fK) : form fM (Z x) (funit (4 * k + 3) (4 * k + 2) · · (fsign e)) +
      form fM (Z x) (funit (4 * k + 3) (4 * k + 3) · · (-fR e k k / fcount k)) =
      fsign e * ∑ i ∈ cls k, dot fn (ramp fa fn i) x * dot fn (fp k) x - fR e k k * (dot fn (fU k) x ^ 2 / fcount k) := by
    rw [mem_range] at hk
    --> hk : k < fK
    rw [fM, form_unit, form_unit, Z_p, Z_U, if_neg, ← sum_mul, ← dot_U] <;> first | omega | ring
  have b : dot fn x (fun i => dot fn (fun j => 5 / 2 / fn * fplant (fcol i) (fcol j)) x) =
      5 / 2 / fn * (Z x (4 * fK + 1) ^ 2 + flam * Z x (4 * fK + 2) ^ 2) := by
    simp only [Z, ← form_sq]
    --> ⊢ … = 5 / 2 / ↑fn * ((form fn x fun i j => fvec (4 * fK + 1) i * fvec (4 * fK + 1) j) + flam * form fn x fun i j => fvec (4 * fK + 2) i * fvec (4 * fK + 2) j)
    simp only [dot, form, mul_sum, ← sum_add_distrib]
    --> ⊢ ∑ x_1 ∈ range fn, ∑ i ∈ range fn, x x_1 * (5 / 2 / ↑fn * fplant (fcol x_1) (fcol i) * x i) = ∑ x_1 ∈ range fn, ∑ i ∈ range fn, 5 / 2 / ↑fn * (x x_1 * (fvec (4 * fK + 1) x_1 * fvec (4 * fK + 1) i) * x i + flam * (x x_1 * (fvec (4 * fK + 2) x_1 * fvec (4 * fK + 2) i) * x i))
    congr! 2
    --> a✝¹ : x✝¹ ∈ range fn;  a✝ : x✝ ∈ range fn
    --> ⊢ x x✝¹ * (5 / 2 / ↑fn * fplant (fcol x✝¹) (fcol x✝) * x x✝) = 5 / 2 / ↑fn * (x x✝¹ * (fvec (4 * fK + 1) x✝¹ * fvec (4 * fK + 1) x✝) * x x✝ + flam * (x x✝¹ * (fvec (4 * fK + 2) x✝¹ * fvec (4 * fK + 2) x✝) * x x✝))
    simp [fvec, fplant]; /-> ⊢ x x✝¹ * (5 / 2 / ↑fn * (1 + flam * (fphi (fcol x✝¹) * fphi (fcol x✝))) * x x✝) = 5 / 2 / ↑fn * (x x✝¹ * x x✝ + flam * (x x✝¹ * (fphi (fcol x✝¹) * fphi (fcol x✝)) * x x✝)) -/ ring
  simp only [fmain, form_add, form_sum] at h
  rw [sum_congr rfl a, sum_sub_distrib, ← mul_sum, sum_cls, form_unit, form_unit, form_unit] at h
  --> h : 0 ≤ form fM (Z x) (fW e) + Z x (4 * fK) * (fsign e * fcuts) * Z x (4 * fK) + Z x (4 * fK + 1) * (-fsign e * (5 / 2 / ↑fn)) * Z x (4 * fK + 1) + Z x (4 * fK + 2) * (-fsign e * (5 / 2 / ↑fn) * flam) * Z x (4 * fK + 2) + (fsign e * ∑ i, dot fn (ramp fa fn ↑i) x * dot fn (fp (fcls ↑i)) x - ∑ x_1 ∈ range fK, fR e x_1 x_1 * (dot fn (fU x_1) x ^ 2 / ↑(fcount x_1)))
  · rw [b]; /-> ⊢ fsign e * (5 / 2 / ↑fn * (Z x (4 * fK + 1) ^ 2 + flam * Z x (4 * fK + 2) ^ 2) - fcuts * Z x (4 * fK) ^ 2 - …) + … ≤ form fM (Z x) (fW e) -/ linear_combination h
  --> h : 0 ≤ (form fM (Z x) (fW e) + Z x (4 * fK) * (fsign e * fcuts) * Z x (4 * fK) + Z x (4 * fK + 1) * (-fsign e * (5 / 2 / ↑fn)) * Z x (4 * fK + 1) + form fM (Z x) fun i j => funit (4 * fK + 2) (4 * fK + 2) i j (-fsign e * (5 / 2 / ↑fn) * flam)) + (fsign e * ∑ i, dot fn (ramp fa fn ↑i) x * dot fn (fp (fcls ↑i)) x - ∑ x_1 ∈ range fK, fR e x_1 x_1 * (dot fn (fU x_1) x ^ 2 / ↑(fcount x_1)))
  --> ⊢ 4 * fK + 2 < fM
  all_goals simp [fM]

theorem dom (he : e < 2) : Dom fn (fun i => fp (fcls i)) (ramp fa fn)
    (fun x => dot fn x (fun i => dot fn (fun j => 5 / 2 / fn * fplant (fcol i) (fcol j)) x) -
      fcuts * (𝔼 r : Fin fQ, x (fpick (4 * fK) r)) ^ 2) (pairs model fkinds fr (fsign e)) (fsign e) (feta e) := by
  refine ⟨fun x => form fM (Z x) (fW e), fun i j => fR e (fcls i) (fcls j), fslack, fun i => (Ok.forms e he).1 _ (cls_lt i),
    fun B _ x => ?_, fun _ => form_noise he, fun x h => ⟨form_le h, ?_⟩⟩
  --> B : ℕ;  x✝ : NeZero B;  x : Fin B → ℕ → ℝ
  --> ⊢ 𝔼 b, (fun x => form fM (Z x) (fW e)) (x b - 𝔼 a, x a) = 𝔼 b, (fun x => form fM (Z x) (fW e)) (x b) - (fun x => form fM (Z x) (fW e)) (𝔼 a, x a)
  · simp [form, Z, dot_sub, dot_expect, expect_sum_comm, sub_mul, mul_sub, expect_sub_distrib, ← mul_expect, ← expect_mul]
  --> x : ℕ → ℝ;  h : Cube x
  --> ⊢ fsign e * (… x - ∑ i, dot fn (ramp fa fn ↑i) x * dot fn ((fun i => fp (fcls i)) ↑i) x) + ∑ i, (fun i j => fR e (fcls ↑i) (fcls ↑j)) i i * dot fn (ramp fa fn ↑i) x ^ 2 + fslack ≤ (fun x => form fM (Z x) (fW e)) x + feta e
  · simp only [Z_leg (l := 4 * fK) (by simp)]
    --> ⊢ fsign e * (… - fcuts * Z x (4 * fK) ^ 2 - ∑ x_1, dot fn (ramp fa fn ↑x_1) x * dot fn (fp (fcls ↑x_1)) x) + ∑ x_1, fR e (fcls ↑x_1) (fcls ↑x_1) * dot fn (ramp fa fn ↑x_1) x ^ 2 + fslack ≤ form fM (Z x) (fW e) + feta e
    linarith [form_main (x := x) he, variance_le he h]

def design : Design model fg fcuts floss where
  a := fa
  N := fkinds
  w i j := fplant (fcol i) (fcol j)
  p i := fp (fcls i)
  r := fr
  pool := fpick (4 * fK)
  θ := ftheta
  η₁ := flost
  η₂ := (feta 0 + feta 1) / 2
  η' := (feta 0 - feta 1) / 2
  basic := by
    --> ⊢ 0 < model.Q ∧ 0 < model.n ∧ model.n % 2 = 0 ∧ 0 ≤ model.rate ∧ 0 ≤ fcuts ∧ 0 < ftheta ∧ flost + (feta 0 + feta 1) / 2 + 15 * ftheta * ↑model.n ≤ floss
    obtain ⟨a, b, c, d, -⟩ := Ok.signs
    --> a : fn % 2 = 0;  b : 0 ≤ frate;  c : 0 ≤ fcuts;  d : 0 < ftheta
    exact ⟨Ok.basic.1, Ok.basic.2.1, a, b, c, d, le_rfl⟩
  w0 i j := (Ok.ker.2.2.2 _ (col_lt i) _ (col_lt j)).1.le
  w1 := by simp [fplant, expect_add_distrib, ← mul_expect, phi_mean]
  symm i j := by unfold fplant; /-> ⊢ 1 + flam * (fphi (fcol i) * fphi (fcol j)) = 1 + flam * (fphi (fcol j) * fphi (fcol i)) -/ ring
  inv i j h := by simp only [fcol, h]
  quiet := ⟨kernel, quiet, by simp only [kernel, col_eq, implies_true]⟩
  p0 _ _ := p_nonneg
  early i hi j hj h := by
    --> ⊢ j < i ∧ model.kid i ≠ 0
    have k := (Ok.cls i hi).1
    --> k : fcls i < fK
    obtain ⟨a, -, -, b | b⟩ := Ok.bounds j hj _ k
    --> a : fp (fcls i) j ≤ fpmax (fcls i) (fcls j);  b : j < fstart (fcls i)
    · exact ⟨by have := Ok.start i hi _ k; simp at this; omega, fun e : fhas _ = 0 => h (by simp [fp, fP, e])⟩
    --> a : fp (fcls i) j ≤ fpmax (fcls i) (fcls j);  b : fpmax (fcls i) (fcls j) ≤ 0
    · exact absurd ((a.trans b).antisymm p_nonneg) h
  parent _ := parent_law
  lost O _ ε s hs := by
    --> ⊢ ∑ i, ∑ j, 𝔼 ω, max (used fa (fun x1 x2 => fp (fcls ↑x1) ↑x2) s ω i j - 2 * (5 / 2 / ↑model.n * fplant (fcol ↑i) (fcol ↑j))) 0 ≤ flost
    simp only [flost, sum_count]
    --> ⊢ ∑ x, ∑ x_1, 𝔼 i, max (used fa (fun x1 x2 => fp (fcls ↑x1) ↑x2) s i x x_1 - 2 * (5 / 2 / ↑fn * fplant (fcol ↑x) (fcol ↑x_1))) 0 ≤ ∑ i, ∑ i_1, ftail (fcls ↑i) (fcls ↑i_1)
    exact sum_le_sum fun i _ => sum_le_sum fun j _ => lost_le hs i j
  kinds := by
    --> ⊢ Kinds model fkinds fcuts fg fr (fpick (4 * fK))
    obtain ⟨a, b, c⟩ := Ok.kinds
    --> a : 8 ≤ fkinds;  b : ∀ t < 8, ftype t = t
    --> c : ∀ k < fkinds, (ftype k < 2 ∨ 0 ≤ fr k) ∧ ∀ j < 2, flaw k j ≤ 4 * fK ∧ flaw k j % 4 < 2
    refine ⟨fun F => ?_, fun t h => ⟨b t h, by funext; simp [fleg, flaw, h]⟩, fun k h => (c k h).1⟩
    --> F : ℕ → ℝ  ⊢ model.rate * 𝔼 x, F (model.kind ↑x) = dot fkinds fr F + fcuts * dot 8 fg F
    have e : {k ∈ range fkinds | k < 8} = range 8 := by ext; simp; /-> ⊢ a✝ < 8 → a✝ < fkinds -/ omega
    simp [kind_law, dot, fr, sub_mul, mul_sum, mul_assoc, ← sum_filter, e]
  dom e h := by
    --> ⊢ Dom model.n (fun i => fp (fcls i)) (ramp fa model.n) (fun x => (dot model.n x fun i => dot model.n (fun x => 5 / 2 / ↑model.n * fplant (fcol i) (fcol x)) x) - fcuts * (𝔼 i, x (fpick (4 * fK) ↑i)) ^ 2) (pairs model fkinds fr e) e ((feta 0 + feta 1) / 2 + e * ((feta 0 - feta 1) / 2))
    obtain rfl | rfl := eq_or_eq_neg_of_abs_eq h
    --> e : ℕ;  h : |1| = 1
    --> ⊢ Dom model.n (fun i => fp (fcls i)) (ramp fa model.n) … (pairs model fkinds fr 1) 1 ((feta 0 + feta 1) / 2 + 1 * ((feta 0 - feta 1) / 2))
    · rw [show (_ + _ : ℝ) = feta 0 by ring]; /-> ⊢ Dom model.n (fun i => fp (fcls i)) (ramp fa model.n) … (pairs model fkinds fr 1) 1 (feta 0) -/ exact dom two_pos
    --> e : ℕ;  h : |(-1)| = 1
    --> ⊢ Dom model.n (fun i => fp (fcls i)) (ramp fa model.n) … (pairs model fkinds fr (-1)) (-1) ((feta 0 + feta 1) / 2 + -1 * ((feta 0 - feta 1) / 2))
    · rw [show (_ + _ : ℝ) = feta 1 by ring]; /-> ⊢ Dom model.n (fun i => fp (fcls i)) (ramp fa model.n) … (pairs model fkinds fr (-1)) (-1) (feta 1) -/ exact dom one_lt_two

theorem upper {u U : ℝ} (hg : Gadget fg0 fg) (hb : model.Bound u) (U0 : 0 ≤ U) (hU : u + fextra ≤ U * fn) : Upper U :=
  design.upper (hg.trade fun t h => Ok.basic.2.2.2.2 t (mem_range.1 h)) hb U0 hU

end
end F

end

section -- G.Law


/-! Finitely supported probability laws, as functionals. -/

namespace G
open Finset
open scoped NNReal BigOperators
noncomputable section

structure Law (α : Type) where
  int : (α → ℝ) → ℝ
  one : int (fun _ => 1) = 1
  fin : ∃ (ι : Type) (_ : Fintype ι) (w : ι → ℝ≥0) (x : ι → α), ∀ f, int f = ∑ i, w i * f (x i)

variable {α β ι : Type} {n : ℕ}

attribute [coe] Law.int
instance : CoeFun (Law α) fun _ => (α → ℝ) → ℝ := ⟨Law.int⟩

@[simps] def dirac (a : α) : Law α := ⟨fun f => f a, rfl, Unit, inferInstance, 1, fun _ => a, by simp⟩

@[simps] def unif (α : Type) [Fintype α] [Nonempty α] : Law α :=
  ⟨fun f => 𝔼 a, f a, by simp, α, inferInstance, fun _ => (Fintype.card α)⁻¹, id,
    by simp [expect_eq_sum_div_card, div_eq_inv_mul, mul_sum]⟩

namespace Law
variable (M : Law α) (N : Law β) (f g : α → ℝ) (c : ℝ)

@[ext] lemma ext {M N : Law α} (h : ∀ f, M f = N f) : M = N := by
  cases M; cases N; congr; /-> int✝¹ : (α → ℝ) → ℝ;  one✝¹ : (int✝¹ fun x => 1) = 1;  fin✝¹ : ∃ ι x w x_1, ∀ (f : α → ℝ), int✝¹ f = ∑ i, ↑(w i) * f (x_1 i);  int✝ : (α → ℝ) → ℝ;  one✝ : (int✝ fun x => 1) = 1;  fin✝ : ∃ ι x w x_1, ∀ (f : α → ℝ), int✝ f = ∑ i, ↑(w i) * f (x_1 i);  h : ∀ (f : α → ℝ), ↑{ int := int✝¹, one := one✝¹, fin := fin✝¹ } f = ↑{ int := int✝, one := one✝, fin := fin✝ } f  ⊢ int✝¹ = int✝ -/ exact funext h

lemma const_mul : M (fun a => c * f a) = c * M f := by
  obtain ⟨ι, _, w, x, h⟩ := M.fin; simp [h, mul_sum, mul_left_comm]

lemma mul_const : M (fun a => f a * c) = M f * c := by simp only [mul_comm _ c, const_mul]

lemma div_const : M (fun a => f a / c) = M f / c := M.mul_const f _

@[simp] lemma const : M (fun _ => c) = c := by simpa [M.one] using M.mul_const (fun _ => 1) c

lemma add : M (fun a => f a + g a) = M f + M g := by
  obtain ⟨ι, _, w, x, h⟩ := M.fin; simp [h, mul_add, sum_add_distrib]

lemma neg : M (fun a => -f a) = -M f := by simpa using M.const_mul f (-1)

lemma sub : M (fun a => f a - g a) = M f - M g := by simp only [sub_eq_add_neg, add, neg]

lemma sum (s : Finset ι) (f : ι → α → ℝ) : M (fun a => ∑ i ∈ s, f i a) = ∑ i ∈ s, M (f i) := by
  induction s using Finset.cons_induction <;> simp [add, *]

/-- All of linearity, for `simp`. -/
def lin := And.intro M.add <| And.intro M.sub <| And.intro M.neg <| And.intro M.const <|
  And.intro M.const_mul <| And.intro M.mul_const M.div_const

lemma comm (f : α → β → ℝ) : M (fun a => N fun b => f a b) = N fun b => M fun a => f a b := by
  obtain ⟨ι, _, w, x, h⟩ := M.fin; simp [h, sum, const_mul]

lemma linear {L : (β → ℝ) → ℝ} (hL : IsLinearMap ℝ L) (f : α → β → ℝ) :
    L (fun b => M fun a => f a b) = M fun a => L (f a) := by
  obtain ⟨ι, _, w, x, h⟩ := M.fin
  --> ι : Type;  w✝ : Fintype ι;  w : ι → ℝ≥0;  x : ι → α;  h : ∀ (f : α → ℝ), ↑M f = ∑ i, ↑(w i) * f (x i)
  simpa [h, hL.2, sum_fn] using map_sum hL.mk' (fun i => (w i : ℝ) • f (x i)) univ

@[simps] def bind (T : α → Law β) : Law β := ⟨fun f => M fun a => T a f, by simp, by
  --> ⊢ ∃ ι x w x_1, ∀ (f : β → ℝ), (↑M fun a => ↑(T a) f) = ∑ i, ↑(w i) * f (x_1 i)
  obtain ⟨ι, _, w, x, h⟩ := M.fin
  --> w✝ : Fintype ι;  w : ι → ℝ≥0;  x : ι → α;  h : ∀ (f : α → ℝ), ↑M f = ∑ i, ↑(w i) * f (x i)
  choose κ _ v y h' using fun a => (T a).fin
  --> κ : α → Type;  x✝ : (a : α) → Fintype (κ a);  v : (a : α) → κ a → ℝ≥0;  y : (a : α) → κ a → β
  --> h' : ∀ (a : α) (f : β → ℝ), ↑(T a) f = ∑ i, ↑(v a i) * f (y a i)
  exact ⟨Σ i, κ (x i), inferInstance, fun i => w i.1 * v _ i.2, fun i => y _ i.2,
    by simp [h, h', Fintype.sum_sigma, mul_sum, mul_assoc]⟩⟩

@[simps] def map (g : α → β) : Law β :=
  ⟨fun f => M fun a => f (g a), M.one, (M.bind fun a => dirac (g a)).fin⟩

@[simps] def prod : Law (α × β) :=
  ⟨fun f => M fun a => N fun b => f (a, b), by simp, (M.bind fun a => N.map (a, ·)).fin⟩

variable {f g c}

@[gcongr] lemma mono (H : ∀ a, f a ≤ g a) : M f ≤ M g := by
  obtain ⟨ι, _, w, x, h⟩ := M.fin; simp only [h]; gcongr; /-> ι : Type;  w✝ : Fintype ι;  w : ι → ℝ≥0;  x : ι → α;  h : ∀ (f : α → ℝ), ↑M f = ∑ i, ↑(w i) * f (x i);  i : ι;  a✝ : i ∈ univ  ⊢ f (x i) ≤ g (x i) -/ apply H

lemma le (h : ∀ a, f a ≤ c) : M f ≤ c := by simpa using M.mono h

lemma ge (h : ∀ a, c ≤ f a) : c ≤ M f := by simpa using M.mono h

lemma abs_int : |M f| ≤ M fun a => |f a| :=
  abs_le'.2 ⟨M.mono fun _ => le_abs_self _, M.neg f ▸ M.mono fun _ => neg_le_abs _⟩

lemma bound (h : ∀ a, |f a| ≤ c) : |M f| ≤ c := M.abs_int.trans (M.le h)

lemma lip (h : ∀ a, |f a - g a| ≤ c) : |M f - M g| ≤ c := M.sub f g ▸ M.bound h

lemma jensen {s : Set ℝ} {φ : ℝ → ℝ} (hφ : ConvexOn ℝ s φ) (hf : ∀ a, f a ∈ s) :
    φ (M f) ≤ M fun a => φ (f a) := by
  obtain ⟨ι, _, w, x, h⟩ := M.fin
  --> ι : Type;  w✝ : Fintype ι;  w : ι → ℝ≥0;  x : ι → α;  h : ∀ (f : α → ℝ), ↑M f = ∑ i, ↑(w i) * f (x i)
  rw [h, h]
  -- Instance search would go through étale algebras, which are slow to replay.
  --> ⊢ φ (∑ i, ↑(w i) * f (x i)) ≤ ∑ i, ↑(w i) * φ (f (x i))
  have : IsStrictOrderedModule ℝ ℝ := IsStrictOrderedRing.toIsStrictOrderedModule
  exact hφ.map_sum_le (by simp) (by simpa using (h fun _ => 1).symm) fun _ _ => hf _

lemma sq_le (f : α → ℝ) : M f ^ 2 ≤ M fun a => f a ^ 2 := M.jensen even_two.convexOn_pow (by simp)

end Law

open Classical in
def ind (s a : α) : ℝ := if a = s then 1 else 0

lemma abs_ind (s a : α) : |ind s a| ≤ 1 := by unfold ind; /-> ⊢ |if a = s then 1 else 0| ≤ 1 -/ split_ifs <;> simp

lemma Law.eq_sum [Fintype α] (M : Law α) (f) : M f = ∑ s, f s * M (ind s) := by
  classical simp [← const_mul, ← sum, ind]

/-- The product of laws. -/
def tensor : ∀ {n}, (Fin n → Law α) → Law (Fin n → α)
  | 0, _ => dirac ![]
  | _ + 1, m => (m 0).bind fun a => (tensor fun j => m j.succ).map (Matrix.vecCons a)

abbrev iid (n : ℕ) (M : Law α) : Law (Fin n → α) := tensor fun _ => M

lemma tensor_prod (m : Fin n → Law α) (f : Fin n → α → ℝ) :
    tensor m (fun s => ∏ j, f j (s j)) = ∏ j, m j (f j) := by
  induction n <;> simp [tensor, Fin.prod_univ_succ, Law.lin, *]

lemma tensor_map (m : Fin n → Law α) (e : α → β) :
    (tensor fun j => (m j).map e) = (tensor m).map (e ∘ ·) := by
  induction n <;> ext <;> simp [tensor, Matrix.vecCons, Fin.comp_cons, Matrix.empty_eq, *]

/-! Convolution. -/

variable {A : Type} [AddCommMonoid A]

instance : CommMonoid (Law A) where
  mul M N := M.bind fun a => N.map (a + ·)
  one := dirac 0
  mul_assoc _ _ _ := by ext; /-> f✝ : A → ℝ  ⊢ ↑(x✝² * x✝¹ * x✝) f✝ = ↑(x✝² * (x✝¹ * x✝)) f✝ -/ simp [HMul.hMul, add_assoc]
  one_mul M := Law.ext fun f => congrArg M (by simp)
  mul_one M := Law.ext fun f => congrArg M (funext fun a => congrArg f (add_zero a))
  mul_comm M N := Law.ext fun f => (M.comm N _).trans (by simp [HMul.hMul, add_comm])

lemma mul_def (M N : Law A) : M * N = M.bind fun a => N.map (a + ·) := rfl

@[simp] lemma one_int (f) : (1 : Law A) f = f 0 := rfl

lemma pow_map (M : Law α) (t : α → A) (R : ℕ) : M.map t ^ R = (iid R M).map fun b => ∑ r, t (b r) := by
  induction R <;> ext <;> simp [tensor, pow_succ', mul_def, Fin.sum_univ_succ, *]

def Le (Φ : A → ℝ) (M N : Law A) (ε : ℝ) : Prop := ∀ H, M (fun q => Φ (H + q)) ≤ N (fun q => Φ (H + q)) + ε

variable {Φ : A → ℝ} {M N M' N' : Law A} {ε ε' : ℝ}

lemma Le.mul (h : Le Φ M N ε) (h' : Le Φ M' N' ε') : Le Φ (M * M') (N * N') (ε + ε') := fun H => by
  --> ⊢ (↑(M * M') fun q => Φ (H + q)) ≤ (↑(N * N') fun q => Φ (H + q)) + (ε + ε')
  have a := M.mono fun q => h' (H + q)
  --> a : (↑M fun q => ↑M' fun q_1 => Φ (H + q + q_1)) ≤ ↑M fun q => (↑N' fun q_1 => Φ (H + q + q_1)) + ε'
  have b := N'.mono fun q => h (H + q)
  --> b : (↑N' fun q => ↑M fun q_1 => Φ (H + q + q_1)) ≤ ↑N' fun q => (↑N fun q_1 => Φ (H + q + q_1)) + ε
  simp only [Law.lin, N'.comm M, N'.comm N, mul_def, Law.bind_int, Law.map_int, ← add_assoc,
    add_right_comm H] at a b ⊢
  --> a : (↑M fun q => ↑M' fun q_1 => Φ (H + q + q_1)) ≤ (↑M fun a => ↑N' fun q => Φ (H + a + q)) + ε'
  --> b : (↑M fun b => ↑N' fun a => Φ (H + b + a)) ≤ (↑N fun b => ↑N' fun a => Φ (H + b + a)) + ε
  --> ⊢ (↑M fun a => ↑M' fun a_1 => Φ (H + a + a_1)) ≤ (↑N fun a => ↑N' fun a_1 => Φ (H + a + a_1)) + ε + ε'
  linarith

lemma Le.pow (h : Le Φ M N ε) (R : ℕ) : Le Φ (M ^ R) (N ^ R) (R * ε) := by
  induction R with
  --> ⊢ Le Φ (M ^ 0) (N ^ 0) (↑0 * ε)
  | zero => simp [Le]
  --> ih : Le Φ (M ^ R) (N ^ R) (↑R * ε)  ⊢ Le Φ (M ^ (R + 1)) (N ^ (R + 1)) (↑(R + 1) * ε)
  | succ R ih => simpa [pow_succ, add_mul] using ih.mul h

end
end G

end

section -- G.Lse


/-! Free energies and exponential tilts, and their expansions to first order. -/

namespace G.Law
open Real
noncomputable section

variable {α β : Type} (M : Law α) (T : α → Law β) (f g : α → ℝ) (c : ℝ)

def lse : ℝ := log (M fun a => exp (f a))

lemma exp_le : exp (M f) ≤ M fun a => exp (f a) := M.jensen convexOn_exp (by simp)

lemma exp_lse : exp (M.lse f) = M fun a => exp (f a) := exp_log ((exp_pos _).trans_le (M.exp_le f))

lemma le_lse : M f ≤ M.lse f := exp_le_exp.1 (M.exp_lse f ▸ M.exp_le f)

lemma lse_le : M.lse f + 1 ≤ M fun a => exp (f a) := M.exp_lse f ▸ add_one_le_exp _

@[simp] lemma lse_const : M.lse (fun _ => c) = c := by simp [lse]

lemma lse_sub : M.lse (fun a => f a - c) = M.lse f - c := exp_injective (by simp [exp_sub, exp_lse, lin])

lemma lse_bind (f) : (M.bind T).lse f = M.lse fun a => (T a).lse f := exp_injective (by simp [exp_lse])

lemma lse_map (e : α → β) (f) : (M.map e).lse f = M.lse fun a => f (e a) := rfl

def tilt : Law α := ⟨fun f => M fun a => exp (g a - M.lse g) * f a, by simp [← exp_lse, lse_sub], by
  --> ⊢ ∃ ι x w x_1, ∀ (f : α → ℝ), (↑M fun a => rexp (g a - M.lse g) * f a) = ∑ i, ↑(w i) * f (x_1 i)
  obtain ⟨ι, _, w, x, h⟩ := M.fin
  --> ι : Type;  w✝ : Fintype ι;  w : ι → NNReal;  x : ι → α
  --> h : ∀ (f : α → ℝ), ↑M f = ∑ i, ↑(w i) * f (x i)
  exact ⟨ι, ‹_›, fun i => w i * ‖exp (g (x i) - M.lse g)‖₊, x, by simp [h, mul_assoc]⟩⟩

lemma lse_tilt : (M.tilt g).lse f = M.lse (g + f) - M.lse g := by
  rw [← lse_sub, lse, lse]; /-> ⊢ log (↑(M.tilt g) fun a => rexp (f a)) = log (↑M fun a => rexp ((g + f) a - M.lse g)) -/ simp [tilt, ← exp_add, sub_add_eq_add_sub]

lemma tilt_tilt : (M.tilt g).tilt f = M.tilt (g + f) := by
  ext; rw [tilt]; simp only [lse_tilt]; simp [tilt, ← mul_assoc, ← exp_add]; congr; ext; congr 2; /-> x✝ : α  ⊢ g x✝ - M.lse g + (f x✝ - (M.lse (g + f) - M.lse g)) = g x✝ + f x✝ - M.lse (g + f) -/ ring

lemma tilt_bind (g) : (M.bind T).tilt g = (M.tilt fun a => (T a).lse g).bind fun a => (T a).tilt g := by
  ext; /-> ⊢ ↑((M.bind T).tilt g) f✝ = ↑((M.tilt fun a => (T a).lse g).bind fun a => (T a).tilt g) f✝ -/ simp [tilt, lse_bind, ← const_mul, ← mul_assoc, ← exp_add]

lemma tilt_map (e : α → β) (g) : (M.map e).tilt g = (M.tilt fun a => g (e a)).map e := rfl

def cov : ℝ := M (fun a => f a * g a) - M f * M g

lemma cov_comm : M.cov f g = M.cov g f := by simp [cov, mul_comm]

lemma cov_eq : M.cov f g = M fun a => (f a - M f) * g a := by simp [cov, sub_mul, lin]

lemma var_eq : M.cov f f = M fun a => (f a - M f) ^ 2 := by simp [cov_eq, sq, mul_sub, lin]

lemma cov_int (f : β → α → ℝ) (N : Law β) : M.cov (fun a => N (f · a)) g = N fun b => M.cov (f b) g := by
  simp only [cov, ← mul_const, M.comm N, sub]

lemma cov_mul : M.cov (fun a => c * f a) g = c * M.cov f g := by simp [cov, mul_assoc, lin, mul_sub]

variable {f g c} {d h θ : ℝ}

@[gcongr] lemma lse_mono (H : ∀ a, f a ≤ g a) : M.lse f ≤ M.lse g := by
  rw [← exp_le_exp, exp_lse, exp_lse]; gcongr; /-> a : α  ⊢ f a ≤ g a -/ apply H

lemma lse_lip (H : ∀ a, |f a - g a| ≤ c) : |M.lse f - M.lse g| ≤ c := by
  simp only [abs_sub_le_iff, sub_le_comm (c := c)] at H ⊢
  --> H : ∀ (a : α), f a - c ≤ g a ∧ g a - c ≤ f a  ⊢ M.lse f - c ≤ M.lse g ∧ M.lse g - c ≤ M.lse f
  simp only [← lse_sub]
  --> ⊢ (M.lse fun a => f a - c) ≤ M.lse g ∧ (M.lse fun a => g a - c) ≤ M.lse f
  exact ⟨M.lse_mono fun a => (H a).1, M.lse_mono fun a => (H a).2⟩

lemma lse_bound (H : ∀ a, |f a| ≤ c) : |M.lse f| ≤ c := by
  simpa using M.lse_lip (g := fun _ => 0) (by simpa)

lemma lse_mul (h0 : 0 ≤ θ) (h1 : θ ≤ 1) (f : α → ℝ) : M.lse (fun a => θ * f a) ≤ θ * M.lse f := by
  rw [← exp_le_exp]
  --> ⊢ rexp (M.lse fun a => θ * f a) ≤ rexp (θ * M.lse f)
  simpa [mul_comm θ, exp_mul, exp_lse, lin] using M.jensen (concaveOn_rpow h0 h1).neg fun a => exp_nonneg (f a)

lemma tilt_le (hg : ∀ a, |g a| ≤ c) (hf : ∀ a, 0 ≤ f a) : M.tilt g f ≤ exp (c + c) * M f := by
  rw [← const_mul]
  --> ⊢ ↑(M.tilt g) f ≤ ↑M fun a => rexp (c + c) * f a
  refine M.mono fun a => mul_le_mul_of_nonneg_right (exp_le_exp.2 ?_) (hf a)
  --> a : α  ⊢ g a - M.lse g ≤ c + c
  grw [le_abs_self (_ - _), abs_sub, hg, M.lse_bound hg]

lemma le_tilt (hg : ∀ a, |g a| ≤ c) (hf : ∀ a, 0 ≤ f a) : M f ≤ exp (c + c) * M.tilt g f := by
  refine le_of_eq_of_le ?_ (tilt_le (g := -g) _ (by simpa) hf)
  --> ⊢ ↑M f = ↑((M.tilt g).tilt (-g)) f
  rw [tilt_tilt]; /-> ⊢ ↑M f = ↑(M.tilt (g + -g)) f -/ simp [tilt, lse]

lemma lse_lip_int (hf : ∀ a, |f a| ≤ c) (hg : ∀ a, |g a| ≤ c) :
    |M.lse f - M.lse g| ≤ exp (c + c) * M fun a => |f a - g a| := by
  wlog h : M.lse g ≤ M.lse f
  --> this : ∀ {α : Type} (M : Law α) {f g : α → ℝ} {c : ℝ}, (∀ (a : α), |f a| ≤ c) → (∀ (a : α), |g a| ≤ c) → M.lse g ≤ M.lse f → |M.lse f - M.lse g| ≤ rexp (c + c) * ↑M fun a => |f a - g a|
  --> h : ¬M.lse g ≤ M.lse f
  · simpa [abs_sub_comm] using this M hg hf (le_of_not_ge h)
  --> M✝ : Law α✝;  f✝ g✝ : α✝ → ℝ;  h : M.lse g ≤ M.lse f
  grw [← M.tilt_le hf (by simp), ← abs_int, ← le_abs_self (M.tilt f _), abs_of_nonneg (sub_nonneg.2 h)]
  --> ⊢ M.lse f - M.lse g ≤ ↑(M.tilt f) fun a => f a - g a
  have := (M.tilt f).le_lse (g - f)
  --> this : ↑(M.tilt f) (g - f) ≤ (M.tilt f).lse (g - f)
  rw [lse_tilt, add_sub_cancel, Pi.sub_def] at this
  --> this : (↑(M.tilt f) fun i => g i - f i) ≤ M.lse g - M.lse f
  rw [sub] at this ⊢
  --> this : ↑(M.tilt f) g - ↑(M.tilt f) f ≤ M.lse g - M.lse f
  --> ⊢ M.lse f - M.lse g ≤ ↑(M.tilt f) f - ↑(M.tilt f) g
  linarith

lemma cov_bound (hf : ∀ a, |f a| ≤ c) (hg : ∀ a, |g a| ≤ d) : |M.cov f g| ≤ (c + c) * d := by
  rw [cov_eq]
  --> ⊢ |↑M fun a => (f a - ↑M f) * g a| ≤ (c + c) * d
  refine M.bound fun a => ?_
  --> a : α  ⊢ |(f a - ↑M f) * g a| ≤ (c + c) * d
  have := (abs_nonneg _).trans (hf a)
  --> this : 0 ≤ c
  grw [abs_mul, abs_sub, hf, M.bound hf, hg]

lemma lse_taylor (h1 : h ≤ 1 / 2) (hg : ∀ a, |g a| ≤ h) : |M.lse g - M g| ≤ h ^ 2 := by
  have := M.le fun a => le_of_abs_le <| (abs_exp_sub_one_sub_id_le (x := g a) (by linarith [hg a])).trans
    (sq_le_sq.2 ((hg a).trans (le_abs_self h)))
  --> this : (↑M fun a => rexp (g a) - 1 - g a) ≤ h ^ 2
  simp only [lin] at this
  --> this : (↑M fun a => rexp (g a)) - 1 - ↑M g ≤ h ^ 2
  rw [abs_of_nonneg (sub_nonneg.2 (M.le_lse g))]
  --> ⊢ M.lse g - ↑M g ≤ h ^ 2
  linarith [M.lse_le g]

lemma tilt_taylor (h1 : h ≤ 1 / 2) (hg : ∀ a, |g a| ≤ h) (hf : ∀ a, |f a| ≤ 1) :
    |M.tilt g f - (M f + M.cov g f)| ≤ 5 * h ^ 2 := by
  rw [cov_eq, ← add]
  --> ⊢ |↑(M.tilt g) f - ↑M fun a => f a + (g a - ↑M g) * f a| ≤ 5 * h ^ 2
  refine M.lip fun a => ?_
  --> a : α  ⊢ |rexp (g a - M.lse g) * f a - (f a + (g a - ↑M g) * f a)| ≤ 5 * h ^ 2
  have : |g a - M.lse g| ≤ h + h := by grw [abs_sub, hg, M.lse_bound hg]
  calc _ = |(exp (g a - M.lse g) - 1 - (g a - M.lse g) - (M.lse g - M g)) * f a| := by ring_nf
    _ ≤ _ := by
      grw [abs_mul, hf, abs_sub, M.lse_taylor h1 hg, abs_exp_sub_one_sub_id_le (by linarith), ← sq_abs, this]
      --> ⊢ ((h + h) ^ 2 + h ^ 2) * 1 ≤ 5 * h ^ 2
      linarith

/-- The susceptibility of a mixture of Gibbs measures with exponent `θ`. -/
def chi (θ : ℝ) (f g : β → ℝ) : ℝ := M (fun a => (T a).cov f g) + θ * M.cov (T · f) (T · g)

lemma chi_taylor {f g : β → ℝ} (θ1 : |θ| ≤ 1) (h0 : 0 < h) (h1 : h ≤ 1 / 2) (hg : ∀ a, |g a| ≤ h)
    (hf : ∀ a, |f a| ≤ 1) : |M.chi T θ g f| ≤
      |M.tilt (fun a => θ * (T a).lse g) (fun a => (T a).tilt g f) - M.bind T f| + 22 * h ^ 2 := by
  have t a := (T a).tilt_taylor h1 hg hf
  --> t : ∀ (a : α), |↑((T a).tilt g) f - (↑(T a) f + (T a).cov g f)| ≤ 5 * h ^ 2
  have a := M.tilt_taylor (g := fun a => θ * (T a).lse g) h1 (fun a => by grw [abs_mul, θ1, lse_bound _ hg, one_mul])
    fun a => ((T a).tilt g).bound hf
  --> a : |(↑(M.tilt fun a => θ * (T a).lse g) fun a => ↑((T a).tilt g) f) - ((↑M fun a => ↑((T a).tilt g) f) + M.cov (fun a => θ * (T a).lse g) fun a => ↑((T a).tilt g) f)| ≤ 5 * h ^ 2
  have b := M.lip t
  --> b : |(↑M fun a => ↑((T a).tilt g) f) - ↑M fun a => ↑(T a) f + (T a).cov g f| ≤ 5 * h ^ 2
  have c := M.cov_bound (f := fun a => θ * ((T a).lse g - T a g)) (c := h ^ 2)
    (fun a => by grw [abs_mul, θ1, lse_taylor _ h1 hg, one_mul]) fun a => ((T a).tilt g).bound hf
  --> c : |M.cov (fun a => θ * ((T a).lse g - ↑(T a) g)) fun a => ↑((T a).tilt g) f| ≤ (h ^ 2 + h ^ 2) * 1
  have d := M.cov_bound (f := fun a => θ * T a g) (g := fun a => (T a).tilt g f - T a f) (c := h) (d := 5 * h)
    (fun a => by grw [abs_mul, θ1, bound _ hg, one_mul]) fun a => by
      --> a : α  ⊢ |↑((T a).tilt g) f - ↑(T a) f| ≤ 5 * h
      have := abs_le.1 (t a)
      --> this : -(5 * h ^ 2) ≤ ↑((T a).tilt g) f - (↑(T a) f + (T a).cov g f) ∧ ↑((T a).tilt g) f - (↑(T a) f + (T a).cov g f) ≤ 5 * h ^ 2
      have := abs_le.1 ((T a).cov_bound hg hf)
      --> this : -((h + h) * 1) ≤ (T a).cov g f ∧ (T a).cov g f ≤ (h + h) * 1
      rw [abs_le]; /-> ⊢ -(5 * h) ≤ ↑((T a).tilt g) f - ↑(T a) f ∧ ↑((T a).tilt g) f - ↑(T a) f ≤ 5 * h -/ constructor <;> nlinarith
  --> d : |M.cov (fun a => θ * ↑(T a) g) fun a => ↑((T a).tilt g) f - ↑(T a) f| ≤ (h + h) * (5 * h)
  simp only [chi, cov, mul_sub, sub_mul, mul_assoc, lin, bind_int, abs_le] at a b c d ⊢
  --> a : -(5 * h ^ 2) ≤ … - ((↑M fun a => ↑((T a).tilt g) f) + ((θ * ↑M fun a => (T a).lse g * ↑((T a).tilt g) f) - θ * ((↑M fun a => (T a).lse g) * ↑M fun a => ↑((T a).tilt g) f))) ∧ (↑(M.tilt fun a => θ * (T a).lse g) fun a => ↑((T a).tilt g) f) - ((↑M fun a => ↑((T a).tilt g) f) + ((θ * ↑M fun a => (T a).lse g * ↑((T a).tilt g) f) - θ * ((↑M fun a => (T a).lse g) * ↑M fun a => ↑((T a).tilt g) f))) ≤ 5 * h ^ 2
  --> b : -(5 * h ^ 2) ≤ (↑M fun a => ↑((T a).tilt g) f) - ((↑M fun a => ↑(T a) f) + ((↑M fun a => ↑(T a) fun a => g a * f a) - ↑M fun a => ↑(T a) g * ↑(T a) f)) ∧ (↑M fun a => ↑((T a).tilt g) f) - ((↑M fun a => ↑(T a) f) + ((↑M fun a => ↑(T a) fun a => g a * f a) - ↑M fun a => ↑(T a) g * ↑(T a) f)) ≤ 5 * h ^ 2
  --> ⊢ (long)
  clear t θ1 hg hf
  grind

lemma var_le_chi (θ1 : θ ≤ 1) (f : β → ℝ) : θ * (M.bind T).cov f f ≤ M.chi T θ f f := by
  have : 0 ≤ M fun a => (T a).cov f f := M.ge fun a => var_eq .. ▸ ge _ fun _ => sq_nonneg _
  simp only [chi, cov, lin, bind_int] at this ⊢
  --> this : 0 ≤ (↑M fun a => ↑(T a) fun a => f a * f a) - ↑M fun a => ↑(T a) f * ↑(T a) f
  --> ⊢ θ * ((↑M fun a => ↑(T a) fun a => f a * f a) - (↑M fun a => ↑(T a) f) * ↑M fun a => ↑(T a) f) ≤ ((↑M fun a => ↑(T a) fun a => f a * f a) - ↑M fun a => ↑(T a) f * ↑(T a) f) + θ * ((↑M fun a => ↑(T a) f * ↑(T a) f) - (↑M fun a => ↑(T a) f) * ↑M fun a => ↑(T a) f)
  nlinarith

/-- Nearly uncorrelated functions are nearly uncorrelated with any other function. -/
lemma cov_le_chi {ι : Type} (μ : Law ι) (X : ι → β → ℝ) {Y : β → ℝ} (hY : ∀ a, |Y a| ≤ 1) (θ0 : 0 < θ)
    (θ1 : θ ≤ 1) (d0 : 0 < d) :
    μ (fun i => |(M.bind T).cov (X i) Y|) ≤ d + (μ fun j => μ fun i => |M.chi T θ (X i) (X j)|) / θ / d := by
  have this (x : ℝ) : ∃ s : ℝ, |s| = 1 ∧ |x| = s * x := by
    rcases abs_choice x with h | h
    --> h : |x| = x
    exacts [⟨1, by simp [h]⟩, ⟨-1, by simp [h]⟩]
  choose s s1 hs using fun i => this ((M.bind T).cov (X i) Y)
  --> s : ι → ℝ;  s1 : ∀ (i : ι), |s i| = 1
  --> hs : ∀ (i : ι), |(M.bind T).cov (X i) Y| = s i * (M.bind T).cov (X i) Y
  simp only [hs, ← cov_mul, ← cov_int]
  --> ⊢ (M.bind T).cov (fun a => ↑μ fun x => s x * X x a) Y ≤ …
  set S := fun a => μ fun i => s i * X i a
  --> ⊢ (M.bind T).cov S Y ≤ d + (↑μ fun j => ↑μ fun i => |M.chi T θ (X i) (X j)|) / θ / d
  have : M.chi T θ S S ≤ μ fun j => μ fun i => |M.chi T θ (X i) (X j)| := by
    have e g : M.chi T θ S g = μ fun i => s i * M.chi T θ (X i) g := by
      simp only [chi, S, (T _).comm μ, M.comm μ, cov_int, cov_mul, lin, mul_add, mul_left_comm _ θ]
    rw [e]
    --> ⊢ (↑μ fun i => s i * M.chi T θ (X i) S) ≤ ↑μ fun j => ↑μ fun i => |M.chi T θ (X i) (X j)|
    refine μ.mono fun j => le_of_abs_le ?_
    --> j : ι  ⊢ |s j * M.chi T θ (X j) S| ≤ ↑μ fun i => |M.chi T θ (X i) (X j)|
    grw [show M.chi T θ (X j) S = M.chi T θ S (X j) by simp only [chi, cov_comm], abs_mul, e, abs_int]
    --> ⊢ (|s j| * ↑μ fun a => |s a * M.chi T θ (X a) (X j)|) ≤ ↑μ fun i => |M.chi T θ (X i) (X j)|
    simp [s1]
  grw [← this, ← var_le_chi _ _ θ1, mul_div_cancel_left₀ _ θ0.ne', var_eq, cov_eq, ← div_const,
    ← sub_le_iff_le_add, ← sub]
  --> ⊢ (↑(M.bind T) fun a => (S a - ↑(M.bind T) S) * Y a - (S a - ↑(M.bind T) S) ^ 2 / d) ≤ d
  refine le _ fun a => ?_
  --> a : β  ⊢ (S a - ↑(M.bind T) S) * Y a - (S a - ↑(M.bind T) S) ^ 2 / d ≤ d
  grw [le_abs_self (_ * _), abs_mul, hY, ← sq_abs, sub_le_comm, le_div_iff₀ d0]
  --> ⊢ (|S a - ↑(M.bind T) S| * 1 - d) * d ≤ |S a - ↑(M.bind T) S| ^ 2
  nlinarith [sq_nonneg (|S a - M.bind T S| - d)]

end
end G.Law

end

section -- G.Pin


/-! Annealed pinning: any system is, up to a bounded error, a mixture of nearly independent ones. -/

namespace G
open Real Law
noncomputable section

lemma small {δ : ℝ} (f : ℝ → ℝ) (h : f 0 < δ) (hf : Continuous f := by fun_prop) :
    ∃ x > 0, x ≤ 1 / 2 ∧ f x < δ :=
  ((eventually_le_nhds one_half_pos).and ((hf.tendsto 0).eventually_lt_const h)).exists_gt

lemma var_le {α : Type} (M : Law α) {g x : Bool × α → ℝ} {x0 : ℝ} (hg : ∀ a, |g a| ≤ 1)
    (hx : ∀ a, x (false, a) = x0) :
    M (fun a => (x (true, a) - x0) ^ 2) ≤ 4 * (exp (1 + 1) * (((unif Bool).prod M).tilt g).cov x x) := by
  grw [var_eq, ← le_tilt _ hg fun _ => sq_nonneg _]
  --> ⊢ … ≤ 4 * ↑((unif Bool).prod M) fun x_1 => (x x_1 - ↑(((unif Bool).prod M).tilt g) x) ^ 2
  generalize tilt _ g x = m
  --> m : ℝ  ⊢ (↑M fun a => (x (true, a) - x0) ^ 2) ≤ 4 * ↑((unif Bool).prod M) fun x_1 => (x x_1 - m) ^ 2
  have : M (fun a => (x (true, a) - x0) ^ 2) ≤ M fun a => 2 * (x (true, a) - m) ^ 2 + 2 * (x0 - m) ^ 2 :=
    M.mono fun a => by nlinarith [sq_nonneg (x (true, a) + x0 - 2 * m)]
  simp [lin, hx, Finset.expect_eq_sum_div_card] at this ⊢
  --> this : (↑M fun a => (x (true, a) - x0) ^ 2) ≤ (2 * ↑M fun a => (x (true, a) - m) ^ 2) + 2 * (x0 - m) ^ 2
  --> ⊢ (↑M fun a => (x (true, a) - x0) ^ 2) ≤ 4 * (((↑M fun b => (x (true, b) - m) ^ 2) + (x0 - m) ^ 2) / 2)
  linarith

variable {C T : Type} (θ : ℝ) (W : Law C) (ρ ν : Law (C → ℝ)) (H f : C → ℝ) (μ : Law T) (X : T → C → ℝ)

/-- The free energy with a perturbation of law `ν`, annealed at the exponent `θ`. -/
def ann : ℝ := ν.lse fun q => θ * W.lse (H + q)

def mix : Law (Law C) := (ν.tilt fun q => θ * W.lse (H + q)).map fun q => W.tilt (H + q)

def gibbs : Law C := (mix θ W ν H).bind id

def inc : ℝ := ann θ W ν (H + f) - ann θ W ν H

lemma inc_eq : inc θ W ν H f = (mix θ W ν H).lse fun G => θ * G.lse f := by
  simp [inc, mix, ann, lse_map, lse_tilt, add_right_comm H f, mul_sub]
  --> ⊢ (ν.lse fun q => θ * W.lse (H + q + f)) = ν.lse ((fun q => θ * W.lse (H + q)) + fun a => θ * W.lse (H + a + f) - θ * W.lse (H + a))
  simp [Pi.add_def]

lemma gibbs_add : gibbs θ W ν (H + f) = ((mix θ W ν H).tilt fun G => θ * G.lse f).bind (·.tilt f) := by
  ext
  --> ⊢ ↑(gibbs θ W ν (H + f)) f✝ = ↑(((mix θ W ν H).tilt fun G => θ * G.lse f).bind fun x => x.tilt f) f✝
  simp [gibbs, mix, tilt_map, lse_tilt, tilt_tilt, add_right_comm H f, mul_sub]
  --> ⊢ (↑(ν.tilt fun q => θ * W.lse (H + q + f)) fun a => ↑(W.tilt (H + a + f)) f✝) = ↑(ν.tilt ((fun q => θ * W.lse (H + q)) + fun a => θ * W.lse (H + a + f) - θ * W.lse (H + a))) fun a => ↑(W.tilt (H + a + f)) f✝
  simp [Pi.add_def]

/-- Reveal the part `ρ` of the perturbation `ρ * ν`. -/
def reveal : Law (C → ℝ) := (ρ.tilt (inc θ W ν H)).map (H + ·)

lemma ann_mul : ann θ W (ρ * ν) H = ρ.lse fun p => ann θ W ν (H + p) := by
  simp [ann, mul_def, lse_bind, lse_map, add_assoc]

lemma reveal_eq : reveal θ W ρ ν H = (ρ.tilt fun p => ann θ W ν (H + p)).map (H + ·) := by
  unfold reveal inc; /-> ⊢ ((ρ.tilt fun f => ann θ W ν (H + f) - ann θ W ν H).map fun x => H + x) = … -/ simp [tilt, lse_sub]

lemma gibbs_mul : gibbs θ W (ρ * ν) H = (reveal θ W ρ ν H).bind (gibbs θ W ν) := by
  ext; /-> ⊢ ↑(gibbs θ W (ρ * ν) H) f✝ = ↑((reveal θ W ρ ν H).bind (gibbs θ W ν)) f✝ -/ simp [gibbs, mix, reveal_eq, ann, mul_def, tilt_bind, tilt_map, lse_map, add_assoc]

lemma inc_mul : inc θ W (ρ * ν) H f = (reveal θ W ρ ν H).lse (inc θ W ν · f) := by
  simp [inc, ann_mul, reveal_eq, lse_map, lse_tilt, add_right_comm H f]
  --> ⊢ (ρ.lse fun p => ann θ W ν (H + p + f)) = ρ.lse ((fun p => ann θ W ν (H + p)) + fun a => ann θ W ν (H + a + f) - ann θ W ν (H + a))
  simp [Pi.add_def]

/-- How much this moves the marginals. -/
def move : ℝ := μ fun a => (reveal θ W ρ ν H).cov (gibbs θ W ν · (X a)) (gibbs θ W ν · (X a))

variable {θ X}

lemma pigeon (hX : ∀ a c, |X a c| ≤ 1) (η : ℝ) (L : ℕ) (D : Law (C → ℝ))
    (h : 1 < L * η + D fun H => μ fun a => gibbs θ W (ρ ^ L) H (X a) ^ 2) :
    ∃ (l : ℕ) (D' : Law (C → ℝ)), D' (move θ W ρ (ρ ^ l) · μ X) ≤ η ∧
      ∀ f, D.lse (inc θ W (ρ ^ L) · f) = D'.lse (inc θ W (ρ * ρ ^ l) · f) := by
  induction L generalizing D with
  --> h : 1 < ↑0 * η + ↑D fun H => ↑μ fun a => ↑(gibbs θ W (ρ ^ 0) H) (X a) ^ 2
  --> ⊢ ∃ l D', … ∧ ∀ (f : C → ℝ), (D.lse fun x => inc θ W (ρ ^ 0) x f) = …
  | zero => exact h.not_ge (by simpa using D.le fun H => μ.le fun a => by simpa using bound _ (hX a)) |>.elim
  | succ L ih =>
    --> ih : ∀ (D : Law (C → ℝ)), (1 < ↑L * η + ↑D fun H => ↑μ fun a => ↑(gibbs θ W (ρ ^ L) H) (X a) ^ 2) → ∃ l D', (↑D' fun x => move θ W ρ (ρ ^ l) x μ X) ≤ η ∧ ∀ (f : C → ℝ), (D.lse fun x => inc θ W (ρ ^ L) x f) = D'.lse fun x => inc θ W (ρ * ρ ^ l) x f
    --> h : 1 < ↑(L + 1) * η + ↑D fun H => ↑μ fun a => ↑(gibbs θ W (ρ ^ (L + 1)) H) (X a) ^ 2
    --> ⊢ ∃ l D', … ∧ ∀ (f : C → ℝ), (D.lse fun x => inc θ W (ρ ^ (L + 1)) x f) = …
    rw [pow_succ'] at h ⊢
    --> h : 1 < ↑(L + 1) * η + ↑D fun H => ↑μ fun a => ↑(gibbs θ W (ρ * ρ ^ L) H) (X a) ^ 2
    --> ⊢ ∃ l D', … ∧ ∀ (f : C → ℝ), (D.lse fun x => inc θ W (ρ * ρ ^ L) x f) = …
    by_cases k : D (move θ W ρ (ρ ^ L) · μ X) ≤ η
    --> k : (↑D fun x => move θ W ρ (ρ ^ L) x μ X) ≤ η
    · exact ⟨L, D, k, fun _ => rfl⟩
    --> k : ¬(↑D fun x => move θ W ρ (ρ ^ L) x μ X) ≤ η
    refine (ih (D.bind (reveal θ W ρ (ρ ^ L))) ?_).imp fun l => .imp fun D' => .imp_right fun e f => ?_
    --> ⊢ 1 < ↑L * η + ↑(D.bind (reveal θ W ρ (ρ ^ L))) fun H => ↑μ fun a => ↑(gibbs θ W (ρ ^ L) H) (X a) ^ 2
    · simp [move, cov, gibbs_mul, lin, sq, μ.comm (reveal ..)] at h k ⊢
      --> h : 1 < (↑L + 1) * η + ↑D fun H => ↑μ fun a => (↑(reveal θ W ρ (ρ ^ L) H) fun a_1 => ↑(gibbs θ W (ρ ^ L) a_1) (X a)) * ↑(reveal θ W ρ (ρ ^ L) H) fun a_1 => ↑(gibbs θ W (ρ ^ L) a_1) (X a)
      --> k : (η + ↑D fun a => ↑μ fun a_1 => (↑(reveal θ W ρ (ρ ^ L) a) fun x => ↑(gibbs θ W (ρ ^ L) x) (X a_1)) * ↑(reveal θ W ρ (ρ ^ L) a) fun x => ↑(gibbs θ W (ρ ^ L) x) (X a_1)) < ↑D fun a => ↑(reveal θ W ρ (ρ ^ L) a) fun b => ↑μ fun a => ↑(gibbs θ W (ρ ^ L) b) (X a) * ↑(gibbs θ W (ρ ^ L) b) (X a)
      --> ⊢ 1 < ↑L * η + ↑D fun a => ↑(reveal θ W ρ (ρ ^ L) a) fun H => ↑μ fun a => ↑(gibbs θ W (ρ ^ L) H) (X a) * ↑(gibbs θ W (ρ ^ L) H) (X a)
      linarith
    --> l : ℕ;  D' : Law (C → ℝ)
    --> e : ∀ (f : C → ℝ), ((D.bind (reveal θ W ρ (ρ ^ L))).lse fun x => inc θ W (ρ ^ L) x f) = D'.lse fun x => inc θ W (ρ * ρ ^ l) x f
    --> f : C → ℝ
    · rw [← e]; /-> ⊢ (D.lse fun x => inc θ W (ρ * ρ ^ L) x f) = (D.bind (reveal θ W ρ (ρ ^ L))).lse fun x => inc θ W (ρ ^ L) x f -/ simp only [inc_mul, lse_bind]

variable {h : ℝ} {f}

lemma abs_inc (θ1 : |θ| ≤ 1) (hf : ∀ c, |f c| ≤ h) : |inc θ W ν H f| ≤ h :=
  inc_eq .. ▸ lse_bound _ fun G => by grw [abs_mul, θ1, G.lse_bound hf, one_mul]

variable (X h) in
def pin (e : Bool × T) : C → ℝ := if e.1 then fun c => h * X e.2 c else 0

variable (θ1 : |θ| ≤ 1) (h0 : 0 < h) (hX : ∀ a c, |X a c| ≤ 1)
include h0 hX

lemma abs_pin (e c) : |pin X h e c| ≤ h := by
  unfold pin; /-> ⊢ |(if e.1 = true then fun c => h * X e.2 c else 0) c| ≤ h -/ split_ifs <;> simp [abs_of_pos, h0, h0.le, hX]

include θ1

lemma ann_pin (τ : Law (Bool × T)) : |ann θ W (τ.map (pin X h) * ν) H - ann θ W ν H| ≤ h := by
  rw [ann_mul, ← lse_sub]
  --> ⊢ |(τ.map (pin X h)).lse fun a => ann θ W ν (H + a) - ann θ W ν H| ≤ h
  exact τ.lse_bound fun e => abs_inc _ _ _ θ1 (abs_pin h0 hX e)

lemma chi_le_move (h1 : h ≤ 1 / 2) : (μ fun b => μ fun a => |(mix θ W ν H).chi id θ (X a) (X b)|) ≤
    23 * h + 4 * (exp (1 + 1) * move θ W (((unif Bool).prod μ).map (pin X h)) ν H μ X) / h ^ 3 := by
  have v b := var_le μ (x := fun e => gibbs θ W ν (H + pin X h e) (X b)) (x0 := gibbs θ W ν H (X b))
    (fun e => (abs_inc W ν H θ1 (abs_pin h0 hX e)).trans (by linarith)) (by simp [pin])
  --> v : ∀ (b : T), (↑μ fun a => (↑(gibbs θ W ν (H + pin X h (true, a))) (X b) - ↑(gibbs θ W ν H) (X b)) ^ 2) ≤ 4 * (rexp (1 + 1) * (((unif Bool).prod μ).tilt fun e => inc θ W ν H (pin X h e)).cov (fun e => ↑(gibbs θ W ν (H + pin X h e)) (X b)) fun e => ↑(gibbs θ W ν (H + pin X h e)) (X b))
  have t a b : |(mix θ W ν H).chi id θ (X a) (X b)| ≤
      23 * h + (gibbs θ W ν (H + pin X h (true, a)) (X b) - gibbs θ W ν H (X b)) ^ 2 / h ^ 3 := by
    have : h * |(mix θ W ν H).chi id θ (X a) (X b)| ≤
        |gibbs θ W ν (H + pin X h (true, a)) (X b) - gibbs θ W ν H (X b)| + 22 * h ^ 2 := by
      rw [gibbs_add]
      --> ⊢ … ≤ |↑(((mix θ W ν H).tilt fun G => θ * G.lse (pin X h (true, a))).bind fun x => x.tilt (pin X h (true, a))) (X b) - ↑(gibbs θ W ν H) (X b)| + 22 * h ^ 2
      refine le_of_eq_of_le ?_ (chi_taylor (mix θ W ν H) id θ1 h0 h1 (abs_pin h0 hX (true, a)) (hX b))
      --> ⊢ h * |(mix θ W ν H).chi id θ (X a) (X b)| = |(mix θ W ν H).chi id θ (pin X h (true, a)) (X b)|
      simp [chi, pin, cov_mul, lin, mul_left_comm θ, ← mul_add, abs_of_pos h0]
    rw [← sq_abs, ← sub_le_iff_le_add', le_div_iff₀ (by positivity)]
    --> ⊢ (… - 23 * h) * h ^ 3 ≤ |… - ↑(gibbs θ W ν H) (X b)| ^ 2
    generalize |gibbs θ W ν _ _ - _| = x at *
    --> x : ℝ;  this : h * |(mix θ W ν H).chi id θ (X a) (X b)| ≤ x + 22 * h ^ 2
    --> ⊢ (|(mix θ W ν H).chi id θ (X a) (X b)| - 23 * h) * h ^ 3 ≤ x ^ 2
    nlinarith [sq_nonneg (x - h ^ 2), sq_nonneg h]
  refine (μ.mono fun b => μ.mono (t · b)).trans ?_
  --> ⊢ (↑μ fun b => ↑μ fun x => 23 * h + (↑(gibbs θ W ν (H + pin X h (true, x))) (X b) - ↑(gibbs θ W ν H) (X b)) ^ 2 / h ^ 3) ≤ …
  simp only [lin]
  --> ⊢ 23 * h + (↑μ fun a => ↑μ fun a_1 => (↑(gibbs θ W ν (H + pin X h (true, a_1))) (X a) - ↑(gibbs θ W ν H) (X a)) ^ 2) / h ^ 3 ≤ …
  grw [μ.mono v]
  --> ⊢ 23 * h + (↑μ fun a => 4 * (rexp (1 + 1) * (((unif Bool).prod μ).tilt fun e => inc θ W ν H (pin X h e)).cov (fun e => ↑(gibbs θ W ν (H + pin X h e)) (X a)) fun e => ↑(gibbs θ W ν (H + pin X h e)) (X a))) / h ^ 3 ≤ …
  simp only [lin]
  --> ⊢ 23 * h + 4 * (rexp (1 + 1) * ↑μ fun a => …) / h ^ 3 ≤ …
  rfl

omit θ1 h0 hX in
theorem pinning {δ : ℝ} (θ0 : 0 < θ) (θ1 : θ ≤ 1) (δ0 : 0 < δ) :
    ∃ K, ∀ {C T : Type} (W : Law C) (μ : Law T) (X : T → C → ℝ), (∀ a c, |X a c| ≤ 1) →
    ∃ Φ : (C → ℝ) → ℝ, ∀ H, |Φ H - θ * W.lse H| ≤ K ∧ ∃ (P : Type) (D : Law P) (Q : P → Law C) (d : P → ℝ),
      D d ≤ δ ∧ (∀ p Y, (∀ c, |Y c| ≤ 1) → μ (fun a => |(Q p).cov (X a) Y|) ≤ d p) ∧
      ∀ f, D.lse (fun p => (Q p).lse (θ * f ·)) + Φ H - δ ≤ Φ (H + f) ∧
        Φ (H + f) ≤ D.lse (fun p => θ * (Q p).lse f) + Φ H + δ := by
  have θ2 := (abs_of_pos θ0).trans_le θ1
  --> θ2 : |θ| ≤ 1
  obtain ⟨d, d0, hd⟩ := exists_between δ0
  --> d : ℝ;  d0 : 0 < d;  hd : d < δ
  obtain ⟨h, h0, h1, hh⟩ := small (δ := δ) (fun h => max (2 * h) (d + 23 * h / θ / d)) (by simp [*])
  --> h : ℝ;  h0 : h > 0;  h1 : h ≤ 1 / 2;  hh : max (2 * h) (d + 23 * h / θ / d) < δ
  rw [max_lt_iff] at hh
  --> hh : 2 * h < δ ∧ d + 23 * h / θ / d < δ
  obtain ⟨η, η0, -, hη⟩ := small (fun η => d + (23 * h + 4 * (exp (1 + 1) * η) / h ^ 3) / θ / d) (by simpa using hh.2)
  --> η : ℝ;  η0 : η > 0;  hη : d + (23 * h + 4 * (rexp (1 + 1) * η) / h ^ 3) / θ / d < δ
  obtain ⟨L, hL⟩ := exists_lt_nsmul η0 1
  --> L : ℕ;  hL : 1 < L • η
  refine ⟨L * h, fun W μ X hX => ?_⟩
  --> C✝ T✝ : Type;  W : Law C✝;  μ : Law T✝;  X : T✝ → C✝ → ℝ;  hX : ∀ (a : T✝) (c : C✝), |X a c| ≤ 1
  --> ⊢ ∃ Φ, ∀ (H : C✝ → ℝ), |Φ H - θ * W.lse H| ≤ ↑L * h ∧ ∃ P D Q d, ↑D d ≤ δ ∧ (∀ (p : P) (Y : C✝ → ℝ), (∀ (c : C✝), |Y c| ≤ 1) → …) ∧ ∀ (f : C✝ → ℝ), …
  let ρ := ((unif Bool).prod μ).map (pin X h)
  have a ν H : |ann θ W (ρ * ν) H - ann θ W ν H| ≤ h := ann_pin W ν H θ2 h0 hX _
  refine ⟨ann θ W (ρ ^ L), fun H => ⟨?_, ?_⟩⟩
  --> H : C✝ → ℝ  ⊢ |ann θ W (ρ ^ L) H - θ * W.lse H| ≤ ↑L * h
  · clear hL
    induction L with
    --> ⊢ |ann θ W (ρ ^ 0) H - θ * W.lse H| ≤ ↑0 * h
    | zero => simp [ann, lse]
    --> ih : |ann θ W (ρ ^ L) H - θ * W.lse H| ≤ ↑L * h
    --> ⊢ |ann θ W (ρ ^ (L + 1)) H - θ * W.lse H| ≤ ↑(L + 1) * h
    | succ L ih => grw [pow_succ', abs_sub_le _ (ann θ W (ρ ^ L) H), a, ih]; push_cast; /-> ⊢ h + ↑L * h ≤ (↑L + 1) * h -/ linarith
  --> H : C✝ → ℝ
  --> ⊢ ∃ P D Q d, ↑D d ≤ δ ∧ … ∧ ∀ (f : C✝ → ℝ), … + ann θ W (ρ ^ L) H - δ ≤ ann θ W (ρ ^ L) (H + f) ∧ ann θ W (ρ ^ L) (H + f) ≤ (D.lse fun p => θ * (Q p).lse f) + ann θ W (ρ ^ L) H + δ
  obtain ⟨l, D, hD, e⟩ := pigeon (θ := θ) W ρ μ hX η L (dirac H) <|
    lt_add_of_lt_of_nonneg (by simpa using hL) (μ.ge fun _ => sq_nonneg _)
  --> l : ℕ;  D : Law (C✝ → ℝ);  hD : (↑D fun x => move θ W ρ (ρ ^ l) x μ X) ≤ η
  --> e : ∀ (f : C✝ → ℝ), ((dirac H).lse fun x => inc θ W (ρ ^ L) x f) = D.lse fun x => inc θ W (ρ * ρ ^ l) x f
  refine ⟨_, D, gibbs θ W (ρ ^ l), fun H => d + (23 * h + 4 * (exp (1 + 1) * move θ W ρ (ρ ^ l) H μ X) / h ^ 3) / θ / d,
    ?_, fun H Y hY => ?_, fun f => ?_⟩
  --> ⊢ (↑D fun H => d + (23 * h + 4 * (rexp (1 + 1) * move θ W ρ (ρ ^ l) H μ X) / h ^ 3) / θ / d) ≤ δ
  · simp only [lin]
    --> ⊢ d + (23 * h + 4 * (rexp (1 + 1) * ↑D fun a => move θ W ρ (ρ ^ l) a μ X) / h ^ 3) / θ / d ≤ δ
    grw [hD, hη]
  --> e : ∀ (f : C✝ → ℝ), ((dirac H✝).lse fun x => inc θ W (ρ ^ L) x f) = D.lse fun x => inc θ W (ρ * ρ ^ l) x f
  --> Y : C✝ → ℝ;  hY : ∀ (c : C✝), |Y c| ≤ 1
  --> ⊢ (↑μ fun a => |(gibbs θ W (ρ ^ l) H).cov (X a) Y|) ≤ (fun H => d + (23 * h + 4 * (rexp (1 + 1) * move θ W ρ (ρ ^ l) H μ X) / h ^ 3) / θ / d) H
  · grw [gibbs, cov_le_chi _ _ μ X hY θ0 θ1 d0, chi_le_move _ _ _ _ θ2 h0 hX h1]
  --> f : C✝ → ℝ
  --> ⊢ (D.lse fun p => (gibbs θ W (ρ ^ l) p).lse fun x => θ * f x) + ann θ W (ρ ^ L) H - δ ≤ ann θ W (ρ ^ L) (H + f) ∧ ann θ W (ρ ^ L) (H + f) ≤ (D.lse fun p => θ * (gibbs θ W (ρ ^ l) p).lse f) + ann θ W (ρ ^ L) H + δ
  have b : |inc θ W (ρ ^ L) H f - D.lse (inc θ W (ρ ^ l) · f)| ≤ h + h := by
    rw [show inc θ W (ρ ^ L) H f = _ from (log_exp _).symm.trans (e f)]
    --> ⊢ |(D.lse fun x => inc θ W (ρ * ρ ^ l) x f) - D.lse fun x => inc θ W (ρ ^ l) x f| ≤ h + h
    exact D.lse_lip fun H => by grw [inc, inc, sub_sub_sub_comm, abs_sub, a, a]
  have c H : (gibbs θ W (ρ ^ l) H).lse (θ * f ·) ≤ inc θ W (ρ ^ l) H f ∧
      inc θ W (ρ ^ l) H f ≤ θ * (gibbs θ W (ρ ^ l) H).lse f := by
    simp only [inc_eq, gibbs, lse_bind]
    --> ⊢ (((mix θ W (ρ ^ l) H).lse fun a => (id a).lse fun x => θ * f x) ≤ (mix θ W (ρ ^ l) H).lse fun G => θ * G.lse f) ∧ ((mix θ W (ρ ^ l) H).lse fun G => θ * G.lse f) ≤ θ * (mix θ W (ρ ^ l) H).lse fun a => (id a).lse f
    exact ⟨lse_mono _ fun G => G.lse_mul θ0.le θ1 f, lse_mul _ θ0.le θ1 _⟩
  rw [abs_le, inc] at b
  --> b : (-(h + h) ≤ ann θ W (ρ ^ L) (H + f) - ann θ W (ρ ^ L) H - D.lse fun x => inc θ W (ρ ^ l) x f) ∧ (ann θ W (ρ ^ L) (H + f) - ann θ W (ρ ^ L) H - D.lse fun x => inc θ W (ρ ^ l) x f) ≤ h + h
  constructor <;> linarith [D.lse_mono fun H => (c H).1, D.lse_mono fun H => (c H).2]

end
end G

end

section -- G.Step


/-! A comparison between random terms follows from the same comparison one level up. -/

namespace G
open Real Law Finset
noncomputable section

variable {A A' C K V P : Type} {n : ℕ} {Q : Law C} {μ : Law V} {B d δ θ γ : ℝ}

lemma log_lip {x y : ℝ} (hx : |x| ≤ B) (hy : |y| ≤ B) : |x - y| ≤ exp B * |exp x - exp y| := by
  wlog h : y ≤ x
  --> this : ∀ {B x y : ℝ}, |x| ≤ B → |y| ≤ B → y ≤ x → |x - y| ≤ rexp B * |rexp x - rexp y|;  h : ¬y ≤ x
  · simpa [abs_sub_comm] using this hy hx (le_of_not_ge h)
  --> h : y ≤ x
  have a : 1 ≤ exp (B + y) := one_le_exp (by linarith [neg_abs_le y])
  have b := mul_le_mul a (le_sub_iff_add_le.2 (add_one_le_exp (x - y))) (by simpa) (exp_nonneg _)
  --> b : 1 * (x - y) ≤ rexp (B + y) * (rexp (x - y) - 1)
  rw [abs_of_nonneg (by simpa), abs_of_nonneg (by simpa)]
  --> ⊢ x - y ≤ rexp B * (rexp x - rexp y)
  simpa [mul_sub, ← exp_add] using b

/-- Under `Q`, the function `X a` can be replaced by the number `x a`. -/
def Free (Q : Law C) (μ : Law V) (X : V → C → ℝ) (x : V → ℝ) (d : ℝ) : Prop :=
  ∀ Y : C → ℝ, (∀ c, |Y c| ≤ 1) → μ (fun a => |Q (fun c => X a c * Y c) - x a * Q Y|) ≤ d

lemma Free.prod {X : Fin n → V → C → ℝ} {x : Fin n → V → ℝ} (h : ∀ j, Free Q μ (X j) (x j) d)
    (hX : ∀ j a c, |X j a c| ≤ 1) (hx : ∀ j a, |x j a| ≤ 1) :
    Free Q (iid n μ) (fun v c => ∏ j, X j (v j) c) (fun v => ∏ j, x j (v j)) (n * d) := by
  intro Y hY
  --> Y : C → ℝ;  hY : ∀ (c : C), |Y c| ≤ 1
  --> ⊢ (↑(iid n μ) fun a => |(↑Q fun c => (fun v c => ∏ j, X j (v j) c) a c * Y c) - (fun v => ∏ j, x j (v j)) a * ↑Q Y|) ≤ ↑n * d
  induction n generalizing Y with
  --> X : Fin 0 → V → C → ℝ;  x : Fin 0 → V → ℝ;  h : ∀ (j : Fin 0), Free Q μ (X j) (x j) d
  --> hX : ∀ (j : Fin 0) (a : V) (c : C), |X j a c| ≤ 1;  hx : ∀ (j : Fin 0) (a : V), |x j a| ≤ 1
  --> ⊢ (↑(iid 0 μ) …) ≤ ↑0 * d
  | zero => simp
  | succ n ih =>
    --> ih : ∀ {X : Fin n → V → C → ℝ} {x : Fin n → V → ℝ}, (∀ (j : Fin n), Free Q μ (X j) (x j) d) → (∀ (j : Fin n) (a : V) (c : C), |X j a c| ≤ 1) → (∀ (j : Fin n) (a : V), |x j a| ≤ 1) → ∀ (Y : C → ℝ), (∀ (c : C), |Y c| ≤ 1) → (↑(iid n μ) fun a => |(↑Q fun c => (fun v c => ∏ j, X j (v j) c) a c * Y c) - (fun v => ∏ j, x j (v j)) a * ↑Q Y|) ≤ ↑n * d
    --> X : Fin (n + 1) → V → C → ℝ;  x : Fin (n + 1) → V → ℝ
    --> h : ∀ (j : Fin (n + 1)), Free Q μ (X j) (x j) d
    --> hX : ∀ (j : Fin (n + 1)) (a : V) (c : C), |X j a c| ≤ 1
    --> hx : ∀ (j : Fin (n + 1)) (a : V), |x j a| ≤ 1  ⊢ (↑(iid (n + 1) μ) …) ≤ ↑(n + 1) * d
    have := μ.le fun a => ih (fun j => h j.succ) (fun _ => hX _) (fun _ => hx _) (fun c => X 0 a c * Y c)
      fun c => by grw [abs_mul, hX, hY, one_mul]
    --> this : (↑μ fun a => ↑(iid n μ) fun a_1 => |(↑Q fun c => (fun v c => ∏ j, X j.succ (v j) c) a_1 c * (X 0 a c * Y c)) - (fun v => ∏ j, x j.succ (v j)) a_1 * ↑Q fun c => X 0 a c * Y c|) ≤ ↑n * d
    grw [Nat.cast_succ, add_one_mul, ← add_le_add this (h 0 Y hY), ← Law.add]
    --> ⊢ … ≤ ↑μ fun a => (↑(iid n μ) fun a_1 => |(↑Q fun c => (fun v c => ∏ j, X j.succ (v j) c) a_1 c * (X 0 a c * Y c)) - (fun v => ∏ j, x j.succ (v j)) a_1 * ↑Q fun c => X 0 a c * Y c|) + |(↑Q fun c => X 0 a c * Y c) - x 0 a * ↑Q Y|
    refine μ.mono fun a => ?_
    --> a : V  ⊢ (↑((fun a => (tensor fun j => (fun x => μ) j.succ).map (Matrix.vecCons a)) a) …) ≤ …
    rw [← (iid n μ).const |_|, ← Law.add]
    --> ⊢ … ≤ ↑(iid n μ) fun a_1 => … + …
    refine (iid n μ).mono fun v => ?_
    --> v : Fin n → V
    --> ⊢ (fun a => …) (Matrix.vecCons a v) ≤ |(↑Q fun c => (fun v c => ∏ j, X j.succ (v j) c) v c * (X 0 a c * Y c)) - (fun v => ∏ j, x j.succ (v j)) v * ↑Q fun c => X 0 a c * Y c| + …
    have : |∏ j : Fin n, x j.succ (v j)| ≤ 1 := by rw [abs_prod]; /-> ⊢ ∏ x_1, |x x_1.succ (v x_1)| ≤ 1 -/ exact prod_le_one (by simp) (by simp [hx])
    grw [← mul_le_of_le_one_left (abs_nonneg (_ - x 0 a * Q Y)) this, ← abs_mul, ← abs_add_le]
    --> ⊢ … ≤ |(… - …) + (∏ j, x j.succ (v j)) * ((↑Q fun c => X 0 a c * Y c) - x 0 a * ↑Q Y)|
    simp only [Fin.prod_univ_succ, Matrix.cons_val_zero, Matrix.cons_val_succ, mul_assoc, mul_left_comm (X 0 a _)]
    --> ⊢ |(↑Q fun c => (∏ x, X x.succ (v x) c) * (X 0 a c * Y c)) - x 0 a * ((∏ x_1, x x_1.succ (v x_1)) * ↑Q Y)| ≤ |((↑Q fun c => (∏ j, X j.succ (v j) c) * (X 0 a c * Y c)) - (∏ x_1, x x_1.succ (v x_1)) * ↑Q fun c => X 0 a c * Y c) + (∏ x_1, x x_1.succ (v x_1)) * …|
    exact (congrArg _ (by ring)).le

lemma tensor_lip {m m' : Fin n → Law A} (h : ∀ j f, (∀ a, |f a| ≤ B) → |(m j).lse f - (m' j).lse f| ≤ δ)
    {f} (hf : ∀ x, |f x| ≤ B) : |(tensor m).lse f - (tensor m').lse f| ≤ n * δ := by
  induction n with
  --> m m' : Fin 0 → Law A
  --> h : ∀ (j : Fin 0) (f : A → ℝ), (∀ (a : A), |f a| ≤ B) → |(m j).lse f - (m' j).lse f| ≤ δ
  --> f : (Fin 0 → A) → ℝ;  hf : ∀ (x : Fin 0 → A), |f x| ≤ B
  --> ⊢ |(tensor m).lse f - (tensor m').lse f| ≤ ↑0 * δ
  | zero => simp [tensor]
  | succ n ih =>
    --> ih : ∀ {m m' : Fin n → Law A}, (∀ (j : Fin n) (f : A → ℝ), (∀ (a : A), |f a| ≤ B) → |(m j).lse f - (m' j).lse f| ≤ δ) → ∀ {f : (Fin n → A) → ℝ}, (∀ (x : Fin n → A), |f x| ≤ B) → |(tensor m).lse f - (tensor m').lse f| ≤ ↑n * δ
    --> m m' : Fin (n + 1) → Law A
    --> h : ∀ (j : Fin (n + 1)) (f : A → ℝ), (∀ (a : A), |f a| ≤ B) → |(m j).lse f - (m' j).lse f| ≤ δ
    --> f : (Fin (n + 1) → A) → ℝ;  hf : ∀ (x : Fin (n + 1) → A), |f x| ≤ B
    --> ⊢ |(tensor m).lse f - (tensor m').lse f| ≤ ↑(n + 1) * δ
    simp only [tensor, lse_bind, lse_map, Nat.cast_succ, add_one_mul]
    --> ⊢ |((m 0).lse fun a => (tensor fun j => m j.succ).lse fun a_1 => f (Matrix.vecCons a a_1)) - (m' 0).lse fun a => (tensor fun j => m' j.succ).lse fun a_1 => f (Matrix.vecCons a a_1)| ≤ ↑n * δ + δ
    exact (abs_sub_le ..).trans <| add_le_add ((m 0).lse_lip fun a => ih (fun j => h j.succ) fun _ => hf _)
      (h 0 _ fun a => lse_bound _ fun _ => hf _)

variable (w : K → (Fin n → A) → ℝ) (σ : V → C → A) (a b : Law K)

def term (e : K × (Fin n → V)) (c : C) : ℝ := w e.1 fun j => σ (e.2 j) c

/-- The log weight of a term whose kind has law `a` and whose legs are iid. -/
def draw (μ : Law V) : Law (C → ℝ) := (a.prod (iid n μ)).map (term w σ)

def up (k : K) (m : Fin n → Law A) : ℝ := (tensor m).lse (w k)

def Cmp (θ γ : ℝ) : Prop := ∀ ε > 0, ∃ R > 0, ∀ {C V : Type} (W : Law C) (μ : Law V) σ,
  (draw w σ b μ ^ R) W.lse ≤ (draw (θ⁻¹ • w) σ a μ ^ R) W.lse + (R : ℕ) * (γ + ε)

variable {w σ} [Fintype A] [Nonempty A]

variable (A B) in
lemma net (δ0 : 0 < δ) : ∃ (A' : Type) (_ : Fintype A') (_ : Nonempty A') (r : Law A → A') (e : A' → Law A),
    ∀ m f, (∀ a, |f a| ≤ B) → |m.lse f - (e (r m)).lse f| ≤ δ := by
  classical
  obtain ⟨η, η0, -, hη⟩ := small (fun η => exp B * ∑ _ : A, exp B * η) (by simpa)
  --> η : ℝ;  η0 : η > 0;  hη : rexp B * ∑ x, rexp B * η < δ
  let r (m : Law A) (s : A) : Icc ⌊-1 / η⌋ ⌊1 / η⌋ := ⟨⌊m (ind s) / η⌋, by
    --> m : Law A;  s : A  ⊢ ⌊↑m (ind s) / η⌋ ∈ Icc ⌊-1 / η⌋ ⌊1 / η⌋
    obtain ⟨_, _⟩ := abs_le.1 (m.bound (abs_ind s))
    --> left✝ : -1 ≤ ↑m (ind s);  right✝ : ↑m (ind s) ≤ 1
    exact mem_Icc.2 ⟨by gcongr, by gcongr⟩⟩
  have : Nonempty (Law A) := ⟨unif A⟩
  refine ⟨_, inferInstance, this.map r, r, r.invFun, fun m f hf => ?_⟩
  --> m : Law A;  f : A → ℝ;  hf : ∀ (a : A), |f a| ≤ B  ⊢ |m.lse f - (Function.invFun r (r m)).lse f| ≤ δ
  have e := Function.invFun_eq (f := r) ⟨m, rfl⟩
  --> e : r (Function.invFun r (r m)) = r m
  generalize r.invFun _ = m' at e ⊢
  --> m' : Law A;  e : r m' = r m  ⊢ |m.lse f - m'.lse f| ≤ δ
  have t s : |m (ind s) - m' (ind s)| ≤ η := by
    simpa [← sub_div, abs_div, abs_of_pos, div_le_one, η0] using
      (Int.abs_sub_lt_one_of_floor_eq_floor congr(($e.symm s).1)).le
  grw [log_lip (m.lse_bound hf) (m'.lse_bound hf), exp_lse, exp_lse, m.eq_sum, m'.eq_sum, ← sum_sub_distrib,
    abs_sum_le_sum_abs, ← hη.le]
  --> ⊢ rexp B * ∑ i, |rexp (f i) * ↑m (ind i) - rexp (f i) * ↑m' (ind i)| ≤ rexp B * ∑ x, rexp B * η
  gcongr with s
  --> s : A;  a✝ : s ∈ univ  ⊢ |rexp (f s) * ↑m (ind s) - rexp (f s) * ↑m' (ind s)| ≤ rexp B * η
  grw [← mul_sub, abs_mul, t, abs_exp, le_of_abs_le (hf s)]

lemma free_term (h : ∀ Y, (∀ c, |Y c| ≤ 1) → (unif A).prod μ (fun e => |Q.cov (fun c => ind e.1 (σ e.2 c)) Y|) ≤ d)
    (f) (hf : ∀ x, |f x| ≤ 1) : Free Q (iid n μ) (fun v c => f fun j => σ (v j) c)
      (fun v => tensor (fun j => Q.map (σ (v j))) f) (∑ _ : Fin n → A, n * (d * Fintype.card A)) := by
  intro Y hY
  --> Y : C → ℝ;  hY : ∀ (c : C), |Y c| ≤ 1
  --> ⊢ (↑(iid n μ) fun a => |(↑Q fun c => (fun v c => f fun j => σ (v j) c) a c * Y c) - … a * ↑Q Y|) ≤ ∑ x, ↑n * (d * ↑(Fintype.card A))
  have a s : Free Q μ (fun i c => ind s (σ i c)) (fun i => Q.map (σ i) (ind s)) (d * Fintype.card A) :=
    fun Y hY => by
      --> hY✝ : ∀ (c : C), |Y✝ c| ≤ 1;  s : A
      --> ⊢ (↑μ fun a => |(↑Q fun c => (fun i c => ind s (σ i c)) a c * Y c) - (fun i => ↑(Q.map (σ i)) (ind s)) a * ↑Q Y|) ≤ d * ↑(Fintype.card A)
      grw [← h Y hY, prod_int, unif_int, mul_comm, Fintype.card_mul_expect,
        ← single_le_sum (fun _ _ => μ.ge fun _ => abs_nonneg _) (mem_univ s)]
      --> ⊢ … ≤ ↑μ fun x => |Q.cov (fun c => ind (s, x).1 (σ (s, x).2 c)) Y|
      rfl
  grw [← sum_le_sum fun s _ => Free.prod (fun j : Fin n => a (s j)) (fun _ _ _ => abs_ind ..)
    (fun _ _ => bound _ (abs_ind _)) Y hY, ← Law.sum]
  --> ⊢ … ≤ ↑(iid n μ) fun a => ∑ i, |(↑Q fun c => (fun v c => ∏ j, ind (i j) (σ (v j) c)) a c * Y c) - (fun v => ∏ j, ↑(Q.map (σ (v j))) (ind (i j))) a * ↑Q Y|
  refine mono _ fun v => ?_
  --> v : Fin n → V
  --> ⊢ |(↑Q fun c => (fun v c => f fun j => σ (v j) c) v c * Y c) - … v * ↑Q Y| ≤ ∑ i, |(↑Q fun c => … v c * Y c) - … v * ↑Q Y|
  grw [← sum_le_sum fun s _ => (abs_mul ..).trans_le (mul_le_of_le_one_left (abs_nonneg _) (hf s)),
    ← abs_sum_le_sum_abs]
  --> ⊢ … ≤ |∑ i, f i * (… - …)|
  have : f = fun x => ∑ s, f s * ∏ j, ind (s j) (x j) := by
    classical simp [ind, Fintype.prod_boole, ← funext_iff]
  conv_lhs => rw [this]
  --> ⊢ |(↑Q fun c => (fun v c => (fun x => ∑ s, f s * ∏ j, ind (s j) (x j)) fun j => σ (v j) c) v c * Y c) - (fun v => ↑(tensor fun j => Q.map (σ (v j))) fun x => ∑ s, f s * ∏ j, ind (s j) (x j)) v * ↑Q Y| ≤ …
  simp only [sum_mul, Law.sum, mul_assoc, const_mul, tensor_prod, mul_sub, sum_sub_distrib, le_rfl]

variable (A n B) in
def err (R : ℕ) (d : ℝ) := exp (R * B) * (R * ∑ _ : Fin n → A, n * (d * Fintype.card A))

variable (hw : ∀ k x, |w k x| ≤ B) (w0 : ∀ k x, w k x ≤ 0)
include hw w0

lemma approx (R : ℕ) (D : Law P) {Q : P → Law C} {d : P → ℝ} (w' : K → (Fin n → A') → ℝ) (r : Law A → A')
    (h : ∀ p Y, (∀ c, |Y c| ≤ 1) → (unif A).prod μ (fun e => |(Q p).cov (fun c => ind e.1 (σ e.2 c)) Y|) ≤ d p)
    (hr : ∀ k m, |up w k m - w' k fun j => r (m j)| ≤ δ) (θ1 : |θ| ≤ 1) :
    |(draw w σ a μ ^ R) (fun f => D.lse fun p => θ * (Q p).lse f) -
      (draw (θ • w') (fun i p => r ((Q p).map (σ i))) a μ ^ R) D.lse| ≤
      exp (R * B + R * B) * err A n B R (D d) + R * δ := by
  have s {f : Fin R → ℝ} {B} (h : ∀ r, |f r| ≤ B) : |∑ r, f r| ≤ R * B := by grw [abs_sum_le_sum_abs, h]; /-> ⊢ ∑ i, B ≤ ↑R * B -/ simp
  have t (x : ℝ) : |θ * x| ≤ |x| := by grw [abs_mul, θ1, one_mul]
  let f (e : Fin R → _) p := (Q p).lse fun c => ∑ r, term w σ (e r) c
  let g (e : Fin R → _) p := ∑ r, term (up w) (fun i p => (Q p).map (σ i)) (e r) p
  have hf e p : |f e p| ≤ R * B := lse_bound _ fun c => s fun _ => hw ..
  have hg e p : |g e p| ≤ R * B := s fun _ => lse_bound _ (hw _)
  have w1 k x : |exp (w k x)| ≤ 1 := by simp [w0]
  have fg p : iid R (a.prod (iid n μ)) (fun e => |f e p - g e p|) ≤ err A n B R (d p) := by
    have : Free (Q p) (a.prod (iid n μ)) (fun e c => exp (term w σ e c))
        (fun e => tensor (fun j => (Q p).map (σ (e.2 j))) fun x => exp (w e.1 x)) _ :=
      fun Y hY => a.le fun k => free_term (h p) _ (w1 k) Y hY
    --> this : Free (Q p) (a.prod (iid n μ)) (fun e c => rexp (term w σ e c)) (fun e => ↑(tensor fun j => (Q p).map (σ (e.2 j))) fun x => rexp (w e.1 x)) (∑ x, ↑n * (d p * ↑(Fintype.card A)))
    grw [err, ← Free.prod (fun _ => this) (fun _ _ _ => w1 ..) (fun _ _ => bound _ (w1 _)) (fun _ => 1) (by simp),
      ← const_mul, log_lip (hf ..) (hg ..)]
    --> ⊢ (↑(iid R (a.prod (iid n μ))) fun e => rexp (↑R * B) * |rexp (f e p) - rexp (g e p)|) ≤ ↑(iid R (a.prod (iid n μ))) fun a => rexp (↑R * B) * |(↑(Q p) fun c => (fun v c => ∏ j, rexp (term w σ (v j) c)) a c * 1) - (fun v => ∏ j, ↑(tensor fun j_1 => (Q p).map (σ ((v j).2 j_1))) fun x => rexp (w (v j).1 x)) a * ↑(Q p) fun x => 1|
    simp [f, g, exp_lse, exp_sum, term, up]
  have : D (fun p => err A n B R (d p)) = err A n B R (D d) := by simp [err, lin]
  grw [← this, ← D.mono fg, D.comm, ← const_mul, ← (iid R (a.prod (iid n μ))).const (R * δ), ← Law.add]
  --> ⊢ … ≤ ↑(iid R (a.prod (iid n μ))) fun a => (rexp (↑R * B + ↑R * B) * ↑D fun a_1 => |f a a_1 - g a a_1|) + ↑R * δ
  simp only [draw, pow_map, map_int, sum_fn]
  --> ⊢ |(↑(iid R (a.prod (iid n μ))) fun a => D.lse fun p => θ * (Q p).lse fun a_1 => ∑ c, term w σ (a c) a_1) - ↑(iid R (a.prod (iid n μ))) fun a => D.lse fun a_1 => ∑ c, term (θ • w') (fun i p => r ((Q p).map (σ i))) (a c) a_1| ≤ …
  grw [← Law.sub, abs_int]
  --> ⊢ (↑(iid R (a.prod (iid n μ))) fun a => |(D.lse …) - …|) ≤ …
  refine mono _ fun e => (abs_sub_le _ (D.lse fun p => θ * g e p) _).trans (add_le_add ?_ (D.lse_lip fun p => ?_))
  --> e : Fin R → K × (Fin n → V)
  --> ⊢ |(D.lse fun p => θ * (Q p).lse fun a => ∑ c, term w σ (e c) a) - D.lse fun p => θ * g e p| ≤ rexp (↑R * B + ↑R * B) * ↑D fun a => |f e a - g e a|
  · refine (D.lse_lip_int (fun p => (t _).trans (hf e p)) fun p => (t _).trans (hg e p)).trans ?_
    --> ⊢ (rexp (↑R * B + ↑R * B) * ↑D fun a => |θ * f e a - θ * g e a|) ≤ …
    simp only [← mul_sub]
    --> ⊢ (rexp (↑R * B + ↑R * B) * ↑D fun a => |θ * (f e a - g e a)|) ≤ …
    grw [t]
  --> e : Fin R → K × (Fin n → V);  p : P
  --> ⊢ |θ * g e p - ∑ c, term (θ • w') (fun i p => r ((Q p).map (σ i))) (e c) p| ≤ ↑R * δ
  · rw [mul_sum, ← sum_sub_distrib]
    --> ⊢ |∑ x, (θ * term (up w) (fun i p => (Q p).map (σ i)) (e x) p - term (θ • w') (fun i p => r ((Q p).map (σ i))) (e x) p)| ≤ ↑R * δ
    exact s fun _ => le_of_eq_of_le (congrArg _ (mul_sub ..).symm) ((t _).trans (hr ..))

theorem step (θ0 : 0 < θ) (θ1 : θ ≤ 1)
    (h : ∀ (A' : Type) [Fintype A'] [Nonempty A'] (e : A' → Law A), Cmp (θ • fun k x => up w k (e ∘ x)) a b θ (θ * γ)) :
    Cmp w a b θ γ := by
  intro ε ε0
  --> ε : ℝ;  ε0 : ε > 0
  --> ⊢ ∃ R > 0, ∀ {C V : Type} (W : Law C) (μ : Law V) (σ : V → C → A), ↑(draw w σ b μ ^ R) W.lse ≤ ↑(draw (θ⁻¹ • w) σ a μ ^ R) W.lse + ↑R * (γ + ε)
  obtain ⟨δ, δ0, -, hδ⟩ := small (δ := θ * ε) (fun δ => 2 * (n * δ) + 5 * δ) (by simp [*])
  --> δ : ℝ;  δ0 : δ > 0;  hδ : 2 * (↑n * δ) + 5 * δ < θ * ε
  obtain ⟨A', _, _, r, e, hr⟩ := net A B δ0
  --> A' : Type;  w✝¹ : Fintype A';  w✝ : Nonempty A';  r : Law A → A';  e : A' → Law A
  --> hr : ∀ (m : Law A) (f : A → ℝ), (∀ (a : A), |f a| ≤ B) → |m.lse f - (e (r m)).lse f| ≤ δ
  obtain ⟨R, R0, hR⟩ := h A' e δ δ0
  --> R : ℕ;  R0 : R > 0
  --> hR : ∀ {C V : Type} (W : Law C) (μ : Law V) (σ : V → C → A'), ↑(draw (θ • fun k x => up w k (e ∘ x)) σ b μ ^ R) W.lse ≤ ↑(draw (θ⁻¹ • θ • fun k x => up w k (e ∘ x)) σ a μ ^ R) W.lse + ↑R * (θ * γ + δ)
  have Rδ : 0 < R * δ := by positivity
  obtain ⟨η, η0, -, hη⟩ := small (δ := R * δ) (fun η => η + exp (R * B + R * B) * err A n B R η)
    (by simpa [err] using Rδ) (by unfold err; /-> ⊢ Continuous fun η => η + rexp (↑R * B + ↑R * B) * (rexp (↑R * B) * (↑R * ∑ x, ↑n * (η * ↑(Fintype.card A)))) -/ fun_prop)
  --> η : ℝ;  η0 : η > 0;  hη : η + rexp (↑R * B + ↑R * B) * err A n B R η < ↑R * δ
  obtain ⟨L, hL⟩ := pinning θ0 θ1 η0
  --> L : ℝ
  --> hL : ∀ {C T : Type} (W : Law C) (μ : Law T) (X : T → C → ℝ), (∀ (a : T) (c : C), |X a c| ≤ 1) → ∃ Φ, ∀ (H : C → ℝ), |Φ H - θ * W.lse H| ≤ L ∧ ∃ P D Q d, ↑D d ≤ η ∧ (∀ (p : P) (Y : C → ℝ), (∀ (c : C), |Y c| ≤ 1) → (↑μ fun a => |(Q p).cov (X a) Y|) ≤ d p) ∧ ∀ (f : C → ℝ), (D.lse fun p => (Q p).lse fun x => θ * f x) + Φ H - η ≤ Φ (H + f) ∧ Φ (H + f) ≤ (D.lse fun p => θ * (Q p).lse f) + Φ H + η
  obtain ⟨m, hm⟩ := exists_lt_nsmul Rδ L
  --> m : ℕ;  hm : L < m • (↑R * δ)
  refine ⟨R * (m + 1), by positivity, fun W μ σ => ?_⟩
  --> W : Law C✝;  μ : Law V✝;  σ : V✝ → C✝ → A
  --> ⊢ ↑(draw w σ b μ ^ (R * (m + 1))) W.lse ≤ ↑(draw (θ⁻¹ • w) σ a μ ^ (R * (m + 1))) W.lse + ↑(R * (m + 1)) * (γ + ε)
  obtain ⟨Φ, hΦ⟩ := hL W ((unif A).prod μ) (fun e c => ind e.1 (σ e.2 c)) fun _ _ => abs_ind ..
  --> Φ : (C✝ → ℝ) → ℝ
  --> hΦ : ∀ (H : C✝ → ℝ), |Φ H - θ * W.lse H| ≤ L ∧ ∃ P D Q d, ↑D d ≤ η ∧ (∀ (p : P) (Y : C✝ → ℝ), (∀ (c : C✝), |Y c| ≤ 1) → (↑((unif A).prod μ) fun a => |(Q p).cov (fun c => ind a.1 (σ a.2 c)) Y|) ≤ d p) ∧ ∀ (f : C✝ → ℝ), (D.lse fun p => (Q p).lse fun x => θ * f x) + Φ H - η ≤ Φ (H + f) ∧ Φ (H + f) ≤ (D.lse fun p => θ * (Q p).lse f) + Φ H + η
  have : Le Φ (draw w σ b μ ^ R) (draw (θ⁻¹ • w) σ a μ ^ R) (R * (θ * γ + 2 * (n * δ) + 3 * δ)) := fun H => by
    --> H : C✝ → ℝ
    --> ⊢ (↑(draw w σ b μ ^ R) fun q => Φ (H + q)) ≤ (↑(draw (θ⁻¹ • w) σ a μ ^ R) fun q => Φ (H + q)) + ↑R * (θ * γ + 2 * (↑n * δ) + 3 * δ)
    obtain ⟨P, D, Q, d, hd, hQ, hf⟩ := (hΦ H).2
    --> P : Type;  D : Law P;  Q : P → Law C✝;  d : P → ℝ;  hd : ↑D d ≤ η
    --> hQ : ∀ (p : P) (Y : C✝ → ℝ), (∀ (c : C✝), |Y c| ≤ 1) → (↑((unif A).prod μ) fun a => |(Q p).cov (fun c => ind a.1 (σ a.2 c)) Y|) ≤ d p
    --> hf : ∀ (f : C✝ → ℝ), (D.lse fun p => (Q p).lse fun x => θ * f x) + Φ H - η ≤ Φ (H + f) ∧ Φ (H + f) ≤ (D.lse fun p => θ * (Q p).lse f) + Φ H + η
    have t a {s} := approx (θ := s) a hw w0 R D (fun k x => up w k (e ∘ x)) r hQ
      fun k m => tensor_lip (fun _ => hr _) (hw k)
    --> t : ∀ (a : Law K) {s : ℝ}, |s| ≤ 1 → |(↑(draw w σ a μ ^ R) fun f => D.lse fun p => s * (Q p).lse f) - ↑(draw (s • fun k x => up w k (e ∘ x)) (fun i p => r ((Q p).map (σ i))) a μ ^ R) D.lse| ≤ rexp (↑R * B + ↑R * B) * err A n B R (↑D d) + ↑R * (↑n * δ)
    have h1 := (abs_le.1 (t a abs_one.le)).1
    --> h1 : -(rexp (↑R * B + ↑R * B) * err A n B R (↑D d) + ↑R * (↑n * δ)) ≤ (↑(draw w σ a μ ^ R) fun f => D.lse fun p => 1 * (Q p).lse f) - ↑(draw (1 • fun k x => up w k (e ∘ x)) (fun i p => r ((Q p).map (σ i))) a μ ^ R) D.lse
    have h2 := (abs_le.1 (t b ((abs_of_pos θ0).trans_le θ1))).2
    --> h2 : (↑(draw w σ b μ ^ R) fun f => D.lse fun p => θ * (Q p).lse f) - ↑(draw (θ • fun k x => up w k (e ∘ x)) (fun i p => r ((Q p).map (σ i))) b μ ^ R) D.lse ≤ rexp (↑R * B + ↑R * B) * err A n B R (↑D d) + ↑R * (↑n * δ)
    have h3 := (draw (θ⁻¹ • w) σ a μ ^ R).mono fun f => (hf f).1
    --> h3 : (↑(draw (θ⁻¹ • w) σ a μ ^ R) fun f => (D.lse fun p => (Q p).lse fun x => θ * f x) + Φ H - η) ≤ ↑(draw (θ⁻¹ • w) σ a μ ^ R) fun f => Φ (H + f)
    have h4 := (draw w σ b μ ^ R).mono fun f => (hf f).2
    --> h4 : (↑(draw w σ b μ ^ R) fun f => Φ (H + f)) ≤ ↑(draw w σ b μ ^ R) fun f => (D.lse fun p => θ * (Q p).lse f) + Φ H + η
    have h5 := hR D μ fun i p => r ((Q p).map (σ i))
    --> h5 : ↑(draw (θ • fun k x => up w k (e ∘ x)) (fun i p => r ((Q p).map (σ i))) b μ ^ R) D.lse ≤ ↑(draw (θ⁻¹ • θ • fun k x => up w k (e ∘ x)) (fun i p => r ((Q p).map (σ i))) a μ ^ R) D.lse + ↑R * (θ * γ + δ)
    have : (draw (θ⁻¹ • w) σ a μ ^ R) (fun f => D.lse fun p => (Q p).lse (θ * f ·)) =
        (draw w σ a μ ^ R) fun f => D.lse fun p => (Q p).lse f := by simp [draw, pow_map, term, mul_sum, θ0.ne', sum_fn]
    have : exp (R * B + R * B) * err A n B R (D d) ≤ exp (R * B + R * B) * err A n B R η := by unfold err; /-> ⊢ rexp (↑R * B + ↑R * B) * (rexp (↑R * B) * (↑R * ∑ x, ↑n * (↑D d * ↑(Fintype.card A)))) ≤ rexp (↑R * B + ↑R * B) * (rexp (↑R * B) * (↑R * ∑ x, ↑n * (η * ↑(Fintype.card A)))) -/ gcongr
    simp only [lin, one_mul, one_smul, inv_smul_smul₀ θ0.ne'] at h1 h3 h4 h5
    --> h1 : … ≤ (↑(draw w σ a μ ^ R) fun f => D.lse fun p => (Q p).lse f) - ↑(draw (fun k x => up w k (e ∘ x)) (fun i p => r ((Q p).map (σ i))) a μ ^ R) D.lse
    --> h3 : (↑(draw (θ⁻¹ • w) σ a μ ^ R) fun a => D.lse fun p => (Q p).lse fun x => θ * a x) + Φ H - η ≤ …
    --> h4 : … ≤ (↑(draw w σ b μ ^ R) fun a => D.lse fun p => θ * (Q p).lse a) + Φ H + η
    --> h5 : … ≤ ↑(draw (fun k x => up w k (e ∘ x)) (fun i p => r ((Q p).map (σ i))) a μ ^ R) D.lse + ↑R * (θ * γ + δ)
    linarith
  have h1 := this.pow (m + 1) 0
  --> h1 : (↑((draw w σ b μ ^ R) ^ (m + 1)) fun q => Φ (0 + q)) ≤ (↑((draw (θ⁻¹ • w) σ a μ ^ R) ^ (m + 1)) fun q => Φ (0 + q)) + ↑(m + 1) * (↑R * (θ * γ + 2 * (↑n * δ) + 3 * δ))
  have h2 (M : Law _) := abs_le.1 (M.lip fun H => (hΦ H).1)
  --> h2 : ∀ (M : Law (C✝ → ℝ)), (-L ≤ ↑M Φ - ↑M fun H => θ * W.lse H) ∧ (↑M Φ - ↑M fun H => θ * W.lse H) ≤ L
  simp only [zero_add, ← pow_mul, lin, nsmul_eq_mul] at h1 h2 hm
  --> h1 : (↑(draw w σ b μ ^ (R * (m + 1))) fun q => Φ q) ≤ (↑(draw (θ⁻¹ • w) σ a μ ^ (R * (m + 1))) fun q => Φ q) + …
  --> h2 : ∀ (M : Law (C✝ → ℝ)), -L ≤ ↑M Φ - θ * ↑M W.lse ∧ ↑M Φ - θ * ↑M W.lse ≤ L;  hm : L < ↑m * (↑R * δ)
  refine le_of_mul_le_mul_left ?_ θ0
  --> ⊢ θ * … ≤ θ * (… + ↑(R * (m + 1)) * (γ + ε))
  have := mul_le_mul_of_nonneg_left hδ.le (by positivity : (0 : ℝ) ≤ R * (m + 1))
  --> this : ↑R * (↑m + 1) * (2 * (↑n * δ) + 5 * δ) ≤ ↑R * (↑m + 1) * (θ * ε)
  push_cast at h1 ⊢
  --> h1 : … ≤ … + (↑m + 1) * …  ⊢ … ≤ θ * (… + ↑R * (↑m + 1) * (γ + ε))
  linarith [h2 (draw w σ b μ ^ (R * (m + 1))), h2 (draw (θ⁻¹ • w) σ a μ ^ (R * (m + 1)))]

omit [Fintype A] [Nonempty A] in
theorem base (θ0 : 0 < θ) (θ1 : θ ≤ 1) (B1 : B ≤ 1)
    (h : ∀ p : Law A, b (fun k => iid n p fun x => exp (w k x)) ≤ a (fun k => iid n p fun x => exp (w k x)) + γ * B) :
    Cmp w a b θ ((γ + B + θ⁻¹ - 1) * B) := by
  refine fun ε ε0 => ⟨1, one_pos, fun W μ σ => ?_⟩
  --> ε : ℝ;  ε0 : ε > 0;  W : Law C✝;  μ : Law V✝;  σ : V✝ → C✝ → A
  --> ⊢ ↑(draw w σ b μ ^ 1) W.lse ≤ ↑(draw (θ⁻¹ • w) σ a μ ^ 1) W.lse + ↑1 * ((γ + B + θ⁻¹ - 1) * B + ε)
  have t k x : exp (w k x) ≤ θ⁻¹ * w k x + (1 + (B + θ⁻¹ - 1) * B) := by
    have := le_of_abs_le (abs_exp_sub_one_sub_id_le ((hw k x).trans B1))
    --> this : rexp (w k x) - 1 - w k x ≤ w k x ^ 2
    have := (one_le_inv₀ θ0).2 θ1
    --> this : 1 ≤ θ⁻¹
    nlinarith [abs_le.1 (hw k x), w0 k x]
  have h1 := (draw w σ b μ).mono W.lse_le
  --> h1 : (↑(draw w σ b μ) fun a => W.lse a + 1) ≤ ↑(draw w σ b μ) fun a => ↑W fun a_1 => rexp (a a_1)
  have h2 := (draw (θ⁻¹ • w) σ a μ).mono W.le_lse
  --> h2 : ↑(draw (θ⁻¹ • w) σ a μ) ↑W ≤ ↑(draw (θ⁻¹ • w) σ a μ) W.lse
  have h3 := W.mono fun c => (h (μ.map (σ · c))).trans (add_le_add (a.mono fun k => mono _ (t k)) le_rfl)
  --> h3 : (↑W fun c => ↑b fun k => ↑(iid n (μ.map fun x => σ x c)) fun x => rexp (w k x)) ≤ ↑W fun c => (↑a fun k => ↑(iid n (μ.map fun x => σ x c)) fun a => θ⁻¹ * w k a + (1 + (B + θ⁻¹ - 1) * B)) + γ * B
  simp [draw, term, lin, iid, tensor_map, W.comm a, W.comm b, W.comm (tensor _), Function.comp_def] at h1 h2 h3 ⊢
  --> h1 : (↑b fun a => ↑(tensor fun x => μ) fun a_1 => W.lse (term w σ (a, a_1))) + 1 ≤ ↑b fun a => ↑(tensor fun x => μ) fun b => ↑W fun a_1 => rexp (w a fun j => σ (b j) a_1)
  --> h2 : (↑a fun a => ↑(tensor fun x => μ) fun b => ↑W (term (θ⁻¹ • w) σ (a, b))) ≤ ↑a fun a => ↑(tensor fun x => μ) fun b => W.lse (term (θ⁻¹ • w) σ (a, b))
  --> h3 : (↑b fun b => ↑(tensor fun j => μ) fun b_1 => ↑W fun a => rexp (w b fun x => σ (b_1 x) a)) ≤ (θ⁻¹ * ↑a fun b => ↑(tensor fun j => μ) fun b_1 => ↑W fun a => w b fun x => σ (b_1 x) a) + (1 + (B + θ⁻¹ - 1) * B) + γ * B
  --> ⊢ (↑b fun a => ↑(tensor fun x => μ) fun b => W.lse (term w σ (a, b))) ≤ (↑a fun a => ↑(tensor fun x => μ) fun b => W.lse (term (θ⁻¹ • w) σ (a, b))) + ((γ + B + θ⁻¹ - 1) * B + ε)
  nth_rw 1 [term.eq_unfold] at h2
  --> h2 : (↑a fun a => ↑(tensor fun x => μ) fun b => ↑W ((fun {A C K V} {n} w σ e c => w e.1 fun j => σ (e.2 j) c) (θ⁻¹ • w) σ (a, b))) ≤ …
  simp [lin] at h2
  --> h2 : (θ⁻¹ * ↑a fun a => ↑(tensor fun x => μ) fun a_1 => ↑W fun a_2 => w a fun j => σ (a_1 j) a_2) ≤ …
  linarith

end
end G

end

section -- G.Defs



/-! Cascades. See docs/gadget.md. -/

namespace G
noncomputable section

variable {Ω : Type} {n : ℕ} (β θ : ℝ)

/-- A spin, a law of spins, a law of laws of spins, and so on. -/
def Tower : ℕ → Type
  | 0 => ZMod 2
  | k + 1 => Law (Tower k)

def lift (z : (Fin n → Ω) → ℝ) (x : Fin n → Law Ω) : ℝ := tensor x z ^ θ

/-- The weight of the term with energy `E`, given the states of its legs at level `k`. -/
def Z (E : (Fin n → ZMod 2) → ℝ) : ∀ k, (Fin n → Tower k) → ℝ
  | 0 => fun s => Real.exp (-β * E s)
  | k + 1 => lift θ (Z E k)

def Good (g0 : ℝ) (g : ℕ → ℝ) : Prop :=
  ∀ ε > 0, ∃ β ≥ ε⁻¹, ∃ θ ∈ Set.Icc (1 - ε) 1, ∃ k, β * θ ^ k ≤ ε ∧ ∀ p : Law (Tower k),
    let w t := 1 - iid 4 p (Z β θ (fun s => (F.viol s t).val) k)
    w 0 ≤ (g0 + ε) * (β * θ ^ k) + ∑ t ∈ Finset.range 8, g t * w t

end
end G

end

section -- G.End



/-! `Good` implies `F.Gadget`. -/

namespace G
open Real Law Finset
open scoped BigOperators
noncomputable section

variable {A C K V P : Type} {n : ℕ} {β θ γ τ : ℝ}

def logZ (θ : ℝ) (w : K → (Fin n → ZMod 2) → ℝ) : ∀ k, K → (Fin n → Tower k) → ℝ
  | 0 => w
  | k + 1 => θ • up (logZ θ w k)

lemma exp_logZ (E : K → (Fin n → ZMod 2) → ℝ) (k t x) :
    exp (logZ θ (fun t s => -β * E t s) k t x) = Z β θ (E t) k x := by
  induction k with
  --> x : Fin n → Tower 0  ⊢ rexp (logZ θ (fun t s => -β * E t s) 0 t x) = Z β θ (E t) 0 x
  | zero => rfl
  | succ k ih =>
    --> ih : ∀ (x : Fin n → Tower k), rexp (logZ θ (fun t s => -β * E t s) k t x) = Z β θ (E t) k x
    --> x : Fin n → Tower (k + 1)
    --> ⊢ rexp (logZ θ (fun t s => -β * E t s) (k + 1) t x) = Z β θ (E t) (k + 1) x
    change exp (θ * lse _ _) = _
    --> ⊢ rexp (θ * (tensor x).lse (logZ θ (fun t s => -β * E t s) k t)) = Z β θ (E t) (k + 1) x
    rw [mul_comm, exp_mul, exp_lse, funext ih]; /-> ⊢ ↑(tensor x) (Z β θ (E t) k) ^ θ = Z β θ (E t) (k + 1) x -/ rfl

section
variable {w : K → (Fin n → ZMod 2) → ℝ} (hw : ∀ t x, |w t x| ≤ β ∧ w t x ≤ 0) (θ0 : 0 < θ)
include hw θ0

lemma logZ_le (k t x) : |logZ θ w k t x| ≤ β * θ ^ k ∧ logZ θ w k t x ≤ 0 := by
  induction k with
  --> x : Fin n → Tower 0  ⊢ |logZ θ w 0 t x| ≤ β * θ ^ 0 ∧ logZ θ w 0 t x ≤ 0
  | zero => rw [pow_zero, mul_one]; /-> ⊢ |logZ θ w 0 t x| ≤ β ∧ logZ θ w 0 t x ≤ 0 -/ exact hw t x
  | succ k ih =>
    --> ih : ∀ (x : Fin n → Tower k), |logZ θ w k t x| ≤ β * θ ^ k ∧ logZ θ w k t x ≤ 0
    --> x : Fin n → Tower (k + 1)  ⊢ |logZ θ w (k + 1) t x| ≤ β * θ ^ (k + 1) ∧ logZ θ w (k + 1) t x ≤ 0
    refine ⟨(abs_mul θ _).trans_le ?_, mul_nonpos_of_nonneg_of_nonpos θ0.le
      ((lse_mono _ fun x => (ih x).2).trans_eq (lse_const ..))⟩
    --> ⊢ |θ| * |up (logZ θ w k) t x| ≤ β * θ ^ (k + 1)
    rw [abs_of_pos θ0, pow_succ', mul_left_comm]
    --> ⊢ θ * |up (logZ θ w k) t x| ≤ θ * (β * θ ^ k)
    gcongr
    --> ⊢ |up (logZ θ w k) t x| ≤ β * θ ^ k
    exact lse_bound _ fun x => (ih x).1

lemma descend {a b : Law K} (θ1 : θ ≤ 1) (k) (h : ∀ (A : Type) (e : A → Tower k),
    Cmp (fun t x => logZ θ w k t (e ∘ x)) a b θ (γ * (β * θ ^ k))) : Cmp w a b θ (γ * β) := by
  replace h A [Fintype A] [Nonempty A] := h A
  --> h : ∀ (A : Type) [Fintype A] [Nonempty A] (e : A → Tower k), …
  induction k with
  --> h : ∀ (A : Type) [Fintype A] [Nonempty A] (e : A → Tower 0), Cmp (fun t x => logZ θ w 0 t (e ∘ x)) a b θ (γ * (β * θ ^ 0))
  | zero => have := h (ZMod 2) id; /-> this : Cmp (fun t x => logZ θ w 0 t (id ∘ x)) a b θ (γ * (β * θ ^ 0)) -/ rwa [pow_zero, mul_one] at this
  | succ k ih =>
    --> ih : (∀ (A : Type) [Fintype A] [Nonempty A] (e : A → Tower k), Cmp (fun t x => logZ θ w k t (e ∘ x)) a b θ (γ * (β * θ ^ k))) → Cmp w a b θ (γ * β)
    --> h : ∀ (A : Type) [Fintype A] [Nonempty A] (e : A → Tower (k + 1)), Cmp (fun t x => logZ θ w (k + 1) t (e ∘ x)) a b θ (γ * (β * θ ^ (k + 1)))
    refine ih fun A _ _ e => step a b (fun _ _ => (logZ_le hw θ0 ..).1) (fun _ _ => (logZ_le hw θ0 ..).2) θ0 θ1
      fun A' _ _ e' => Eq.mp ?_ (h A' fun s => (e' s).map e)
    --> A : Type;  x✝³ : Fintype A;  x✝² : Nonempty A;  e : A → Tower k;  A' : Type;  x✝¹ : Fintype A'
    --> x✝ : Nonempty A';  e' : A' → Law A
    --> ⊢ Cmp (fun t x => logZ θ w (k + 1) t ((fun s => (e' s).map e) ∘ x)) a b θ (γ * (β * θ ^ (k + 1))) = Cmp (θ • fun k_1 x => up (fun t x => logZ θ w k t (e ∘ x)) k_1 (e' ∘ x)) a b θ (θ * (γ * (β * θ ^ k)))
    congr 1
    --> ⊢ (fun t x => logZ θ w (k + 1) t ((fun s => (e' s).map e) ∘ x)) = θ • fun k_1 x => up (fun t x => logZ θ w k t (e ∘ x)) k_1 (e' ∘ x)
    · ext t x; /-> t : K;  x : Fin n → A'  ⊢ logZ θ w (k + 1) t ((fun s => (e' s).map e) ∘ x) = (θ • fun k_1 x => up (fun t x => logZ θ w k t (e ∘ x)) k_1 (e' ∘ x)) t x -/ exact congrArg (θ * lse · _) (tensor_map (e' ∘ x) e)
    --> ⊢ γ * (β * θ ^ (k + 1)) = θ * (γ * (β * θ ^ k))
    · ring

end

def HasRates (a : Law (Option K)) (τ : ℝ) (s : Finset K) (g : K → ℝ) : Prop :=
  ∀ f, a f = f none + τ * ∑ t ∈ s, g t * (f t - f none)

lemma exists_rates (s : Finset K) (g : K → ℝ) (g0 : ∀ t ∈ s, 0 ≤ g t) (τ0 : 0 ≤ τ) (h : τ * ∑ t ∈ s, g t ≤ 1) :
    ∃ a, HasRates a τ s g := by
  refine ⟨⟨fun f => f none + τ * ∑ t ∈ s, g t * (f t - f none), by simp, Option s, inferInstance,
    fun o => (o.elim (1 - τ * ∑ t ∈ s, g t) (τ * g ·)).toNNReal, .map (·.1), fun f => ?_⟩, fun _ => rfl⟩
  --> f : Option K → ℝ
  --> ⊢ f none + τ * ∑ t ∈ s, g t * (f (some t) - f none) = ∑ i, ↑((fun o => (o.elim (1 - τ * ∑ t ∈ s, g t) fun x => τ * g ↑x).toNNReal) i) * f (Option.map (fun x => ↑x) i)
  have this (t : s) := mul_nonneg τ0 (g0 t t.2)
  --> this : ∀ (t : ↥s), 0 ≤ τ * g ↑t
  simp [h, this, mul_assoc, ← mul_sum, mul_sub, ← sum_mul, sum_attach s fun t => g t * f t]
  --> ⊢ f none + (τ * ∑ x ∈ s, g x * f (some x) - τ * ((∑ i ∈ s, g i) * f none)) = (1 - τ * ∑ i ∈ s, g i) * f none + τ * ∑ x ∈ s, g x * f (some x)
  ring

/-- A comparison of batches is a comparison of single terms in a smoothed functional. -/
lemma corrector [AddCommMonoid A] {Φ : A → ℝ} {M N : Law A} {R : ℕ} (R0 : 0 < R) (β0 : 0 ≤ β)
    (h : Le Φ (M ^ R) (N ^ R) (R * γ)) (hM : Le Φ M 1 β ∧ Le Φ 1 M β) (hN : Le Φ N 1 β ∧ Le Φ 1 N β) :
    ∃ ν : Law A, (∀ H, |ν (fun q => Φ (H + q)) - Φ H| ≤ R * β) ∧ Le Φ (ν * M) (ν * N) γ := by
  have := NeZero.of_pos R0
  --> this : NeZero R
  refine ⟨(unif (Fin R)).bind fun j => M ^ j.1 * N ^ (R - (j + 1)), fun H => ?_, fun H => ?_⟩
  --> H : A
  --> ⊢ |(↑((unif (Fin R)).bind fun j => M ^ ↑j * N ^ (R - (↑j + 1))) fun q => Φ (H + q)) - Φ H| ≤ ↑R * β
  · rw [bind_int, ← (unif (Fin R)).const (Φ H)]
    --> ⊢ |(↑(unif (Fin R)) fun a => ↑(M ^ ↑a * N ^ (R - (↑a + 1))) fun q => Φ (H + q)) - ↑(unif (Fin R)) fun x => Φ H| ≤ ↑R * β
    refine lip _ fun j => ?_
    --> j : Fin R  ⊢ |(↑(M ^ ↑j * N ^ (R - (↑j + 1))) fun q => Φ (H + q)) - Φ H| ≤ ↑R * β
    have a := (hM.1.pow j).mul (hN.1.pow (R - (j + 1))) H
    --> a : (↑(M ^ ↑j * N ^ (R - (↑j + 1))) fun q => Φ (H + q)) ≤ (↑(1 ^ ↑j * 1 ^ (R - (↑j + 1))) fun q => Φ (H + q)) + (↑↑j * β + ↑(R - (↑j + 1)) * β)
    have b := (hM.2.pow j).mul (hN.2.pow (R - (j + 1))) H
    --> b : (↑(1 ^ ↑j * 1 ^ (R - (↑j + 1))) fun q => Φ (H + q)) ≤ (↑(M ^ ↑j * N ^ (R - (↑j + 1))) fun q => Φ (H + q)) + (↑↑j * β + ↑(R - (↑j + 1)) * β)
    simp only [one_pow, one_mul, one_int, add_zero, Nat.cast_sub j.2, Nat.cast_succ] at a b
    --> a : (↑(M ^ ↑j * N ^ (R - (↑j + 1))) fun q => Φ (H + q)) ≤ Φ H + (↑↑j * β + (↑R - (↑↑j + 1)) * β)
    --> b : Φ H ≤ (↑(M ^ ↑j * N ^ (R - (↑j + 1))) fun q => Φ (H + q)) + (↑↑j * β + (↑R - (↑↑j + 1)) * β)
    rw [abs_le]; /-> ⊢ -(↑R * β) ≤ … ∧ (↑(M ^ ↑j * N ^ (R - (↑j + 1))) fun q => Φ (H + q)) - Φ H ≤ ↑R * β -/ constructor <;> linarith
  --> H : A
  --> ⊢ (↑(((unif (Fin R)).bind fun j => M ^ ↑j * N ^ (R - (↑j + 1))) * M) fun q => Φ (H + q)) ≤ (↑(((unif (Fin R)).bind fun j => M ^ ↑j * N ^ (R - (↑j + 1))) * N) fun q => Φ (H + q)) + γ
  have e (j : Fin R) : R - (j + 1) + 1 = R - j := by omega
  have := sum_range_sub (fun j => (M ^ j * N ^ (R - j)) fun q => Φ (H + q)) R
  --> this : ∑ i ∈ range R, ((↑(M ^ (i + 1) * N ^ (R - (i + 1))) fun q => Φ (H + q)) - ↑(M ^ i * N ^ (R - i)) fun q => Φ (H + q)) = (↑(M ^ R * N ^ (R - R)) fun q => Φ (H + q)) - ↑(M ^ 0 * N ^ (R - 0)) fun q => Φ (H + q)
  change unif (Fin R) (fun j => (M ^ j.1 * N ^ (R - (j + 1)) * M) fun q => Φ (H + q)) ≤
    unif (Fin R) (fun j => (M ^ j.1 * N ^ (R - (j + 1)) * N) fun q => Φ (H + q)) + γ
  simp only [mul_right_comm _ _ M, mul_assoc _ _ N, ← pow_succ, e]
  --> ⊢ (↑(unif (Fin R)) fun j => ↑(M ^ (↑j + 1) * N ^ (R - (↑j + 1))) fun q => Φ (H + q)) ≤ (↑(unif (Fin R)) fun j => ↑(M ^ ↑j * N ^ (R - ↑j)) fun q => Φ (H + q)) + γ
  rw [← sub_le_iff_le_add', ← Law.sub, unif_int, Fintype.expect_eq_sum_div_card, div_le_iff₀' (by simpa)]
  --> ⊢ ∑ i, ((↑(M ^ (↑i + 1) * N ^ (R - (↑i + 1))) fun q => Φ (H + q)) - ↑(M ^ ↑i * N ^ (R - ↑i)) fun q => Φ (H + q)) ≤ ↑(Fintype.card (Fin R)) * γ
  rw [sum_range] at this
  --> this : ∑ i, ((↑(M ^ (↑i + 1) * N ^ (R - (↑i + 1))) fun q => Φ (H + q)) - ↑(M ^ ↑i * N ^ (R - ↑i)) fun q => Φ (H + q)) = …
  rw [this]
  --> ⊢ ((↑(M ^ R * N ^ (R - R)) fun q => Φ (H + q)) - ↑(M ^ 0 * N ^ (R - 0)) fun q => Φ (H + q)) ≤ ↑(Fintype.card (Fin R)) * γ
  simpa [add_comm] using h H

lemma draw_le {w : K → (Fin n → A) → ℝ} (hw : ∀ t x, |w t x| ≤ β) (W : Law C) (σ a) (μ : Law V) :
    Le W.lse (draw w σ a μ) 1 β ∧ Le W.lse 1 (draw w σ a μ) β := forall_and.1 fun H => by
  --> ⊢ (↑(draw w σ a μ) fun q => W.lse (H + q)) ≤ (↑1 fun q => W.lse (H + q)) + β ∧ (↑1 fun q => W.lse (H + q)) ≤ (↑(draw w σ a μ) fun q => W.lse (H + q)) + β
  simpa [abs_sub_le_iff, draw, add_comm β] using (a.prod (iid n μ)).lip (c := β) fun e =>
    W.lse_lip (f := H + term w σ e) (g := H) (by simp [term, hw])

lemma lse_gs [Fintype C] [Nonempty C] (β0 : 0 ≤ β) (H : C → ℕ) :
    |(unif C).lse (fun c => -β * H c) + β * F.gs H| ≤ log (Fintype.card C) := by
  obtain ⟨c, hc⟩ := ciInf_mem H
  --> c : C;  hc : H c = iInf H
  have a : (unif C).lse (fun c => -β * H c) ≤ (unif C).lse fun _ => -β * H c :=
    lse_mono _ fun d => mul_le_mul_of_nonpos_left (by simpa [hc] using ciInf_le' H d) (by simpa)
  --> a : ((unif C).lse fun c => -β * ↑(H c)) ≤ (unif C).lse fun x => -β * ↑(H c)
  have b : -β * H c ≤ log (Fintype.card C) + (unif C).lse fun c => -β * H c := by
    rw [← exp_le_exp, exp_add, exp_lse, exp_log (by positivity), unif_int, Fintype.card_mul_expect]
    --> ⊢ rexp (-β * ↑(H c)) ≤ ∑ i, rexp (-β * ↑(H i))
    exact single_le_sum (fun c _ => exp_nonneg (-β * H c)) (mem_univ c)
  rw [lse_const] at a
  --> a : ((unif C).lse fun c => -β * ↑(H c)) ≤ -β * ↑(H c)
  rw [F.gs, ← hc, abs_le]; /-> ⊢ -log ↑(Fintype.card C) ≤ ((unif C).lse fun c => -β * ↑(H c)) + β * ↑(H c) ∧ ((unif C).lse fun c => -β * ↑(H c)) + β * ↑(H c) ≤ log ↑(Fintype.card C) -/ constructor <;> linarith

lemma replicas (W : Law C) (β0 : 0 ≤ β) (M : Law P) (f : P → C → ZMod 2) :
    HasSum (fun m : ℕ => (1 - exp (-β)) ^ (m + 1) * iid (m + 1) W (fun c => M fun p => ∏ j, (f p (c j)).val) / (m + 1))
      (M fun p => -W.lse fun c => -β * (f p c).val) := by
  have this m p := tensor_prod (fun _ : Fin m => W) fun _ c => (f p c).val
  --> this : ∀ (m : ℕ) (p : P), (↑(tensor fun x => W) fun s => ∏ j, ↑(f p (s j)).val) = ∏ j, ↑W fun c => ↑(f p c).val
  simp only [Law.comm _ M, ← M.const_mul, ← M.div_const, iid, this, Fin.prod_const, ← mul_pow]
  --> ⊢ HasSum (fun m => ↑M fun a => ((1 - rexp (-β)) * ↑W fun c => ↑(f a c).val) ^ (m + 1) / (↑m + 1)) …
  obtain ⟨ι, _, w, x, h⟩ := M.fin
  --> ι : Type;  w✝ : Fintype ι;  w : ι → NNReal;  x : ι → P
  --> h : ∀ (f : P → ℝ), ↑M f = ∑ i, ↑(w i) * f (x i)
  simp only [h]
  --> ⊢ HasSum (fun m => ∑ i, ↑(w i) * (((1 - rexp (-β)) * ↑W fun c => ↑(f (x i) c).val) ^ (m + 1) / (↑m + 1))) (∑ i, ↑(w i) * -W.lse fun c => -β * ↑(f (x i) c).val)
  refine hasSum_sum fun i _ => .mul_left _ ?_
  --> i : ι;  x✝ : i ∈ univ  ⊢ HasSum (fun m => … / (↑m + 1)) (-…)
  have e (s : ZMod 2) : |(s.val : ℝ)| ≤ 1 ∧ exp (-β * s.val) = 1 - (1 - exp (-β)) * s.val := by
    have := s.val_lt
    --> this : s.val < 2
    interval_cases s.val <;> simp
  simp only [lse, e, lin]
  --> ⊢ HasSum … (-log (1 - (1 - rexp (-β)) * ↑W fun c => ↑(f (x i) c).val))
  apply hasSum_pow_div_log_of_abs_lt_one
  --> ⊢ |(1 - rexp (-β)) * ↑W fun c => ↑(f (x i) c).val| < 1
  grw [abs_mul, W.bound fun c => (e _).1, abs_of_nonneg (by simpa)]
  --> ⊢ (1 - rexp (-β)) * 1 < 1
  simp [exp_pos]

def viol (t : Option ℕ) (s : Fin 4 → ZMod 2) : ZMod 2 := t.elim 0 (F.viol s)

def wt (β : ℝ) (t : Option ℕ) (s : Fin 4 → ZMod 2) : ℝ := -β * (viol t s).val

lemma wt_le (β0 : 0 ≤ β) (t s) : |wt β t s| ≤ β ∧ wt β t s ≤ 0 := by
  have := (viol t s).val_lt
  --> this : (viol t s).val < 2
  unfold wt; /-> ⊢ |-β * ↑(viol t s).val| ≤ β ∧ -β * ↑(viol t s).val ≤ 0 -/ interval_cases (viol t s).val <;> simp [abs_of_nonneg, β0]

/-- The rates for which the gadget is convex. -/
def Rates (g : ℕ → ℝ) : Prop := (∀ t < 8, 0 ≤ g t) ∧ g 0 ≤ g 1 ∧ g 6 = 0 ∧ g 7 = 0

lemma Rates.convex {g} (h : Rates g) (x : Fin n → V → ZMod 2) (ν : Law P) (μ : P → Law V) :
    let q μ := ∑ t ∈ range 8, g t * iid 4 μ fun v => ∏ j, (F.viol (fun i => x j (v i)) t).val
    q (ν.bind μ) ≤ ν fun p => q (μ p) := by
  intro q
  --> q : Law V → ℝ  ⊢ q (ν.bind μ) ≤ ↑ν fun p => q (μ p)
  have e (s t : ZMod 2) : ((s * t).val : ℝ) = s.val * t.val ∧
      ((s + t).val : ℝ) = (1 + -1 * ((1 - 2 * s.val) * (1 - 2 * t.val))) / 2 ∧
      ((s + t + 1).val : ℝ) = (1 + (1 - 2 * s.val) * (1 - 2 * t.val)) / 2 := by
    simp only [ZMod.val_add, ZMod.val_mul, ZMod.val_one]
    --> ⊢ ↑(s.val * t.val % 2) = ↑s.val * ↑t.val ∧ ↑((s.val + t.val) % 2) = … ∧ ↑(((s.val + t.val) % 2 + 1) % 2) = …
    have := s.val_lt
    --> this : s.val < 2
    have := t.val_lt
    --> this : t.val < 2
    interval_cases s.val <;> interval_cases t.val <;> norm_num
  let y v : ℝ := ∏ j, (x j v).val
  have this μ : q μ = ∑ S, (g 0 * (-1) ^ #S + g 1) / 2 ^ n * μ (fun v => ∏ j ∈ S, (1 - 2 * (x j v).val)) ^ 2 +
      g 2 * μ y ^ 2 + g 3 * μ y ^ 3 + g 4 * μ y ^ 4 + g 5 * μ y ^ 1 := by
    simp only [q, sum_range_succ, sum_range_zero, h.2.2, zero_mul, add_zero, zero_add, F.viol, (e _ _).2.2]
    simp only [e, prod_div_distrib, prod_one_add, prod_mul_distrib, iid, tensor, bind_int, map_int, dirac_int,
      Matrix.cons_val, lin, Law.sum, prod_const, card_fin, powerset_univ, pow_succ, pow_zero, one_mul, y,
      add_left_inj, sum_div, mul_sum, ← sum_add_distrib]
    --> ⊢ ∑ x_1, (g 0 * ((-1) ^ #x_1 * ((↑μ fun a => ∏ x_2 ∈ x_1, (1 - 2 * ↑(x x_2 a).val)) * ↑μ fun a => ∏ x_2 ∈ x_1, (1 - 2 * ↑(x x_2 a).val)) / 2 ^ n) + g 1 * (((↑μ fun a => ∏ x_2 ∈ x_1, (1 - 2 * ↑(x x_2 a).val)) * ↑μ fun a => ∏ x_2 ∈ x_1, (1 - 2 * ↑(x x_2 a).val)) / 2 ^ n)) = ∑ x_1, (g 0 * (-1) ^ #x_1 + g 1) / 2 ^ n * ((↑μ fun v => ∏ j ∈ x_1, (1 - 2 * ↑(x j v).val)) * ↑μ fun v => ∏ j ∈ x_1, (1 - 2 * ↑(x j v).val))
    exact sum_congr rfl fun _ _ => by ring
  simp only [this, lin, Law.sum]
  have a k : ν.bind μ y ^ k ≤ ν fun p => μ p y ^ k :=
    ν.jensen (convexOn_pow k) fun p => (μ p).ge fun v => by positivity
  have b t (ht : t < 8) k := mul_le_mul_of_nonneg_left (a k) (h.1 t ht)
  --> b : ∀ t < 8, ∀ (k : ℕ), g t * ↑(ν.bind μ) y ^ k ≤ g t * ↑ν fun p => ↑(μ p) y ^ k  ⊢ (long)
  iterate 4 refine add_le_add ?_ (b _ (by simp) _)
  --> ⊢ ∑ S, (g 0 * (-1) ^ #S + g 1) / 2 ^ n * (↑(ν.bind μ) fun v => ∏ j ∈ S, (1 - 2 * ↑(x j v).val)) ^ 2 ≤ ∑ x_1, (g 0 * (-1) ^ #x_1 + g 1) / 2 ^ n * ↑ν fun a => (↑(μ a) fun v => ∏ j ∈ x_1, (1 - 2 * ↑(x j v).val)) ^ 2
  refine sum_le_sum fun S _ => mul_le_mul_of_nonneg_left (ν.sq_le _) (div_nonneg ?_ (by simp))
  --> S : Finset (Fin n);  x✝ : S ∈ univ  ⊢ 0 ≤ g 0 * (-1) ^ #S + g 1
  rcases neg_one_pow_eq_or ℝ #S with e | e <;> rw [e] <;> linarith [h.1 0 (by simp), h.2.1]

lemma Rates.blocks {g} (h : Rates g) (β0 : 0 ≤ β) (τ0 : 0 ≤ τ) {b} (hb : HasRates b τ (range 8) g)
    (σ : V → C → ZMod 2) (W : Law C) (ν : Law P) (μ) :
    ν (fun p => draw (wt β) σ b (μ p) W.lse) ≤ draw (wt β) σ b (ν.bind μ) W.lse := by
  have r M := replicas W β0 M fun (e : _ × (Fin 4 → V)) c => viol e.1 fun i => σ (e.2 i) c
  --> r : ∀ (M : Law (Option ℕ × (Fin 4 → V))), HasSum (fun m => ((1 - rexp (-β)) ^ (m + 1) * ↑(iid (m + 1) W) fun c => ↑M fun p => ∏ j, ↑(viol p.1 fun i => σ (p.2 i) (c j)).val) / (↑m + 1)) (↑M fun p => -W.lse fun c => -β * ↑(viol p.1 fun i => σ (p.2 i) c).val)
  have : 0 ≤ 1 - exp (-β) := by simpa
  have := hasSum_le (fun m => ?_) (r (b.prod (iid 4 (ν.bind μ)))) (r (ν.bind fun p => b.prod (iid 4 (μ p))))
  --> this : (↑(b.prod (iid 4 (ν.bind μ))) fun p => -W.lse fun c => -β * ↑(viol p.1 fun i => σ (p.2 i) c).val) ≤ ↑(ν.bind fun p => b.prod (iid 4 (μ p))) fun p => -W.lse fun c => -β * ↑(viol p.1 fun i => σ (p.2 i) c).val
  · rwa [Law.neg, Law.neg, neg_le_neg_iff] at this
  --> m : ℕ
  --> ⊢ ((1 - rexp (-β)) ^ (m + 1) * ↑(iid (m + 1) W) fun c => ↑(b.prod (iid 4 (ν.bind μ))) fun p => ∏ j, ↑(viol p.1 fun i => σ (p.2 i) (c j)).val) / (↑m + 1) ≤ ((1 - rexp (-β)) ^ (m + 1) * ↑(iid (m + 1) W) fun c => ↑(ν.bind fun p => b.prod (iid 4 (μ p))) fun p => ∏ j, ↑(viol p.1 fun i => σ (p.2 i) (c j)).val) / (↑m + 1)
  gcongr with c
  --> c : Fin (m + 1) → C  ⊢ (↑(b.prod (iid 4 (ν.bind μ))) …) ≤ …
  simpa [hb _, viol, lin] using mul_le_mul_of_nonneg_left (h.convex (fun j v => σ v (c j)) ν μ) τ0

lemma iid_unif [Fintype A] [Nonempty A] : iid n (unif A) = unif _ := by
  induction n with
  --> ⊢ iid 0 (unif A) = unif (Fin 0 → A)
  | zero => ext; /-> f✝ : (Fin 0 → A) → ℝ  ⊢ ↑(iid 0 (unif A)) f✝ = ↑(unif (Fin 0 → A)) f✝ -/ simp [tensor, Matrix.empty_eq]
  | succ n ih =>
    --> ih : iid n (unif A) = unif (Fin n → A)  ⊢ iid (n + 1) (unif A) = unif (Fin (n + 1) → A)
    ext f
    --> f : (Fin (n + 1) → A) → ℝ  ⊢ ↑(iid (n + 1) (unif A)) f = ↑(unif (Fin (n + 1) → A)) f
    simp only [tensor, ih, bind_int, map_int, unif_int, ← expect_product']
    --> ⊢ 𝔼 i ∈ univ ×ˢ univ, f (Matrix.vecCons i.1 i.2) = 𝔼 a, f a
    exact Fintype.expect_equiv (Fin.consEquiv fun _ => A) _ _ fun _ => rfl

lemma Good.batch {g0 g ε} (h : Good g0 g) (ε0 : 0 < ε) (τ0 : 0 < τ) {a b} (ha : HasRates a τ {0} 1)
    (hb : HasRates b τ (range 8) g) : ∃ β > 0, 1 ≤ ε * β ∧ ∃ R > 0, ∀ {C V} (W : Law C) (μ : Law V) σ,
      Le W.lse (draw (wt β) σ b μ ^ R) (draw (wt β) σ a μ ^ R) ((R : ℕ) * (τ * β * (g0 + ε))) := by
  obtain ⟨δ, δ0, δ1, hδ⟩ := small (δ := τ * ε) (fun δ => τ * δ + 4 * δ) (by simp [*])
  --> δ : ℝ;  δ0 : δ > 0;  δ1 : δ ≤ 1 / 2;  hδ : τ * δ + 4 * δ < τ * ε
  obtain ⟨β, hβ, θ, ⟨hθ, θ1⟩, k, hk, h⟩ := h δ δ0
  --> β : ℝ;  hβ : β ≥ δ⁻¹;  θ : ℝ;  hθ : 1 - δ ≤ θ;  θ1 : θ ≤ 1;  k : ℕ;  hk : β * θ ^ k ≤ δ
  --> h : ∀ (p : Law (Tower k)), have w := fun t => 1 - ↑(iid 4 p) (Z β θ (fun s => ↑(F.viol s t).val) k); w 0 ≤ (g0 + δ) * (β * θ ^ k) + ∑ t ∈ range 8, g t * w t
  have β0 : 0 < β := (inv_pos.2 δ0).trans_le hβ
  have θ0 : 0 < θ := by linarith
  have θ2 : θ⁻¹ ≤ 1 + 2 * δ := by rw [inv_le_iff_one_le_mul₀ θ0]; /-> ⊢ 1 ≤ (1 + 2 * δ) * θ -/ nlinarith
  have hw := wt_le β0.le
  --> hw : ∀ (t : Option ℕ) (s : Fin 4 → ZMod 2), |wt β t s| ≤ β ∧ wt β t s ≤ 0
  have z k : Z β θ (fun _ : Fin 4 → _ => 0) k = fun _ => 1 := by
    induction k with
    --> hk : β * θ ^ k ≤ δ
    --> h : ∀ (p : Law (Tower k)), have w := fun t => 1 - ↑(iid 4 p) (Z β θ (fun s => ↑(F.viol s t).val) k); w 0 ≤ (g0 + δ) * (β * θ ^ k) + ∑ t ∈ range 8, g t * w t
    --> ⊢ Z β θ (fun x => 0) 0 = fun x => 1
    | zero => simp [Z]
    --> ih : Z β θ (fun x => 0) k = fun x => 1  ⊢ Z β θ (fun x => 0) (k + 1) = fun x => 1
    | succ k ih => rw [Z, ih]; /-> ⊢ (lift θ fun x => 1) = fun x => 1 -/ exact funext fun x : _ → Law _ => by simp [lift]
  --> z : ∀ (k : ℕ), Z β θ (fun x => 0) k = fun x => 1
  obtain ⟨R, R0, hR⟩ := descend hw θ0 θ1 k (fun A e => base (γ := τ * (g0 + δ)) a b
    (fun _ _ => (logZ_le hw θ0 ..).1) (fun _ _ => (logZ_le hw θ0 ..).2) θ0 θ1 (by linarith) fun p => by
      --> A : Type;  e : A → Tower k;  p : Law A
      --> ⊢ (↑b fun k_1 => ↑(iid 4 p) fun x => rexp (logZ θ (wt β) k k_1 (e ∘ x))) ≤ (↑a fun k_1 => ↑(iid 4 p) fun x => rexp (logZ θ (wt β) k k_1 (e ∘ x))) + τ * (g0 + δ) * (β * θ ^ k)
      have := mul_le_mul_of_nonneg_left (h (p.map e)) τ0.le
      --> this : τ * (fun t => 1 - ↑(iid 4 (p.map e)) (Z β θ (fun s => ↑(F.viol s t).val) k)) 0 ≤ τ * ((g0 + δ) * (β * θ ^ k) + ∑ t ∈ range 8, g t * (fun t => 1 - ↑(iid 4 (p.map e)) (Z β θ (fun s => ↑(F.viol s t).val) k)) t)
      simp only [wt.eq_unfold, exp_logZ, ha _, hb _]
      simp [viol, z, iid, tensor_map, mul_sub] at this ⊢
      --> this : τ ≤ τ * ((g0 + δ) * (β * θ ^ k) + (∑ x ∈ range 8, g x - ∑ x ∈ range 8, g x * ↑(tensor fun j => p) fun a => Z β θ (fun s => (F.viol s x).cast) k (e ∘ a))) + τ * ↑(tensor fun j => p) fun a => Z β θ (fun s => (F.viol s 0).cast) k (e ∘ a)
      --> ⊢ 1 + ((τ * ∑ x ∈ range 8, g x * ↑(tensor fun x => p) fun x_1 => Z β θ (fun s => (F.viol s x).cast) k (e ∘ x_1)) - τ * ∑ x ∈ range 8, g x) ≤ 1 + ((τ * ↑(tensor fun x => p) fun x => Z β θ (fun s => (F.viol s 0).cast) k (e ∘ x)) - τ) + τ * (g0 + δ) * (β * θ ^ k)
      linarith) (δ * β) (by positivity)
  --> R : ℕ;  R0 : R > 0
  --> hR : ∀ {C V : Type} (W : Law C) (μ : Law V) (σ : V → C → ZMod 2), ↑(draw (wt β) σ b μ ^ R) W.lse ≤ ↑(draw (θ⁻¹ • wt β) σ a μ ^ R) W.lse + ↑R * ((τ * (g0 + δ) + β * θ ^ k + θ⁻¹ - 1) * β + δ * β)
  refine ⟨β, β0, ?_, R, R0, fun W μ σ H => ?_⟩
  --> ⊢ 1 ≤ ε * β
  · grw [← show δ ≤ ε by nlinarith only [hδ, τ0, δ0], ← inv_le_iff_one_le_mul₀' δ0, hβ.le]
  --> C✝ V✝ : Type;  W : Law C✝;  μ : Law V✝;  σ : V✝ → C✝ → ZMod 2;  H : C✝ → ℝ
  --> ⊢ (↑(draw (wt β) σ b μ ^ R) fun q => W.lse (H + q)) ≤ (↑(draw (wt β) σ a μ ^ R) fun q => W.lse (H + q)) + ↑R * (τ * β * (g0 + ε))
  have m : (draw (θ⁻¹ • wt β) σ a μ ^ R) (W.tilt H).lse ≤ (draw (wt β) σ a μ ^ R) (W.tilt H).lse := by
    simp only [draw, pow_map, map_int, sum_fn]
    --> ⊢ (↑(iid R (a.prod (iid 4 μ))) fun a => (W.tilt H).lse fun a_1 => ∑ c, term (θ⁻¹ • wt β) σ (a c) a_1) ≤ ↑(iid R (a.prod (iid 4 μ))) fun a => (W.tilt H).lse fun a_1 => ∑ c, term (wt β) σ (a c) a_1
    gcongr
    --> ha : HasRates a✝² τ {0} 1
    --> hR : ∀ {C V : Type} (W : Law C) (μ : Law V) (σ : V → C → ZMod 2), ↑(draw (wt β) σ b μ ^ R) W.lse ≤ ↑(draw (θ⁻¹ • wt β) σ a✝² μ ^ R) W.lse + …
    --> a✝¹ : Fin R → Option ℕ × (Fin 4 → V✝);  a : C✝;  c : Fin R;  a✝ : c ∈ univ
    --> ⊢ term (θ⁻¹ • wt β) σ (a✝¹ c) a ≤ term (wt β) σ (a✝¹ c) a
    exact mul_le_of_one_le_left (hw ..).2 ((one_le_inv₀ θ0).2 θ1)
  have h := hR (W.tilt H) μ σ
  --> h : ↑(draw (wt β) σ b μ ^ R) (W.tilt H).lse ≤ ↑(draw (θ⁻¹ • wt β) σ a μ ^ R) (W.tilt H).lse + ↑R * ((τ * (g0 + δ) + β * θ ^ k + θ⁻¹ - 1) * β + δ * β)
  grw [m, show _ * β + δ * β ≤ τ * β * (g0 + ε) from ?_] at h
  --> h : ↑(draw (wt β) σ b μ ^ R) (W.tilt H).lse ≤ ↑(draw (wt β) σ a μ ^ R) (W.tilt H).lse + ↑R * (τ * β * (g0 + ε))
  · simpa [funext (lse_tilt W · H), lin, sub_add_eq_add_sub] using h
  --> h : … ≤ ↑(draw (wt β) σ a μ ^ R) (W.tilt H).lse + …
  --> ⊢ (τ * (g0 + δ) + β * θ ^ k + θ⁻¹ - 1) * β + δ * β ≤ τ * β * (g0 + ε)
  nlinarith only [β0, hδ, θ2, hk]

theorem Good.gadget {g0 g} (h : Good g0 g) (hg : Rates g) : F.Gadget g0 g := by
  intro ε ε0
  --> ε : ℝ;  ε0 : ε > 0
  --> ⊢ ∃ K, ∀ (C B X : Type) [inst : Fintype C] [inst_1 : Fintype B] [inst_2 : Fintype X] [Nonempty C] [Nonempty B] [Nonempty X] (σ : C → B × X → ZMod 2), K ≤ ↑(Fintype.card B) → ∃ Φ, ∀ (H : C → ℕ), |Φ H - F.gs H| ≤ K + ε * log ↑(Fintype.card C) ∧ 𝔼 u, 𝔼 v, (Φ (H + F.ferro σ u v) - Φ H) ≤ g0 + ε + ∑ t ∈ range 8, g t * 𝔼 b, 𝔼 x, (Φ (H + F.term σ t fun j => (b, x j)) - Φ H)
  obtain ⟨τ, τ0, τ1, hτ⟩ := small (δ := 1) (· * ∑ t ∈ range 8, g t) (by simp)
  --> τ : ℝ;  τ0 : τ > 0;  τ1 : τ ≤ 1 / 2;  hτ : τ * ∑ t ∈ range 8, g t < 1
  obtain ⟨a, ha⟩ := exists_rates {0} 1 (by simp) τ0.le (by simp; /-> ⊢ τ ≤ 1 -/ linarith)
  --> a : Law (Option ℕ);  ha : HasRates a τ {0} 1
  obtain ⟨b, hb⟩ := exists_rates (range 8) g (by simpa using hg.1) τ0.le hτ.le
  --> b : Law (Option ℕ);  hb : HasRates b τ (range 8) g
  obtain ⟨β, β0, hβ, R, R0, hR⟩ := h.batch ε0 τ0 ha hb
  --> β : ℝ;  β0 : β > 0;  hβ : 1 ≤ ε * β;  R : ℕ;  R0 : R > 0
  --> hR : ∀ {C V : Type} (W : Law C) (μ : Law V) (σ : V → C → ZMod 2), Le W.lse (draw (wt β) σ b μ ^ R) (draw (wt β) σ a μ ^ R) (↑R * (τ * β * (g0 + ε)))
  refine ⟨R, fun C B X _ _ _ _ _ _ σ _ => ?_⟩
  --> C B X : Type;  x✝⁶ : Fintype C;  x✝⁵ : Fintype B;  x✝⁴ : Fintype X;  x✝³ : Nonempty C
  --> x✝² : Nonempty B;  x✝¹ : Nonempty X;  σ : C → B × X → ZMod 2;  x✝ : ↑R ≤ ↑(Fintype.card B)
  --> ⊢ ∃ Φ, ∀ (H : C → ℕ), |Φ H - F.gs H| ≤ ↑R + ε * log ↑(Fintype.card C) ∧ …
  have d a := draw_le (fun t s => (wt_le β0.le t s).1) (unif C) (flip σ) a (unif _)
  --> d : ∀ (a : Law (Option ℕ)), Le (unif C).lse (draw (wt β) (flip σ) a (unif (B × X))) 1 β ∧ Le (unif C).lse 1 (draw (wt β) (flip σ) a (unif (B × X))) β
  obtain ⟨ν, ν0, hν⟩ := corrector R0 β0.le (hR _ _ _) (d b) (d a)
  --> ν : Law (C → ℝ);  ν0 : ∀ (H : C → ℝ), |(↑ν fun q => (unif C).lse (H + q)) - (unif C).lse H| ≤ ↑R * β
  --> hν : Le (unif C).lse (ν * draw (wt β) (flip σ) b (unif (B × X))) (ν * draw (wt β) (flip σ) a (unif (B × X))) (τ * β * (g0 + ε))
  let lw (H : C → ℕ) c := -β * H c
  let Φ H := -ν (fun q => (unif C).lse (lw H + q)) / β
  refine ⟨Φ, fun H => ⟨?_, ?_⟩⟩
  --> H : C → ℕ  ⊢ |Φ H - F.gs H| ≤ ↑R + ε * log ↑(Fintype.card C)
  · have := le_mul_of_one_le_left (log_natCast_nonneg (Fintype.card C)) hβ
    --> this : log ↑(Fintype.card C) ≤ ε * β * log ↑(Fintype.card C)
    rw [div_sub' β0.ne', abs_div, abs_of_pos β0, div_le_iff₀ β0, abs_le]
    --> ⊢ -((↑R + ε * log ↑(Fintype.card C)) * β) ≤ (-↑ν fun q => (unif C).lse (lw H + q)) - β * F.gs H ∧ (-↑ν fun q => (unif C).lse (lw H + q)) - β * F.gs H ≤ (↑R + ε * log ↑(Fintype.card C)) * β
    constructor <;> linarith [abs_le.1 (ν0 (lw H)), abs_le.1 (lse_gs β0.le H)]
  --> H : C → ℕ
  --> ⊢ 𝔼 u, 𝔼 v, (Φ (H + F.ferro σ u v) - Φ H) ≤ g0 + ε + ∑ t ∈ range 8, g t * 𝔼 b, 𝔼 x, (Φ (H + F.term σ t fun j => (b, x j)) - Φ H)
  let c a μ := ν fun q => draw (wt β) (flip σ) a μ ((unif C).tilt (lw H + q)).lse
  have h1 : unif B (fun i => c b ((unif X).map (i, ·))) ≤ c b (unif _) := by
    rw [Law.comm, show unif (B × X) = (unif B).bind fun i => (unif X).map (i, ·) from
      Law.ext (expect_product univ univ)]
    --> ⊢ (↑ν fun b_1 => ↑(unif B) fun a => ↑(draw (wt β) (flip σ) b ((unif X).map fun x => (a, x))) ((unif C).tilt (lw H + b_1)).lse) ≤ c b ((unif B).bind fun i => (unif X).map fun x => (i, x))
    exact ν.mono fun q => hg.blocks β0.le τ0.le hb ..
  --> h1 : (↑(unif B) fun i => c b ((unif X).map fun x => (i, x))) ≤ c b (unif (B × X))
  have h2 : c b (unif _) ≤ c a (unif _) + τ * β * (g0 + ε) := by
    simpa [c, fun H => funext (lse_tilt (unif C) · H), lin, mul_def, add_assoc, sub_add_eq_add_sub] using hν (lw H)
  --> h2 : c b (unif (B × X)) ≤ c a (unif (B × X)) + τ * β * (g0 + ε)
  have e {a s g} (ha : HasRates a τ s g) μ :
      c a μ = -(τ * β) * ∑ t ∈ s, g t * iid 4 μ fun v => Φ (H + F.term σ t v) - Φ H := by
    have this t v : lw (H + F.term σ t v) = lw H + term (wt β) (flip σ) (t, v) :=
      funext fun c => (congrArg (-β * ·) (Nat.cast_add ..)).trans (mul_add ..)
    have z v : term (wt β) (flip σ) (none, v) = 0 := by ext; /-> x✝ : C  ⊢ term (wt β) (flip σ) (none, v) x✝ = 0 x✝ -/ simp [term, wt, viol]
    simp only [c, Φ, this, draw, map_int, prod_int, ha _, lse_tilt, z, add_zero, add_sub_cancel_left, lin, Law.sum,
      ν.comm (iid 4 μ), add_right_comm (lw H) (term _ _ _), mul_sum]
    --> ⊢ ∑ x ∈ s, τ * (g x * ((↑(iid 4 μ) fun b => ↑ν fun a => (unif C).lse (lw H + a + term (wt β) (flip σ) (some x, b))) - ↑ν fun a => (unif C).lse (lw H + a))) = ∑ i ∈ s, -(τ * β) * (g i * ((-↑(iid 4 μ) fun a => ↑ν fun q => (unif C).lse (lw H + q + term (wt β) (flip σ) (some i, a))) / β - (-↑ν fun a => (unif C).lse (lw H + a)) / β))
    exact sum_congr rfl fun t _ => by field_simp; /-> t : ℕ;  x✝ : t ∈ s  ⊢ g t * ((↑(iid 4 μ) fun b => ↑ν fun a => (unif C).lse (lw H + a + term (wt β) (flip σ) (some t, b))) - ↑ν fun a => (unif C).lse (lw H + a)) = -(g t * ((-↑(iid 4 μ) fun b => ↑ν fun a => (unif C).lse (lw H + a + term (wt β) (flip σ) (some t, b))) - -↑ν fun a => (unif C).lse (lw H + a))) -/ ring
  have f : iid 4 (unif _) (fun v => Φ (H + F.term σ 0 v) - Φ H) = 𝔼 u, 𝔼 v, (Φ (H + F.ferro σ u v) - Φ H) := by
    change iid 4 _ (fun v => Φ (H + F.ferro σ (v 0) (v 1)) - Φ H) = _
    --> ⊢ (↑(iid 4 (unif (B × X))) fun v => Φ (H + F.ferro σ (v 0) (v 1)) - Φ H) = …
    simp [tensor]
  --> f : (↑(iid 4 (unif (B × X))) fun v => Φ (H + F.term σ 0 v) - Φ H) = 𝔼 u, 𝔼 v, (Φ (H + F.ferro σ u v) - Φ H)
  simp only [e ha, e hb, sum_singleton, f] at h1 h2
  --> h1 : (↑(unif B) fun i => -(τ * β) * ∑ t ∈ range 8, g t * ↑(iid 4 ((unif X).map fun x => (i, x))) fun v => Φ (H + F.term σ t v) - Φ H) ≤ -(τ * β) * ∑ t ∈ range 8, g t * ↑(iid 4 (unif (B × X))) fun v => Φ (H + F.term σ t v) - Φ H
  --> h2 : (-(τ * β) * ∑ t ∈ range 8, g t * ↑(iid 4 (unif (B × X))) fun v => Φ (H + F.term σ t v) - Φ H) ≤ -(τ * β) * (1 0 * 𝔼 u, 𝔼 v, (Φ (H + F.ferro σ u v) - Φ H)) + τ * β * (g0 + ε)
  simp only [const_mul, Law.sum, iid, tensor_map, iid_unif, map_int] at h1 h2
  --> h1 : (-(τ * β) * ∑ x ∈ range 8, g x * ↑(unif B) fun a => ↑(unif (Fin 4 → X)) fun a_1 => Φ (H + F.term σ x ((fun x => (a, x)) ∘ a_1)) - Φ H) ≤ -(τ * β) * ∑ x ∈ range 8, g x * ↑(unif (Fin 4 → B × X)) fun v => Φ (H + F.term σ x v) - Φ H
  --> h2 : (-(τ * β) * ∑ x ∈ range 8, g x * ↑(unif (Fin 4 → B × X)) fun v => Φ (H + F.term σ x v) - Φ H) ≤ …
  simp only [unif_int, Function.comp_def, Pi.one_apply] at h1 h2
  --> h1 : -(τ * β) * ∑ x ∈ range 8, g x * 𝔼 a, 𝔼 a_1, (Φ (H + F.term σ x fun x => (a, a_1 x)) - Φ H) ≤ -(τ * β) * ∑ x ∈ range 8, g x * 𝔼 v, (Φ (H + F.term σ x v) - Φ H)
  --> h2 : -(τ * β) * ∑ x ∈ range 8, g x * 𝔼 v, (Φ (H + F.term σ x v) - Φ H) ≤ -(τ * β) * (1 * …) + τ * β * (g0 + ε)
  exact le_of_mul_le_mul_left (by linarith) (mul_pos τ0 β0)

end
end G

end

section -- G.Psd


/-! Positive kernels and generating functions. -/

namespace G
open Finset Filter Topology Sum unitInterval
noncomputable section

variable {ι κ Ω : Type} {K L N : ι → ι → ℝ} {c r s w : ℝ}

inductive Psd : (ι → ι → ℝ) → Prop
  | sq (f : ι → ℝ) : Psd fun x y => f x * f y
  | add {K L : _} : Psd K → Psd L → Psd fun x y => K x y + L x y
  | lim {K : ℕ → ι → ι → ℝ} {L : _} : (∀ n, Psd (K n)) → (∀ x y, Tendsto (K · x y) atTop (𝓝 (L x y))) → Psd L

def blk (X C D Y : Ω → Ω → ℝ) : Ω ⊕ Ω → Ω ⊕ Ω → ℝ
  | inl x, inl y => X x y
  | inl x, inr y => C x y
  | inr x, inl y => D x y
  | inr x, inr y => Y x y

lemma amgm (hr : 0 ≤ r) (hs : 0 ≤ s) (h : c ^ 2 ≤ r * s) : 2 * c ≤ r + s :=
  le_of_sq_le_sq (by linarith [sq_nonneg (r - s)]) (by positivity)

namespace Psd

lemma congr (h : Psd K) (e : ∀ x y, K x y = L x y) : Psd L := funext₂ e ▸ h

lemma zero : Psd fun _ _ : ι => 0 := by simpa using sq (0 : ι → ℝ)

lemma diag (h : Psd K) (x) : 0 ≤ K x x := by
  induction h with
  --> f✝ : ι → ℝ  ⊢ 0 ≤ (fun x y => f✝ x * f✝ y) x x
  | sq => apply mul_self_nonneg
  --> a✝¹ : Psd K✝;  a✝ : Psd L✝;  a_ih✝¹ : 0 ≤ K✝ x x;  a_ih✝ : 0 ≤ L✝ x x
  --> ⊢ 0 ≤ (fun x y => K✝ x y + L✝ x y) x x
  | add => positivity
  --> K✝ : ℕ → ι → ι → ℝ;  a✝ : ∀ (n : ℕ), Psd (K✝ n)
  --> t : ∀ (x y : ι), Tendsto (fun x_1 => K✝ x_1 x y) atTop (𝓝 (L✝ x y));  ih : ∀ (n : ℕ), 0 ≤ K✝ n x x
  --> ⊢ 0 ≤ L✝ x x
  | lim _ t ih => exact ge_of_tendsto' (t x x) ih

lemma symm (h : Psd K) (x y) : K x y = K y x := by
  induction h with
  --> f✝ : ι → ℝ  ⊢ (fun x y => f✝ x * f✝ y) x y = (fun x y => f✝ x * f✝ y) y x
  | sq => ring
  --> a✝¹ : Psd K✝;  a✝ : Psd L✝;  a_ih✝¹ : K✝ x y = K✝ y x;  a_ih✝ : L✝ x y = L✝ y x
  --> ⊢ (fun x y => K✝ x y + L✝ x y) x y = (fun x y => K✝ x y + L✝ x y) y x
  | add => linarith
  --> K✝ : ℕ → ι → ι → ℝ;  a✝ : ∀ (n : ℕ), Psd (K✝ n)
  --> t : ∀ (x y : ι), Tendsto (fun x_1 => K✝ x_1 x y) atTop (𝓝 (L✝ x y))
  --> ih : ∀ (n : ℕ), K✝ n x y = K✝ n y x  ⊢ L✝ x y = L✝ y x
  | lim _ t ih => exact tendsto_nhds_unique ((t x y).congr ih) (t y x)

lemma lin (h : Psd K) {J : κ → Type} (_ : ∀ u, Fintype (J u)) (w : ∀ u, J u → ℝ) (x : ∀ u, J u → ι) :
    Psd fun u v => ∑ i, w u i * ∑ j, w v j * K (x u i) (x v j) := by
  induction h with
  --> f : ι → ℝ  ⊢ Psd fun u v => ∑ i, w u i * ∑ j, w v j * (fun x y => f x * f y) (x u i) (x v j)
  | sq f => exact (sq fun u => ∑ i, w u i * f (x u i)).congr fun _ _ => by rw [sum_mul]; simp only [mul_sum]; /-> x✝¹ x✝ : κ  ⊢ ∑ x_1, ∑ i, w x✝¹ x_1 * f (x x✝¹ x_1) * (w x✝ i * f (x x✝ i)) = ∑ x_1, ∑ i, w x✝¹ x_1 * (w x✝ i * (f (x x✝¹ x_1) * f (x x✝ i))) -/ ac_rfl
  --> a✝¹ : Psd K✝;  a✝ : Psd L✝;  a : Psd fun u v => ∑ i, w u i * ∑ j, w v j * K✝ (x u i) (x v j)
  --> b : Psd fun u v => ∑ i, w u i * ∑ j, w v j * L✝ (x u i) (x v j)
  --> ⊢ Psd fun u v => ∑ i, w u i * ∑ j, w v j * (fun x y => K✝ x y + L✝ x y) (x u i) (x v j)
  | add _ _ a b => exact (a.add b).congr (by simp [mul_add, sum_add_distrib])
  --> K✝ : ℕ → ι → ι → ℝ;  a✝ : ∀ (n : ℕ), Psd (K✝ n)
  --> t : ∀ (x y : ι), Tendsto (fun x_1 => K✝ x_1 x y) atTop (𝓝 (L✝ x y))
  --> ih : ∀ (n : ℕ), Psd fun u v => ∑ i, w u i * ∑ j, w v j * K✝ n (x u i) (x v j)
  --> ⊢ Psd fun u v => ∑ i, w u i * ∑ j, w v j * L✝ (x u i) (x v j)
  | lim _ t ih => exact lim ih fun _ _ => tendsto_finsetSum _ fun _ _ => .const_mul _ <| tendsto_finsetSum _ fun _ _ => (t ..).const_mul _

lemma comp (h : Psd K) (x : κ → ι) : Psd fun u v => K (x u) (x v) := by
  simpa using h.lin (fun _ => Fin.fintype 1) 1 fun u _ => x u

lemma conj (h : Psd K) (f : ι → ℝ) : Psd fun x y => f x * f y * K x y := by
  simpa [mul_assoc] using h.lin (fun _ => Fin.fintype 1) (fun x _ => f x) fun x _ => x

lemma form {K : Ω ⊕ Ω → _} (h : Psd K) (f g : Ω → ℝ) : Psd fun x y =>
    f x * (f y * K (inl x) (inl y) + g y * K (inl x) (inr y)) + g x * (f y * K (inr x) (inl y) + g y * K (inr x) (inr y)) := by
  simpa using h.lin (fun _ => Fin.fintype 2) (fun x => ![f x, g x]) fun x => ![inl x, inr x]

lemma smul (h : Psd K) (c : ℝ) (hc : 0 ≤ c := by positivity) : Psd fun x y => c * K x y := by
  simpa [hc] using h.conj fun _ => √c

lemma mul (h : Psd K) (h' : Psd L) : Psd fun x y => K x y * L x y := by
  induction h with
  --> f : ι → ℝ  ⊢ Psd fun x y => (fun x y => f x * f y) x y * L x y
  | sq f => exact h'.conj f
  --> a✝¹ : Psd K✝;  a✝ : Psd L✝;  a : Psd fun x y => K✝ x y * L x y;  b : Psd fun x y => L✝ x y * L x y
  --> ⊢ Psd fun x y => (fun x y => K✝ x y + L✝ x y) x y * L x y
  | add _ _ a b => simpa only [add_mul] using a.add b
  --> K✝ : ℕ → ι → ι → ℝ;  a✝ : ∀ (n : ℕ), Psd (K✝ n)
  --> t : ∀ (x y : ι), Tendsto (fun x_1 => K✝ x_1 x y) atTop (𝓝 (L✝ x y))
  --> ih : ∀ (n : ℕ), Psd fun x y => K✝ n x y * L x y  ⊢ Psd fun x y => L✝ x y * L x y
  | lim _ t ih => exact lim ih fun _ _ => (t ..).mul_const _

lemma sum {K : κ → ι → ι → ℝ} (h : ∀ i, Psd (K i)) (s : Finset κ) : Psd fun x y => ∑ i ∈ s, K i x y := by
  induction s using Finset.cons_induction with
  --> ⊢ Psd fun x y => ∑ i ∈ ∅, K i x y
  | empty => exact zero
  --> i : κ;  h✝ : i ∉ s✝;  ih : Psd fun x y => ∑ i ∈ s✝, K i x y
  --> ⊢ Psd fun x y => ∑ i ∈ cons i s✝ h✝, K i x y
  | cons i _ _ ih => simpa using (h i).add ih

lemma int {K : κ → ι → ι → ℝ} (h : ∀ i, Psd (K i)) (M : Law κ) : Psd fun x y => M (K · x y) := by
  obtain ⟨_, _, w, x, e⟩ := M.fin
  --> w✝ : Fintype w✝¹;  w : w✝¹ → NNReal;  x : w✝¹ → κ;  e : ∀ (f : κ → ℝ), ↑M f = ∑ i, ↑(w i) * f (x i)
  simpa only [e] using sum (fun i => (h (x i)).smul (w i)) univ

lemma mix (h : Psd K) : Psd fun M N : Law ι => M fun x => N (K x) := by
  choose J i w x e using @Law.fin ι
  --> J : Law ι → Type;  i : (self : Law ι) → Fintype (J self);  w : (self : Law ι) → J self → NNReal
  --> x : (self : Law ι) → J self → ι
  --> e : ∀ (self : Law ι) (f : ι → ℝ), ↑self f = ∑ i, ↑(w self i) * f (x self i)
  simpa only [e] using h.lin i (w · ·) x

lemma mix2 {X C D Y : Ω → Ω → ℝ} (h : Psd (blk X C D Y)) : Psd (blk (fun M N : Law Ω => M fun x => N (X x))
    (fun M N => M fun x => N (C x)) (fun M N => M fun x => N (D x)) fun M N => M fun x => N (Y x)) :=
  (h.mix.comp (Sum.elim (Law.map · inl) (Law.map · inr))).congr (by simp [blk])

lemma sq_le (h : Psd K) (x y) : K x y ^ 2 ≤ K x x * K y y := by
  have := @discrim_le_zero ℝ _ _ _ (K x x) (2 * K x y) (K y y) fun t => by
    --> t : ℝ  ⊢ 0 ≤ K x x * (t * t) + 2 * K x y * t + K y y
    have := (h.lin (fun _ => Fin.fintype 2) (fun _ => ![t, 1]) fun _ => ![x, y]).diag ()
    --> this : 0 ≤ ∑ i, ![t, 1] i * ∑ j, ![t, 1] j * K (![x, y] i) (![x, y] j)
    simp [h.symm y x] at this; /-> this : 0 ≤ t * (t * K x x + K x y) + (t * K x y + K y y) -/ linarith
  --> this : discrim (K x x) (2 * K x y) (K y y) ≤ 0
  unfold discrim at this; /-> this : (2 * K x y) ^ 2 - 4 * K x x * K y y ≤ 0 -/ linarith

lemma rest (hK : Psd K) (hL : Psd L) (h : Psd fun x y => N x y - K x y - L x y) (k : ℕ) :
    Psd fun x y => N x y ^ (k + 1) - K x y ^ (k + 1) - L x y ^ (k + 1) := by
  have p {K : ι → _} (h : Psd K) (k) : Psd fun x y => K x y ^ (k + 1) := by
    induction k with
    --> ⊢ Psd fun x y => K x y ^ (0 + 1)
    | zero => simpa
    --> ih : Psd fun x y => K x y ^ (k + 1)  ⊢ Psd fun x y => K x y ^ (k + 1 + 1)
    | succ k ih => exact ih.mul h
  induction k with
  --> ⊢ Psd fun x y => N x y ^ (0 + 1) - K x y ^ (0 + 1) - L x y ^ (0 + 1)
  | zero => simpa
  | succ k ih =>
    --> ih : Psd fun x y => N x y ^ (k + 1) - K x y ^ (k + 1) - L x y ^ (k + 1)
    --> ⊢ Psd fun x y => N x y ^ (k + 1 + 1) - K x y ^ (k + 1 + 1) - L x y ^ (k + 1 + 1)
    exact (((ih.mul ((h.add hK).add hL)).add ((p hK k).mul (h.add hL))).add ((p hL k).mul (h.add hK))).congr fun _ _ => by ring

end Psd

/-- `K` is above minus a positive kernel whose diagonal is at most `d`. -/
def Pen (K : ι → ι → ℝ) (d : ι → ℝ) : Prop :=
  ∃ P R, Psd P ∧ Psd R ∧ (∀ x, P x x ≤ d x) ∧ ∀ x y, R x y ≤ K x y + P x y

lemma Pen.add {d e} : Pen K d → Pen L e → Pen (fun x y => K x y + L x y) fun x => d x + e x
  | ⟨_, _, a, b, c, d⟩, ⟨_, _, a', b', c', d'⟩ =>
    ⟨_, _, a.add a', b.add b', fun x => add_le_add (c x) (c' x), fun x y => by linarith [d x y, d' x y]⟩

lemma Pen.mono {d e : ι → ℝ} : Pen K d → (∀ x, d x ≤ e x) → (∀ x y, K x y ≤ L x y) → Pen L e
  | ⟨_, _, a, b, c, d⟩, c', d' => ⟨_, _, a, b, fun x => (c x).trans (c' x), fun x y => by linarith [d x y, d' x y]⟩

lemma Pen.int {d} (h : Pen K d) (M : Law ι) : 0 ≤ (M fun x => M (K x)) + (M fun x => √(d x)) ^ 2 := by
  obtain ⟨P, R, a, b, c, e⟩ := h
  --> P R : ι → ι → ℝ;  a : Psd P;  b : Psd R;  c : ∀ (x : ι), P x x ≤ d x
  --> e : ∀ (x y : ι), R x y ≤ K x y + P x y
  have d0 x := (a.diag x).trans (c x)
  --> d0 : ∀ (x : ι), 0 ≤ d x
  have this (x y) : P x y ≤ √(d x) * √(d y) := by
    rw [← Real.sqrt_mul (d0 x)]
    --> ⊢ P x y ≤ √(d x * d y)
    exact Real.le_sqrt_of_sq_le ((a.sq_le x y).trans (mul_le_mul (c x) (c y) (a.diag y) (d0 x)))
  simpa [Law.lin, sq] using (b.mix.diag M).trans (M.mono fun x => M.mono fun y => (e x y).trans (add_le_add le_rfl (this x y)))

/-- `φ` is the generating function of a number above `d`. -/
structure Pgf (d : ℕ) (φ : ℝ → ℝ) where
  q : ℕ → ℝ
  pos : ∀ k, 0 ≤ q k
  one : φ 1 = 1
  sum : ∀ w ∈ I, HasSum (fun k => q k * w ^ (k + d + 1)) (φ w)

namespace Pgf
variable {d : ℕ} {φ : ℝ → ℝ} (P : Pgf d φ) {f g : ℕ → ℝ}

structure Avg (f : ℕ → ℝ) (r : ℝ) : Prop where
  sum : HasSum (fun k => P.q k * f k) r

lemma avg (h : w ∈ I) : P.Avg (fun k => w ^ (k + d + 1)) (φ w) := ⟨P.sum w h⟩

lemma const (c : ℝ) : P.Avg (fun _ => c) c := ⟨by simpa [P.one] using (P.sum 1 one_mem).mul_right c⟩

variable {P}

lemma Avg.add (h : P.Avg f r) (h' : P.Avg g s) : P.Avg (fun k => f k + g k) (r + s) :=
  ⟨by simpa only [mul_add] using h.1.add h'.1⟩

lemma Avg.sub (h : P.Avg f r) (h' : P.Avg g s) : P.Avg (fun k => f k - g k) (r - s) :=
  ⟨by simpa only [mul_sub] using h.1.sub h'.1⟩

lemma Avg.mul (h : P.Avg f r) (c) : P.Avg (fun k => c * f k) (c * r) :=
  ⟨by simpa only [mul_left_comm c] using h.1.mul_left c⟩

lemma Avg.le (h : P.Avg f r) (h' : P.Avg g s) (e : ∀ k, f k ≤ g k) : r ≤ s :=
  hasSum_le (fun k => mul_le_mul_of_nonneg_left (e k) (P.pos k)) h.1 h'.1

variable (P)

lemma psd {K N : ℕ → ι → ι → ℝ} (h : ∀ k, Psd (K k)) (t : ∀ x y, P.Avg (N · x y) (L x y))
    (e : ∀ k x y, K k x y = N k x y) : Psd L :=
  .lim (fun n => .sum (fun k => ((h k).congr (e k)).smul _ (P.pos k)) (range n)) fun x y => (t x y).1.tendsto_sum_nat

include P

lemma zero : φ 0 = 0 := (P.sum 0 zero_mem).unique (by simp)

lemma mem (h : w ∈ I) : φ w ∈ I :=
  ⟨(P.const 0).le (P.avg h) fun _ => pow_nonneg h.1 _, (P.avg h).le (P.const 1) fun _ => pow_le_one₀ h.1 h.2⟩

lemma conv (hc : c ∈ I) (hr : r ∈ I) (hs : s ∈ I) (hw : w ∈ I) (h : w ≤ c * r + (1 - c) * s) :
    φ w ≤ c * φ r + (1 - c) * φ s :=
  (P.avg hw).le (((P.avg hr).mul _).add ((P.avg hs).mul _)) fun _ =>
    (pow_le_pow_left₀ hw.1 h _).trans ((convexOn_pow _).2 hr.1 hs.1 hc.1 (sub_nonneg.2 hc.2) (by ring))

lemma rest (hK : Psd K) (hL : Psd L) (h : Psd fun x y => N x y - K x y - L x y)
    (e : ∀ x y, N x y ∈ I ∧ K x y ∈ I ∧ L x y ∈ I) : Psd fun x y => φ (N x y) - φ (K x y) - φ (L x y) :=
  P.psd (fun k => hK.rest hL h (k + d))
    (fun x y => ((P.avg (e x y).1).sub (P.avg (e x y).2.1)).sub (P.avg (e x y).2.2)) fun _ _ _ => rfl

lemma cov (v : ι → ℝ) (h : Psd fun x y => K x y - v x * v y) (hK : ∀ x y, K x y ∈ I) (hv : ∀ x, v x ∈ I) :
    Psd fun x y => φ (K x y) - φ (v x) * φ (v y) :=
  (P.psd (fun k => ((Psd.sq v).rest (N := K) .zero (by simpa) (k + d)).add (.sq fun x => v x ^ (k + d + 1) - φ (v x)))
    (fun x y => (((P.avg (hK x y)).sub ((P.avg (hv x)).mul (φ (v y)))).sub ((P.avg (hv y)).mul (φ (v x)))).add
      (P.const (φ (v x) * φ (v y)))) fun _ _ _ => by ring).congr fun _ _ => by ring

end Pgf
end
end G

end

section -- G.Flow


/-! The flow of `W = (1 - Z) / m` as `Z` is raised to a power. -/

namespace G
open Real unitInterval Set
noncomputable section

variable {m u w : ℝ}

def ser (m : ℝ) : ℝ := ∑' j : ℕ, m ^ j / ((j + 2) * (j + 3))

lemma ser_one (n : ℕ) : ∑ j ∈ .range n, (1 / ((j + 2) * (j + 3)) : ℝ) ≤ 1 / 2 := by
  refine le_trans (le_of_eq ?_) (sub_le_self _ (b := 1 / (n + 2 : ℝ)) (by positivity))
  --> ⊢ ∑ j ∈ Finset.range n, 1 / ((↑j + 2) * (↑j + 3)) = 1 / 2 - 1 / (↑n + 2)
  induction n with
  --> ⊢ ∑ j ∈ Finset.range 0, 1 / ((↑j + 2) * (↑j + 3)) = 1 / 2 - 1 / (↑0 + 2)
  | zero => simp
  --> ih : ∑ j ∈ Finset.range n, 1 / ((↑j + 2) * (↑j + 3)) = 1 / 2 - 1 / (↑n + 2)
  --> ⊢ ∑ j ∈ Finset.range (n + 1), 1 / ((↑j + 2) * (↑j + 3)) = 1 / 2 - 1 / (↑(n + 1) + 2)
  | succ n ih => rw [Finset.sum_range_succ, ih]; push_cast; /-> ⊢ 1 / 2 - 1 / (↑n + 2) + 1 / ((↑n + 2) * (↑n + 3)) = 1 / 2 - 1 / (↑n + 1 + 2) -/ field

lemma ser_sum (h : m ∈ I) : HasSum (fun j : ℕ => m ^ j / ((j + 2) * (j + 3))) (ser m) :=
  have := h.1
  ((summable_of_sum_range_le (fun _ => by positivity) ser_one).of_nonneg_of_le (fun _ => by positivity)
    fun _ => by gcongr; exact pow_le_one₀ h.1 h.2).hasSum

lemma ser_pos (h : m ∈ I) : 0 < ser m :=
  have := h.1
  lt_of_lt_of_le (by simp) (le_hasSum (ser_sum h) 0 fun _ _ => by positivity)

lemma ser_eq (h : m ∈ Ico 0 1) : (1 - m) * log (1 - m) = m ^ 3 * ser m + m ^ 2 / 2 - m := by
  have l k := (hasSum_nat_add_iff' k).2 (hasSum_pow_div_log_of_abs_lt_one ((abs_of_nonneg h.1).trans_lt h.2))
  --> l : ∀ (k : ℕ), HasSum (fun n => m ^ (n + k + 1) / (↑(n + k) + 1)) (-log (1 - m) - ∑ i ∈ Finset.range k, m ^ (i + 1) / (↑i + 1))
  have := ((ser_sum ⟨h.1, h.2.le⟩).mul_left (m ^ 3)).unique
    ((((l 1).mul_left m).sub (l 2)).congr_fun fun j => by push_cast; /-> j : ℕ  ⊢ m ^ 3 * (m ^ j / ((↑j + 2) * (↑j + 3))) = m * (m ^ (j + 1 + 1) / (↑j + 1 + 1)) - m ^ (j + 2 + 1) / (↑j + 2 + 1) -/ field)
  --> this : m ^ 3 * ser m = m * (-log (1 - m) - ∑ i ∈ Finset.range 1, m ^ (i + 1) / (↑i + 1)) - (-log (1 - m) - ∑ i ∈ Finset.range 2, m ^ (i + 1) / (↑i + 1))
  simp [this, Finset.sum_range_succ]; /-> ⊢ (1 - m) * log (1 - m) = m * (-log (1 - m) - m) - (-log (1 - m) - (m + m ^ 2 / (1 + 1))) + m ^ 2 / 2 - m -/ ring

def rate (m : ℝ) : ℝ := m * ser m

def speed (m : ℝ) : ℝ := 1 - m * (1 / 2 + rate m)

def high (m w : ℝ) : ℝ := w ^ 3 * ser (m * w) / ser m

lemma ser_le (h : m ∈ I) : ser m ≤ 1 / 2 :=
  (ser_sum h).summable.tsum_le_of_sum_range_le fun n => le_trans (by gcongr; exact pow_le_one₀ h.1 h.2) (ser_one n)

lemma rate_nonneg (h : m ∈ I) : 0 ≤ rate m := mul_nonneg h.1 (ser_pos h).le

lemma speed_ge (h : m ∈ I) : 1 - m ≤ speed m := by
  have : rate m ≤ 1 / 2 := (mul_le_of_le_one_left (ser_pos h).le h.2).trans (ser_le h)
  unfold speed; /-> ⊢ 1 - m ≤ 1 - m * (1 / 2 + rate m) -/ nlinarith [h.1]

def highPgf (h : m ∈ I) : Pgf 2 (high m) where
  q j := m ^ j / ((j + 2) * (j + 3)) / ser m
  pos j := by have := h.1; have := ser_pos h; /-> this✝ : 0 ≤ m;  this : 0 < ser m  ⊢ 0 ≤ m ^ j / ((↑j + 2) * (↑j + 3)) / ser m -/ positivity
  one := by simp [high, (ser_pos h).ne']
  sum w hw := (((ser_sum (mul_mem h hw)).mul_left _).div_const _).congr_fun fun j => by ring

def flow (m u w : ℝ) : ℝ := (1 - (1 - m * w) ^ (log (1 - u) / log (1 - m))) / u

lemma log_sub (h : m ∈ Ioo 0 1) : log (1 - m) < 0 := log_neg (sub_pos.2 h.2) (sub_lt_self _ h.1)

lemma flow_self (h : m ∈ Ioo 0 1) : flow m m = id := by ext; /-> ⊢ flow m m x✝ = id x✝ -/ simp [flow, (log_sub h).ne, h.1.ne']

lemma power_mem (h0 : 0 < u) (h : u ≤ m) (h1 : m < 1) : log (1 - u) / log (1 - m) ∈ I :=
  have := log_sub ⟨h0.trans_le h, h1⟩
  ⟨div_nonneg_of_nonpos (log_sub ⟨h0, h.trans_lt h1⟩).le this.le, (div_le_one_of_neg this).2 (by gcongr)⟩

lemma weight_pos (h : m ∈ Ioo 0 1) (hw : w ∈ I) : 0 < 1 - m * w := by nlinarith [h.1, h.2, hw.2]

def sibuya (u : ℝ) (k : ℕ) : ℝ := u * ∏ j ∈ .range k, (1 - u / (j + 1))

lemma sibuya_mem (h : u ∈ I) (k) : sibuya u k ∈ I :=
  mul_mem h (unitInterval.prod_mem fun _ _ => Icc.one_sub_mem (div_mem h.1 (by positivity) (h.2.trans (by simp))))

/-- Mathlib's binomial series needs complex analysis, which is slow to replay. -/
lemma sibuya_sum (h : u ∈ I) (w0 : 0 ≤ w) (w1 : w < 1) : HasSum (fun k => sibuya u k / (k + 1) * w ^ (k + 1)) (1 - (1 - w) ^ u) := by
  obtain rfl | w0 := w0.eq_or_lt
  --> w0 : 0 ≤ 0;  w1 : 0 < 1  ⊢ HasSum (fun k => sibuya u k / (↑k + 1) * 0 ^ (k + 1)) (1 - (1 - 0) ^ u)
  · simp
  --> w0 : 0 < w
  let g n (x : ℝ) := (1 - ∑ k ∈ .range n, sibuya u k / (k + 1) * x ^ (k + 1)) / (1 - x) ^ u
  have D n x (hx : x ∈ Icc 0 w) : HasDerivAt (g n) (sibuya u n * x ^ n / (1 - x) ^ u / (1 - x)) x := by
    have := sub_pos.2 (hx.2.trans_lt w1)
    --> this : 0 < 1 - x
    have d := ((hasDerivAt_id' x).const_sub 1).rpow_const (p := u) (.inl this.ne')
    --> d : HasDerivAt (fun y => (1 - y) ^ u) (-1 * u * (1 - x) ^ (u - 1)) x
    rw [rpow_sub_one this.ne'] at d
    --> d : HasDerivAt (fun y => (1 - y) ^ u) (-1 * u * ((1 - x) ^ u / (1 - x))) x
    induction n with
    --> ⊢ HasDerivAt (g 0) (sibuya u 0 * x ^ 0 / (1 - x) ^ u / (1 - x)) x
    | zero => exact ((hasDerivAt_const x (1 - 0)).div d (by positivity)).congr_deriv (by simp [sibuya]; /-> ⊢ u * ((1 - x) ^ u / (1 - x)) / ((1 - x) ^ u) ^ 2 = u / (1 - x) ^ u / (1 - x) -/ field)
    | succ n ih =>
      --> ih : HasDerivAt (g n) (sibuya u n * x ^ n / (1 - x) ^ u / (1 - x)) x
      --> ⊢ HasDerivAt (g (n + 1)) (sibuya u (n + 1) * x ^ (n + 1) / (1 - x) ^ u / (1 - x)) x
      simp only [g, Finset.sum_range_succ, ← sub_sub, sub_div (_ - _)]
      --> ⊢ HasDerivAt (fun x => (1 - ∑ x_1 ∈ Finset.range n, sibuya u x_1 / (↑x_1 + 1) * x ^ (x_1 + 1)) / (1 - x) ^ u - sibuya u n / (↑n + 1) * x ^ (n + 1) / (1 - x) ^ u) … x
      exact (ih.sub (((hasDerivAt_pow ..).const_mul _).div d (by positivity))).congr_deriv (by simp [sibuya, Finset.prod_range_succ]; /-> ⊢ (u * ∏ j ∈ Finset.range n, (1 - u / (↑j + 1))) * x ^ n / (1 - x) ^ u / (1 - x) - ((u * ∏ j ∈ Finset.range n, (1 - u / (↑j + 1))) / (↑n + 1) * ((↑n + 1) * x ^ n) * (1 - x) ^ u + (u * ∏ j ∈ Finset.range n, (1 - u / (↑j + 1))) / (↑n + 1) * x ^ (n + 1) * (u * ((1 - x) ^ u / (1 - x)))) / ((1 - x) ^ u) ^ 2 = u * ((∏ j ∈ Finset.range n, (1 - u / (↑j + 1))) * (1 - u / (↑n + 1))) * x ^ (n + 1) / (1 - x) ^ u / (1 - x) -/ field)
  have := sub_pos.2 w1
  --> this : 0 < 1 - w
  have B n : g n w - 1 ∈ Icc 0 (1 * w ^ n / (1 - w) ^ u / (1 - w) * w) := by
    obtain ⟨x, ⟨_, l⟩, e⟩ := exists_hasDerivAt_eq_slope _ _ w0 (HasDerivAt.continuousOn (D n)) (D n · <| Ioo_subset_Icc_self ·)
    --> x : ℝ;  e : sibuya u n * x ^ n / (1 - x) ^ u / (1 - x) = (g n w - g n 0) / (w - 0);  left✝ : 0 < x
    --> l : x < w
    rw [sub_zero, eq_div_iff w0.ne', show g n 0 = 1 by simp [g]] at e
    --> e : sibuya u n * x ^ n / (1 - x) ^ u / (1 - x) * w = g n w - 1
    have ⟨_, _⟩ := sibuya_mem h n; have := sub_pos.2 (l.trans w1); have := h.1
    --> left✝ : 0 ≤ sibuya u n;  right✝ : sibuya u n ≤ 1;  this✝ : 0 < 1 - x;  this : 0 ≤ u
    rw [← e]; /-> ⊢ sibuya u n * x ^ n / (1 - x) ^ u / (1 - x) * w ∈ Icc 0 (1 * w ^ n / (1 - w) ^ u / (1 - w) * w) -/ exact ⟨by positivity, by gcongr⟩
  have T := squeeze_zero (B · |>.1) (B · |>.2) (t₀ := .atTop)
    (by simpa using (((tendsto_pow_atTop_nhds_zero_of_lt_one w0.le w1).div_const _).div_const _).mul_const w)
  --> T : Filter.Tendsto (fun x => g x w - 1) Filter.atTop (nhds 0)
  refine (hasSum_iff_tendsto_nat_of_nonneg (fun k => by have := (sibuya_mem h k).1; positivity) _).2 ?_
  --> ⊢ Filter.Tendsto (fun n => ∑ i ∈ Finset.range n, sibuya u i / (↑i + 1) * w ^ (i + 1)) Filter.atTop (nhds (1 - (1 - w) ^ u))
  simpa [g, (rpow_pos_of_pos this u).ne'] using ((T.add_const 1).mul_const ((1 - w) ^ u)).const_sub 1

def flowPgf (h0 : 0 < u) (h : u ≤ m) (h1 : m < 1) : Pgf 0 (flow m u) where
  q k := sibuya (log (1 - u) / log (1 - m)) k / (k + 1) * m ^ (k + 1) / u
  pos k := by have := (sibuya_mem (power_mem h0 h h1) k).1; have := h0.trans_le h; /-> this✝ : 0 ≤ sibuya (log (1 - u) / log (1 - m)) k;  this : 0 < m  ⊢ 0 ≤ sibuya (log (1 - u) / log (1 - m)) k / (↑k + 1) * m ^ (k + 1) / u -/ positivity
  one := by
    --> ⊢ flow m u 1 = 1
    rw [flow, mul_one, ← logb, rpow_logb] <;> grind
  sum w hw := ((sibuya_sum (power_mem h0 h h1) (mul_nonneg (h0.le.trans h) hw.1)
    (sub_pos.1 (weight_pos ⟨h0.trans_le h, h1⟩ hw))).div_const u).congr_fun fun _ => by ring

lemma flow_deriv (hm : m ∈ Ioo 0 1) (hu : u ∈ Ioc 0 m) (hw : w ∈ I) : HasDerivAt (flow m · w)
    (((1 / 2 + rate u) * flow m u w - flow m u w ^ 2 / 2 - rate u * high u (flow m u w)) / speed u) u := by
  have u0 := hu.1
  --> u0 : 0 < u
  have u1 := hu.2.trans_lt hm.2
  --> u1 : u < 1
  have z := weight_pos hm hw
  --> z : 0 < 1 - m * w
  have i := hasDerivAt_id' u
  --> i : HasDerivAt (fun x => x) 1 u
  refine ((((((i.const_sub 1).log (by linarith)).div_const _).const_rpow z).const_sub 1).div i u0.ne').congr_deriv ?_
  --> ⊢ (-(log (1 - m * w) * (-1 / (1 - u) / log (1 - m)) * (1 - m * w) ^ (log (1 - u) / log (1 - m))) * u - (1 - (1 - m * w) ^ (log (1 - u) / log (1 - m))) * 1) / u ^ 2 = … / speed u
  have W := (flowPgf u0 hu.2 hm.2).mem hw
  --> W : flow m u w ∈ I
  have e : (1 - m * w) ^ (log (1 - u) / log (1 - m)) = 1 - u * flow m u w := by unfold flow; /-> ⊢ (1 - m * w) ^ (log (1 - u) / log (1 - m)) = 1 - u * ((1 - (1 - m * w) ^ (log (1 - u) / log (1 - m))) / u) -/ field
  have a := ser_eq ⟨mul_nonneg u0.le W.1, sub_pos.1 (weight_pos ⟨u0, u1⟩ W)⟩
  --> a : (1 - u * flow m u w) * log (1 - u * flow m u w) = (u * flow m u w) ^ 3 * ser (u * flow m u w) + (u * flow m u w) ^ 2 / 2 - u * flow m u w
  have b := ser_eq ⟨u0.le, u1⟩
  --> b : (1 - u) * log (1 - u) = u ^ 3 * ser u + u ^ 2 / 2 - u
  have := ser_pos ⟨u0.le, u1.le⟩
  --> this : 0 < ser u
  have := (log_sub hm).ne
  --> this : log (1 - m) ≠ 0
  have := sub_pos.2 u1
  --> this : 0 < 1 - u
  rw [← e, log_rpow z] at a
  --> a : (1 - m * w) ^ (log (1 - u) / log (1 - m)) * (log (1 - u) / log (1 - m) * log (1 - m * w)) = …
  rw [e] at a ⊢
  --> a : (1 - u * flow m u w) * … = …
  --> ⊢ (-(… * (1 - u * flow m u w)) * u - (1 - (1 - u * flow m u w)) * 1) / u ^ 2 = …
  rw [eq_div_iff (this.trans_le (speed_ge ⟨u0.le, u1.le⟩)).ne', speed, rate, high]
  --> ⊢ … * (1 - u * (1 / 2 + u * ser u)) = (1 / 2 + u * ser u) * flow m u w - flow m u w ^ 2 / 2 - u * ser u * (flow m u w ^ 3 * ser (u * flow m u w) / ser u)
  linear_combination (norm := skip) -a / u ^ 2 + (1 - u * flow m u w) * log (1 - m * w) / log (1 - m) / (1 - u) / u ^ 2 * b
  --> ⊢ … + ((1 - u * flow m u w) * (log (1 - u) / log (1 - m) * log (1 - m * w)) / u ^ 2 + (1 - u * flow m u w) * log (1 - m * w) / log (1 - m) / (1 - u) / u ^ 2 * (u ^ 3 * ser u + u ^ 2 / 2 - u)) - (… + (((u * flow m u w) ^ 3 * ser (u * flow m u w) + (u * flow m u w) ^ 2 / 2 - u * flow m u w) / u ^ 2 + (1 - u * flow m u w) * log (1 - m * w) / log (1 - m) / (1 - u) / u ^ 2 * ((1 - u) * log (1 - u)))) = 0
  generalize flow m u w = x
  --> x : ℝ  ⊢ (long)
  field

/-- Gronwall's inequality, backwards. -/
lemma barrier {f : ℝ → ℝ} (K : ℝ) (hu : u ≤ m) (hm : 0 ≤ f m)
    (h : ∀ x ∈ Icc u m, ∃ d, HasDerivAt f d x ∧ (f x < 0 → d ≤ K * f x)) : 0 ≤ f u := by
  choose! d h e using h
  --> d : ℝ → ℝ;  h : ∀ x ∈ Icc u m, HasDerivAt f (d x) x;  e : ∀ x ∈ Icc u m, f x < 0 → d x ≤ K * f x
  by_contra! n
  --> n : f u < 0  ⊢ False
  have p x := mul_neg_of_neg_of_pos n (exp_pos ((x - u) * (K - 1)))
  --> p : ∀ (x : ℝ), f u * rexp ((x - u) * (K - 1)) < 0
  refine (p m).not_ge (hm.trans (image_le_of_deriv_right_lt_deriv_boundary (HasDerivAt.continuousOn h)
    (fun x hx => (h x ⟨hx.1, hx.2.le⟩).hasDerivWithinAt) (by simp)
    (fun x => (((hasDerivAt_id' x).sub_const u).mul_const (K - 1)).exp.const_mul (f u)) (fun x hx q => ?_) ⟨hu, le_rfl⟩))
  --> x : ℝ;  hx : x ∈ Ico u m;  q : f x = f u * rexp ((x - u) * (K - 1))
  --> ⊢ d x < f u * (rexp ((x - u) * (K - 1)) * (1 * (K - 1)))
  linarith [(q ▸ e x ⟨hx.1, hx.2.le⟩) (p x), p x]

lemma Law.deriv {ι : Type} (M : Law ι) {f : ℝ → ι → ℝ} {d : ι → ℝ} (h : ∀ a, HasDerivAt (f · a) (d a) u) :
    HasDerivAt (fun u => M (f u)) (M d) u := by
  obtain ⟨_, _, w, x, e⟩ := M.fin
  --> w✝ : Fintype w✝¹;  w : w✝¹ → NNReal;  x : w✝¹ → ι;  e : ∀ (f : ι → ℝ), ↑M f = ∑ i, ↑(w i) * f (x i)
  simp only [e]
  --> ⊢ HasDerivAt (fun u => ∑ i, ↑(w i) * f u (x i)) (∑ i, ↑(w i) * d (x i)) u
  exact .fun_sum fun _ _ => (h _).const_mul _

end
end G

end

section -- G.Cap


/-! Inequalities between the kernels of one or two sites, and their preservation by the flow. -/

namespace G
open Real unitInterval Set
noncomputable section

variable {Ω : Type} {p a b u w A m m' δ z r s : ℝ} {d : ℕ} {φ : ℝ → ℝ}

structure Cap (p a b u w A : ℝ) : Prop where
  (hp : p ∈ I) (ha : a ∈ I) (hb : b ∈ I) (u0 : 0 ≤ u) (w0 : 0 ≤ w) (u1 : u ≤ p * a) (w1 : w ≤ (1 - p) * b)
  (lo : u + w ≤ A) (hi : A ≤ p * a + (1 - p) * b)

def hand (p z : ℝ) : ℝ := p * (1 - p) * (z * (1 - 0.9375 * z))

lemma Law.mem (M : Law Ω) {f : Ω → ℝ} (h : ∀ x, f x ∈ I) : M f ∈ I := ⟨M.ge (h · |>.1), M.le (h · |>.2)⟩

lemma Law.mono2 (M N : Law Ω) {K L : Ω → Ω → ℝ} (h : ∀ x y, K x y ≤ L x y) :
    (M fun x => N (K x)) ≤ M fun x => N (L x) := M.mono fun x => N.mono (h x)

lemma high_le {hm : m ∈ I} {f g : ℕ → ℝ} (h : (highPgf hm).Avg f r) (t : HasSum g s)
    (e : ∀ j : ℕ, m ^ j * f j ≤ (j + 3) * ((j + 2) * g j)) : ser m * r ≤ s := by
  refine hasSum_le (fun j => ?_) (h.1.mul_left _) t
  --> j : ℕ  ⊢ ser m * ((highPgf hm).q j * f j) ≤ g j
  have := ser_pos hm
  --> this : 0 < ser m
  have := hm.1
  --> this : 0 ≤ m
  dsimp only [highPgf]
  --> ⊢ ser m * (m ^ j / ((↑j + 2) * (↑j + 3)) / ser m * f j) ≤ g j
  grw [div_div, div_mul_eq_mul_div, e]
  --> ⊢ ser m * ((↑j + 3) * ((↑j + 2) * g j) / ((↑j + 2) * (↑j + 3) * ser m)) ≤ g j
  exact le_of_eq (by field)

lemma rpow_incr (hp : p ∈ I) (ha : 0 ≤ a) (hr : 0 ≤ r) (hs : 0 ≤ s) :
    a ^ p + (a + r + s) ^ p ≤ (a + r) ^ p + (a + s) ^ p := by
  obtain rfl | h := hr.eq_or_lt
  --> hr : 0 ≤ 0  ⊢ a ^ p + (a + 0 + s) ^ p ≤ (a + 0) ^ p + (a + s) ^ p
  · simp
  --> h : 0 < r
  have c x y := @(concaveOn_rpow hp.1 hp.2).2 a ha (a + r + s) (by simp; positivity) (x / (r + s)) (y / (r + s))
  --> c : ∀ (x y : ℝ), 0 ≤ x / (r + s) → 0 ≤ y / (r + s) → x / (r + s) + y / (r + s) = 1 → (x / (r + s)) • (fun x => x ^ p) a + (y / (r + s)) • (fun x => x ^ p) (a + r + s) ≤ (fun x => x ^ p) ((x / (r + s)) • a + (y / (r + s)) • (a + r + s))
  have x := c s r (by positivity) (by positivity) (by field)
  --> x : (s / (r + s)) • (fun x => x ^ p) a + (r / (r + s)) • (fun x => x ^ p) (a + r + s) ≤ (fun x => x ^ p) ((s / (r + s)) • a + (r / (r + s)) • (a + r + s))
  have y := c r s (by positivity) (by positivity) (by field)
  --> y : (r / (r + s)) • (fun x => x ^ p) a + (s / (r + s)) • (fun x => x ^ p) (a + r + s) ≤ (fun x => x ^ p) ((r / (r + s)) • a + (s / (r + s)) • (a + r + s))
  simp only [smul_eq_mul] at x y
  --> x : s / (r + s) * a ^ p + r / (r + s) * (a + r + s) ^ p ≤ (s / (r + s) * a + r / (r + s) * (a + r + s)) ^ p
  --> y : r / (r + s) * a ^ p + s / (r + s) * (a + r + s) ^ p ≤ (r / (r + s) * a + s / (r + s) * (a + r + s)) ^ p
  rw [show _ * a + _ = a + r by field] at x
  --> x : s / (r + s) * a ^ p + r / (r + s) * (a + r + s) ^ p ≤ (a + r) ^ p
  rw [show _ * a + _ = a + s by field] at y
  --> y : r / (r + s) * a ^ p + s / (r + s) * (a + r + s) ^ p ≤ (a + s) ^ p
  exact le_trans (le_of_eq (by field)) (add_le_add x y)

namespace Cap

lemma int {p a b : Ω → ℝ} {u w A : Ω → Ω → ℝ} (h : ∀ x y, Cap (p x) (a y) (b y) (u x y) (w x y) (A x y)) (M N : Law Ω) :
    Cap (M p) (N a) (N b) (M fun x => N (u x)) (M fun x => N (w x)) (M fun x => N (A x)) := by
  refine ⟨M.mem fun x => (h x x).1, N.mem fun x => (h x x).2, N.mem fun x => (h x x).3,
    M.ge fun x => N.ge (h x · |>.4), M.ge fun x => N.ge (h x · |>.5), ?_, ?_, ?_, ?_⟩
  --> ⊢ (↑M fun x => ↑N (u x)) ≤ ↑M p * ↑N a
  · simpa only [Law.lin] using M.mono2 N (h · · |>.6)
  --> ⊢ (↑M fun x => ↑N (w x)) ≤ (1 - ↑M p) * ↑N b
  · simpa only [Law.lin] using M.mono2 N (h · · |>.7)
  --> ⊢ ((↑M fun x => ↑N (u x)) + ↑M fun x => ↑N (w x)) ≤ ↑M fun x => ↑N (A x)
  · simpa only [Law.lin] using M.mono2 N (h · · |>.8)
  --> ⊢ (↑M fun x => ↑N (A x)) ≤ ↑M p * ↑N a + (1 - ↑M p) * ↑N b
  · simpa only [Law.lin] using M.mono2 N (h · · |>.9)

variable (h : Cap p a b u w A)
include h

lemma top : p * a + (1 - p) * b ≤ 1 := by nlinarith [h.1.1, h.1.2, h.2.2, h.3.2]

lemma mem : A ∈ I ∧ u ∈ I ∧ w ∈ I := by have := h.top; cases h; /-> this : p * a + (1 - p) * b ≤ 1;  hp✝ : p ∈ I;  ha✝ : a ∈ I;  hb✝ : b ∈ I;  u0✝ : 0 ≤ u;  w0✝ : 0 ≤ w;  u1✝ : u ≤ p * a;  w1✝ : w ≤ (1 - p) * b;  lo✝ : u + w ≤ A;  hi✝ : A ≤ p * a + (1 - p) * b -/ grind

lemma flip : Cap (1 - p) b a w u A := by cases h; /-> hp✝ : p ∈ I;  ha✝ : a ∈ I;  hb✝ : b ∈ I;  u0✝ : 0 ≤ u;  w0✝ : 0 ≤ w;  u1✝ : u ≤ p * a;  w1✝ : w ≤ (1 - p) * b;  lo✝ : u + w ≤ A;  hi✝ : A ≤ p * a + (1 - p) * b -/ constructor <;> grind

lemma map (P : Pgf d φ) : Cap p (φ a) (φ b) (φ u) (φ w) (φ A) :=
  have ⟨x, y, z⟩ := h.mem
  ⟨h.1, P.mem h.2, P.mem h.3, (P.mem y).1, (P.mem z).1,
    by simpa [P.zero] using P.conv h.1 h.2 zero_mem y (by simpa using h.6),
    by simpa [P.zero] using P.conv h.1 zero_mem h.3 z (by simpa using h.7),
    ((P.avg y).add (P.avg z)).le (P.avg x) fun _ => (pow_add_pow_le y.1 z.1 (by simp)).trans
      (pow_le_pow_left₀ (add_nonneg y.1 z.1) h.8 _), P.conv h.1 h.2 h.3 x h.9⟩

lemma four (hr : r ∈ I) (m0 : 0 < m') (hm : m' ≤ m) (m1 : m < 1) (e : A - u ≤ r * (1 - m * a)) :
    flow m m' A - flow m m' u ≤ flow m m' r * (1 - m' * flow m m' a) := by
  have t := power_mem m0 hm m1
  --> t : log (1 - m') / log (1 - m) ∈ I
  have m2 := m0.trans_le hm
  --> m2 : 0 < m
  have x := weight_pos ⟨m2, m1⟩ h.2
  --> x : 0 < 1 - m * a
  have y := weight_pos ⟨m2, m1⟩ hr
  --> y : 0 < 1 - m * r
  have := hr.1
  --> this : 0 ≤ r
  have : 0 ≤ a - u := by nlinarith [h.1.2, h.2.1, h.6]
  have i := @rpow_incr _ _ (m * r * (1 - m * a)) (m * (a - u)) t (mul_pos x y).le (by positivity) (by positivity)
  --> i : ((1 - m * a) * (1 - m * r)) ^ (log (1 - m') / log (1 - m)) + ((1 - m * a) * (1 - m * r) + m * r * (1 - m * a) + m * (a - u)) ^ (log (1 - m') / log (1 - m)) ≤ ((1 - m * a) * (1 - m * r) + m * r * (1 - m * a)) ^ (log (1 - m') / log (1 - m)) + ((1 - m * a) * (1 - m * r) + m * (a - u)) ^ (log (1 - m') / log (1 - m))
  have j := @rpow_le_rpow ((1 - m * a) * (1 - m * r) + m * (a - u)) (1 - m * A) _ (by positivity) (by linear_combination m * e) t.1
  --> j : ((1 - m * a) * (1 - m * r) + m * (a - u)) ^ (log (1 - m') / log (1 - m)) ≤ (1 - m * A) ^ (log (1 - m') / log (1 - m))
  rw [show _ + m * r * _ = 1 - m * a by ring, show 1 - m * a + _ = 1 - m * u by ring, mul_rpow x.le y.le] at i
  --> i : (1 - m * a) ^ (log (1 - m') / log (1 - m)) * (1 - m * r) ^ (log (1 - m') / log (1 - m)) + (1 - m * u) ^ (log (1 - m') / log (1 - m)) ≤ (1 - m * a) ^ (log (1 - m') / log (1 - m)) + …
  unfold flow
  --> ⊢ (1 - (1 - m * A) ^ (log (1 - m') / log (1 - m))) / m' - (1 - (1 - m * u) ^ (log (1 - m') / log (1 - m))) / m' ≤ (1 - (1 - m * r) ^ (log (1 - m') / log (1 - m))) / m' * (1 - m' * ((1 - (1 - m * a) ^ (log (1 - m') / log (1 - m))) / m'))
  field_simp
  --> ⊢ 1 - … - … ≤ … * (1 - …)
  linarith

variable (o : Cap p 1 1 a b 1) (hz : z = 1 - a - b) (hδ : 0 ≤ δ) (e : A - u - w ≤ hand p z + δ)
include o hz hδ e

lemma base (l : (1 - p) * b ≤ p * a) :
    A ^ 2 - u ^ 2 - w ^ 2 ≤ p * (1 - p) * (0.9375 * z ^ 2 + (1 - 1.875 * z) * (1 - a ^ 2 - b ^ 2)) + 2 * δ := by
  obtain ⟨⟨p0, p1⟩, ⟨a0, a1⟩, ⟨b0, b1⟩, u0, w0, u1, w1, lo, hi⟩ := h
  --> u0 : 0 ≤ u;  w0 : 0 ≤ w;  u1 : u ≤ p * a;  w1 : w ≤ (1 - p) * b;  lo : u + w ≤ A
  --> hi : A ≤ p * a + (1 - p) * b;  p0 : 0 ≤ p;  p1 : p ≤ 1;  a0 : 0 ≤ a;  a1 : a ≤ 1;  b0 : 0 ≤ b
  --> b1 : b ≤ 1
  have i : A ^ 2 - u ^ 2 - w ^ 2 ≤ 2 * p * a * ((1 - p) * b + A - u - w) := by
    have : (p * a - (1 - p) * b) ^ 2 ≤ (p * a - w) ^ 2 := by gcongr
    obtain c | c := le_total A (p * a)
    --> c : A ≤ p * a
    · linarith [sq_nonneg ((1 - p) * b), show (p * a - A) ^ 2 ≤ (p * a - u) ^ 2 by gcongr <;> linarith]
    --> c : p * a ≤ A
    · linarith [sq_nonneg (p * a - u), show (A - p * a) ^ 2 ≤ ((1 - p) * b) ^ 2 by gcongr <;> linarith]
  have j : 0 ≤ 1 - a + b * (1 + 2 * a - 30 * a * (1 - a)) + 30 * b ^ 2 * (1 + a) := by
    have := sub_nonneg.2 a1
    --> this : 0 ≤ 1 - a
    linear_combination 30 * sq_nonneg (b - 0.45 * a * (1 - a)) + 30 * a * sq_nonneg b + 3 * b * sq_nonneg (a - 1 / 6)
      + 11 / 12 * b0 + a1 / 10 + 6.075 * (1 - a) * (a + 1 / 3) * sq_nonneg (a - 2 / 3)
  have := sub_nonneg.2 p1
  --> this : 0 ≤ 1 - p
  have : 0 ≤ z := by linarith [o.8]
  have : 0 ≤ 1 - 0.9375 * z := by linarith
  unfold hand at e
  --> e : A - u - w ≤ p * (1 - p) * (z * (1 - 0.9375 * z)) + δ
  linear_combination (norm := (subst hz; linarith)) i + 2 * p * a * e + 2 * δ * mul_le_one₀ p1 a0 a1
    + p * (1 - p) * z * (j / 16 + 2 * a * (1 - 0.9375 * z) * o.7)

lemma side (k : ℕ) : u ^ (k + 2) * (A - u) + p * (1 - p) ^ 2 * a ^ (k + 2) * ((1 - 1.875 * z) * (a - b)) ≤
    p * (1 - p) * a ^ 2 * (1 - (p * a + (1 - p) * b)) + u * δ := by
  have ⟨⟨p0, p1⟩, ⟨a0, a1⟩, ⟨b0, b1⟩, u0, w0, u1, w1, lo, hi⟩ := h
  --> p0 : 0 ≤ p;  p1 : p ≤ 1;  a0 : 0 ≤ a;  a1 : a ≤ 1;  b0 : 0 ≤ b;  b1 : b ≤ 1;  u0 : 0 ≤ u;  w0 : 0 ≤ w
  --> u1 : u ≤ p * a;  w1 : w ≤ (1 - p) * b;  lo : u + w ≤ A;  hi : A ≤ p * a + (1 - p) * b
  have := sub_nonneg.2 p1
  --> this : 0 ≤ 1 - p
  have := sub_nonneg.2 a1
  --> this : 0 ≤ 1 - a
  have := sub_nonneg.2 h.top
  --> this : 0 ≤ 1 - (p * a + (1 - p) * b)
  have : 0 ≤ z := by linarith [o.8]
  have i : A - u ≤ (1 - p) * (1 - a) + δ := by
    unfold hand at e
    --> e : A - u - w ≤ p * (1 - p) * (z * (1 - 0.9375 * z)) + δ
    linear_combination e + w1 + (1 - p) * (z * p1 + 0.9375 * p * sq_nonneg z + hz)
  have j : u ^ (k + 2) ≤ p ^ 2 * a ^ (k + 2) := by grw [u1, mul_pow, pow_le_pow_of_le_one p0 p1 le_add_self]
  have s : (1 - 1.875 * z) * (a - b) ≤ 1 - b := by nlinarith
  linear_combination u ^ (k + 2) * i + (1 - p) * (1 - a) * j + δ * pow_le_of_le_one u0 h.mem.2.1.2 (n := k + 2) (by simp)
    + p * (1 - p) * ((1 - p) * a ^ (k + 2) * s + (1 - (p * a + (1 - p) * b)) * pow_le_pow_of_le_one a0 a1 (Nat.le_add_left 2 k))

lemma hand_pow (k : ℕ) : A ^ (k + 2) - u ^ (k + 2) - w ^ (k + 2) ≤
    p * (1 - p) * (0.9375 * z ^ 2 + (1 - 1.875 * z) * (1 - a ^ (k + 2) - b ^ (k + 2))) + (k + 2) * δ := by
  have e' : A - w - u ≤ hand (1 - p) z + δ := by unfold hand at *; /-> e : A - u - w ≤ p * (1 - p) * (z * (1 - 0.9375 * z)) + δ  ⊢ A - w - u ≤ (1 - p) * (1 - (1 - p)) * (z * (1 - 0.9375 * z)) + δ -/ linarith
  have z' := hz.trans (sub_right_comm ..)
  --> z' : z = 1 - b - a
  induction k with
  | zero =>
    --> ⊢ A ^ (0 + 2) - u ^ (0 + 2) - w ^ (0 + 2) ≤ p * (1 - p) * (0.9375 * z ^ 2 + (1 - 1.875 * z) * (1 - a ^ (0 + 2) - b ^ (0 + 2))) + (↑0 + 2) * δ
    obtain l | l := le_total ((1 - p) * b) (p * a)
    --> l : (1 - p) * b ≤ p * a
    · linear_combination h.base o hz hδ e l
    --> l : p * a ≤ (1 - p) * b
    · linear_combination h.flip.base o.flip z' hδ e' (by linarith)
  | succ k ih =>
    --> ih : A ^ (k + 2) - u ^ (k + 2) - w ^ (k + 2) ≤ p * (1 - p) * (0.9375 * z ^ 2 + (1 - 1.875 * z) * (1 - a ^ (k + 2) - b ^ (k + 2))) + (↑k + 2) * δ
    --> ⊢ A ^ (k + 1 + 2) - u ^ (k + 1 + 2) - w ^ (k + 1 + 2) ≤ p * (1 - p) * (0.9375 * z ^ 2 + (1 - 1.875 * z) * (1 - a ^ (k + 1 + 2) - b ^ (k + 1 + 2))) + (↑(k + 1) + 2) * δ
    have ⟨⟨p0, p1⟩, ⟨a0, a1⟩, ⟨b0, b1⟩, u0, w0, u1, w1, lo, hi⟩ := h
    --> p0 : 0 ≤ p;  p1 : p ≤ 1;  a0 : 0 ≤ a;  a1 : a ≤ 1;  b0 : 0 ≤ b;  b1 : b ≤ 1;  u0 : 0 ≤ u;  w0 : 0 ≤ w
    --> u1 : u ≤ p * a;  w1 : w ≤ (1 - p) * b;  lo : u + w ≤ A;  hi : A ≤ p * a + (1 - p) * b
    have := sub_nonneg.2 p1
    --> this : 0 ≤ 1 - p
    have : 0 ≤ A ^ (k + 2) - (u ^ (k + 2) + w ^ (k + 2)) := by grw [sub_nonneg, ← lo]; /-> ⊢ u ^ (k + 2) + w ^ (k + 2) ≤ (u + w) ^ (k + 2) -/ exact pow_add_pow_le u0 w0 (by simp)
    have r : a ^ 2 + b ^ 2 ≤ 0.9375 * z ^ 2 + 1 - 1.875 * z := by subst hz; /-> e : A - u - w ≤ hand p (1 - a - b) + δ;  e' : A - w - u ≤ hand (1 - p) (1 - a - b) + δ;  z' : 1 - a - b = 1 - b - a;  ih : … ≤ p * (1 - p) * (0.9375 * (1 - a - b) ^ 2 + (1 - 1.875 * (1 - a - b)) * (1 - a ^ (k + 2) - b ^ (k + 2))) + (↑k + 2) * δ  ⊢ a ^ 2 + b ^ 2 ≤ 0.9375 * (1 - a - b) ^ 2 + 1 - 1.875 * (1 - a - b) -/ nlinarith [o.8]
    push_cast
    --> ⊢ … ≤ … + (↑k + 1 + 2) * δ
    linear_combination h.side o hz hδ e k + h.flip.side o.flip z' hδ e' k + (A ^ (k + 2) - (u ^ (k + 2) + w ^ (k + 2))) * hi
      + (p * a + (1 - p) * b) * ih + δ * ((k + 3) * h.top + lo + hi) + p * (1 - p) * mul_le_mul_of_nonneg_left r (sub_nonneg.2 h.top)

omit hz hδ e

lemma hand_flow (m0 : 0 < m') (hm : m' ≤ m) (m1 : m < 1) (e : A - u - w ≤ hand p (1 - a - b)) :
    flow m m' A - flow m m' u - flow m m' w ≤ hand p (1 - flow m m' a - flow m m' b) := by
  have m2 := m0.trans_le hm
  --> m2 : 0 < m
  refine sub_nonneg.1 (barrier (f := fun x => hand p (1 - flow m x a - flow m x b) - (flow m x A - flow m x u - flow m x w))
    (-(1 + (1 - m)⁻¹) / (1 - m)) hm (by simpa [flow_self ⟨m2, m1⟩] using e) fun x hx => ?_)
  --> x : ℝ;  hx : x ∈ Icc m' m
  --> ⊢ ∃ d, HasDerivAt (fun x => hand p (1 - flow m x a - flow m x b) - (flow m x A - flow m x u - flow m x w)) d x ∧ (hand p (1 - flow m x a - flow m x b) - (flow m x A - flow m x u - flow m x w) < 0 → d ≤ -(1 + (1 - m)⁻¹) / (1 - m) * (hand p (1 - flow m x a - flow m x b) - (flow m x A - flow m x u - flow m x w)))
  have x0 := m0.trans_le hx.1
  --> x0 : 0 < x
  have x1 := hx.2.trans_lt m1
  --> x1 : x < 1
  have X : x ∈ I := ⟨x0.le, x1.le⟩
  have D {w} := @flow_deriv m x w ⟨m2, m1⟩ ⟨x0, hx.2⟩
  --> D : ∀ {w : ℝ}, w ∈ I → HasDerivAt (fun x => flow m x w) (((1 / 2 + rate x) * flow m x w - flow m x w ^ 2 / 2 - rate x * high x (flow m x w)) / speed x) x
  have Z := ((D h.2).const_sub 1).fun_sub (D h.3)
  --> Z : HasDerivAt (fun i => 1 - flow m i a - flow m i b) (-(((1 / 2 + rate x) * flow m x a - flow m x a ^ 2 / 2 - rate x * high x (flow m x a)) / speed x) - ((1 / 2 + rate x) * flow m x b - flow m x b ^ 2 / 2 - rate x * high x (flow m x b)) / speed x) x
  refine ⟨_, ((Z.mul ((Z.const_mul 0.9375).const_sub 1)).const_mul _).sub (((D h.mem.1).sub (D h.mem.2.1)).sub (D h.mem.2.2)), ?_⟩
  have P := flowPgf x0 hx.2 m1
  --> P : Pgf 0 (flow m x)  ⊢ (long)
  clear e Z
  replace h := h.map P
  --> h : Cap p (flow m x a) (flow m x b) (flow m x u) (flow m x w) (flow m x A)  ⊢ (long)
  replace o := P.one ▸ o.map P
  --> o : Cap p 1 1 (flow m x a) (flow m x b) 1  ⊢ (long)
  generalize flow m x A = A, flow m x u = u, flow m x w = w, flow m x a = a, flow m x b = b at *
  --> h : Cap p a b u w A;  o : Cap p 1 1 a b 1  ⊢ (long)
  obtain ⟨δ, e⟩ := neg_surjective (hand p (1 - a - b) - (A - u - w))
  --> δ : ℝ;  e : -δ = hand p (1 - a - b) - (A - u - w)  ⊢ (long)
  rw [← e, neg_lt_zero]
  intro hδ
  --> hδ : 0 < δ  ⊢ (long)
  have k := h.hand_pow o rfl hδ.le (by linarith)
  --> k : ∀ (k : ℕ), A ^ (k + 2) - u ^ (k + 2) - w ^ (k + 2) ≤ p * (1 - p) * (0.9375 * (1 - a - b) ^ 2 + (1 - 1.875 * (1 - a - b)) * (1 - a ^ (k + 2) - b ^ (k + 2))) + (↑k + 2) * δ
  --> ⊢ (long)
  have H {w} := (highPgf X).avg (w := w)
  --> H : ∀ {w : ℝ}, w ∈ I → (highPgf X).Avg (fun k => w ^ (k + 2 + 1)) (high x w)  ⊢ (long)
  have C := (highPgf X).const
  --> C : ∀ (c : ℝ), (highPgf X).Avg (fun x => c) c  ⊢ (long)
  have i := high_le ((((H h.mem.1).sub (H h.mem.2.1)).sub (H h.mem.2.2)).sub (((C _).add ((((C 1).sub (H h.2)).sub (H h.3)).mul _)).mul _))
    ((hasSum_geometric_of_lt_one X.1 x1).mul_right δ) fun j => (mul_le_mul_of_nonneg_left (sub_le_iff_le_add'.2 (k (j + 1)))
      (pow_nonneg X.1 j)).trans (by push_cast; /-> j : ℕ  ⊢ x ^ j * ((↑j + 1 + 2) * δ) ≤ (↑j + 3) * ((↑j + 2) * (x ^ j * δ)) -/ linear_combination x ^ j * (j + 3) * (j + 1) * hδ)
  --> i : ser x * (high x A - high x u - high x w - p * (1 - p) * (0.9375 * (1 - a - b) ^ 2 + (1 - 1.875 * (1 - a - b)) * (1 - high x a - high x b))) ≤ (1 - x)⁻¹ * δ
  --> ⊢ (long)
  have := sub_pos.2 m1
  --> this : 0 < 1 - m  ⊢ (long)
  have := rate_nonneg X
  --> this : 0 ≤ rate x  ⊢ (long)
  have s := (sub_pos.2 x1).trans_le (speed_ge X)
  --> s : 0 < speed x  ⊢ (long)
  rw [← mul_div_cancel_right₀ (_ - _) s.ne']
  refine le_trans (div_le_div₀ (c := δ + 1 * ((1 - m)⁻¹ * δ)) (d := 1 - m) (by positivity) ?_ ‹_›
    ((sub_le_sub_left hx.2 1).trans (speed_ge X))) (le_of_eq (by ring))
  refine le_trans (b := δ + x * ((1 - x)⁻¹ * δ)) ?_ (by gcongr; /-> ⊢ x ≤ m -/ exact hx.2)
  linear_combination (norm := (unfold hand rate; push_cast; apply le_of_eq; field)) x * i + k 0 / 2 + (1 / 2 + rate x) * (hδ.le - e)

end Cap
end
end G

end

section -- G.Sys



/-! The kernels of a cascade, and their invariants. -/

namespace G
open Real unitInterval Set Sum
noncomputable section

variable {Ω : Type} {m m' β θ : ℝ} {d : ℕ} {φ : ℝ → ℝ}

/-- `p` is the probability of plus. The others are `(1 - Z) / m` for the term violated by: plus, minus, ..., equal, unequal, three minuses. -/
structure Sys (Ω : Type) where
  (p a b : Ω → ℝ) (aa ab ba bb A F : Ω → Ω → ℝ) (T : Ω → Ω → Ω → ℝ)

namespace Sys
variable (S : Sys Ω)

def map (φ : ℝ → ℝ) : Sys Ω :=
  let f (K : Ω → Ω → ℝ) x y := φ (K x y)
  ⟨S.p, (φ <| S.a ·), (φ <| S.b ·), f S.aa, f S.ab, f S.ba, f S.bb, f S.A, f S.F, (f <| S.T ·)⟩

def mix : Sys (Law Ω) :=
  let f (K : Ω → Ω → ℝ) (M N : Law Ω) := M fun x => N (K x)
  ⟨(· S.p), (· S.a), (· S.b), f S.aa, f S.ab, f S.ba, f S.bb, f S.A, f S.F, fun L M N => L fun z => f (S.T z) M N⟩

def ent (z x y : Ω) : Fin 9 → ℝ := ![S.a x, S.b x, S.aa x y, S.ab x y, S.ba x y, S.bb x y, S.A x y, S.F x y, S.T z x y]

def mom (M : Law Ω) (k : Fin 9) : ℝ := M fun z => M fun x => M fun y => S.ent z x y k

def n (x y : Ω) : ℝ := S.A x y - S.aa x y - S.bb x y

def f (x y : Ω) : ℝ := S.F x y - S.ab x y - S.ba x y

def cov (K : Ω → Ω → ℝ) (u v : Ω → ℝ) (x y : Ω) : ℝ := K x y - u x * v y

structure Inv : Prop where
  one x : Cap (S.p x) 1 1 (S.a x) (S.b x) 1
  even x y : Cap (S.p x) (S.a y) (S.b y) (S.aa x y) (S.bb x y) (S.A x y)
  odd x y : Cap (S.p x) (S.b y) (S.a y) (S.ab x y) (S.ba x y) (S.F x y)
  three z x y : S.T z x y ∈ I
  pair : Psd (blk (cov S.aa S.a S.a) (cov S.ab S.a S.b) (cov S.ba S.b S.a) (cov S.bb S.b S.b))
  rest : Psd (blk S.n S.f S.f S.n)
  slice z : Psd (blk (S.T z) (fun x _ => S.bb z x) (fun _ => S.bb z) fun _ _ => S.b z)

structure Caps (m : ℝ) : Prop extends S.Inv where
  left x y : S.A x y - S.aa x y ≤ S.b x * (1 - m * S.a y)
  right x y : S.A x y - S.bb x y ≤ S.a x * (1 - m * S.b y)
  hand x : S.n x x ≤ hand (S.p x) (1 - S.a x - S.b x)

variable {S}

lemma Inv.map (h : S.Inv) (P : Pgf d φ) : (S.map φ).Inv := by
  have e x y := And.intro (h.even x y).mem (And.intro (h.odd x y).mem (h.one x).mem)
  --> e : ∀ (x y : Ω), (S.A x y ∈ I ∧ S.aa x y ∈ I ∧ S.bb x y ∈ I) ∧ (S.F x y ∈ I ∧ S.ab x y ∈ I ∧ S.ba x y ∈ I) ∧ 1 ∈ I ∧ S.a x ∈ I ∧ S.b x ∈ I
  have p : Psd (blk S.aa S.ab S.ba S.bb) := (h.pair.add (.sq (Sum.elim S.a S.b))).congr (by simp [blk, cov])
  refine ⟨fun x => P.one ▸ (h.one x).map P, fun x y => (h.even x y).map P, fun x y => (h.odd x y).map P,
    fun _ _ _ => P.mem (h.three ..), (P.cov (K := blk S.aa S.ab S.ba S.bb) (Sum.elim S.a S.b) (h.pair.congr ?_) ?_ ?v).congr ?_,
    (P.rest (N := blk S.A S.F S.F S.A) p (p.comp swap) (h.rest.congr ?_) ?_).congr ?_,
    fun z => (P.cov 0 (by simpa using h.slice z) ?_ fun _ => zero_mem).congr (by simp [blk, Sys.map, P.zero])⟩
  case v => rintro (x | x); /-> x : Ω  ⊢ Sum.elim S.a S.b (inl x) ∈ I -/ exacts [(h.even x x).2, (h.even x x).3]
  --> ⊢ ∀ (x y : Ω ⊕ Ω), blk (cov S.aa S.a S.a) (cov S.ab S.a S.b) (cov S.ba S.b S.a) (cov S.bb S.b S.b) x y = blk S.aa S.ab S.ba S.bb x y - Sum.elim S.a S.b x * Sum.elim S.a S.b y
  all_goals rintro (x | x) (y | y) <;> first | rfl | simp only [blk, swap_inl, swap_inr, e _ x, e _ y, h.three, n, f, Sys.map, sub_right_comm, and_self]

lemma Inv.mix (h : S.Inv) : S.mix.Inv := by
  refine ⟨fun M => by simpa [Sys.mix] using Cap.int (fun x _ => h.one x) M M, Cap.int h.even, Cap.int h.odd,
    fun L M N => L.mem fun _ => M.mem fun _ => N.mem (h.three _ _), h.pair.mix2.congr ?_, h.rest.mix2.congr ?_,
    fun L => (Psd.int (h.slice · |>.mix2) L).congr ?_⟩ <;> simp [blk, Sys.mix] <;> simp +unfoldPartialApp [cov, n, f, Law.lin]

lemma Caps.map (h : S.Caps m) (m0 : 0 < m') (hm : m' ≤ m) (m1 : m < 1) : (S.map (flow m m')).Caps m' :=
  ⟨h.1.map (flowPgf m0 hm m1), fun x y => (h.even x y).four (h.even x x).3 m0 hm m1 (h.left x y),
    fun x y => (h.even x y).flip.four (h.even x x).2 m0 hm m1 (h.right x y),
    fun x => (h.even x x).hand_flow (h.one x) m0 hm m1 (h.hand x)⟩

lemma Caps.mix (h : S.Caps m) : S.mix.Caps m := by
  refine ⟨h.1.mix, fun M N => by simpa only [Law.lin, Sys.mix] using M.mono2 N h.left,
    fun M N => by simpa only [Law.lin, Sys.mix] using M.mono2 N h.right, fun M => ?_⟩
  --> M : Law Ω  ⊢ S.mix.n M M ≤ G.hand (S.mix.p M) (1 - S.mix.a M - S.mix.b M)
  have N : Psd S.n := h.rest.comp inl
  let v x := S.p x - S.p x ^ 2
  let g x := 1 - S.a x - S.b x - 0.9375 * (1 - S.a x - S.b x) ^ 2
  have v0 x : 0 ≤ v x := by unfold v; /-> ⊢ 0 ≤ S.p x - S.p x ^ 2 -/ nlinarith [(h.one x).1.1, (h.one x).1.2]
  have g0 x : 0 ≤ g x := by have o := h.one x; unfold g; /-> o : Cap (S.p x) 1 1 (S.a x) (S.b x) 1  ⊢ 0 ≤ 1 - S.a x - S.b x - 0.9375 * (1 - S.a x - S.b x) ^ 2 -/ nlinarith [o.4, o.5, o.8]
  have e x : S.n x x ≤ v x * g x := (h.hand x).trans_eq (by unfold G.hand; /-> x : Ω  ⊢ S.p x * (1 - S.p x) * ((1 - S.a x - S.b x) * (1 - 0.9375 * (1 - S.a x - S.b x))) = v x * g x -/ ring)
  have i := M.mono2 M fun x y => amgm (mul_nonneg (v0 x) (g0 y)) (mul_nonneg (v0 y) (g0 x))
    ((N.sq_le x y).trans ((mul_le_mul (e x) (e y) (N.diag y) ((N.diag x).trans (e x))).trans_eq (by ring)))
  --> i : (↑M fun x => ↑M fun y => 2 * S.n x y) ≤ ↑M fun x => ↑M fun y => v x * g y + v y * g x
  have a : M v ≤ M S.p * (1 - M S.p) := by simp only [v, Law.lin]; /-> ⊢ (↑M S.p - ↑M fun a => S.p a ^ 2) ≤ ↑M S.p * (1 - ↑M S.p) -/ linarith [M.sq_le S.p]
  have b := M.sq_le fun x => 1 - S.a x - S.b x
  --> b : (↑M fun x => 1 - S.a x - S.b x) ^ 2 ≤ ↑M fun a => (1 - S.a a - S.b a) ^ 2
  have c := mul_le_mul_of_nonneg_right a (M.ge g0)
  --> c : ↑M v * ↑M g ≤ ↑M S.p * (1 - ↑M S.p) * ↑M g
  replace b := mul_le_mul_of_nonneg_right b ((M.ge v0).trans a)
  --> b : (↑M fun x => 1 - S.a x - S.b x) ^ 2 * (↑M S.p * (1 - ↑M S.p)) ≤ (↑M fun a => (1 - S.a a - S.b a) ^ 2) * (↑M S.p * (1 - ↑M S.p))
  simp only [Law.lin, g, n, Sys.mix, G.hand] at i b c ⊢
  --> i : 2 * (((↑M fun a => ↑M (S.A a)) - ↑M fun a => ↑M (S.aa a)) - ↑M fun a => ↑M (S.bb a)) ≤ ↑M v * (1 - ↑M S.a - ↑M S.b - 0.9375 * ↑M fun a => (1 - S.a a - S.b a) ^ 2) + ↑M v * (1 - ↑M S.a - ↑M S.b - 0.9375 * ↑M fun a => (1 - S.a a - S.b a) ^ 2)
  --> b : (1 - ↑M S.a - ↑M S.b) ^ 2 * (↑M S.p * (1 - ↑M S.p)) ≤ …
  --> c : ↑M v * (1 - ↑M S.a - ↑M S.b - 0.9375 * ↑M fun a => (1 - S.a a - S.b a) ^ 2) ≤ ↑M S.p * (1 - ↑M S.p) * (1 - ↑M S.a - ↑M S.b - 0.9375 * ↑M fun a => (1 - S.a a - S.b a) ^ 2)
  --> ⊢ (((↑M fun x => ↑M (S.A x)) - ↑M fun x => ↑M (S.aa x)) - ↑M fun x => ↑M (S.bb x)) ≤ ↑M S.p * (1 - ↑M S.p) * ((1 - ↑M S.a - ↑M S.b) * (1 - 0.9375 * (1 - ↑M S.a - ↑M S.b)))
  linarith

lemma Inv.ent (h : S.Inv) (z x y) : ∀ k, S.ent z x y k ∈ I := by
  simp [-mem_Icc, Fin.forall_fin_succ, Sys.ent, (h.one x).mem, (h.even x y).mem, (h.odd x y).mem, h.three]

lemma Inv.deriv (h : S.Inv) (hm : m ∈ Ioo 0 1) (hu : m' ∈ Ioc 0 m) (M k) : let T := S.map (flow m m')
    HasDerivAt (fun u => (S.map (flow m u)).mom M k)
      (((1 / 2 + rate m') * T.mom M k - (T.map (· ^ 2)).mom M k / 2 - rate m' * (T.map (high m')).mom M k) / speed m') m' := by
  have (S : Sys Ω) (φ z x y) : (S.map φ).ent z x y k = φ (S.ent z x y k) := by fin_cases k <;> rfl
  simpa only [mom, this, Law.lin] using M.deriv fun z => M.deriv fun x => M.deriv fun y => flow_deriv hm hu (h.ent z x y k)

def pure (b : Ω → ℝ) : Sys Ω :=
  let a x := 1 - b x
  ⟨a, a, b, (a · * a ·), (a · * b ·), (b · * a ·), (b · * b ·), fun x y => a x * a y + b x * b y,
    fun x y => a x * b y + b x * a y, (b · * b · * b ·)⟩

def leaf : Sys (ZMod 2) := pure fun s => if s = 0 then 0 else 1

lemma leaf_map (h0 : φ 0 = 0) (h1 : φ 1 = 1) : leaf.map φ = leaf := by
  simp only [leaf, pure, map, mk.injEq, funext_iff, true_and]
  and_intros <;> intros <;> split_ifs <;> simp [*]

lemma leaf_caps (hm : m ≤ 1) : leaf.Caps m := by
  have (b : ZMod 2 → ℝ) (z) (h : 0 ≤ b z) : Psd (blk (b z * b · * b ·) (fun x _ => b z * b x) (fun _ y => b z * b y) fun _ _ => b z) :=
    ((Psd.sq (Sum.elim b 1)).smul (b z)).congr (by simp [blk, mul_assoc])
  --> this : ∀ (b : ZMod 2 → ℝ) (z : ZMod 2), 0 ≤ b z → Psd (blk (fun x1 x2 => b z * b x1 * b x2) (fun x x_1 => b z * b x) (fun x y => b z * b y) fun x x_1 => b z)
  refine ⟨⟨fun _ => ?_, fun _ _ => ?_, fun _ _ => ?_, ?_, Psd.zero.congr (by simp [blk, cov, leaf, pure]),
    Psd.zero.congr (by simp [blk, n, f, leaf, pure]), fun z => this (fun s => if s = 0 then 0 else 1) z (by positivity)⟩, ?_, ?_, ?_⟩
  --> x✝ : ZMod 2  ⊢ Cap (leaf.p x✝) 1 1 (leaf.a x✝) (leaf.b x✝) 1
  all_goals intros; simp only [leaf, pure, n, hand]; split_ifs <;> simp [hm] <;> constructor <;> simp

end Sys

def level (β θ : ℝ) (k : ℕ) : ℝ := 1 - exp (-(β * θ ^ k))

def cascade (β θ : ℝ) : ∀ k, Sys (Tower k)
  | 0 => .leaf
  | k + 1 => (cascade β θ k).mix.map (flow (level β θ k) (level β θ (k + 1)))

variable (hβ : 0 < β) (hθ : 0 < θ)
include hβ hθ

lemma level_mem (k) : level β θ k ∈ Ioo 0 1 := by simp [level, exp_pos]; /-> ⊢ 0 < β * θ ^ k -/ positivity

def Sys.ker (S : Sys Ω) (x : Fin 4 → Ω) : Fin 4 → ℝ := ![S.F (x 0) (x 1), S.A (x 0) (x 1), S.bb (x 0) (x 1), S.T (x 0) (x 1) (x 2)]

omit hβ hθ in
lemma Sys.ker_mix (S : Sys Ω) (x t) : tensor x (S.ker · t) = S.mix.ker x t := by
  fin_cases t <;> simp [ker, tensor, mix]

lemma Z_eq (t : Fin 4) (k) : Z β θ (fun s => (F.viol s t).val) k = fun x => 1 - level β θ k * (cascade β θ k).ker x t := by
  induction k with
  | zero =>
    --> ⊢ Z β θ (fun s => ↑(F.viol s ↑t).val) 0 = fun x => 1 - level β θ 0 * (cascade β θ 0).ker x t
    ext (x : Fin 4 → ZMod 2)
    --> x : Fin 4 → ZMod 2
    --> ⊢ Z β θ (fun s => ↑(F.viol s ↑t).val) 0 x = 1 - level β θ 0 * (cascade β θ 0).ker x t
    change exp _ = 1 - _ * Sys.leaf.ker x t
    --> ⊢ rexp (-β * (fun s => ↑(F.viol s ↑t).val) x) = 1 - level β θ 0 * Sys.leaf.ker x t
    have c : ∀ s : ZMod 2, s = 0 ∨ s = 1 := by decide
    obtain a | a := c (x 0) <;> obtain b | b := c (x 1) <;> obtain c | c := c (x 2) <;> fin_cases t <;>
      simp [F.viol, Sys.ker, Sys.leaf, Sys.pure, a, b, c, level, CharTwo.add_self_eq_zero, -ZMod.natCast_val, ZMod.val_one]
  | succ k ih =>
    --> ih : Z β θ (fun s => ↑(F.viol s ↑t).val) k = fun x => 1 - level β θ k * (cascade β θ k).ker x t
    --> ⊢ Z β θ (fun s => ↑(F.viol s ↑t).val) (k + 1) = fun x => 1 - level β θ (k + 1) * (cascade β θ (k + 1)).ker x t
    ext (x : Fin 4 → Law (Tower k))
    --> x : Fin 4 → Law (Tower k)
    --> ⊢ Z β θ (fun s => ↑(F.viol s ↑t).val) (k + 1) x = 1 - level β θ (k + 1) * (cascade β θ (k + 1)).ker x t
    have (S : Sys _) (φ) : (S.map φ).ker x t = φ (S.ker x t) := by fin_cases t <;> rfl
    change tensor x _ ^ θ = 1 - _ * ((cascade β θ k).mix.map _).ker x t
    --> ⊢ ↑(tensor x) (Z β θ (fun s => ↑(F.viol s ↑t).val) k) ^ θ = 1 - level β θ (k + 1) * ((cascade β θ k).mix.map (flow (level β θ k) (level β θ (k + 1)))).ker x t
    simp only [ih, Law.lin, Sys.ker_mix, this, flow, mul_div_cancel₀ _ (level_mem hβ hθ _).1.ne', sub_sub_cancel]
    --> ⊢ (1 - level β θ k * (cascade β θ k).mix.ker x t) ^ θ = (1 - level β θ k * (cascade β θ k).mix.ker x t) ^ (log (1 - level β θ (k + 1)) / log (1 - level β θ k))
    congr 1
    --> ⊢ θ = log (1 - level β θ (k + 1)) / log (1 - level β θ k)
    simp [level]; /-> ⊢ θ = β * θ ^ (k + 1) / (β * θ ^ k) -/ field

end
end G

end

section -- H2.Facts


/-- Made by work/gadget/facts.py. -/
class G.Ok : Prop where
  cells : (∀ l : ℕ, l < ((2 : ℕ) * Numerics.gslabs) → (∀ h : ℕ, h < (Numerics.gpoints - (2 : ℕ)) → (∀ k : ℕ, k < (Numerics.gpoints - (2 : ℕ)) → ((Numerics.gfits (l / (2 : ℕ)) (l % (2 : ℕ)) (Numerics.gknot (0 : ℕ) h) (Numerics.gknot (0 : ℕ) (h + (1 : ℕ))) (Numerics.gknot (0 : ℕ) (h + (2 : ℕ))) (Numerics.gknot (0 : ℕ) (h + (3 : ℕ))) (Numerics.gknot (1 : ℕ) k) (Numerics.gknot (1 : ℕ) (k + (1 : ℕ))) (Numerics.gknot (1 : ℕ) (k + (2 : ℕ))) (Numerics.gknot (1 : ℕ) (k + (3 : ℕ))) (Numerics.gtab (l / (2 : ℕ)) (l % (2 : ℕ)) h k) (Numerics.gtab (l / (2 : ℕ)) (l % (2 : ℕ)) h (k + (1 : ℕ))) (Numerics.gtab (l / (2 : ℕ)) (l % (2 : ℕ)) h (k + (2 : ℕ))) (Numerics.gtab (l / (2 : ℕ)) (l % (2 : ℕ)) (h + (1 : ℕ)) k) (Numerics.gtab (l / (2 : ℕ)) (l % (2 : ℕ)) (h + (1 : ℕ)) (k + (1 : ℕ))) (Numerics.gtab (l / (2 : ℕ)) (l % (2 : ℕ)) (h + (1 : ℕ)) (k + (2 : ℕ))) (Numerics.gtab (l / (2 : ℕ)) (l % (2 : ℕ)) (h + (2 : ℕ)) k) (Numerics.gtab (l / (2 : ℕ)) (l % (2 : ℕ)) (h + (2 : ℕ)) (k + (1 : ℕ))) (Numerics.gtab (l / (2 : ℕ)) (l % (2 : ℕ)) (h + (2 : ℕ)) (k + (2 : ℕ))) (Numerics.gtab (l / (2 : ℕ)) (2 : ℕ) h k) (Numerics.gtab (l / (2 : ℕ)) (2 : ℕ) h (k + (1 : ℕ))) (Numerics.gtab (l / (2 : ℕ)) (2 : ℕ) h (k + (2 : ℕ))) (Numerics.gtab (l / (2 : ℕ)) (2 : ℕ) (h + (1 : ℕ)) k) (Numerics.gtab (l / (2 : ℕ)) (2 : ℕ) (h + (1 : ℕ)) (k + (1 : ℕ))) (Numerics.gtab (l / (2 : ℕ)) (2 : ℕ) (h + (1 : ℕ)) (k + (2 : ℕ))) (Numerics.gtab (l / (2 : ℕ)) (2 : ℕ) (h + (2 : ℕ)) k) (Numerics.gtab (l / (2 : ℕ)) (2 : ℕ) (h + (2 : ℕ)) (k + (1 : ℕ))) (Numerics.gtab (l / (2 : ℕ)) (2 : ℕ) (h + (2 : ℕ)) (k + (2 : ℕ))) (Numerics.gaim (l / (2 : ℕ)) (l % (2 : ℕ)) h k (0 : ℕ)) (Numerics.gaim (l / (2 : ℕ)) (l % (2 : ℕ)) h k (1 : ℕ)) (0 : ℕ) (256 : ℕ) (0 : ℕ) (256 : ℕ) (0 : ℕ) (268435456 : ℕ) (Numerics.gaim (l / (2 : ℕ)) (l % (2 : ℕ)) h k (2 : ℕ))) = (1 : ℕ)))))
  grid : (∀ x : ℕ, x < (2 : ℕ) → (((Numerics.gknot x (1 : ℕ)) = (0 : ℕ)) ∧ (((Numerics.gknot x ((Numerics.gpoints - (2 : ℕ)) + (1 : ℕ))) = (65536 : ℕ)) ∧ (∀ k : ℕ, k < Numerics.gpoints → (((Numerics.gknot x k) ≤ (Numerics.gknot x (k + (1 : ℕ)))) ∧ ((Numerics.gknot x (k + (1 : ℕ))) ≤ (65536 : ℕ)))))))
  phi : (∀ k : ℕ, k < (16383 : ℕ) → ((Numerics.gseries ((Nat.cast (k + (1 : ℕ)) : ℝ) / (16384 : ℝ))) ≤ ((Nat.cast (Numerics.gphi k) : ℝ) / (268435456 : ℝ))))
  rates : (((0 : ℝ) < (Numerics.fg (0 : ℕ))) ∧ (((Numerics.fg (1 : ℕ)) = (Numerics.fg (0 : ℕ))) ∧ (((0 : ℝ) < (Numerics.fg (2 : ℕ))) ∧ (((0 : ℝ) < (Numerics.fg (3 : ℕ))) ∧ (((0 : ℝ) ≤ (Numerics.gtouch (0 : ℝ))) ∧ (∀ t : ℕ, t < (4 : ℕ) → ((Numerics.fg (t + (4 : ℕ))) = (0 : ℝ))))))))
  slab : (∀ s : ℕ, s < Numerics.gslabs → (((0 : ℝ) < (Numerics.gemax s)) ∧ (((Numerics.gemax s) < (1 : ℝ)) ∧ (((0 : ℝ) ≤ (Numerics.gtrack s)) ∧ (((0 : ℝ) ≤ (Numerics.gtouch (Numerics.gpar s (0 : ℕ)))) ∧ (∀ k : ℕ, k < (3 : ℕ) → ((0 : ℝ) < (Numerics.gnorm s (k + (1 : ℕ))))))))))
  fix : (∀ s : ℕ, s < Numerics.gslabs → (∀ k : ℕ, k < (12 : ℕ) → ((Numerics.gnear (Numerics.gvalue s k) (Numerics.gfix s k)) = (1 : ℕ))))
  fixed : (∀ s : ℕ, s < Numerics.gslabs → (∀ i : ℕ, i < Numerics.gpoints → (∀ j : ℕ, j < Numerics.gpoints → (∀ k : ℕ, k < (12 : ℕ) → ((Numerics.gnear (Numerics.gpoint s i j k) (Numerics.gint k (((s * Numerics.gpoints) * Numerics.gpoints) + ((i * Numerics.gpoints) + j)))) = (1 : ℕ))))))
  ends : (((Numerics.gm (0 : ℕ)) = (0 : ℝ)) ∧ (((Numerics.gm Numerics.gsteps) = (1 : ℝ)) ∧ ((((1 : ℝ) - ((2 : ℝ) * (Numerics.fg (0 : ℕ)))) ≤ (Numerics.ge (0 : ℕ))) ∧ ((∑ u ∈ Finset.range (3 : ℕ), (∑ v ∈ Finset.range (3 : ℕ), (|(Numerics.gU (0 : ℕ) u v)|))) < (Numerics.fg0)))))
  step : (∀ i : ℕ, i < Numerics.gsteps → (((Numerics.gslab i) < Numerics.gslabs) ∧ (((Numerics.gedge (Numerics.gslab i)) ≤ (Numerics.gm i)) ∧ (((Numerics.gm i) < (Numerics.gm (i + (1 : ℕ)))) ∧ (((Numerics.gm (i + (1 : ℕ))) ≤ (Numerics.gedge ((Numerics.gslab i) + (1 : ℕ)))) ∧ (((0 : ℝ) ≤ (Numerics.ge i)) ∧ (((Numerics.ge i) ≤ (Numerics.ge (i + (1 : ℕ)))) ∧ (((Numerics.gedge ((Numerics.gslab i) + (1 : ℕ))) ≤ (1 : ℝ)) ∧ (((Numerics.ge (i + (1 : ℕ))) ≤ (Numerics.gemax (Numerics.gslab i))) ∧ ((Numerics.gtrack (Numerics.gslab i)) ≤ ((Numerics.gspeed i (1 : ℕ)) * ((Numerics.ge (i + (1 : ℕ))) - (Numerics.ge i)))))))))))))
  form : (∀ i : ℕ, i < Numerics.gsteps → (∀ j : ℕ, j < (2 : ℕ) → (∀ u : ℕ, u < (2 : ℕ) → (∀ v : ℕ, v < (2 : ℕ) → (Numerics.psd (12 : ℕ) fun x y : ℕ => ((Numerics.gform i (i + j) (Numerics.gom i u) (Numerics.gspeed i v) x y) - (Numerics.gsep i x y)))))))
  node : (∀ n : ℕ, n < Numerics.gnodes → ((if ((Numerics.gaxis n) = (11 : ℕ)) then (Numerics.gvalid (Numerics.gowner n) n (11 : ℕ) (0 : ℕ)) else (Numerics.gfork n (Numerics.gkid n))) = (1 : ℕ)))
  root : (∀ i : ℕ, i < Numerics.gsteps → (((Numerics.groot i) < Numerics.gnodes) ∧ (((Numerics.gowner (Numerics.groot i)) = i) ∧ (∀ k : ℕ, k < (11 : ℕ) → (∀ j : ℕ, j < (2 : ℕ) → ((Numerics.gvalid i (Numerics.groot i) k j) = (1 : ℕ)))))))

theorem G.ok (h : Facts) : G.Ok := by
  constructor
  all_goals repeat first | with_reducible assumption | obtain ⟨_, h⟩ := h

end

section -- H2.Fixed


/-! Interval arithmetic in fixed point. -/

namespace G
open Numerics

variable {x y z w : ℝ} {a b c d e f g h s : ℕ}

noncomputable def real (n : ℕ) : ℝ := n / 268435456

lemma real_pos (a) : 0 ≤ real a := by unfold real; /-> ⊢ 0 ≤ ↑a / 268435456 -/ positivity

lemma real_mono : Monotone real := fun _ _ _ => by unfold real; /-> ⊢ ↑x✝² / 268435456 ≤ ↑x✝¹ / 268435456 -/ gcongr

lemma real_zero : real 0 = 0 := by simp [real]

lemma real_one : real 268435456 = 1 := by simp [real]

lemma real_succ (a) : 0 < real (a + 1) := by unfold real; /-> ⊢ 0 < ↑(a + 1) / 268435456 -/ positivity

lemma real_add (a b) : real (a + b) = real a + real b := by simp [real, add_div]

lemma real_mul (a b) : real (a * b) = real a * real b * 268435456 := by push_cast [real]; /-> ⊢ ↑a * ↑b / 268435456 = ↑a / 268435456 * (↑b / 268435456) * 268435456 -/ ring

lemma real_sub (a b) : real (a - b) = max (real a) (real b) - real b := by
  rw [← real_mono.map_max, ← Nat.sub_add_eq_max, real_add, add_sub_cancel_right]

lemma div_near (a b : ℕ) : ↑(a / b) ≤ (a / b : ℝ) ∧ (a / b : ℝ) ≤ ↑(a / b) + 1 :=
  ⟨Nat.cast_div_le, Nat.floor_div_eq_div (K := ℝ) a b ▸ (Nat.lt_floor_add_one _).le⟩

structure In (x : ℝ) (a b : ℕ) : Prop where
  (lo : real a ≤ x) (hi : x ≤ real b)

namespace In

lemma self (a) : In (real a) a a := ⟨le_rfl, le_rfl⟩

lemma one : In 1 268435456 268435456 := real_one ▸ self _

lemma half : In 0.5 134217728 134217728 := by constructor <;> norm_num [real]

lemma div (a b : ℕ) (h : x * 268435456 = a / b) : In x (a / b) (a / b + 1) := by
  have := div_near a b
  --> this : ↑(a / b) ≤ ↑a / ↑b ∧ ↑a / ↑b ≤ ↑(a / b) + 1
  constructor <;> push_cast [real] <;> linarith

lemma quot (a b) : In (real a / real b) (gdiv a b) (gdiv a b + 1) := div _ _ (by push_cast [real]; /-> ⊢ ↑a / 268435456 / (↑b / 268435456) * 268435456 = ↑a * 268435456 / ↑b -/ ring)

lemma near (h : gnear x a = 1) : In x a (a + 2) := (one_ne_zero.ite_eq_left_iff.1 h).elim mk

lemma fix [o : Ok] (hs : s < gslabs) (k) (h : k < 12 := by decide) : In (gvalue s k) (gfix s k) (gfix s k + 2) := near (o.fix s hs k h)

variable (X : In x a b) (Y : In y c d)
include X

lemma pos : 0 ≤ x := (real_pos _).trans X.1

lemma up : In x 0 b := ⟨real_zero ▸ X.pos, X.2⟩

lemma of_le (h : 0 ≤ y) (l : y ≤ x) : In y 0 b := ⟨real_zero ▸ h, l.trans X.2⟩

include Y

lemma add : In (x + y) (a + c) (b + d) := ⟨real_add .. ▸ add_le_add X.1 Y.1, real_add .. ▸ add_le_add X.2 Y.2⟩

lemma sup : In (max x y) (max a c) (max b d) :=
  ⟨real_mono.map_max.trans_le (max_le_max X.1 Y.1), (max_le_max X.2 Y.2).trans real_mono.map_max.ge⟩

lemma cut : In (max (x - y) 0) (a - d) (b - c) := by
  constructor <;> rw [real_sub, ← max_sub_sub_right, sub_self]
  --> ⊢ max (real a - real d) 0 ≤ max (x - y) 0
  exacts [by grw [X.1, Y.2], by grw [X.2, Y.1]]

lemma sub (h : y ≤ x) : In (x - y) (a - d) (b - c) := max_eq_left (sub_nonneg.2 h) ▸ X.cut Y

lemma prod : In (x * y * 268435456) (a * c) (b * d) := by
  cases id X; cases id Y; have := X.pos; have := Y.pos; have := real_pos b; have := real_pos c
  --> lo✝¹ : real a ≤ x;  hi✝¹ : x ≤ real b;  lo✝ : real c ≤ y;  hi✝ : y ≤ real d;  this✝² : 0 ≤ x
  --> this✝¹ : 0 ≤ y;  this✝ : 0 ≤ real b;  this : 0 ≤ real c
  constructor <;> rw [real_mul] <;> gcongr

omit X Y in
lemma round (h : In (x * 268435456) a b) : In x (a / 268435456) ((b + 268435455) / 268435456) := by
  have p := (real_mono (a.div_mul_le_self 268435456)).trans h.1
  --> p : real (a / 268435456 * 268435456) ≤ x * 268435456
  have q := h.2.trans (real_mono (by omega : b ≤ (b + 268435455) / 268435456 * 268435456))
  --> q : x * 268435456 ≤ real ((b + 268435455) / 268435456 * 268435456)
  simp only [real_mul, real_one] at p q
  --> p : real (a / 268435456) * 1 * 268435456 ≤ x * 268435456
  --> q : x * 268435456 ≤ real ((b + 268435455) / 268435456) * 1 * 268435456
  constructor <;> linarith

lemma mul : In (x * y) (gdown a c) (gup b d) := (X.prod Y).round

lemma dot (Z : In z e f) (W : In w g h) : In (x * y + z * w) 0 (gdot b d f h) :=
  (round (add_mul (x * y) .. ▸ (X.prod Y).add (Z.prod W))).up

lemma tan (e) : In (real (268435456 - e) * real (268435456 - e) * x + real e * real e * y) 0 (gtan e b d) :=
  ((self _).mul (self _)).dot X ((self _).mul (self _)) Y

end In

lemma le_comp (e) : 1 - real e ≤ real (268435456 - e) := (le_max_left ..).trans (In.one.cut (.self e)).2

lemma le_tan (h : 0 ≤ x) (h' : x ≤ 1) (e) : x * (1 - x) ≤ real (268435456 - e) ^ 2 * x + real e ^ 2 * (1 - x) := by
  have l := le_comp e
  --> l : 1 - real e ≤ real (268435456 - e)
  have := sub_nonneg.2 h'; have := real_pos e; have := real_pos (268435456 - e)
  --> this✝¹ : 0 ≤ 1 - x;  this✝ : 0 ≤ real e;  this : 0 ≤ real (268435456 - e)
  generalize real (_ - e) = u at *
  --> u : ℝ;  l : 1 - real e ≤ u;  this : 0 ≤ u  ⊢ x * (1 - x) ≤ u ^ 2 * x + real e ^ 2 * (1 - x)
  linear_combination sq_nonneg (u * x - real e * (1 - x)) + x * (1 - x) * (u + real e + 1) * l

scoped macro "interval" : tactic => `(tactic| repeat' with_reducible first
  | assumption | apply In.add | apply In.mul | apply In.dot | apply In.sup | apply In.prod | apply In.tan | apply In.self)

end G

end

section -- H2.Drift



/-! Lower bounds for the gadget minus the ferro edge, after squaring the kernels or taking higher powers. -/

namespace G
open Real Sum Numerics
noncomputable section

variable {Ω : Type} {E e r w k δ m : ℝ} {K : Ω ⊕ Ω → Ω ⊕ Ω → ℝ} {N : Ω → Ω → ℝ} {s : ℕ}

lemma Psd.pos (h : Psd N) : Pen N fun _ => 0 := ⟨_, _, .zero, h, by simp⟩

lemma Psd.neg (h : Psd N) : Pen (-N · ·) fun x => N x x := ⟨_, _, h, .zero, by simp⟩

/-- The reverse Cauchy-Schwarz inequality. -/
lemma Psd.reverse (h : Psd K) (a b : Ω → ℝ) (E0 : 0 < E) (w0 : 0 < w) (hw : w = E - r ^ 2) :
    Pen (fun x y => (1 - E) * (a x * a y * K (inl x) (inl y) + b x * b y * K (inr x) (inr y))
      - (1 + E) * (a x * b y * K (inl x) (inr y) + b x * a y * K (inr x) (inl y))) fun x =>
    (((E - r) * a x) ^ 2 * K (inl x) (inl x) + 2 * ((E - r) * a x) * ((E + r) * b x) * K (inl x) (inr x)
      + ((E + r) * b x) ^ 2 * K (inr x) (inr x)) / w := by
  refine ⟨_, _, (h.form ((E - r) * a ·) ((E + r) * b ·)).smul w⁻¹, (h.form ((r - 1) * a ·) ((r + 1) * b ·)).smul (E / w),
    fun x => by rw [h.symm (inr x)]; linear_combination, fun x y => le_of_eq ?_⟩
  --> x y : Ω
  --> ⊢ E / w * ((r - 1) * a x * ((r - 1) * a y * K (inl x) (inl y) + (r + 1) * b y * K (inl x) (inr y)) + (r + 1) * b x * ((r - 1) * a y * K (inr x) (inl y) + (r + 1) * b y * K (inr x) (inr y))) = … x y + w⁻¹ * ((E - r) * a x * ((E - r) * a y * K (inl x) (inl y) + (E + r) * b y * K (inl x) (inr y)) + (E + r) * b x * ((E - r) * a y * K (inr x) (inl y) + (E + r) * b y * K (inr x) (inr y)))
  field_simp; subst hw; /-> w0 : 0 < E - r ^ 2  ⊢ E * … = (E - r ^ 2) * ((1 - E) * (a x * a y * K (inl x) (inl y) + b y * b x * K (inr x) (inr y)) - (1 + E) * (a x * b y * K (inl x) (inr y) + a y * b x * K (inr x) (inl y))) + (a x * (E - r) * (a y * K (inl x) (inl y) * (E - r) + b y * K (inl x) (inr y) * (E + r)) + b x * (E + r) * (a y * K (inr x) (inl y) * (E - r) + b y * K (inr x) (inr y) * (E + r))) -/ ring

lemma Psd.even (h : Psd N) (N0 : ∀ x y, 0 ≤ N x y) {c : Ω → ℝ} (c0 : ∀ x, 0 ≤ c x) (d : Ω → ℝ) (E0 : 0 < E) (k0 : 0 ≤ k)
    (w0 : 0 < w) (hw : w = E - δ ^ 2 - 2 * k * r ^ 2) : Pen (fun x y => N x y * (d x * d y + 2 * k - E * c x * c y) / 2)
    fun x => N x x * (max (E * c x - δ * d x - 2 * k * r) 0 ^ 2 / w) / 2 := by
  have this (x) : ∃ u, c x ≤ u ∧ max (E * c x - δ * d x - 2 * k * r) 0 = E * u - δ * d x - 2 * k * r :=
    ⟨(max (E * c x - δ * d x - 2 * k * r) 0 + δ * d x + 2 * k * r) / E, by grw [← le_max_left]; exact le_of_eq (by field), by field⟩
  choose u a b using this
  --> u : Ω → ℝ;  a : ∀ (x : Ω), c x ≤ u x
  --> b : ∀ (x : Ω), max (E * c x - δ * d x - 2 * k * r) 0 = E * u x - δ * d x - 2 * k * r
  refine ⟨_, _, (h.conj fun x => E * u x - δ * d x - 2 * k * r).smul (w⁻¹ / 2),
    (((h.conj fun x => d x - δ * u x).add ((h.conj (1 - r * u ·)).smul (2 * k))).add
      ((h.conj fun x => δ * (d x - δ * u x) + 2 * k * r * (1 - r * u x)).smul w⁻¹)).smul 2⁻¹,
    fun x => by simp only [b]; linear_combination, fun x y => ?_⟩
  --> x y : Ω
  --> ⊢ 2⁻¹ * ((d x - δ * u x) * (d y - δ * u y) * N x y + 2 * k * ((1 - r * u x) * (1 - r * u y) * N x y) + w⁻¹ * ((δ * (d x - δ * u x) + 2 * k * r * (1 - r * u x)) * (δ * (d y - δ * u y) + 2 * k * r * (1 - r * u y)) * N x y)) ≤ … x y + w⁻¹ / 2 * ((E * u x - δ * d x - 2 * k * r) * (E * u y - δ * d y - 2 * k * r) * N x y)
  have := N0 x y; have := c0 y; have := (c0 x).trans (a x)
  --> this✝¹ : 0 ≤ N x y;  this✝ : 0 ≤ c y;  this : 0 ≤ u x
  beta_reduce
  --> ⊢ 2⁻¹ * ((d x - δ * u x) * (d y - δ * u y) * N x y + 2 * k * ((1 - r * u x) * (1 - r * u y) * N x y) + w⁻¹ * ((δ * (d x - δ * u x) + 2 * k * r * (1 - r * u x)) * (δ * (d y - δ * u y) + 2 * k * r * (1 - r * u y)) * N x y)) ≤ N x y * (d x * d y + 2 * k - E * c x * c y) / 2 + w⁻¹ / 2 * ((E * u x - δ * d x - 2 * k * r) * (E * u y - δ * d y - 2 * k * r) * N x y)
  grw [a x, a y]
  --> ⊢ … ≤ N x y * (d x * d y + 2 * k - E * u x * u y) / 2 + …
  apply le_of_eq; field_simp; subst hw; /-> w0 : 0 < E - δ ^ 2 - 2 * k * r ^ 2  ⊢ N x y * (((d x - δ * u x) * (d y - δ * u y) + 2 * k * (1 - u x * r) * (1 - u y * r)) * (E - δ ^ 2 - 2 * k * r ^ 2) + (δ * (d x - δ * u x) + 2 * k * r * (1 - u x * r)) * (δ * (d y - δ * u y) + 2 * k * r * (1 - u y * r))) = N x y * ((E - δ ^ 2 - 2 * k * r ^ 2) * (d x * d y + 2 * k - u x * u y * E) + (u x * E - d x * δ - 2 * k * r) * (u y * E - δ * d y - 2 * k * r)) -/ ring

lemma Psd.odd (h : Psd N) (c d : Ω → ℝ) (E0 : 0 < E) (w0 : 0 < w) (hw : w = E - δ ^ 2) :
    Pen (fun x y => N x y * (c x * c y - E * d x * d y) / 2) fun x => N x x * ((E * d x - δ * c x) ^ 2 / w) / 2 := by
  refine ⟨_, _, (h.conj fun x => E * d x - δ * c x).smul (w⁻¹ / 2), (h.conj fun x => c x - δ * d x).smul (E / w / 2),
    fun x => by linear_combination, fun x y => le_of_eq ?_⟩
  --> x y : Ω
  --> ⊢ E / w / 2 * ((c x - δ * d x) * (c y - δ * d y) * N x y) = … x y + w⁻¹ / 2 * ((E * d x - δ * c x) * (E * d y - δ * c y) * N x y)
  field_simp; subst hw; /-> w0 : 0 < E - δ ^ 2  ⊢ E * (c x - δ * d x) * (c y - δ * d y) * N x y = N x y * ((E - δ ^ 2) * (c x * c y - E * d x * d y) + (E * d x - c x * δ) * (E * d y - δ * c y)) -/ ring

def Pgf.pow (n : ℕ) : Pgf n (· ^ (n + 1)) := ⟨fun k => if k = 0 then 1 else 0, fun _ => by positivity, one_pow _,
  fun w _ => (hasSum_ite_eq 0 _).congr_fun (by simp +contextual)⟩

def core (t a b : ℝ) : ℝ :=
  fg 0 * a ^ 2 + 2 * (fg 0 - 1) * a * b + (fg 0 + fg 2 + 2 * fg 3 * t) * b ^ 2 - fg 3 * t ^ 2 * b

def cub (t b : ℝ) : ℝ := b * max (b - t) 0 ^ 2

def gap (e : ℝ) (w : Fin 9 → ℝ) : ℝ := fg 0 * w 2 + (fg 0 - 1) * (w 3 + w 4) + (fg 0 + fg 2) * w 5 + fg 3 * w 8
  + ((1 - e) * (w 6 - w 2 - w 5) - (1 + e) * (w 7 - w 3 - w 4)) / 2

def soft (w : Fin 9 → ℝ) : ℝ := w 6 - w 2 - w 5 + (w 7 - w 3 - w 4)

def penalty (s : ℕ) (c d : ℝ) : ℝ :=
  let x := max (gemax s * c - gpar s 3 * d - 2 * gtrack s * gpar s 4) 0 ^ 2 / gnorm s 3
  (x + max x ((gemax s * d - gpar s 2 * c) ^ 2 / gnorm s 2)) / 2

def psi (E k r w a b X C Y n c : ℝ) : ℝ := (((E - r) * b) ^ 2 * X + 2 * ((E - r) * b) * ((E + r) * a) * C + ((E + r) * a) ^ 2 * Y) / w
  + k * Y * (2 * b ^ 2 + Y) + n * c

def chi (E X Y n : ℝ) : ℝ := 2 * E * X * Y + 4 * E / (1 - E) * n * Y + E * n ^ 2

namespace Sys

def psi (S : Sys Ω) (s : ℕ) (x : Ω) : ℝ := G.psi (gemax s) (gpar s 0) (gpar s 1) (gnorm s 1) (S.a x) (S.b x)
  (cov S.aa S.a S.a x x) (cov S.ab S.a S.b x x) (cov S.bb S.b S.b x x) (S.n x x) (penalty s (S.a x + S.b x) (S.a x - S.b x))

def chi (S : Sys Ω) (s : ℕ) (x : Ω) : ℝ := G.chi (gemax s) (cov S.aa S.a S.a x x) (cov S.bb S.b S.b x x) (S.n x x)

def cubic (S : Sys Ω) (x : Ω) : ℝ := S.a x * S.b x * (S.a x + S.b x)

def nu (S : Sys Ω) (x : Ω) : ℝ := S.n x x + S.f x x

namespace Inv
variable {S : Sys Ω} (h : S.Inv) (M : Law Ω)
include h

lemma plus : Psd fun x y => S.n x y + S.f x y := ((h.rest.form 1 1).smul 2⁻¹).congr fun _ _ => by simp [blk]; /-> ⊢ 2⁻¹ * (S.n x✝¹ x✝ + S.f x✝¹ x✝ + (S.f x✝¹ x✝ + S.n x✝¹ x✝)) = S.n x✝¹ x✝ + S.f x✝¹ x✝ -/ ring

lemma minus : Psd fun x y => S.n x y - S.f x y := ((h.rest.form 1 (-1)).smul 2⁻¹).congr fun _ _ => by simp [blk]; /-> ⊢ 2⁻¹ * (S.n x✝¹ x✝ + -S.f x✝¹ x✝ + (S.n x✝¹ x✝ + -S.f x✝¹ x✝)) = S.n x✝¹ x✝ - S.f x✝¹ x✝ -/ ring

lemma n0 (x y) : 0 ≤ S.n x y := by unfold n; /-> ⊢ 0 ≤ S.A x y - S.aa x y - S.bb x y -/ linarith [(h.even x y).lo]

lemma f0 (x y) : 0 ≤ S.f x y := by unfold f; /-> ⊢ 0 ≤ S.F x y - S.ab x y - S.ba x y -/ linarith [(h.odd x y).lo]

lemma soft0 : 0 ≤ soft (S.mom M) := by
  simpa [soft, mom, Sys.ent, n, f, Law.lin] using M.mono2 M fun x y => add_nonneg (h.n0 x y) (h.f0 x y)

lemma cube : let T := S.map (· ^ 3); Psd fun x y => T.n x y + T.f x y - 3 * (S.cubic x * S.cubic y) := by
  have a := Psd.sq (Sum.elim S.a S.b)
  --> a : Psd fun x y => Sum.elim S.a S.b x * Sum.elim S.a S.b y
  have p := h.pair.add a
  --> p : Psd fun x y => blk (cov S.aa S.a S.a) (cov S.ab S.a S.b) (cov S.ba S.b S.a) (cov S.bb S.b S.b) x y + Sum.elim S.a S.b x * Sum.elim S.a S.b y
  have q := p.add (p.comp swap)
  --> q : Psd fun x y => blk (cov S.aa S.a S.a) (cov S.ab S.a S.b) (cov S.ba S.b S.a) (cov S.bb S.b S.b) x y + Sum.elim S.a S.b x * Sum.elim S.a S.b y + (blk (cov S.aa S.a S.a) (cov S.ab S.a S.b) (cov S.ba S.b S.a) (cov S.bb S.b S.b) x.swap y.swap + Sum.elim S.a S.b x.swap * Sum.elim S.a S.b y.swap)
  have r := q.add h.rest
  --> r : Psd fun x y => blk (cov S.aa S.a S.a) (cov S.ab S.a S.b) (cov S.ba S.b S.a) (cov S.bb S.b S.b) x y + Sum.elim S.a S.b x * Sum.elim S.a S.b y + (blk (cov S.aa S.a S.a) (cov S.ab S.a S.b) (cov S.ba S.b S.a) (cov S.bb S.b S.b) x.swap y.swap + Sum.elim S.a S.b x.swap * Sum.elim S.a S.b y.swap) + blk S.n S.f S.f S.n x y
  refine ((((h.rest.mul ((r.mul r).add (q.mul (q.add r)))).smul 2⁻¹).add
    ((((h.pair.mul (p.add a)).mul (p.comp swap)).add ((a.mul a).mul (h.pair.comp swap))).smul 3)).form (fun _ => 1) fun _ => 1).congr fun _ _ => ?_
  --> x✝¹ x✝ : Ω  ⊢ (long)
  simp only [blk, swap_inl, swap_inr, Sum.elim_inl, Sum.elim_inr, cov, n, f, cubic, Sys.map]; ring

lemma soft_le (hm : m ∈ unitInterval) : ser m * soft ((S.map (high m)).mom M) ≤
    (M fun x => √(ser m * (S.map (high m)).nu x - S.cubic x ^ 2 / 2)) ^ 2 + M S.cubic ^ 2 / 2 := by
  have H {w} := (highPgf hm).avg (w := w)
  --> H : ∀ {w : ℝ}, w ∈ unitInterval → (highPgf hm).Avg (fun k => w ^ (k + 2 + 1)) (high m w)
  have D {p a b u w A} (h : Cap p a b u w A) := ((H h.mem.1).sub (H h.mem.2.1)).sub (H h.mem.2.2)
  --> D : ∀ {p a b u w A : ℝ}, Cap p a b u w A → (highPgf hm).Avg (fun k => A ^ (k + 2 + 1) - u ^ (k + 2 + 1) - w ^ (k + 2 + 1)) (high m A - high m u - high m w)
  have E : (highPgf hm).Avg (fun j => if j = 0 then 3 else 0) (1 / 2 / ser m) :=
    ⟨(hasSum_ite_eq 0 _).congr_fun (by rintro (_ | _) <;> simp [highPgf]; /-> ⊢ 3⁻¹ * 2⁻¹ / ser m * 3 = 2⁻¹ / ser m -/ ring)⟩
  have := ser_pos hm
  --> this : 0 < ser m
  have P := (highPgf hm).psd (K := fun j x y => let T := S.map (· ^ (j + 3)); T.n x y + T.f x y - S.cubic x * S.cubic y * if j = 0 then 3 else 0)
    (by rintro (_ | j); /-> ⊢ Psd fun x y => let T := S.map fun x => x ^ (0 + 3); T.n x y + T.f x y - S.cubic x * S.cubic y * if 0 = 0 then 3 else 0 -/ exacts [h.cube.congr (by simp [mul_comm]), (h.map (.pow (j + 3))).plus.congr (by simp)])
    (fun x y => ((D (h.even x y)).add (D (h.odd x y))).sub (E.mul (S.cubic x * S.cubic y))) (by intros; /-> k✝ : ℕ;  x✝ y✝ : Ω  ⊢ (let T := S.map fun x => x ^ (k✝ + 3); T.n x✝ y✝ + T.f x✝ y✝ - S.cubic x✝ * S.cubic y✝ * if k✝ = 0 then 3 else 0) = S.A x✝ y✝ ^ (k✝ + 2 + 1) - S.aa x✝ y✝ ^ (k✝ + 2 + 1) - S.bb x✝ y✝ ^ (k✝ + 2 + 1) + (S.F x✝ y✝ ^ (k✝ + 2 + 1) - S.ab x✝ y✝ ^ (k✝ + 2 + 1) - S.ba x✝ y✝ ^ (k✝ + 2 + 1)) - S.cubic x✝ * S.cubic y✝ * if k✝ = 0 then 3 else 0 -/ rfl)
  --> P : Psd fun x y => high m (S.A x y) - high m (S.aa x y) - high m (S.bb x y) + (high m (S.F x y) - high m (S.ab x y) - high m (S.ba x y)) - S.cubic x * S.cubic y * (1 / 2 / ser m)
  have i := ((P.smul _ this.le).neg.mono (e := fun x => ser m * (S.map (high m)).nu x - S.cubic x ^ 2 / 2)
    (fun x => by simp only [nu, n, f, Sys.map]; apply le_of_eq; field) fun _ _ => le_rfl).int M
  --> i : 0 ≤ (↑M fun x => ↑M fun x_1 => -(ser m * (high m (S.A x x_1) - high m (S.aa x x_1) - high m (S.bb x x_1) + (high m (S.F x x_1) - high m (S.ab x x_1) - high m (S.ba x x_1)) - S.cubic x * S.cubic x_1 * (1 / 2 / ser m)))) + (↑M fun x => √(ser m * (S.map (high m)).nu x - S.cubic x ^ 2 / 2)) ^ 2
  simp only [Law.lin, soft, mom, Sys.ent, Sys.map, Matrix.cons_val] at i ⊢
  linear_combination i + M S.cubic ^ 2 / 2 * mul_inv_cancel₀ this.ne'

variable [o : Ok]

lemma chi0 (hs : s < gslabs) (x) : 0 ≤ S.chi s x := by
  have ⟨_, e, _⟩ := o.slab s hs
  --> left✝ : 0 < gemax s;  e : gemax s < 1
  --> right✝ : 0 ≤ gtrack s ∧ 0 ≤ gtouch (gpar s 0) ∧ ∀ k < 3, 0 < gnorm s (k + 1)
  have := sub_pos.2 e; have := h.n0 x x; have a := h.pair.diag (inl x); have b := h.pair.diag (inr x)
  --> this✝ : 0 < 1 - gemax s;  this : 0 ≤ S.n x x
  --> a : 0 ≤ blk (cov S.aa S.a S.a) (cov S.ab S.a S.b) (cov S.ba S.b S.a) (cov S.bb S.b S.b) (inl x) (inl x)
  --> b : 0 ≤ blk (cov S.aa S.a S.a) (cov S.ab S.a S.b) (cov S.ba S.b S.a) (cov S.bb S.b S.b) (inr x) (inr x)
  simp only [blk, Sys.chi, G.chi] at a b ⊢; /-> a : 0 ≤ cov S.aa S.a S.a x x;  b : 0 ≤ cov S.bb S.b S.b x x  ⊢ 0 ≤ 2 * gemax s * cov S.aa S.a S.a x x * cov S.bb S.b S.b x x + 4 * gemax s / (1 - gemax s) * S.n x x * cov S.bb S.b S.b x x + gemax s * S.n x x ^ 2 -/ positivity

lemma lead (k) : let w := S.mom M
    core (gtouch k) (w 0) (w 1) + fg 3 * cub (gtouch k) (w 1) + (w 6 - w 2 - w 5) ≤ gap (-1) w + k * (w 5 - w 1 ^ 2) := by
  obtain ⟨r, -, -, g, -⟩ := o.rates
  --> r : 0 < fg 0;  g : 0 < fg 3
  have e : 2 * fg 3 * gtouch k = 1 / fg 0 - 2 - fg 2 - k := by unfold gtouch; /-> ⊢ 2 * fg 3 * ((1 / fg 0 - 2 - fg 2 - k) / (2 * fg 3)) = 1 / fg 0 - 2 - fg 2 - k -/ field
  generalize gtouch k = t at *
  --> t : ℝ;  e : 2 * fg 3 * t = 1 / fg 0 - 2 - fg 2 - k
  --> ⊢ let w := S.mom M; core t (w 0) (w 1) + fg 3 * cub t (w 1) + (w 6 - w 2 - w 5) ≤ gap (-1) w + k * (w 5 - w 1 ^ 2)
  have u0 := le_max_right (M S.b - t) 0
  --> u0 : 0 ≤ max (↑M S.b - t) 0
  have u1 : max (M S.b - t) 0 * (max (M S.b - t) 0 - (M S.b - t)) = 0 := by simp [sub_eq_zero, le_total]
  simp [mom, Sys.ent, gap, core, cub]
  generalize max (M S.b - t) 0 = u at *
  --> u : ℝ;  u0 : 0 ≤ u;  u1 : u * (u - (↑M S.b - t)) = 0  ⊢ (long)
  have a := (h.pair.form (fun _ => fg 0) fun _ => fg 0 - 1).mix.diag M
  have b := (h.pair.comp inr).mix.diag M
  --> b : 0 ≤ ↑M fun x => ↑M fun v => blk (cov S.aa S.a S.a) (cov S.ab S.a S.b) (cov S.ba S.b S.a) (cov S.bb S.b S.b) (inr x) (inr v)
  --> ⊢ (long)
  have c := M.ge fun z => ((h.slice z).form (fun _ => -1) fun _ => t + u).mix.diag M
  simp only [blk, cov, Law.lin] at a b c
  --> a : 0 ≤ fg 0 * (fg 0 * ((↑M fun a => ↑M (S.aa a)) - ↑M S.a * ↑M S.a) + (fg 0 - 1) * ((↑M fun a => ↑M (S.ab a)) - ↑M S.a * ↑M S.b)) + (fg 0 - 1) * (fg 0 * ((↑M fun a => ↑M (S.ba a)) - ↑M S.b * ↑M S.a) + (fg 0 - 1) * ((↑M fun a => ↑M (S.bb a)) - ↑M S.b * ↑M S.b))
  --> b : 0 ≤ (↑M fun a => ↑M (S.bb a)) - ↑M S.b * ↑M S.b
  --> c : 0 ≤ -1 * ((-1 * ↑M fun a => ↑M fun a_1 => ↑M (S.T a a_1)) + (t + u) * ↑M fun a => ↑M (S.bb a)) + (t + u) * ((-1 * ↑M fun a => ↑M (S.bb a)) + (t + u) * ↑M S.b)
  --> ⊢ (long)
  linear_combination (norm := skip) a / fg 0 + fg 3 * (c + 2 * u * b + 2 * M S.b * u1)
    - ((M fun x => M (S.bb x)) - M S.b ^ 2) * e
  apply le_of_eq; field

lemma higher (e) : let w := S.mom M
    core (gtouch 0) (w 0) (w 1) + fg 3 * cub (gtouch 0) (w 1) ≤ gap e w + e / 2 * soft w := by
  have a := h.lead M 0
  --> a : have w := S.mom M; core (gtouch 0) (w 0) (w 1) + fg 3 * cub (gtouch 0) (w 1) + (w 6 - w 2 - w 5) ≤ gap (-1) w + 0 * (w 5 - w 1 ^ 2)
  have c := h.minus.mix.diag M
  --> c : 0 ≤ ↑M fun x => ↑M fun y => S.n x y - S.f x y
  simp only [n, f, soft, Law.lin, gap, mom, Sys.ent, Matrix.cons_val] at *
  --> c : 0 ≤ (((↑M fun a => ↑M (S.A a)) - ↑M fun a => ↑M (S.aa a)) - ↑M fun a => ↑M (S.bb a)) - (((↑M fun a => ↑M (S.F a)) - ↑M fun a => ↑M (S.ab a)) - ↑M fun a => ↑M (S.ba a))
  --> ⊢ (long)
  linear_combination a + c / 2

lemma pen (hs : s < gslabs) (he : e ≤ gemax s) : let T := S.map (· ^ 2); ∃ Q, Psd Q ∧ (∀ x, Q x x ≤ S.chi s x) ∧
    Pen (fun x y => Q x y + ((1 - e) * T.n x y - (1 + e) * T.f x y) / 2 - gpar s 0 * cov T.bb T.b T.b x y
      + gtrack s * (S.n x y + S.f x y) + 2 * e * (S.a x * S.b x) * (S.a y * S.b y)) (S.psi s) := by
  obtain ⟨E0, E1, k0, -, w⟩ := o.slab s hs
  --> E0 : 0 < gemax s;  E1 : gemax s < 1;  k0 : 0 ≤ gtrack s;  w : ∀ k < 3, 0 < gnorm s (k + 1)
  have κ0 : 0 ≤ gpar s 0 := (In.fix hs 3).pos
  rw [← sub_pos] at E1
  --> E1 : 0 < 1 - gemax s
  rw [← sub_nonneg] at he
  --> he : 0 ≤ gemax s - e
  have mm (c : ℝ) := (h.pair.mul (h.pair.comp swap)).form (fun _ => 1) fun _ => c
  have m (c : ℝ) := h.pair.form (fun _ => 1 - gemax s) fun _ => c * (1 + gemax s)
  have Y := h.pair.comp inr
  --> Y : Psd fun u v => blk (cov S.aa S.a S.a) (cov S.ab S.a S.b) (cov S.ba S.b S.a) (cov S.bb S.b S.b) (inr u) (inr v)
  have R := ((((mm (-1)).add (h.plus.mul h.minus)).smul 2⁻¹).add (((h.plus.mul (m (-1))).add (h.minus.mul (m 1))).smul
    (2⁻¹ / (1 - gemax s)))).add (((h.pair.form S.b S.a).add ((mm 1).smul 2⁻¹)).smul _ he)
  have Q := (((mm 1).add ((h.rest.mul h.rest).form (fun _ => 1) (fun _ => 1) |>.smul 2⁻¹)).smul (gemax s / 2)).add
    (((h.rest.comp inl).mul Y).smul (4 * gemax s / (1 - gemax s)))
  have P := (Y.mul (((Psd.sq S.b).smul 2).add Y)).smul _ κ0
  --> P : Psd fun x y => gpar s 0 * (blk (cov S.aa S.a S.a) (cov S.ab S.a S.b) (cov S.ba S.b S.a) (cov S.bb S.b S.b) (inr x) (inr y) * (2 * (S.b x * S.b y) + blk (cov S.aa S.a S.a) (cov S.ab S.a S.b) (cov S.ba S.b S.a) (cov S.bb S.b S.b) (inr x) (inr y)))
  refine ⟨_, Q, fun x => ?_, ((((R.pos.add P.neg).add (h.pair.reverse S.b S.a E0 (w 0 (by simp)) (sub_zero _))).add
    (h.plus.even (fun x y => add_nonneg (h.n0 x y) (h.f0 x y)) (fun x => add_nonneg (h.one x).4 (h.one x).5)
      (fun x => S.a x - S.b x) E0 k0 (w 2 (by simp)) rfl)).add
    (h.minus.odd (fun x => S.a x + S.b x) (fun x => S.a x - S.b x) E0 (w 1 (by simp)) (sub_zero _))).mono (fun x => ?_) fun x y => ?_⟩
    <;> clear Q R P Y m mm
  --> x : Ω  ⊢ (long)
  · have a := h.pair.sq_le (inl x) (inr x)
    --> a : blk (cov S.aa S.a S.a) (cov S.ab S.a S.b) (cov S.ba S.b S.a) (cov S.bb S.b S.b) (inl x) (inr x) ^ 2 ≤ blk (cov S.aa S.a S.a) (cov S.ab S.a S.b) (cov S.ba S.b S.a) (cov S.bb S.b S.b) (inl x) (inl x) * blk (cov S.aa S.a S.a) (cov S.ab S.a S.b) (cov S.ba S.b S.a) (cov S.bb S.b S.b) (inr x) (inr x)
    --> ⊢ (long)
    have b := h.pair.symm (inr x) (inl x)
    --> b : blk (cov S.aa S.a S.a) (cov S.ab S.a S.b) (cov S.ba S.b S.a) (cov S.bb S.b S.b) (inr x) (inl x) = blk (cov S.aa S.a S.a) (cov S.ab S.a S.b) (cov S.ba S.b S.a) (cov S.bb S.b S.b) (inl x) (inr x)
    --> ⊢ (long)
    simp only [blk] at a b
    --> a : cov S.ab S.a S.b x x ^ 2 ≤ cov S.aa S.a S.a x x * cov S.bb S.b S.b x x
    --> b : cov S.ba S.b S.a x x = cov S.ab S.a S.b x x  ⊢ (long)
    simp only [blk, swap_inl, swap_inr, Sys.chi, G.chi, b]
    linear_combination gemax s * (a + mul_nonneg (h.minus.diag x) (h.plus.diag x) / 2)
  --> x : Ω  ⊢ (long)
  · simp only [blk, Sys.psi, G.psi, penalty, Nat.reduceAdd]
    generalize _ / gnorm s 3 = u, _ / gnorm s 2 = v
    --> u v : ℝ  ⊢ (long)
    have := h.f0 x x
    --> this : 0 ≤ S.f x x  ⊢ (long)
    linear_combination S.f x x * le_max_left u v / 2 + mul_le_mul_of_nonneg_left (le_max_right u v) (h.minus.diag x) / 2
  --> x y : Ω  ⊢ (long)
  · have a : 0 ≤ (gemax s - e) * (S.n x y * (S.aa x y + S.bb x y + S.n x y / 2) + S.f x y * (S.ab x y + S.ba x y + S.f x y / 2)) := by
      cases h.even x y; cases h.odd x y; have := h.n0 x y; have := h.f0 x y; positivity
    linear_combination (norm := skip) a
    simp only [blk, swap_inl, swap_inr, cov, n, f, Sys.map]
    apply le_of_eq; field

lemma square (u : Ω → ℝ) (w0 : 0 < r) (hs : s < gslabs) (he : e ≤ gemax s) : let w := (S.map (· ^ 2)).mom M; let t := gtouch (gpar s 0)
    core t (w 0) (w 1) + fg 3 * cub t (w 1) ≤
      gap e w + gtrack s * soft (S.mom M) + 2 * e * (M fun x => S.a x * S.b x) ^ 2
      + (M fun x => √(S.psi s x + (1 + r) * (u x * u x) * S.chi s x)) ^ 2 + (1 + r⁻¹) * (M fun x => (1 - u x) * √(S.chi s x)) ^ 2 := by
  have a := (h.map (.pow 1 : Pgf 1 (· ^ 2))).lead M (gpar s 0)
  --> a : have w := (S.map fun x => x ^ (1 + 1)).mom M; core (gtouch (gpar s 0)) (w 0) (w 1) + fg 3 * cub (gtouch (gpar s 0)) (w 1) + (w 6 - w 2 - w 5) ≤ gap (-1) w + gpar s 0 * (w 5 - w 1 ^ 2)
  obtain ⟨Q, q, d, b⟩ := h.pen hs he
  --> Q : Ω → Ω → ℝ;  q : Psd Q;  d : ∀ (x : Ω), Q x x ≤ S.chi s x
  --> b : Pen (fun x y => Q x y + ((1 - e) * (S.map fun x => x ^ 2).n x y - (1 + e) * (S.map fun x => x ^ 2).f x y) / 2 - gpar s 0 * cov (S.map fun x => x ^ 2).bb (S.map fun x => x ^ 2).b (S.map fun x => x ^ 2).b x y + gtrack s * (S.n x y + S.f x y) + 2 * e * (S.a x * S.b x) * (S.a y * S.b y)) (S.psi s)
  have p x : 0 ≤ S.psi s x := have ⟨_, _, a, _, c, _⟩ := b; (a.diag x).trans (c x)
  replace b := b.int M
  --> b : 0 ≤ (↑M fun x => ↑M fun y => …) + (↑M fun x => √(S.psi s x)) ^ 2
  have c := (q.neg.mono d fun _ _ => le_rfl).int M
  --> c : 0 ≤ (↑M fun x => ↑M fun x_1 => -Q x x_1) + (↑M fun x => √(S.chi s x)) ^ 2
  replace d := (((Psd.sq fun x => √(S.psi s x)).add ((Psd.sq fun x => u x * √(S.chi s x)).smul (1 + r))).neg.mono
    (e := fun x => S.psi s x + (1 + r) * (u x * u x) * S.chi s x)
    (fun x => by linear_combination sq_sqrt (p x) + (1 + r) * (u x * u x) * sq_sqrt (h.chi0 hs x)) fun _ _ => le_rfl).int M
  --> d : 0 ≤ (↑M fun x => ↑M fun x_1 => -(√(S.psi s x) * √(S.psi s x_1) + (1 + r) * (u x * √(S.chi s x) * (u x_1 * √(S.chi s x_1))))) + (↑M fun x => √(S.psi s x + (1 + r) * (u x * u x) * S.chi s x)) ^ 2
  simp only [one_sub_mul (u _)]
  --> ⊢ core (gtouch (gpar s 0)) ((S.map fun x => x ^ 2).mom M 0) ((S.map fun x => x ^ 2).mom M 1) + fg 3 * cub (gtouch (gpar s 0)) ((S.map fun x => x ^ 2).mom M 1) ≤ gap e ((S.map fun x => x ^ 2).mom M) + gtrack s * soft (S.mom M) + … + … + (1 + r⁻¹) * (↑M fun x => √(S.chi s x) - u x * √(S.chi s x)) ^ 2
  dsimp only [Nat.reduceAdd] at a
  --> a : core (gtouch (gpar s 0)) ((S.map fun x => x ^ 2).mom M 0) ((S.map fun x => x ^ 2).mom M 1) + fg 3 * cub (gtouch (gpar s 0)) ((S.map fun x => x ^ 2).mom M 1) + ((S.map fun x => x ^ 2).mom M 6 - (S.map fun x => x ^ 2).mom M 2 - (S.map fun x => x ^ 2).mom M 5) ≤ gap (-1) ((S.map fun x => x ^ 2).mom M) + gpar s 0 * ((S.map fun x => x ^ 2).mom M 5 - (S.map fun x => x ^ 2).mom M 1 ^ 2)
  generalize S.map _ = T at *
  --> T : Sys Ω
  --> a : core (gtouch (gpar s 0)) (T.mom M 0) (T.mom M 1) + fg 3 * cub (gtouch (gpar s 0)) (T.mom M 1) + (T.mom M 6 - T.mom M 2 - T.mom M 5) ≤ gap (-1) (T.mom M) + gpar s 0 * (T.mom M 5 - T.mom M 1 ^ 2)
  --> b : 0 ≤ (↑M fun x => ↑M fun y => Q x y + ((1 - e) * T.n x y - (1 + e) * T.f x y) / 2 - gpar s 0 * cov T.bb T.b T.b x y + gtrack s * (S.n x y + S.f x y) + …) + (↑M fun x => √(S.psi s x)) ^ 2
  --> ⊢ core (gtouch (gpar s 0)) (T.mom M 0) (T.mom M 1) + fg 3 * cub (gtouch (gpar s 0)) (T.mom M 1) ≤ gap e (T.mom M) + gtrack s * soft (S.mom M) + … + … + …
  simp only [n, f, cov, Law.lin, gap, soft, mom, Sys.ent, Matrix.cons_val] at *
  --> c : 0 ≤ (-↑M fun a => ↑M (Q a)) + (↑M fun x => √(S.chi s x)) ^ 2
  --> d : 0 ≤ -(((↑M fun a => √(S.psi s a)) * ↑M fun a => √(S.psi s a)) + (1 + r) * ((↑M fun a => u a * √(S.chi s a)) * ↑M fun a => u a * √(S.chi s a))) + …
  --> ⊢ (long)
  linear_combination (norm := (apply le_of_eq; field)) a + b + c + d + sq_nonneg ((1 + r) * (M fun x => u x * √(S.chi s x)) - M fun x => √(S.chi s x)) / r

end Inv
end Sys
end
end G

end

section -- H2.Tent


/-! The maximum of `psi` over a sector, by Bernstein coefficients. -/

namespace G
open Real Numerics Set

variable {x y z u v t n a b l C X Y : ℝ} {s a0 a1 b0 b1 z1 c1 p0 p1 w0 w1 r0 r1 u1 v1 cap : ℕ}

lemma between (h : a ≤ b) (l : a * t ≤ y) (u : y ≤ b * t) : ∃ x ∈ Icc a b, x * t = y :=
  intermediate_value_Icc h (f := (· * t)) (by fun_prop) ⟨l, u⟩

lemma tent {M Γ d e p q : ℝ} (x0 : 0 ≤ x) (y0 : 0 ≤ y) (u0 : 0 < u) (v0 : 0 < v) (hz : x + y ≤ z) (h : n ≤ M * (z - (x + y)))
    (g : n + d * x + e * y ≤ Γ) (hp : max (M * (z - u)) (Γ - d * u) ≤ p) (hq : max (M * (z - v)) (Γ - e * v) ≤ q) :
    ∃ a ≥ 0, ∃ b ≥ 0, ∃ c ≥ 0, ∃ d ≥ 0, ∃ w ≥ 0, w = 1 - a - b - c - d ∧ (w = 0 ∨ c = 0 ∧ d = 0) ∧
      x = a * u + c * z ∧ y = b * v + d * z ∧ n ≤ a * p + b * q + w * Γ := by
  rw [max_le_iff] at hp hq
  --> hp : M * (z - u) ≤ p ∧ Γ - d * u ≤ p;  hq : M * (z - v) ≤ q ∧ Γ - e * v ≤ q
  obtain l | l := le_or_gt (x / u + y / v) 1
  --> l : x / u + y / v ≤ 1
  · refine ⟨x / u, by positivity, y / v, by positivity, 0, le_rfl, 0, le_rfl, _, by linarith, rfl, by simp, by field, by field, ?_⟩
    --> ⊢ n ≤ x / u * p + y / v * q + (1 - x / u - y / v - 0 - 0) * Γ
    linear_combination (norm := (apply le_of_eq; field)) g + x / u * hp.2 + y / v * hq.2
  --> l : 1 < x / u + y / v
  have z0 : 0 < z := lt_of_not_ge fun _ => by norm_num [show x = 0 by linarith, show y = 0 by linarith] at l
  obtain ⟨t, ⟨t0, t1⟩, e⟩ := @between (1 - (x + y) / z) (x / u + y / v - (x + y) / z) 0 1 zero_le_one (by simpa [div_le_one z0]) (by linarith)
  --> g : n + d * x + e✝ * y ≤ Γ;  hq : M * (z - v) ≤ q ∧ Γ - e✝ * v ≤ q;  t : ℝ
  --> e : t * (x / u + y / v - (x + y) / z) = 1 - (x + y) / z;  t0 : 0 ≤ t;  t1 : t ≤ 1
  rw [← sub_nonneg] at t1
  --> t1 : 0 ≤ 1 - t
  refine ⟨t * x / u, by positivity, t * y / v, by positivity, (1 - t) * x / z, by positivity, (1 - t) * y / z, by positivity, 0, le_rfl,
    by linear_combination e, by simp, by field, by field, ?_⟩
  --> ⊢ n ≤ t * x / u * p + t * y / v * q + 0 * Γ
  linear_combination (norm := (apply le_of_eq; field)) h + t * (x / u * hp.1 + y / v * hq.1) - M * z * e

lemma le_tent {M d0 d1 l0 q0 k0 l1 q1 k1 c e : ℝ} {L0 Q0 K0 L1 Q1 K1 C E t0 t1 n0 n1 : ℕ} (_ : In l0 0 L0 ∧ In q0 0 Q0 ∧ In k0 0 K0)
    (_ : In l1 0 L1 ∧ In q1 0 Q1 ∧ In k1 0 K1) (hc : In c 0 C) (he : In e 0 E)
    (hp : max (M * (real z1 - real t0)) (real cap - d0 * real t0) ≤ real n0) (hq : max (M * (real z1 - real t1)) (real cap - d1 * real t1) ≤ real n1)
    (u0 : 0 < real t0) (v0 : 0 < real t1) (x0 : 0 ≤ x) (y0 : 0 ≤ y) (hn : 0 ≤ n) (hz : x + y ≤ real z1) (h : n ≤ M * (real z1 - (x + y)))
    (g : n + d0 * x + d1 * y ≤ real cap) :
    x * (l0 + q0 * (x + y) + k0 * n) + y * (l1 + q1 * (x + y) + k1 * n) + n * (c + e * n) ≤
      real (gtent L0 Q0 K0 t0 n0 L1 Q1 K1 t1 n1 C E z1 cap) / 536870912 := by
  casesm* _ ∧ _
  --> left✝³ : In l0 0 L0;  left✝² : In l1 0 L1;  left✝¹ : In q0 0 Q0;  right✝¹ : In k0 0 K0
  --> left✝ : In q1 0 Q1;  right✝ : In k1 0 K1
  have := ‹In k0 _ _›.pos; have := ‹In k1 _ _›.pos; have := hc.pos; have := he.pos
  --> this✝² : 0 ≤ k0;  this✝¹ : 0 ≤ k1;  this✝ : 0 ≤ c;  this : 0 ≤ e
  generalize hV : gtent .. = V
  --> V : ℕ;  hV : gtent L0 Q0 K0 t0 n0 L1 Q1 K1 t1 n1 C E z1 cap = V
  --> ⊢ x * (l0 + q0 * (x + y) + k0 * n) + y * (l1 + q1 * (x + y) + k1 * n) + n * (c + e * n) ≤ real V / 536870912
  simp only [le_antisymm_iff (b := V), gtent, mul_max, add_max, max_le_iff] at hV
  obtain ⟨⟨⟨⟨h1, h2⟩, ⟨h3, h4⟩, h5⟩, h6⟩, ⟨⟨h7, h8⟩, h9, h10⟩, h11, h12⟩ := hV.1
  --> h6 : t0 * (L0 + gdot Q0 t1 K0 n1) + n0 * (C + gup E n1) + t1 * (L1 + gdot Q1 t0 K1 n0) + n1 * (C + gup E n0) ≤ V
  --> h1 : 2 * (t0 * (L0 + gdot Q0 t0 K0 n0) + n0 * (C + gup E n0)) ≤ V
  --> h2 : 2 * (t1 * (L1 + gdot Q1 t1 K1 n1) + n1 * (C + gup E n1)) ≤ V
  --> h5 : 2 * (cap * (C + gup E cap)) ≤ V;  h3 : 2 * (z1 * (L0 + gup Q0 z1)) ≤ V
  --> h4 : 2 * (z1 * (L1 + gup Q1 z1)) ≤ V
  --> h7 : t0 * (L0 + gup Q0 z1) + n0 * C + z1 * (L0 + gdot Q0 t0 K0 n0) ≤ V
  --> h8 : t0 * (L0 + gup Q0 z1) + n0 * C + z1 * (L1 + gdot Q1 t0 K1 n0) ≤ V
  --> h9 : t1 * (L1 + gup Q1 z1) + n1 * C + z1 * (L0 + gdot Q0 t1 K0 n1) ≤ V
  --> h10 : t1 * (L1 + gup Q1 z1) + n1 * C + z1 * (L1 + gdot Q1 t1 K1 n1) ≤ V
  --> h11 : t0 * (L0 + gup K0 cap) + n0 * (C + gup E cap) + cap * (C + gup E n0) ≤ V
  --> h12 : t1 * (L1 + gup K1 cap) + n1 * (C + gup E cap) + cap * (C + gup E n1) ≤ V
  clear hV
  have U {b} (h : b ≤ V) {x a} (X : In x a b := by interval) := X.2.trans (real_mono h)
  --> U : ∀ {b : ℕ}, b ≤ V → ∀ {x : ℝ} {a : ℕ}, autoParam (In x a b) le_tent._auto_1_3 → x ≤ real V
  have W {b} (h : 2 * b ≤ V) {x a} (X : In x a b := by interval) := U (two_mul b ▸ h) (X.add X)
  --> W : ∀ {b : ℕ}, 2 * b ≤ V → ∀ {x : ℝ} {a : ℕ}, autoParam (In x a b) le_tent._auto_1_5 → x + x ≤ real V
  obtain ⟨a, _, b, _, c, _, d, _, w, _, e, o, rfl, rfl, l⟩ := tent x0 y0 u0 v0 hz h g hp hq
  --> hc : In c✝ 0 C;  he : In e✝ 0 E;  this✝ : 0 ≤ c✝;  this : 0 ≤ e✝;  a : ℝ;  left✝⁴ : a ≥ 0;  b : ℝ
  --> left✝³ : b ≥ 0;  left✝² : c ≥ 0;  d : ℝ;  left✝¹ : d ≥ 0;  w : ℝ;  left✝ : w ≥ 0
  --> e : w = 1 - a - b - c - d;  o : w = 0 ∨ c = 0 ∧ d = 0;  x0 : 0 ≤ a * real t0 + c * real z1
  --> l : n ≤ a * real n0 + b * real n1 + w * real cap;  y0 : 0 ≤ b * real t1 + d * real z1
  --> hz : a * real t0 + c * real z1 + (b * real t1 + d * real z1) ≤ real z1
  --> h : n ≤ M * (real z1 - (a * real t0 + c * real z1 + (b * real t1 + d * real z1)))
  --> g : n + d0 * (a * real t0 + c * real z1) + d1 * (b * real t1 + d * real z1) ≤ real cap
  --> ⊢ (a * real t0 + c * real z1) * (l0 + q0 * (a * real t0 + c * real z1 + (b * real t1 + d * real z1)) + k0 * n) + (b * real t1 + d * real z1) * (l1 + q1 * (a * real t0 + c * real z1 + (b * real t1 + d * real z1)) + k1 * n) + n * (c✝ + e✝ * n) ≤ real V / 536870912
  have := hn.trans l
  --> this : 0 ≤ a * real n0 + b * real n1 + w * real cap
  grw [l, l]
  --> ⊢ (a * real t0 + c * real z1) * (… + k0 * (a * real n0 + b * real n1 + w * real cap)) + (b * real t1 + d * real z1) * (… + k1 * (a * real n0 + b * real n1 + w * real cap)) + (a * real n0 + b * real n1 + w * real cap) * (c✝ + e✝ * (a * real n0 + b * real n1 + w * real cap)) ≤ real V / 536870912
  linear_combination (norm := skip) (a ^ 2 * W h1 + b ^ 2 * W h2 + (c + d) * (c * W h3 + d * W h4) + w ^ 2 * W h5 +
    2 * (a * (b * U h6 + c * U h7 + d * U h8 + w * U h11) + b * (c * U h9 + d * U h10 + w * U h12))) / 536870912
  obtain rfl | ⟨rfl, rfl⟩ := o
  --> left✝ : 0 ≥ 0;  e : 0 = 1 - a - b - c - d;  l : n ≤ a * real n0 + b * real n1 + 0 * real cap
  --> this : 0 ≤ a * real n0 + b * real n1 + 0 * real cap  ⊢ (long)
  · rw [← sub_eq_zero.1 e.symm]; linear_combination
  --> hc : In c 0 C;  left✝¹ : 0 ≥ 0;  x0 : 0 ≤ a * real t0 + 0 * real z1;  left✝ : 0 ≥ 0
  --> y0 : 0 ≤ b * real t1 + 0 * real z1;  e : w = 1 - a - b - 0 - 0
  --> hz : a * real t0 + 0 * real z1 + (b * real t1 + 0 * real z1) ≤ real z1
  --> h : n ≤ M * (real z1 - (a * real t0 + 0 * real z1 + (b * real t1 + 0 * real z1)))
  --> g : n + d0 * (a * real t0 + 0 * real z1) + d1 * (b * real t1 + 0 * real z1) ≤ real cap  ⊢ (long)
  · rw [e]; linear_combination

variable [o : Ok] (hs : s < gslabs) (A : In a a0 a1) (B : In b b0 b1)
include hs A B

lemma le_slope : In (penalty s (a + b) (a - b)) 0 (gslope s a0 a1 b0 b1) := by
  have F k (h : k < 12 := by decide) := In.fix hs k h
  --> F : ∀ (k : ℕ), autoParam (k < 12) le_slope._auto_1_1 → In (gvalue s k) (gfix s k) (gfix s k + 2)
  have x := ((F 7).dot A (F 8) B).cut (F 9)
  --> x : In (max (gvalue s 7 * a + gvalue s 8 * b - gvalue s 9) 0) (0 - (gfix s 9 + 2)) (gdot (gfix s 7 + 2) a1 (gfix s 8 + 2) b1 - gfix s 9)
  have y := (((F 10).mul A).cut ((F 11).mul B)).sup (((F 11).mul B).cut ((F 10).mul A))
  --> y : In (max (max (gvalue s 10 * a - gvalue s 11 * b) 0) (max (gvalue s 11 * b - gvalue s 10 * a) 0)) (max (gdown (gfix s 10) a0 - gup (gfix s 11 + 2) b1) (gdown (gfix s 11) b0 - gup (gfix s 10 + 2) a1)) (max (gup (gfix s 10 + 2) a1 - gdown (gfix s 11) b0) (gup (gfix s 11 + 2) b1 - gdown (gfix s 10) a0))
  refine Eq.subst (motive := (In · _ _)) ?_ (In.half.mul ((x.mul x).add ((x.mul x).sup (y.mul y)))).up
  have w k (hk : k < 3) (x : ℝ) : x ^ 2 / gnorm s (k + 1) = (x / √(gnorm s (k + 1))) ^ 2 := by rw [div_pow, sq_sqrt ((o.slab s hs).2.2.2.2 k hk).le]
  have (x y : ℝ) : max (max (x - y) 0) (max (y - x) 0) ^ 2 = (x - y) ^ 2 := by
    rw [← sup_sup_distrib_right, ← neg_sub x, ← abs_eq_max_neg]; /-> ⊢ max |x - y| 0 ^ 2 = (x - y) ^ 2 -/ simp
  simp only [penalty, w 1 (by decide), w 2 (by decide), ← sq, this, ← max_div_div_right (sqrt_nonneg _)]
  simp [gvalue]; ring_nf

/-- The ray `(x, y)` is a combination, with weights `u` and `v`, of the sides of the sector. -/
lemma le_psi (u0 : 0 ≤ u) (v0 : 0 ≤ v) (hx : x = u * real p0 + v * real p1) (hy : y = u * real (268435456 - p0) + v * real (268435456 - p1))
    (hw : x * a * (y * b) ≤ (u * real w0 + v * real w1) * (u + v)) (hr : 2 * C ≤ u * real r0 + v * real r1) (n0 : 0 ≤ n)
    (hz : u + v ≤ real z1) (h : n ≤ real (max a1 b1) * (real z1 - (u + v))) (l1 l2 u1 v1 cap) (g : n + real u1 * x + real v1 * y ≤ real cap) :
    real l1 * psi (gemax s) (gpar s 0) (gpar s 1) (gnorm s 1) a b (x * a) C (y * b) n (penalty s (a + b) (a - b)) + real l2 * chi (gemax s) (x * a) (y * b) n ≤
      real (gpsi s l1 l2 a1 b1 z1 (if l1 = 0 then 0 else gslope s a0 a1 b0 b1) p0 p1 w0 w1 r0 r1 u1 v1 cap) / 536870912 := by
  have F k (h : k < 12 := by decide) := In.fix hs k h
  --> F : ∀ (k : ℕ), autoParam (k < 12) le_psi._auto_1_1 → In (gvalue s k) (gfix s k) (gfix s k + 2)
  have this (c) : gpsi s l1 l2 a1 b1 z1 (if l1 = 0 then 0 else c) = gpsi s l1 l2 a1 b1 z1 c := by
    delta gpsi; rw [show gup l1 (ite ..) = gup l1 c by split_ifs with h <;> simp [gup, h]]
  rw [this]; clear this
  --> ⊢ … ≤ real (gpsi s l1 l2 a1 b1 z1 (gslope s a0 a1 b0 b1) p0 p1 w0 w1 r0 r1 u1 v1 cap) / 536870912
  have X := (F 5).mul B; have Y := (F 6).mul A
  --> X : In (gvalue s 5 * b) (gdown (gfix s 5) b0) (gup (gfix s 5 + 2) b1)
  --> Y : In (gvalue s 6 * a) (gdown (gfix s 6) a0) (gup (gfix s 6 + 2) a1)
  have y p := B.mul (.self (268435456 - p))
  --> hy : y✝ = u * real (268435456 - p0) + v * real (268435456 - p1)
  --> hw : x * a * (y✝ * b) ≤ (u * real w0 + v * real w1) * (u + v)
  --> g : n + real u1 * x + real v1 * y✝ ≤ real cap
  --> y : ∀ (p : ℕ), In (b * real (268435456 - p)) (gdown b0 (268435456 - p)) (gup b1 (268435456 - p))
  --> ⊢ real l1 * psi (gemax s) (gpar s 0) (gpar s 1) (gnorm s 1) a b (x * a) C (y✝ * b) n (penalty s (a + b) (a - b)) + real l2 * chi (gemax s) (x * a) (y✝ * b) n ≤ …
  have I := In.self l1; have K := I.mul (F 3); have E := (In.self l2).mul (F 2)
  --> I : In (real l1) l1 l1;  K : In (real l1 * gvalue s 3) (gdown l1 (gfix s 3)) (gup l1 (gfix s 3 + 2))
  --> E : In (real l2 * gvalue s 2) (gdown l2 (gfix s 2)) (gup l2 (gfix s 2 + 2))
  have L p w r := And.intro (((((I.mul X).mul X).mul A).dot (.self p) ((I.mul Y).dot Y (K.add K) (B.mul B)) (y p)).add (((I.mul X).mul Y).mul (.self r))).up
    (And.intro (K.dot ((y p).mul (y p)) (E.add E) (.self w)) (((In.self l2).mul (F 4)).mul (y p)).up)
  have D p := ((In.self u1).mul (.self p)).add ((In.self v1).mul (.self (268435456 - p)))
  --> D : ∀ (p : ℕ), In (real u1 * real p + real v1 * real (268435456 - p)) (gdown u1 p + gdown v1 (268435456 - p)) (gup u1 p + gup v1 (268435456 - p))
  have N p t := (((In.self (max a1 b1)).mul ((In.self z1).cut (.self t))).sup ((In.self cap).cut ((D p).mul (.self t)))).2.trans'
    (max_le_max (mul_le_mul_of_nonneg_left (le_max_left ..) (real_pos _)) (le_max_left ..))
  --> N : ∀ (p t : ℕ), max (real (max a1 b1) * (real z1 - real t)) (real cap - (real u1 * real p + real v1 * real (268435456 - p)) * real t) ≤ real (max (gup (max a1 b1) (z1 - t)) (cap - gdown (gdown u1 p + gdown v1 (268435456 - p)) t))
  subst hx hy
  --> hw : (u * real p0 + v * real p1) * a * ((u * real (268435456 - p0) + v * real (268435456 - p1)) * b) ≤ …
  --> g : n + real u1 * (u * real p0 + v * real p1) + real v1 * (u * real (268435456 - p0) + v * real (268435456 - p1)) ≤ real cap
  --> ⊢ real l1 * psi (gemax s) (gpar s 0) (gpar s 1) (gnorm s 1) a b ((u * real p0 + v * real p1) * a) C ((u * real (268435456 - p0) + v * real (268435456 - p1)) * b) n (penalty s (a + b) (a - b)) + real l2 * chi (gemax s) ((u * real p0 + v * real p1) * a) ((u * real (268435456 - p0) + v * real (268435456 - p1)) * b) n ≤ …
  refine le_trans ?_ (le_tent (L ..) (L ..) (I.mul (le_slope hs A B)).up E.up (N ..) (N ..) (real_succ _) (real_succ _) u0 v0 n0 hz h
    (by linear_combination g))
  have := K.pos
  --> this : 0 ≤ real l1 * gvalue s 3  ⊢ (long)
  linear_combination (norm := skip) 2 * mul_le_mul_of_nonneg_left hw E.pos + mul_le_mul_of_nonneg_left hr ((I.mul X).mul Y).pos
    + real l1 * gvalue s 3 * u * v * sq_nonneg (b * (real (268435456 - p0) - real (268435456 - p1)))
  rw [← sq_sqrt ((o.slab s hs).2.2.2.2 0 (by decide)).le]
  simp only [gvalue, psi, chi, Nat.reduceLT, Nat.reduceEqDiff, Nat.reduceMod, or_false, if_true, if_false]
  linear_combination

end G

end

section -- H2.Cell


/-! The bounds on a box. -/

namespace G
open Real Sum Numerics unitInterval Set

variable {Ω : Type} {a b c t θ x y u w A U W m p : ℝ} {s : ℕ}

lemma le_cube (u0 : 0 ≤ u) (w0 : 0 ≤ w) (h : u + w ≤ A) (j : ℕ) :
    A ^ (j + 3) - u ^ (j + 3) - w ^ (j + 3) ≤ (j + 3) / 3 * A ^ j * (A ^ 3 - u ^ 3 - w ^ 3) := by
  obtain ⟨n, n0, rfl⟩ := exists_nonneg_add_of_le h
  --> n : ℝ;  n0 : 0 ≤ n;  h : u + w ≤ u + w + n
  --> ⊢ (u + w + n) ^ (j + 3) - u ^ (j + 3) - w ^ (j + 3) ≤ (↑j + 3) / 3 * (u + w + n) ^ j * ((u + w + n) ^ 3 - u ^ 3 - w ^ 3)
  induction j with
  --> ⊢ (u + w + n) ^ (0 + 3) - u ^ (0 + 3) - w ^ (0 + 3) ≤ (↑0 + 3) / 3 * (u + w + n) ^ 0 * ((u + w + n) ^ 3 - u ^ 3 - w ^ 3)
  | zero => simp
  | succ j ih =>
    --> ih : (u + w + n) ^ (j + 3) - u ^ (j + 3) - w ^ (j + 3) ≤ (↑j + 3) / 3 * (u + w + n) ^ j * ((u + w + n) ^ 3 - u ^ 3 - w ^ 3)
    --> ⊢ (u + w + n) ^ (j + 1 + 3) - u ^ (j + 1 + 3) - w ^ (j + 1 + 3) ≤ (↑(j + 1) + 3) / 3 * (u + w + n) ^ (j + 1) * ((u + w + n) ^ 3 - u ^ 3 - w ^ 3)
    have ⟨a, b⟩ : u ^ j ≤ (u + w + n) ^ j ∧ w ^ j ≤ (u + w + n) ^ j := by constructor <;> gcongr <;> linarith
    have c : 0 ≤ (u + w + n) * ((u + w + n) ^ 3 - u ^ 3 - w ^ 3) / 3 - u ^ 3 * (w + n) - w ^ 3 * (u + n) := by ring_nf; /-> ⊢ 0 ≤ u * w * n ^ 2 * 4 + u * w ^ 2 * n * 4 + u * n ^ 3 * (4 / 3) + u ^ 2 * w * n * 4 + u ^ 2 * w ^ 2 * 2 + u ^ 2 * n ^ 2 * 2 + w * n ^ 3 * (4 / 3) + w ^ 2 * n ^ 2 * 2 + n ^ 4 * (1 / 3) -/ positivity
    push_cast
    --> ⊢ … ≤ (↑j + 1 + 3) / 3 * (u + w + n) ^ (j + 1) * ((u + w + n) ^ 3 - u ^ 3 - w ^ 3)
    linear_combination (u + w + n) * ih + u ^ 3 * (w + n) * a + w ^ 3 * (u + n) * b + (u + w + n) ^ j * c

lemma cube_mono (h : a ≤ b) : a ^ 3 ≤ b ^ 3 := (Odd.pow_le_pow (by decide)).2 h

lemma Cap.corner (h : Cap p a b u w A) (q : Cap p 1 1 a b 1) (e : A - u - w ≤ hand p (1 - a - b)) :
    A ^ 3 - u ^ 3 - w ^ 3 ≤ 3 * (1 - A) ^ 2 := by
  unfold hand at e
  --> e : A - u - w ≤ p * (1 - p) * ((1 - a - b) * (1 - 0.9375 * (1 - a - b)))
  wlog l : b ≤ a generalizing p a b u w
  --> this : ∀ {a b u w p : ℝ}, Cap p a b u w A → Cap p 1 1 a b 1 → A - u - w ≤ p * (1 - p) * ((1 - a - b) * (1 - 0.9375 * (1 - a - b))) → b ≤ a → A ^ 3 - u ^ 3 - w ^ 3 ≤ 3 * (1 - A) ^ 2
  --> l : ¬b ≤ a
  · linear_combination this h.flip q.flip (by linear_combination e) (le_of_not_ge l)
  --> l : b ≤ a
  have ⟨⟨_, _⟩, ⟨_, _⟩, _⟩ := h.mem
  --> left✝¹ : 0 ≤ A;  right✝² : A ≤ 1;  left✝ : 0 ≤ u;  right✝¹ : u ≤ 1;  right✝ : w ∈ I
  have ⟨⟨p0, p1⟩, _, _, a0, b0, pa, _, z, _⟩ := q
  --> p0 : 0 ≤ p;  p1 : p ≤ 1;  ha✝ hb✝ : 1 ∈ I;  a0 : 0 ≤ a;  b0 : 0 ≤ b;  pa : a ≤ p * 1
  --> w1✝ : b ≤ (1 - p) * 1;  z : a + b ≤ 1;  hi✝ : 1 ≤ p * 1 + (1 - p) * 1
  have ⟨_, _, _⟩ : 0 ≤ 1 - p ∧ 0 ≤ 1 - a - b ∧ 0 ≤ 1 - a := by and_intros <;> linarith
  have : A - u ≤ (1 - A) ^ 2 := by
    grw [← show (1 - a) ^ 2 ≤ (1 - A) ^ 2 by gcongr; /-> ⊢ A ≤ a -/ linear_combination h.hi + (1 - p) * l]
    --> ⊢ A - u ≤ (1 - a) ^ 2
    linear_combination e + h.w1 + (1 - p) * ((1 - a - b) * p1 + 0.9375 * p * sq_nonneg (1 - a - b)) + (1 - a) * pa
  have : (A - u) * (A ^ 2 + A * u + u ^ 2) ≤ (1 - A) ^ 2 * (1 ^ 2 + 1 * 1 + 1 ^ 2) := by gcongr
  linear_combination cube_mono h.w0 + this

structure Slab (s : ℕ) (m : ℝ) : Prop where
  (lt : s < gslabs) (mem : m ∈ I) (lo : gedge s ≤ m) (hi : m ≤ gedge (s + 1)) (pos : 0 < gedge (s + 1)) (top : gedge (s + 1) ≤ 1)

variable [o : Ok] (S : Slab s m)
include S

lemma le_part {M n z u1 w1} (h : Cap p a b u w A) (e : 1 / 2 < A → A ^ 3 - u ^ 3 - w ^ 3 ≤ 3 * (1 - A) ^ 2)
    (hn : A - u - w ≤ real n) (ht : A - u - w ≤ real M * (real z - t)) (x0 : 0 ≤ x) (y0 : 0 ≤ y)
    (X : In (U + x * real (z - gdiv n M)) 0 u1) (Y : In (W + y * real (z - gdiv n M)) 0 w1)
    (hM : x + y ≤ real M) (hu : u ≤ U + x * t) (hw : w ≤ W + y * t) :
    ser m * (high m A - high m u - high m w) ≤ real (gpart s u1 w1 n) := by
  obtain ⟨d, d0, i, j⟩ : ∃ d ≥ 0, t ≤ real (z - gdiv n M) + d ∧ A - u - w ≤ real n - (x + y) * d := by
    obtain l | l := le_total (t - real (z - gdiv n M)) 0
    --> l : t - real (z - gdiv n M) ≤ 0
    · exact ⟨0, le_rfl, by linear_combination l, by linear_combination hn⟩
    --> l : 0 ≤ t - real (z - gdiv n M)
    have := real_pos M
    --> this : 0 ≤ real M
    refine ⟨_, l, by simp, ?_⟩
    --> ⊢ A - u - w ≤ real n - (x + y) * (t - real (z - gdiv n M))
    linear_combination ht + mul_le_mul_of_nonneg_right hM l + mul_le_of_le_div₀ (real_pos n) this (In.quot n M).1
      + real M * (le_max_left ..).trans ((In.self z).cut (.self (gdiv n M))).2
  grw [i, mul_add, ← add_assoc] at hu hw
  --> hw : w ≤ W + y * real (z - gdiv n M) + y * d;  hu : u ≤ U + x * real (z - gdiv n M) + x * d
  generalize U + _ = U, W + _ = W at X Y hu hw
  --> X : In U 0 u1;  Y : In W 0 w1;  hu : u ≤ U + x * d;  hw : w ≤ W + y * d
  have ⟨A0, A1⟩ := h.mem.1
  --> A0 : 0 ≤ A;  A1 : A ≤ 1
  have ⟨m0, m1⟩ := S.mem
  --> m0 : 0 ≤ m;  m1 : m ≤ 1
  have N := In.self n
  --> N : In (real n) n n
  have D := ((X.add Y).mul (X.add N)).dot ((In.self 805306368).mul (Y.add N)) (N.mul N) N
  --> D : In ((U + W) * (U + real n) * (real 805306368 * (W + real n)) + real n * real n * real n) 0 (gdot (gup (u1 + w1) (u1 + n)) (gup 805306368 (w1 + n)) (gup n n) n)
  have K := ((In.fix S.lt 1).mul ((X.add Y).add N)).2.trans' (mul_le_mul S.hi (by linear_combination hu + hw + j) A0 S.pos.le)
  --> K : m * A ≤ real (gup (gfix s 1 + 2) (u1 + w1 + n))
  delta gpart; extract_lets k
  --> k : ℕ
  --> ⊢ … ≤ real (gup (gdot (gup (u1 + w1) (u1 + n)) (gup 805306368 (w1 + n)) (gup n n) n) (gphi (min k 16382)) + if k < 16383 then 0 else 16384)
  replace K : m * A ≤ ↑(k + 1) / 16384 := K.trans (by grw [Nat.cast_succ, ← (div_near ..).2, real]; push_cast; /-> ⊢ ↑(gup (gfix s 1 + 2) (u1 + w1 + n)) / 268435456 ≤ ↑(gup (gfix s 1 + 2) (u1 + w1 + n)) / 16384 / 16384 -/ linear_combination)
  generalize gdot .. = E at D
  --> E : ℕ
  --> D : In ((U + W) * (U + real n) * (real 805306368 * (W + real n)) + real n * real n * real n) 0 E
  --> ⊢ ser m * (high m A - high m u - high m w) ≤ real (gup E (gphi (min k 16382)) + if k < 16383 then 0 else 16384)
  have E0 := real_pos E
  --> E0 : 0 ≤ real E
  replace D : A ^ 3 - u ^ 3 - w ^ 3 ≤ real E := by
    let f (u w n : ℝ) := 3 * ((u + w) * (u + n) * (w + n)) + n ^ 3
    have := h.u0; have := h.w0; have := X.pos; have := Y.pos
    --> this✝² : 0 ≤ u;  this✝¹ : 0 ≤ w;  this✝ : 0 ≤ U;  this : 0 ≤ W
    have : 0 ≤ A - u - w := by linear_combination h.lo
    have := this.trans j
    --> this : 0 ≤ real n - (x + y) * d
    have : f u w (A - u - w) ≤ f (U + x * d) (W + y * d) (real n - (x + y) * d) := by unfold f; /-> ⊢ 3 * ((u + w) * (u + (A - u - w)) * (w + (A - u - w))) + (A - u - w) ^ 3 ≤ 3 * ((U + x * d + (W + y * d)) * (U + x * d + (real n - (x + y) * d)) * (W + y * d + (real n - (x + y) * d))) + (real n - (x + y) * d) ^ 3 -/ gcongr
    rw [show real 805306368 = 3 by norm_num [real]] at D
    --> D : In ((U + W) * (U + real n) * (3 * (W + real n)) + real n * real n * real n) 0 E
    unfold f at this
    --> this : 3 * ((u + w) * (u + (A - u - w)) * (w + (A - u - w))) + (A - u - w) ^ 3 ≤ 3 * ((U + x * d + (W + y * d)) * (U + x * d + (real n - (x + y) * d)) * (W + y * d + (real n - (x + y) * d))) + (real n - (x + y) * d) ^ 3
    linear_combination D.2 + this + cube_mono (le_add_of_nonneg_right (a := U) (mul_nonneg x0 d0))
      + cube_mono (le_add_of_nonneg_right (a := W) (mul_nonneg y0 d0))
  clear_value k; clear hn ht hM hu hw i j
  have H {w} := (highPgf S.mem).avg (w := w)
  --> H : ∀ {w : ℝ}, w ∈ I → (highPgf ⋯).Avg (fun k => w ^ (k + 2 + 1)) (high m w)
  have H := ((H h.mem.1).sub (H h.mem.2.1)).sub (H h.mem.2.2)
  --> H : (highPgf ⋯).Avg (fun k => A ^ (k + 2 + 1) - u ^ (k + 2 + 1) - w ^ (k + 2 + 1)) (high m A - high m u - high m w)
  have P := o.phi (min k 16382) (by omega)
  --> P : gseries (↑(min k 16382 + 1) / 16384) ≤ ↑(gphi (min k 16382)) / 268435456
  obtain c | c := le_or_gt (m * A) (↑(min k 16382 + 1) / 16384)
  --> c : m * A ≤ ↑(min k 16382 + 1) / 16384
  · have v0 : 0 < (↑(min k 16382 + 1) / 16384 : ℝ) := by positivity
    have L := (hasSum_nat_add_iff' 1).2 (hasSum_pow_div_log_of_abs_lt_one ((abs_of_pos v0).trans_lt (by grw [min_le_right]; /-> ⊢ ↑(16382 + 1) / 16384 < 1 -/ norm_num)))
    --> L : HasSum (fun n => (↑(min k 16382 + 1) / 16384) ^ (n + 1 + 1) / (↑(n + 1) + 1)) (-log (1 - ↑(min k 16382 + 1) / 16384) - ∑ i ∈ Finset.range 1, (↑(min k 16382 + 1) / 16384) ^ (i + 1) / (↑i + 1))
    generalize (_ / 16384 : ℝ) = v at c L P v0
    --> v : ℝ;  c : m * A ≤ v
    --> L : HasSum (fun n => v ^ (n + 1 + 1) / (↑(n + 1) + 1)) (-log (1 - v) - ∑ i ∈ Finset.range 1, v ^ (i + 1) / (↑i + 1))
    --> P : gseries v ≤ ↑(gphi (min k 16382)) / 268435456;  v0 : 0 < v
    simp at L
    --> L : HasSum (fun n => v ^ (n + 1 + 1) / (↑n + 1 + 1)) (-log (1 - v) - v)
    grw [← real_mono (Nat.le_add_right ..), ← ((In.self _).mul (.self _)).2, ← show _ ≤ real _ from P]
    --> ⊢ ser m * (high m A - high m u - high m w) ≤ real E * gseries v
    refine (high_le H (L.mul_left (real E / 3 / v ^ 2)) fun j => ?_).trans (by unfold gseries; /-> ⊢ real E / 3 / v ^ 2 * (-log (1 - v) - v) ≤ real E * ((-log (1 - v) - v) / (3 * v ^ 2)) -/ linear_combination)
    --> j : ℕ
    --> ⊢ m ^ j * (A ^ (j + 2 + 1) - u ^ (j + 2 + 1) - w ^ (j + 2 + 1)) ≤ (↑j + 3) * ((↑j + 2) * (real E / 3 / v ^ 2 * (v ^ (j + 1 + 1) / (↑j + 1 + 1))))
    grw [le_cube h.u0 h.w0 h.lo, D, pow_succ v (j + 1), pow_succ v j, ← pow_le_pow_left₀ (by positivity) c j, mul_pow]
    --> ⊢ m ^ j * ((↑j + 3) / 3 * A ^ j * real E) ≤ (↑j + 3) * ((↑j + 2) * (real E / 3 / v ^ 2 * (m ^ j * A ^ j * v * v / (↑j + 1 + 1))))
    apply le_of_eq; /-> ⊢ m ^ j * ((↑j + 3) / 3 * A ^ j * real E) = (↑j + 3) * ((↑j + 2) * (real E / 3 / v ^ 2 * (m ^ j * A ^ j * v * v / (↑j + 1 + 1)))) -/ field
  --> c : ↑(min k 16382 + 1) / 16384 < m * A
  have l : ¬k < 16383 := fun _ => c.not_ge (by rwa [min_eq_left (by omega)])
  grw [min_eq_right (by omega), m1] at c
  --> c : ↑(16382 + 1) / 16384 < 1 * A
  have G : HasSum ((1 - A) ^ 2 * A ^ ·) (1 - A) := by
    obtain rfl | l := A1.eq_or_lt
    --> h : Cap p a b u w 1;  e : 1 / 2 < 1 → 1 ^ 3 - u ^ 3 - w ^ 3 ≤ 3 * (1 - 1) ^ 2;  A0 : 0 ≤ 1
    --> A1 : 1 ≤ 1;  K : m * 1 ≤ ↑(k + 1) / 16384;  D : 1 ^ 3 - u ^ 3 - w ^ 3 ≤ real E
    --> H : (highPgf ⋯).Avg (fun k => 1 ^ (k + 2 + 1) - u ^ (k + 2 + 1) - w ^ (k + 2 + 1)) (high m 1 - high m u - high m w)
    --> c : ↑(16382 + 1) / 16384 < 1 * 1  ⊢ HasSum (fun x => (1 - 1) ^ 2 * 1 ^ x) (1 - 1)
    · simp
    --> l : A < 1
    · simpa [sq] using (hasSum_geometric_of_lt_one A0 l).mul_left ((1 - A) * (1 - A))
  grw [← real_mono (Nat.le_add_left ..)]
  --> ⊢ ser m * (high m A - high m u - high m w) ≤ real (if k < 16383 then 0 else 16384)
  push_cast [l, real] at c ⊢
  --> c : 16383 / 16384 < 1 * A  ⊢ ser m * (high m A - high m u - high m w) ≤ 16384 / 268435456
  refine (high_le H G fun j => ?_).trans (by linarith)
  --> j : ℕ
  --> ⊢ m ^ j * (A ^ (j + 2 + 1) - u ^ (j + 2 + 1) - w ^ (j + 2 + 1)) ≤ (↑j + 3) * ((↑j + 2) * ((1 - A) ^ 2 * A ^ j))
  grw [le_cube h.u0 h.w0 h.lo, e (by linarith), pow_le_one₀ m0 m1, ← show 1 ≤ (j + 2 : ℝ) by norm_cast; /-> ⊢ 1 ≤ j + 2 -/ omega]
  --> ⊢ 1 * ((↑j + 3) / 3 * A ^ j * (3 * (1 - A) ^ 2)) ≤ (↑j + 3) * (1 * ((1 - A) ^ 2 * A ^ j))
  linear_combination

lemma le_sector {a0 a1 b0 b1 p0 p1} (A : In a a0 a1) (B : In b b0 b1) (P : In p p0 p1) (h : p1 ≤ 268435456) (e r) :
    let w p := gup (gup a1 b1) (gtan e p (268435456 - p)); let R p := r + 1 + (gdiv (w p) (r + 1) + 1)
    ∃ l ∈ I, let mix (f : ℕ → ℕ) := (1 - l) * real (f p0) + l * real (f p1)
      p = mix (·) ∧ 1 - p = mix (268435456 - ·) ∧ a * p * (b * (1 - p)) ≤ mix w ∧ 2 * √(a * p * (b * (1 - p))) ≤ mix R := by
  intro w R
  --> w R : ℕ → ℕ
  --> ⊢ ∃ l ∈ I, let mix := fun f => (1 - l) * real (f p0) + l * real (f p1); (p = mix fun x => x) ∧ (1 - p = mix fun x => 268435456 - x) ∧ a * p * (b * (1 - p)) ≤ mix w ∧ 2 * √(a * p * (b * (1 - p))) ≤ mix R
  obtain ⟨l, L, E⟩ := @between (p - real p0) (real p1 - real p0) 0 1 zero_le_one (by linear_combination P.1) (by linear_combination P.2)
  --> l : ℝ;  L : l ∈ Icc 0 1;  E : l * (real p1 - real p0) = p - real p0
  refine ⟨l, L, ?_⟩
  --> ⊢ let mix := fun f => (1 - l) * real (f p0) + l * real (f p1); (p = mix fun x => x) ∧ (1 - p = mix fun x => 268435456 - x) ∧ a * p * (b * (1 - p)) ≤ mix w ∧ 2 * √(a * p * (b * (1 - p))) ≤ mix R
  intro mix
  --> mix : (ℕ → ℕ) → ℝ
  --> ⊢ (p = mix fun x => x) ∧ (1 - p = mix fun x => 268435456 - x) ∧ a * p * (b * (1 - p)) ≤ mix w ∧ 2 * √(a * p * (b * (1 - p))) ≤ mix R
  replace h := real_mono h
  --> h : real p1 ≤ real 268435456
  have := L.1; have := sub_nonneg.2 L.2; have := A.pos; have := B.pos; have := P.pos; have := real_succ r
  --> this✝⁴ : 0 ≤ l;  this✝³ : 0 ≤ 1 - l;  this✝² : 0 ≤ a;  this✝¹ : 0 ≤ b;  this✝ : 0 ≤ p
  --> this : 0 < real (r + 1)
  have P1 := (P.2.trans h).trans_eq real_one
  --> P1 : p ≤ 1
  have := sub_nonneg.2 P1
  --> this : 0 ≤ 1 - p
  have x : p = mix (·) := by linear_combination -E
  have y : 1 - p = mix (268435456 - ·) := by
    simp only [mix, real_sub, max_eq_left h, max_eq_left (P.1.trans (P.2.trans h))]; rw [real_one]; /-> ⊢ 1 - p = (1 - l) * (1 - real p0) + l * (1 - real p1) -/ linear_combination E
  have W p : _ ≤ real (w p) := ((A.mul B).mul ((In.self _).tan (.self _) e)).2
  --> W : ∀ (p : ℕ), a * b * (real (268435456 - e) * real (268435456 - e) * real p + real e * real e * real (268435456 - p)) ≤ real (w p)
  have z : a * p * (b * (1 - p)) ≤ mix w := by
    unfold mix at x y ⊢
    --> x : p = (1 - l) * real ((fun x => x) p0) + l * real ((fun x => x) p1)
    --> y : 1 - p = (1 - l) * real ((fun x => 268435456 - x) p0) + l * real ((fun x => 268435456 - x) p1)
    --> ⊢ a * p * (b * (1 - p)) ≤ (1 - l) * real (w p0) + l * real (w p1)
    linear_combination (1 - l) * W p0 + l * W p1 + a * b * (le_tan P.pos P1 e + real (268435456 - e) ^ 2 * x + real e ^ 2 * y)
  refine ⟨x, y, z, ?_⟩
  --> ⊢ 2 * √(a * p * (b * (1 - p))) ≤ mix R
  rw [← sq_sqrt (x := a * p * _) (by positivity)] at z
  --> z : √(a * p * (b * (1 - p))) ^ 2 ≤ mix w
  generalize √_ = g at z
  --> g : ℝ;  z : g ^ 2 ≤ mix w  ⊢ 2 * g ≤ mix R
  have W p : _ ≤ real (R p) := ((In.self _).add (.quot ..)).2
  --> W : ∀ (p : ℕ), real (r + 1) + real (w p) / real (r + 1) ≤ real (R p)
  linear_combination (norm := (apply le_of_eq; unfold mix; field)) (1 - l) * W p0 + l * W p1 + (z + sq_nonneg (g - real (r + 1))) / real (r + 1)

lemma le_hand {a0 a1 b0 b1 z0 z1 g} (A : In a a0 a1) (B : In b b0 b1) (Z : In (1 - a - b) z0 z1) (pa : a ≤ p) (pb : b ≤ 1 - p) (k v) :
    real k * (real a1 * (p - a) + real b1 * (1 - p - b)) + real (268435456 - k) * (real g * (p * (1 - p))) ≤
    let f := gup (268435456 - k) g
    real (max (gdot k (gup b1 z1) f (gtan v a1 (b1 + z1))) (gdot k (gup a1 z1) f (gtan v (a1 + z1) b1))) := by
  have := real_pos (268435456 - k); have := real_pos g
  --> this✝ : 0 ≤ real (268435456 - k);  this : 0 ≤ real g
  grw [le_tan (A.pos.trans pa) (by linarith [B.pos]) v]
  --> ⊢ … + real (268435456 - k) * (real g * (real (268435456 - v) ^ 2 * p + real v ^ 2 * (1 - p))) ≤ …
  have F u {x a b} := @In.dot _ _ _ x _ _ _ _ _ _ a b (.self k) ((In.self u).mul Z) ((In.self (268435456 - k)).mul (.self g))
  --> F : ∀ (u : ℕ) {x : ℝ} {a_1 b_1 : ℕ}, In x a_1 b_1 → In (real k * (real u * (1 - a - b)) + real (268435456 - k) * real g * x) 0 (gdot k (gup u z1) (gup (268435456 - k) g) b_1)
  have ⟨x, y⟩ := max_le_iff.1 ((F b1 (A.tan (B.add Z) v)).sup (F a1 ((A.add Z).tan B v))).2
  --> x : real k * (real b1 * (1 - a - b)) + real (268435456 - k) * real g * (real (268435456 - v) * real (268435456 - v) * a + real v * real v * (b + (1 - a - b))) ≤ real (max (gdot k (gup b1 z1) (gup (268435456 - k) g) (gtan v a1 (b1 + z1))) (gdot k (gup a1 z1) (gup (268435456 - k) g) (gtan v (a1 + z1) b1)))
  --> y : real k * (real a1 * (1 - a - b)) + real (268435456 - k) * real g * (real (268435456 - v) * real (268435456 - v) * (a + (1 - a - b)) + real v * real v * b) ≤ real (max (gdot k (gup b1 z1) (gup (268435456 - k) g) (gtan v a1 (b1 + z1))) (gdot k (gup a1 z1) (gup (268435456 - k) g) (gtan v (a1 + z1) b1)))
  obtain ⟨l, ⟨_, L⟩, E⟩ := @between (p - a) (1 - a - b) 0 1 zero_le_one (by linear_combination pa) (by linear_combination pb)
  --> l : ℝ;  E : l * (1 - a - b) = p - a;  left✝ : 0 ≤ l;  L : l ≤ 1
  rw [← sub_nonneg] at L
  --> L : 0 ≤ 1 - l
  simp only [← eq_sub_iff_add_eq.1 E]
  --> ⊢ real k * (real a1 * (l * (1 - a - b) + a - a) + real b1 * (1 - (l * (1 - a - b) + a) - b)) + real (268435456 - k) * (real g * (real (268435456 - v) ^ 2 * (l * (1 - a - b) + a) + real v ^ 2 * (1 - (l * (1 - a - b) + a)))) ≤ real (max (gdot k (gup b1 z1) (gup (268435456 - k) g) (gtan v a1 (b1 + z1))) (gdot k (gup a1 z1) (gup (268435456 - k) g) (gtan v (a1 + z1) b1)))
  linear_combination (1 - l) * x + l * y

lemma le_side {a0 a1 b0 b1} (A : In a a0 a1) (B : In b b0 b1) (h : x ≤ 1 - a - b) (e : u ≤ a * (1 - a - m * b - x)) :
    u + real a1 * x ≤ real (gup a1 (268435456 - (a0 + gdown (gfix s 0) b0))) := by
  have := real_pos a1; have := B.pos
  --> this✝ : 0 ≤ real a1;  this : 0 ≤ b
  grw [← ((In.self _).mul (.self _)).2, ← le_comp, (A.add ((In.fix S.lt 0).mul B)).1, show gvalue s 0 ≤ m from S.lo]
  --> ⊢ u + real a1 * x ≤ real a1 * (1 - (a + m * b))
  linear_combination e + mul_le_mul_of_nonneg_right A.2 (show 0 ≤ 1 - a - m * b - x by linear_combination h + b * S.mem.2)

lemma le_bound {T : Sys Ω} (h : T.Caps m) {v} (ha : c * θ = T.a v) (hb : c * (1 - θ) = T.b v) (θ1 : θ ≤ 1) (q) :
    ∃ p ∈ I, ∀ ⦃c0 c1 t0 t1 p0 p1⦄, In c c0 c1 → In θ t0 t1 → In p p0 p1 → p1 ≤ 268435456 → ∀ L K,
      (if q = 0 then ser m * (T.map (high m)).nu v else real L * T.psi s v + real K * T.chi s v) ≤ real (gbound s q L K c0 c1 t0 t1 p0 p1) / 536870912 := by
  obtain ⟨⟨P0, P1⟩, -, -, A0, B0, pa, pb, -⟩ := h.one v
  --> A0 : 0 ≤ T.a v;  B0 : 0 ≤ T.b v;  pa : T.a v ≤ T.p v * 1;  pb : T.b v ≤ (1 - T.p v) * 1
  --> hi✝ : 1 ≤ T.p v * 1 + (1 - T.p v) * 1;  P0 : 0 ≤ T.p v;  P1 : T.p v ≤ 1
  rw [mul_one] at pa pb
  --> pa : T.a v ≤ T.p v;  pb : T.b v ≤ 1 - T.p v
  have E := h.even v v
  --> E : Cap (T.p v) (T.a v) (T.b v) (T.aa v v) (T.bb v v) (T.A v v)
  have X := h.pair.diag (inl v); have Y := h.pair.diag (inr v)
  --> X : 0 ≤ blk (Sys.cov T.aa T.a T.a) (Sys.cov T.ab T.a T.b) (Sys.cov T.ba T.b T.a) (Sys.cov T.bb T.b T.b) (inl v) (inl v)
  --> Y : 0 ≤ blk (Sys.cov T.aa T.a T.a) (Sys.cov T.ab T.a T.b) (Sys.cov T.ba T.b T.a) (Sys.cov T.bb T.b T.b) (inr v) (inr v)
  have hC := h.pair.sq_le (inl v) (inr v); have sy := h.pair.symm (inr v) (inl v)
  --> hC : blk (Sys.cov T.aa T.a T.a) (Sys.cov T.ab T.a T.b) (Sys.cov T.ba T.b T.a) (Sys.cov T.bb T.b T.b) (inl v) (inr v) ^ 2 ≤ blk (Sys.cov T.aa T.a T.a) (Sys.cov T.ab T.a T.b) (Sys.cov T.ba T.b T.a) (Sys.cov T.bb T.b T.b) (inl v) (inl v) * blk (Sys.cov T.aa T.a T.a) (Sys.cov T.ab T.a T.b) (Sys.cov T.ba T.b T.a) (Sys.cov T.bb T.b T.b) (inr v) (inr v)
  --> sy : blk (Sys.cov T.aa T.a T.a) (Sys.cov T.ab T.a T.b) (Sys.cov T.ba T.b T.a) (Sys.cov T.bb T.b T.b) (inr v) (inl v) = blk (Sys.cov T.aa T.a T.a) (Sys.cov T.ab T.a T.b) (Sys.cov T.ba T.b T.a) (Sys.cov T.bb T.b T.b) (inl v) (inr v)
  simp only [blk, Sys.cov] at X Y hC sy
  --> X : 0 ≤ T.aa v v - T.a v * T.a v;  Y : 0 ≤ T.bb v v - T.b v * T.b v
  --> hC : (T.ab v v - T.a v * T.b v) ^ 2 ≤ (T.aa v v - T.a v * T.a v) * (T.bb v v - T.b v * T.b v)
  --> sy : T.ba v v - T.b v * T.a v = T.ab v v - T.a v * T.b v
  obtain ⟨x, ⟨x0, x1⟩, hx⟩ := between (sub_nonneg.2 pa) ((zero_mul (T.a v)).trans_le X) (by linear_combination E.u1)
  --> x : ℝ;  hx : x * T.a v = T.aa v v - T.a v * T.a v;  x0 : 0 ≤ x;  x1 : x ≤ T.p v - T.a v
  obtain ⟨y, ⟨y0, y1⟩, hy⟩ := between (sub_nonneg.2 pb) ((zero_mul (T.b v)).trans_le Y) (by linear_combination E.w1)
  --> y : ℝ;  hy : y * T.b v = T.bb v v - T.b v * T.b v;  y0 : 0 ≤ y;  y1 : y ≤ 1 - T.p v - T.b v
  obtain ⟨p, hp, ex⟩ := @between x (x + y) 0 1 zero_le_one (by simpa) (by simpa)
  --> p : ℝ;  hp : p ∈ Icc 0 1;  ex : p * (x + y) = x
  rw [← hx, ← hy] at hC
  --> hC : (T.ab v v - T.a v * T.b v) ^ 2 ≤ x * T.a v * (y * T.b v)
  refine ⟨p, hp, fun c0 c1 t0 t1 p0 p1 C Θ P p2 L K => ?_⟩
  --> c0 c1 t0 t1 p0 p1 : ℕ;  C : In c c0 c1;  Θ : In θ t0 t1;  P : In p p0 p1;  p2 : p1 ≤ 268435456
  --> L K : ℕ
  delta gbound; extract_lets a0 a b0 b z g side H n t e w0 w1 r r0 r1 nu plane ψ
  --> a0 a b0 b z g side H n t e w0 w1 r r0 r1 : ℕ;  nu : ℕ → ℕ;  plane : ℕ → ℕ → ℕ → ℕ;  ψ : ℕ → ℕ
  --> ⊢ … ≤ real (if q = 0 then nu (gdot a b (gup 134217728 (max r0 r1)) t) else ψ (a - b + (b - a))) / 536870912
  have A : In _ a0 a := ha ▸ C.mul Θ
  --> A : In (T.a v) a0 a
  have B : In _ b0 b := hb ▸ C.mul (In.one.sub Θ θ1)
  --> B : In (T.b v) b0 b
  obtain rfl : c = T.a v + T.b v := by linear_combination ha + hb
  have Z : In _ _ z := In.one.sub C (h.one v).8
  --> Z : In (1 - (T.a v + T.b v)) (268435456 - c1) z
  have MA := real_mono (le_max_left a b); have MB := real_mono (le_max_right a b)
  --> MA : real a ≤ real (max a b);  MB : real b ≤ real (max a b)
  have n0 := h.n0 v v
  --> n0 : 0 ≤ T.n v v
  rw [← sub_nonneg] at x1 y1 P1
  --> P1 : 0 ≤ 1 - T.p v;  x1 : 0 ≤ T.p v - T.a v - x;  y1 : 0 ≤ 1 - T.p v - T.b v - y
  have N {a b} (A : T.a v ≤ a) (B : T.b v ≤ b) : T.n v v ≤ a * (T.p v - T.a v - x) + b * (1 - T.p v - T.b v - y) := by
    grw [← A, ← B, Sys.n]; /-> ⊢ T.A v v - T.aa v v - T.bb v v ≤ T.a v * (T.p v - T.a v - x) + T.b v * (1 - T.p v - T.b v - y) -/ linear_combination E.hi + hx + hy
  have := real_pos (max a b); have := real_pos g
  --> this✝ : 0 ≤ real (max a b);  this : 0 ≤ real g
  have top : T.n v v ≤ real (max a b) * (real z - (x + y)) := by linear_combination N (A.2.trans MA) (B.2.trans MB) + real (max a b) * Z.2
  have top' : T.n v v + real (max a b) * (x + y) ≤ real (gup (max a b) z) := by linear_combination top + ((In.self (max a b)).mul (.self z)).2
  have hg : T.n v v ≤ real g * (T.p v * (1 - T.p v)) := by
    grw [h.hand, ← show _ ≤ real g from (Z.mul ((In.self _).add ((In.self _).mul C))).2]; push_cast [hand, real]; /-> ⊢ T.p v * (1 - T.p v) * ((1 - T.a v - T.b v) * (1 - 0.9375 * (1 - T.a v - T.b v))) ≤ (1 - (T.a v + T.b v)) * (16777216 / 268435456 + 251658240 / 268435456 * (T.a v + T.b v)) * (T.p v * (1 - T.p v)) -/ linear_combination
  have hs : T.n v v + real (if a < b then a else 0) * x + real (if a < b then 0 else b) * y ≤ real side := by
    unfold side Sys.n; split_ifs <;> rw [real_zero, zero_mul, add_zero]
    --> h✝ : a < b
    --> ⊢ T.A v v - T.aa v v - T.bb v v + real a * x ≤ real (gup a (268435456 - (a0 + gdown (gfix s 0) b0)))
    · exact le_side S A B (by linear_combination x1 + pb) (by linear_combination h.right v v + hx)
    --> h✝ : ¬a < b
    --> ⊢ T.A v v - T.aa v v - T.bb v v + real b * y ≤ real (gup b (268435456 - (b0 + gdown (gfix s 0) a0)))
    · exact le_side S B A (by linear_combination y1 + pa) (by linear_combination h.left v v + hy)
  obtain ⟨l, ⟨l0, l1⟩, ep, eq, (hw : _ ≤ _ * real w0 + _ * real w1), (hr : _ ≤ _ * real r0 + _ * real r1)⟩ := le_sector S A B P p2 e (gsqrt ((w0 + w1) / 8192))
  --> l : ℝ;  l0 : 0 ≤ l;  l1 : l ≤ 1
  --> ep : p = (fun f => (1 - l) * real (f p0) + l * real (f p1)) fun x => x
  --> eq : 1 - p = (fun f => (1 - l) * real (f p0) + l * real (f p1)) fun x => 268435456 - x
  --> hw : T.a v * p * (T.b v * (1 - p)) ≤ (1 - l) * real w0 + l * real w1
  --> hr : 2 * √(T.a v * p * (T.b v * (1 - p))) ≤ (1 - l) * real r0 + l * real r1
  rw [← sub_nonneg] at l1
  --> l1 : 0 ≤ 1 - l
  replace X := A.mul P
  --> X : In (T.a v * p) (gdown a0 p0) (gup a p1)
  replace Y := B.mul (In.one.sub P hp.2)
  --> Y : In (T.b v * (1 - p)) (gdown b0 (268435456 - p1)) (gup b (268435456 - p0))
  have γ0 := sqrt_nonneg (T.a v * p * (T.b v * (1 - p)))
  --> γ0 : 0 ≤ √(T.a v * p * (T.b v * (1 - p)))
  have γ1 := sq_sqrt (X.mul Y).pos
  --> γ1 : √(T.a v * p * (T.b v * (1 - p))) ^ 2 = T.a v * p * (T.b v * (1 - p))
  generalize √_ = γ at hr γ0 γ1
  --> γ : ℝ;  hr : 2 * γ ≤ (1 - l) * real r0 + l * real r1;  γ0 : 0 ≤ γ
  --> γ1 : γ ^ 2 = T.a v * p * (T.b v * (1 - p))
  have ρ : x * T.a v * (y * T.b v) = (γ * (x + y)) ^ 2 := by linear_combination T.a v * T.b v * (p * (x + y) - y) * ex - (x + y) ^ 2 * γ1
  replace hC := le_of_sq_le_sq (hC.trans_eq ρ) (by positivity)
  --> hC : T.ab v v - T.a v * T.b v ≤ γ * (x + y)
  split_ifs
  --> h✝ : q = 0
  --> ⊢ ser m * (T.map (high m)).nu v ≤ real (nu (gdot a b (gup 134217728 (max r0 r1)) t)) / 536870912
  · have hn : T.n v v ≤ real n := by
      simp only [n, real_mono.map_min]
      --> ⊢ T.n v v ≤ min (real side) (min (real (gup g (gup H (268435456 - H)))) (real (gup (max a b) z)))
      refine le_min (hs.trans' ?_) (le_min ?_ (le_of_add_le_of_nonneg_left top' (by positivity)))
      --> ⊢ T.n v v ≤ T.n v v + real (if a < b then a else 0) * x + real (if a < b then 0 else b) * y
      · grw [← real_pos, ← real_pos]; /-> ⊢ T.n v v ≤ T.n v v + 0 * x + 0 * y -/ simp
      --> ⊢ T.n v v ≤ real (gup g (gup H (268435456 - H)))
      have : (real H - 0.5) ^ 2 ≤ |T.p v - 0.5| ^ 2 := by
        gcongr
        --> ⊢ 0 ≤ real H - 0.5
        · exact sub_nonneg.2 (In.half.2.trans (real_mono (le_max_right ..)))
        --> ⊢ real H - 0.5 ≤ |T.p v - 0.5|
        have : real H ≤ _ := ((A.sup B).sup .half).1
        --> this : real H ≤ max (max (T.a v) (T.b v)) 0.5
        clear * - this pa pb; grind
      have _ := real_pos H
      --> x✝ : 0 ≤ real H
      grw [hg, ← ((In.self _).mul ((In.self _).mul (.self _))).2, ← le_comp]
      --> ⊢ real g * (T.p v * (1 - T.p v)) ≤ real g * (real H * (1 - real H))
      linear_combination real g * (this + sq_abs (T.p v - 0.5))
    have G : In γ 0 _ := (In.half.mul (.self (max r0 r1))).of_le γ0 (by
      --> ⊢ γ ≤ 0.5 * real (max r0 r1)
      linear_combination (hr + (1 - l) * real_mono (le_max_left r0 r1) + l * real_mono (le_max_right r0 r1)) / 2)
    --> G : In γ 0 (gup 134217728 (max r0 r1))
    have M : T.a v * p + T.b v * (1 - p) ≤ real (max a b) := by
      have := hp.1; have := sub_nonneg.2 hp.2; /-> this✝ : 0 ≤ p;  this : 0 ≤ 1 - p -/ linear_combination p * (A.2 + MA) + (1 - p) * (B.2 + MB)
    rw [mul_comm, sub_left_inj] at sy
    --> sy : T.ba v v = T.ab v v
    have O := h.odd v v; have F := sub_nonneg.1 (h.minus.diag v); have D := A.dot B G (.self t)
    --> O : Cap (T.p v) (T.b v) (T.a v) (T.ab v v) (T.ba v v) (T.F v v);  F : T.f v v ≤ T.n v v
    --> D : In (T.a v * T.b v + γ * real t) 0 (gdot a b (gup 134217728 (max r0 r1)) t)
    rw [sub_le_iff_le_add'] at hC
    --> hC : T.ab v v ≤ T.a v * T.b v + γ * (x + y)
    have this (n) : real (536870912 * n) / 536870912 = real n := by push_cast [real]; /-> ⊢ 536870912 * ↑n / 268435456 / 536870912 = ↑n / 268435456 -/ ring
    rw [this, real_add, Sys.nu, mul_add]
    --> ⊢ ser m * (T.map (high m)).n v v + ser m * (T.map (high m)).f v v ≤ real (gpart s (gdot a a (gup a p1) t) (gdot b b (gup b (268435456 - p0)) t) n) + real (gpart s … (gdot a b (gup 134217728 (max r0 r1)) t) n)
    simp only [Sys.f, Sys.map, sy] at O F ⊢
    --> O : Cap (T.p v) (T.b v) (T.a v) (T.ab v v) (T.ab v v) (T.F v v)
    --> F : T.F v v - T.ab v v - T.ab v v ≤ T.n v v
    --> ⊢ ser m * { p := T.p, a := fun x => high m (T.a x), b := fun x => high m (T.b x), aa := fun x y => high m (T.aa x y), ab := fun x y => high m (T.ab x y), ba := fun x y => high m (T.ba x y), bb := fun x y => high m (T.bb x y), A := fun x y => high m (T.A x y), F := fun x y => high m (T.F x y), T := fun x x_1 y => high m (T.T x x_1 y) }.n v v + ser m * (high m (T.F v v) - high m (T.ab v v) - high m (T.ab v v)) ≤ …
    exact add_le_add (le_part S E (fun _ => E.corner (h.one v) (h.hand v)) hn top X.pos Y.pos (A.dot A X (.self t)) (B.dot B Y (.self t)) M
      (by linear_combination -hx - T.a v * ex) (by linear_combination T.b v * ex - hy))
      (le_part S O (fun k => (k.not_ge (by linear_combination O.hi + T.p v * pb + (1 - T.p v) * pa + 2 * sq_nonneg (T.p v - 1 / 2))).elim)
        (F.trans hn) (F.trans top) γ0 γ0 D D (by linear_combination M + amgm X.pos Y.pos γ1.le) hC hC)
  --> h✝ : ¬q = 0  ⊢ real L * T.psi s v + real K * T.chi s v ≤ real (ψ (a - b + (b - a))) / 536870912
  dsimp only at ep eq
  --> ep : p = (1 - l) * real p0 + l * real p1
  --> eq : 1 - p = (1 - l) * real (268435456 - p0) + l * real (268435456 - p1)
  have Q : ∀ u w k, T.n v v + real u * x + real w * y ≤ real k → real L * T.psi s v + real K * T.chi s v ≤ real (plane u w k) / 536870912 := by
    simp only [Sys.psi, Sys.chi, Sys.cov, ← hx, ← hy]
    --> ⊢ ∀ (u w k : ℕ), … → real L * psi (gemax s) (gpar s 0) (gpar s 1) (gnorm s 1) (T.a v) (T.b v) (x * T.a v) (T.ab v v - T.a v * T.b v) (y * T.b v) (T.n v v) (penalty s (T.a v + T.b v) (T.a v - T.b v)) + real K * chi (gemax s) (x * T.a v) (y * T.b v) (T.n v v) ≤ real (plane u w k) / 536870912
    exact le_psi S.lt A B (u := (1 - l) * (x + y)) (v := l * (x + y)) (by positivity) (by positivity) (by linear_combination (x + y) * ep - ex)
      (by linear_combination (x + y) * eq + ex) (by linear_combination ρ + (x + y) ^ 2 * (hw + γ1)) (by linear_combination 2 * hC + (x + y) * hr) n0
      (by linear_combination x1 + y1 + Z.2) (by linear_combination top) L K
  change _ ≤ real (ψ _) / _
  dsimp -zeta only [ψ]; extract_lets _ w k f cap V
  --> w k f cap V : ℕ
  --> ⊢ … ≤ real (if side < cap then min V (plane (if a < b then a else 0) (if a < b then 0 else b) side) else V) / 536870912
  have : _ ≤ real V / _ := Q _ _ _ <| by
    --> ⊢ T.n v v + real (gdown k a) * x + real (gdown k b) * y ≤ real cap
    have := real_pos k
    --> this : 0 ≤ real k
    have k1 : real k ≤ 1 := (real_mono (min_le_right ..)).trans_eq real_one
    grw [((In.self k).mul (.self a)).1, ((In.self k).mul (.self b)).1, show real cap = _ from real_mono.map_min]
    --> ⊢ T.n v v + real k * real a * x + real k * real b * y ≤ min (real (max (gdot k (gup b z) f (gtan w a (b + z))) (gdot k (gup a z) f (gtan w (a + z) b)))) (real (gup (max a b) z))
    refine le_min (le_trans ?_ (le_hand S A B (sub_sub (1 : ℝ) .. ▸ Z) pa pb k w)) ?_
    --> ⊢ … ≤ real k * (real a * (T.p v - T.a v) + real b * (1 - T.p v - T.b v)) + real (268435456 - k) * (real g * (T.p v * (1 - T.p v)))
    · have := real_pos (268435456 - k)
      --> this : 0 ≤ real (268435456 - k)
      linear_combination real k * N A.2 B.2 + real (268435456 - k) * hg + T.n v v * le_comp k
    --> ⊢ T.n v v + real k * real a * x + real k * real b * y ≤ real (gup (max a b) z)
    · grw [MA, MB, k1]; /-> ⊢ T.n v v + 1 * real (max a b) * x + 1 * real (max a b) * y ≤ real (gup (max a b) z) -/ linear_combination top'
  --> this : real L * T.psi s v + real K * T.chi s v ≤ real V / 536870912
  by_cases l : side < cap
  --> l0 : 0 ≤ l✝;  l1 : 0 ≤ 1 - l✝;  ep : p = (1 - l✝) * real p0 + l✝ * real p1
  --> eq : 1 - p = (1 - l✝) * real (268435456 - p0) + l✝ * real (268435456 - p1)
  --> hw : T.a v * p * (T.b v * (1 - p)) ≤ (1 - l✝) * real w0 + l✝ * real w1
  --> hr : 2 * γ ≤ (1 - l✝) * real r0 + l✝ * real r1;  l : side < cap
  · rw [if_pos l, real_mono.map_min, ← min_div_div_right (by simp)]; /-> ⊢ … ≤ min (real V / 536870912) (real … / 536870912) -/ exact le_min this (Q _ _ _ hs)
  --> l0 : 0 ≤ l✝;  l1 : 0 ≤ 1 - l✝;  ep : p = (1 - l✝) * real p0 + l✝ * real p1
  --> eq : 1 - p = (1 - l✝) * real (268435456 - p0) + l✝ * real (268435456 - p1)
  --> hw : T.a v * p * (T.b v * (1 - p)) ≤ (1 - l✝) * real w0 + l✝ * real w1
  --> hr : 2 * γ ≤ (1 - l✝) * real r0 + l✝ * real r1;  l : ¬side < cap
  · rwa [if_neg l]

omit o S in
lemma le_share {v} (x0 : 0 ≤ x) (h : x ≤ real v / 536870912) (f) : (1 - real (gshare v f)) * √x ∈ Icc 0 (real f) := by
  refine ⟨mul_nonneg (sub_nonneg.2 ((real_mono (Nat.sub_le ..)).trans_eq real_one)) (sqrt_nonneg _), ?_⟩
  --> ⊢ (1 - real (gshare v f)) * √x ≤ real f
  delta gshare; extract_lets r
  --> r : ℕ  ⊢ (1 - real (268435456 - gdiv (f + f) (r + (v / (r + r) + 1)))) * √x ≤ real f
  have r0 : 0 < real r := real_succ _
  have R := ((In.self r).add (.div v (r + r) (x := real v / 536870912 / real r) (by clear_value r; push_cast [real]; ring))).2
  --> R : real r + real v / 536870912 / real r ≤ real (r + (v / (r + r) + 1))
  generalize r + _ = k at R ⊢
  --> k : ℕ;  R : real r + real v / 536870912 / real r ≤ real k
  --> ⊢ (1 - real (268435456 - gdiv (f + f) k)) * √x ≤ real f
  replace R : 2 * √x ≤ real k := by
    linear_combination (norm := (apply le_of_eq; field)) R + (h + sq_sqrt x0 + sq_nonneg (√x - real r)) / real r
  have := real_pos (gdiv (f + f) k)
  --> this : 0 ≤ real (gdiv (f + f) k)
  linear_combination √x * le_comp (gdiv (f + f) k) + (real (gdiv (f + f) k) * R + real_add f f
    + mul_le_of_le_div₀ (real_pos _) (real_pos _) (In.quot (f + f) k).1) / 2

omit o S in
lemma le_nu {c0 c1 t0 t1 p0 p1} (C : In c c0 c1) (T : In t t0 t1) (t2 : t ≤ 1) (h : x ≤ real (gbound s 0 0 0 c0 c1 t0 t1 p0 p1) / 536870912) :
    x - (c * c * c * (t * (1 - t))) ^ 2 / 2 ≤ real (gnu s c0 c1 t0 t1 p0 p1) / 536870912 := by
  have P := T.mul (In.one.sub T t2)
  --> P : In (t * (1 - t)) (gdown t0 (268435456 - t1)) (gup t1 (268435456 - t0))
  have F n := ((In.self n).mul (In.one.cut (.self n))).1
  --> F : ∀ (n : ℕ), real (gdown n (268435456 - n)) ≤ real n * max (1 - real n) 0
  have W := ((C.mul C).mul C).mul (c := min (gdown t0 (268435456 - t0)) (gdown t1 (268435456 - t1))) ⟨by
    --> ⊢ real (min (gdown t0 (268435456 - t0)) (gdown t1 (268435456 - t1))) ≤ t * (1 - t)
    grw [real_mono.map_min, F, F, min_le_iff]
    --> ⊢ real t0 * max (1 - real t0) 0 ≤ t * (1 - t) ∨ real t1 * max (1 - real t1) 0 ≤ t * (1 - t)
    simp only [mul_max_of_nonneg, real_pos, max_le_iff, mul_zero, P.pos, and_true]
    --> ⊢ real t0 * (1 - real t0) ≤ t * (1 - t) ∨ real t1 * (1 - real t1) ≤ t * (1 - t)
    refine (le_total t 0.5).imp (fun l => ?_) fun l => ?_ <;> nlinarith only [l, T.1, T.2], P.2⟩
  --> W : In (c * c * c * (t * (1 - t))) (gdown (gdown (gdown c0 c0) c0) (min (gdown t0 (268435456 - t0)) (gdown t1 (268435456 - t1)))) (gup (gup (gup c1 c1) c1) (gup t1 (268435456 - t0)))
  grw [gnu, real_sub, ← le_max_left, (W.prod W).1]
  --> ⊢ … ≤ (real (gbound s 0 0 0 c0 c1 t0 t1 p0 p1) - c * c * c * (t * (1 - t)) * (c * c * c * (t * (1 - t))) * 268435456) / 536870912
  linear_combination h

end G

end

section -- H2.Hull


/-! The moments of a population lie in the hull of the control points. -/

namespace G
open Real Numerics unitInterval Finset
noncomputable section

variable {Ω : Type} {t m u v w : ℝ} {s x : ℕ}

lemma low_le {a b c d} (U : In u a (b + 1)) (V : In v c (d + 1)) (h : 0 ≤ 1 - u - v) (p q r) :
    real (glow a b c d p q r) ≤ u * real p + (1 - u - v) * real q + v * real r := by
  have F {u a b} (U : In u a b) p q := U.prod ((In.self p).cut (.self q))
  --> F : ∀ {u : ℝ} {a b : ℕ}, In u a b → ∀ (p q : ℕ), In (u * max (real p - real q) 0 * 268435456) (a * (p - q)) (b * (p - q))
  have := real_pos p; have := real_pos q; have := real_pos r; have := U.pos; have := V.pos
  --> this✝³ : 0 ≤ real p;  this✝² : 0 ≤ real q;  this✝¹ : 0 ≤ real r;  this✝ : 0 ≤ u;  this : 0 ≤ v
  refine (In.round ((congrArg (In · _ _) ?_).mp ((((In.one.prod (.self q)).add (F U p q)).add (F V r q)).cut ((F U q p).add (F V q r))))).1
  --> ⊢ max (1 * real q * 268435456 + u * max (real p - real q) 0 * 268435456 + v * max (real r - real q) 0 * 268435456 - (u * max (real q - real p) 0 * 268435456 + v * max (real q - real r) 0 * 268435456)) 0 = (u * real p + (1 - u - v) * real q + v * real r) * 268435456
  have e p := neg_sub (real p) (real q) ▸ max_zero_sub_eq_self (real p - real q)
  --> e : ∀ (p : ℕ), max (real p - real q) 0 - max (real q - real p) 0 = real p - real q
  refine (congrArg (max · 0) ?_).trans (max_eq_left (by positivity))
  --> ⊢ 1 * real q * 268435456 + u * max (real p - real q) 0 * 268435456 + v * max (real r - real q) 0 * 268435456 - (u * max (real q - real p) 0 * 268435456 + v * max (real q - real r) 0 * 268435456) = (u * real p + (1 - u - v) * real q + v * real r) * 268435456
  linear_combination 268435456 * (u * e p + v * e r)

lemma fits {q a0 a1 a2 a3 b0 b1 b2 b3 u0 u1 u2 u3 u4 u5 u6 u7 u8 v0 v1 v2 v3 v4 v5 v6 v7 v8 h k i0 i1 j0 j1 p0 p1 n}
    (e : gfits s q a0 a1 a2 a3 b0 b1 b2 b3 u0 u1 u2 u3 u4 u5 u6 u7 u8 v0 v1 v2 v3 v4 v5 v6 v7 v8 h k i0 i1 j0 j1 p0 p1 n = 1) (U : In u i0 i1) (V : In v j0 j1) (W : In w p0 p1) :
    ∃ a b c d e f, In u a b ∧ In v c d ∧ In w e f ∧ gfast s q a0 a1 a2 a3 b0 b1 b2 b3 u0 u1 u2 u3 u4 u5 u6 u7 u8 v0 v1 v2 v3 v4 v5 v6 v7 v8 a b c d e f = 1 := by
  induction n using Nat.strong_induction_on generalizing i0 i1 j0 j1 p0 p1 with
  | _ n ih =>
    --> ih : ∀ m < n, ∀ {i0 i1 j0 j1 p0 p1 : ℕ}, gfits s q a0 a1 a2 a3 b0 b1 b2 b3 u0 u1 u2 u3 u4 u5 u6 u7 u8 v0 v1 v2 v3 v4 v5 v6 v7 v8 h k i0 i1 j0 j1 p0 p1 m = 1 → In u i0 i1 → In v j0 j1 → In w p0 p1 → ∃ a b c d e f, In u a b ∧ In v c d ∧ In w e f ∧ gfast s q a0 a1 a2 a3 b0 b1 b2 b3 u0 u1 u2 u3 u4 u5 u6 u7 u8 v0 v1 v2 v3 v4 v5 v6 v7 v8 a b c d e f = 1
    rw [gfits.eq_def] at e
    extract_lets _ _ _ d at e
    --> d : ℕ
    have z : n ≠ 0 := fun z => zero_ne_one ((if_pos z).symm.trans e)
    replace ih {a b c d e f} := @ih (n / 2) (Nat.bitwise_rec_lemma z) a b c d e f
    --> ih : ∀ {a b c d e f : ℕ}, gfits s q a0 a1 a2 a3 b0 b1 b2 b3 u0 u1 u2 u3 u4 u5 u6 u7 u8 v0 v1 v2 v3 v4 v5 v6 v7 v8 h k a b c d e f (n / 2) = 1 → In u a b → In v c d → In w e f → …
    obtain e | ⟨e, f⟩ := one_ne_zero.ite_eq_left_iff.1 ((if_neg z).symm.trans e)
    --> e : n % 2 = 1 ∧ gfast s q a0 a1 a2 a3 b0 b1 b2 b3 u0 u1 u2 u3 u4 u5 u6 u7 u8 v0 v1 v2 v3 v4 v5 v6 v7 v8 i0 i1 j0 j1 p0 p1 = 1
    · exact ⟨_, _, _, _, _, _, U, V, W, e.2⟩
    --> e : gfits s q a0 a1 a2 a3 b0 b1 b2 b3 u0 u1 u2 u3 u4 u5 u6 u7 u8 v0 v1 v2 v3 v4 v5 v6 v7 v8 h k i0 (if d = 0 then i✝ else i1) j0 (if d = 1 then j✝ else j1) p0 (if d = 2 then p✝ else p1) (n / 2) = 1
    --> f : gfits s q a0 a1 a2 a3 b0 b1 b2 b3 u0 u1 u2 u3 u4 u5 u6 u7 u8 v0 v1 v2 v3 v4 v5 v6 v7 v8 h k (if d = 0 then i✝ else i0) i1 (if d = 1 then j✝ else j0) j1 (if d = 2 then p✝ else p0) p1 (n / 2) = 1
    clear_value d
    obtain _ | _ | _ | _ := d
    --> e : gfits s q a0 a1 a2 a3 b0 b1 b2 b3 u0 u1 u2 u3 u4 u5 u6 u7 u8 v0 v1 v2 v3 v4 v5 v6 v7 v8 h k i0 (if 0 = 0 then i✝ else i1) j0 (if 0 = 1 then j✝ else j1) p0 (if 0 = 2 then p✝ else p1) (n / 2) = 1
    --> f : gfits s q a0 a1 a2 a3 b0 b1 b2 b3 u0 u1 u2 u3 u4 u5 u6 u7 u8 v0 v1 v2 v3 v4 v5 v6 v7 v8 h k (if 0 = 0 then i✝ else i0) i1 (if 0 = 1 then j✝ else j0) j1 (if 0 = 2 then p✝ else p0) p1 (n / 2) = 1
    exacts [(le_total ..).elim (ih e ⟨U.1, ·⟩ V W) (ih f ⟨·, U.2⟩ V W), (le_total ..).elim (ih e U ⟨V.1, ·⟩ W) (ih f U ⟨·, V.2⟩ W),
      (le_total ..).elim (ih e U V ⟨W.1, ·⟩) (ih f U V ⟨·, W.2⟩), ih e U V W]

def middle (x : ℕ) (k : Fin gpoints) : ℝ := ↑(gknot x k + gknot x (k + 1)) / 131072

def blossom (x : ℕ) (k : Fin gpoints) : ℝ := ↑(gknot x k * gknot x (k + 1)) / 4294967296

variable [o : Ok]

lemma spline (hx : x < 2) (ht : t ∈ I) : ∃ h < gpoints - 2, ∃ u, In u 0 256 ∧ ∃ M : Law _, M (middle x) = t ∧ M (blossom x) = t ^ 2 ∧
    ∀ ⦃i j⦄, In u i j → In t (gfine x h i) (gfine x h j) ∧ ∀ f : ℕ → ℕ, real (glow (gbump x h 0 (256 - j)) (gbump x h 0 (256 - i))
      (gbump x h 1 i) (gbump x h 1 j) (f h) (f (h + 1)) (f (h + 2))) ≤ M fun k => real (f k) := by
  obtain ⟨f0, f1, K⟩ := o.grid x hx
  --> f0 : gknot x 1 = 0;  f1 : gknot x (gpoints - 2 + 1) = 65536
  --> K : ∀ k < gpoints, gknot x k ≤ gknot x (k + 1) ∧ gknot x (k + 1) ≤ 65536
  have this (f : ℕ → ℝ) (h : f 0 = 0) (n) : 0 < f n → t ≤ f n → ∃ i < n, f i ≤ t ∧ t ≤ f (i + 1) ∧ f i < f (i + 1) := by
    have := ht.1; clear * - this h
    --> this : 0 ≤ t
    induction n <;> grind
  obtain ⟨h, hh, a, b, c⟩ := this (fun k => gknot x (k + 1) / 65536) (by simpa) (gpoints - 2) (by simp [f1]) (by simp [f1, ht.2])
  --> h : ℕ;  hh : h < gpoints - 2;  a : ↑(gknot x (h + 1)) / 65536 ≤ t
  --> b : t ≤ ↑(gknot x (h + 1 + 1)) / 65536
  --> c : ↑(gknot x (h + 1)) / 65536 < ↑(gknot x (h + 1 + 1)) / 65536
  have k0 := (K h (by omega)).1; have k1 := (K (h + 1) (by omega)).1; have k2 := (K (h + 2) (by omega)).1
  --> k0 : gknot x h ≤ gknot x (h + 1);  k1 : gknot x (h + 1) ≤ gknot x (h + 1 + 1)
  --> k2 : gknot x (h + 2) ≤ gknot x (h + 2 + 1)
  simp only [add_assoc, Nat.reduceAdd] at b c k1 k2
  --> b : t ≤ ↑(gknot x (h + 2)) / 65536;  c : ↑(gknot x (h + 1)) / 65536 < ↑(gknot x (h + 2)) / 65536
  --> k1 : gknot x (h + 1) ≤ gknot x (h + 2);  k2 : gknot x (h + 2) ≤ gknot x (h + 3)
  obtain ⟨p, hp⟩ := exists_add_of_le k0; obtain ⟨q, hq⟩ := exists_add_of_le k1; obtain ⟨r, hr⟩ := exists_add_of_le k2
  --> p : ℕ;  hp : gknot x (h + 1) = gknot x h + p;  q : ℕ;  hq : gknot x (h + 2) = gknot x (h + 1) + q
  --> r : ℕ;  hr : gknot x (h + 3) = gknot x (h + 2) + r
  clear K this f0 f1 k0 k1 k2
  push_cast [hq] at b c
  --> b : t ≤ (↑(gknot x (h + 1)) + ↑q) / 65536
  --> c : ↑(gknot x (h + 1)) / 65536 < (↑(gknot x (h + 1)) + ↑q) / 65536
  replace c : 0 < (q : ℝ) := by linarith
  obtain ⟨u, ⟨u0, u1⟩, e⟩ := @between (t - gknot x (h + 1) / 65536) (q / 65536) 0 1 zero_le_one (by linear_combination a) (by linear_combination b)
  --> u : ℝ;  e : u * (↑q / 65536) = t - ↑(gknot x (h + 1)) / 65536;  u0 : 0 ≤ u;  u1 : u ≤ 1
  obtain rfl := eq_sub_iff_add_eq.1 e
  --> ht : u * (↑q / 65536) + ↑(gknot x (h + 1)) / 65536 ∈ I
  --> a : ↑(gknot x (h + 1)) / 65536 ≤ u * (↑q / 65536) + ↑(gknot x (h + 1)) / 65536
  --> b : u * (↑q / 65536) + ↑(gknot x (h + 1)) / 65536 ≤ (↑(gknot x (h + 1)) + ↑q) / 65536
  --> e : u * (↑q / 65536) = u * (↑q / 65536) + ↑(gknot x (h + 1)) / 65536 - ↑(gknot x (h + 1)) / 65536
  --> ⊢ (long)
  rw [← sub_nonneg] at u1
  --> u1 : 0 ≤ 1 - u  ⊢ (long)
  have W : 0 ≤ 1 - (1 - u) ^ 2 * q / (p + q) - u ^ 2 * q / (q + r) := by
    grw [← p.cast_nonneg, ← r.cast_nonneg]; simp [c.ne']; /-> ⊢ u ^ 2 ≤ 1 - (1 - u) ^ 2 -/ linear_combination 2 * u * u1
  have U : In (u / 1048576) 0 256 := by constructor <;> push_cast [real] <;> linarith
  have F k {u v i j} (V : In u i j) (e : u * u * 2 ^ 40 * q / ↑(gknot x (h + k + 2) - gknot x (h + k)) = v) : In v (gbump x h k i) (gbump x h k j + 1) := by
    have D i : In (real i * real i * 2 ^ 40 * q / ↑(gknot x (h + k + 2) - gknot x (h + k))) (gbump x h k i) (gbump x h k i + 1) :=
      .div _ _ (by push_cast [real, hq, Nat.add_sub_cancel_left]; /-> V : In u i✝ j  ⊢ ↑i / 268435456 * (↑i / 268435456) * 2 ^ 40 * ↑q / ↑(gknot x (h + k + 2) - gknot x (h + k)) * 268435456 = 4096 * ↑i * ↑i * ↑q / ↑(gknot x (h + k + 2) - gknot x (h + k)) -/ ring)
    have := V.pos; have := real_pos i; have := real_pos j; cases V; subst e
    --> e : u✝ * (↑q / 65536) = u✝ * (↑q / 65536) + ↑(gknot x (h + 1)) / 65536 - ↑(gknot x (h + 1)) / 65536
    --> this✝ : 0 ≤ real i;  this : 0 ≤ real j;  lo✝ : real i ≤ u;  hi✝ : u ≤ real j
    --> ⊢ In (u * u * 2 ^ 40 * ↑q / ↑(gknot x (h + k + 2) - gknot x (h + k))) (gbump x h k i) (gbump x h k j + 1)
    exact ⟨(D i).1.trans (by gcongr), (D j).2.trans' (by gcongr)⟩
  refine ⟨h, hh, _, U, .map ⟨fun f : Fin 3 → ℝ => (1 - u) ^ 2 * q / (p + q) * f 0 + NNReal.mk _ W * f 1 + u ^ 2 * q / (q + r) * f 2, by simp; ring, _, Fin.fintype 3,
    ![.mk ((1 - u) ^ 2 * q / (p + q)) (by positivity), .mk _ W, .mk (u ^ 2 * q / (q + r)) (by positivity)], id,
    fun f => by rw [Fin.sum_univ_three]; rfl⟩ fun k => ⟨h + k, by omega⟩, ?_, ?_, fun i j V => ⟨?_, fun f => low_le ?_ ?_ W ..⟩⟩
  --> ⊢ ↑({ int := fun f => (1 - u) ^ 2 * ↑q / (↑p + ↑q) * f 0 + ↑(NNReal.mk (1 - (1 - u) ^ 2 * ↑q / (↑p + ↑q) - u ^ 2 * ↑q / (↑q + ↑r)) W) * f 1 + u ^ 2 * ↑q / (↑q + ↑r) * f 2, one := ⋯, fin := ⋯ }.map fun k => ⟨h + ↑k, ⋯⟩) (middle x) = u * (↑q / 65536) + ↑(gknot x (h + 1)) / 65536
  iterate 2 simp [middle, blossom, add_assoc, hp, hq, hr]; field
  --> i j : ℕ;  V : In (u / 1048576) i j
  --> ⊢ In (u * (↑q / 65536) + ↑(gknot x (h + 1)) / 65536) (gfine x h i) (gfine x h j)
  · refine (congrArg (In · _ _) ?_).mp ((In.self _).add (((In.self 16).prod V).prod (.self _)))
    --> ⊢ real (4096 * gknot x (h + 1)) + real 16 * (u / 1048576) * 268435456 * real (gknot x (h + 2) - gknot x (h + 1)) * 268435456 = u * (↑q / 65536) + ↑(gknot x (h + 1)) / 65536
    simp [real, hq]; /-> ⊢ 4096 * ↑(gknot x (h + 1)) / 268435456 + 16 / 268435456 * (u / 1048576) * 268435456 * (↑q / 268435456) * 268435456 = … -/ ring
  --> i j : ℕ;  V : In (u / 1048576) i j;  f : ℕ → ℕ
  --> ⊢ In ((1 - u) ^ 2 * ↑q / (↑p + ↑q)) (gbump x h 0 (256 - j)) (gbump x h 0 (256 - i) + 1)
  exacts [F 0 ((In.self 256).sub V U.2) (by simp [hp, hq, add_assoc, real]; ring), F 1 V (by simp [hr, hq, add_assoc]; /-> ⊢ u / 1048576 * (u / 1048576) * 2 ^ 40 * ↑q / (↑q + ↑r) = u ^ 2 * ↑q / (↑q + ↑r) -/ ring)]

lemma rate_eq (h : m ∈ Set.Ico 0 1) : gflow m = rate m := by
  rw [gflow, if_pos h.2, ser_eq h, rate]; split_ifs with e; simp [e]; /-> e : ¬m = 0  ⊢ (m + (m ^ 3 * ser m + m ^ 2 / 2 - m)) / m ^ 2 - 0.5 = m * ser m -/ field

lemma rate_le (h : m ∈ I) : rate m ≤ gflow m := by
  obtain rfl | l := h.2.eq_or_lt
  --> h : 1 ∈ I  ⊢ rate 1 ≤ gflow 1
  exacts [by norm_num [gflow, rate, ser_le h], (rate_eq ⟨h.1, l⟩).ge]

lemma ser_mono (h : 0 ≤ m) (l : m ≤ u) (u1 : u ≤ 1) : ser m ≤ ser u :=
  hasSum_le (fun _ => by gcongr) (ser_sum ⟨h, l.trans u1⟩) (ser_sum ⟨h.trans l, u1⟩)

lemma Slab.jensen (S : Slab s m) (M : Law Ω) {f : Ω → ℝ} (h : ∀ x, f x ∈ I) :
    high m (M f) ≤ M fun x => f x ^ 3 * (1 - (gtotal s 0 - gsum (gedge s * f x)) / gtotal s 1) := by
  refine le_trans (b := M fun x => high m (f x)) ((Pgf.avg (highPgf S.mem) (M.mem h)).le (g := fun j => M (f · ^ (j + 3))) ⟨?_⟩
    fun j => M.jensen (convexOn_pow _) (h · |>.1)) (M.mono fun x => ?_)
  --> ⊢ HasSum (fun k => (highPgf ⋯).q k * ↑M fun x => f x ^ (k + 3)) (↑M fun x => high m (f x))
  · obtain ⟨_, _, w, x, e⟩ := M.fin
    --> w✝ : Fintype w✝¹;  w : w✝¹ → NNReal;  x : w✝¹ → Ω;  e : ∀ (f : Ω → ℝ), ↑M f = ∑ i, ↑(w i) * f (x i)
    simp only [e, mul_sum, mul_left_comm _ (w _ : ℝ)]
    --> ⊢ HasSum (fun k => ∑ x_1, ↑(w x_1) * ((highPgf ⋯).q k * f (x x_1) ^ (k + 3))) (∑ i, ↑(w i) * high m (f (x i)))
    exact hasSum_sum fun _ _ => ((highPgf S.mem).avg (h _)).1.mul_left _
  --> x : Ω  ⊢ high m (f x) ≤ f x ^ 3 * (1 - (gtotal s 0 - gsum (gedge s * f x)) / gtotal s 1)
  have ⟨w0, w1⟩ := h x
  --> w0 : 0 ≤ f x;  w1 : f x ≤ 1
  generalize f x = w at w0 w1
  --> w : ℝ;  w0 : 0 ≤ w;  w1 : w ≤ 1
  --> ⊢ high m w ≤ w ^ 3 * (1 - (gtotal s 0 - gsum (gedge s * w)) / gtotal s 1)
  have e0 : 0 ≤ gedge s := (In.fix S.lt 0).pos
  have := S.mem.1; have := ser_pos S.mem
  --> this✝ : 0 ≤ m;  this : 0 < ser m
  have a : ser m ≤ gtotal s 1 := (ser_mono S.mem.1 S.hi S.top).trans ((le_div_iff₀' S.pos).2 (rate_le ⟨S.pos.le, S.top⟩))
  have b : 0 ≤ gtotal s 0 - gsum (gedge s * w) := by grw [gsum, w1]; /-> ⊢ 0 ≤ gtotal s 0 - ∑ j ∈ range 8, (gedge s * 1) ^ j / ↑((j + 2) * (j + 3)) -/ simp [gtotal, gsum]
  have c : gtotal s 0 - gsum (gedge s * w) ≤ ser m - ser (m * w) := by
    rw [gtotal, if_pos rfl, gsum, gsum, ← sum_sub_distrib]
    --> ⊢ ∑ x ∈ range 8, (gedge s ^ x / ↑((x + 2) * (x + 3)) - (gedge s * w) ^ x / ↑((x + 2) * (x + 3))) ≤ ser m - ser (m * w)
    refine (sum_le_sum fun j _ => ?_).trans
      (sum_le_hasSum _ (fun _ _ => by grw [w1]; simp) ((ser_sum S.mem).sub (ser_sum (mul_mem S.mem ⟨w0, w1⟩))))
    --> j : ℕ;  x✝ : j ∈ range 8
    --> ⊢ gedge s ^ j / ↑((j + 2) * (j + 3)) - (gedge s * w) ^ j / ↑((j + 2) * (j + 3)) ≤ m ^ j / ((↑j + 2) * (↑j + 3)) - (m * w) ^ j / ((↑j + 2) * (↑j + 3))
    push_cast
    --> ⊢ gedge s ^ j / ((↑j + 2) * (↑j + 3)) - (gedge s * w) ^ j / ((↑j + 2) * (↑j + 3)) ≤ …
    linear_combination mul_le_mul_of_nonneg_right (pow_le_pow_left₀ e0 S.lo j) (sub_nonneg.2 (pow_le_one₀ w0 w1 (n := j))) / ((j + 2) * (j + 3))
  grw [← a, c, high]; apply le_of_eq; /-> ⊢ w ^ 3 * ser (m * w) / ser m = w ^ 3 * (1 - (ser m - ser (m * w)) / ser m) -/ field

def dot (c y : ℕ → ℝ) : ℝ := ∑ k ∈ range 12, c k * y k

def clip (c : ℕ → ℝ) (k : ℕ) : ℝ := if k < 6 then c k else min (c k) 0

def Hull (s : ℕ) (y : ℕ → ℝ) : Prop := ∀ c, (∀ i j : Fin gpoints, 0 ≤ dot (clip c) (gpoint s i j)) → 0 ≤ dot c y

def Sys.vec (S : Sys Ω) (s : ℕ) (m u : ℝ) (k : ℕ) (x : Ω) : ℝ := [1, S.a x, S.b x, S.a x * S.b x, S.a x ^ 2, S.b x ^ 2,
  √(ser m * (S.map (high m)).nu x - S.cubic x ^ 2 / 2), high m (S.a x), high m (S.b x),
  √(S.psi s x + (1 + real (gheavy s + 1)) * (u * u) * S.chi s x), (1 - u) * √(S.chi s x), S.cubic x].getD k 0

lemma Hull.int {f : Ω → ℕ → ℝ} (h : ∀ x, Hull s (f x)) (M : Law Ω) : Hull s fun k => M (f · k) := fun w hw => by
  --> ⊢ 0 ≤ dot w fun k => ↑M fun x => f x k
  simpa only [dot, M.const_mul, M.sum] using M.ge (h · w hw)

lemma Slab.hull (S : Slab s m) {T : Sys Ω} (h : T.Caps m) (x) : ∃ u, Hull s (T.vec s m u · x) := by
  have q := h.one x
  --> q : Cap (T.p x) 1 1 (T.a x) (T.b x) 1
  have C : T.a x + T.b x ∈ I := ⟨add_nonneg q.4 q.5, q.8⟩
  generalize e : T.a x + T.b x = c at C
  --> c : ℝ;  e : T.a x + T.b x = c;  C : c ∈ I
  obtain ⟨t, t0, ha⟩ := @between (T.a x) c 0 1 zero_le_one (by linarith [q.4]) (by linarith [q.5])
  --> t : ℝ;  t0 : t ∈ Set.Icc 0 1;  ha : t * c = T.a x
  have hb : T.b x = c * (1 - t) := by linarith
  obtain ⟨i, hi, u, U, M, m1, m2, m3⟩ := spline two_pos C
  --> i : ℕ;  hi : i < gpoints - 2;  u : ℝ;  U : In u 0 256;  M : Law (Fin gpoints);  m1 : ↑M (middle 0) = c
  --> m2 : ↑M (blossom 0) = c ^ 2
  --> m3 : ∀ ⦃i_1 j : ℕ⦄, In u i_1 j → In c (gfine 0 i i_1) (gfine 0 i j) ∧ ∀ (f : ℕ → ℕ), real (glow (gbump 0 i 0 (256 - j)) (gbump 0 i 0 (256 - i_1)) (gbump 0 i 1 i_1) (gbump 0 i 1 j) (f i) (f (i + 1)) (f (i + 2))) ≤ ↑M fun k => real (f ↑k)
  obtain ⟨j, hj, v, V, N, n1, n2, n3⟩ := spline one_lt_two t0
  --> j : ℕ;  hj : j < gpoints - 2;  v : ℝ;  V : In v 0 256;  N : Law (Fin gpoints);  n1 : ↑N (middle 1) = t
  --> n2 : ↑N (blossom 1) = t ^ 2
  --> n3 : ∀ ⦃i j_1 : ℕ⦄, In v i j_1 → In t (gfine 1 j i) (gfine 1 j j_1) ∧ ∀ (f : ℕ → ℕ), real (glow (gbump 1 j 0 (256 - j_1)) (gbump 1 j 0 (256 - i)) (gbump 1 j 1 i) (gbump 1 j 1 j_1) (f j) (f (j + 1)) (f (j + 2))) ≤ ↑N fun k => real (f ↑k)
  have B q (hq : q < 2) : ∃ c0 c1 t0 t1 p0 p1 f, In c c0 c1 ∧ In t t0 t1 ∧ (real f ≤ M fun i => N fun j => real (gtab s 2 i j)) ∧
      (∀ L K, (if q = 0 then ser m * (T.map (high m)).nu x else real L * T.psi s x + real K * T.chi s x) ≤ real (gbound s q L K c0 c1 t0 t1 p0 p1) / 536870912) ∧
      ∀ y ≤ real (if q = 0 then gnu s c0 c1 t0 t1 p0 p1 else grest s f c0 c1 t0 t1 p0 p1) / 536870912, √y ≤ M fun i => N fun j => real (gtab s q i j) := by
    obtain ⟨p, hp, B⟩ := le_bound S h ((mul_comm ..).trans ha) hb.symm t0.2 q
    --> p : ℝ;  hp : p ∈ I
    --> B : ∀ ⦃c0 c1 t0 t1 p0 p1 : ℕ⦄, In c c0 c1 → In t t0 t1 → In p p0 p1 → p1 ≤ 268435456 → ∀ (L K : ℕ), (if q = 0 then ser m * (T.map (high m)).nu x else real L * T.psi s x + real K * T.chi s x) ≤ real (gbound s q L K c0 c1 t0 t1 p0 p1) / 536870912
    obtain ⟨a, b, c, d, _, _, U, V, P, e⟩ := fits (o.cells (2 * s + q) (by have := S.lt; omega) i hi j hj) U V (In.one.of_le hp.1 hp.2)
    --> e✝ : T.a x + T.b x = c✝;  C : c✝ ∈ I;  ha : t * c✝ = T.a x;  hb : T.b x = c✝ * (1 - t)
    --> m1 : ↑M (middle 0) = c✝;  m2 : ↑M (blossom 0) = c✝ ^ 2
    --> m3 : ∀ ⦃i_1 j : ℕ⦄, In u i_1 j → In c✝ (gfine 0 i i_1) (gfine 0 i j) ∧ …
    --> B : ∀ ⦃c0 c1 t0 t1 p0 p1 : ℕ⦄, In c✝ c0 c1 → …;  a b c d : ℕ;  U : In u a b;  V : In v c d
    --> P : In p w✝¹ w✝  ⊢ ∃ c0 c1 t0 t1 p0 p1 f, In c✝ c0 c1 ∧ …
    rw [Nat.mul_add_div two_pos, Nat.mul_add_mod, Nat.div_eq_of_lt hq, Nat.mod_eq_of_lt hq, add_zero] at e
    change gholds s q i j a b c d _ _ = 1 at e
    --> e : gholds s q i j a b c d w✝¹ w✝ = 1
    obtain ⟨f, e⟩ := one_ne_zero.ite_eq_left_iff.1 e
    --> f : w✝ ≤ 268435456
    --> e : (if q = 0 then gnu s (gfine 0 i a) (gfine 0 i b) (gfine 1 j c) (gfine 1 j d) w✝¹ w✝ else grest s (gspline s 2 i j a b c d) (gfine 0 i a) (gfine 0 i b) (gfine 1 j c) (gfine 1 j d) w✝¹ w✝) ≤ 2 * gspline s q i j a b c d * gspline s q i j a b c d
    have F q : real (gspline s q i j a b c d) ≤ M fun i => N fun j => real (gtab s q i j) :=
      ((m3 U).2 fun k => glow _ _ _ _ (gtab s q k _) (gtab s q k _) (gtab s q k _)).trans (M.mono fun _ => (n3 V).2 _)
    refine ⟨_, _, _, _, _, _, _, (m3 U).1, (n3 V).1, F 2, B (m3 U).1 (n3 V).1 P f, fun y l => (sqrt_le_iff.2 ⟨real_pos _, l.trans ?_⟩).trans (F q)⟩
    --> y : ℝ
    --> l : y ≤ real (if q = 0 then gnu s (gfine 0 i a) (gfine 0 i b) (gfine 1 j c) (gfine 1 j d) w✝¹ w✝ else grest s (gspline s 2 i j a b c d) (gfine 0 i a) (gfine 0 i b) (gfine 1 j c) (gfine 1 j d) w✝¹ w✝) / 536870912
    --> ⊢ real (if q = 0 then gnu s (gfine 0 i a) (gfine 0 i b) (gfine 1 j c) (gfine 1 j d) w✝¹ w✝ else grest s (gspline s 2 i j a b c d) (gfine 0 i a) (gfine 0 i b) (gfine 1 j c) (gfine 1 j d) w✝¹ w✝) / 536870912 ≤ real (gspline s q i j a b c d) ^ 2
    grw [real_mono e]; push_cast [real]; /-> ⊢ 2 * ↑(gspline s q i j a b c d) * ↑(gspline s q i j a b c d) / 268435456 / 536870912 ≤ (↑(gspline s q i j a b c d) / 268435456) ^ 2 -/ linear_combination
  obtain ⟨_, _, _, _, _, _, _, U, V, -, B0, F⟩ := B 0 two_pos
  --> U : In c w✝⁶ w✝⁵;  V : In t w✝⁴ w✝³
  --> B0 : ∀ (L K : ℕ), (if 0 = 0 then ser m * (T.map (high m)).nu x else real L * T.psi s x + real K * T.chi s x) ≤ real (gbound s 0 L K w✝⁶ w✝⁵ w✝⁴ w✝³ w✝² w✝¹) / 536870912
  --> F : ∀ y ≤ real (if 0 = 0 then gnu s w✝⁶ w✝⁵ w✝⁴ w✝³ w✝² w✝¹ else grest s w✝ w✝⁶ w✝⁵ w✝⁴ w✝³ w✝² w✝¹) / 536870912, √y ≤ ↑M fun i => ↑N fun j => real (gtab s 0 ↑i ↑j)
  replace B0 := F _ (le_nu U V t0.2 (B0 0 0))
  --> B0 : √((if 0 = 0 then ser m * (T.map (high m)).nu x else real 0 * T.psi s x + real 0 * T.chi s x) - (c * c * c * (t * (1 - t))) ^ 2 / 2) ≤ ↑M fun i => ↑N fun j => real (gtab s 0 ↑i ↑j)
  have ω : c * c * c * (t * (1 - t)) = T.cubic x := by rw [Sys.cubic, hb, ← ha]; /-> ⊢ c * c * c * (t * (1 - t)) = t * c * (c * (1 - t)) * (t * c + c * (1 - t)) -/ ring
  rw [ω] at B0
  --> B0 : √(… - T.cubic x ^ 2 / 2) ≤ …
  obtain ⟨c0, c1, t2, t3, p0, p1, f, -, -, hf, B1, F⟩ := B 1 one_lt_two
  --> c0 c1 t2 t3 p0 p1 f : ℕ;  hf : real f ≤ ↑M fun i => ↑N fun j => real (gtab s 2 ↑i ↑j)
  --> B1 : ∀ (L K : ℕ), (if 1 = 0 then ser m * (T.map (high m)).nu x else real L * T.psi s x + real K * T.chi s x) ≤ real (gbound s 1 L K c0 c1 t2 t3 p0 p1) / 536870912
  --> F : ∀ y ≤ real (if 1 = 0 then gnu s c0 c1 t2 t3 p0 p1 else grest s f c0 c1 t2 t3 p0 p1) / 536870912, √y ≤ ↑M fun i => ↑N fun j => real (gtab s 1 ↑i ↑j)
  have B2 := le_share (h.chi0 S.lt x) ((B1 0 268435456).trans' (by simp [real_zero, real_one])) f
  --> B2 : (1 - real (gshare (gbound s 1 0 268435456 c0 c1 t2 t3 p0 p1) f)) * √(T.chi s x) ∈ Set.Icc 0 (real f)
  simp only [one_ne_zero, if_false, grest] at B1 F
  --> B1 : ∀ (L K : ℕ), real L * T.psi s x + real K * T.chi s x ≤ real (gbound s 1 L K c0 c1 t2 t3 p0 p1) / 536870912
  --> F : ∀ y ≤ real (gbound s 1 268435456 (gup (268435456 + (gheavy s + 1)) (gup (gshare (gbound s 1 0 268435456 c0 c1 t2 t3 p0 p1) f) (gshare (gbound s 1 0 268435456 c0 c1 t2 t3 p0 p1) f))) c0 c1 t2 t3 p0 p1) / 536870912, …
  generalize gshare .. = g at B2 F
  --> g : ℕ;  B2 : (1 - real g) * √(T.chi s x) ∈ Set.Icc 0 (real f)
  --> F : ∀ y ≤ real (gbound s 1 268435456 (gup (268435456 + (gheavy s + 1)) (gup g g)) c0 c1 t2 t3 p0 p1) / 536870912, …
  replace B1 := F (T.psi s x + (1 + real (gheavy s + 1)) * (real g * real g) * T.chi s x) ((B1 ..).trans' (add_le_add (by simp [real_one])
    (mul_le_mul_of_nonneg_right ((In.one.add (.self _)).mul ((In.self g).mul (.self g))).2 (h.chi0 S.lt x))))
  --> B1 : √(T.psi s x + (1 + real (gheavy s + 1)) * (real g * real g) * T.chi s x) ≤ ↑M fun i => ↑N fun j => real (gtab s 1 ↑i ↑j)
  refine ⟨real g, fun w hw => ?_⟩
  --> w : ℕ → ℝ;  hw : ∀ (i j : Fin gpoints), 0 ≤ dot (clip w) (gpoint s ↑i ↑j)
  --> ⊢ 0 ≤ dot w fun x_1 => T.vec s m (real g) x_1 x
  have K x (hx : x < 2) k : middle x k ∈ I :=
    div_mem (Nat.cast_nonneg _) (by simp) (by have := (o.grid x hx).2.2 k k.2; norm_cast; omega)
  have Ha := S.jensen (M.prod N) fun k => unitInterval.mul_mem (K 0 two_pos k.1) (K 1 one_lt_two k.2)
  --> Ha : high m (↑(M.prod N) fun k => middle 0 k.1 * middle 1 k.2) ≤ ↑(M.prod N) fun x => (middle 0 x.1 * middle 1 x.2) ^ 3 * (1 - (gtotal s 0 - gsum (gedge s * (middle 0 x.1 * middle 1 x.2))) / gtotal s 1)
  have Hb := S.jensen (M.prod N) fun k => unitInterval.mul_mem (K 0 two_pos k.1) (Set.Icc.one_sub_mem (K 1 one_lt_two k.2))
  --> Hb : high m (↑(M.prod N) fun k => middle 0 k.1 * (1 - middle 1 k.2)) ≤ ↑(M.prod N) fun x => (middle 0 x.1 * (1 - middle 1 x.2)) ^ 3 * (1 - (gtotal s 0 - gsum (gedge s * (middle 0 x.1 * (1 - middle 1 x.2)))) / gtotal s 1)
  rw [show M.prod N _ = T.a x by simp only [Law.prod_int, Law.const_mul, Law.mul_const, m1, n1, ha, mul_comm c]] at Ha
  --> Ha : high m (T.a x) ≤ …
  rw [show M.prod N _ = T.b x by simp only [Law.prod_int, Law.const_mul, Law.mul_const, N.sub, N.const, m1, n1, hb]] at Hb
  --> Hb : high m (T.b x) ≤ …
  refine (M.ge fun i => N.ge (hw i)).trans ?_
  --> ⊢ (↑M fun i => ↑N fun a => dot (clip w) (gpoint s ↑i ↑a)) ≤ dot w fun x_1 => T.vec s m (real g) x_1 x
  simp only [dot, Law.sum, Law.const_mul, clip]
  --> ⊢ (∑ x ∈ range 12, (if x < 6 then w x else min (w x) 0) * ↑M fun a => ↑N fun a_1 => gpoint s (↑a) (↑a_1) x) ≤ ∑ x_1 ∈ range 12, w x_1 * T.vec s m (real g) x_1 x
  refine sum_le_sum fun k hk => ?_
  --> k : ℕ;  hk : k ∈ range 12
  --> ⊢ ((if k < 6 then w k else min (w k) 0) * ↑M fun a => ↑N fun a_1 => gpoint s (↑a) (↑a_1) k) ≤ w k * T.vec s m (real g) k x
  split_ifs with l
  --> l : k < 6  ⊢ (w k * ↑M fun a => ↑N fun a_1 => gpoint s (↑a) (↑a_1) k) ≤ w k * T.vec s m (real g) k x
  · refine (congrArg _ ?_).le
    --> ⊢ (↑M fun a => ↑N fun a_1 => gpoint s (↑a) (↑a_1) k) = T.vec s m (real g) k x
    simp only [gpoint, ← middle.eq_1, ← blossom.eq_1]
    interval_cases k <;> simp [Sys.vec, Law.lin, m1, m2, n1, n2, ← ha, hb] <;> ring
  --> l : ¬k < 6
  --> ⊢ (min (w k) 0 * ↑M fun a => ↑N fun a_1 => gpoint s (↑a) (↑a_1) k) ≤ w k * T.vec s m (real g) k x
  have : 0 ≤ T.vec s m (real g) k x ∧ T.vec s m (real g) k x ≤ M fun i => N (gpoint s i · k) := by
    have P := (V.mul (In.one.sub V t0.2)).pos
    --> P : 0 ≤ t * (1 - t)
    have B3 : T.cubic x ≤ M fun i => N fun j => middle 0 i ^ 3 * (middle 1 j - blossom 1 j) := by
      simp only [Law.lin, n1, n2]
      --> ⊢ T.cubic x ≤ (↑M fun a => middle 0 a ^ 3) * (t - t ^ 2)
      linear_combination mul_le_mul_of_nonneg_right (m1 ▸ M.jensen (convexOn_pow 3) (K 0 two_pos · |>.1)) P - ω
    rw [mem_range] at hk; interval_cases k
    --> hk : 6 < 12;  l : ¬6 < 6
    --> ⊢ 0 ≤ T.vec s m (real g) 6 x ∧ T.vec s m (real g) 6 x ≤ ↑M fun i => ↑N fun x => gpoint s (↑i) (↑x) 6
    exacts [⟨sqrt_nonneg _, B0⟩, ⟨(q.map (highPgf S.mem)).4, Ha⟩, ⟨(q.map (highPgf S.mem)).5, Hb⟩,
      ⟨sqrt_nonneg _, B1⟩, ⟨B2.1, B2.2.trans hf⟩, ⟨(mul_nonneg ((U.mul U).mul U).pos P).trans_eq ω, B3⟩]
  exact (mul_le_mul_of_nonpos_left this.2 (min_le_right ..)).trans (mul_le_mul_of_nonneg_right (min_le_left ..) this.1)

end
end G

end

section -- H2.Tree


/-! Branch and bound, and the Hamilton-Jacobi-Bellman inequality. -/

namespace G
open Numerics unitInterval Finset
noncomputable section

variable {Ω : Type} {t m b v : ℝ} {i j k n : ℕ} {y : ℕ → ℝ}

lemma cub_ge (t0 : 0 ≤ t) (b0 : 0 ≤ b) (u) : max (u - t) 0 * ((3 * u - t) * b - 2 * u ^ 2) ≤ cub t b := by
  unfold cub
  --> ⊢ max (u - t) 0 * ((3 * u - t) * b - 2 * u ^ 2) ≤ b * max (b - t) 0 ^ 2
  obtain h | h := le_total (u - t) 0
  --> h : u - t ≤ 0
  · simp [h]; /-> ⊢ 0 ≤ b * max (b - t) 0 ^ 2 -/ positivity
  --> h : 0 ≤ u - t
  obtain l | l := le_total (b - t) 0 <;> simp only [max_eq_left, max_eq_right, h, l]
  --> l : b - t ≤ 0  ⊢ (u - t) * ((3 * u - t) * b - 2 * u ^ 2) ≤ b * 0 ^ 2
  · linear_combination (u - t) * ((3 * (u - t) + 2 * t) * l + (2 * (u - t) + t) * h)
  --> l : 0 ≤ b - t  ⊢ (u - t) * ((3 * u - t) * b - 2 * u ^ 2) ≤ b * (b - t) ^ 2
  · linear_combination (b - u) ^ 2 * (b0 + 2 * h)

lemma floor_le (h : v ∈ Set.Icc b t) (c s) : gfloor c s b t ≤ c * v ^ 2 - s * v := by
  unfold gfloor; split_ifs with l
  --> l : 0 < c  ⊢ -s ^ 2 / (4 * c) ≤ c * v ^ 2 - s * v
  · rw [div_le_iff₀ (by positivity)]; /-> ⊢ -s ^ 2 ≤ (c * v ^ 2 - s * v) * (4 * c) -/ linarith [sq_nonneg (2 * c * v - s)]
  --> l : ¬0 < c  ⊢ min ((c * b - s) * b) ((c * t - s) * t) ≤ c * v ^ 2 - s * v
  have x := sub_nonneg.2 h.1; have y := sub_nonneg.2 h.2
  --> x : 0 ≤ v - b;  y : 0 ≤ t - v
  rw [not_lt] at l
  --> l : c ≤ 0
  refine min_le_iff.2 ((le_total s (c * (b + t))).imp (fun e => ?_) fun e => ?_)
  --> e : s ≤ c * (b + t)  ⊢ (c * b - s) * b ≤ c * v ^ 2 - s * v
  · linear_combination (v - b) * (e + (t - v) * l)
  --> e : c * (b + t) ≤ s  ⊢ (c * t - s) * t ≤ c * v ^ 2 - s * v
  · linear_combination (t - v) * (e + (v - b) * l)

def sep (i : ℕ) (y : ℕ → ℝ) : ℝ := dot (gflat i) y + ∑ k ∈ range 11, gcurve i k * dot (gdir i k) y ^ 2
  + fg 3 * (cub (gtouch (gpar (gslab i) 0)) (y 5) / 2 + gom i 0 * cub (gtouch 0) (y 8))

def quad (y : ℕ → ℝ) (m : ℕ → ℕ → ℝ) : ℝ := ∑ i ∈ range 12, ∑ j ∈ range 12, y i * m i j * y j

lemma quad_lin (y) : (∀ K L, quad y (fun i j => K i j + L i j) = quad y K + quad y L) ∧
    (∀ K L, quad y (fun i j => K i j - L i j) = quad y K - quad y L) ∧ (∀ c K, quad y (c * K · ·) = c * quad y K) ∧
    (∀ s (K : ℕ → ℕ → ℕ → ℝ), quad y (∑ k ∈ s, K k · ·) = ∑ k ∈ s, quad y (K k)) ∧
    (∀ f : ℕ → ℝ, quad y (f · * f ·) = dot f y ^ 2) ∧ (∀ f, quad y (fun i j => if i = 0 then f j else 0) = y 0 * dot f y) ∧
    ∀ u < 12, ∀ v < 12, quad y (gat · · u v) = y u * y v := by
  unfold quad dot; and_intros <;> intros
  --> K✝ L✝ : ℕ → ℕ → ℝ
  --> ⊢ ∑ i ∈ range 12, ∑ j ∈ range 12, y i * (fun i j => K✝ i j + L✝ i j) i j * y j = ∑ i ∈ range 12, ∑ j ∈ range 12, y i * K✝ i j * y j + ∑ i ∈ range 12, ∑ j ∈ range 12, y i * L✝ i j * y j
  iterate 2 simp [mul_add, add_mul, mul_sub, sub_mul, sum_add_distrib]
  --> c✝ : ℝ;  K✝ : ℕ → ℕ → ℝ
  --> ⊢ ∑ i ∈ range 12, ∑ j ∈ range 12, y i * (fun x1 x2 => c✝ * K✝ x1 x2) i j * y j = c✝ * ∑ i ∈ range 12, ∑ j ∈ range 12, y i * K✝ i j * y j
  · simp only [mul_sum]; /-> ⊢ ∑ x ∈ range 12, ∑ x_1 ∈ range 12, y x * (c✝ * K✝ x x_1) * y x_1 = ∑ x ∈ range 12, ∑ i ∈ range 12, c✝ * (y x * K✝ x i * y i) -/ ac_rfl
  --> s✝ : Finset ℕ;  K✝ : ℕ → ℕ → ℕ → ℝ
  --> ⊢ ∑ i ∈ range 12, ∑ j ∈ range 12, y i * (fun x1 x2 => ∑ k ∈ s✝, K✝ k x1 x2) i j * y j = ∑ k ∈ s✝, ∑ i ∈ range 12, ∑ j ∈ range 12, y i * K✝ k i j * y j
  · simp only [mul_sum, sum_mul, sum_comm (t := ‹_›)]
  --> ⊢ ∑ i ∈ range 12, ∑ j ∈ range 12, y i * (fun x1 x2 => f✝ x1 * f✝ x2) i j * y j = (∑ k ∈ range 12, f✝ k * y k) ^ 2
  · simp only [sq, sum_mul_sum]; /-> ⊢ ∑ x ∈ range 12, ∑ x_1 ∈ range 12, y x * (f✝ x * f✝ x_1) * y x_1 = ∑ i ∈ range 12, ∑ j ∈ range 12, f✝ i * y i * (f✝ j * y j) -/ ac_rfl
  --> ⊢ ∑ i ∈ range 12, ∑ j ∈ range 12, y i * (fun i j => if i = 0 then f✝ j else 0) i j * y j = y 0 * ∑ k ∈ range 12, f✝ k * y k
  · simp [mul_sum, mul_assoc]
  --> u✝ : ℕ;  a✝¹ : u✝ < 12;  v✝ : ℕ;  a✝ : v✝ < 12
  --> ⊢ ∑ i ∈ range 12, ∑ j ∈ range 12, y i * (fun x1 x2 => gat x1 x2 u✝ v✝) i j * y j = y u✝ * y v✝
  · simp [gat, ite_and, *]

def head (w : Fin 9 → ℝ) (u : ℕ) : ℝ := [1, w 0, w 1].getD u 0

/-- The tangent plane at `w` of the Lyapunov function. -/
def plane (j : ℕ) (w w' : Fin 9 → ℝ) : ℝ := gap (ge j) w' +
  ∑ u ∈ range 3, ∑ v ∈ range 3, gU j u v * (head w u * head w' v + (head w' u - head w u) * head w v)

def lya (j : ℕ) (w : Fin 9 → ℝ) : ℝ := plane j w w

lemma corner (f : ℕ → ℝ) (h : v ∈ Set.uIcc (f 0) (f 1)) {g : ℝ → ℝ} (e : ∀ x, g x = g 0 + x * (g 1 - g 0))
    (l : ∀ u < 2, 0 ≤ g (f u)) : 0 ≤ g v := by
  have a := l 0 two_pos; have b := l 1 one_lt_two
  --> a : 0 ≤ g (f 0);  b : 0 ≤ g (f 1)
  rw [e] at a b ⊢
  --> a : 0 ≤ g 0 + f 0 * (g 1 - g 0);  b : 0 ≤ g 0 + f 1 * (g 1 - g 0)  ⊢ 0 ≤ g 0 + v * (g 1 - g 0)
  obtain ⟨c, d⟩ | ⟨c, d⟩ := Set.mem_uIcc.1 h <;> cases le_total (g 0) (g 1) <;> nlinarith

variable [o : Ok] (hi : i < gsteps)
include hi

lemma gm_nonneg : 0 ≤ gm i := have h := o.step i hi; (In.fix h.1 0).pos.trans h.2.1

lemma slab (hm : m ∈ Set.Icc (gm i) (gm (i + 1))) : Slab (gslab i) m :=
  have ⟨a, b, c, d, _, _, e, _⟩ := o.step i hi
  ⟨a, ⟨(gm_nonneg hi).trans hm.1, hm.2.trans (d.trans e)⟩, b.trans hm.1, hm.2.trans d, (gm_nonneg hi).trans_lt (c.trans_le d), e⟩

lemma gm_succ : gm (i + 1) ∈ I := (slab hi ⟨(o.step i hi).2.2.1.le, le_rfl⟩).mem

lemma gm_mem : gm i ∈ Set.Ico 0 1 := ⟨gm_nonneg hi, (o.step i hi).2.2.1.trans_le (gm_succ hi).2⟩

lemma gom_eq : gom i 0 = rate (gm i) := rate_eq (gm_mem hi)

section
variable (H : Hull (gslab i) y)
include H

lemma Hull.valid (h : gvalid i n k j = 1) : 0 ≤ dot (gcut i n k j) y := H _ fun ⟨a, ha⟩ ⟨b, hb⟩ => by
  --> ⊢ 0 ≤ dot (clip (gcut i n k j)) (gpoint (gslab i) ↑⟨a, ha⟩ ↑⟨b, hb⟩)
  delta gvalid at h; extract_lets cut unit c at h
  --> cut : ℕ → ℝ;  unit : ℝ;  c dot✝ : ℕ → ℕ
  --> h : (if 0 < unit ∧ (∀ x < 12, unit * ↑(c x) ≤ cut x + unit * 268435456) ∧ ∀ l < gpoints * gpoints, gmass (base✝ + l) ≤ dot✝ (base✝ + l) then 1 else 0) = 1
  obtain ⟨u, hc, h⟩ := one_ne_zero.ite_eq_left_iff.1 h
  --> u : 0 < unit;  hc : ∀ x < 12, unit * ↑(c x) ≤ cut x + unit * 268435456
  --> h : ∀ l < gpoints * gpoints, gmass (base✝ + l) ≤ dot✝ (base✝ + l)
  have F k hk := In.near (o.fixed _ (o.step i hi).1 a ha b hb k hk)
  --> F : ∀ k < 12, In (gpoint (gslab i) a b k) (gint k (gslab i * gpoints * gpoints + (a * gpoints + b))) (gint k (gslab i * gpoints * gpoints + (a * gpoints + b)) + 2)
  generalize e : _ + (a * gpoints + b) = l at F
  --> l : ℕ;  e : gslab i * gpoints * gpoints + (a * gpoints + b) = l
  --> F : ∀ k < 12, In (gpoint (gslab i) a b k) (gint k l) (gint k l + 2)
  replace h : gmass l ≤ ∑ k ∈ range 12, c k * gint k l := by
    subst e
    --> F : ∀ k < 12, In (gpoint (gslab i) a b k) (gint k (gslab i * gpoints * gpoints + (a * gpoints + b))) (gint k (gslab i * gpoints * gpoints + (a * gpoints + b)) + 2)
    --> ⊢ gmass (gslab i * gpoints * gpoints + (a * gpoints + b)) ≤ ∑ k ∈ range 12, c k * gint k (gslab i * gpoints * gpoints + (a * gpoints + b))
    exact (h (a * gpoints + b) (by linear_combination gpoints * Nat.add_one_le_of_lt ha + hb)).trans_eq (by simp only [sum_range_succ, sum_range_zero, zero_add]; rfl)
  change 0 ≤ ∑ x ∈ _, cut x * _
  --> ⊢ 0 ≤ ∑ x ∈ range 12, cut x * gpoint (gslab i) (↑⟨a, ha⟩) (↑⟨b, hb⟩) x
  clear_value c unit cut
  rw [← Nat.cast_le (α := ℝ)] at h
  --> h : ↑(gmass l) ≤ ↑(∑ k ∈ range 12, c k * gint k l)
  push_cast [gmass] at h
  --> h : 268435456 * ∑ x ∈ range 12, (↑(gint x l) + 2) ≤ ∑ x ∈ range 12, ↑(c x) * ↑(gint x l)
  rw [← sub_nonneg, mul_sum, ← sum_sub_distrib] at h
  --> h : 0 ≤ ∑ x ∈ range 12, (↑(c x) * ↑(gint x l) - 268435456 * (↑(gint x l) + 2))
  refine (mul_nonneg (by positivity : 0 ≤ unit / 2 ^ 28) h).trans ((mul_sum ..).trans_le (sum_le_sum fun x hx => ?_))
  --> x : ℕ;  hx : x ∈ range 12
  --> ⊢ unit / 2 ^ 28 * (↑(c x) * ↑(gint x l) - 268435456 * (↑(gint x l) + 2)) ≤ …
  rw [mem_range] at hx
  --> hx : x < 12
  obtain ⟨f, g⟩ := F x hx
  --> f : real (gint x l) ≤ gpoint (gslab i) a b x;  g : gpoint (gslab i) a b x ≤ real (gint x l + 2)
  have := (F x hx).pos
  --> this : 0 ≤ gpoint (gslab i) a b x
  push_cast [real] at f g
  --> f : ↑(gint x l) / 268435456 ≤ gpoint (gslab i) a b x
  --> g : gpoint (gslab i) a b x ≤ (↑(gint x l) + 2) / 268435456
  linear_combination gpoint (gslab i) a b x * hc x hx + unit * ((c x : ℝ) * f + 2 ^ 28 * g)

variable (y0 : y 0 = 1) (y5 : 0 ≤ y 5) (y8 : 0 ≤ y 8)
include y0 y5 y8

lemma Hull.node (n) (hn : n < gnodes) (e : gowner n = i)
    (B : ∀ k < 11, dot (gdir i k) y ∈ Set.Icc (gbox k 0 n) (gbox k 1 n)) : 0 ≤ sep i y := by
  induction n using Nat.strong_induction_on with | _ n ih
  --> ih : ∀ m < n, m < gnodes → gowner m = i → (∀ k < 11, dot (gdir i k) y ∈ Set.Icc (gbox k 0 m) (gbox k 1 m)) → 0 ≤ sep i y
  have h := o.node n hn
  --> h : (if gaxis n = 11 then gvalid (gowner n) n 11 0 else gfork n (gkid n)) = 1
  split_ifs at h
  --> h✝ : gaxis n = 11;  h : gvalid (gowner n) n 11 0 = 1
  · rw [e] at h
    --> h : gvalid i n 11 0 = 1
    refine (H.valid hi h).trans ?_
    --> ⊢ dot (gcut i n 11 0) y ≤ sep i y
    obtain ⟨-, -, -, g, t, -⟩ := o.rates
    --> g : 0 < fg 3;  t : 0 ≤ gtouch 0
    have := (rate_nonneg (Set.Ico_subset_Icc_self (gm_mem hi))).trans_eq (gom_eq hi).symm
    --> this : 0 ≤ gom i 0
    linear_combination (norm := skip) sum_le_sum (fun k hk => floor_le (B k (mem_range.1 hk)) (gcurve i k) (gdual k (gkid n))) + fg 3 *
      (cub_ge (o.slab _ (o.step i hi).1).2.2.2.1 y5 (gdual 11 (gkid n)) / 2 + gom i 0 * cub_ge t y8 (gdual 12 (gkid n)))
    simp only [sep, dot, gcut, if_true, gleaf, add_mul, mul_assoc, sum_mul, sum_comm (t := range 11), sum_add_distrib, sum_sub_distrib, ← mul_sum]
    simp [sum_ite, filter_eq', y0]
    linarith
  --> h✝ : ¬gaxis n = 11;  h : gfork n (gkid n) = 1
  obtain ⟨-, l, c, h⟩ := one_ne_zero.ite_eq_left_iff.1 h
  --> l : gkid n + 1 < n;  c : gbox (gaxis n) 0 (gkid n) ≤ gbox (gaxis n) 1 (gkid n + 1)
  --> h : ∀ j < 2, gowner (gkid n + j) = gowner n ∧ ∀ k < 11, (k = gaxis n ∧ j = 0 ∨ gbox k 0 (gkid n + j) ≤ gbox k 0 n) ∧ (k = gaxis n ∧ j = 1 ∨ gbox k 1 n ≤ gbox k 1 (gkid n + j))
  have go j hj := ih (gkid n + j) (by have : j < 2 := hj; omega) (by omega) ((h j hj).1.trans e)
  --> go : ∀ j < 2, (∀ k < 11, dot (gdir i k) y ∈ Set.Icc (gbox k 0 (gkid n + j)) (gbox k 1 (gkid n + j))) → 0 ≤ sep i y
  refine (le_total (dot (gdir i (gaxis n)) y) (gbox (gaxis n) 0 (gkid n))).elim (fun _ => go 1 one_lt_two ?_) fun _ => go 0 two_pos ?_
  --> x✝ : dot (gdir i (gaxis n)) y ≤ gbox (gaxis n) 0 (gkid n)
  --> ⊢ ∀ k < 11, dot (gdir i k) y ∈ Set.Icc (gbox k 0 (gkid n + 1)) (gbox k 1 (gkid n + 1))
  all_goals
    intro k hk
    have := B k hk; have := (h 0 two_pos).2 k hk; have := (h 1 one_lt_two).2 k hk
    clear go h ih B; grind

lemma Hull.root : 0 ≤ sep i y := by
  obtain ⟨a, b, h⟩ := o.root i hi
  --> a : groot i < gnodes;  b : gowner (groot i) = i;  h : ∀ k < 11, ∀ j < 2, gvalid i (groot i) k j = 1
  refine H.node hi y0 y5 y8 _ a b fun k hk => ?_
  --> k : ℕ;  hk : k < 11  ⊢ dot (gdir i k) y ∈ Set.Icc (gbox k 0 (groot i)) (gbox k 1 (groot i))
  simpa [dot, gcut, hk.ne, sub_mul, y0] using And.intro (H.valid hi (h k hk 0 two_pos)) (H.valid hi (h k hk 1 one_lt_two))

end

variable (hm : m ∈ Set.Icc (gm i) (gm (i + 1))) (m1 : m ∈ I)
include hm m1

lemma rate_mem : rate m ∈ Set.Icc (gom i 0) (gom i 1) := by
  have this {x y} (X : x ∈ I) (Y : y ∈ I) (l : x ≤ y) : rate x ≤ rate y := mul_le_mul l (ser_mono X.1 l Y.2) (ser_pos X).le Y.1
  exact ⟨(gom_eq hi).trans_le (this (Set.Ico_subset_Icc_self (gm_mem hi)) m1 hm.1), (this m1 (gm_succ hi) hm.2).trans (rate_le (gm_succ hi))⟩

lemma speed_mem : speed m / (gm (i + 1) - gm i) ∈ Set.Icc (gspeed i 1) (gspeed i 0) := by
  have ⟨a, b⟩ := rate_mem hi hm m1
  --> a : gom i 0 ≤ rate m;  b : rate m ≤ gom i 1
  have := sub_nonneg.2 (hm.1.trans hm.2); have := rate_nonneg m1; have := gm_nonneg hi; have := m1.1.trans hm.2
  --> this✝² : 0 ≤ gm (i + 1) - gm i;  this✝¹ : 0 ≤ rate m;  this✝ : 0 ≤ gm i;  this : 0 ≤ gm (i + 1)
  constructor <;> apply div_le_div_of_nonneg_right _ ‹_›
  --> ⊢ 1 - gm (i + 1) * (0.5 + gom i 1) ≤ speed m
  · unfold speed; /-> ⊢ 1 - gm (i + 1) * (0.5 + gom i 1) ≤ 1 - m * (1 / 2 + rate m) -/ linear_combination gm (i + 1) * b + (1 / 2 + rate m) * hm.2
  --> ⊢ speed m ≤ 1 - gm (i + 0) * (0.5 + gom i 0)
  · rw [speed, add_zero]; /-> ⊢ 1 - m * (1 / 2 + rate m) ≤ 1 - gm i * (0.5 + gom i 0) -/ linear_combination gm i * a + (1 / 2 + rate m) * hm.1

lemma hjb {S : Sys Ω} (h : S.Caps m) (M) (hv : v ∈ Set.Icc (gspeed i 1) (gspeed i 0)) (hj : j < 2) : let w := S.mom M
    v * (lya (i + 1) w - lya i w) ≤ plane (i + j) w ((S.map (· ^ 2)).mom M) / 2 + rate m * plane (i + j) w ((S.map (high m)).mom M) := by
  obtain ⟨hs, -, -, -, e0, e1, -, e2, k⟩ := o.step i hi
  --> hs : gslab i < gslabs;  e0 : 0 ≤ ge i;  e1 : ge i ≤ ge (i + 1);  e2 : ge (i + 1) ≤ gemax (gslab i)
  --> k : gtrack (gslab i) ≤ gspeed i 1 * (ge (i + 1) - ge i)
  have h3 := h.1.map (highPgf m1)
  --> h3 : (S.map (high m)).Inv
  have y8 := M.ge (h3.one · |>.5)
  --> y8 : 0 ≤ ↑M (S.map (high m)).b
  choose u R using (slab hi hm).hull h
  --> u : Ω → ℝ;  R : ∀ (x : Ω), Hull (gslab i) fun x_1 => S.vec (gslab i) m (u x) x_1 x
  replace R := (Hull.int R M).root hi M.one (M.ge fun _ => sq_nonneg _) y8
  --> R : 0 ≤ sep i fun k => ↑M fun x => S.vec (gslab i) m (u x) k x
  generalize hy : (fun k => M fun x => S.vec (gslab i) m (u x) k x) = y at R
  --> y : ℕ → ℝ;  hy : (fun k => ↑M fun x => S.vec (gslab i) m (u x) k x) = y;  R : 0 ≤ sep i y
  have r := rate_mem hi hm m1
  --> r : rate m ∈ Set.Icc (gom i 0) (gom i 1)
  have Q : 0 ≤ quad y fun a b => gform i (i + j) (rate m) v a b - gsep i a b := by
    have lin {g : ℝ → ℕ → ℕ → ℝ} (e : ∀ x a b, g x a b = g 0 a b + x * (g 1 a b - g 0 a b)) {v} f h :=
      @corner v f h (quad y <| g ·) fun x => by rw [funext₂ (e x)]; /-> hv : v✝ ∈ Set.Icc (gspeed i 1) (gspeed i 0);  g : ℝ → ℕ → ℕ → ℝ;  e : ∀ (x : ℝ) (a b : ℕ), g x a b = g 0 a b + x * (g 1 a b - g 0 a b);  f : ℕ → ℝ;  h : v ∈ Set.uIcc (f 0) (f 1);  x : ℝ  ⊢ (quad y fun a b => g 0 a b + x * (g 1 a b - g 0 a b)) = quad y (g 0) + x * (quad y (g 1) - quad y (g 0)) -/ simp only [quad_lin]
    --> lin : ∀ {g : ℝ → ℕ → ℕ → ℝ}, (∀ (x : ℝ) (a b : ℕ), g x a b = g 0 a b + x * (g 1 a b - g 0 a b)) → ∀ {v : ℝ} (f : ℕ → ℝ), v ∈ Set.uIcc (f 0) (f 1) → (∀ u < 2, 0 ≤ quad y (g (f u))) → 0 ≤ quad y (g v)
    let g r v a b := gform i (i + j) r v a b - gsep i a b
    refine lin (g := (g · v)) ?_ _ (Set.Icc_subset_uIcc r) fun u hu => lin (g := g (gom i u)) ?_ _ (Set.Icc_subset_uIcc' hv)
      (o.form i hi j hj u hu · · y) <;> intros <;> simp only [g, gform, sum_range (n := 3), Fin.sum_univ_three] <;> ring
  have ⟨E0, E1⟩ : 0 ≤ ge (i + j) ∧ ge (i + j) ≤ gemax (gslab i) := by interval_cases j; /-> hj : 0 < 2;  Q : 0 ≤ quad y fun a b => gform i (i + 0) (rate m) v a b - gsep i a b  ⊢ 0 ≤ ge (i + 0) ∧ ge (i + 0) ≤ gemax (gslab i) -/ exacts [⟨e0, e1.trans e2⟩, ⟨e0.trans e1, e2⟩]
  rw [← sub_nonneg] at e1
  --> e1 : 0 ≤ ge (i + 1) - ge i
  grw [hv.1] at k
  --> k : gtrack (gslab i) ≤ v * (ge (i + 1) - ge i)
  have := h.soft0 M; have := rate_nonneg m1; have := o.rates.2.2.2.1
  --> this✝¹ : 0 ≤ soft (S.mom M);  this✝ : 0 ≤ rate m;  this : 0 < fg 3
  have : 0 ≤ cub (gtouch 0) (y 8) := hy ▸ mul_nonneg y8 (sq_nonneg _)
  have a := h.square M u (real_succ (gheavy (gslab i))) hs E1; have b := h3.higher M (ge (i + j))
  --> b : have w := (S.map (high m)).mom M; core (gtouch 0) (w 0) (w 1) + fg 3 * cub (gtouch 0) (w 1) ≤ gap (ge (i + j)) w + ge (i + j) / 2 * soft w
  dsimp only at a b ⊢
  --> b : core (gtouch 0) ((S.map (high m)).mom M 0) ((S.map (high m)).mom M 1) + fg 3 * cub (gtouch 0) ((S.map (high m)).mom M 1) ≤ gap (ge (i + j)) ((S.map (high m)).mom M) + ge (i + j) / 2 * soft ((S.map (high m)).mom M)
  --> ⊢ v * (lya (i + 1) (S.mom M) - lya i (S.mom M)) ≤ plane (i + j) (S.mom M) ((S.map fun x => x ^ 2).mom M) / 2 + rate m * plane (i + j) (S.mom M) ((S.map (high m)).mom M)
  have c := mul_le_mul hm.2 (h.soft_le M m1) (mul_nonneg (ser_pos m1).le (h3.soft0 M)) (gm_succ hi).1
  --> c : m * (ser m * soft ((S.map (high m)).mom M)) ≤ gm (i + 1) * ((↑M fun x => √(ser m * (S.map (high m)).nu x - S.cubic x ^ 2 / 2)) ^ 2 + ↑M S.cubic ^ 2 / 2)
  linear_combination (norm := skip) Q + R + a / 2 + rate m * b + ge (i + j) / 2 * c + soft (S.mom M) / 2 * k + fg 3 * cub (gtouch 0) (y 8) * r.1
  simp (disch := omega) only [gform, gcore, core, sep, quad_lin, sum_range_succ _ 2, sum_range_succ _ 1, sum_range_one, gsep, lya, plane]
  subst hy
  --> R : 0 ≤ sep i fun k => ↑M fun x => S.vec (gslab i) m (u x) k x
  --> Q : 0 ≤ quad (fun k => ↑M fun x => S.vec (gslab i) m (u x) k x) …
  --> this : 0 ≤ cub (gtouch 0) ((fun k => ↑M fun x => S.vec (gslab i) m (u x) k x) 8)  ⊢ (long)
  simp [Sys.vec, head, Sys.mom, Sys.ent, Sys.map, gap, soft, rate, real]
  linear_combination

end
end G

end

section -- H2.Main



/-! The Lyapunov function stays nonnegative along every cascade. -/

namespace G
open Numerics Set Filter Topology
noncomputable section

variable {Ω : Type} {m u β θ : ℝ} {i : ℕ} {S : Sys Ω}

lemma lya_deriv {w : ℝ → Fin 9 → ℝ} {d : Fin 9 → ℝ} (h : ∀ k, HasDerivAt (w · k) (d k) m) (j) :
    HasDerivAt (fun u => lya j (w u)) (plane j (w m) (fun k => w m k + d k) - lya j (w m)) m := by
  simp [lya, plane, gap, head, Finset.sum_range_succ]
  apply HasDerivAt.congr_deriv
  --> ⊢ HasDerivAt (fun u => fg 0 * w u 2 + (fg 0 - 1) * (w u 3 + w u 4) + (fg 0 + fg 2) * w u 5 + fg 3 * w u 8 + ((1 - ge j) * (w u 6 - w u 2 - w u 5) - (1 + ge j) * (w u 7 - w u 3 - w u 4)) / 2 + (gU j 0 0 + gU j 0 1 * w u 0 + gU j 0 2 * w u 1 + (gU j 1 0 * w u 0 + gU j 1 1 * (w u 0 * w u 0) + gU j 1 2 * (w u 0 * w u 1)) + (gU j 2 0 * w u 1 + gU j 2 1 * (w u 1 * w u 0) + gU j 2 2 * (w u 1 * w u 1)))) ?f' m
  · repeat with_reducible first | apply h | apply hasDerivAt_const | apply HasDerivAt.fun_add | apply HasDerivAt.fun_sub | apply HasDerivAt.fun_mul | apply HasDerivAt.div_const
  ring

def interp (i : ℕ) (m : ℝ) (w : Fin 9 → ℝ) : ℝ := (gm (i + 1) - m) * lya i w + (m - gm i) * lya (i + 1) w

def Safe (m : ℝ) (w : Fin 9 → ℝ) : Prop := ∃ i < gsteps, m ∈ Icc (gm i) (gm (i + 1)) ∧ 0 ≤ interp i m w

variable [o : Ok]

lemma interp_flow (h : S.Caps m) (M) (hi : i < gsteps) {v} (u0 : 0 < u) (uv : u ≤ v) (vm : v ≤ m) (m1 : m < 1)
    (lo : gm i ≤ u) (up : v ≤ gm (i + 1)) (e : 0 ≤ interp i v ((S.map (flow m v)).mom M)) :
    0 ≤ interp i u ((S.map (flow m u)).mom M) := by
  refine barrier (f := fun u => interp i u ((S.map (flow m u)).mom M)) 0 uv e fun x ⟨a, b⟩ => ?_
  --> x : ℝ;  x✝ : x ∈ Icc u v;  a : u ≤ x;  b : x ≤ v
  --> ⊢ ∃ d, HasDerivAt (fun u => …) d x ∧ (interp i x ((S.map (flow m x)).mom M) < 0 → d ≤ 0 * interp i x ((S.map (flow m x)).mom M))
  have x0 := u0.trans_le a; have xm := b.trans vm; have x1 := xm.trans_lt m1
  --> x0 : 0 < x;  xm : x ≤ m;  x1 : x < 1
  have D := lya_deriv (h.deriv ⟨x0.trans_le xm, m1⟩ ⟨x0, xm⟩ M)
  --> D : ∀ (j : ℕ), HasDerivAt (fun u => lya j ((S.map (flow m u)).mom M)) ((plane j ((S.map (flow m x)).mom M) fun k => (S.map (flow m x)).mom M k + ((1 / 2 + rate x) * (S.map (flow m x)).mom M k - ((S.map (flow m x)).map fun x => x ^ 2).mom M k / 2 - rate x * ((S.map (flow m x)).map (high x)).mom M k) / speed x) - lya j ((S.map (flow m x)).mom M)) x
  refine ⟨_, (((hasDerivAt_id' x).const_sub _).mul (D i)).add (((hasDerivAt_id' x).sub_const _).mul (D (i + 1))), fun n => ?_⟩
  --> n : interp i x ((S.map (flow m x)).mom M) < 0  ⊢ (long)
  have X : x ∈ Icc 0 1 := ⟨x0.le, x1.le⟩
  have Y := And.intro (lo.trans a) (b.trans up)
  --> Y : gm i ≤ x ∧ x ≤ gm (i + 1)  ⊢ (long)
  have H {j} := hjb (j := j) hi Y X (h.map x0 xm m1) M (speed_mem hi Y X)
  --> H : ∀ {j : ℕ}, j < 2 → have w := (S.map (flow m x)).mom M; speed x / (gm (i + 1) - gm i) * (lya (i + 1) w - lya i w) ≤ plane (i + j) w (((S.map (flow m x)).map fun x => x ^ 2).mom M) / 2 + rate x * plane (i + j) w (((S.map (flow m x)).map (high x)).mom M)
  --> ⊢ (long)
  have := (sub_pos.2 x1).trans_le (speed_ge X); have := rate_nonneg X
  --> this✝ : 0 < speed x;  this : 0 ≤ rate x  ⊢ (long)
  have := sub_nonneg.2 Y.1; have := sub_nonneg.2 Y.2; have := sub_pos.2 (o.step i hi).2.2.1
  --> this✝¹ : 0 ≤ x - gm i;  this✝ : 0 ≤ gm (i + 1) - x;  this : 0 < gm (i + 1) - gm i  ⊢ (long)
  dsimp only at H
  --> H : ∀ {j : ℕ}, j < 2 → speed x / (gm (i + 1) - gm i) * (lya (i + 1) ((S.map (flow m x)).mom M) - lya i ((S.map (flow m x)).mom M)) ≤ plane (i + j) ((S.map (flow m x)).mom M) … / 2 + rate x * plane (i + j) ((S.map (flow m x)).mom M) …
  --> ⊢ (long)
  generalize S.map (flow m x) = T at n H ⊢
  --> T : Sys Ω;  n : interp i x (T.mom M) < 0
  --> H : ∀ {j : ℕ}, j < 2 → speed x / (gm (i + 1) - gm i) * (lya (i + 1) (T.mom M) - lya i (T.mom M)) ≤ plane (i + j) (T.mom M) ((T.map fun x => x ^ 2).mom M) / 2 + rate x * plane (i + j) (T.mom M) ((T.map (high x)).mom M)
  --> ⊢ (long)
  have P j w (a b : Fin 9 → ℝ) : plane j w (fun k => w k + ((1 / 2 + rate x) * w k - a k / 2 - rate x * b k) / speed x) - lya j w =
      ((1 / 2 + rate x) * lya j w - plane j w a / 2 - rate x * plane j w b) / speed x := by
    simp [lya, plane, gap, head, Finset.sum_range_succ]; ring
  linear_combination (norm := skip) ((gm (i + 1) - x) * H two_pos + (x - gm i) * H one_lt_two + (1 / 2 + rate x) * n.le) / speed x
  rw [P, P, interp, add_zero]; apply le_of_eq; field

lemma Safe.flow (h : S.Caps m) {M} (e : Safe m (S.mom M)) (u0 : 0 < u) (um : u ≤ m) (m1 : m < 1) :
    Safe u ((S.map (flow m u)).mom M) := by
  obtain ⟨i, hi, hv, e⟩ := e
  --> i : ℕ;  hi : i < gsteps;  hv : m ∈ Icc (gm i) (gm (i + 1));  e : 0 ≤ interp i m (S.mom M)
  suffices ∀ v, u ≤ v → v ≤ m → v ∈ Icc (gm i) (gm (i + 1)) → 0 ≤ interp i v ((S.map (G.flow m v)).mom M) → _ from
    this m um le_rfl hv (by rwa [flow_self ⟨u0.trans_le um, m1⟩])
  --> ⊢ ∀ (v : ℝ), u ≤ v → v ≤ m → v ∈ Icc (gm i) (gm (i + 1)) → 0 ≤ interp i v ((S.map (G.flow m v)).mom M) → Safe u ((S.map (G.flow m u)).mom M)
  clear e hv
  induction i using Nat.strong_induction_on with | _ i ih
  --> ih : ∀ m_1 < i, m_1 < gsteps → ∀ (v : ℝ), u ≤ v → v ≤ m → v ∈ Icc (gm m_1) (gm (m_1 + 1)) → 0 ≤ interp m_1 v ((S.map (G.flow m v)).mom M) → Safe u ((S.map (G.flow m u)).mom M)
  intro v uv vm hv e
  --> v : ℝ;  uv : u ≤ v;  vm : v ≤ m;  hv : v ∈ Icc (gm i) (gm (i + 1))
  --> e : 0 ≤ interp i v ((S.map (G.flow m v)).mom M)
  obtain l | l := le_or_gt (gm i) u
  --> l : gm i ≤ u
  · exact ⟨i, hi, ⟨l, uv.trans hv.2⟩, interp_flow h M hi u0 uv vm m1 l hv.2 e⟩
  --> l : u < gm i
  have := interp_flow h M hi (u0.trans l) hv.1 vm m1 le_rfl hv.2 e
  --> this : 0 ≤ interp i (gm i) ((S.map (G.flow m (gm i))).mom M)
  obtain _ | i := i
  --> ih : ∀ m_1 < 0, …;  hi : 0 < gsteps;  hv : v ∈ Icc (gm 0) (gm (0 + 1))
  --> e : 0 ≤ interp 0 v ((S.map (G.flow m v)).mom M);  l : u < gm 0
  --> this : 0 ≤ interp 0 (gm 0) ((S.map (G.flow m (gm 0))).mom M)
  · linarith [o.ends.1]
  --> ih : ∀ m_1 < i + 1, …;  hi : i + 1 < gsteps;  hv : v ∈ Icc (gm (i + 1)) (gm (i + 1 + 1))
  --> e : 0 ≤ interp (i + 1) v ((S.map (G.flow m v)).mom M);  l : u < gm (i + 1)
  --> this : 0 ≤ interp (i + 1) (gm (i + 1)) ((S.map (G.flow m (gm (i + 1)))).mom M)
  have a := (o.step i (by omega)).2.2.1
  --> a : gm i < gm (i + 1)
  exact ih i (by simp) (by omega) _ l.le (hv.1.trans vm) ⟨a.le, le_rfl⟩ (by simpa [interp, a, (o.step _ hi).2.2.1] using this)

lemma safe_leaf : ∀ᶠ m in 𝓝 1, m ∈ Icc 0 1 → ∀ M, Safe m (Sys.leaf.mom M) := by
  obtain ⟨a, b, -⟩ := o.ends
  --> a : gm 0 = 0;  b : gm gsteps = 1
  obtain ⟨i, e⟩ := Nat.exists_eq_add_one_of_ne_zero (n := gsteps) fun e => by simp [e, a] at b
  --> i : ℕ;  e : gsteps = i + 1
  have hi : i < gsteps := by omega
  rw [e] at b
  --> b : gm (i + 1) = 1
  have l := b ▸ (o.step i hi).2.2.1
  --> l : gm i < 1
  filter_upwards [le_mem_nhds l] with m h X M
  --> m : ℝ;  h : gm i ≤ m;  X : m ∈ Icc 0 1;  M : Law (ZMod 2)
  have Y : m ∈ Icc (gm i) (gm (i + 1)) := ⟨h, b ▸ X.2⟩
  have H {j} (hj : j < 2) : 0 ≤ lya (i + j) (Sys.leaf.mom M) := by
    have := hjb (v := 0) hi Y X (Sys.leaf_caps X.2) M ⟨by norm_num [gspeed, gom, b, gflow],
      (div_nonneg ((sub_nonneg.2 X.2).trans (speed_ge X)) (by linarith)).trans (speed_mem hi Y X).2⟩ hj
    --> this : have w := Sys.leaf.mom M; 0 * (lya (i + 1) w - lya i w) ≤ plane (i + j) w ((Sys.leaf.map fun x => x ^ 2).mom M) / 2 + rate m * plane (i + j) w ((Sys.leaf.map (high m)).mom M)
    rw [Sys.leaf_map (by simp) (by simp), Sys.leaf_map (highPgf X).zero (highPgf X).one] at this
    --> this : have w := Sys.leaf.mom M; 0 * (lya (i + 1) w - lya i w) ≤ plane (i + j) w (Sys.leaf.mom M) / 2 + rate m * plane (i + j) w (Sys.leaf.mom M)
    dsimp only [lya] at *; /-> this : 0 * (plane (i + 1) (Sys.leaf.mom M) (Sys.leaf.mom M) - plane i (Sys.leaf.mom M) (Sys.leaf.mom M)) ≤ plane (i + j) (Sys.leaf.mom M) (Sys.leaf.mom M) / 2 + rate m * plane (i + j) (Sys.leaf.mom M) (Sys.leaf.mom M)  ⊢ 0 ≤ plane (i + j) (Sys.leaf.mom M) (Sys.leaf.mom M) -/ nlinarith [rate_nonneg X]
  exact ⟨i, hi, Y, add_nonneg (mul_nonneg (sub_nonneg.2 Y.2) (H two_pos)) (mul_nonneg (sub_nonneg.2 h) (H one_lt_two))⟩

lemma safe_cascade (hβ : 0 < β) (θ0 : 0 < θ) (θ1 : θ ≤ 1) (h : ∀ M, Safe (level β θ 0) (Sys.leaf.mom M)) (k) :
    (cascade β θ k).Caps (level β θ k) ∧ ∀ M, Safe (level β θ k) ((cascade β θ k).mom M) := by
  have L := level_mem hβ θ0
  --> L : ∀ (k : ℕ), level β θ k ∈ Ioo 0 1
  induction k with
  --> ⊢ (cascade β θ 0).Caps (level β θ 0) ∧ ∀ (M : Law (Tower 0)), Safe (level β θ 0) ((cascade β θ 0).mom M)
  | zero => exact ⟨Sys.leaf_caps (L 0).2.le, h⟩
  | succ k ih =>
    --> ih : (cascade β θ k).Caps (level β θ k) ∧ ∀ (M : Law (Tower k)), Safe (level β θ k) ((cascade β θ k).mom M)
    --> ⊢ (cascade β θ (k + 1)).Caps (level β θ (k + 1)) ∧ ∀ (M : Law (Tower (k + 1))), Safe (level β θ (k + 1)) ((cascade β θ (k + 1)).mom M)
    have l : level β θ (k + 1) ≤ level β θ k := by unfold level; /-> ⊢ 1 - Real.exp (-(β * θ ^ (k + 1))) ≤ 1 - Real.exp (-(β * θ ^ k)) -/ grw [pow_le_pow_of_le_one θ0.le θ1 k.le_succ]
    refine ⟨ih.1.mix.map (L _).1 l (L k).2, fun M => Safe.flow ih.1.mix ?_ (L _).1 l (L k).2⟩
    --> M : Law (Tower (k + 1))  ⊢ Safe (level β θ k) ((cascade β θ k).mix.mom M)
    have (S : Sys (Tower k)) (M) : S.mom (M.bind id) = S.mix.mom M := by
      ext j; fin_cases j <;> simp [Sys.mom, Sys.ent, Sys.mix] <;>
        repeat refine congrArg (Law.int _) (funext fun N => ?_); try simp only [M.comm N]
    exact this _ M ▸ ih.2 _

lemma safe_root : ∀ᶠ m in 𝓝 0, ∀ w, Safe m w → (∀ k, w k ∈ Icc 0 1) → 0 ≤ soft w → 0 ≤ fg0 + gap (1 - 2 * fg 0) w := by
  obtain ⟨z, -, e, c⟩ := o.ends
  --> z : gm 0 = 0;  e : 1 - 2 * fg 0 ≤ ge 0
  --> c : ∑ u ∈ Finset.range 3, ∑ v ∈ Finset.range 3, |gU 0 u v| < fg0
  let N j := ∑ u ∈ .range 3, ∑ v ∈ .range 3, |gU j u v|
  have p (i : Fin gsteps) := (gm_nonneg i.2).trans_lt (o.step i i.2).2.2.1
  --> p : ∀ (i : Fin gsteps), 0 < gm (↑i + 1)
  filter_upwards [eventually_all.2 fun i => gt_mem_nhds (p i),
    (show ContinuousAt (fun m => N 0 + m / gm 1 * (N 1 - N 0)) 0 by fun_prop).eventually (gt_mem_nhds (a := fg0) (by simpa))]
  --> ⊢ ∀ (a : ℝ), (∀ (i : Fin gsteps), a < gm (↑i + 1)) → N 0 + a / gm 1 * (N 1 - N 0) < fg0 → ∀ (w : Fin 9 → ℝ), Safe a w → …
  rintro m a b w ⟨_ | i, hi, ⟨m0, m1⟩, h⟩ W s
  swap; /-> m : ℝ;  a : ∀ (i : Fin gsteps), m < gm (↑i + 1);  b : N 0 + m / gm 1 * (N 1 - N 0) < fg0;  w : Fin 9 → ℝ;  i : ℕ;  hi : i + 1 < gsteps;  h : 0 ≤ interp (i + 1) m w;  m0 : gm (i + 1) ≤ m;  m1 : m ≤ gm (i + 1 + 1);  W : ∀ (k : Fin 9), w k ∈ Icc 0 1;  s : 0 ≤ soft w -/ exact ((a ⟨i, by omega⟩).not_ge m0).elim
  --> m : ℝ;  a : ∀ (i : Fin gsteps), m < gm (↑i + 1);  b : N 0 + m / gm 1 * (N 1 - N 0) < fg0
  --> w : Fin 9 → ℝ;  hi : 0 < gsteps;  h : 0 ≤ interp 0 m w;  m0 : gm 0 ≤ m;  m1 : m ≤ gm (0 + 1)
  --> W : ∀ (k : Fin 9), w k ∈ Icc 0 1;  s : 0 ≤ soft w  ⊢ 0 ≤ fg0 + gap (1 - 2 * fg 0) w
  have V : ∀ u, |head w u| ≤ 1 := by rintro (_ | _ | _ | _) <;> simp [head, abs_of_nonneg (W _).1, (W _).2]
  have L j (e : 1 - 2 * fg 0 ≤ ge j) : lya j w ≤ gap (1 - 2 * fg 0) w + N j := by
    refine add_le_add (by linear_combination (norm := (unfold gap soft; linarith)) soft w / 2 * e) ?_
    --> ⊢ ∑ u ∈ Finset.range 3, ∑ v ∈ Finset.range 3, gU j u v * (head w u * head w v + (head w u - head w u) * head w v) ≤ N j
    unfold N; gcongr
    --> u : ℕ;  a✝¹ : u ∈ Finset.range 3;  v : ℕ;  a✝ : v ∈ Finset.range 3
    --> ⊢ gU j u v * (head w u * head w v + (head w u - head w u) * head w v) ≤ |gU j u v|
    grw [le_abs_self (_ * _), sub_self, zero_mul, add_zero, abs_mul, abs_mul, V, V]; /-> ⊢ |gU j u v| * (1 * 1) ≤ |gU j u v| -/ simp
  have : 0 < gm 1 := p ⟨0, hi⟩
  simp only [interp, z, zero_add] at *
  --> z : True;  h : 0 ≤ (gm 1 - m) * lya 0 w + (m - 0) * lya 1 w;  m0 : 0 ≤ m;  m1 : m ≤ gm 1
  rw [← sub_nonneg] at m1
  --> m1 : 0 ≤ gm 1 - m
  linear_combination (norm := (apply le_of_eq; field)) b.le + (h + (gm 1 - m) * L 0 e + m * L 1 (e.trans (o.step 0 hi).2.2.2.2.2.1)) / gm 1

theorem good : Good fg0 fg := fun ε ε0 => by
  --> ⊢ ∃ β ≥ ε⁻¹, ∃ θ ∈ Icc (1 - ε) 1, ∃ k, β * θ ^ k ≤ ε ∧ ∀ (p : Law (Tower k)), have w := fun t => 1 - ↑(iid 4 p) (Z β θ (fun s => ↑(F.viol s t).val) k); w 0 ≤ (fg0 + ε) * (β * θ ^ k) + ∑ t ∈ Finset.range 8, fg t * w t
  obtain ⟨θ, hθ, θ1⟩ := exists_between (max_lt one_pos (sub_lt_self 1 ε0))
  --> θ : ℝ;  hθ : max 0 (1 - ε) < θ;  θ1 : θ < 1
  obtain ⟨θ0, hθ⟩ := max_lt_iff.1 hθ
  --> θ0 : 0 < θ;  hθ : 1 - ε < θ
  obtain ⟨β, hβ, h⟩ := ((eventually_ge_atTop ε⁻¹).and
    ((Real.tendsto_exp_neg_atTop_nhds_zero.const_sub 1).eventually (safe_leaf.filter_mono (by simp)))).exists
  --> β : ℝ;  hβ : ε⁻¹ ≤ β
  --> h : 1 - Real.exp (-β) ∈ Icc 0 1 → ∀ (M : Law (ZMod 2)), Safe (1 - Real.exp (-β)) (Sys.leaf.mom M)
  have β0 := (inv_pos.2 ε0).trans_le hβ
  --> β0 : 0 < β
  have T := mul_zero β ▸ (tendsto_pow_atTop_nhds_zero_of_lt_one θ0.le θ1).const_mul β
  --> T : Tendsto (fun x => β * θ ^ x) atTop (𝓝 0)
  have T' : Tendsto (level β θ ·) atTop (𝓝 0) := by simpa [level] using T.neg.rexp.const_sub 1
  obtain ⟨k, hk, R⟩ := ((T.eventually (ge_mem_nhds ε0)).and (T'.eventually safe_root)).exists
  --> k : ℕ;  hk : β * θ ^ k ≤ ε
  --> R : ∀ (w : Fin 9 → ℝ), Safe (level β θ k) w → (∀ (k : Fin 9), w k ∈ Icc 0 1) → 0 ≤ soft w → 0 ≤ fg0 + gap (1 - 2 * fg 0) w
  refine ⟨β, hβ, θ, ⟨hθ.le, θ1.le⟩, k, hk, fun M => ?_⟩
  --> M : Law (Tower k)  ⊢ have w := fun t => 1 - ↑(iid 4 M) …; …
  have L := level_mem β0 θ0
  --> L : ∀ (k : ℕ), level β θ k ∈ Ioo 0 1
  rw [show 1 - Real.exp (-β) = level β θ 0 by simp [level]] at h
  --> h : level β θ 0 ∈ Icc 0 1 → ∀ (M : Law (ZMod 2)), Safe (level β θ 0) (Sys.leaf.mom M)
  obtain ⟨C, S⟩ := safe_cascade β0 θ0 θ1.le (h (Ioo_subset_Icc_self (L 0))) k
  --> C : (cascade β θ k).Caps (level β θ k)
  --> S : ∀ (M : Law (Tower k)), Safe (level β θ k) ((cascade β θ k).mom M)
  replace R := R _ (S M) (fun _ => M.mem fun _ => M.mem fun _ => M.mem fun _ => C.ent ..) (C.soft0 M)
  --> R : 0 ≤ fg0 + gap (1 - 2 * fg 0) ((cascade β θ k).mom M)
  have Z t ht := Z_eq β0 θ0 ⟨t, ht⟩ k
  --> Z : ∀ (t : ℕ) (ht : t < 4), G.Z β θ (fun s => ↑(F.viol s ↑⟨t, ht⟩).val) k = fun x => 1 - level β θ k * (cascade β θ k).ker x ⟨t, ht⟩
  obtain ⟨-, g, -, -, -, z⟩ := o.rates
  --> g : fg 1 = fg 0;  z : ∀ t < 4, fg (t + 4) = 0
  have := (L k).1
  --> this : 0 < level β θ k
  have : 0 ≤ fg0 := le_trans (by positivity) o.ends.2.2.2.le
  dsimp only at Z ⊢
  --> Z : ∀ (t : ℕ) (ht : t < 4), G.Z β θ (fun s => ↑(F.viol s t).val) k = …
  --> ⊢ 1 - ↑(iid 4 M) (G.Z β θ (fun s => ↑(F.viol s 0).val) k) ≤ (fg0 + ε) * (β * θ ^ k) + ∑ t ∈ Finset.range 8, fg t * (1 - ↑(iid 4 M) (G.Z β θ (fun s => ↑(F.viol s t).val) k))
  linear_combination (norm := skip) level β θ k * R + fg0 * Real.add_one_le_exp (-(β * θ ^ k)) + β * θ ^ k * ε0.le
  --> ⊢ … + (level β θ k * (fg0 + gap (1 - 2 * fg 0) ((cascade β θ k).mom M)) + fg0 * Real.exp (-(β * θ ^ k)) + β * θ ^ k * ε) - (… + (level β θ k * 0 + fg0 * (-(β * θ ^ k) + 1) + β * θ ^ k * 0)) ≤ 0
  simp (disch := omega) only [Finset.sum_range_succ, Z, z 0, z 1, z 2, z 3, g, Law.lin, Sys.ker_mix]
  simp [Sys.ker, Sys.mix, gap, Sys.mom, Sys.ent, level]
  linear_combination

/-- Step 4 of docs/plan.md. -/
theorem gadget : F.Gadget fg0 fg := by
  obtain ⟨a, b, c, d, -, z⟩ := o.rates
  --> a : 0 < fg 0;  b : fg 1 = fg 0;  c : 0 < fg 2;  d : 0 < fg 3;  z : ∀ t < 4, fg (t + 4) = 0
  refine good.gadget ⟨?_, b.ge, z 2 (by simp), z 3 (by simp)⟩
  --> ⊢ ∀ t < 8, 0 ≤ fg t
  rintro (_ | _ | _ | _ | t) h
  --> h : 0 < 8  ⊢ 0 ≤ fg 0
  exacts [a.le, b ▸ a.le, c.le, d.le, (z t (by omega)).ge]

end
end G

end

open Numerics

noncomputable def MC.test : MC.Bet := ⟨⟨F.model, qtests, qoff, qJ, qvoid, qL, qcr, qthr, qslope, qlag, qq, qdelta⟩,
  qtries, qbins, qG, qm0, qW, qcls, qtop, qlen, qbase, qwidth, qcum, qpick, qrow, qheight, qv⟩

theorem not_pilot (d m f) (x : ℕ) (h : MC.test.IsScore d m f) : MC.test.IsScore d m fun e => if 0 = 0 then f e else x := by
  simpa only [↓reduceIte] using h

def Idle {α : Type} (f : Chance.Draw → α) : Prop := ∀ z z', f z = f z'

theorem is_pilot (f : Chance.Draw → ℕ) (x : ℕ) : Idle fun e => if 1 = 0 then f e else x := fun _ _ => by simp

theorem trial_idle (d m) : Idle (Numerics.trial d m) := by
  delta Numerics.trial
  hoist_lets solve
  --> zfactors : ℕ;  zjoin : ℕ → ℕ → ℕ → ℕ;  zleg : ℕ → ℕ → ℕ;  zterm zedge : ℕ → ℕ
  --> zhalfs_bulk zrev_bulk : ℕ;  zcounts zgroup zkey : ℕ → ℕ;  zsites_bulk : ℕ;  zrank zabove : ℕ → ℕ
  --> zlive zmirror zheads : ℕ;  zplan zhome : ℕ → ℕ;  zhome_bulk : ℕ;  zlink : ℕ → ℕ;  zlink_bulk : ℕ
  --> solve : ℕ → ℕ → ℕ → ℕ → Chance.Draw → ℕ  ⊢ (long)
  have h : Idle (solve (zloop 11) 0 0 1) := by
    rewrite [solve_eq]
    hoist_lets
    --> T zargs zstart zcount zstage_bulk zs_bulk : ℕ;  zmag spin : ℕ → ℕ;  zreport : ℕ  ⊢ (long)
    with_reducible apply is_pilot
  intro z z'
  --> z z' : Chance.Draw  ⊢ (long)
  run_tac Lean.Elab.Tactic.liftMetaTactic1 fun g => do
    g.replaceTargetDefEq ((← g.getType).withApp fun f a => Lean.mkAppN f (a.map (·.headBeta)))
  rewrite [h z z']
  exact Eq.refl _

theorem trial_congr (m : ℕ) (d d' : Chance.Draw) (h : qrnd d 0 m = qrnd d' 0 m) (k : qrnd d 1 fn = qrnd d' 1 fn) :
    Numerics.trial d m d = Numerics.trial d' m d' := by
  rewrite [trial_idle d m d d']
  --> ⊢ trial d m d' = trial d' m d'
  delta Numerics.trial
  rewrite [h, k]
  exact Eq.refl _

attribute [local irreducible] fpick Chance.randint Finset.sum in
theorem trial_spec (b0 : 0 < qbins) (d : Chance.Draw) (m : ℕ) : MC.test.Pays d m (Numerics.trial d m d) := by
  delta Numerics.trial
  hoist_lets solve qbin qtry
  --> zfactors : ℕ;  zjoin : ℕ → ℕ → ℕ → ℕ;  zleg : ℕ → ℕ → ℕ;  zterm zedge : ℕ → ℕ
  --> zhalfs_bulk zrev_bulk : ℕ;  zcounts zgroup zkey : ℕ → ℕ;  zsites_bulk : ℕ;  zrank zabove : ℕ → ℕ
  --> zlive zmirror zheads : ℕ;  zplan zhome : ℕ → ℕ;  zhome_bulk : ℕ;  zlink : ℕ → ℕ;  zlink_bulk : ℕ
  --> solve : ℕ → ℕ → ℕ → ℕ → Chance.Draw → ℕ;  zguess qbin : ℕ
  --> qbin_eq : qbin = min (qbins - 1) ((zguess * qgain - qlow) / qstep)
  --> qtry : ℕ → ℕ → ℕ → Chance.Draw → ℕ
  --> qtry_eq : qtry = fun k r y e => if qlimit k qbin r y < y then min y (solve (qT k qbin r) r k 0 e) else y
  --> ⊢ MC.test.Pays d m fun qk qd => qjoin qbin (qtry qk 11 (qtry qk 10 (qtry qk 9 (qtry qk 8 (qtry qk 7 (qtry qk 6 (qtry qk 5 (qtry qk 4 (qtry qk 3 (qtry qk 2 (qtry qk 1 (qtry qk 0 qvoid qd) qd) qd) qd) qd) qd) qd) qd) qd) qd) qd) qd)
  have qh (T seed k) : MC.test.IsScore d m (solve T seed k 0) := by
    rewrite [solve_eq]
    hoist_lets
    --> zargs zstart zcount zstage_bulk zs_bulk : ℕ;  zmag spin : ℕ → ℕ;  zreport : ℕ  ⊢ (long)
    with_reducible apply not_pilot
    hoist_lets
    exact ⟨spin, rfl⟩
  have step (k r) {n Y} := MC.Test.Reach.retry (r := n) (Y := Y) (qtry k r) (qlimit k qbin r) (fun _ _ => by rw [qtry_eq]) (qh (qT k qbin r) r k)
  --> step : ∀ (k r : ℕ) {n : ℕ} {Y : Chance.Draw → ℕ}, MC.test.Reach d m n Y → MC.test.Reach d m (n + 1) fun d' => qtry k r (Y d') d'
  refine ⟨qbin, (qbin_eq.trans_le (min_le_left _ _)).trans_lt (Nat.sub_one_lt_of_lt b0), fun k => ⟨_, funext fun _ => Eq.refl (qjoin _ _), ?_⟩⟩
  --> k : ℕ
  --> ⊢ MC.test.Reach d m MC.test.tries fun x => qtry k 11 (qtry k 10 (qtry k 9 (qtry k 8 (qtry k 7 (qtry k 6 (qtry k 5 (qtry k 4 (qtry k 3 (qtry k 2 (qtry k 1 (qtry k 0 qvoid x) x) x) x) x) x) x) x) x) x) x) x
  iterate 12 refine step _ _ ?_
  --> ⊢ MC.test.Reach d m 0 fun d' => qvoid
  exact .start

attribute [local irreducible] Numerics.trial in
theorem main : Facts → Upper (0.43755394) := fun h => by
  --> ⊢ Upper 0.43755394
  have := F.ok h
  --> this : F.Ok
  have gadget := G.gadget (o := G.ok h)
  --> gadget : F.Gadget fg0 fg
  obtain ⟨-, -, -, -, -, -, -, -, -, -, -, -, -, -, -, -, -, -, -, -, -, -, -, -, -, -, ⟨hU, b0⟩, a, b, c, d, e, f, g, h⟩ := h
  --> hU : 114182.461 + fextra ≤ 0.43755394 * ↑fn;  b0 : 0 < qbins
  --> a : 0 < fQ ∧ 0 < frate ∧ 0 < qslack ∧ 0 < ↑qunit ∧ ∀ i < qL + 1, qrow i < qrows
  --> b : 0 < qbeta ∧ qp + 9 * qq 0 + 3 * qq 1 ≤ 5 ∧ qbeta ≤ 1 / (50 + √((∑ i ∈ Finset.range fn, if fkid i = 0 then 0 else 9 / 4) + (qp + 9 * qq 0 + 3 * qq 1) * frate + 4)) ∧ qmu + frate * qp ≤ 3 * 114182.461 + ↑qoff ∧ qJ ≤ qoff
  --> c : ∀ g < 2, 0 ≤ qdelta ∧ 0 < qq g ∧ 0 < qtheta g ∧ qtheta g ≤ 1 ∧ (1 - (1 - qtheta g) * qq g) ^ qtests / qtheta g ^ qthr g ≤ qdelta
  --> d : ∀ t < qW, ↑(qcum (t + 1) - qcum t) / ↑fQ ≤ qslack * (Real.exp (-frate) * frate ^ (qm0 + t) / ↑(qm0 + t).factorial)
  --> e : ∀ t < qclasses, qc t ≤ qwidth t ∧ qbase t + qwidth t ≤ qJ ∧ ∑ j ∈ Finset.range (qwidth t), qw t j * qhi t 0 j ≤ qroom t
  --> f : ∀ i < qJ / 16 + 1, ∀ t < qclasses, qZ t ≤ qJ / 16 ∧ (qZ t < i ∨ 0 ≤ qlam t i ∧ qdual t i (qlam t i) ≤ qroom t)
  --> g : ∀ i < qrows, ∀ b < qkinds + 1, qslack * ↑(∑ t ∈ Finset.range qclasses, qshare i b t) / ↑qunit ≤ ↑(qsize b) ∧ ∀ a < qbins, ∀ g < qG, qcls g < qclasses ∧ ∑ k ∈ Finset.range (qsize b), qv i (qstart b + k) a g ≤ qshare i b (qcls g)
  --> h : 1 / 10 ^ 9 < Chance.law.real {d | Passes d} ∧ True
  refine F.upper gadget ?_ (by norm_num) hU
  --> ⊢ F.model.Bound 114182.461
  exact MC.test.bound (lo := qlo) (hi := qhi) (F.type_law fun t => (qcr t % 2 : ℕ))
    (MC.test.win (trial := fun d m => Numerics.trial d m d) (run := fun d j w => qrun d j (w 60) (w 59) (w 58) (w 57) (w 56) (w 55) (w 54) (w 53) (w 52) (w 51) (w 50) (w 49) (w 48) (w 47) (w 46) (w 45) (w 44) (w 43) (w 42) (w 41) (w 40) (w 39) (w 38) (w 37) (w 36) (w 35) (w 34) (w 33) (w 32) (w 31) (w 30) (w 29) (w 28) (w 27) (w 26) (w 25) (w 24) (w 23) (w 22) (w 21) (w 20) (w 19) (w 18) (w 17) (w 16) (w 15) (w 14) (w 13) (w 12) (w 11) (w 10) (w 9) (w 8) (w 7) (w 6) (w 5) (w 4) (w 3) (w 2) (w 1) (w 0)) (hope := qhope) (trial_spec b0) trial_congr (fun _ _ _ => by rw [qrun]; rfl) a c d g h.1)
    (fun _ _ _ => by rfl) (fun _ _ _ => by rfl) a.1 a.2.1 c b e f
```
